# Entropy of proper seven-colourings of the cubic lattice: bounds proved in Lean

## Problem

Let N(L) be the number of ways to give each site of an L by L by L cube of the cubic lattice one of seven colours, so that nearest neighbours have different colours. The number is the entropy per site: the limit of log N(L) / L³, with the natural logarithm.

## Result

The exact value is between 1.4983608396602554 and 1.49836083966671011. The gap is 4.3e-12 of its size. This result is probabilistic: some of the numerical facts use random numbers, and the proof shows that the chance of a false bound passing is at most 10⁻⁹.

## The claim in Lean 4

```lean
import Mathlib

namespace Problem

noncomputable section

abbrev Site := Fin 3 → ℤ

def cube (L : ℕ) : Finset Site := Fintype.piFinset fun _ => Finset.Ico (0 : ℤ) L

/-- `fromRel` makes the relation symmetric. -/
def grid (L : ℕ) : SimpleGraph (cube L) :=
  SimpleGraph.fromRel fun x y => ∃ i : Fin 3, y.val = x.val + Pi.single i 1

def count (L : ℕ) : ℕ := Nat.card {c : cube L → Fin 7 // ∀ x y, (grid L).Adj x y → c x ≠ c y}

end

end Problem

noncomputable def value : ℝ :=
  Filter.limsup (fun L : ℕ => Real.log (Problem.count L) / (L : ℝ) ^ 3) Filter.atTop

def Lower (b : ℝ) : Prop := b ≤ value

def Upper (b : ℝ) : Prop := value ≤ b
```

## Numerical facts

The proof assumes some finite numerical facts, as the proposition `Facts`, with their definitions in the namespace `Numerics`. They were checked in ball arithmetic by a generated program, which isn't shown.

Some assertions are random. `Passes d` says that those hold for a draw `d` of independent uniform numbers, whose law is `Chance.law`. Of them, `Facts` says only that they hold with probability above 10⁻⁹.

## Proof

These are the proof's source modules, each compiled separately. Generated modules, and some other modules and declarations, are left out, often including the final theorem. Some of these lemmas weren't needed in the end, and some belong to baselines or tests with numerical facts of their own. Only the facts behind the result above were checked. Comments that start with `-->` or `/->` are Lean's own output: what is new in the first goal and its hypotheses before the next tactic, apart from very long entries. In them, … is a subterm that hasn't changed since that goal or hypothesis was last shown.

```lean
section -- Blk.Ok
/-! Everything that is known about the inputs, proved in Blk/Facts.lean.  Owner: helper2. -/

noncomputable section

namespace Blk

open Numerics Finset

/-- The fields in which the weights are invertible. -/
class Nice (K : Type) [Field K] : Prop where ne : (210 : K) ≠ 0

def Smooth (k n : ℕ) : Prop := n ∣ 43545600 ^ k

def signed (w v : ℕ) : ℤ := (v % 2 ^ (w + 1) : ℕ) - 2 ^ w

def leg (ty j e T p c q : ℕ) := signed 31 (t_leg (t_at ty j e T p c + q))
def gen (e i q r : ℕ) := signed 31 (t_gen e i q r)
def dL (t x o j i e T a : ℕ) := signed 31 (d_L t x o j i e T a)
def dC (t o j i k : ℕ) := signed 31 (d_C t o j i k)
def dB (t o j i k : ℕ) := signed 47 (d_B t o j i k)
def dM (t e a b : ℕ) := signed 47 (d_M t e a b)
def dJ (t x e a : ℕ) : ℤ := (d_J t x e a % 3 : ℕ) - 1

/-- 0 s1, 1 k, 2 s2, 3 a0, 4 Ms, 5 Bs, 6 gu, 7 gz, 8 gt, 9 Bd. -/
def scal (t i : ℕ) : ℕ := d_man t i * 2 ^ d_exp t i

def posX (t h o j i T : ℕ) := f_pos t h o j + (i * t_n (d_ty t o) j h + T)
def posZ (t ty j e T a : ℕ) := f_col t 1 ty j e + (T * d_m t 1 e + a)
def vol (ty j e T : ℕ) := t_size ty * t_d ty j * t_g ty j e T

structure ChargeOk (e : ℕ) : Prop where
  dim : t_dim e ≤ 40
  kap : t_kap e ≤ 64
  N_dvd : ∀ q < t_dim e, t_N e q ∣ 3628800
  gen : ∀ i < 3, ∀ r < t_dim e, ∀ r' < t_dim e,
    (∑ q ∈ range (t_dim e), gen e i q r * gen e i q r' / t_N e q : ℝ) = if r = r' then (t_N e r : ℝ) else 0

structure SectorSize (ty j : ℕ) : Prop where
  d_le : t_d ty j ≤ 40
  d : Smooth 1 (t_d ty j)
  M_dvd : ∀ p < t_d ty j, t_M ty j p ∣ 1440
  n : ∀ e < t_ne, t_n ty j e ≤ 64
  g : ∀ e < t_ne, ∀ T < t_n ty j e, Smooth 2 (t_g ty j e T)
  leg_le : ∀ c < t_size ty, ∀ e < t_ne, ∀ p < t_d ty j, ∀ q < t_dim e,
    ∑ T ∈ range (t_n ty j e), (leg ty j e T p c q).natAbs ≤ min (512 * t_N e q) (131072 * t_M ty j p)

theorem ChargeOk.N {e} (h : ChargeOk e) (q) (hq : q < t_dim e) : Smooth 1 (t_N e q) := (h.N_dvd q hq).trans (by decide)
theorem SectorSize.M {ty j} (h : SectorSize ty j) (p) (hp : p < t_d ty j) : Smooth 1 (t_M ty j p) := (h.M_dvd p hp).trans (by decide)

structure SectorOk (ty j : ℕ) : Prop extends SectorSize ty j where
  O (K : Type) [Field K] [Nice K] {c e j' T T' p p' : ℕ} : c < t_size ty → e < t_ne → j' < t_ns ty →
    T < t_n ty j e → T' < t_n ty j' e → p < t_d ty j → p' < t_d ty j' →
    (∑ q ∈ range (t_dim e), leg ty j e T p c q * leg ty j' e T' p' c q / t_N e q : K) =
      if j = j' ∧ T = T' ∧ p = p' then (t_g ty j e T * t_M ty j p : K) else 0
  C {c c' p p' : ℕ} : c < t_size ty → c' < t_size ty → p < t_d ty j → p' < t_d ty j →
    (∑ e ∈ range t_ne, ∑ T ∈ range (t_n ty j e), ∑ q ∈ range (t_dim e),
      t_kap e / t_g ty j e T / t_N e q * (leg ty j e T p c q * leg ty j e T p' c' q) : ℝ) =
      if c = c' ∧ p = p' then (t_size ty * t_d ty j * t_M ty j p : ℝ) else 0
  S {i c e T p q : ℕ} : i < 3 → i = 1 ∨ j = 0 → c < t_size ty → e < t_ne → T < t_n ty j e → p < t_d ty j → q < t_dim e →
    (leg ty j e T p (t_move ty i c) q : ℝ) = ∑ r ∈ range (t_dim e), (gen e i q r * leg ty j e T p c r / t_N e r : ℝ)

structure TypeSize (ty : ℕ) : Prop where
  lt : ty < t_nt
  size : Smooth 1 (t_size ty)
  ns : t_ns ty ≤ 40
  move_lt : ∀ i < 3, ∀ c < t_size ty, t_move ty i c < t_size ty
  move_inj : ∀ i < 3, ∀ c < t_size ty, ∀ c' < t_size ty, t_move ty i c = t_move ty i c' → c = c'
  down : ∀ c < t_size ty, c = 0 ∨ ∃ i < 3, t_move ty i c < c

structure TypeOk (ty : ℕ) : Prop extends TypeSize ty where
  sector : ∀ j < t_ns ty, SectorOk ty j

structure BlockOk (t o j : ℕ) : Prop extends SectorOk (d_ty t o) j where
  chi : d_chi t o j ≤ 1024
  pos : ∀ e < t_ne, f_pos t e o (j + 1) = f_pos t e o j + d_chi t o j * t_n (d_ty t o) j e
  col : ∀ e < t_ne, f_col t 1 (d_ty t o) j (e + 1) = f_col t 1 (d_ty t o) j e + t_n (d_ty t o) j e * d_m t 1 e
  len : f_col t 1 (d_ty t o) j t_ne ≤ 2 ^ 22
  om : ∀ e < t_ne, ∀ T < t_n (d_ty t o) j e, ∀ w < 2, Smooth 3 (f_om t w o j e T) ∧
    d_wt t w o ^ 2 * 2 ^ f_W t ≤ f_om t w o j e T ^ 2 * vol (d_ty t o) j e T

structure OrbitOk (t o : ℕ) : Prop extends TypeOk (d_ty t o) where
  wt : ∀ w < 3, d_wt t w o ≤ 2 ^ 12
  dim : ∑ j ∈ range (t_ns (d_ty t o)), d_chi t o j * t_d (d_ty t o) j ≤ 2 ^ 11
  next : ∀ e < t_ne, f_pos t e (o + 1) 0 = f_pos t e o (t_ns (d_ty t o))
  count : ∀ e < t_ne, d_m t 1 e = 0 ∨ ∑ j ∈ range (t_ns (d_ty t o)), t_n (d_ty t o) j e * t_d (d_ty t o) j = t_dim e
  col : ∀ c < t_size (d_ty t o), d_col t o c < p_size t ∧ d_orb t (d_col t o c) = o ∧ d_pt t (d_col t o c) = c ∧
    ∀ i < 3, d_col t o (t_move (d_ty t o) i c) = p_act t i (d_col t o c)
  block : ∀ j < t_ns (d_ty t o), BlockOk t o j

structure BondOk (t u x : ℕ) : Prop where
  symm : ∀ s < p_size t, ∀ r < p_size u, p_bond u x r s = p_bond t x s r
  le : ∀ s < p_size t, ∀ r < p_size u, p_bond t x s r ≤ 2 ^ 24
  inv : ∀ i < 3, ∀ s < p_size t, ∀ r < p_size u, p_bond t x (p_act t i s) (p_act u i r) = p_bond t x s r

structure SideOk (t : ℕ) : Prop where
  other_lt : d_other t < d_sides
  other_other : d_other (d_other t) = t
  size : ∑ o ∈ range (d_no t), t_size (d_ty t o) = p_size t
  size_le : p_size t ≤ 2 ^ 18
  no_le : d_no t ≤ 2 ^ 12
  nx : 0 < f_nx t ∧ f_nx t ≤ a_nmax
  nz : 0 < f_nz t ∧ f_nz t ≤ a_nmax
  n : ∀ e < t_ne, (0 < f_n t e ∧ f_n t e ≤ a_nmax) ∧ f_pos t e (d_no t) 0 ≤ 2 ^ 22
  m : ∀ x < 2, ∀ e < t_ne, d_m t x e ≤ 1024
  dim : ∀ x < 2, ∑ e ∈ range t_ne, d_m t x e * t_dim e ≤ 2 ^ 14
  m_far : ∀ e < t_ne, d_m (d_other t) 0 e = d_m t 0 e
  J_far : ∀ e < t_ne, ∀ a < d_m t 0 e, d_J (d_other t) 0 e a = d_J t 0 e a
  scal_le : ∀ i < 10, scal t i ≤ 2 ^ if i = 5 then 24 else if 7 < i then 64 else if i = 4 then 96 else 320
  K : BondOk t (d_other t) 0
  V : BondOk t t 1
  orbit : ∀ o < d_no t, OrbitOk t o

class Ok : Prop where
  ne : t_ne ≤ 40
  sides : d_sides ≤ 21
  height : 2400 ≤ a_height ∧ ∀ c < 256, |a_val c| ≤ 2 ^ 1332 ∧ a_den c ≤ 2 ^ 39
  charge : ∀ e < t_ne, ChargeOk e
  side : ∀ t < d_sides, SideOk t

end Blk
end
end

section -- Spec.Slab
/-! Shared definitions: the trial state, its three slabs, the 1D operators.  Owner: lead. -/

open Matrix

/-- A 2D nearest-neighbour model whose column types `A`, `B` alternate along `u`. -/
structure Slab (R A B : Type) where
  K : Matrix A B R
  Va : Matrix A A R
  Vb : Matrix B B R

/-- The trial state: `A` at odd `u`, `Fin 7 × B` (physical spin, hidden part) at even `u`. -/
abbrev Peps (R A B : Type) := Slab R A (Fin 7 × B)

namespace Slab

variable {R A B : Type} [CommSemiring R]

def swap (M : Slab R A B) : Slab R B A := ⟨M.Kᵀ, M.Vb, M.Va⟩

def map {R' : Type} (f : R → R') (M : Slab R A B) : Slab R' A B :=
  ⟨M.K.map f, M.Va.map f, M.Vb.map f⟩

/-- What reflection positivity needs. -/
structure Good (M : Slab ℝ A B) : Prop where
  K_nonneg : ∀ a b, 0 ≤ M.K a b
  Va_nonneg : ∀ a a', 0 ≤ M.Va a a'
  Vb_nonneg : ∀ b b', 0 ≤ M.Vb b b'
  Va_symm : ∀ a a', M.Va a a' = M.Va a' a
  Vb_symm : ∀ b b', M.Vb b b' = M.Vb b' b

/-- The trial state is invariant under permutations of the colours. -/
structure Symm (P : Peps R A B) where
  actA : Equiv.Perm (Fin 7) →* Equiv.Perm A
  actB : Equiv.Perm (Fin 7) →* Equiv.Perm (Fin 7 × B)
  spin : ∀ g b, (actB g b).1 = g b.1
  K : ∀ g a b, P.K (actA g a) (actB g b) = P.K a b
  Va : ∀ g a a', P.Va (actA g a) (actA g a') = P.Va a a'
  Vb : ∀ g b b', P.Vb (actB g b) (actB g b') = P.Vb b b'

/-- The physical bond. -/
def differ (c d : Fin 7) : R := if c = d then 0 else 1

/-- `⟨φ|φ⟩`.  Columns: (top, bottom) and (spin, top, bottom). -/
def slab0 (P : Peps R A B) : Slab R (A × A) (Fin 7 × B × B) where
  K := of fun a b => P.K a.1 (b.1, b.2.1) * P.K a.2 (b.1, b.2.2)
  Va := of fun a a' => P.Va a.1 a'.1 * P.Va a.2 a'.2
  Vb := of fun b b' =>
    differ b.1 b'.1 * (P.Vb (b.1, b.2.1) (b'.1, b'.2.1) * P.Vb (b.1, b.2.2) (b'.1, b'.2.2))

/-- `⟨φ|K3|φ⟩`.  Columns: (top, bottom). -/
def slab1 (P : Peps R A B) : Slab R (A × Fin 7 × B) ((Fin 7 × B) × A) where
  K := of fun a b => differ b.1.1 a.2.1 * (P.K a.1 b.1 * P.K b.2 a.2)
  Va := of fun a a' => P.Va a.1 a'.1 * (differ a.2.1 a'.2.1 * P.Vb a.2 a'.2)
  Vb := of fun b b' => differ b.1.1 b'.1.1 * P.Vb b.1 b'.1 * P.Va b.2 b'.2

/-- `⟨φ|K3²|φ⟩`.  Columns: (spin, top, bottom) and (top, bottom). -/
def slab2 (P : Peps R A B) : Slab R (Fin 7 × A × A) ((Fin 7 × B) × Fin 7 × B) where
  K := of fun a b => differ a.1 b.1.1 * P.K a.2.1 b.1 * (differ a.1 b.2.1 * P.K a.2.2 b.2)
  Va := of fun a a' => differ a.1 a'.1 * (P.Va a.2.1 a'.2.1 * P.Va a.2.2 a'.2.2)
  Vb := of fun b b' => differ b.1.1 b'.1.1 * P.Vb b.1 b'.1 * (differ b.2.1 b'.2.1 * P.Vb b.2 b'.2)

end Slab

namespace Strip

variable {S X S' X' n : Type}

/-- One column (`z`-bond `V`) with the MPS tensor `G` on both sides. -/
def E0 (V : Matrix S S ℝ) (G : S → S → Matrix X X ℝ) : Matrix (S × X × X) (S × X × X) ℝ :=
  of fun i j => V i.1 j.1 * (G i.1 j.1 i.2.1 j.2.1 * G i.1 j.1 i.2.2 j.2.2)

/-- One column with the MPS tensor on one side. -/
def hat (V : Matrix S S ℝ) (G : S → S → Matrix X X ℝ) : Matrix (S × X) (S × X) ℝ :=
  of fun i j => V i.1 j.1 * G i.1 j.1 i.2 j.2

/-- Two columns. -/
noncomputable def E1 (K : Matrix S' S ℝ) (V' : Matrix S' S' ℝ) (V : Matrix S S ℝ)
    (G' : S' → S' → Matrix X' X' ℝ) (G : S → S → Matrix X X ℝ) :
    Matrix ((S' × X') × S × X) ((S' × X') × S × X) ℝ :=
  of fun i j => √(K i.1.1 i.2.1) * (hat V' G' i.1 j.1 * hat V G i.2 j.2) * √(K j.1.1 j.2.1)

/-- Three columns, the middle one in `S`. -/
noncomputable def E2 (K : Matrix S' S ℝ) (V' : Matrix S' S' ℝ) (V : Matrix S S ℝ)
    (G' : S' → S' → Matrix X' X' ℝ) :
    Matrix (S × (S' × X') × S' × X') (S × (S' × X') × S' × X') ℝ :=
  of fun i j => √(K i.2.1.1 i.1) * √(K i.2.2.1 i.1) *
    (V i.1 j.1 * (hat V' G' i.2.1 j.2.1 * hat V' G' i.2.2 j.2.2)) *
    (√(K j.2.1.1 j.1) * √(K j.2.2.1 j.1))

/-- Some unit vector has Rayleigh quotient in `[lo, hi]` and variance at most `d`. -/
def Trial [Fintype n] (E : Matrix n n ℝ) (lo hi d : ℝ) : Prop :=
  ∃ v : n → ℝ, v ⬝ᵥ v = 1 ∧ lo ≤ v ⬝ᵥ E *ᵥ v ∧ v ⬝ᵥ E *ᵥ v ≤ hi ∧
    E *ᵥ v ⬝ᵥ E *ᵥ v - (v ⬝ᵥ E *ᵥ v) ^ 2 ≤ d

end Strip
end

section -- Spec.Ctm
/-! The corner-transfer-matrix certificate of one slab: its data, and the quantities that the engine
must evaluate.  Owner: lead.  Unprimed types belong to the centre column `r`, primed to the other. -/

namespace Ctm

open Matrix

variable {R m n S X U Z S' X' U' Z' : Type} [CommRing R] [Fintype m] [Fintype n]
  [Fintype S] [Fintype X] [Fintype U] [Fintype Z] [Fintype S'] [Fintype X'] [Fintype U'] [Fintype Z']
  [DecidableEq S] [DecidableEq X] [DecidableEq S'] [DecidableEq X']

/-- The Hilbert–Schmidt inner product. -/
def hs (A B : Matrix m n R) : R := ∑ i, ∑ j, A i j * B i j

def hsq (A : Matrix m n R) : R := hs A A

def blk (F : S' → S → Matrix X' X R) : Matrix (S' × X') (S × X) R := of fun i j => F i.1 j.1 i.2 j.2

def bd (C : S → Matrix X' X R) : Matrix (S × X') (S × X) R := blk fun s t => if s = t then C s else 0

/-- A scalar weight for each column. -/
def wt (X : Type) [DecidableEq X] (w : S → R) : Matrix (S × X) (S × X) R := diagonal fun i => w i.1

/-- This is `bd L' * (K ⊗ₖ J) * (bd L)ᵀ`. -/
def edge (K : Matrix S' S R) (L' : S' → Matrix X' U' R) (J : Matrix U' U R) (L : S → Matrix X U R) :
    Matrix (S' × X') (S × X) R :=
  blk fun s t => K s t • (L' s * J * (L t)ᵀ)

def ones : Matrix S' S R := of fun _ _ => 1

/-- The data of one column type.  The rows of `C` meet `Lz`, and its columns meet `Lu`. -/
structure Side (R S X U Z : Type) where
  V : Matrix S S R
  C : S → Matrix X X R
  /-- Near `(s2 / s1) C⁻¹`, and such that `Bᵀ Pu B` is very near `diagonal A0`. -/
  B : S → Matrix X X R
  A0 : S → X → R
  Lu : S → Matrix X U R
  Lz : S → Matrix X Z R
  J : Matrix Z Z R
  /-- Weights of the flat norms. -/
  mu : S → R
  nu : S → R
  ka : S → R
  /-- Near the ratio of the 2x2 window to the 1x2 window. -/
  k : R
  /-- Near the top eigenvalue of `E2` centred on this type. -/
  s2 : R

/-- The data of a slab, with `r` as the centre type.  `swap` exchanges the roles. -/
structure Pair (R S X U Z S' X' U' Z' : Type) where
  r : Side R S X U Z
  s : Side R S' X' U' Z'
  K : Matrix S' S R
  Ju : Matrix U' U R
  M : Matrix U' Z R
  M' : Matrix U Z' R
  /-- Near the top eigenvalue of `E1`. -/
  s1 : R

namespace Side

variable (r : Side R S X U Z)

/-- The MPS tensor. -/
def G (s t : S) : Matrix X X R := r.Lz s * r.J * (r.Lz t)ᵀ
def Gh : Matrix (S × X) (S × X) R := edge r.V r.Lz r.J r.Lz
def Yu (s : S) : Matrix X U R := r.C s * r.Lu s
def Yz (s : S) : Matrix X Z R := (r.C s)ᵀ * r.Lz s
def Nz (x : S) : Matrix Z Z R := ∑ t, r.V x t • ((r.Yz t)ᵀ * r.Yz t)
def lz (x : S) : Matrix Z X R := r.J * (r.Lz x)ᵀ
def Pz (x : S) : Matrix X X R := (r.lz x)ᵀ * r.Nz x * r.lz x

def n0 : R := ∑ x, hsq (r.C x * (r.C x)ᵀ)
def o0 : R := ∑ x, hs (r.C x * (r.C x)ᵀ) (r.Pz x)
def e0 : R := ∑ x, hsq (r.Pz x)

end Side

namespace Pair

variable (p : Pair R S X U Z S' X' U' Z')

def swap : Pair R S' X' U' Z' S X U Z := ⟨p.s, p.r, p.Kᵀ, p.Juᵀ, p.M', p.M, p.s1⟩

def slab : Slab R S' S := ⟨p.K, p.s.V, p.r.V⟩

def fh : Matrix (S' × X') (S × X) R := bd p.s.C * edge p.K p.s.Lu p.Ju p.r.Lu
/-- The quadrant. -/
def Q : Matrix (S' × X') (S × X) R := p.s.Gh * p.fh
def v1h : Matrix (S' × X') (S × X) R := p.fh * (bd p.r.C)ᵀ
def rhoU : Matrix (S' × X') (S × X) R :=
  p.Q * (bd p.r.C)ᵀ * p.r.Gh - p.s1 • edge ones p.s.Yu p.Ju p.r.Yu
def rhoZ : Matrix (S × X) (S × X) R := p.fhᵀ * p.Q - p.r.k • edge ones p.r.Yz p.r.J p.r.Yz
def D : Matrix (S' × X') (S × X) R := p.Q - edge ones p.s.Yu p.M p.r.Yz
def T : Matrix (S' × X') (S × X) R := wt X' p.s.ka * p.D * wt X p.r.nu

/-! Ring quantities.  `z` and `ru` are the same for `p.swap`. -/
def z : R := hs p.v1h p.rhoU
def ru : R := hsq (wt X' p.s.mu * p.rhoU * wt X p.r.mu)
def rz : R := hsq (wt X p.r.nu * p.rhoZ * wt X p.r.nu)
def t4 : R := hsq (p.Tᵀ * p.T)

def Nu (x : S) : Matrix U' U' R := ∑ t, p.K t x • ((p.s.Yu t)ᵀ * p.s.Yu t)
def lu (x : S) : Matrix U' X R := p.Ju * (p.r.Lu x)ᵀ
def Pu (x : S) : Matrix X X R := (p.lu x)ᵀ * p.Nu x * p.lu x
def W (x : S) : Matrix U' Z R := p.M - p.lu x * p.r.B x * (p.r.lz x)ᵀ
def Xi (x : S) : Matrix X X R :=
  p.s1 • (p.r.B x * p.r.C x + (p.r.C x)ᵀ * (p.r.B x)ᵀ) - p.r.B x * p.r.Pz x * (p.r.B x)ᵀ - p.r.s2 • 1

/-! Local quantities, with `Side.n0`, `o0`, `e0`.  `n1` is the same for `p.swap`. -/
def n1 : R := ∑ x, hs ((p.r.C x)ᵀ * p.r.C x) (p.Pu x)
def n2 : R := ∑ x, hsq (p.Pu x)
def xi : R := ∑ x, hs (p.Xi x * p.Pu x) (p.Pu x * p.Xi x)
def iso (x : S) : R := hsq ((p.r.B x)ᵀ * p.Pu x * p.r.B x - diagonal (p.r.A0 x))
def r4 : R := ∑ x, hs (p.r.Nz x * ((p.W x)ᵀ * p.Nu x * p.W x)) ((p.W x)ᵀ * p.Nu x * p.W x * p.r.Nz x)
def Wb (x : S) : Matrix U' X R := p.W x * p.r.Nz x * (p.W x)ᵀ * p.Nu x * p.lu x * p.r.B x
def wb : R := ∑ x, hs (p.Wb x) (p.Nu x * p.Wb x)

end Pair

structure Side.Valid (r : Side ℝ S X U Z) : Prop where
  V_nonneg : ∀ s t, 0 ≤ r.V s t
  V_symm : r.Vᵀ = r.V
  J_symm : r.Jᵀ = r.J

structure Pair.Valid (p : Pair ℝ S X U Z S' X' U' Z') : Prop where
  r : p.r.Valid
  s : p.s.Valid
  K_nonneg : ∀ t x, 0 ≤ p.K t x

end Ctm
end

section -- Ma.Deg
/-! Polynomial functions, and the Schwartz–Zippel bound.  Owner: helper6. -/

namespace Ma

open Finset

variable {K ι : Type} [CommRing K] {m n : ℕ}

/-- `f x = c x^n +` lower terms. -/
def Lead (c : K) : ℕ → (K → K) → Prop :=
  Nat.rec (fun f => ∀ x, f x = c) fun _ P f => ∀ a, ∃ g, P g ∧ ∀ x, f x = f a + (x - a) * g x

namespace Lead

variable {c d : K} {f g : K → K}

theorem const (c : K) : Lead c 0 fun _ => c := fun _ => rfl

theorem line (a b : K) : Lead b 1 fun x => a + x * b := fun _ => ⟨_, const b, fun _ => by ring⟩

theorem succ (h : Lead c n f) : Lead 0 (n + 1) f := by
  induction n generalizing f with
  --> h : Lead c 0 f  ⊢ Lead 0 (0 + 1) f
  | zero => exact fun a => ⟨_, const 0, fun x => by rw [h x, h a, mul_zero, add_zero]⟩
  --> ih : ∀ {f : K → K}, Lead c n f → Lead 0 (n + 1) f;  h : Lead c (n + 1) f  ⊢ Lead 0 (n + 1 + 1) f
  | succ n ih => exact fun a => (h a).imp fun _ h => ⟨ih h.1, h.2⟩

theorem mono (h : Lead c m f) (e : m ≤ n) : ∃ c, Lead c n f :=
  Nat.le_induction ⟨c, h⟩ (fun _ _ ⟨_, h⟩ => ⟨0, h.succ⟩) n e

theorem axpy (h : Lead c n f) (b : K) (h' : Lead d n g) : Lead (c + b * d) n fun x => f x + b * g x := by
  induction n generalizing f g with
  --> h : Lead c 0 f;  h' : Lead d 0 g  ⊢ Lead (c + b * d) 0 fun x => f x + b * g x
  | zero => exact fun x => by rw [← h x, ← h' x]
  | succ n ih =>
    --> ih : ∀ {f g : K → K}, Lead c n f → Lead d n g → Lead (c + b * d) n fun x => f x + b * g x
    --> h : Lead c (n + 1) f;  h' : Lead d (n + 1) g  ⊢ Lead (c + b * d) (n + 1) fun x => f x + b * g x
    intro a
    --> a : K
    --> ⊢ ∃ g_1, Nat.rec (motive := fun x => (K → K) → Prop) (fun f => ∀ (x : K), f x = c + b * d) (fun x P f => ∀ (a : K), ∃ g, P g ∧ ∀ (x : K), f x = f a + (x - a) * g x) n g_1 ∧ ∀ (x : K), (fun x => f x + b * g x) x = (fun x => f x + b * g x) a + (x - a) * g_1 x
    obtain ⟨⟨_, h, e⟩, _, h', e'⟩ := And.intro (h a) (h' a)
    --> h : Nat.rec (motive := fun x => (K → K) → Prop) (fun f => ∀ (x : K), f x = c) (fun x P f => ∀ (a : K), ∃ g, P g ∧ ∀ (x : K), f x = f a + (x - a) * g x) n w✝¹
    --> e : ∀ (x : K), f x = f a + (x - a) * w✝¹ x
    --> h' : Nat.rec (motive := fun x => (K → K) → Prop) (fun f => ∀ (x : K), f x = d) (fun x P f => ∀ (a : K), ∃ g, P g ∧ ∀ (x : K), f x = f a + (x - a) * g x) n w✝
    --> e' : ∀ (x : K), g x = g a + (x - a) * w✝ x
    exact ⟨_, ih h h', fun x => by linear_combination e x + b * e' x⟩

theorem zero (n : ℕ) : Lead (0 : K) n fun _ => 0 := n.rec (const 0) fun _ h => h.succ

theorem mul (h : Lead c m f) (h' : Lead d n g) : Lead (c * d) (m + n) fun x => f x * g x := by
  induction n generalizing g with
  --> h' : Lead d 0 g  ⊢ Lead (c * d) (m + 0) fun x => f x * g x
  | zero => simpa only [zero_add, add_zero, h' _, mul_comm] using (zero m).axpy d h
  | succ n ih =>
    --> ih : ∀ {g : K → K}, Lead d n g → Lead (c * d) (m + n) fun x => f x * g x;  h' : Lead d (n + 1) g
    --> ⊢ Lead (c * d) (m + (n + 1)) fun x => f x * g x
    intro a
    --> a : K
    --> ⊢ ∃ g_1, Nat.rec (motive := fun x => (K → K) → Prop) (fun f => ∀ (x : K), f x = c * d) (fun x P f => ∀ (a : K), ∃ g, P g ∧ ∀ (x : K), f x = f a + (x - a) * g x) (m.add n) g_1 ∧ ∀ (x : K), (fun x => f x * g x) x = (fun x => f x * g x) a + (x - a) * g_1 x
    obtain ⟨_, hm⟩ := h.mono (m.le_add_right n)
    --> hm : Lead w✝ (m + n) f
    obtain ⟨⟨_, h, e⟩, _, h', e'⟩ := And.intro (hm.succ a) (h' a)
    --> hm : Lead w✝² (m + n) f
    --> h : Nat.rec (motive := fun x => (K → K) → Prop) (fun f => ∀ (x : K), f x = 0) (fun x P f => ∀ (a : K), ∃ g, P g ∧ ∀ (x : K), f x = f a + (x - a) * g x) (m + n) w✝¹
    --> e : ∀ (x : K), f x = f a + (x - a) * w✝¹ x
    --> h' : Nat.rec (motive := fun x => (K → K) → Prop) (fun f => ∀ (x : K), f x = d) (fun x P f => ∀ (a : K), ∃ g, P g ∧ ∀ (x : K), f x = f a + (x - a) * g x) n w✝
    --> e' : ∀ (x : K), g x = g a + (x - a) * w✝ x
    have := (ih h').axpy (g a) h
    --> this : Lead (c * d + g a * 0) (m + n) fun x => f x * w✝ x + g a * w✝¹ x
    rw [mul_zero, add_zero] at this
    --> this : Lead (c * d) (m + n) fun x => f x * w✝ x + g a * w✝¹ x
    exact ⟨_, this, fun x => by linear_combination g a * e x + f x * e' x⟩

theorem roots [NoZeroDivisors K] (h : Lead c n f) {s : Finset K} (hs : n < #s) (h0 : ∀ x ∈ s, f x = 0) :
    c = 0 ∧ ∀ x, f x = 0 := by
  induction s using cons_induction generalizing n f with
  --> hs : n < #∅;  h0 : ∀ x ∈ ∅, f x = 0
  | empty => cases hs
  | cons a s ha ih =>
    --> a : K;  ha : a ∉ s
    --> ih : ∀ {n : ℕ} {f : K → K}, Lead c n f → n < #s → (∀ x ∈ s, f x = 0) → c = 0 ∧ ∀ (x : K), f x = 0
    --> hs : n < #(cons a s ha);  h0 : ∀ x ∈ cons a s ha, f x = 0
    rw [forall_mem_cons] at h0
    --> h0 : f a = 0 ∧ ∀ x ∈ s, f x = 0
    rcases n with _ | n
    --> h : Lead c 0 f;  hs : 0 < #(cons a s ha)
    · exact ⟨h a ▸ h0.1, fun x => by rw [h x, ← h a, h0.1]⟩
    --> h : Lead c (n + 1) f;  hs : n + 1 < #(cons a s ha)
    obtain ⟨g, h, e⟩ := h a
    --> g : K → K
    --> h : Nat.rec (motive := fun x => (K → K) → Prop) (fun f => ∀ (x : K), f x = c) (fun x P f => ∀ (a : K), ∃ g, P g ∧ ∀ (x : K), f x = f a + (x - a) * g x) n g
    --> e : ∀ (x : K), f x = f a + (x - a) * g x
    simp only [h0.1, zero_add] at e
    --> e : ∀ (x : K), f x = (x - a) * g x
    refine (ih h (by simpa using hs) fun x hx => ?_).imp_right fun h x => by rw [e, h, mul_zero]
    --> x : K;  hx : x ∈ s  ⊢ g x = 0
    exact (mul_eq_zero.1 ((e x).symm.trans (h0.2 x hx))).resolve_left (sub_ne_zero.2 (ne_of_mem_of_not_mem hx ha))

end Lead

/-- Count the zeros on the lines through `a`. -/
theorem card_zeros [IsDomain K] [Fintype K] [DecidableEq K] [Fintype ι] [DecidableEq ι] {f : (ι → K) → K} {a : ι → K}
    (ha : f a ≠ 0) (h : ∀ b : ι → K, ∃ c, Lead c n fun t => f fun i => a i + t * b i) :
    (Fintype.card K - 1) * #{v | f v = 0} ≤ Fintype.card K ^ Fintype.card ι * n := by
  rw [← Fintype.card_fun, ← card_univ, ← card_erase_of_mem (mem_univ 0)]
  --> ⊢ #(univ.erase 0) * #{v | f v = 0} ≤ Fintype.card (ι → K) * n
  refine card_mul_le_card_mul (fun t (b : ι → K) => (f fun i => a i + t * b i) = 0) (fun t ht => ?_) fun b _ => ?_
  --> t : K;  ht : t ∈ univ.erase 0
  --> ⊢ #{v | f v = 0} ≤ #(bipartiteAbove (fun t b => (f fun i => a i + t * b i) = 0) univ t)
  · refine (card_bijective (fun b i => a i + t * b i) (Finite.injective_iff_bijective.1 fun _ _ e => ?_) (by simp)).ge
    --> e : (fun i => a i + t * x✝¹ i) = fun i => a i + t * x✝ i  ⊢ x✝¹ = x✝
    exact funext fun i => mul_left_cancel₀ (ne_of_mem_erase ht) (add_left_cancel (congrFun e i))
  --> b : ι → K;  x✝ : b ∈ univ
  --> ⊢ #(bipartiteBelow (fun t b => (f fun i => a i + t * b i) = 0) (univ.erase 0) b) ≤ n
  · obtain ⟨c, h⟩ := h b
    --> c : K;  h : Lead c n fun t => f fun i => a i + t * b i
    exact not_lt.1 fun e => ha (by simpa using (h.roots e fun _ h => (mem_filter.1 h).2).2 0)

/-- `f R` is a polynomial of total degree at most `n` in the variables `R k i`. -/
structure Deg (n : ℕ) (f : (ℕ → ℕ → K) → K) : Prop where
  finite : ∃ s : Finset (ℕ × ℕ), ∀ R R', (∀ p ∈ s, R p.1 p.2 = R' p.1 p.2) → f R = f R'
  line (a b : ℕ → ℕ → K) : ∃ c, Lead c n fun t => f fun k i => a k i + t * b k i

namespace Deg

variable {f g : (ℕ → ℕ → K) → K}

theorem const (c : K) : Deg 0 fun _ => c := ⟨⟨∅, fun _ _ _ => rfl⟩, fun _ _ => ⟨_, .const c⟩⟩

theorem var (k i : ℕ) : Deg (K := K) 1 fun R => R k i :=
  ⟨⟨{(k, i)}, fun _ _ h => h _ (mem_singleton_self _)⟩, fun _ _ => ⟨_, .line _ _⟩⟩

theorem mono (h : Deg m f) (e : m ≤ n) : Deg n f := ⟨h.1, fun a b => (h.2 a b).elim fun _ h => h.mono e⟩

theorem congr (h : Deg n f) (e : ∀ R, f R = g R) : Deg n g := funext e ▸ h

theorem both (h : Deg m f) (h' : Deg n g) (op : K → K → K) {k : ℕ}
    (e : ∀ {c d f g}, Lead c m f → Lead d n g → ∃ c, Lead c k fun x => op (f x) (g x)) : Deg k fun R => op (f R) (g R) :=
  let ⟨⟨s, hs⟩, t, ht⟩ := And.intro h.1 h'.1
  ⟨⟨s ∪ t, fun _ _ e => congrArg₂ op (hs _ _ (forall_mem_union.1 e).1) (ht _ _ (forall_mem_union.1 e).2)⟩,
    fun a b => e (h.2 a b).choose_spec (h'.2 a b).choose_spec⟩

theorem mul (h : Deg m f) (h' : Deg n g) : Deg (m + n) fun R => f R * g R := h.both h' _ fun h h' => ⟨_, h.mul h'⟩

theorem axpy (h : Deg m f) (b : K) (h' : Deg n g) : Deg (max m n) fun R => f R + b * g R :=
  (h.mono (le_max_left m n)).both (h'.mono (le_max_right m n)) (· + b * ·) fun h h' => ⟨_, h.axpy b h'⟩

theorem add (h : Deg m f) (h' : Deg n g) : Deg (max m n) fun R => f R + g R := (h.axpy 1 h').congr fun _ => by rw [one_mul]

theorem sub (h : Deg m f) (h' : Deg n g) : Deg (max m n) fun R => f R - g R :=
  (h.axpy (-1) h').congr fun _ => by rw [neg_one_mul, sub_eq_add_neg]

theorem ite {p : Prop} [Decidable p] (h : Deg m f) (h' : Deg n g) : Deg (max m n) fun R => if p then f R else g R := by
  split
  --> h✝ : p  ⊢ Deg (max m n) fun R => f R
  exacts [h.mono (le_max_left m n), h'.mono (le_max_right m n)]

theorem sum {s : Finset ι} {f : ι → (ℕ → ℕ → K) → K} (h : ∀ i, Deg n (f i)) : Deg n fun R => ∑ i ∈ s, f i R := by
  induction s using cons_induction with
  --> ⊢ Deg n fun R => ∑ i ∈ ∅, f i R
  | empty => exact (const 0).mono n.zero_le
  --> i : ι;  h✝ : i ∉ s;  ih : Deg n fun R => ∑ i ∈ s, f i R  ⊢ Deg n fun R => ∑ i ∈ cons i s h✝, f i R
  | cons i s _ ih => simpa only [sum_cons, max_self] using (h i).add ih

end Deg

syntax "deg_step" : tactic
macro_rules | `(tactic| deg_step) => `(tactic| with_reducible first
  | exact Deg.const _ | exact Deg.var _ _ | (apply Deg.sum; focus (intro _; deg_step))
  | ((first | apply Deg.mul | apply Deg.add | apply Deg.sub | apply Deg.ite); (focus deg_step); (focus deg_step))
  | (apply_assumption -exfalso; done))

/-- Proves `Deg n f` if `f` is made of `+ - * ∑ if`, constants, variables, and functions whose `Deg` is a hypothesis. -/
macro "deg" : tactic => `(tactic| (apply Deg.mono; (focus deg_step); omega))

example (u : ℕ → K) (g : ℕ → (ℕ → ℕ → K) → K) (h : ∀ i, Deg n (g i)) :
    Deg (n + 16) fun R => ∑ i ∈ range m, (R 0 i * u i * ∑ j ∈ range i, (if i = j then R 1 j else 0) - g i R * R 2 0) := by deg

end Ma
end

section -- Ma.Cheb
/-! Chebyshev expansions and their constant terms.  Owner: helper6. -/

namespace Ma

open Finset

variable {R : Type} [CommRing R]

/-- `D k (x + 1/x) = x^k + x^-k`. -/
def D : ℕ → R → R
  | 0, _ => 2
  | 1, y => y
  | k + 2, y => y * D (k + 1) y - D k y

theorem D_zero (y : R) : D 0 y = 2 := rfl
theorem D_one (y : R) : D 1 y = y := rfl
theorem D_two (k : ℕ) (y : R) : D (k + 2) y = y * D (k + 1) y - D k y := rfl

theorem D_mul (i j : ℕ) (y : R) : D (i + j) y * D i y = D (i + j + i) y + D j y := by
  induction i using Nat.twoStepInduction generalizing j with
  --> ⊢ D (0 + j) y * D 0 y = D (0 + j + 0) y + D j y
  | zero => rw [zero_add, D_zero, mul_two]; /-> ⊢ D j y + D j y = D (j + 0) y + D j y -/ rfl
  --> ⊢ D (1 + j) y * D 1 y = D (1 + j + 1) y + D j y
  | one => rw [add_comm 1, D_two, sub_add_cancel, mul_comm]; /-> ⊢ D 1 y * D (j + 1) y = y * D (j + 1) y -/ rfl
  | more i h h' =>
    --> h : ∀ (j : ℕ), D (i + j) y * D i y = D (i + j + i) y + D j y
    --> h' : ∀ (j : ℕ), D (i + 1 + j) y * D (i + 1) y = D (i + 1 + j + (i + 1)) y + D j y
    --> ⊢ D (i + 2 + j) y * D (i + 2) y = D (i + 2 + j + (i + 2)) y + D j y
    have a := h (j + 2)
    --> a : D (i + (j + 2)) y * D i y = D (i + (j + 2) + i) y + D (j + 2) y
    have b := h' (j + 1)
    --> b : D (i + 1 + (j + 1)) y * D (i + 1) y = D (i + 1 + (j + 1) + (i + 1)) y + D (j + 1) y
    rw [show i + (j + 2) = i + 2 + j by omega, D_two] at a
    --> a : D (i + 2 + j) y * D i y = D (i + 2 + j + i) y + (y * D (j + 1) y - D j y)
    rw [show i + 1 + (j + 1) = i + 2 + j by omega, ← add_assoc] at b
    --> b : D (i + 2 + j) y * D (i + 1) y = D (i + 2 + j + i + 1) y + D (j + 1) y
    rw [← add_assoc, D_two, D_two]
    --> ⊢ D (i + 2 + j) y * (y * D (i + 1) y - D i y) = y * D (i + 2 + j + i + 1) y - D (i + 2 + j + i) y + D j y
    linear_combination y * b - a

theorem D_lead (a b : R) (k : ℕ) : Lead (if k = 0 then 2 else b ^ k) k fun t => D k (a + t * b) := by
  induction k using Nat.twoStepInduction with
  --> ⊢ Lead (if 0 = 0 then 2 else b ^ 0) 0 fun t => D 0 (a + t * b)
  | zero => exact .const 2
  --> ⊢ Lead (if 1 = 0 then 2 else b ^ 1) 1 fun t => D 1 (a + t * b)
  | one => exact (pow_one b).symm.subst (motive := (Lead · 1 _)) (.line a b)
  --> h : Lead (if k = 0 then 2 else b ^ k) k fun t => D k (a + t * b)
  --> h' : Lead (if k + 1 = 0 then 2 else b ^ (k + 1)) (k + 1) fun t => D (k + 1) (a + t * b)
  --> ⊢ Lead (if k + 2 = 0 then 2 else b ^ (k + 2)) (k + 2) fun t => D (k + 2) (a + t * b)
  | more k h h' => simpa [D_two, sub_eq_add_neg, pow_succ, mul_comm] using (h'.mul (.line a b)).axpy (-1) h.succ.succ

theorem Deg.D (n k i : ℕ) : Deg (K := R) n fun v => D n (v k i) :=
  ⟨(Deg.var k i).1.imp fun _ h _ _ e => congrArg _ (h _ _ e), fun _ _ => ⟨_, D_lead _ _ n⟩⟩

/-- The coefficient of position `i` in probe `γ`, for probes of length `n`. -/
def coord (n γ : ℕ) (y : R) (i : ℕ) : R := if i / n = γ then D (i % n + 1) y else 0

/-- `f` is a combination of `D 0, …, D m` in which `D 0` has coefficient `a`. -/
def Tail (m : ℕ) (a : R) (f : R → R) : Prop :=
  ∃ c : ℕ → R, c 0 = a ∧ ∀ y, f y = ∑ k ∈ range (m + 1), c k * D k y

namespace Tail

variable {m : ℕ} {a b : R} {f g : R → R}

theorem congr (h : Tail m a f) (e : a = b) (e' : ∀ y, f y = g y) : Tail m b g := by
  rwa [← e, ← funext e']

theorem zero : Tail m (0 : R) fun _ => 0 := ⟨0, rfl, by simp⟩

theorem add (h : Tail m a f) (h' : Tail m b g) : Tail m (a + b) fun y => f y + g y := by
  obtain ⟨c, rfl, h⟩ := h
  --> c : ℕ → R;  h : ∀ (y : R), f y = ∑ k ∈ range (m + 1), c k * D k y
  --> ⊢ Tail m (c 0 + b) fun y => f y + g y
  obtain ⟨c', rfl, h'⟩ := h'
  --> c' : ℕ → R;  h' : ∀ (y : R), g y = ∑ k ∈ range (m + 1), c' k * D k y
  --> ⊢ Tail m (c 0 + c' 0) fun y => f y + g y
  exact ⟨c + c', rfl, by simp [h, h', add_mul, sum_add_distrib]⟩

theorem smul (b : R) (h : Tail m a f) : Tail m (b * a) fun y => b * f y := by
  obtain ⟨c, rfl, h⟩ := h
  --> c : ℕ → R;  h : ∀ (y : R), f y = ∑ k ∈ range (m + 1), c k * D k y
  --> ⊢ Tail m (b * c 0) fun y => b * f y
  exact ⟨fun k => b * c k, rfl, by simp [h, mul_sum, mul_assoc]⟩

theorem mul (h : Tail m a f) (b : R) : Tail m (a * b) fun y => f y * b := by
  simpa only [mul_comm] using h.smul b

theorem sum {ι : Type} (s : Finset ι) {a : ι → R} {f : ι → R → R} (h : ∀ i ∈ s, Tail m (a i) (f i)) :
    Tail m (∑ i ∈ s, a i) fun y => ∑ i ∈ s, f i y := by
  induction s using Finset.cons_induction with
  --> h : ∀ i ∈ ∅, Tail m (a i) (f i)  ⊢ Tail m (∑ i ∈ ∅, a i) fun y => ∑ i ∈ ∅, f i y
  | empty => exact zero
  --> i : ι;  h✝ : i ∉ s
  --> ih : (∀ i ∈ s, Tail m (a i) (f i)) → Tail m (∑ i ∈ s, a i) fun y => ∑ i ∈ s, f i y
  --> h : ∀ i_1 ∈ cons i s h✝, Tail m (a i_1) (f i_1)
  --> ⊢ Tail m (∑ i ∈ cons i s h✝, a i) fun y => ∑ i ∈ cons i s h✝, f i y
  | cons i s _ ih => simpa only [sum_cons] using (h i (by simp)).add (ih fun j hj => h j (by simp [hj]))

theorem single {k : ℕ} (h : k ≤ m) : Tail m (if k = 0 then 1 else 0 : R) (D k) :=
  ⟨fun j => if k = j then 1 else 0, rfl, by simp [h]⟩

theorem pair {i j : ℕ} (h : i + j + 2 ≤ m) :
    Tail m (if i = j then 1 else 0 : R) fun y => D (i + 1) y * D (j + 1) y := by
  wlog hij : j ≤ i
  --> this : ∀ {R : Type} [inst : CommRing R] {m i j : ℕ}, i + j + 2 ≤ m → j ≤ i → Tail m (if i = j then 1 else 0) fun y => D (i + 1) y * D (j + 1) y
  --> hij : ¬j ≤ i
  · simpa only [mul_comm, eq_comm] using this (R := R) (m := m) (i := j) (j := i) (by omega) (by omega)
  --> hij : j ≤ i
  obtain ⟨k, rfl⟩ := Nat.exists_eq_add_of_le hij
  --> k : ℕ;  h : j + k + j + 2 ≤ m;  hij : j ≤ j + k
  --> ⊢ Tail m (if j + k = j then 1 else 0) fun y => D (j + k + 1) y * D (j + 1) y
  refine ((single (k := j + 1 + k + (j + 1)) (by omega)).add (single (k := k) (by omega))).congr
    (by simp) fun y => ?_
  --> y : R  ⊢ D (j + 1 + k + (j + 1)) y + D k y = D (j + k + 1) y * D (j + 1) y
  rw [← D_mul, add_right_comm]

/-- The positions are orthonormal. -/
theorem coords {n G i : ℕ} (hn : 2 * n ≤ m) (hi : i < G * n) (j : ℕ) :
    Tail m (if i = j then 1 else 0 : R) fun y => ∑ γ ∈ range G, coord n γ y i * coord n γ y j := by
  have h0 : 0 < n := Nat.pos_of_lt_mul_left hi
  have hG : i / n < G := (Nat.div_lt_iff_lt_mul h0).2 hi
  have h1 := Nat.mod_lt i h0
  --> h1 : i % n < n
  have h2 := Nat.mod_lt j h0
  --> h2 : j % n < n
  simp only [coord, ite_mul, zero_mul, sum_ite_eq, mem_range, hG, if_true]
  --> ⊢ Tail m (if i = j then 1 else 0) fun y => D (i % n + 1) y * if j / n = i / n then D (j % n + 1) y else 0
  by_cases e : j / n = i / n
  --> e : j / n = i / n
  · refine (pair (i := i % n) (j := j % n) (by omega)).congr (if_congr ?_ rfl rfl) (by simp [e])
    --> ⊢ i % n = j % n ↔ i = j
    exact ⟨fun h => by rw [← Nat.div_add_mod i n, ← e, h, Nat.div_add_mod], fun h => h ▸ rfl⟩
  --> e : ¬j / n = i / n
  · exact zero.congr (if_neg fun h => e (by rw [h])).symm (by simp [e])

theorem probes {ι : Type} {n G : ℕ} {s : Finset ι} {pos : ι → ℕ} (hn : 2 * n ≤ m) (hi : Set.InjOn pos s)
    (hG : ∀ i ∈ s, pos i < G * n) (u v : ι → R) : Tail m (∑ i ∈ s, u i * v i) fun y =>
      ∑ γ ∈ range G, (∑ i ∈ s, u i * coord n γ y (pos i)) * ∑ i ∈ s, v i * coord n γ y (pos i) := by
  refine (sum s fun i h => sum s fun j _ => (coords hn (hG i h) (pos j)).smul (u i * v j)).congr
    (sum_congr rfl fun i h => ?_) fun y => ?_
  --> i : ι;  h : i ∈ s  ⊢ (∑ i_1 ∈ s, u i * v i_1 * if pos i = pos i_1 then 1 else 0) = u i * v i
  · rw [sum_eq_single_of_mem i h fun j h' e => by rw [if_neg fun h'' => e (hi h h' h'').symm, mul_zero], if_pos rfl, mul_one]
  --> y : R
  --> ⊢ ∑ i ∈ s, ∑ i_1 ∈ s, u i * v i_1 * ∑ γ ∈ range G, coord n γ y (pos i) * coord n γ y (pos i_1) = …
  · simp only [sum_mul_sum, sum_comm (s := range G)]
    --> ⊢ … = ∑ x ∈ s, ∑ y_1 ∈ s, ∑ x_1 ∈ range G, u x * coord n x_1 y (pos x) * (v y_1 * coord n x_1 y (pos y_1))
    simp only [mul_sum, mul_mul_mul_comm (u _) (v _)]

theorem deg (h : Tail m a f) (k i : ℕ) : Deg m fun v => f (v k i) := by
  obtain ⟨c, -, h⟩ := h
  --> c : ℕ → R;  h : ∀ (y : R), f y = ∑ k ∈ range (m + 1), c k * D k y
  simp only [h, sum_range]
  --> ⊢ Deg m fun v => ∑ i_1, c ↑i_1 * D (↑i_1) (v k i)
  exact .sum fun j => ((Deg.const _).mul (.D j k i)).mono (by omega)

theorem ext [NoZeroDivisors R] (h : Tail m a f) (h' : Tail m b g) {s} (hs : m < #s) (e : ∀ y ∈ s, f y = g y) (y) : f y = g y := by
  obtain ⟨c, h⟩ := ((h.deg 0 0).sub (h'.deg 0 0)).2 0 1
  --> c : R
  --> h : Lead c (max m m) fun t => f ((fun k i => 0 k i + t * 1 k i) 0 0) - g ((fun k i => 0 k i + t * 1 k i) 0 0)
  simpa [sub_eq_zero] using (h.roots (s := s) (by omega) (by simpa [sub_eq_zero] using e)).2 y

theorem unique [NoZeroDivisors R] [Fintype R] (h : Tail m a f) (h' : Tail m b f) (hm : m < Fintype.card R)
    (h2 : (2 : R) ≠ 0) : a = b := by
  obtain ⟨c, e, h⟩ := h.add (h'.smul (-1))
  --> c : ℕ → R;  e : c 0 = a + -1 * b
  --> h : ∀ (y : R), (fun y => f y + -1 * f y) y = ∑ k ∈ range (m + 1), c k * D k y
  simp only [neg_one_mul, add_neg_cancel] at e h
  --> e : c 0 = a + -b;  h : ∀ (y : R), 0 = ∑ k ∈ range (m + 1), c k * D k y
  have L (m) : Lead (c m * if m = 0 then 2 else 1) m fun y => ∑ k ∈ range (m + 1), c k * D k y := by
    induction m with
    --> h' : Tail m b f;  hm : m < Fintype.card R;  h : ∀ (y : R), 0 = ∑ k ∈ range (m + 1), c k * D k y
    --> ⊢ Lead (c 0 * if 0 = 0 then 2 else 1) 0 fun y => ∑ k ∈ range (0 + 1), c k * D k y
    | zero => exact fun _ => sum_range_one _
    --> ih : Lead (c m * if m = 0 then 2 else 1) m fun y => ∑ k ∈ range (m + 1), c k * D k y
    --> ⊢ Lead (c (m + 1) * if m + 1 = 0 then 2 else 1) (m + 1) fun y => ∑ k ∈ range (m + 1 + 1), c k * D k y
    | succ m ih => simpa [sum_range_succ _ (m + 1)] using ih.succ.axpy (c (m + 1)) (D_lead 0 1 (m + 1))
  rw [← add_neg_eq_zero, ← e]
  --> ⊢ c 0 = 0
  clear * - h hm h2 L
  induction m with have := ((L _).roots hm fun y _ => (h y).symm).1
  --> hm : 0 < Fintype.card R;  h : ∀ (y : R), 0 = ∑ k ∈ range (0 + 1), c k * D k y
  --> this : (c 0 * if 0 = 0 then 2 else 1) = 0
  | zero => exact (mul_eq_zero.1 this).resolve_right h2
  | succ m ih =>
    --> ih : m < Fintype.card R → (∀ (y : R), 0 = ∑ k ∈ range (m + 1), c k * D k y) → c 0 = 0
    --> hm : m + 1 < Fintype.card R;  h : ∀ (y : R), 0 = ∑ k ∈ range (m + 1 + 1), c k * D k y
    --> this : (c (m + 1) * if m + 1 = 0 then 2 else 1) = 0
    rw [if_neg m.succ_ne_zero, mul_one] at this
    --> this : c (m + 1) = 0
    exact ih (by omega) fun y => by rw [h y, sum_range_succ, this, zero_mul, add_zero]

end Tail

end Ma
end

section -- Ma.Count
/-! The probability that a nonzero polynomial vanishes.  Owner: helper6. -/

namespace Ma

open Finset Chance MeasureTheory

/-- The random variables of a round. -/
noncomputable def vars (d : Draw) (q k i : ℕ) : ZMod q := randint d ((2 * i + 1) * 2 ^ k) q

theorem code_inj {i j k l : ℕ} (h : (2 * i + 1) * 2 ^ k = (2 * j + 1) * 2 ^ l) : k = l ∧ i = j := by
  induction k generalizing l with (cases l <;> simp only [pow_succ, pow_zero, ← mul_assoc] at h <;> try omega)
  --> ih : ∀ {l : ℕ}, (2 * i + 1) * 2 ^ k = (2 * j + 1) * 2 ^ l → k = l ∧ i = j
  --> h : (2 * i + 1) * 2 ^ k * 2 = (2 * j + 1) * 2 ^ n✝ * 2  ⊢ k + 1 = n✝ + 1 ∧ i = j
  | succ k ih => exact (ih (Nat.eq_of_mul_eq_mul_right two_pos h)).imp_left (congrArg (· + 1))

theorem law_point {ι : Type} [Fintype ι] {c n v : ι → ℕ} (hc : c.Injective) (h : ∀ i, v i < n i) :
    law.real (⋂ i, {d | randint d (c i) (n i) = v i}) = ∏ i, (1 / n i : ℝ) := by
  rw [measureReal_def, (indep_uniform.precomp hc).meas_iInter, ENNReal.toReal_prod]
  --> ⊢ ∏ i, (law {d | randint d (c i) (n i) = v i}).toReal = ∏ i, 1 / ↑(n i)
  · exact prod_congr rfl fun i _ => law_randint _ (h i)
  --> ⊢ ∀ (i : ι), MeasurableSet {d | randint d (c i) (n i) = v i}
  · exact fun i => ⟨_, (measurable_from_nat (f := … (left out)
      (measurableSet_singleton (v i)), rfl⟩

open Classical in
theorem law_zero {q n : ℕ} [Fact q.Prime] {f : (ℕ → ℕ → ZMod q) → ZMod q} (h : Deg n f) (l : ℕ) (N k : Fin (l + 1) → ℕ) (hk : ∀ i, k i < N i) :
    (q - 1 : ℕ) * law.real {d | (∀ i : Fin _, randint d i (N i) = k i) ∧ f (fun k => vars d q (k + l)) = 0} ≤
      (if ∀ R, f R = 0 then q else n : ℕ) * ∏ i, (1 / N i : ℝ) := by
  obtain ⟨s, hs⟩ := h.1
  --> s : Finset (ℕ × ℕ);  hs : ∀ (R R' : ℕ → ℕ → ZMod q), (∀ p ∈ s, R p.1 p.2 = R' p.1 p.2) → f R = f R'
  let ext (v : s → ZMod q) (k i : ℕ) := if h : (k, i) ∈ s then v ⟨_, h⟩ else 0
  have e (R : ℕ → ℕ → ZMod q) : f (ext fun p => R p.1.1 p.1.2) = f R := hs _ _ fun _ h => dif_pos h
  have Z : (q - 1) * #{v | f (ext v) = 0} ≤ q ^ Fintype.card s * if ∀ R, f R = 0 then q else n := by
    split_ifs with ha
    --> ha : ∀ (R : ℕ → ℕ → ZMod q), f R = 0  ⊢ (q - 1) * #{v | f (ext v) = 0} ≤ q ^ Fintype.card ↥s * q
    · exact (mul_comm ..).trans_le (Nat.mul_le_mul ((card_le_univ _).trans (by simp)) (q.sub_le 1))
    --> ha : ¬∀ (R : ℕ → ℕ → ZMod q), f R = 0  ⊢ (q - 1) * #{v | f (ext v) = 0} ≤ q ^ Fintype.card ↥s * n
    obtain ⟨a, ha⟩ := not_forall.1 ha
    --> a : ℕ → ℕ → ZMod q;  ha : ¬f a = 0
    have Z := card_zeros (f := fun v => f (ext v)) (n := n) (a := fun p => a p.1.1 p.1.2) ((e a).trans_ne ha) fun b => by
      --> b : ↥s → ZMod q  ⊢ ∃ c, Lead c n fun t => f (ext fun i => a (↑i).1 (↑i).2 + t * b i)
      convert h.2 a (ext b) using 4
      --> x✝¹ x✝ : ZMod q  ⊢ f (ext fun i => a (↑i).1 (↑i).2 + x✝ * b i) = f fun k i => a k i + x✝ * ext b k i
      exact hs _ _ fun p h => by simp only [ext, dif_pos h]
    --> Z : (Fintype.card (ZMod q) - 1) * #{v | f (ext v) = 0} ≤ Fintype.card (ZMod q) ^ Fintype.card ↥s * n
    rwa [ZMod.card] at Z
  generalize (if ∀ R, f R = 0 then q else n) = m at Z ⊢
  --> m : ℕ;  Z : (q - 1) * #{v | f (ext v) = 0} ≤ q ^ Fintype.card ↥s * m  ⊢ … ≤ ↑m * ∏ i, 1 / ↑(N i)
  have P (v : s → ZMod q) := law_point (c := Sum.elim Fin.val fun p : s => (2 * p.1.2 + 1) * 2 ^ (p.1.1 + l))
    (n := Sum.elim N fun _ => q) (v := Sum.elim k fun p => (v p).val)
    (Fin.val_injective.sumElim (fun _ _ h => Subtype.ext (Prod.ext_iff.2 (by simpa using code_inj h))) fun i p =>
      (((i.is_le.trans (l.le_add_left _)).trans_lt Nat.lt_two_pow_self).trans_le (Nat.le_mul_of_pos_left _ (by omega))).ne)
    (Sum.rec hk fun _ => ZMod.val_lt _)
  --> P : ∀ (v : ↥s → ZMod q), law.real (⋂ i, {d | randint d (Sum.elim Fin.val (fun p => (2 * (↑p).2 + 1) * 2 ^ ((↑p).1 + l)) i) (Sum.elim N (fun x => q) i) = Sum.elim k (fun p => (v p).val) i}) = ∏ i, 1 / ↑(Sum.elim N (fun x => q) i)
  have U := (measureReal_biUnion_finset_le {v | f (ext v) = 0} _).trans_eq (sum_congr rfl fun v _ => P v)
  --> U : law.real (⋃ b ∈ {v | f (ext v) = 0}, ⋂ i, {d | randint d (Sum.elim Fin.val (fun p => (2 * (↑p).2 + 1) * 2 ^ ((↑p).1 + l)) i) (Sum.elim N (fun x => q) i) = Sum.elim k (fun p => (b p).val) i}) ≤ ∑ v with f (ext v) = 0, ∏ i, 1 / ↑(Sum.elim N (fun x => q) i)
  refine (mul_le_mul_of_nonneg_left (le_trans (measureReal_mono (fun d hd => ?_) (measure_ne_top _ _)) U) (by positivity)).trans ?_
  --> d : Draw
  --> hd : d ∈ {d | (∀ (i : Fin (l + 1)), randint d (↑i) (N i) = k i) ∧ (f fun k => vars d q (k + l)) = 0}
  --> ⊢ d ∈ ⋃ b ∈ {v | f (ext v) = 0}, ⋂ i, {d | randint d (Sum.elim Fin.val (fun p => (2 * (↑p).2 + 1) * 2 ^ ((↑p).1 + l)) i) (Sum.elim N (fun x => q) i) = Sum.elim k (fun p => (b p).val) i}
  · exact Set.mem_biUnion (mem_filter.2 ⟨mem_univ _, (e _).trans hd.2⟩)
      (Set.mem_iInter.2 (Sum.rec hd.1 fun _ => (ZMod.val_cast_of_lt (randint_lt _ _ (NeZero.pos q))).symm))
  --> ⊢ ↑(q - 1) * ∑ v with f (ext v) = 0, ∏ i, 1 / ↑(Sum.elim N (fun x => q) i) ≤ ↑m * ∏ i, 1 / ↑(N i)
  · rw [sum_const, nsmul_eq_mul, ← mul_assoc, ← Nat.cast_mul]
    --> ⊢ ↑((q - 1) * #{v | f (ext v) = 0}) * ∏ i, 1 / ↑(Sum.elim N (fun x => q) i) ≤ ↑m * ∏ i, 1 / ↑(N i)
    refine (mul_le_mul_of_nonneg_right ((Nat.cast_le (α := ℝ)).2 Z) (prod_nonneg fun _ _ => one_div_nonneg.2 (Nat.cast_nonneg _))).trans_eq ?_
    --> ⊢ ↑(q ^ Fintype.card ↥s * m) * ∏ i, 1 / ↑(Sum.elim N (fun x => q) i) = ↑m * ∏ i, 1 / ↑(N i)
    have := NeZero.pos q
    --> this : 0 < q
    rw [Fintype.prod_sum_type]
    --> ⊢ ↑(q ^ Fintype.card ↥s * m) * ((∏ a₁, 1 / ↑(Sum.elim N (fun x => q) (Sum.inl a₁))) * ∏ a₂, 1 / ↑(Sum.elim N (fun x => q) (Sum.inr a₂))) = ↑m * ∏ i, 1 / ↑(N i)
    dsimp only [Sum.elim]
    --> ⊢ ↑(q ^ Fintype.card ↥s * m) * ((∏ a₁, 1 / ↑(N a₁)) * ∏ a₂, 1 / ↑q) = ↑m * ∏ i, 1 / ↑(N i)
    generalize ∏ i, (1 / N i : ℝ) = P
    --> P : ℝ  ⊢ ↑(q ^ Fintype.card ↥s * m) * (P * ∏ a₂, 1 / ↑q) = ↑m * P
    simp [field]

theorem law_two (A : Set Draw) : law.real {d | ∀ r, r < 2 → part d r ∈ A} ≤ law.real A ^ 2 := by
  have M := measurableSet_toMeasurable law A
  --> M : MeasurableSet (toMeasurable law A)
  have h := indep_part.measure_inter_preimage_eq_mul (range 2) fun _ _ => M
  --> h : law (⋂ i ∈ range 2, (fun d => part d i) ⁻¹' toMeasurable law A) = ∏ i ∈ range 2, law ((fun d => part d i) ⁻¹' toMeasurable law A)
  simp only [(law_part _).measure_preimage M.nullMeasurableSet, measure_toMeasurable, prod_const] at h
  --> h : law (⋂ i ∈ range 2, (fun d => part d i) ⁻¹' toMeasurable law A) = law A ^ #(range 2)
  refine le_trans (measureReal_mono fun d hd => ?_) ((congrArg ENNReal.toReal h).trans (ENNReal.toReal_pow _ _)).le
  --> d : Draw;  hd : d ∈ {d | ∀ r < 2, part d r ∈ A}
  --> ⊢ d ∈ ⋂ i ∈ range 2, (fun d => part d i) ⁻¹' toMeasurable law A
  exact Set.mem_iInter₂.2 fun r hr => subset_toMeasurable _ _ (hd r (mem_range.1 hr))

theorem card_primes {n b k : ℕ} {s : Finset ℕ} (h0 : n ≠ 0) (hb : 0 < b) (h : n < b ^ (k + 1))
    (hs : ∀ q ∈ s, q.Prime ∧ b ≤ q ∧ q ∣ n) : #s ≤ k :=
  not_lt.1 fun e => h.not_ge <| (Nat.pow_le_pow_right hb e).trans <| (pow_card_le_prod s (fun q => q) _ fun q h => (hs q h).2.1).trans <|
    Nat.le_of_dvd (by omega) (prod_primes_dvd n (fun q h => (hs q h).1.prime) fun q h => (hs q h).2.2)

end Ma
end

section -- Ma.Sound
/-! Soundness of the Merlin–Arthur check.  Owner: helper6. -/

namespace Ma

open Finset Chance MeasureTheory Numerics

/-- A prime that can be drawn. -/
class Big (q : ℕ) : Prop where
  prime : q.Prime
  ge : 2 ^ 29 ≤ q
  lt : q < 2 ^ 30
  facts : Facts_ma
  coef : ∀ c < 256, a_mod q (a_first c + 1) * a_coef q c 0 % q = a_mod q (a_first c)

variable {q y c : ℕ} {P Q : ∀ q, [Big q] → Prop}

instance [h : Big q] : Fact q.Prime := ⟨h.prime⟩

/-- `P` holds for so many primes that they determine an integer of `a_height` bits. -/
structure Many (P : ∀ q, [Big q] → Prop) : Prop where
  eq_zero {n : ℤ} : |n| ≤ 2 ^ a_height → (∀ q [Big q], P q → (n : ZMod q) = 0) → n = 0

/-- `T` holds for so many draws that they determine a polynomial. -/
structure Good (q : ℕ) (T : Draw → Prop) : Prop where
  often : ∃ k < a_N, ((2 * a_nmax + 20 : ℕ) / a_N : ℝ) < (q - 1 : ℕ) * law.real {d | randint d 0 a_N = k ∧ T d}

theorem Good.eq_zero [Big q] {T} (h : Good q T) (f : (ℕ → ℕ → ZMod q) → ZMod q) (hf : Deg (2 * a_nmax + 20) f)
    (e : ∀ d, T d → f (vars d q) = 0) : ∀ R, f R = 0 := by
  obtain ⟨k, hk, h⟩ := h
  --> k : ℕ;  hk : k < a_N
  --> h : ↑(2 * a_nmax + 20) / ↑a_N < ↑(q - 1) * law.real {d | randint d 0 a_N = k ∧ T d}
  refine by_contra fun ne => h.not_ge (le_trans ?_ ((law_zero hf 0 _ _ fun _ => hk).trans_eq (by rw [if_neg ne]; /-> ne : ¬∀ (R : ℕ → ℕ → ZMod q), f R = 0  ⊢ ↑(2 * a_nmax + 20) * ∏ i, 1 / ↑a_N = ↑(2 * a_nmax + 20) / ↑a_N -/ simp [div_eq_mul_inv])))
  --> ne : ¬∀ (R : ℕ → ℕ → ZMod q), f R = 0
  --> ⊢ ↑(q - 1) * law.real {d | randint d 0 a_N = k ∧ T d} ≤ ↑(q - 1) * law.real {d | (∀ (i : Fin (0 + 1)), randint d (↑i) a_N = k) ∧ (f fun k => vars d q (k + 0)) = 0}
  exact mul_le_mul_of_nonneg_left (measureReal_mono fun d h => ⟨Fin.forall_fin_one.2 h.1, e d h.2⟩) (by positivity)

/-- The test may depend in any way on the first variable. -/
theorem Good.fibres [Big q] {T} (h : Good q T) (f : ZMod q → (ℕ → ℕ → ZMod q) → ZMod q) (hf : ∀ y, Deg 20 (f y))
    (e : ∀ d, T d → f (vars d q 0 0) (fun k => vars d q (k + 1)) = 0) : ∃ s, 2 * a_nmax < #s ∧ ∀ y ∈ s, ∀ R, f y R = 0 := by
  classical
  obtain ⟨k, hk, h⟩ := h
  --> k : ℕ;  hk : k < a_N
  --> h : ↑(2 * a_nmax + 20) / ↑a_N < ↑(q - 1) * law.real {d | randint d 0 a_N = k ∧ T d}
  refine ⟨({y | ∀ R, f y R = 0} : Finset (ZMod q)), not_le.1 fun le => h.not_ge ?_, fun _ h => (mem_filter.1 h).2⟩
  --> le : #{y | ∀ (R : ℕ → ℕ → ZMod q), f y R = 0} ≤ 2 * a_nmax
  --> ⊢ ↑(q - 1) * law.real {d | randint d 0 a_N = k ∧ T d} ≤ ↑(2 * a_nmax + 20) / ↑a_N
  refine le_trans ?_ ((sum_le_sum (s := univ) fun y _ => law_zero (hf y) 1 ![a_N, q] ![k, y.val] (Fin.forall_fin_two.2 ⟨hk, y.val_lt⟩)).trans ?_)
  --> ⊢ … ≤ ∑ i, ↑(q - 1) * law.real {d | (∀ (i_1 : Fin (1 + 1)), randint d (↑i_1) (![a_N, q] i_1) = ![k, i.val] i_1) ∧ (f i fun k => vars d q (k + 1)) = 0}
  · rw [← mul_sum]
    --> ⊢ … ≤ ↑(q - 1) * ∑ i, …
    refine mul_le_mul_of_nonneg_left (le_trans (measureReal_mono (fun d h => ?_) (measure_ne_top _ _)) (measureReal_biUnion_finset_le ..)) (by positivity)
    --> d : Draw;  h : d ∈ {d | randint d 0 a_N = k ∧ T d}
    --> ⊢ d ∈ ⋃ b ∈ univ, {d | (∀ (i : Fin (1 + 1)), randint d (↑i) (![a_N, q] i) = ![k, b.val] i) ∧ (f b fun k => vars d q (k + 1)) = 0}
    exact Set.mem_biUnion (mem_univ (vars d q 0 0)) ⟨Fin.forall_fin_two.2 ⟨h.1, (ZMod.val_cast_of_lt (randint_lt _ _ (NeZero.pos q))).symm⟩, e d h.2⟩
  --> ⊢ ∑ i, ↑(if ∀ (R : ℕ → ℕ → ZMod q), f i R = 0 then q else 20) * ∏ i, 1 / ↑(![a_N, q] i) ≤ ↑(2 * a_nmax + 20) / ↑a_N
  rw [← sum_mul, ← Nat.cast_sum, Fin.prod_univ_two]
  --> ⊢ ↑(∑ x, if ∀ (R : ℕ → ℕ → ZMod q), f x R = 0 then q else 20) * (1 / ↑(![a_N, q] 0) * (1 / ↑(![a_N, q] 1))) ≤ ↑(2 * a_nmax + 20) / ↑a_N
  refine (mul_le_mul_of_nonneg_right (Nat.cast_le (n := (2 * a_nmax + 20) * q) |>.2 ?_) (by positivity)).trans_eq (by have := NeZero.pos q; /-> this : 0 < q  ⊢ ↑((2 * a_nmax + 20) * q) * (1 / ↑(![a_N, q] 0) * (1 / ↑(![a_N, q] 1))) = ↑(2 * a_nmax + 20) / ↑a_N -/ simp [field])
  --> ⊢ (∑ x, if ∀ (R : ℕ → ℕ → ZMod q), f x R = 0 then q else 20) ≤ (2 * a_nmax + 20) * q
  rw [sum_ite, sum_const, sum_const, add_mul, mul_comm 20]
  --> ⊢ #{x | ∀ (R : ℕ → ℕ → ZMod q), f x R = 0} • q + #{x | ¬∀ (R : ℕ → ℕ → ZMod q), f x R = 0} • 20 ≤ 2 * a_nmax * q + q * 20
  exact add_le_add (Nat.mul_le_mul_right _ (by convert le)) (Nat.mul_le_mul_right _ ((card_le_univ _).trans (ZMod.card q).le))

theorem a_R_cast (d : Draw) (q k i : ℕ) : (a_R d q k i : ZMod q) = vars d q k i := rfl

theorem a_R_lt (h : 0 < q) (d : Draw) (k i : ℕ) : a_R d q k i < q := randint_lt _ _ h

theorem Big.ne_zero [h : Big q] {n : ℕ} (h0 : 0 < n) (hn : n < 2 ^ 29) : (n : ZMod q) ≠ 0 :=
  fun e => (hn.trans_le h.ge).not_ge (Nat.le_of_dvd h0 ((ZMod.natCast_eq_zero_iff _ _).1 e))

theorem Many.mono (h : Many P) (e : ∀ q [Big q], P q → Q q) : Many Q :=
  ⟨fun hn h' => h.1 hn fun q _ h => h' q (e q h)⟩

theorem Many.exists (h : Many P) : ∃ q, ∃ _ : Big q, P q :=
  by_contra fun e => one_ne_zero (h.1 (one_le_pow₀ one_le_two) fun q b h => (e ⟨q, b, h⟩).elim)

theorem Many.eq (h : Many P) {a b : ℤ} (hn : |a| + |b| ≤ 2 ^ a_height) (e : ∀ q [Big q], P q → (a : ZMod q) = b) : a = b :=
  sub_eq_zero.1 (h.1 ((abs_sub a b).trans hn) fun q _ h => by rw [Int.cast_sub, e q h, sub_self])

theorem Good.exists [Big q] {T : Draw → Prop} (h : Good q T) : ∃ d, T d :=
  by_contra fun e => one_ne_zero (h.eq_zero (fun _ => 1) (by deg) (fun d h => (e ⟨d, h⟩).elim) 0)

theorem Good.eq [Big q] {T : Draw → Prop} (h : Good q T) (f g : (ℕ → ℕ → ZMod q) → ZMod q)
    (e : ∀ d, T d → f (vars d q) = g (vars d q)) (R : ℕ → ℕ → ZMod q)
    (hf : Deg (2 * a_nmax + 20) f := by deg) (hg : Deg (2 * a_nmax + 20) g := by deg) : f R = g R :=
  sub_eq_zero.1 (h.eq_zero _ ((hf.sub hg).mono (max_self _).le) (fun d h => sub_eq_zero.2 (e d h)) R)

theorem likely_mono {P P' : Draw → Prop} (h : Likely P) (e : ∀ d, P d → P' d) : Likely P' :=
  lt_of_lt_of_le h (measureReal_mono e)

theorem pick_spec (F : Facts_ma) {k : ℕ} (h : 0 < a_pick k) :
    Big (a_pick k) ∧ a_rank (a_pick k) = k ∧ a_low 0 ≤ a_low k ∧ a_low k < a_pick k := by
  unfold a_pick at h ⊢
  --> h : 0 < have q := a_find k; if a_rank q = k ∧ a_low 0 ≤ a_low k ∧ a_low k < q ∧ q < 1073741824 ∧ (∀ i < 32768, q % (i + 2) ≠ 0) ∧ ∀ c < 256, a_mod q (a_first c + 1) * a_coef q c 0 % q = a_mod q (a_first c) then q else 0
  --> ⊢ (long)
  generalize a_find k = q at h ⊢
  --> q : ℕ;  h : 0 < have q := q; …  ⊢ (long)
  dsimp only at h ⊢
  --> h : 0 < if a_rank q = k ∧ a_low 0 ≤ a_low k ∧ a_low k < q ∧ q < 1073741824 ∧ (∀ i < 32768, q % (i + 2) ≠ 0) ∧ ∀ c < 256, a_mod q (a_first c + 1) * a_coef q c 0 % q = a_mod q (a_first c) then q else 0
  --> ⊢ (long)
  split_ifs at h ⊢ with e
  swap; /-> e : ¬(a_rank q = k ∧ a_low 0 ≤ a_low k ∧ a_low k < q ∧ q < 1073741824 ∧ (∀ i < 32768, q % (i + 2) ≠ 0) ∧ ∀ c < 256, a_mod q (a_first c + 1) * a_coef q c 0 % q = a_mod q (a_first c));  h : 0 < 0  ⊢ Big 0 ∧ a_rank 0 = k ∧ a_low 0 ≤ a_low k ∧ a_low k < 0 -/ · cases h
  --> e : a_rank q = k ∧ a_low 0 ≤ a_low k ∧ a_low k < q ∧ q < 1073741824 ∧ (∀ i < 32768, q % (i + 2) ≠ 0) ∧ ∀ c < 256, a_mod q (a_first c + 1) * a_coef q c 0 % q = a_mod q (a_first c)
  --> h : 0 < q  ⊢ Big q ∧ a_rank q = k ∧ a_low 0 ≤ a_low k ∧ a_low k < q
  obtain ⟨h0, h1, h2, h3, h4, h5⟩ := e
  --> h0 : a_rank q = k;  h1 : a_low 0 ≤ a_low k;  h2 : a_low k < q;  h3 : q < 1073741824
  --> h4 : ∀ i < 32768, q % (i + 2) ≠ 0
  --> h5 : ∀ c < 256, a_mod q (a_first c + 1) * a_coef q c 0 % q = a_mod q (a_first c)
  have := F.1.2.1
  --> this : 536870912 ≤ a_low 0
  refine ⟨⟨Nat.prime_def_le_sqrt.2 ⟨by omega, fun m hm hs hd => ?_⟩, by omega, h3, F, h5⟩, h0, h1, h2⟩
  --> m : ℕ;  hm : 2 ≤ m;  hs : m ≤ q.sqrt;  hd : m ∣ q  ⊢ False
  have : q.sqrt < 32768 := Nat.sqrt_lt.2 h3
  exact h4 (m - 2) (by omega) (by rw [Nat.sub_add_cancel hm, Nat.mod_eq_zero_of_dvd hd])

theorem inv_le {l : ℕ} (h : 0 < l) (B : ℕ) [NeZero B] : (1 : ℝ) ≤ (B / l + 1 : ℕ) / B * l := by
  rw [div_mul_eq_mul_div, one_le_div (Nat.cast_pos.2 (NeZero.pos B)), mul_comm]
  --> ⊢ ↑B ≤ ↑l * ↑(B / l + 1)
  exact_mod_cast (Nat.lt_mul_div_succ B h).le

theorem many (F : Facts_ma) (T : ℕ → Draw → Prop)
    (h : Likely fun d => ∀ r, r < 2 → 0 < a_q (part d r) ∧ T (a_q (part d r)) (part d r)) :
    Many fun q _ => Good q (T q) := by
  classical
  refine ⟨fun {n} hn hq => by_contra fun n0 => not_le_of_gt h ((law_two {d | 0 < a_q d ∧ T (a_q d) d}).trans
    ((pow_le_pow_left₀ measureReal_nonneg ?_ 2).trans (F.2.1.trans (by norm_num))))⟩
  --> n : ℤ;  hn : |n| ≤ 2 ^ a_height;  hq : ∀ (q : ℕ) [inst : Big q], Good q (T q) → ↑n = 0;  n0 : ¬n = 0
  --> ⊢ law.real {d | 0 < a_q d ∧ T (a_q d) d} ≤ (↑a_bad + ↑(2 * a_nmax + 20) * (↑(∑ k ∈ range a_N, (1125899906842624 / a_low k + 1)) / 1125899906842624)) / ↑a_N
  let A (k : ℕ) := {d | randint d 0 a_N = k ∧ 0 < a_pick k ∧ T (a_pick k) d}
  let G (k : ℕ) := 0 < a_pick k ∧ Good (a_pick k) (T (a_pick k))
  obtain ⟨N0, l0, -, hH⟩ := F.1
  --> N0 : 0 < a_N;  l0 : 536870912 ≤ a_low 0;  hH : 2 ^ a_height < ↑(a_low 0) ^ (a_bad + 1)
  have few : #{k ∈ range a_N | G k} ≤ a_bad := by
    rw [← card_image_of_injOn (Set.LeftInvOn.injOn (f₁' := a_rank) fun k h => (pick_spec F (mem_filter.1 h).2.1).2.1)]
    --> ⊢ #(image (fun k => a_pick k) ({k ∈ range a_N | G k})) ≤ a_bad
    refine card_primes (Int.natAbs_ne_zero.2 n0) (b := a_low 0) (by omega) (lt_of_le_of_lt (b := 2 ^ a_height)
      (by zify; exact hn) (mod_cast hH)) (forall_mem_image.2 fun k hk => ?_)
    --> k : ℕ;  hk : k ∈ {k ∈ range a_N | G k}
    --> ⊢ Nat.Prime (a_pick k) ∧ a_low 0 ≤ a_pick k ∧ a_pick k ∣ n.natAbs
    obtain ⟨-, h, g⟩ := mem_filter.1 hk
    --> h : 0 < a_pick k;  g : Good (a_pick k) (T (a_pick k))
    obtain ⟨b, -, h⟩ := pick_spec F h
    --> b : Big (a_pick k);  h : a_low 0 ≤ a_low k ∧ a_low k < a_pick k
    exact ⟨b.1, by omega, Int.natCast_dvd.1 ((ZMod.intCast_zmod_eq_zero_iff_dvd _ _).1 (hq _ g))⟩
  have each (B : ℕ) [NeZero B] (k) (hk : k ∈ range a_N) :
      law.real (A k) ≤ ((if G k then 1 else 0) + (2 * a_nmax + 20 : ℕ) * ((B / a_low k + 1 : ℕ) / B)) / a_N := by
    split_ifs with g
    --> g : G k  ⊢ law.real (A k) ≤ (1 + ↑(2 * a_nmax + 20) * (↑(B / a_low k + 1) / ↑B)) / ↑a_N
    · refine (measureReal_mono fun _ h => h.1).trans ((law_randint 0 (mem_range.1 hk)).trans_le ?_)
      --> ⊢ 1 / ↑a_N ≤ (1 + ↑(2 * a_nmax + 20) * (↑(B / a_low k + 1) / ↑B)) / ↑a_N
      exact div_le_div_of_nonneg_right (le_add_of_nonneg_right (by positivity)) (by positivity)
    --> g : ¬G k  ⊢ law.real (A k) ≤ (0 + ↑(2 * a_nmax + 20) * (↑(B / a_low k + 1) / ↑B)) / ↑a_N
    by_cases p : 0 < a_pick k
    swap; /-> p : ¬0 < a_pick k -/ · exact (measureReal_mono (s₂ := ∅) fun _ h => p h.2.1).trans (measureReal_empty.trans_le (by positivity))
    --> p : 0 < a_pick k
    obtain ⟨b, -, h⟩ := pick_spec F p
    --> b : Big (a_pick k);  h : a_low 0 ≤ a_low k ∧ a_low k < a_pick k
    have : a_low k * law.real (A k) ≤ _ := (mul_le_mul (Nat.cast_le.2 (by omega)) (measureReal_mono fun d h => by exact ⟨h.1, h.2.2⟩)
      measureReal_nonneg (by positivity)).trans (not_lt.1 fun lt => g ⟨p, k, mem_range.1 hk, lt⟩)
    --> this : ↑(a_low k) * law.real (A k) ≤ ↑(2 * a_nmax + 20) / ↑a_N
    refine (le_mul_of_one_le_left measureReal_nonneg (inv_le (l := a_low k) (by omega) B)).trans ?_
    --> ⊢ ↑(B / a_low k + 1) / ↑B * ↑(a_low k) * law.real (A k) ≤ …
    rw [mul_assoc]
    --> ⊢ ↑(B / a_low k + 1) / ↑B * (↑(a_low k) * law.real (A k)) ≤ …
    exact (mul_le_mul_of_nonneg_left this (by positivity)).trans_eq (by rw [zero_add, mul_div, mul_comm])
  refine le_trans (measureReal_mono (fun d hd => ?_) (measure_ne_top _ _))
    ((measureReal_biUnion_finset_le _ A).trans ((sum_le_sum (each 1125899906842624)).trans ?_))
  --> d : Draw;  hd : d ∈ {d | 0 < a_q d ∧ T (a_q d) d}  ⊢ d ∈ ⋃ b ∈ range a_N, A b
  · exact Set.mem_biUnion (mem_range.2 (randint_lt d 0 N0)) ⟨rfl, by simpa only [a_q] using hd.out⟩
  --> ⊢ ∑ i ∈ range a_N, ((if G i then 1 else 0) + ↑(2 * a_nmax + 20) * (↑(1125899906842624 / a_low i + 1) / ↑1125899906842624)) / ↑a_N ≤ …
  · rw [← sum_div, sum_add_distrib, sum_boole, ← mul_sum, ← sum_div, ← Nat.cast_sum]
    --> ⊢ (↑(#({x ∈ range a_N | G x})) + ↑(2 * a_nmax + 20) * (↑(∑ x ∈ range a_N, (1125899906842624 / a_low x + 1)) / ↑1125899906842624)) / ↑a_N ≤ …
    exact div_le_div_of_nonneg_right (add_le_add (Nat.cast_le.2 few) le_rfl) (by positivity)

theorem DD_spec (h : 0 < q) (k : ℕ) : (a_DD q y k : ZMod q) = D k ↑y ∧
    ((a_DD q y k / q : ℕ) : ZMod q) = D (k + 1) ↑y := by
  induction k using Nat.strong_induction_on with | _ k ih
  --> ih : ∀ m < k, ↑(a_DD q y m) = D m ↑y ∧ ↑(a_DD q y m / q) = D (m + 1) ↑y
  rw [a_DD]
  --> ⊢ ↑(if k = 0 then 2 % q + y * q else a_step q y (k % 2) (a_DD q y (k / 2))) = D k ↑y ∧ ↑((if k = 0 then 2 % q + y * q else a_step q y (k % 2) (a_DD q y (k / 2))) / q) = D (k + 1) ↑y
  split_ifs with e
  --> e : k = 0  ⊢ ↑(2 % q + y * q) = D k ↑y ∧ ↑((2 % q + y * q) / q) = D (k + 1) ↑y
  · simp [e, Nat.add_mul_div_right _ _ h, D_zero, D_one]
  --> e : ¬k = 0  ⊢ ↑(a_step q y (k % 2) (a_DD q y (k / 2))) = D k ↑y ∧ ↑(… / q) = D (k + 1) ↑y
  obtain ⟨h0, h1⟩ := ih (k / 2) (by omega)
  --> h0 : ↑(a_DD q y (k / 2)) = D (k / 2) ↑y;  h1 : ↑(a_DD q y (k / 2) / q) = D (k / 2 + 1) ↑y
  have a := D_mul (k / 2) 0 (y : ZMod q)
  --> a : D (k / 2 + 0) ↑y * D (k / 2) ↑y = D (k / 2 + 0 + k / 2) ↑y + D 0 ↑y
  have b := D_mul (k / 2) 1 (y : ZMod q)
  --> b : D (k / 2 + 1) ↑y * D (k / 2) ↑y = D (k / 2 + 1 + k / 2) ↑y + D 1 ↑y
  have c := D_mul (k / 2 + 1) 0 (y : ZMod q)
  --> c : D (k / 2 + 1 + 0) ↑y * D (k / 2 + 1) ↑y = D (k / 2 + 1 + 0 + (k / 2 + 1)) ↑y + D 0 ↑y
  simp only [add_zero, D_zero, D_one] at a b c
  --> b : D (k / 2 + 1) ↑y * D (k / 2) ↑y = D (k / 2 + 1 + k / 2) ↑y + ↑y
  --> a : D (k / 2) ↑y * D (k / 2) ↑y = D (k / 2 + k / 2) ↑y + 2
  --> c : D (k / 2 + 1) ↑y * D (k / 2 + 1) ↑y = D (k / 2 + 1 + (k / 2 + 1)) ↑y + 2
  unfold a_step
  split_ifs <;> simp [Nat.add_mul_div_right _ _ h, h0, h1, Nat.cast_pred h]
  --> h✝ : k % 2 = 0
  --> ⊢ D (k / 2) ↑y * D (k / 2) ↑y + -2 = D k ↑y ∧ D (k / 2) ↑y * D (k / 2 + 1) ↑y + -↑y = D (k + 1) ↑y
  · rw [show k / 2 + k / 2 = k by omega] at a
    --> a : D (k / 2) ↑y * D (k / 2) ↑y = D k ↑y + 2
    rw [show k / 2 + 1 + k / 2 = k + 1 by omega] at b
    --> b : D (k / 2 + 1) ↑y * D (k / 2) ↑y = D (k + 1) ↑y + ↑y
    exact ⟨by linear_combination a, by linear_combination b⟩
  --> h✝ : ¬k % 2 = 0
  --> ⊢ D (k / 2) ↑y * D (k / 2 + 1) ↑y + -↑y = D k ↑y ∧ D (k / 2 + 1) ↑y * D (k / 2 + 1) ↑y + -2 = D (k + 1) ↑y
  · rw [show k / 2 + 1 + (k / 2 + 1) = k + 1 by omega] at c
    --> c : D (k / 2 + 1) ↑y * D (k / 2 + 1) ↑y = D (k + 1) ↑y + 2
    rw [show k / 2 + 1 + k / 2 = k by omega] at b
    --> b : D (k / 2 + 1) ↑y * D (k / 2) ↑y = D k ↑y + ↑y
    exact ⟨by linear_combination b, by linear_combination c⟩

theorem a_D_cast (h : 0 < q) (k : ℕ) : (a_D q y k : ZMod q) = D k ↑y := by
  simp [a_D, (DD_spec h k).1]

theorem a_D_lt (h : 0 < q) (k : ℕ) : a_D q y k < q := Nat.mod_lt _ h

/-- The claimed polynomial. -/
noncomputable def claim (q c : ℕ) (y : ZMod q) : ZMod q :=
  ∑ k ∈ range (min (a_len c) (2 * a_nmax) + 1), a_coef q c k * D k y

theorem a_ev_cast (h : 0 < q) (c : ℕ) : (a_ev q y c : ZMod q) = claim q c y := by
  simp only [a_ev, claim, ZMod.natCast_mod, Nat.cast_sum, Nat.cast_mul, a_D_cast h]

theorem claim_tail (q c : ℕ) : Tail (2 * a_nmax) (a_coef q c 0 : ZMod q) (claim q c) :=
  (Tail.sum _ fun k hk => (Tail.single ((mem_range_succ_iff.1 hk).trans (min_le_right (a_len c) _))).smul
    (a_coef q c k : ZMod q)).congr (by simp) fun _ => rfl

theorem claim_deg (q c k i : ℕ) : Deg (2 * a_nmax) fun R => claim q c (R k i) := (claim_tail q c).deg k i

theorem int_spec (e : ℕ) : ∃ v : ℤ, a_int e = v ∧ ∀ q [NeZero q], (a_mod q e : ZMod q) = v := by
  refine ⟨(if a_hdr e % 2 = 0 then 1 else -1) * ∑ i ∈ range (a_hdr e / 2), a_dat (a_pos e + i) * 256 ^ i, by simp [a_int], fun q _ => ?_⟩
  --> q : ℕ;  x✝ : NeZero q
  --> ⊢ ↑(a_mod q e) = ↑((if a_hdr e % 2 = 0 then 1 else -1) * ↑(∑ i ∈ range (a_hdr e / 2), a_dat (a_pos e + i) * 256 ^ i))
  have (n s : ℕ) : (a_hq q s n : ZMod q) = ∑ i ∈ range n, (a_dat (s + i) * 256 ^ i : ZMod q) := by
    induction n generalizing s with rw [a_hq]
    --> ⊢ ↑(if 0 = 0 then 0 else (a_hq q (s + 1) (0 - 1) * 256 + a_dat s) % q) = ∑ i ∈ range 0, ↑(a_dat (s + i)) * 256 ^ i
    | zero => simp
    --> ih : ∀ (s : ℕ), ↑(a_hq q s n) = ∑ i ∈ range n, ↑(a_dat (s + i)) * 256 ^ i
    --> ⊢ ↑(if n + 1 = 0 then 0 else (a_hq q (s + 1) (n + 1 - 1) * 256 + a_dat s) % q) = ∑ i ∈ range (n + 1), ↑(a_dat (s + i)) * 256 ^ i
    | succ n ih => simp [sum_range_succ', ih, sum_mul, pow_succ, mul_assoc, add_assoc, add_comm 1]
  simp [a_mod, this, Nat.cast_pred (NeZero.pos q)]

/-- If `x` and the constant term of claim `c` are both `a / D`, and that has small height, then `x` is as claimed. -/
theorem Many.val_eq (h : Many P) (hc : c < 256) {x : ℝ} {D : ℕ} {a : ℤ} (hD : D ≠ 0) (hx : D * x = a)
    (hb : D * a_den c * (|a_val c| + |x|) ≤ 2 ^ a_height)
    (hq : ∀ q [Big q], P q → ∃ z, Tail (2 * a_nmax) z (claim q c) ∧ D * z = a) : x = a_val c := by
  obtain ⟨-, ⟨-, -, -, F, -⟩, -⟩ := h.exists
  --> F : Facts_ma
  obtain ⟨⟨u, hu, qu⟩, v, hv, qv⟩ := And.intro (int_spec (a_first c)) (int_spec (a_first c + 1))
  --> u : ℤ;  hu : a_int (a_first c) = ↑u;  qu : ∀ (q : ℕ) [NeZero q], ↑(a_mod q (a_first c)) = ↑u;  v : ℤ
  --> hv : a_int (a_first c + 1) = ↑v;  qv : ∀ (q : ℕ) [NeZero q], ↑(a_mod q (a_first c + 1)) = ↑v
  have v0 := F.2.2.1 c hc
  --> v0 : 0 < a_den c
  have pos : 0 < D * a_den c := by positivity
  have e : (D * u - v * a : ℤ) = D * a_den c * (a_val c - x) := by
    rw [mul_sub, mul_assoc, a_val, mul_div_cancel₀ _ v0.ne', a_den, hu, hv, mul_right_comm, hx, mul_comm v]
    --> ⊢ ↑(↑D * u - a * v) = ↑D * ↑u - ↑a * ↑v
    norm_cast
  suffices D * u - v * a = 0 by rwa [this, Int.cast_zero, eq_comm, mul_eq_zero_iff_left pos.ne', sub_eq_zero, eq_comm] at e
  refine h.1 ((Int.cast_le (R := ℝ)).1 ?_) fun q b p => ?_
  --> ⊢ ↑|↑D * u - v * a| ≤ ↑(2 ^ a_height)
  · rw [Int.cast_abs, e, abs_mul, abs_of_pos pos]
    --> ⊢ ↑D * a_den c * |a_val c - x| ≤ ↑(2 ^ a_height)
    exact_mod_cast (mul_le_mul_of_nonneg_left (abs_sub _ _) pos.le).trans hb
  --> q : ℕ;  b : Big q;  p : P q  ⊢ ↑(↑D * u - v * a) = 0
  obtain ⟨z, t, hz⟩ := hq q p
  --> z : ZMod q;  t : Tail (2 * a_nmax) z (claim q c);  hz : ↑D * z = ↑a
  have k := congrArg (Nat.cast (R := ZMod q)) (b.coef c hc)
  --> k : ↑(a_mod q (a_first c + 1) * a_coef q c 0 % q) = ↑(a_mod q (a_first c))
  rw [ZMod.natCast_mod, Nat.cast_mul, qu, qv, (claim_tail q c).unique t
    (by have := b.ge; have := F.1.2.2.1; rw [ZMod.card]; omega) (Big.ne_zero two_pos (by decide))] at k
  --> k : ↑v * z = ↑u
  push_cast
  --> ⊢ ↑D * ↑u - ↑v * ↑a = 0
  linear_combination v * hz - D * k

end Ma
end

section -- Blk.Defs
/-! The claims, as products of matrices at column level.  Integer legs, with the metrics `1 / t_M` and `1 / t_N`.  Owner: helper2. -/

noncomputable section

namespace Blk

open Numerics Finset Matrix Ctm Ma

/-- Keeps the kernel from enumerating `Idx`. -/
opaque cap (n : ℕ) : {m // m = n} := ⟨n, rfl⟩

/-- (sector or charge, copy, coordinate), padded. -/
abbrev Idx := Fin (cap 40) × Fin (cap 1024) × Fin (cap 40)
abbrev Col (t : ℕ) := Σ o : Fin (d_no t), Fin (t_size (d_ty t o))

instance idxFintype : Fintype Idx := inferInstance
instance idxDec : DecidableEq Idx := inferInstance
instance colFintype (t) : Fintype (Col t) := inferInstance
instance colDec (t) : DecidableEq (Col t) := inferInstance

def Col.num {t} (s : Col t) := d_col t s.1 s.2

structure Space where (n : ℕ) (m d : ℕ → ℕ) (N : ℕ → ℕ → ℕ)

abbrev fibre (t o : ℕ) : Space := ⟨t_ns (d_ty t o), d_chi t o, t_d (d_ty t o), t_M (d_ty t o)⟩
abbrev ends (m : ℕ → ℕ) (_ : ℕ) : Space := ⟨t_ne, m, t_dim, t_N⟩

abbrev Ten (K : Type) (t d : ℕ) := Matrix (Col t × Idx) (Fin d) K
abbrev Op (K : Type) (t u : ℕ) := Matrix (Col t × Idx) (Col u × Idx) K

variable {K : Type} [Field K] {d : ℕ}

namespace Space

def vec (V : Space) (f : ℕ → ℕ → ℕ → K) (i : Idx) : K := if i.1 < V.n ∧ i.2.1 < V.m i.1 ∧ i.2.2 < V.d i.1 then f i.1 i.2.1 i.2.2 else 0
def nrm (V : Space) (e q : ℕ) : ℕ := if e < V.n ∧ q < V.d e then V.N e q else 1
def mat (V W : Space) (A : (e a q e' a' q' : ℕ) → K) : Matrix Idx Idx K := of fun i k => V.vec (fun e a q => W.vec (A e a q) k) i
def kron (V W : Space) (A : (e a b : ℕ) → ℤ) : Matrix Idx Idx K := V.mat W fun e a q e' b q' => if e = e' ∧ q = q' then A e a b else 0

end Space

def tens (t : ℕ) (V : ℕ → Space) (f : (o c e a q q' : ℕ) → K) : Ten K t d := of fun i q' => (V i.1.1).vec (f i.1.1 i.1.2 · · · q') i.2

def dot {t} (V : ℕ → Space) (w : (o c : ℕ) → ℕ) (N : ℕ → ℕ) (X Y : Ten K t d) : K :=
  ∑ q : Fin d, ∑ i : Col t × Idx, w i.1.1 i.1.2 / (V i.1.1).nrm i.2.1 i.2.2.2 / N q * (X i q * Y i q)

def stack {t n} (A : Col t → Matrix Idx n K) : Matrix (Col t × Idx) n K := of fun i k => A i.1 i.2 k
def rows {t n} (A : Matrix (Col t × Idx) n K) (s : Col t) : Matrix Idx n K := of fun i k => A (s, i) k

variable (t u x : ℕ)

/-! Block tensors.  X and N go with a ring probe of charge `h`; V and W are local vectors of block `(o, j)`. -/

def fullX (h : ℕ) (X : (o j i T' : ℕ) → K) : Ten K t (t_dim h) :=
  tens t (fibre t) fun o c j i p q => ∑ T ∈ range (t_n (d_ty t o) j h), X o j i T * leg (d_ty t o) j h T p c q

def atN (h : ℕ) (N : (o j e T a T' : ℕ) → K) (o c e a q q' : ℕ) : K :=
  ∑ j ∈ range (t_ns (d_ty t o)), ∑ T ∈ range (t_n (d_ty t o) j e), ∑ T' ∈ range (t_n (d_ty t o) j h), N o j e T a T' *
    ∑ p ∈ range (t_d (d_ty t o) j), (leg (d_ty t o) j e T p c q * leg (d_ty t o) j h T' p c q' / t_M (d_ty t o) j p : K)

def fullN (m : ℕ → ℕ) (h : ℕ) (N : (o j e T a T' : ℕ) → K) : Ten K t (t_dim h) := tens t (ends m) (atN t h N)

def fullV (o j : ℕ) (v : ℕ → K) : Ten K t (t_d (d_ty t o) j) :=
  tens t (fibre t) fun o' _ j' i p' p => if o = o' ∧ j = j' ∧ p = p' then v i * t_M (d_ty t o) j p else 0

def fullW (m : ℕ → ℕ) (o j : ℕ) (w : (e T a : ℕ) → K) : Ten K t (t_d (d_ty t o) j) :=
  tens t (ends m) fun o' c e a q p => if o = o' then ∑ T ∈ range (t_n (d_ty t o) j e), w e T a * leg (d_ty t o) j e T p c q else 0

def start (h : ℕ) (a : (o j h T : ℕ) → K) (v : ℕ → K) := fullX t h fun o j i T => a o j h T * v (posX t h o j i T)

abbrev delta (z i : ℕ) : K := if i = z then 1 else 0

/-- The sum of `F` over the probes at `y`.  At `none`, its constant term. -/
def probes (n len : ℕ) (y : Option K) (F : (ℕ → K) → K) : K :=
  y.elim (∑ z ∈ range len, F fun i => if i = z then 1 else 0) fun y => ∑ γ ∈ range ((len + n - 1) / n), F (coord n γ y)

def localV (y : Option K) (A B : Op K t t) (V := fibre t) (w : ℕ → ℕ → ℕ := fun _ _ => 1) : K :=
  ∑ o ∈ range (d_no t), ∑ j ∈ range (t_ns (d_ty t o)), probes (f_nx t) (d_chi t o j) y fun v =>
    dot V w (t_M (d_ty t o) j) (A * fullV t o j v) (B * fullV t o j v)

def localW (y : Option K) (A B : Op K t t) : K :=
  ∑ o ∈ range (d_no t), ∑ j ∈ range (t_ns (d_ty t o)), probes (f_nz t) (f_col t 1 (d_ty t o) j t_ne) y fun v =>
    dot (ends (d_m t 1)) (fun _ _ => 1) (t_M (d_ty t o) j) (A * fullW t (d_m t 1) o j fun e T a => v (posZ t (d_ty t o) j e T a))
      (B * fullW t (d_m t 1) o j fun e T a => v (posZ t (d_ty t o) j e T a) / t_g (d_ty t o) j e T)

def ring (y : Option K) (w : ℕ → ℕ) (a b : (o j h T : ℕ) → K) (A B : Op K u t) : K :=
  ∑ h ∈ range t_ne, t_kap h * probes (f_n t h) (f_pos t h (d_no t) 0) y fun v =>
    dot (fibre u) (fun o _ => w o) (t_N h) (A * start t h a v) (B * start t h b v)

def om (w o j h T : ℕ) : K := f_om t w o j h T
def dual (o j h T : ℕ) : K := (f_om t 0 o j h T * vol (d_ty t o) j h T : K)⁻¹
def square (y : Option K) (w : ℕ) (A : Op K u t) : K := ring t u y (d_wt u w · ^ 2) (om t w) (om t w) A A

variable (K)

/-! The primitives. -/

def kron (V W : ℕ → Space) (A : (o e a b : ℕ) → ℤ) : Op K t t := bd fun s => (V s.1).kron (W s.1) (A s.1)
def scale (f : (o e a : ℕ) → ℤ) : Op K t t := diagonal fun i => f i.1.1 i.2.1 i.2.2.1

def Lc (s : Col t) : Matrix Idx Idx K := (fibre t s.1).mat (ends (d_m t x) s.1) fun j i p e a q =>
  (∑ T ∈ range (t_n (d_ty t s.1) j e), dL t x s.1 j i e T a * leg (d_ty t s.1) j e T p s.2 q : K) / t_N e q

def Ltc (s : Col t) : Matrix Idx Idx K := (ends (d_m t x) s.1).mat (fibre t s.1) fun e a q j i p =>
  (∑ T ∈ range (t_n (d_ty t s.1) j e), dL t x s.1 j i e T a * leg (d_ty t s.1) j e T p s.2 q : K) / t_M (d_ty t s.1) j p

def L : Op K t t := bd (Lc K t x)
def Lt : Op K t t := bd (Ltc K t x)

/-- From side `u` to side `t`. -/
def bond (W : (r s : ℕ) → ℕ) : Op K t u := blk fun s r => (W r.num s.num : K) • 1

def table (A : Op K t u) : Op K t t := bd (rows (A * stack (Lc K u x)))

def C := kron K t (fibre t) (fibre t) (dC t)
def B := (scal t 5 : K) • kron K t (fibre t) (fibre t) (dB t)
def J := scale K t fun _ => dJ t x

/-- The `M` of side `u`, at the columns of `t`. -/
def M := (scal u 4 : K) • kron K t (ends (d_m u 0)) (ends (d_m u 1)) fun _ => dM u

/-! The chain of fmt/ref.py.  `u` is the other side. -/

def hat := L K t x * J K t x * bond K t u (p_bond u x) * Lt K u x
def one := bond K t u fun _ _ => 1
def fh := C K u * hat K u t 0
def fhT := hat K t u 0 * (C K u)ᵀ
def Q := hat K u u 1 * fh K t u
def rhoU := Q K t u * (C K t)ᵀ * hat K t t 1 - (scal t 0 : K) • (C K u * L K u 0 * J K u 0 * one K u t * Lt K t 0 * (C K t)ᵀ)
def rhoZ := fhT K t u * Q K t u - (scal t 1 : K) • ((C K t)ᵀ * L K t 1 * J K t 1 * one K t t * Lt K t 1 * C K t)
def TT := (fhT K t u * hat K u u 1 - (C K t)ᵀ * L K t 1 * (M K t t)ᵀ * one K t u * Lt K u 0 * (C K u)ᵀ) *
  (scale K u fun o _ _ => d_wt u 2 o ^ 2) * (Q K t u - C K u * L K u 0 * M K u t * one K u t * Lt K t 1 * C K t)

def Nu := table K t u 0 (bond K t u (p_bond u 0) * Lt K u 0 * (C K u)ᵀ * C K u)
def Nz := table K t t 1 (bond K t t (p_bond t 1) * Lt K t 1 * C K t * (C K t)ᵀ)
def l := J K t x * Lt K t x
def lT := L K t x * J K t x
def Pu := lT K t 0 * Nu K t u * l K t 0
def Pz := lT K t 1 * Nz K t * l K t 1
def W := (scal t 9 : K) • M K t t - l K t 0 * B K t * lT K t 1
def WT := (scal t 9 : K) • (M K t t)ᵀ - l K t 1 * (B K t)ᵀ * lT K t 0
def Xi := (scal t 9 : K) • (scal t 0 : K) • (B K t * C K t + (C K t)ᵀ * (B K t)ᵀ) - B K t * Pz K t * (B K t)ᵀ - (scal t 2 : K) • 1
def Iso := (B K t)ᵀ * Pu K t u * B K t - (scal t 3 : K) • 1
def Wb := W K t * Nz K t * WT K t * Nu K t u * l K t 0 * B K t

variable {K}

def groups (h : ℕ) := (f_pos t h (d_no t) 0 + f_n t h - 1) / f_n t h

/-- The weight of outputs `z, .., z + m - 1` for probe `γ` of `P`, if the matrix is arbitrary (k = 0), symmetric (1) or positive (2). -/
def mask (k P n γ z m : ℕ) : ℕ := if k = 0 then 1 else if k = 1 then min 2 (γ + 1 - z / n) else if z / n ≤ γ ∧ γ * n < z + m then P else 0

def cropped (k h γ : ℕ) (X : Ten K t (t_dim h)) : K := dot (fibre t) (fun o _ => d_wt t 1 o ^ 2) (t_N h) X
  ((scale K t fun o j i => mask k (groups t h) (f_n t h) γ (f_pos t h o j + i * t_n (d_ty t o) j h) (t_n (d_ty t o) j h)) * X)

def masked (y : Option K) (k : ℕ) (A : Op K t t) : K := ∑ h ∈ range t_ne, t_kap h *
  y.elim (∑ z ∈ range (f_pos t h (d_no t) 0), cropped t k h (z / f_n t h) (A * start t h (om t 1) (delta z)))
    fun y => ∑ γ ∈ range (groups t h), cropped t k h γ (A * start t h (om t 1) (coord (f_n t h) γ y))

def resZ (y : Option K) : K := scal t 7 * masked t y 1 (rhoZ K t u) + scal t 8 * masked t y 2 (TT K t u)

/-- `r` chooses the representatives. -/
def poly (r : ℕ) (y : Option K) : ℕ → K
  | 0 => localV t y (C K t * (C K t)ᵀ) (C K t * (C K t)ᵀ)
  | 1 => localV t y (C K t * (C K t)ᵀ) (Pz K t)
  | 2 => localV t y (Pz K t) (Pz K t)
  | 3 => localV t y ((C K t)ᵀ * C K t) (Pu K t u)
  | 4 => localV t y (Pu K t u) (Pu K t u)
  | 5 => localV t y (Xi K t * Pu K t u) (Pu K t u * Xi K t)
  | 6 => localV t y (Iso K t u) (Iso K t u) (fibre t) fun o c => if c = r % t_size (d_ty t o) then 1 else 0
  | 7 => localW t y (Nz K t * (WT K t * Nu K t u * W K t)) (WT K t * Nu K t u * W K t * Nz K t)
  | 8 => ring t u y (fun _ => 1) (dual t) (om t 0) (fh K t u * (C K t)ᵀ) (rhoU K t u)
  | 9 => scal t 6 * square t u y 0 (rhoU K t u) + resZ t u y + if u = t then 0 else resZ u t y
  | _ => localV t y (Wb K t u) (Nu K t u * Wb K t u) (ends (d_m t 0))

def Used (k : ℕ) : Prop := k < 11 ∧ (if k < 4 ∨ k = 8 then 0 else 1) < d_level t ∧ (k = 3 ∨ k = 8 ∨ k = 9 → d_home t = t)

def Keeps (y : K) (A : Op K t t) := ∀ h < t_ne, ∀ γ < groups t h, ∃ X, A * start t h (om t 1) (coord (f_n t h) γ y) = fullX t h X

/-- What Eng proves. -/
def Checked : Prop := Many fun q _ => ∃ s : Finset (ZMod q), 2 * a_nmax < #s ∧ ∀ y ∈ s, ∀ t < d_sides,
  (∀ k, Used t k → ∀ r, poly t (d_other t) r (some y) k = claim q (12 * t + k) y) ∧
  (1 < d_level t → Keeps t y (rhoZ _ t (d_other t)) ∧ Keeps t y (TT _ t (d_other t)))

end Blk
end
end

section -- Blk.Basic
/-! Padded indices and block-diagonal matrices.  Owner: helper2. -/

namespace Blk

open Numerics Finset Matrix Ctm Ma

variable {K n : Type} [Field K] {t u d : ℕ}

instance : Nice ℝ := ⟨by norm_num⟩
instance {q} [Big q] : Nice (ZMod q) := ⟨Big.ne_zero (n := 210) (by decide) (by decide)⟩

theorem Smooth.ne {k m} (h : Smooth k m) (K) [Field K] [Nice K] : (m : K) ≠ 0 :=
  ne_zero_of_dvd_ne_zero (by rw [Nat.cast_pow, Nat.cast_pow]; /-> ⊢ (↑210 ^ 10) ^ k ≠ 0 -/ exact pow_ne_zero _ (pow_ne_zero _ Nice.ne))
    (Nat.cast_dvd_cast (dvd_trans h (pow_dvd_pow_of_dvd (b := 210 ^ 10) (by decide) k)))

theorem Smooth.pos {k m} (h : Smooth k m) : 0 < m := Nat.pos_of_dvd_of_pos h (by positivity)

theorem sum_lt {f g : ℕ → K} (h : ∀ i < d, f i = g i) : ∑ i ∈ range d, f i = ∑ i ∈ range d, g i :=
  sum_congr rfl fun i hi => h i (mem_range.1 hi)

theorem sum_only {f : ℕ → K} {i} (hi : i < d) (h : ∀ j < d, i ≠ j → f j = 0) : ∑ j ∈ range d, f j = f i :=
  sum_eq_single_of_mem i (mem_range.2 hi) fun j hj e => h j (mem_range.1 hj) e.symm

theorem sum_col (f : ℕ → ℕ → K) : ∑ s : Col t, f s.1 s.2 = ∑ o ∈ range (d_no t), ∑ c ∈ range (t_size (d_ty t o)), f o c := by
  simp only [sum_range]; /-> ⊢ ∑ s, f ↑s.fst ↑s.snd = ∑ i, ∑ i_1, f ↑i ↑i_1 -/ exact Fintype.sum_sigma _

theorem sum_cap {m} (h : d ≤ m) (f : ℕ → K) : ∑ i : Fin (cap m), (if i < d then f i else 0) = ∑ i ∈ range d, f i := by
  rw [← sum_range fun i => if i < d then f i else 0, (cap m).2, ← sum_filter]
  --> ⊢ ∑ a ∈ range m with a < d, f a = ∑ i ∈ range d, f i
  congr 1; ext; simp; /-> ⊢ a✝ < d → a✝ < m -/ omega

namespace Space

variable {V W : Space} {f g : ℕ → ℕ → ℕ → K}

def Fits (V : Space) : Prop := V.n ≤ 40 ∧ ∀ e < V.n, V.m e ≤ 1024 ∧ V.d e ≤ 40
def sum (V : Space) (f : ℕ → ℕ → ℕ → K) := ∑ e ∈ range V.n, ∑ a ∈ range (V.m e), ∑ q ∈ range (V.d e), f e a q

theorem Fits.sum (h : V.Fits) (f : ℕ → ℕ → ℕ → K) : ∑ i, V.vec f i = V.sum f := by
  rw [Space.sum, ← sum_cap h.1, idxFintype]
  --> ⊢ ∑ i, V.vec f i = ∑ i, if ↑i < V.n then ∑ a ∈ range (V.m ↑i), ∑ q ∈ range (V.d ↑i), f (↑i) a q else 0
  simp only [vec, Fintype.sum_prod_type, ite_and, sum_ite_irrel, sum_const_zero]
  --> ⊢ (∑ x, if ↑x < V.n then ∑ x_1, if ↑x_1 < V.m ↑x then ∑ x_2, if ↑x_2 < V.d ↑x then f ↑x ↑x_1 ↑x_2 else 0 else 0 else 0) = …
  refine sum_congr rfl fun e _ => if_ctx_congr .rfl (fun he => ?_) fun _ => rfl
  --> e : Fin ↑(cap 40);  x✝ : e ∈ univ;  he : ↑e < V.n
  --> ⊢ (∑ x, if ↑x < V.m ↑e then ∑ x_1, if ↑x_1 < V.d ↑e then f ↑e ↑x ↑x_1 else 0 else 0) = ∑ a ∈ range (V.m ↑e), ∑ q ∈ range (V.d ↑e), f (↑e) a q
  simp only [← sum_cap (h.2 e he).1, ← sum_cap (h.2 e he).2]

theorem vec_congr (h : ∀ e < V.n, ∀ a < V.m e, ∀ q < V.d e, f e a q = g e a q) (i) : V.vec f i = V.vec g i :=
  if_ctx_congr .rfl (fun v => h _ v.1 _ v.2.1 _ v.2.2) fun _ => rfl

theorem sum_congr (h : ∀ e < V.n, ∀ a < V.m e, ∀ q < V.d e, f e a q = g e a q) : V.sum f = V.sum g :=
  sum_lt fun e he => sum_lt fun a ha => sum_lt (h e he a ha)

theorem vec_mul (i) : V.vec f i * V.vec g i = V.vec (fun e a q => f e a q * g e a q) i := by
  simp only [vec, ite_zero_mul_ite_zero, and_self]

theorem Fits.mat_mul (h : W.Fits) (A i) :
    ∑ k, V.mat W A i k * W.vec f k = V.vec (fun e a q => W.sum fun e' a' q' => A e a q e' a' q' * f e' a' q') i := by
  simp only [mat, of_apply, vec.eq_1 V _ i, ite_mul, zero_mul, sum_ite_irrel, sum_const_zero, vec_mul, h.sum]

theorem mat_tr (A : (e a q e' a' q' : ℕ) → K) : (V.mat W A)ᵀ = W.mat V fun e a q e' a' q' => A e' a' q' e a q := by
  ext i k
  --> i k : Idx  ⊢ (V.mat W A)ᵀ i k = W.mat V (fun e a q e' a' q' => A e' a' q' e a q) i k
  simp only [transpose_apply, mat, of_apply, vec]
  --> ⊢ (if ↑k.1 < V.n ∧ ↑k.2.1 < V.m ↑k.1 ∧ ↑k.2.2 < V.d ↑k.1 then if ↑i.1 < W.n ∧ ↑i.2.1 < W.m ↑i.1 ∧ ↑i.2.2 < W.d ↑i.1 then A ↑k.1 ↑k.2.1 ↑k.2.2 ↑i.1 ↑i.2.1 ↑i.2.2 else 0 else 0) = if ↑i.1 < W.n ∧ ↑i.2.1 < W.m ↑i.1 ∧ ↑i.2.2 < W.d ↑i.1 then if ↑k.1 < V.n ∧ ↑k.2.1 < V.m ↑k.1 ∧ ↑k.2.2 < V.d ↑k.1 then A ↑k.1 ↑k.2.1 ↑k.2.2 ↑i.1 ↑i.2.1 ↑i.2.2 else 0 else 0
  split <;> simp

theorem kron_tr (A) : (V.kron W A)ᵀ = W.kron (K := K) V fun e a b => A e b a := by
  rw [kron, mat_tr, kron]
  --> ⊢ (W.mat V fun e a q e' a' q' => if e' = e ∧ q' = q then ↑(A e' a' a) else 0) = W.mat V fun e a q e' b q' => if e = e' ∧ q = q' then ↑(A e b a) else 0
  congr 1; ext e a q e' b q'
  --> e a q e' b q' : ℕ
  --> ⊢ (if e' = e ∧ q' = q then ↑(A e' b a) else 0) = if e = e' ∧ q = q' then ↑(A e b a) else 0
  exact if_ctx_congr (by omega) (fun h => by rw [h.1]) fun _ => rfl

end Space

theorem bd_mul_apply (A : Col t → Matrix Idx Idx K) (X : Matrix (Col t × Idx) n K) (i q) :
    (bd A * X) i q = ∑ k, A i.1 i.2 k * X (i.1, k) q := by
  rw [Matrix.mul_apply, Fintype.sum_prod_type, Fintype.sum_eq_single i.1 fun s h => by simp [bd, blk, h.symm]]
  --> ⊢ ∑ y, bd A i (i.1, y) * X (i.1, y) q = ∑ k, A i.1 i.2 k * X (i.1, k) q
  simp [bd, blk]

theorem bd_tr (A : Col t → Matrix Idx Idx K) : (bd A)ᵀ = bd fun s => (A s)ᵀ := by
  ext ⟨s, i⟩ ⟨r, j⟩
  --> s : Col t;  i : Idx;  r : Col t;  j : Idx
  --> ⊢ (bd A)ᵀ (s, i) (r, j) = bd (fun s => (A s)ᵀ) (s, i) (r, j)
  by_cases h : s = r <;> simp [bd, blk, h, eq_comm]

theorem bond_mul_apply (w) (X : Matrix (Col u × Idx) n K) (i q) : (bond K t u w * X) i q = ∑ r : Col u, w r.num i.1.num * X (r, i.2) q := by
  rw [Matrix.mul_apply, Fintype.sum_prod_type]
  --> ⊢ ∑ x, ∑ y, bond K t u w i (x, y) * X (x, y) q = ∑ r, ↑(w r.num i.1.num) * X (r, i.2) q
  simp [bond, blk, Matrix.one_apply]

theorem kron_tr (V W A) : (kron K t V W A)ᵀ = kron K t W V fun o e a b => A o e b a := by
  simp only [kron, bd_tr, Space.kron_tr]

variable {V V' : ℕ → Space} {f g : (o c e a q q' : ℕ) → K} {m m' : ℕ → ℕ}

theorem tens_congr (h : ∀ o < d_no t, ∀ c < t_size (d_ty t o), ∀ q' < d, ∀ e < (V o).n, ∀ a < (V o).m e, ∀ q < (V o).d e,
    f o c e a q q' = g o c e a q q') : (tens t V f : Ten K t d) = tens t V g :=
  Matrix.ext fun i q => Space.vec_congr (h _ i.1.1.2 _ i.1.2.2 _ q.2) _

theorem vec_ends (h : ∀ e < t_ne, m e = m' e) (o) : (ends m o).vec (K := K) = (ends m' o).vec := by
  ext f i
  --> f : ℕ → ℕ → ℕ → K;  i : Idx  ⊢ (ends m o).vec f i = (ends m' o).vec f i
  exact if_congr (and_congr_right fun he => by dsimp only; rw [h _ he]) rfl rfl

theorem tens_ends (h : ∀ e < t_ne, m e = m' e) : (tens t (ends m) f : Ten K t d) = tens t (ends m') f := by
  simp only [tens, vec_ends h]

theorem mat_tens (h : ∀ o < d_no t, (V' o).Fits) (A : (o c e a q e' a' q' : ℕ) → K) :
    (bd fun s : Col t => (V s.1).mat (V' s.1) (A s.1 s.2)) * (tens t V' f : Ten K t d) =
      tens t V fun o c e a q p => (V' o).sum fun e' a' q' => A o c e a q e' a' q' * f o c e' a' q' p :=
  Matrix.ext fun i _ => by simp only [bd_mul_apply, tens, of_apply, (h _ i.1.1.2).mat_mul]

theorem dot_tens (h : ∀ o < d_no t, (V o).Fits) (w N) : dot V w N (tens t V f : Ten K t d) (tens t V g) =
    ∑ o ∈ range (d_no t), ∑ c ∈ range (t_size (d_ty t o)), (V o).sum fun e a q =>
      w o c / (V o).N e q * ∑ p ∈ range d, f o c e a q p * g o c e a q p / N p := by
  rw [dot, sum_comm, Fintype.sum_prod_type, ← sum_col]
  --> ⊢ ∑ x, ∑ y, ∑ x_1, ↑(w ↑(x, y).1.fst ↑(x, y).1.snd) / ↑((V ↑(x, y).1.fst).nrm ↑(x, y).2.1 ↑(x, y).2.2.2) / ↑(N ↑x_1) * (tens t V f (x, y) x_1 * tens t V g (x, y) x_1) = ∑ s, (V ↑s.fst).sum fun e a q => ↑(w ↑s.fst ↑s.snd) / ↑((V ↑s.fst).N e q) * ∑ p ∈ range d, f (↑s.fst) (↑s.snd) e a q p * g (↑s.fst) (↑s.snd) e a q p / ↑(N p)
  refine sum_congr rfl fun s _ => (sum_congr rfl fun i _ => ?_).trans ((h _ s.1.2).sum _)
  --> s : Col t;  x✝¹ : s ∈ univ;  i : Idx;  x✝ : i ∈ univ
  --> ⊢ ∑ x, ↑(w ↑(s, i).1.fst ↑(s, i).1.snd) / ↑((V ↑(s, i).1.fst).nrm ↑(s, i).2.1 ↑(s, i).2.2.2) / ↑(N ↑x) * (tens t V f (s, i) x * tens t V g (s, i) x) = (V ↑s.fst).vec (fun e a q => …) i
  simp only [tens, of_apply, Space.vec, sum_range, Finset.mul_sum]
  split_ifs with v
  --> v : ↑i.1 < (V ↑s.fst).n ∧ ↑i.2.1 < (V ↑s.fst).m ↑i.1 ∧ ↑i.2.2 < (V ↑s.fst).d ↑i.1
  --> ⊢ ∑ x, ↑(w ↑s.fst ↑s.snd) / ↑((V ↑s.fst).nrm ↑i.1 ↑i.2.2) / ↑(N ↑x) * (f ↑s.fst ↑s.snd ↑i.1 ↑i.2.1 ↑i.2.2 ↑x * g ↑s.fst ↑s.snd ↑i.1 ↑i.2.1 ↑i.2.2 ↑x) = ∑ i_1, ↑(w ↑s.fst ↑s.snd) / ↑((V ↑s.fst).N ↑i.1 ↑i.2.2) * (f ↑s.fst ↑s.snd ↑i.1 ↑i.2.1 ↑i.2.2 ↑i_1 * g ↑s.fst ↑s.snd ↑i.1 ↑i.2.1 ↑i.2.2 ↑i_1 / ↑(N ↑i_1))
  · rw [Space.nrm, if_pos ⟨v.1, v.2.2⟩]; /-> ⊢ ∑ x, … / ↑(N ↑x) * (f ↑s.fst ↑s.snd ↑i.1 ↑i.2.1 ↑i.2.2 ↑x * g ↑s.fst ↑s.snd ↑i.1 ↑i.2.1 ↑i.2.2 ↑x) = ∑ i_1, ↑(w ↑s.fst ↑s.snd) / ↑((V ↑s.fst).N ↑i.1 ↑i.2.2) * … -/ exact sum_congr rfl fun _ _ => by ring
  --> v : ¬(↑i.1 < (V ↑s.fst).n ∧ ↑i.2.1 < (V ↑s.fst).m ↑i.1 ∧ ↑i.2.2 < (V ↑s.fst).d ↑i.1)
  --> ⊢ ∑ x, ↑(w ↑s.fst ↑s.snd) / ↑((V ↑s.fst).nrm ↑i.1 ↑i.2.2) / ↑(N ↑x) * (0 * 0) = 0
  · simp

variable [H : Ok] (ht : t < d_sides)
include ht

theorem orbit {o} (ho : o < d_no t) : OrbitOk t o := (H.side t ht).orbit o ho
theorem block {o j} (ho : o < d_no t) (hj : j < t_ns (d_ty t o)) : BlockOk t o j := (orbit ht ho).block j hj

theorem fibre_fits (o) (ho : o < d_no t) : (fibre t o).Fits := ⟨(orbit ht ho).ns, fun _ hj => ⟨(block ht ho hj).chi, (block ht ho hj).d_le⟩⟩

theorem ends_fits {x} (hx : x < 2) (o) (_ : o < d_no u) : (ends (d_m t x) o).Fits :=
  ⟨H.ne, fun e he => ⟨(H.side t ht).m x hx e he, (H.charge e he).dim⟩⟩

theorem nrm_dvd {o} (hV : V = fibre t ∨ V = ends (V 0).m) (ho : o < d_no t) (e q) : (V o).nrm e q ∣ 3628800 := by
  unfold Space.nrm
  --> ⊢ (if e < (V o).n ∧ q < (V o).d e then (V o).N e q else 1) ∣ 3628800
  split_ifs with v
  swap; /-> v : ¬(e < (V o).n ∧ q < (V o).d e)  ⊢ 1 ∣ 3628800 -/ · exact one_dvd _
  --> v : e < (V o).n ∧ q < (V o).d e  ⊢ (V o).N e q ∣ 3628800
  rcases hV with e | e <;> rw [e] at v ⊢
  --> v : e✝ < (fibre t o).n ∧ q < (fibre t o).d e✝;  e : V = fibre t  ⊢ (fibre t o).N e✝ q ∣ 3628800
  exacts [((block ht ho v.1).M_dvd _ v.2).trans (by decide), (H.charge _ v.1).N_dvd _ v.2]

theorem smooth_vol {o j e T} (ho : o < d_no t) (hj : j < t_ns (d_ty t o)) (he : e < t_ne) (hT : T < t_n (d_ty t o) j e) : Smooth 4 (vol (d_ty t o) j e T) :=
  (mul_dvd_mul (mul_dvd_mul (orbit ht ho).size (block ht ho hj).d) ((block ht ho hj).g e he T hT)).trans (by decide)

end Blk
end

section -- Blk.Bond
/-! The bonds are symmetric and invariant.  Owner: helper2. -/

namespace Blk

open Numerics Finset

theorem of_ite {p : Prop} {_ : Decidable p} (h : (if p then 0 else 1) = 0) : p := by simpa using h

theorem perm_inj {g a b : ℕ} (ha : a < 7) (hb : b < 7) : p_perm g a < 7 ∧ (p_perm g a = p_perm g b ↔ a = b) := by
  unfold p_perm; /-> ⊢ (if g = 1 then (a + 1) % 7 else if g = 0 ∧ a < 2 then 1 - a else a) < 7 ∧ (((if g = 1 then (a + 1) % 7 else if g = 0 ∧ a < 2 then 1 - a else a) = if g = 1 then (b + 1) % 7 else if g = 0 ∧ b < 2 then 1 - b else b) ↔ a = b) -/ split_ifs <;> omega

theorem spin_lt (t s i) : p_spin t s i < 7 := Nat.mod_lt _ (by decide)

def Free (t u x v s r : ℕ) : Prop := ∀ i < d_model t 2, ∀ d < 2 - x, p_spin t s (l_end t x v 0 i d) ≠ p_spin u r (l_end t x v 1 i d)

structure Far (t u x : ℕ) : Prop where
  lt : t < d_sides
  lu : u < d_sides
  lx : x < 2
  there : p_far t x = u
  back : p_far u x = t
  model : ∀ i < 4, i ≠ 1 → d_model u i = d_model t i

variable {t u x s r v : ℕ} (F : Facts_link)

theorem Far.symm (h : Far t u x) : Far u t x := ⟨h.lu, h.lt, h.lx, h.back, h.there, fun i a b => (h.model i a b).symm⟩
theorem Far.V (ht : t < d_sides) : Far t t 1 := ⟨ht, ht, one_lt_two, if_neg one_ne_zero, if_neg one_ne_zero, fun _ _ _ => rfl⟩

include F

theorem Far.K (ht : t < d_sides) : Far t (d_other t) 0 :=
  have ⟨a, b, c, _⟩ := F.2.1 t ht
  ⟨ht, a, two_pos, if_pos rfl, (if_pos rfl).trans b, fun i hi => (c i hi).resolve_left⟩

theorem column (ht : t < d_sides) (hs : s < p_size t) (f) (hf : f < 2) : (d_model t 0 = 3 → l_ring t f s = 0) ∧ (d_model t 0 ≠ 3 → l_slab t f s = 0) :=
  ite_eq_iff'.1 ((F.2.1 t ht).2.2.2.1 f hf s hs)

variable (h : Far t u x)
include h

theorem Free.iff (k : d_model t 0 = 3) (hv : v < l_views t x) : Free t u x 1 s r ↔ Free t u x v s r := by
  suffices ∀ v < l_views t x, ∀ w < l_views t x, Free t u x w s r → Free t u x v s r from
    have o : 1 < l_views t x := by rw [l_views]; /-> ⊢ 1 < 4 + if x = 1 then 2 else 1 - d_model t 1 -/ omega
    ⟨this _ hv _ o, this _ o _ hv⟩
  intro v hv w hw f i hi d hd
  --> hv✝ : v✝ < l_views t x;  w : ℕ;  hw : w < l_views t x;  f : Free t u x w s r;  i : ℕ
  --> hi : i < d_model t 2;  d : ℕ;  hd : d < 2 - x
  --> ⊢ p_spin t s (l_end t x v 0 i d) ≠ p_spin u r (l_end t x v 1 i d)
  have := (F.2.1 t h.lt).2.2.2.2.neg_resolve_left k x h.lx v hv w hw i hi d hd
  --> this : ∏ j ∈ range (d_model t 2), ∏ e ∈ range (2 - x), l_same (d_model t 2) (d_model t 3) (l_end t x v 0 i d) (l_end t x v 1 i d) (l_end t x w 0 j e) (l_end t x w 1 j e) = 0
  simp only [prod_eq_zero_iff, mem_range] at this
  --> this : ∃ a < d_model t 2, ∃ a_1 < 2 - x, l_same (d_model t 2) (d_model t 3) (l_end t x v 0 i d) (l_end t x v 1 i d) (l_end t x w 0 a a_1) (l_end t x w 1 a a_1) = 0
  obtain ⟨j, hj, e, he, E⟩ := this
  --> j : ℕ;  hj : j < d_model t 2;  e : ℕ;  he : e < 2 - x
  --> E : l_same (d_model t 2) (d_model t 3) (l_end t x v 0 i d) (l_end t x v 1 i d) (l_end t x w 0 j e) (l_end t x w 1 j e) = 0
  obtain ⟨a, b, c⟩ := of_ite E
  --> a : l_end t x v 0 i d % d_model t 2 = l_end t x w 0 j e % d_model t 2
  --> b : l_end t x v 1 i d % d_model t 2 = l_end t x w 1 j e % d_model t 2
  --> c : (l_end t x v 0 i d / d_model t 2 * d_model t 3 + l_end t x w 1 j e / d_model t 2 * d_model t 3) % 7 = (l_end t x w 0 j e / d_model t 2 * d_model t 3 + l_end t x v 1 i d / d_model t 2 * d_model t 3) % 7
  specialize f j hj e he
  --> f : p_spin t s (l_end t x w 0 j e) ≠ p_spin u r (l_end t x w 1 j e)
  simp only [p_spin, h.model 2 (by decide) (by decide), h.model 3 (by decide) (by decide), a, b] at f ⊢
  --> f : (s / 7 ^ (d_model t 2 - 1 - l_end t x w 0 j e % d_model t 2) + l_end t x w 0 j e / d_model t 2 * d_model t 3) % 7 ≠ (r / 7 ^ (d_model t 2 - 1 - l_end t x w 1 j e % d_model t 2) + l_end t x w 1 j e / d_model t 2 * d_model t 3) % 7
  --> ⊢ (s / 7 ^ (d_model t 2 - 1 - l_end t x w 0 j e % d_model t 2) + l_end t x v 0 i d / d_model t 2 * d_model t 3) % 7 ≠ (r / 7 ^ (d_model t 2 - 1 - l_end t x w 1 j e % d_model t 2) + l_end t x v 1 i d / d_model t 2 * d_model t 3) % 7
  clear * - f c
  omega

variable (hs : s < p_size t) (hr : r < p_size u)
include hs hr

open Classical in
theorem ring_bond (k : d_model t 0 = 3) (v) (hv : v < l_views t x) : p_bond t x s r = if Free t u x v s r then 1 else 0 := by
  rw [← Free.iff F h k hv]
  --> ⊢ p_bond t x s r = if Free t u x 1 s r then 1 else 0
  simp only [p_bond, p_factor, k, if_true, h.there, ← ite_not (_ % 7 = _) 1, prod_boole, mem_range]
  --> ⊢ (if ∀ i < 2, ∀ i_1 < (d_model t 2 + i) / 2, ∀ i_2 < 2 - x, ¬p_part u i r / 7 ^ i_1 % 7 = p_key t x i s / 7 ^ (i_1 + i_2) % 7 then 1 else 0) = if Free t u x 1 s r then 1 else 0
  have E (f) (hf) (j) (hj) (d) (hd) := And.intro ((of_ite ((column F h.lt hs f hf).1 k)).1 j hj x h.lx d hd).2
    ((of_ite ((column F h.lu hr f hf).1 (by simp [h.model, k]))).1 j (by simpa [h.model] using hj) x h.lx d hd).1
  --> E : ∀ f < 2, ∀ j < (d_model t 2 + f) / 2, ∀ d < 2 - x, p_key t x f s / 7 ^ (j + d) % 7 = p_spin t s (l_base t x 0 (d_model t 2 / (2 - f) - 1 - j) d) ∧ p_part u f r / 7 ^ j % 7 = p_spin u r (d_model u 2 / (2 - f) - 1 - j)
  simp only [h.model 2 (by decide) (by decide)] at E
  --> E : ∀ f < 2, ∀ j < (d_model t 2 + f) / 2, ∀ d < 2 - x, … ∧ p_part u f r / 7 ^ j % 7 = p_spin u r (d_model t 2 / (2 - f) - 1 - j)
  refine if_congr ?_ rfl rfl
  --> ⊢ (∀ i < 2, …) ↔ Free t u x 1 s r
  simp +contextual only [E, fun f hf j hj => E f hf j hj 0 (Nat.sub_pos_of_lt h.lx), Free, l_end, l_turn, Nat.reduceLT, if_true, l_base.eq_1 _ _ 1, true_or]
  --> ⊢ (∀ i < 2, ∀ i_1 < (d_model t 2 + i) / 2, ∀ i_2 < 2 - x, ¬p_spin u r (d_model t 2 / (2 - i) - 1 - i_1) = p_spin t s (l_base t x 0 (d_model t 2 / (2 - i) - 1 - i_1) i_2)) ↔ ∀ i < d_model t 2, ∀ d < 2 - x, p_spin t s (l_base t x 0 i d) ≠ p_spin u r i
  refine ⟨fun H i hi d hd => ?_, fun H f hf j hj d hd => (H _ (by have := Nat.div_le_self (d_model t 2) (2 - f); omega) d hd).symm⟩
  --> H : ∀ i < 2, ∀ i_1 < (d_model t 2 + i) / 2, ∀ i_2 < 2 - x, ¬p_spin u r (d_model t 2 / (2 - i) - 1 - i_1) = p_spin t s (l_base t x 0 (d_model t 2 / (2 - i) - 1 - i_1) i_2)
  --> i : ℕ;  hi : i < d_model t 2;  d : ℕ;  hd : d < 2 - x
  obtain ⟨f, hf, j, hj, rfl⟩ : ∃ f < 2, ∃ j < (d_model t 2 + f) / 2, d_model t 2 / (2 - f) - 1 - j = i := by
    by_cases i < d_model t 2 / 2
    --> h✝ : i < d_model t 2 / 2
    exacts [⟨0, two_pos, d_model t 2 / 2 - 1 - i, by omega⟩, ⟨1, one_lt_two, d_model t 2 - 1 - i, by omega⟩]
  --> ⊢ p_spin t s (l_base t x 0 (d_model t 2 / (2 - f) - 1 - j) d) ≠ p_spin u r (d_model t 2 / (2 - f) - 1 - j)
  exact Ne.symm (H f hf j hj d hd)

theorem slab_bond (k : d_model t 0 ≠ 3) : p_bond t x s r = ∏ f ∈ range 2,
    (if l_c t f s = l_c u f r ∧ l_c t f s < 7 then 0 else 1) * p_F (l_y t (if d_model t 0 = 1 ∧ x = 0 then 1 - f else f) s) (l_y u f r) := by
  refine prod_congr rfl fun f hf => ?_
  --> f : ℕ;  hf : f ∈ range 2
  --> ⊢ p_factor t x f (p_key t x f s) (p_part (p_far t x) 2 r) (p_part (p_far t x) f r) = …
  rw [mem_range] at hf
  --> hf : f < 2
  have e := h.model 0 (by decide) (by decide)
  --> e : d_model u 0 = d_model t 0
  obtain ⟨a, b⟩ := (of_ite ((column F h.lt hs f hf).2 k)).2.2.2.1 x h.lx
  --> a : p_key t x f s / 8 = l_y t (if d_model t 0 = 1 ∧ x = 0 then 1 - f else f) s
  --> b : d_model t 0 = 1 ∧ f = 0 ∧ l_c t f s = 8 ∨ ¬(d_model t 0 = 1 ∧ f = 0) ∧ p_key t x f s % 8 = min (l_c t f s) 7
  obtain ⟨-, c, d, g, -⟩ := of_ite ((column F h.lu hr f hf).2 (e ▸ k))
  --> c : l_c u f r ≠ 7
  --> d : l_c u f r = if p_nA ≤ l_y u f r then p_spinB (l_y u f r) else if d_model u 0 = 2 then p_part u 2 r else 8
  --> g : ∀ x < 2, p_key u x f r / 8 = l_y u (if d_model u 0 = 1 ∧ x = 0 then 1 - f else f) r ∧ (d_model u 0 = 1 ∧ f = 0 ∧ l_c u f r = 8 ∨ ¬(d_model u 0 = 1 ∧ f = 0) ∧ p_key u x f r % 8 = min (l_c u f r) 7)
  replace g := (g x h.lx).2
  --> g : d_model u 0 = 1 ∧ f = 0 ∧ l_c u f r = 8 ∨ ¬(d_model u 0 = 1 ∧ f = 0) ∧ p_key u x f r % 8 = min (l_c u f r) 7
  rw [e] at d g
  --> d : l_c u f r = if p_nA ≤ l_y u f r then p_spinB (l_y u f r) else if d_model t 0 = 2 then p_part u 2 r else 8
  --> g : d_model t 0 = 1 ∧ f = 0 ∧ l_c u f r = 8 ∨ ¬(d_model t 0 = 1 ∧ f = 0) ∧ p_key u x f r % 8 = min (l_c u f r) 7
  simp only [p_factor, if_neg k, h.there, ← l_y.eq_1, ← d, a, ite_mul, zero_mul, one_mul]
  --> ⊢ (if p_key t x f s % 8 = l_c u f r then 0 else …) = if l_c t f s = l_c u f r ∧ l_c t f s < 7 then 0 else p_F (l_y t (if d_model t 0 = 1 ∧ x = 0 then 1 - f else f) s) (l_y u f r)
  clear * - b c g
  exact if_congr (by omega) rfl rfl

omit hs hr in
theorem bond_ok (A : ∀ t < d_sides, ∀ i < 3, ∀ s < p_size t, p_act t i s < p_size t) : BondOk t u x := by
  have e := h.model 0 (by decide) (by decide)
  --> e : d_model u 0 = d_model t 0
  by_cases k : d_model t 0 = 3
  --> k : d_model t 0 = 3
  · have B {t u s r} (h : Far t u x) (hs : s < _) (hr : r < _) (k v) (hv : v < 4) := ring_bond F h hs hr k v (Nat.lt_add_right _ hv)
    --> B : ∀ {t u s r : ℕ}, Far t u x → s < p_size t → r < p_size u → d_model t 0 = 3 → ∀ v < 4, p_bond t x s r = if Free t u x v s r then 1 else 0
    refine ⟨fun s hs r hr => ?_, fun s hs r hr => by rw [B h hs hr k 0 four_pos]; split <;> decide, fun g hg s hs r hr => ?_⟩
    --> s : ℕ;  hs : s < p_size t;  r : ℕ;  hr : r < p_size u  ⊢ p_bond u x r s = p_bond t x s r
    · rw [B h hs hr k 3 (by decide), B h.symm hr hs (e ▸ k) 1 (by decide)]
      --> ⊢ (if Free u t x 1 r s then 1 else 0) = if Free t u x 3 s r then 1 else 0
      congr 1
      --> ⊢ Free u t x 1 r s = Free t u x 3 s r
      simp [Free, l_end, l_turn, h.there, h.model, eq_comm]
    --> g : ℕ;  hg : g < 3;  s : ℕ;  hs : s < p_size t;  r : ℕ;  hr : r < p_size u
    --> ⊢ p_bond t x (p_act t g s) (p_act u g r) = p_bond t x s r
    rw [B h hs hr k g (by omega), B h (A t h.lt g hg s hs) (A u h.lu g hg r hr) k 1 (by decide)]
    --> ⊢ (if Free t u x 1 (p_act t g s) (p_act u g r) then 1 else 0) = if Free t u x g s r then 1 else 0
    congr 1
    --> ⊢ Free t u x 1 (p_act t g s) (p_act u g r) = Free t u x g s r
    refine propext (forall₄_congr fun i hi d hd => not_congr ?_)
    --> i : ℕ;  hi : i < d_model t 2;  d : ℕ;  hd : d < 2 - x
    --> ⊢ p_spin t (p_act t g s) (l_end t x 1 0 i d) = p_spin u (p_act u g r) (l_end t x 1 1 i d) ↔ p_spin t s (l_end t x g 0 i d) = p_spin u r (l_end t x g 1 i d)
    have l (e) : l_base t x e i d < 9 * d_model t 2 * 1 := by unfold l_base; /-> ⊢ (if e = 1 ∨ x = 1 then i else if d_model t 3 = 0 then 7 * d_model t 2 + d - i - 1 else 7 * d_model t 2 + i + d_model t 1 % 2 - d) < 9 * d_model t 2 * 1 -/ split_ifs <;> omega
    have a := (of_ite ((column F h.lt hs 1 one_lt_two).1 k)).2.1 g hg _ (l 0)
    --> a : p_spin t (p_act t g s) (l_base t x 0 i d) = l_perm (d_model t 3) g (p_spin t s (l_turn t g (l_base t x 0 i d)))
    have b := (of_ite ((column F h.lu hr 1 one_lt_two).1 (e ▸ k))).2.1 g hg _ ((l 1).trans_eq (by simp [h.model]))
    --> b : p_spin u (p_act u g r) (l_base t x 1 i d) = l_perm (d_model u 3) g (p_spin u r (l_turn u g (l_base t x 1 i d)))
    simp only [l_end, l_turn.eq_1 _ 1, hg, Nat.reduceLT, if_true, one_ne_zero, if_false, h.there, a, b, h.model 3 (by decide) (by decide), l_perm]
    --> ⊢ ((if d_model t 3 ≠ 0 ∧ g ≠ 1 then (7 - p_spin t s (l_turn t g (l_base t x 0 i d))) % 7 else p_perm g (p_spin t s (l_turn t g (l_base t x 0 i d)))) = if d_model t 3 ≠ 0 ∧ g ≠ 1 then (7 - p_spin u r (l_turn u g (l_base t x 1 i d))) % 7 else p_perm g (p_spin u r (l_turn u g (l_base t x 1 i d)))) ↔ p_spin t s (l_turn t g (l_base t x 0 i d)) = p_spin u r (l_turn u g (l_base t x 1 i d))
    split
    --> h✝ : d_model t 3 ≠ 0 ∧ g ≠ 1
    --> ⊢ (7 - p_spin t s (l_turn t g (l_base t x 0 i d))) % 7 = (7 - p_spin u r (l_turn u g (l_base t x 1 i d))) % 7 ↔ p_spin t s (l_turn t g (l_base t x 0 i d)) = p_spin u r (l_turn u g (l_base t x 1 i d))
    exacts [(by decide : ∀ a < 7, ∀ b < 7, (7 - a) % 7 = (7 - b) % 7 ↔ a = b) _ (spin_lt ..) _ (spin_lt ..), (perm_inj (spin_lt ..) (spin_lt ..)).2]
  --> k : ¬d_model t 0 = 3
  have B {s r} (hs : s < _) (hr : r < _) := slab_bond F h hs hr k
  --> B : ∀ {s r : ℕ}, s < p_size t → r < p_size u → p_bond t x s r = ∏ f ∈ range 2, (if l_c t f s = l_c u f r ∧ l_c t f s < 7 then 0 else 1) * p_F (l_y t (if d_model t 0 = 1 ∧ x = 0 then 1 - f else f) s) (l_y u f r)
  have S {s} (hs : s < _) (f hf) := of_ite ((column F h.lt hs f hf).2 k)
  have R {s} (hs : s < _) (f hf) := of_ite ((column F h.lu hs f hf).2 (e ▸ k))
  have P {g s r} (hg : g < 3) (hs : s < _) (hr : r < _) (f hf f' hf') := (F.1 g hg _ (S hs f hf).1 _ (R hr f' hf').1).2
  refine ⟨fun s hs r hr => ?_, fun s hs r hr => ?_, fun g hg s hs r hr => ?_⟩
  --> s : ℕ;  hs : s < p_size t;  r : ℕ;  hr : r < p_size u  ⊢ p_bond u x r s = p_bond t x s r
  · rw [B hs hr, slab_bond F h.symm hr hs (e ▸ k), e, prod_mul_distrib, prod_mul_distrib]
    --> ⊢ (∏ x ∈ range 2, if l_c u x r = l_c t x s ∧ l_c u x r < 7 then 0 else 1) * ∏ x_1 ∈ range 2, p_F (l_y u (if d_model t 0 = 1 ∧ x = 0 then 1 - x_1 else x_1) r) (l_y t x_1 s) = (∏ x ∈ range 2, if l_c t x s = l_c u x r ∧ l_c t x s < 7 then 0 else 1) * ∏ x_1 ∈ range 2, p_F (l_y t (if d_model t 0 = 1 ∧ x = 0 then 1 - x_1 else x_1) s) (l_y u x_1 r)
    refine congrArg₂ _ (prod_congr rfl fun _ _ => if_congr (by omega) rfl rfl) ?_
    --> ⊢ ∏ x_1 ∈ range 2, p_F (l_y u (if d_model t 0 = 1 ∧ x = 0 then 1 - x_1 else x_1) r) (l_y t x_1 s) = ∏ x_1 ∈ range 2, p_F (l_y t (if d_model t 0 = 1 ∧ x = 0 then 1 - x_1 else x_1) s) (l_y u x_1 r)
    split <;> simp [prod_range_succ, P three_pos hs hr, mul_comm]
  --> s : ℕ;  hs : s < p_size t;  r : ℕ;  hr : r < p_size u  ⊢ p_bond t x s r ≤ 2 ^ 24
  · rw [B hs hr]
    --> ⊢ ∏ f ∈ range 2, (if l_c t f s = l_c u f r ∧ l_c t f s < 7 then 0 else 1) * p_F (l_y t (if d_model t 0 = 1 ∧ x = 0 then 1 - f else f) s) (l_y u f r) ≤ 2 ^ 24
    refine prod_le_pow_card _ _ 4096 fun f hf => ?_
    --> f : ℕ;  hf : f ∈ range 2
    --> ⊢ (if l_c t f s = l_c u f r ∧ l_c t f s < 7 then 0 else 1) * p_F (l_y t (if d_model t 0 = 1 ∧ x = 0 then 1 - f else f) s) (l_y u f r) ≤ 4096
    rw [mem_range] at hf
    --> hf : f < 2
    split; /-> h✝ : l_c t f s = l_c u f r ∧ l_c t f s < 7  ⊢ 0 * p_F (l_y t (if d_model t 0 = 1 ∧ x = 0 then 1 - f else f) s) (l_y u f r) ≤ 4096 -/ · omega
    --> h✝ : ¬(l_c t f s = l_c u f r ∧ l_c t f s < 7)
    --> ⊢ 1 * p_F (l_y t (if d_model t 0 = 1 ∧ x = 0 then 1 - f else f) s) (l_y u f r) ≤ 4096
    exact (one_mul _).trans_le (P three_pos hs hr _ (by split <;> omega) _ hf).2.2.1
  --> g : ℕ;  hg : g < 3;  s : ℕ;  hs : s < p_size t;  r : ℕ;  hr : r < p_size u
  --> ⊢ p_bond t x (p_act t g s) (p_act u g r) = p_bond t x s r
  rw [B hs hr, B (A t h.lt g hg s hs) (A u h.lu g hg r hr)]
  --> ⊢ ∏ f ∈ range 2, (if l_c t f (p_act t g s) = l_c u f (p_act u g r) ∧ l_c t f (p_act t g s) < 7 then 0 else 1) * p_F (l_y t (if d_model t 0 = 1 ∧ x = 0 then 1 - f else f) (p_act t g s)) (l_y u f (p_act u g r)) = ∏ f ∈ range 2, (if l_c t f s = l_c u f r ∧ l_c t f s < 7 then 0 else 1) * p_F (l_y t (if d_model t 0 = 1 ∧ x = 0 then 1 - f else f) s) (l_y u f r)
  have (φ : ℕ → ℕ) : ∏ f ∈ range 2, φ f = ∏ f ∈ range 2, φ (if g = 2 ∧ d_model t 0 ≠ 1 then 1 - f else f) := by
    split; /-> h✝ : g = 2 ∧ d_model t 0 ≠ 1  ⊢ ∏ f ∈ range 2, φ f = ∏ x ∈ range 2, φ (1 - x) -/ exacts [(prod_range_reflect φ 2).symm, rfl]
  refine (this _).trans (prod_congr rfl fun f hf => ?_)
  --> f : ℕ;  hf : f ∈ range 2  ⊢ (long)
  rw [mem_range] at hf
  --> hf : f < 2  ⊢ (long)
  have a (f hf) := (S hs f hf).2.2.2.2 g hg
  --> a : ∀ f < 2, l_y t (if g = 2 ∧ d_model t 0 ≠ 1 then 1 - f else f) (p_act t g s) = p_move g (l_y t f s) ∧ l_c t (if g = 2 ∧ d_model t 0 ≠ 1 then 1 - f else f) (p_act t g s) = if l_c t f s < 7 then p_perm g (l_c t f s) else 8
  --> ⊢ (long)
  have b := (R hr f hf).2.2.2.2 g hg
  --> b : l_y u (if g = 2 ∧ d_model u 0 ≠ 1 then 1 - f else f) (p_act u g r) = p_move g (l_y u f r) ∧ l_c u (if g = 2 ∧ d_model u 0 ≠ 1 then 1 - f else f) (p_act u g r) = if l_c u f r < 7 then p_perm g (l_c u f r) else 8
  --> ⊢ (long)
  rw [e] at b
  --> b : l_y u (if g = 2 ∧ d_model t 0 ≠ 1 then 1 - f else f) (p_act u g r) = p_move g (l_y u f r) ∧ l_c u (if g = 2 ∧ d_model t 0 ≠ 1 then 1 - f else f) (p_act u g r) = …
  --> ⊢ (long)
  rw [(a f hf).2, b.1, b.2, ← (P hg hs hr _ (by split <;> omega) _ hf).1, ← (a _ (by split <;> omega)).1]
  clear * - hf
  refine congrArg₂ _ (if_congr ?_ rfl rfl) (congrArg (fun f => p_F (l_y t f _) _) (by split_ifs <;> omega))
  --> ⊢ ((if l_c t f s < 7 then p_perm g (l_c t f s) else 8) = if l_c u f r < 7 then p_perm g (l_c u f r) else 8) ∧ (if l_c t f s < 7 then p_perm g (l_c t f s) else 8) < 7 ↔ …
  have := @perm_inj g (l_c t f s) (l_c u f r)
  --> this : l_c t f s < 7 → l_c u f r < 7 → p_perm g (l_c t f s) < 7 ∧ (p_perm g (l_c t f s) = p_perm g (l_c u f r) ↔ l_c t f s = l_c u f r)
  have := @perm_inj g (l_c t f s) 0
  --> this : l_c t f s < 7 → 0 < 7 → p_perm g (l_c t f s) < 7 ∧ (p_perm g (l_c t f s) = p_perm g 0 ↔ l_c t f s = 0)
  split_ifs <;> omega

end Blk
end

section -- Blk.Tail
/-! The constant terms of the claims.  Owner: helper2. -/

noncomputable section

namespace Blk

open Numerics Finset Ma

variable {K ι : Type} [Field K] {t u n len d : ℕ} {F F' : Option K → K} {x x' : K}

/-- `F` is a polynomial with constant term `x`. -/
def Val (F : Option K → K) (x : K) : Prop := F none = x ∧ Tail (2 * a_nmax) x fun y => F (some y)

theorem Val.congr (h : Val F x) (e : x = x') : Val F x' := e ▸ h
theorem Val.add (h : Val F x) (h' : Val F' x') : Val (fun y => F y + F' y) (x + x') := ⟨congrArg₂ _ h.1 h'.1, h.2.add h'.2⟩
theorem Val.smul (h : Val F x) (a : K) : Val (fun y => a * F y) (a * x) := ⟨congrArg _ h.1, h.2.smul a⟩

theorem Val.sum {s : Finset ι} {F : ι → Option K → K} {x : ι → K} (h : ∀ i ∈ s, Val (F i) (x i)) :
    Val (fun y => ∑ i ∈ s, F i y) (∑ i ∈ s, x i) := ⟨sum_congr rfl fun i m => (h i m).1, .sum s fun i m => (h i m).2⟩

theorem Val.probes {s : Finset ι} {F : ι → (ℕ → K) → K} {x a : ι → K} (h : ∀ i ∈ s, Val (probes n len · (F i)) (x i)) :
    Val (probes n len · fun v => ∑ i ∈ s, a i * F i v) (∑ i ∈ s, a i * x i) := by
  convert sum fun i m => (h i m).smul (a i) with y
  --> y : Option K
  --> ⊢ (Blk.probes n len y fun v => ∑ i ∈ s, a i * F i v) = ∑ i ∈ s, a i * Blk.probes n len y (F i)
  cases y <;> simp only [Blk.probes, Option.elim, mul_sum] <;> exact sum_comm

theorem val_coord (hn : 0 < n ∧ n ≤ a_nmax) {i} (hi : i < len) (j) :
    Val (probes n len · fun v => v i * v j) (if i = j then 1 else 0 : K) :=
  ⟨by dsimp only [probes, Option.elim]; rw [ sum_only hi fun _ _ e => by simp [e]]; /-> ⊢ ((if i = i then 1 else 0) * if j = i then 1 else 0) = if i = j then 1 else 0 -/ simp [eq_comm],
    .coords (by omega) (by have := Nat.lt_div_mul_add (a := len + n - 1) hn.1; omega) j⟩

abbrev Space.Has (V : Space) (i : Idx) : Prop := i.1 < V.n ∧ i.2.1 < V.m i.1 ∧ i.2.2 < V.d i.1

def All (t : ℕ) (V : ℕ → Space) (m : ℕ → ℕ → ℕ) (p : (o e a T : ℕ) → Prop) : Prop :=
  ∀ o < d_no t, ∀ e < (V o).n, ∀ a < (V o).m e, ∀ T < m o e, p o e a T

variable (V V' : ℕ → Space) (w : ℕ → ℕ → ℕ) (A B : Op K u t)

def pairs : Finset ((Col t × Idx) × Col t × Idx) := {k | (V' k.1.1.1).Has k.1.2 ∧ (V' k.2.1.1).Has k.2.2}

def gram (k : (Col t × Idx) × Col t × Idx) : K := ∑ i : Col u × Idx, w i.1.1 i.1.2 / (V i.1.1).nrm i.2.1 i.2.2.2 * (A i k.1 * B i k.2)

abbrev Same (k : (Col t × Idx) × Col t × Idx) : Prop := k.1.1.1.1 = k.2.1.1 ∧ k.1.2.1.1 = k.2.2.1 ∧ k.1.2.2.1.1 = k.2.2.2.1

/-- The trace of `A Γ Bᵀ`. -/
def form (Γ : (o c c' e q q' : ℕ) → K) : K :=
  ∑ k ∈ pairs V' with Same k, gram V w A B k * Γ k.1.1.1 k.1.1.2 k.2.1.2 k.1.2.1 k.1.2.2.2 k.2.2.2.2

variable {V V' w A B}

theorem form_congr {Γ Γ' : (o c c' e q q' : ℕ) → K} (h : ∀ o < d_no t, ∀ c < t_size (d_ty t o), ∀ c' < t_size (d_ty t o),
    ∀ e < (V' o).n, (V' o).m e ≠ 0 → ∀ q < (V' o).d e, ∀ q' < (V' o).d e, Γ o c c' e q q' = Γ' o c c' e q q') :
    form V V' w A B Γ = form V V' w A B Γ' := by
  refine sum_congr rfl fun k m => ?_
  --> k : (Col t × Idx) × Col t × Idx;  m : k ∈ {k ∈ pairs V' | Same k}
  --> ⊢ gram V w A B k * Γ ↑k.1.1.fst ↑k.1.1.snd ↑k.2.1.snd ↑k.1.2.1 ↑k.1.2.2.2 ↑k.2.2.2.2 = gram V w A B k * Γ' ↑k.1.1.fst ↑k.1.1.snd ↑k.2.1.snd ↑k.1.2.1 ↑k.1.2.2.2 ↑k.2.2.2.2
  obtain ⟨m, e, e', -⟩ := mem_filter.1 m
  --> m : k ∈ pairs V';  e : ↑k.1.1.fst = ↑k.2.1.fst;  e' : ↑k.1.2.1 = ↑k.2.2.1
  obtain ⟨-, a, b⟩ := mem_filter.1 m
  --> a : (V' ↑k.1.1.fst).Has k.1.2;  b : (V' ↑k.2.1.fst).Has k.2.2
  rw [h _ k.1.1.1.2 _ k.1.1.2.2 _ (k.2.1.2.2.trans_eq (by rw [e])) _ a.1 a.2.1.ne_bot _ a.2.2 _ (e ▸ e' ▸ b.2.2)]

theorem form_sum (s : Finset ι) (Γ : ι → (o c c' e q q' : ℕ) → K) :
    ∑ i ∈ s, form V V' w A B (Γ i) = form V V' w A B fun o c c' e q q' => ∑ i ∈ s, Γ i o c c' e q q' := by
  simp only [form, mul_sum]; /-> ⊢ ∑ i ∈ s, ∑ k ∈ pairs V' with Same k, gram V w A B k * Γ i ↑k.1.1.fst ↑k.1.1.snd ↑k.2.1.snd ↑k.1.2.1 ↑k.1.2.2.2 ↑k.2.2.2.2 = ∑ x ∈ pairs V' with Same x, ∑ i ∈ s, gram V w A B x * Γ i ↑x.1.1.fst ↑x.1.1.snd ↑x.2.1.snd ↑x.1.2.1 ↑x.1.2.2.2 ↑x.2.2.2.2 -/ exact sum_comm

theorem form_add (Γ Γ') : form V V' w A B Γ + form V V' w A B Γ' = form V V' w A B fun o c c' e q q' => Γ o c c' e q q' + Γ' o c c' e q q' := by
  simp only [form, mul_add, sum_add_distrib]

theorem form_smul (a : K) (Γ) : a * form V V' w A B Γ = form V V' w A B fun o c c' e q q' => a * Γ o c c' e q q' := by
  simp only [form, mul_sum, mul_left_comm]

theorem val_dot (hn : 0 < n ∧ n ≤ a_nmax) (m) (P : (o e a T : ℕ) → ℕ) (α β : (o c e q p T : ℕ) → K) {X Y : (ℕ → K) → Ten K t d} {N}
    (hX : ∀ v, X v = tens t V' fun o c e a q p => ∑ T ∈ range (m o e), α o c e q p T * v (P o e a T))
    (hY : ∀ v, Y v = tens t V' fun o c e a q p => ∑ T ∈ range (m o e), β o c e q p T * v (P o e a T))
    (hP : All t V' m fun o e a T => P o e a T < len ∧ All t V' m fun o' e' a' T' => P o e a T = P o' e' a' T' → o = o' ∧ e = e' ∧ a = a' ∧ T = T') :
    Val (probes n len · fun v => dot V w N (A * X v) (B * Y v))
      (form V V' w A B fun o c c' e q q' => ∑ p ∈ range d, (N p : K)⁻¹ * ∑ T ∈ range (m o e), α o c e q p T * β o c' e q' p T) := by
  have E (v : ℕ → K) : dot V w N (A * X v) (B * Y v) = ∑ k ∈ pairs V', gram V w A B k * ∑ p ∈ range d, (N p : K)⁻¹ *
      ∑ T ∈ range (m k.1.1.1 k.1.2.1), α k.1.1.1 k.1.1.2 k.1.2.1 k.1.2.2.2 p T * ∑ T' ∈ range (m k.2.1.1 k.2.2.1),
        β k.2.1.1 k.2.1.2 k.2.2.1 k.2.2.2.2 p T' * (v (P k.1.1.1 k.1.2.1 k.1.2.2.1 T) * v (P k.2.1.1 k.2.2.1 k.2.2.2.1 T')) := by
    trans ∑ k, gram V w A B k * ∑ p : Fin d, (N p : K)⁻¹ * (X v k.1 p * Y v k.2 p)
    --> ⊢ dot V w N (A * X v) (B * Y v) = ∑ k, gram V w A B k * ∑ p, (↑(N ↑p))⁻¹ * (X v k.1 p * Y v k.2 p)
    · simp only [dot, Matrix.mul_apply, sum_mul_sum, ← Fintype.sum_prod_type' fun k k' => A _ k * _ * _]
      --> ⊢ ∑ x, ∑ x_1, ↑(w ↑x_1.1.fst ↑x_1.1.snd) / ↑((V ↑x_1.1.fst).nrm ↑x_1.2.1 ↑x_1.2.2.2) / ↑(N ↑x) * ∑ x_2, A x_1 x_2.1 * X v x_2.1 x * (B x_1 x_2.2 * Y v x_2.2 x) = …
      simp only [gram, mul_sum, sum_mul]
      --> ⊢ ∑ x, ∑ x_1, ∑ i, … * (A x_1 i.1 * X v i.1 x * (B x_1 i.2 * Y v i.2 x)) = ∑ k, ∑ x, ∑ i, ↑(w ↑i.1.fst ↑i.1.snd) / ↑((V ↑i.1.fst).nrm ↑i.2.1 ↑i.2.2.2) * (A i k.1 * B i k.2) * ((↑(N ↑x))⁻¹ * (X v k.1 x * Y v k.2 x))
      exact sum_comm_cycle.trans (sum_congr rfl fun _ _ => sum_congr rfl fun _ _ => sum_congr rfl fun _ _ => by ring)
    --> ⊢ ∑ k, gram V w A B k * ∑ p, (↑(N ↑p))⁻¹ * (X v k.1 p * Y v k.2 p) = …
    simp only [pairs, sum_filter, hX, hY, tens, Matrix.of_apply, Space.vec, ite_zero_mul_ite_zero]
    simp only [mul_ite, mul_zero, sum_ite_irrel, sum_const_zero, sum_range (n := d), sum_mul, mul_assoc, mul_sum _ _ (v _), mul_left_comm (v _) (β ..)]
  simp only [E]
  --> ⊢ Val (fun x => probes n len x fun v => ∑ k ∈ pairs V', gram V w A B k * ∑ p ∈ range d, (↑(N p))⁻¹ * ∑ T ∈ range (m ↑k.1.1.fst ↑k.1.2.1), α (↑k.1.1.fst) (↑k.1.1.snd) (↑k.1.2.1) (↑k.1.2.2.2) p T * ∑ T' ∈ range (m ↑k.2.1.fst ↑k.2.2.1), β (↑k.2.1.fst) (↑k.2.1.snd) (↑k.2.2.1) (↑k.2.2.2.2) p T' * (v (P (↑k.1.1.fst) (↑k.1.2.1) (↑k.1.2.2.1) T) * v (P (↑k.2.1.fst) (↑k.2.2.1) (↑k.2.2.2.1) T'))) …
  rw [form, sum_filter]
  --> ⊢ Val … (∑ a ∈ pairs V', if Same a then gram V w A B a * ∑ p ∈ range d, (↑(N p))⁻¹ * ∑ T ∈ range (m ↑a.1.1.fst ↑a.1.2.1), α (↑a.1.1.fst) (↑a.1.1.snd) (↑a.1.2.1) (↑a.1.2.2.2) p T * β (↑a.1.1.fst) (↑a.2.1.snd) (↑a.1.2.1) (↑a.2.2.2.2) p T else 0)
  have H (k) (h : k ∈ pairs V') (T) (hT) := have a := (mem_filter.1 h).2.1; hP _ k.1.1.1.2 _ a.1 _ a.2.1 T (mem_range.1 hT)
  --> H : ∀ k ∈ pairs V', ∀ T ∈ range (m ↑k.1.1.fst ↑k.1.2.1), (fun o e a T => P o e a T < len ∧ All t V' m fun o' e' a' T' => P o e a T = P o' e' a' T' → o = o' ∧ e = e' ∧ a = a' ∧ T = T') (↑k.1.1.fst) (↑k.1.2.1) (↑k.1.2.2.1) T
  refine (Val.probes fun k h => .probes fun _ _ => .probes fun T hT => .probes fun _ _ => val_coord hn (H k h T hT).1 _).congr
    (sum_congr rfl fun k h => ?_)
  --> k : (Col t × Idx) × Col t × Idx;  h : k ∈ pairs V'  ⊢ (long)
  have b := (mem_filter.1 h).2.2
  --> b : (V' ↑k.2.1.fst).Has k.2.2  ⊢ (long)
  replace H (T hT) := (H k h T (mem_range.2 hT)).2 _ k.2.1.1.2 _ b.1 _ b.2.1
  --> H : ∀ T < m ↑k.1.1.fst ↑k.1.2.1, ∀ T_1 < m ↑k.2.1.fst ↑k.2.2.1, (fun o' e' a' T' => P (↑k.1.1.fst) (↑k.1.2.1) (↑k.1.2.2.1) T = P o' e' a' T' → ↑k.1.1.fst = o' ∧ ↑k.1.2.1 = e' ∧ ↑k.1.2.2.1 = a' ∧ T = T') (↑k.2.1.fst) (↑k.2.2.1) (↑k.2.2.2.1) T_1
  --> ⊢ (long)
  split_ifs with e
  --> e : Same k  ⊢ (long)
  · simp only [← e.1, ← e.2.1, ← e.2.2] at H ⊢
    --> H : ∀ T < m ↑k.1.1.fst ↑k.1.2.1, ∀ T_1 < m ↑k.1.1.fst ↑k.1.2.1, … = P (↑k.1.1.fst) (↑k.1.2.1) (↑k.1.2.2.1) T_1 → True ∧ True ∧ True ∧ T = T_1
    --> ⊢ (long)
    refine congrArg _ (sum_lt fun _ _ => congrArg _ (sum_lt fun T hT => ?_))
    --> x✝ : x✝¹ < d;  T : ℕ;  hT : T < m ↑k.1.1.fst ↑k.1.2.1
    --> ⊢ (α (↑k.1.1.fst) (↑k.1.1.snd) (↑k.1.2.1) (↑k.1.2.2.2) x✝¹ T * ∑ x ∈ range (m ↑k.1.1.fst ↑k.1.2.1), β (↑k.1.1.fst) (↑k.2.1.snd) (↑k.1.2.1) (↑k.2.2.2.2) x✝¹ x * if P (↑k.1.1.fst) (↑k.1.2.1) (↑k.1.2.2.1) T = P (↑k.1.1.fst) (↑k.1.2.1) (↑k.1.2.2.1) x then 1 else 0) = α (↑k.1.1.fst) (↑k.1.1.snd) (↑k.1.2.1) (↑k.1.2.2.2) x✝¹ T * β (↑k.1.1.fst) (↑k.2.1.snd) (↑k.1.2.1) (↑k.2.2.2.2) x✝¹ T
    rw [sum_only hT fun _ h e => by rw [if_neg fun h' => e (H T hT _ h h').2.2.2, mul_zero], if_pos rfl, mul_one]
  --> e : ¬Same k
  --> ⊢ (gram V w A B k * ∑ i ∈ range d, (↑(N i))⁻¹ * ∑ i_1 ∈ range (m ↑k.1.1.fst ↑k.1.2.1), α (↑k.1.1.fst) (↑k.1.1.snd) (↑k.1.2.1) (↑k.1.2.2.2) i i_1 * ∑ i_2 ∈ range (m ↑k.2.1.fst ↑k.2.2.1), β (↑k.2.1.fst) (↑k.2.1.snd) (↑k.2.2.1) (↑k.2.2.2.2) i i_2 * if P (↑k.1.1.fst) (↑k.1.2.1) (↑k.1.2.2.1) i_1 = P (↑k.2.1.fst) (↑k.2.2.1) (↑k.2.2.2.1) i_2 then 1 else 0) = 0
  · have z {n} {a : K} {f : ℕ → K} (h : ∀ i < n, f i = 0) : a * ∑ i ∈ range n, f i = 0 := by rw [sum_lt h, sum_const_zero, mul_zero]
    exact z fun _ _ => z fun T hT => z fun T' h => by rw [if_neg fun h' => e (by have := H T hT T' h h'; omega), mul_zero]

theorem steps {p : ℕ → ℕ} (h : ∀ i < n, p i ≤ p (i + 1)) (i j) : i ≤ j → j ≤ n → p i ≤ p j :=
  Nat.le_induction (fun _ => le_rfl) (fun _ _ ih l => (ih (by omega)).trans (h _ l)) j

theorem digits {i T m : ℕ} (hi : i < m) (hT : T < n) : i * n + T < m * n ∧ ∀ {i' T'}, T' < n → i * n + T = i' * n + T' → i = i' ∧ T = T' := by
  have (i j) (h : i < j) : i * n + n ≤ j * n := Nat.succ_mul .. ▸ Nat.mul_le_mul_right n h
  exact ⟨by have := this i m; omega, fun {i' _} _ _ => by obtain h | rfl | h := lt_trichotomy i i' <;> (try replace h := this _ _ h) <;> omega⟩

theorem num_bijective (O : ∀ o < d_no t, OrbitOk t o) (h : ∑ o ∈ range (d_no t), t_size (d_ty t o) = p_size t) :
    Function.Bijective fun s : Col t => Fin.mk s.num ((O _ s.1.2).col _ s.2.2).1 := by
  refine (Fintype.bijective_iff_injective_and_card _).2 ⟨fun ⟨o, c⟩ ⟨o', c'⟩ e => ?_, by rw [Fintype.card_fin, ← h, sum_range, colFintype]; /-> ⊢ Fintype.card (Col t) = ∑ i, t_size (d_ty t ↑i) -/ simp⟩
  --> x✝¹ x✝ : Col t;  o : Fin (d_no t);  c : Fin (t_size (d_ty t ↑o));  o' : Fin (d_no t)
  --> c' : Fin (t_size (d_ty t ↑o'));  e : (fun s => ⟨s.num, ⋯⟩) ⟨o, c⟩ = (fun s => ⟨s.num, ⋯⟩) ⟨o', c'⟩
  --> ⊢ ⟨o, c⟩ = ⟨o', c'⟩
  obtain ⟨-, a, b, -⟩ := (O _ o.2).col _ c.2
  --> a : d_orb t (d_col t ↑o ↑c) = ↑o;  b : d_pt t (d_col t ↑o ↑c) = ↑c
  obtain ⟨-, a', b', -⟩ := (O _ o'.2).col _ c'.2
  --> a' : d_orb t (d_col t ↑o' ↑c') = ↑o';  b' : d_pt t (d_col t ↑o' ↑c') = ↑c'
  rw [show d_col t o c = d_col t o' c' from congrArg Fin.val e] at a b
  --> a : d_orb t (d_col t ↑o' ↑c') = ↑o;  b : d_pt t (d_col t ↑o' ↑c') = ↑c
  obtain rfl : o = o' := by omega
  --> ⊢ ⟨o, c⟩ = ⟨o, c'⟩
  rw [show c = c' by omega]

variable [H : Ok] (ht : t < d_sides)
include ht

theorem val_V {A B : Op K t t} : Val (localV t · A B V w) (form V (fibre t) w A B fun o _ _ j p p' => if p = p' then t_M (d_ty t o) j p else 0) := by
  let α (o j _ _ _ q p _ : ℕ) : K := if p = q then t_M (d_ty t o) j p else 0
  refine .congr (.sum fun o _ => .sum fun j _ => val_dot (K := K) (V' := fibre t) (H.side t ht).nx (fun o' j' => if o = o' ∧ j = j' then 1 else 0)
    (fun _ _ a _ => a) (α o j) (α o j) ?a ?a fun o' _ j' _ a ha T hT => ?_) ?_
  --> o : ℕ;  x✝¹ : o ∈ range (d_no t);  j : ℕ;  x✝ : j ∈ range (t_ns (d_ty t o))
  --> ⊢ ∀ (v : ℕ → K), fullV t o j v = tens t (fibre t) fun o_1 c e a q p => ∑ T ∈ range (if o = o_1 ∧ j = e then 1 else 0), α o j o_1 c e q p T * v a
  · refine fun v => tens_congr fun o' _ _ _ _ _ j' _ _ _ _ _ => ?_
    --> v : ℕ → K;  o' : ℕ;  x✝⁹ : o' < d_no t;  x✝⁷ : x✝⁸ < t_size (d_ty t o');  x✝⁵ : x✝⁶ < t_d (d_ty t o) j
    --> j' : ℕ;  x✝⁴ : j' < (fibre t o').n;  x✝² : x✝³ < (fibre t o').m j';  x✝ : x✝¹ < (fibre t o').d j'
    --> ⊢ (if o = o' ∧ j = j' ∧ x✝⁶ = x✝¹ then v x✝³ * ↑(t_M (d_ty t o) j x✝⁶) else 0) = ∑ T ∈ range (if o = o' ∧ j = j' then 1 else 0), α o j o' x✝⁸ j' x✝¹ x✝⁶ T * v x✝³
    by_cases e : o = o' ∧ j = j' <;> simp [← and_assoc, e, α, mul_comm]
  --> o : ℕ;  x✝³ : o ∈ range (d_no t);  j : ℕ;  x✝² : j ∈ range (t_ns (d_ty t o));  o' : ℕ
  --> x✝¹ : o' < d_no t;  j' : ℕ;  x✝ : j' < (fibre t o').n;  a : ℕ;  ha : a < (fibre t o').m j';  T : ℕ
  --> hT : T < (fun o' j' => if o = o' ∧ j = j' then 1 else 0) o' j'
  --> ⊢ (fun o_1 e a T => a < d_chi t o j ∧ All t (fibre t) (fun o' j' => if o = o' ∧ j = j' then 1 else 0) fun o' e' a' T' => a = a' → o_1 = o' ∧ e = e' ∧ a = a' ∧ T = T') o' j' a T
  · obtain ⟨rfl, rfl, rfl⟩ : o = o' ∧ j = j' ∧ T = 0 := by dsimp only at hT; /-> hT : T < if o = o' ∧ j = j' then 1 else 0 -/ split at hT <;> omega
    --> ⊢ a < d_chi t o j ∧ All t (fibre t) … fun o' e' a' T' => a = a' → o = o' ∧ j = e' ∧ a = a' ∧ 0 = T'
    exact ⟨ha, fun _ _ _ _ _ _ _ h _ => by dsimp only at *; /-> x✝⁸ : j < t_ns (d_ty t o);  ha : a < d_chi t o j;  hT : 0 < if o = o ∧ j = j then 1 else 0;  x✝⁶ : x✝⁷ < d_no t;  x✝⁴ : x✝⁵ < t_ns (d_ty t x✝⁷);  x✝² : x✝³ < d_chi t x✝⁷ x✝⁵;  h : x✝¹ < if o = x✝⁷ ∧ j = x✝⁵ then 1 else 0;  x✝ : a = x✝³  ⊢ o = x✝⁷ ∧ j = x✝⁵ ∧ a = x✝³ ∧ 0 = x✝¹ -/ split at h <;> omega⟩
  --> ⊢ (∑ i ∈ range (d_no t), ∑ i_1 ∈ range (t_ns (d_ty t i)), form V (fibre t) w A B fun o c c' e q q' => ∑ p ∈ range (t_d (d_ty t i) i_1), (↑(t_M (d_ty t i) i_1 p))⁻¹ * ∑ T ∈ range (if i = o ∧ i_1 = e then 1 else 0), α i i_1 o c e q p T * α i i_1 o c' e q' p T) = form V (fibre t) w A B …
  simp only [form_sum]
  --> ⊢ (form V (fibre t) w A B fun o c c' e q q' => ∑ i ∈ range (d_no t), ∑ i_1 ∈ range (t_ns (d_ty t i)), …) = …
  refine form_congr fun o ho _ _ _ _ j (hj : j < t_ns _) _ p hp p' _ => ?_
  --> o : ℕ;  ho : o < d_no t;  x✝⁴ : x✝⁵ < t_size (d_ty t o);  x✝² : x✝³ < t_size (d_ty t o);  j : ℕ
  --> hj : j < t_ns (d_ty t o);  x✝¹ : (fibre t o).m j ≠ 0;  p : ℕ;  hp : p < (fibre t o).d j;  p' : ℕ
  --> x✝ : p' < (fibre t o).d j
  --> ⊢ ∑ i ∈ range (d_no t), ∑ i_1 ∈ range (t_ns (d_ty t i)), ∑ p_1 ∈ range (t_d (d_ty t i) i_1), (↑(t_M (d_ty t i) i_1 p_1))⁻¹ * ∑ T ∈ range (if i = o ∧ i_1 = j then 1 else 0), α i i_1 o x✝⁵ j p p_1 T * α i i_1 o x✝³ j p' p_1 T = …
  rw [sum_only ho fun _ _ e => by simp [e.symm], sum_only hj fun _ _ e => by simp [e.symm], sum_only hp fun _ _ e => by simp [α, e.symm]]
  --> ⊢ (↑(t_M (d_ty t o) j p))⁻¹ * ∑ T ∈ range (if o = o ∧ j = j then 1 else 0), α o j o x✝⁵ j p p T * α o j o x✝³ j p' p T = …
  simp [α, ← mul_assoc]

theorem val_W {A B : Op K t t} : Val (localW t · A B) (form (ends (d_m t 1)) (ends (d_m t 1)) (fun _ _ => 1) A B fun o c c' e q q' =>
    ∑ j ∈ range (t_ns (d_ty t o)), ∑ p ∈ range (t_d (d_ty t o) j), (t_M (d_ty t o) j p : K)⁻¹ *
      ∑ T ∈ range (t_n (d_ty t o) j e), (leg (d_ty t o) j e T p c q * (leg (d_ty t o) j e T p c' q' / t_g (d_ty t o) j e T) : K)) := by
  refine .congr (.sum fun o ho => .sum fun j hj => val_dot (K := K) (V' := ends (d_m t 1)) (H.side t ht).nz (fun o' e => if o = o' then t_n (d_ty t o) j e else 0)
    (fun _ e a T => posZ t (d_ty t o) j e T a) (fun _ c e q p T => leg (d_ty t o) j e T p c q)
    (fun _ c e q p T => leg (d_ty t o) j e T p c q / t_g (d_ty t o) j e T) ?_ ?_ fun o' _ e (he : _ < t_ne) a ha T hT => ?_) ?_
  --> o : ℕ;  ho : o ∈ range (d_no t);  j : ℕ;  hj : j ∈ range (t_ns (d_ty t o))
  --> ⊢ ∀ (v : ℕ → K), (fullW t (d_m t 1) o j fun e T a => v (posZ t (d_ty t o) j e T a)) = tens t (ends (d_m t 1)) fun o_1 c e a q p => ∑ T ∈ range (if o = o_1 then t_n (d_ty t o) j e else 0), ↑(leg (d_ty t o) j e T p c q) * v (posZ t (d_ty t o) j e T a)
  iterate 2 exact fun v => tens_congr fun _ _ _ _ _ _ _ _ _ _ _ _ => by split; exacts [sum_lt fun _ _ => by ring, rfl]
  --> o : ℕ;  ho : o ∈ range (d_no t);  j : ℕ;  hj : j ∈ range (t_ns (d_ty t o));  o' : ℕ;  x✝ : o' < d_no t
  --> e : ℕ;  he : e < t_ne;  a : ℕ;  ha : a < (ends (d_m t 1) o').m e;  T : ℕ
  --> hT : T < (fun o' e => if o = o' then t_n (d_ty t o) j e else 0) o' e
  --> ⊢ (fun o_1 e a T => posZ t (d_ty t o) j e T a < f_col t 1 (d_ty t o) j t_ne ∧ All t (ends (d_m t 1)) (fun o' e => if o = o' then t_n (d_ty t o) j e else 0) fun o' e' a' T' => posZ t (d_ty t o) j e T a = posZ t (d_ty t o) j e' T' a' → o_1 = o' ∧ e = e' ∧ a = a' ∧ T = T') o' e a T
  · have c := (block ht (mem_range.1 ho) (mem_range.1 hj)).col
    --> c : ∀ e < t_ne, f_col t 1 (d_ty t o) j (e + 1) = f_col t 1 (d_ty t o) j e + t_n (d_ty t o) j e * d_m t 1 e
    have s := steps fun e he => Nat.le.intro (c e he).symm
    --> s : ∀ (i j_1 : ℕ), i ≤ j_1 → j_1 ≤ t_ne → f_col t 1 (d_ty t o) j i ≤ f_col t 1 (d_ty t o) j j_1
    have i {o' T n : ℕ} (h : T < if o = o' then n else 0) : o = o' ∧ T < n := by split at h <;> omega
    obtain ⟨rfl, l⟩ := i hT
    --> l : T < t_n (d_ty t o) j e;  x✝ : o < d_no t;  ha : a < (ends (d_m t 1) o).m e
    --> hT : T < (fun o' e => if o = o' then t_n (d_ty t o) j e else 0) o e
    --> ⊢ (fun o_1 e a T => posZ t (d_ty t o) j e T a < f_col t 1 (d_ty t o) j t_ne ∧ All t (ends (d_m t 1)) (fun o' e => if o = o' then t_n (d_ty t o) j e else 0) fun o' e' a' T' => posZ t (d_ty t o) j e T a = posZ t (d_ty t o) j e' T' a' → o_1 = o' ∧ e = e' ∧ a = a' ∧ T = T') o e a T
    have D := digits (n := d_m ..) l ha
    --> D : T * d_m t 1 e + a < t_n (d_ty t o) j e * d_m t 1 e ∧ ∀ {i' T' : ℕ}, T' < d_m t 1 e → T * d_m t 1 e + a = i' * d_m t 1 e + T' → T = i' ∧ a = T'
    have := c e he
    --> this : f_col t 1 (d_ty t o) j (e + 1) = f_col t 1 (d_ty t o) j e + t_n (d_ty t o) j e * d_m t 1 e
    have := D.1
    --> this : T * d_m t 1 e + a < t_n (d_ty t o) j e * d_m t 1 e
    unfold posZ
    --> ⊢ (fun o_1 e a T => f_col t 1 (d_ty t o) j e + (T * d_m t 1 e + a) < f_col t 1 (d_ty t o) j t_ne ∧ All t (ends (d_m t 1)) … fun o' e' a' T' => f_col t 1 (d_ty t o) j e + (T * d_m t 1 e + a) = f_col t 1 (d_ty t o) j e' + (T' * d_m t 1 e' + a') → o_1 = o' ∧ e = e' ∧ a = a' ∧ T = T') o e a T
    refine ⟨by have := s (e + 1) t_ne; omega, fun _ _ e' (he' : _ < t_ne) a' ha' T' h E => ?_⟩
    --> x✝ : x✝¹ < d_no t;  e' : ℕ;  he' : e' < t_ne;  a' : ℕ;  ha' : a' < (ends (d_m t 1) x✝¹).m e';  T' : ℕ
    --> h : T' < (fun o' e => if o = o' then t_n (d_ty t o) j e else 0) x✝¹ e'
    --> E : f_col t 1 (d_ty t o) j e + (T * d_m t 1 e + a) = f_col t 1 (d_ty t o) j e' + (T' * d_m t 1 e' + a')
    --> ⊢ o = x✝¹ ∧ e = e' ∧ a = a' ∧ T = T'
    obtain rfl : e = e' := by have := c e' he'; have := (digits (n := d_m ..) (i h).2 ha').1; have := s (e + 1) e'; have := s (e' + 1) e; /-> this✝² : f_col t 1 (d_ty t o) j (e' + 1) = f_col t 1 (d_ty t o) j e' + t_n (d_ty t o) j e' * d_m t 1 e';  this✝¹ : T' * d_m t 1 e' + a' < t_n (d_ty t o) j e' * d_m t 1 e';  this✝ : e + 1 ≤ e' → e' ≤ t_ne → f_col t 1 (d_ty t o) j (e + 1) ≤ f_col t 1 (d_ty t o) j e';  this : e' + 1 ≤ e → e ≤ t_ne → f_col t 1 (d_ty t o) j (e' + 1) ≤ f_col t 1 (d_ty t o) j e -/ omega
    --> ⊢ o = x✝¹ ∧ e = e ∧ a = a' ∧ T = T'
    exact ⟨(i h).1, rfl, (D.2 ha' (Nat.add_left_cancel E)).symm⟩
  --> ⊢ (∑ i ∈ range (d_no t), ∑ i_1 ∈ range (t_ns (d_ty t i)), form (ends (d_m t 1)) (ends (d_m t 1)) (fun x x_1 => 1) A B fun o c c' e q q' => ∑ p ∈ range (t_d (d_ty t i) i_1), (↑(t_M (d_ty t i) i_1 p))⁻¹ * ∑ T ∈ range (if i = o then t_n (d_ty t i) i_1 e else 0), ↑(leg (d_ty t i) i_1 e T p c q) * (↑(leg (d_ty t i) i_1 e T p c' q') / ↑(t_g (d_ty t i) i_1 e T))) = form (ends (d_m t 1)) (ends (d_m t 1)) (fun x x_1 => 1) A B …
  simp only [form_sum]
  --> ⊢ (form (ends (d_m t 1)) (ends (d_m t 1)) (fun x x_1 => 1) A B fun o c c' e q q' => ∑ i ∈ range (d_no t), ∑ i_1 ∈ range (t_ns (d_ty t i)), …) = …
  exact form_congr fun o ho _ _ _ _ _ _ _ _ _ _ _ => (sum_only ho fun _ _ e => by simp [e.symm]).trans (by simp only [if_true])

theorem pos_ok {h} (hh : h < t_ne) : All t (fibre t) (fun o j => t_n (d_ty t o) j h) fun o j i T => posX t h o j i T < f_pos t h (d_no t) 0 ∧
    All t (fibre t) (fun o j => t_n (d_ty t o) j h) fun o' j' i' T' => posX t h o j i T = posX t h o' j' i' T' → o = o' ∧ j = j' ∧ i = i' ∧ T = T' := by
  have s (o ho) := steps fun j hj => Nat.le.intro ((block (o := o) ht ho hj).pos h hh).symm
  --> s : ∀ o < d_no t, ∀ (i j : ℕ), i ≤ j → j ≤ t_ns (d_ty t o) → f_pos t h o i ≤ f_pos t h o j
  have s' := steps (p := (f_pos t h · 0)) fun o ho => (s o ho 0 _ (by omega) le_rfl).trans ((orbit ht ho).next h hh).ge
  --> s' : ∀ (i j : ℕ), i ≤ j → j ≤ d_no t → f_pos t h i 0 ≤ f_pos t h j 0
  have r : All t (fibre t) (fun o j => t_n (d_ty t o) j h) fun o j i T => f_pos t h o 0 ≤ f_pos t h o j ∧ f_pos t h o j ≤ posX t h o j i T ∧
      posX t h o j i T < f_pos t h o (j + 1) ∧ f_pos t h o (j + 1) ≤ f_pos t h (o + 1) 0 := fun o ho j hj i hi T hT =>
    ⟨s o ho 0 j (by omega) hj.le, le_self_add, (block ht ho hj).pos h hh ▸ Nat.add_lt_add_left (digits hi hT).1 _,
      (orbit ht ho).next h hh ▸ s o ho _ _ hj le_rfl⟩
  intro o ho j hj i hi T hT
  --> o : ℕ;  ho : o < d_no t;  j : ℕ;  hj : j < (fibre t o).n;  i : ℕ;  hi : i < (fibre t o).m j;  T : ℕ
  --> hT : T < (fun o j => t_n (d_ty t o) j h) o j
  --> ⊢ posX t h o j i T < f_pos t h (d_no t) 0 ∧ All t (fibre t) (fun o j => t_n (d_ty t o) j h) fun o' j' i' T' => posX t h o j i T = posX t h o' j' i' T' → o = o' ∧ j = j' ∧ i = i' ∧ T = T'
  have := r o ho j hj i hi T hT
  --> this : (fun o j i T => f_pos t h o 0 ≤ f_pos t h o j ∧ f_pos t h o j ≤ posX t h o j i T ∧ posX t h o j i T < f_pos t h o (j + 1) ∧ f_pos t h o (j + 1) ≤ f_pos t h (o + 1) 0) o j i T
  refine ⟨by have := s' (o + 1) (d_no t); omega, fun o' ho' j' hj' i' hi' T' hT' E => ?_⟩
  --> o' : ℕ;  ho' : o' < d_no t;  j' : ℕ;  hj' : j' < (fibre t o').n;  i' : ℕ
  --> hi' : i' < (fibre t o').m j';  T' : ℕ;  hT' : T' < (fun o j => t_n (d_ty t o) j h) o' j'
  --> E : posX t h o j i T = posX t h o' j' i' T'
  have := r o' ho' j' hj' i' hi' T' hT'
  --> this : … o' j' i' T'
  obtain rfl : o = o' := by have := s' (o + 1) o'; have := s' (o' + 1) o; /-> this✝ : o + 1 ≤ o' → o' ≤ d_no t → f_pos t h (o + 1) 0 ≤ f_pos t h o' 0;  this : o' + 1 ≤ o → o ≤ d_no t → f_pos t h (o' + 1) 0 ≤ f_pos t h o 0 -/ omega
  --> ⊢ o = o ∧ j = j' ∧ i = i' ∧ T = T'
  obtain rfl : j = j' := by have := (s o ho (j + 1) j' · hj'.le); have := (s o ho (j' + 1) j · hj.le); /-> this✝ : j + 1 ≤ j' → f_pos t h o (j + 1) ≤ f_pos t h o j';  this : j' + 1 ≤ j → f_pos t h o (j' + 1) ≤ f_pos t h o j -/ omega
  --> ⊢ o = o ∧ j = j ∧ i = i' ∧ T = T'
  exact ⟨rfl, rfl, (digits hi hT).2 hT' (Nat.add_left_cancel E)⟩

theorem start_sum {h a} (hh : h < t_ne) (v : ℕ → K) : start t h a v = ∑ z ∈ range (f_pos t h (d_no t) 0), v z • start t h a (delta z) := by
  ext i q
  --> i : Col t × Idx;  q : Fin (t_dim h)
  --> ⊢ start t h a v i q = (∑ z ∈ range (f_pos t h (d_no t) 0), v z • start t h a (delta z)) i q
  simp only [start, fullX, tens, Space.vec, Matrix.sum_apply, Matrix.smul_apply, Matrix.of_apply, smul_ite_zero, sum_ite_irrel, sum_const_zero, smul_sum]
  exact if_ctx_congr .rfl (fun k => .trans (sum_lt fun T hT => by simp [(pos_ok ht hh _ i.1.1.2 _ k.1 _ k.2.1 T hT).1, mul_assoc, mul_left_comm]) sum_comm) fun _ => rfl

theorem val_masked {k} {A : Op K t t} : Val (masked t · k A) (masked t none k A) := by
  refine ⟨rfl, .sum _ fun h hh => .smul _ ?_⟩
  --> h : ℕ;  hh : h ∈ range t_ne  ⊢ (long)
  rw [mem_range] at hh
  --> hh : h < t_ne  ⊢ (long)
  have (f g : ℕ → Ten K t (t_dim h) → K) (hf : ∀ γ, IsLinearMap K (f γ) ∧ IsLinearMap K (g γ)) :
      Tail (2 * a_nmax) (∑ z ∈ range (f_pos t h (d_no t) 0), (f * g) (z / f_n t h) (start t h (om t 1) (delta z)))
        fun y => ∑ γ ∈ range (groups t h), (f * g) γ (start t h (om t 1) (coord (f_n t h) γ y)) := by
    have E {f : Ten K t (t_dim h) → K} (l : IsLinearMap K f) (γ y) := (congrArg f (start_sum (a := om t 1) ht hh (coord (f_n t h) γ y))).trans (map_sum (l.mk' f) ..)
    --> E : ∀ {f : Ten K t (t_dim h) → K} (l : IsLinearMap K f) (γ : ℕ) (y : K), f (start t h (om t 1) (coord (f_n t h) γ y)) = ∑ x ∈ range (f_pos t h (d_no t) 0), (IsLinearMap.mk' f l) (coord (f_n t h) γ y x • start t h (om t 1) (delta x))
    refine (Tail.sum _ fun z hz => .sum (range (f_pos t h (d_no t) 0)) fun z' _ => (val_coord ((H.side t ht).n h hh).1 (mem_range.1 hz) z').2.mul
      (f (z / f_n t h) (start t h (om t 1) (delta z)) * g (z / f_n t h) (start t h (om t 1) (delta z')))).congr (sum_lt fun _ h => by simp [h]) fun y => ?_
    --> y : K
    --> ⊢ ∑ i ∈ range (f_pos t h (d_no t) 0), ∑ i_1 ∈ range (f_pos t h (d_no t) 0), (fun x => probes (f_n t h) (f_pos t h (d_no t) 0) x fun v => v i * v i_1) (some y) * (f (i / f_n t h) (start t h (om t 1) (delta i)) * g (i / f_n t h) (start t h (om t 1) (delta i_1))) = …
    simp only [Pi.mul_apply, E (hf _).1, E (hf _).2, map_smul, sum_mul_sum]
    simp only [probes, Option.elim, sum_mul]
    refine sum_comm_cycle.trans (sum_lt fun γ _ => sum_lt fun z _ => sum_lt fun _ _ => ?_)
    --> γ : ℕ;  x✝³ : γ < (f_pos t h (d_no t) 0 + f_n t h - 1) / f_n t h;  z : ℕ
    --> x✝² : z < f_pos t h (d_no t) 0;  x✝ : x✝¹ < f_pos t h (d_no t) 0
    --> ⊢ coord (f_n t h) γ y z * coord (f_n t h) γ y x✝¹ * (f (z / f_n t h) (start t h (om t 1) (delta z)) * g (z / f_n t h) (start t h (om t 1) (delta x✝¹))) = coord (f_n t h) γ y z • (IsLinearMap.mk' (f γ) ⋯) (start t h (om t 1) (delta z)) * coord (f_n t h) γ y x✝¹ • (IsLinearMap.mk' (g γ) ⋯) (start t h (om t 1) (delta x✝¹))
    obtain rfl | e := eq_or_ne (z / f_n t h) γ
    --> x✝¹ : x✝² < f_pos t h (d_no t) 0;  x✝ : z / f_n t h < (f_pos t h (d_no t) 0 + f_n t h - 1) / f_n t h
    --> ⊢ coord (f_n t h) (z / f_n t h) y z * coord (f_n t h) (z / f_n t h) y x✝² * (… * g (z / f_n t h) (start t h (om t 1) (delta x✝²))) = coord (f_n t h) (z / f_n t h) y z • (IsLinearMap.mk' (f (z / f_n t h)) ⋯) (start t h (om t 1) (delta z)) * coord (f_n t h) (z / f_n t h) y x✝² • (IsLinearMap.mk' (g (z / f_n t h)) ⋯) (start t h (om t 1) (delta x✝²))
    exacts [mul_mul_mul_comm .., by simp [coord, e]]
  simp only [Option.elim, cropped, dot, ← mul_assoc, sum_comm (s := range _) (t := univ)]
  refine .sum _ fun q _ => .sum _ fun i _ => this (fun _ X => _ * (A * X) i q)
    (fun γ X => ((scale K t fun o j i => mask k _ _ γ _ _) * (A * X)) i q) fun _ => ⟨⟨?a, ?b⟩, ?c, ?d⟩
  --> q : Fin (t_dim h);  x✝² : q ∈ univ;  i : Col t × Idx;  x✝¹ : i ∈ univ
  --> ⊢ ∀ (x y : Ten K t (t_dim h)), ↑(d_wt t 1 ↑i.1.fst ^ 2) / ↑((fibre t ↑i.1.fst).nrm ↑i.2.1 ↑i.2.2.2) / ↑(t_N h ↑q) * (A * (x + y)) i q = ↑(d_wt t 1 ↑i.1.fst ^ 2) / ↑((fibre t ↑i.1.fst).nrm ↑i.2.1 ↑i.2.2.2) / ↑(t_N h ↑q) * (A * x) i q + ↑(d_wt t 1 ↑i.1.fst ^ 2) / ↑((fibre t ↑i.1.fst).nrm ↑i.2.1 ↑i.2.2.2) / ↑(t_N h ↑q) * (A * y) i q
  all_goals simp [Matrix.mul_add, mul_add, mul_left_comm]

theorem val_ring {w a b} {A B : Op K u t} : Val (ring t u · w a b A B) (form (fibre u) (fibre t) (fun o _ => w o) A B fun o c c' j p p' =>
    ∑ h ∈ range t_ne, ∑ T ∈ range (t_n (d_ty t o) j h), a o j h T * b o j h T *
      ∑ q ∈ range (t_dim h), (t_kap h / t_N h q * (leg (d_ty t o) j h T p c q * leg (d_ty t o) j h T p' c' q) : K)) := by
  refine .congr (.sum fun h hh => .smul (val_dot (K := K) (V' := fibre t) ((H.side t ht).n h (mem_range.1 hh)).1 (fun o j => t_n (d_ty t o) j h) (posX t h)
    (fun o c j p q T => a o j h T * leg (d_ty t o) j h T p c q) (fun o c j p q T => b o j h T * leg (d_ty t o) j h T p c q) ?_ ?_ ?_) _) ?_
  --> h : ℕ;  hh : h ∈ range t_ne
  --> ⊢ ∀ (v : ℕ → K), start t h a v = tens t (fibre t) fun o c e a_1 q p => ∑ T ∈ range (t_n (d_ty t o) e h), a o e h T * ↑(leg (d_ty t o) e h T q c p) * v (posX t h o e a_1 T)
  iterate 2 intro v; simp only [start, fullX, mul_right_comm _ (v _)]
  --> h : ℕ;  hh : h ∈ range t_ne
  --> ⊢ All t (fibre t) (fun o j => t_n (d_ty t o) j h) fun o e a T => posX t h o e a T < f_pos t h (d_no t) 0 ∧ All t (fibre t) (fun o j => t_n (d_ty t o) j h) fun o' e' a' T' => posX t h o e a T = posX t h o' e' a' T' → o = o' ∧ e = e' ∧ a = a' ∧ T = T'
  · exact pos_ok ht (mem_range.1 hh)
  --> ⊢ (∑ i ∈ range t_ne, ↑(t_kap i) * form (fibre u) (fibre t) (fun o x => w o) A B fun o c c' e q q' => ∑ p ∈ range (t_dim i), (↑(t_N i p))⁻¹ * ∑ T ∈ range (t_n (d_ty t o) e i), a o e i T * ↑(leg (d_ty t o) e i T q c p) * (b o e i T * ↑(leg (d_ty t o) e i T q' c' p))) = form (fibre u) (fibre t) (fun o x => w o) A B …
  simp only [form_smul, form_sum]
  --> ⊢ (form (fibre u) (fibre t) (fun o x => w o) A B fun o c c' e q q' => ∑ i ∈ range t_ne, ↑(t_kap i) * …) = …
  refine form_congr fun _ _ _ _ _ _ _ _ _ _ _ _ _ => sum_lt fun _ _ => ?_
  --> x✝¹³ : x✝¹⁴ < d_no t;  x✝¹¹ : x✝¹² < t_size (d_ty t x✝¹⁴);  x✝⁹ : x✝¹⁰ < t_size (d_ty t x✝¹⁴)
  --> x✝⁷ : x✝⁸ < (fibre t x✝¹⁴).n;  x✝⁶ : (fibre t x✝¹⁴).m x✝⁸ ≠ 0;  x✝⁴ : x✝⁵ < (fibre t x✝¹⁴).d x✝⁸
  --> x✝² : x✝³ < (fibre t x✝¹⁴).d x✝⁸;  x✝ : x✝¹ < t_ne  ⊢ (long)
  simp only [mul_sum]
  exact sum_comm.trans (sum_lt fun _ _ => sum_lt fun _ _ => by ring)

theorem tail (hu : u < d_sides) (r k) : Tail (2 * a_nmax) (poly t u r none k : K) fun y => poly t u r (some y) k := by
  suffices ∃ x : K, Val (poly t u r · k) x from this.elim fun _ h => h.2.congr h.1.symm fun _ => rfl
  --> ⊢ ∃ x, Val (fun x => poly t u r x k) x
  have z {t} (ht : t < d_sides) (u) : ∃ x : K, Val (resZ t u) x := ⟨_, ((val_masked ht).smul _).add ((val_masked ht).smul _)⟩
  iterate 7 (rcases k with _ | k; exact ⟨_, val_V ht⟩)
  --> ⊢ ∃ x, Val (fun x => poly t u r x (k + 1 + 1 + 1 + 1 + 1 + 1 + 1)) x
  rcases k with _ | _ | _ | k
  --> ⊢ ∃ x, Val (fun x => poly t u r x (0 + 1 + 1 + 1 + 1 + 1 + 1 + 1)) x
  refine ⟨_, val_W ht⟩
  --> ⊢ ∃ x, Val (fun x => poly t u r x (0 + 1 + 1 + 1 + 1 + 1 + 1 + 1 + 1)) x
  refine ⟨_, val_ring ht⟩
  swap; /-> ⊢ ∃ x, Val (fun x => poly t u r x (k + 1 + 1 + 1 + 1 + 1 + 1 + 1 + 1 + 1 + 1)) x -/ exact ⟨_, val_V ht⟩
  --> ⊢ ∃ x, Val (fun x => poly t u r x (0 + 1 + 1 + 1 + 1 + 1 + 1 + 1 + 1 + 1)) x
  obtain ⟨x, h⟩ : ∃ x : K, Val (fun y => if u = t then 0 else resZ u t y) x := by split; /-> h✝ : u = t  ⊢ ∃ x, Val (fun y => 0) x -/ exacts [⟨0, rfl, .zero⟩, z hu t]
  exact (z ht u).elim fun _ z => ⟨_, (((val_ring ht).smul _).add z).add h⟩

end Blk
end
end

section -- Blk.Height
/-! The constant terms are rationals of bounded height.  Owner: helper2. -/

namespace Blk

open Numerics Finset Ctm
open scoped Matrix

variable {K ι : Type} [Field K] {D E b b' n t u v x : ℕ} {r r' : ℝ} {z z' : K}

/-- `r` and `z` are the same rational, with denominator `D` and size at most `b`. -/
structure Ht (D b : ℕ) (r : ℝ) (z : K) : Prop where
  le : |r| ≤ b
  eq : ∃ a : ℤ, D * r = a ∧ D * z = a

namespace Ht

theorem mono (h : Ht D b r z) (e : D ∣ E) (l : b ≤ b') : Ht E b' r z := by
  obtain ⟨⟨c, rfl⟩, a, e, e'⟩ := And.intro e h.2
  --> c : ℕ;  e✝ : D ∣ D * c;  a : ℤ;  e : ↑D * r = ↑a;  e' : ↑D * z = ↑a  ⊢ Ht (D * c) b' r z
  exact ⟨h.1.trans (Nat.cast_le.2 l), a * c, by simp only [Nat.cast_mul, mul_right_comm _ (Nat.cast c), e, e', Int.cast_mul, Int.cast_natCast, and_self]⟩

theorem int {a : ℤ} (h : a.natAbs ≤ b) : Ht 1 b a (a : K) := ⟨by rw [← Int.cast_abs, ← Nat.cast_natAbs]; exact Nat.cast_le.2 h, a, by simp⟩
theorem nat (h : n ≤ b) : Ht 1 b n (n : K) := by simpa using int (K := K) (a := n) h
theorem zero : Ht D b 0 (0 : K) := ⟨by simp, 0, by simp⟩
theorem one : Ht 1 1 1 (1 : K) := ⟨by simp, 1, by simp⟩

theorem ite {p : Prop} [Decidable p] (h : p → Ht D b r z) : Ht D b (if p then r else 0) (if p then z else 0) := by
  split; /-> h✝ : p  ⊢ Ht D b r z -/ exacts [h ‹_›, zero]

theorem ite' {p : Prop} [Decidable p] (h : Ht D b r z) : Ht D b (if p then 0 else r) (if p then 0 else z) := by
  split; /-> h✝ : p  ⊢ Ht D b 0 0 -/ exacts [zero, h]

theorem mul (h : Ht D b r z) (h' : Ht E b' r' z') : Ht (D * E) (b * b') (r * r') (z * z') := by
  obtain ⟨⟨a, e⟩, a', e'⟩ := And.intro h.2 h'.2
  --> a : ℤ;  e : ↑D * r = ↑a ∧ ↑D * z = ↑a;  a' : ℤ;  e' : ↑E * r' = ↑a' ∧ ↑E * z' = ↑a'
  exact ⟨by grw [abs_mul, h.1, h'.1, Nat.cast_mul], a * a', by simp only [Nat.cast_mul, mul_mul_mul_comm _ (Nat.cast E), e, e', Int.cast_mul, and_self]⟩

theorem add' (h : Ht D b r z) (h' : Ht D b' r' z') : Ht D (b + b') (r + r') (z + z') := by
  obtain ⟨⟨a, e⟩, a', e'⟩ := And.intro h.2 h'.2
  --> a : ℤ;  e : ↑D * r = ↑a ∧ ↑D * z = ↑a;  a' : ℤ;  e' : ↑D * r' = ↑a' ∧ ↑D * z' = ↑a'
  exact ⟨by grw [abs_add_le, h.1, h'.1, Nat.cast_add], a + a', by simp only [mul_add, e, e', Int.cast_add, and_self]⟩

theorem add (h : Ht D b r z) (h' : Ht E b' r' z') : Ht (D.lcm E) (b + b') (r + r') (z + z') :=
  (h.mono (D.dvd_lcm_left E) le_rfl).add' (h'.mono (D.dvd_lcm_right E) le_rfl)

theorem neg (h : Ht D b r z) : Ht D b (-r) (-z) := ⟨(abs_neg r).trans_le h.1, h.2.elim fun a e => ⟨-a, by simp [e]⟩⟩

theorem sum {s : Finset ι} {b : ι → ℕ} {r : ι → ℝ} {z : ι → K} (h : ∀ i ∈ s, Ht D (b i) (r i) (z i)) : Ht D (s.sum b) (s.sum r) (s.sum z) := by
  induction s using cons_induction with
  --> h : ∀ i ∈ ∅, Ht D (b i) (r i) (z i)  ⊢ Ht D (∅.sum b) (∅.sum r) (∅.sum z)
  | empty => exact zero
  --> i : ι;  h✝ : i ∉ s;  ih : (∀ i ∈ s, Ht D (b i) (r i) (z i)) → Ht D (s.sum b) (s.sum r) (s.sum z)
  --> h : ∀ i_1 ∈ cons i s h✝, Ht D (b i_1) (r i_1) (z i_1)
  --> ⊢ Ht D ((cons i s h✝).sum b) ((cons i s h✝).sum r) ((cons i s h✝).sum z)
  | cons i s _ ih => rw [forall_mem_cons] at h; /-> h : Ht D (b i) (r i) (z i) ∧ ∀ x ∈ s, Ht D (b x) (r x) (z x) -/ simpa only [sum_cons] using h.1.add' (ih h.2)

theorem range {r : ℕ → ℝ} {z : ℕ → K} (l : n ≤ b') (h : ∀ i < n, Ht D b (r i) (z i)) : Ht D (b' * b) ((range n).sum r) ((range n).sum z) :=
  (sum fun i m => h i (mem_range.1 m)).mono dvd_rfl (by simpa using Nat.mul_le_mul_right b l)

theorem univ [Fintype ι] {r : ι → ℝ} {z : ι → K} (l : Fintype.card ι ≤ b') (h : ∀ i, Ht D b (r i) (z i)) : Ht D (b' * b) (univ.sum r) (univ.sum z) :=
  (sum fun i _ => h i).mono dvd_rfl (by simpa using Nat.mul_le_mul_right b l)

theorem signed (w v) : Ht 1 (2 ^ w) (signed w v) (signed w v : K) :=
  int (by have := v.mod_lt (Nat.two_pow_pos (w + 1)); rw [Blk.signed, show (2 : ℤ) ^ w = (2 ^ w : ℕ) from rfl]; /-> this : v % 2 ^ (w + 1) < 2 ^ (w + 1)  ⊢ (↑(v % 2 ^ (w + 1)) - ↑(2 ^ w)).natAbs ≤ 2 ^ w -/ omega)

theorem div [Nice K] (e : n ∣ E) (h : Ht D (b * n) r z) (s : E ∣ 43545600 ^ 7 := by decide) : Ht (D * E) b (r / n) (z / n) := by
  have s : Smooth 7 n := e.trans s
  refine mono ⟨?_, ?_⟩ (mul_dvd_mul_left D e) le_rfl
  --> ⊢ |r / ↑n| ≤ ↑b
  · grw [abs_div, h.1, Nat.cast_mul, Nat.abs_cast, mul_div_cancel_right₀ _ (s.ne ℝ)]
  --> ⊢ ∃ a, ↑(D * n) * (r / ↑n) = ↑a ∧ ↑(D * n) * (z / ↑n) = ↑a
  · simpa only [Nat.cast_mul, mul_assoc, mul_div_cancel₀ _ (s.ne K), mul_div_cancel₀ _ (s.ne ℝ)] using h.2

theorem div' [Nice K] (e : n ∣ E) (h : Ht D b r z) (s : E ∣ 43545600 ^ 7 := by decide) : Ht (D * E) b (r / n) (z / n) :=
  div e (h.mono dvd_rfl (Nat.le_mul_of_pos_right b (Smooth.pos (e.trans s)))) s

theorem dvd (e : n ∣ b) (h : 0 < b := by decide) : Ht 1 b n (n : K) := nat (Nat.le_of_dvd h e)

end Ht

theorem ht_legs {ty j c e p q} (S : SectorSize ty j) (hc : c < t_size ty) (he : e < t_ne) (hp : p < t_d ty j) (hq : q < t_dim e)
    {r : ℕ → ℝ} {z : ℕ → K} (h : ∀ T < t_n ty j e, Ht D b (r T) (z T)) :
    Ht D (b * 2 ^ 28) (∑ T ∈ range (t_n ty j e), r T * leg ty j e T p c q) (∑ T ∈ range (t_n ty j e), z T * leg ty j e T p c q) :=
  (Ht.sum fun T hT => (h T (mem_range.1 hT)).mul (.int le_rfl)).mono (mul_one D).dvd (by
    --> ⊢ ∑ T ∈ range (t_n ty j e), b * (leg ty j e T p c q).natAbs ≤ b * 2 ^ 28
    grw [← mul_sum, S.leg_le c hc e he p hp q hq, min_le_right, Nat.le_of_dvd (by decide) (S.M_dvd p hp)]; /-> ⊢ b * (131072 * 1440) ≤ b * 2 ^ 28 -/ omega)

def HtM {m n} (D b : ℕ) (X : Matrix m n ℝ) (Y : Matrix m n K) : Prop := ∀ i q, Ht D b (X i q) (Y i q)

structure HtO (D b : ℕ) (A : Op ℝ t u) (B : Op K t u) : Prop where
  ap {n : Type} {E b'} {X : Matrix (Col u × Idx) n ℝ} {Y : Matrix (Col u × Idx) n K} : HtM E b' X Y → HtM (D * E) (b * b') (A * X) (B * Y)

theorem card_idx : Fintype.card Idx ≤ 1638400 := by rw [idxFintype]; simp [(cap _).2]

theorem card_col [H : Ok] (ht : t < d_sides) : Fintype.card (Col t) ≤ 2 ^ 18 := by
  grw [← (H.side t ht).size_le, ← (H.side t ht).size, sum_range, colFintype]; /-> ⊢ Fintype.card (Col t) ≤ ∑ i, t_size (d_ty t ↑i) -/ simp

namespace HtO

variable {A A' : Op ℝ t u} {B B' : Op K t u}

theorem mul {A' : Op ℝ u v} {B' : Op K u v} (h : HtO D b A B) (h' : HtO E b' A' B') : HtO (D * E) (b * b') (A * A') (B * B') :=
  ⟨fun x => by simpa only [mul_assoc, Matrix.mul_assoc] using h.1 (h'.1 x)⟩

theorem add (h : HtO D b A B) (h' : HtO E b' A' B') : HtO (D.lcm E) (b + b') (A + A') (B + B') :=
  ⟨fun x i q => by rw [Matrix.add_mul, Matrix.add_mul, add_mul, ← Nat.lcm_mul_right]; /-> ⊢ Ht ((D * E✝).lcm (E * E✝)) (b * b'✝ + b' * b'✝) ((A * X✝ + A' * X✝) i q) ((B * Y✝ + B' * Y✝) i q) -/ exact (h.1 x i q).add (h'.1 x i q)⟩

theorem sub (h : HtO D b A B) (h' : HtO E b' A' B') : HtO (D.lcm E) (b + b') (A - A') (B - B') := by
  rw [sub_eq_add_neg, sub_eq_add_neg]
  --> ⊢ HtO (D.lcm E) (b + b') (A + -A') (B + -B')
  exact h.add ⟨fun x i q => by rw [Matrix.neg_mul, Matrix.neg_mul]; /-> X✝ : Matrix (Col u × Idx) n✝ ℝ;  Y✝ : Matrix (Col u × Idx) n✝ K;  x : HtM E✝ b'✝ X✝ Y✝;  i : Col t × Idx;  q : n✝  ⊢ Ht (E * E✝) (b' * b'✝) ((-(A' * X✝)) i q) ((-(B' * Y✝)) i q) -/ exact (h'.1 x i q).neg⟩

theorem smul (h : Ht D b r z) (h' : HtO E b' A B) : HtO (D * E) (b * b') (r • A) (z • B) :=
  ⟨fun x i q => by rw [Matrix.smul_mul, Matrix.smul_mul, mul_assoc, mul_assoc]; /-> ⊢ Ht (D * (E * E✝)) (b * (b' * b'✝)) ((r • (A * X✝)) i q) ((z • (B * Y✝)) i q) -/ exact h.mul (h'.1 x i q)⟩

theorem one : HtO 1 1 (1 : Op ℝ t t) (1 : Op K t t) := ⟨by simp⟩

theorem scale {f} (h : ∀ o < d_no t, ∀ e a, Int.natAbs (f o e a) ≤ b) : HtO 1 b (scale ℝ t f) (scale K t f) :=
  ⟨fun x i q => by simpa only [Blk.scale, Matrix.diagonal_mul] using (Ht.int (h _ i.1.1.2 ..)).mul (x i q)⟩

theorem mat {V V' : ℕ → Space} {A : Col t → (e a q e' a' q' : ℕ) → ℝ} {B : Col t → (e a q e' a' q' : ℕ) → K}
    (F : ∀ o < d_no t, (V' o).Fits ∧ ∑ e ∈ range (V' o).n, (V' o).m e * (V' o).d e ≤ n)
    (h : ∀ s : Col t, HtM D b ((V s.1).mat (V' s.1) (A s)) ((V s.1).mat (V' s.1) (B s))) :
    HtO D (n * b) (bd fun s => (V s.1).mat (V' s.1) (A s)) (bd fun s => (V s.1).mat (V' s.1) (B s)) := by
  refine ⟨fun {_ E b' _ _} x i q => ?_⟩
  --> E b' : ℕ;  x✝¹ : Matrix (Col t × Idx) x✝² ℝ;  x✝ : Matrix (Col t × Idx) x✝² K;  x : HtM E b' x✝¹ x✝
  --> i : Col t × Idx;  q : x✝²  ⊢ Ht (D * E) (n * b * b') ((… * x✝¹) i q) ((… * x✝) i q)
  rw [bd_mul_apply, bd_mul_apply]
  --> ⊢ Ht (D * E) (n * b * b') (∑ k, (V ↑i.1.fst).mat (V' ↑i.1.fst) (A i.1) i.2 k * x✝¹ (i.1, k) q) (∑ k, (V ↑i.1.fst).mat (V' ↑i.1.fst) (B i.1) i.2 k * x✝ (i.1, k) q)
  refine (Ht.sum (b := fun k => (if (V' i.1.1).Has k then 1 else 0) * (b * b')) fun k _ => ?_).mono dvd_rfl ?_
  --> x✝² : Matrix (Col t × Idx) x✝³ ℝ;  x✝¹ : Matrix (Col t × Idx) x✝³ K;  x : HtM E b' x✝² x✝¹;  q : x✝³
  --> k : Idx;  x✝ : k ∈ univ
  --> ⊢ Ht (D * E) ((if (V' ↑i.1.fst).Has k then 1 else 0) * (b * b')) (… * x✝² (i.1, k) q) (… * x✝¹ (i.1, k) q)
  · split_ifs with v
    --> v : (V' ↑i.1.fst).Has k  ⊢ Ht (D * E) (1 * (b * b')) … …
    · rw [one_mul]; /-> ⊢ Ht (D * E) (b * b') … … -/ exact (h ..).mul (x ..)
    --> v : ¬(V' ↑i.1.fst).Has k  ⊢ Ht (D * E) (0 * (b * b')) … …
    · simpa [Space.mat, Space.vec, v] using Ht.zero
  --> ⊢ ∑ k, (if (V' ↑i.1.fst).Has k then 1 else 0) * (b * b') ≤ n * b * b'
  obtain ⟨F, l⟩ := F _ i.1.1.2
  --> F : (V' ↑i.1.fst).Fits;  l : ∑ e ∈ range (V' ↑i.1.fst).n, (V' ↑i.1.fst).m e * (V' ↑i.1.fst).d e ≤ n
  rw [← sum_mul, mul_assoc]
  --> ⊢ (∑ i_1, if (V' ↑i.1.fst).Has i_1 then 1 else 0) * (b * b') ≤ n * (b * b')
  refine Nat.mul_le_mul_right _ (l.trans_eq' (Nat.cast_injective (R := ℝ) ?_))
  --> ⊢ ↑(∑ e ∈ range (V' ↑i.1.fst).n, (V' ↑i.1.fst).m e * (V' ↑i.1.fst).d e) = ↑…
  simpa [Space.sum, Space.vec] using (F.sum fun _ _ _ => (1 : ℝ)).symm

end HtO

variable [H : Ok] [Nice K] (ht : t < d_sides) (hu : u < d_sides)
include ht

theorem ht_L (x s) : HtM (1 * 3628800) (2 ^ 31 * 512) (Lc ℝ t x s) (Lc K t x s) ∧ HtM (1 * 1440) (2 ^ 31 * 131072) (Ltc ℝ t x s) (Ltc K t x s) := by
  have S {j} (hj) := (block (j := j) ht s.1.2 hj).1.1
  --> S : ∀ {j : ℕ}, j < t_ns (d_ty t ↑s.fst) → SectorSize (d_ty t ↑s.fst) j
  have h {n b N} {a : ℕ → ℕ} {l : ℕ → ℤ} (h : ∑ T ∈ range n, Int.natAbs (l T) ≤ b * N) :=
    (Ht.sum (K := K) (s := range n) fun T _ => (Ht.signed 31 (a T)).mul (.int (a := l T) le_rfl)).mono (b' := 2 ^ 31 * b * N) dvd_rfl
      (by grw [← mul_sum, h, mul_assoc])
  --> h : ∀ {n b N : ℕ} {a : ℕ → ℕ} {l : ℕ → ℤ}, ∑ T ∈ range n, (l T).natAbs ≤ b * N → Ht (1 * 1) (2 ^ 31 * b * N) (∑ T ∈ range n, ↑(signed 31 (a T)) * ↑(l T)) (∑ T ∈ range n, ↑(signed 31 (a T)) * ↑(l T))
  exact ⟨fun _ _ => .ite fun i => .ite fun k => .div ((H.charge _ k.1).N_dvd _ k.2.2) (h (le_min_iff.1 ((S i.1).leg_le _ s.2.2 _ k.1 _ i.2.2 _ k.2.2)).1),
    fun _ _ => .ite fun k => .ite fun i => .div ((S i.1).M_dvd _ i.2.2) (h (le_min_iff.1 ((S i.1).leg_le _ s.2.2 _ k.1 _ i.2.2 _ k.2.2)).2)⟩

theorem ht_scal (i) (h : i < 10 := by decide) : Ht 1 (2 ^ if i = 5 then 24 else if 7 < i then 64 else if i = 4 then 96 else 320) (scal t i) (scal t i : K) :=
  .nat ((H.side t ht).scal_le i h)

namespace HtO

theorem fib (o) (ho : o < d_no t) : (fibre t o).Fits ∧ ∑ j ∈ range (t_ns (d_ty t o)), d_chi t o j * t_d (d_ty t o) j ≤ 2 ^ 11 :=
  ⟨fibre_fits ht o ho, (orbit ht ho).dim⟩

theorem L (hx : x < 2) : HtO (1 * 3628800) (2 ^ 14 * (2 ^ 31 * 512)) (L ℝ t x) (L K t x) :=
  mat (V := fibre t) (fun o ho => ⟨ends_fits ht hx o ho, (H.side t ht).dim x hx⟩) fun s => (ht_L ht x s).1

theorem Lt : HtO (1 * 1440) (2 ^ 11 * (2 ^ 31 * 131072)) (Lt ℝ t x) (Lt K t x) := mat (V := ends _) (fib ht) fun s => (ht_L ht x s).2

omit ht in
theorem kron {V V' : ℕ → Space} {w} {A : (o e a b : ℕ) → ℕ} (F : ∀ o < d_no t, (V' o).Fits ∧ ∑ e ∈ range (V' o).n, (V' o).m e * (V' o).d e ≤ n) :
    HtO 1 (n * 2 ^ w) (kron ℝ t V V' fun o e a b => signed w (A o e a b)) (kron K t V V' fun o e a b => signed w (A o e a b)) :=
  mat F fun _ _ _ => .ite fun _ => .ite fun _ => .ite fun _ => .signed ..

theorem bond {w} (h : ∀ r < p_size t, ∀ s < p_size u, w r s ≤ b) (hu : u < d_sides) : HtO 1 (2 ^ 18 * b) (bond ℝ u t w) (bond K u t w) :=
  ⟨fun x i q => by
    --> ⊢ Ht (1 * E✝) (2 ^ 18 * b * b'✝) ((Blk.bond ℝ u t w * X✝) i q) ((Blk.bond K u t w * Y✝) i q)
    rw [bond_mul_apply, bond_mul_apply, mul_assoc]
    --> ⊢ Ht (1 * E✝) (2 ^ 18 * (b * b'✝)) (∑ r, ↑(w r.num i.1.num) * X✝ (r, i.2) q) (∑ r, ↑(w r.num i.1.num) * Y✝ (r, i.2) q)
    exact .univ (card_col ht) fun r => .mul (.nat (h _ ((orbit ht r.1.2).col _ r.2.2).1 _ ((orbit hu i.1.1.2).col _ i.1.2.2).1)) (x ..)⟩

theorem table {A : Op ℝ u t} {B : Op K u t} (h : HtO D b A B) :
    HtO (D * (1 * 3628800)) (1638400 * (b * (2 ^ 31 * 512))) (table ℝ u t x A) (table K u t x B) :=
  ⟨fun y i q => by
    --> ⊢ Ht (D * (1 * 3628800) * E✝) (1638400 * (b * (2 ^ 31 * 512)) * b'✝) ((Blk.table ℝ u t x A * X✝) i q) ((Blk.table K u t x B * Y✝) i q)
    rw [Blk.table, Blk.table, bd_mul_apply, bd_mul_apply, mul_assoc 1638400]
    --> ⊢ Ht (D * (1 * 3628800) * E✝) (1638400 * (b * (2 ^ 31 * 512) * b'✝)) (∑ k, rows (A * stack (Lc ℝ t x)) i.1 i.2 k * X✝ (i.1, k) q) (∑ k, rows (B * stack (Lc K t x)) i.1 i.2 k * Y✝ (i.1, k) q)
    exact .univ card_idx fun k => .mul (h.1 (fun i => (ht_L ht x i.1).1 i.2) i k) (y ..)⟩

end HtO

variable {V : ℕ → Space} {w : ℕ → ℕ → ℕ}

theorem HtM.dot {d N} {X Y : Ten ℝ t d} {X' Y' : Ten K t d} (hV : V = fibre t ∨ V = ends (V 0).m) (hw : ∀ o < d_no t, ∀ c, w o c ≤ x)
    (hd : d ≤ 40) (hN : ∀ q < d, N q ∣ 3628800) (h : HtM D b X X' ∧ HtM E b' Y Y') :
    Ht (1 * 3628800 * 3628800 * (D * E)) (40 * (2 ^ 18 * 1638400 * (x * (b * b')))) (dot V w N X Y) (dot V w N X' Y') :=
  .univ (by simpa) fun q => .univ ((Fintype.card_prod ..).trans_le (Nat.mul_le_mul (card_col ht) card_idx)) fun i =>
    .mul (.div' (hN q q.2) (.div' (nrm_dvd ht hV i.1.1.2 ..) (.nat (hw _ i.1.1.2 _)))) ((h.1 ..).mul (h.2 ..))

theorem ht_dot {d len N} {X Y : _ → Ten ℝ t d} {X' Y' : _ → Ten K t d} (hV : V = fibre t ∨ V = ends (V 0).m) (hw : ∀ o < d_no t, ∀ c, w o c ≤ x)
    (hl : len ≤ 2 ^ 22) (hd : d ≤ 40) (hN : ∀ q < d, N q ∣ 3628800)
    (h : ∀ v v', (∀ i, Ht 1 1 (v i) (v' i)) → HtM D b (X v) (X' v') ∧ HtM E b' (Y v) (Y' v')) :
    Ht (1 * 3628800 * 3628800 * (D * E)) (2 ^ 22 * (40 * (2 ^ 18 * 1638400 * (x * (b * b')))))
      (probes n len none fun v => dot V w N (X v) (Y v)) (probes n len none fun v => dot V w N (X' v) (Y' v)) :=
  .range hl fun _ _ => HtM.dot ht hV hw hd hN (h _ _ fun _ => .ite fun _ => .one)

variable {A B : Op ℝ t t} {A' B' : Op K t t}

theorem ht_V (h : HtO D b A A') (h' : HtO E b' B B') (hV : V = fibre t ∨ V = ends (V 0).m) (hw : ∀ o < d_no t, ∀ c, w o c ≤ 1) :
    Ht (1 * 3628800 * 3628800 * (D * 1 * (E * 1))) (2 ^ 12 * (40 * (2 ^ 22 * (40 * (2 ^ 18 * 1638400 * (1 * (b * 1440 * (b' * 1440))))))))
      (localV t none A B V w) (localV t none A' B' V w) := by
  refine .range (H.side t ht).no_le fun o ho => .range (orbit ht ho).ns fun j hj => ?_
  --> o : ℕ;  ho : o < d_no t;  j : ℕ;  hj : j < t_ns (d_ty t o)
  --> ⊢ Ht … … (probes (f_nx t) (d_chi t o j) none fun v => dot V w (t_M (d_ty t o) j) (A * fullV t o j v) (B * fullV t o j v)) (probes (f_nx t) (d_chi t o j) none fun v => dot V w (t_M (d_ty t o) j) (A' * fullV t o j v) (B' * fullV t o j v))
  have S := block ht ho hj
  --> S : BlockOk t o j
  refine ht_dot ht hV hw (S.chi.trans (by decide)) S.d_le (fun q hq => (S.M_dvd q hq).trans (by decide)) fun v v' e => ?_
  --> v : ℕ → ℝ;  v' : ℕ → K;  e : ∀ (i : ℕ), Ht 1 1 (v i) (v' i)
  --> ⊢ HtM (D * 1) (b * 1440) (A * fullV t o j v) (A' * fullV t o j v') ∧ HtM (E * 1) (b' * 1440) (B * fullV t o j v) (B' * fullV t o j v')
  have : HtM (1 * 1) (1 * 1440) (fullV t o j v) (fullV t o j v') := fun _ p => .ite fun _ => .ite fun _ => (e _).mul (.dvd (S.M_dvd _ p.2))
  exact ⟨h.1 this, h'.1 this⟩

theorem ht_W (h : HtO D b A A') (h' : HtO E b' B B') : Ht (1 * 3628800 * 3628800 * (D * 1 * (E * (1 * 43545600 ^ 2))))
    (2 ^ 12 * (40 * (2 ^ 22 * (40 * (2 ^ 18 * 1638400 * (1 * (b * (1 * 2 ^ 28) * (b' * (1 * 2 ^ 28))))))))) (localW t none A B) (localW t none A' B') := by
  refine .range (H.side t ht).no_le fun o ho => .range (orbit ht ho).ns fun j hj => ?_
  --> o : ℕ;  ho : o < d_no t;  j : ℕ;  hj : j < t_ns (d_ty t o)  ⊢ (long)
  have S := block ht ho hj
  --> S : BlockOk t o j  ⊢ (long)
  have F {D} {w : ℕ → ℕ → ℕ → ℝ} {w' : ℕ → ℕ → ℕ → K} (e : ∀ e < t_ne, ∀ a, ∀ T < t_n (d_ty t o) j e, Ht D 1 (w e T a) (w' e T a)) :
      HtM D (1 * 2 ^ 28) (fullW t (d_m t 1) o j w) (fullW t (d_m t 1) o j w') := fun i p => .ite fun k => .ite fun E =>
    ht_legs S.1.1 (i.1.2.2.trans_eq (by rw [E])) k.1 p.2 k.2.2 (e _ k.1 _)
  exact ht_dot ht (.inr rfl) (fun _ _ _ => le_rfl) S.len S.d_le (fun q hq => (S.M_dvd q hq).trans (by decide)) fun v v' e =>
    ⟨h.1 (F fun _ _ _ _ _ => e _), h'.1 (F fun _ he _ _ hT => .div' (S.g _ he _ hT) (e _))⟩

omit ht in
def HtA (t D b : ℕ) (a : (o j h T : ℕ) → ℝ) (a' : (o j h T : ℕ) → K) : Prop :=
  ∀ o < d_no t, ∀ j < t_ns (d_ty t o), ∀ h < t_ne, ∀ T < t_n (d_ty t o) j h, Ht D b (a o j h T) (a' o j h T)

theorem ht_om (hx : x < 2) : HtA t 1 (43545600 ^ 3) (om t x) (om (K := K) t x) := fun _ ho _ hj _ he _ hT => .dvd ((block ht ho hj).om _ he _ hT x hx).1

theorem ht_dual : HtA t (43545600 ^ 7) 1 (dual t) (dual (K := K) t) := fun _ ho _ hj _ he _ hT => by
  --> ⊢ Ht (43545600 ^ 7) 1 (dual t x✝³ x✝² x✝¹ x✝) (dual t x✝³ x✝² x✝¹ x✝)
  simpa [dual, -mul_inv_rev] using Ht.div' (K := K) (mul_dvd_mul ((block ht ho hj).om _ he _ hT 0 two_pos).1 (smooth_vol ht ho hj he hT)) .one

theorem ht_start {a a' e} {v : ℕ → ℝ} {v' : ℕ → K} (he : e < t_ne) (h : HtA t D b a a') (E : ∀ i, Ht 1 1 (v i) (v' i)) :
    HtM (D * 1) (b * 1 * 2 ^ 28) (start t e a v) (start t e a' v') := fun i q => .ite fun k =>
  ht_legs (block ht i.1.1.2 k.1).1.1 i.1.2.2 he k.2.2 q.2 fun _ hT => (h _ i.1.1.2 _ k.1 _ he _ hT).mul (E _)

include hu

theorem ht_ring {A B : Op ℝ u t} {A' B' : Op K u t} {w a a' c c' D' E' m m'} (h : HtO D b A A') (h' : HtO E b' B B') (ha : HtA t D' m a a') (hc : HtA t E' m' c c')
    (hw : ∀ o < d_no u, w o ≤ 2 ^ 24) : Ht (1 * (1 * 3628800 * 3628800 * (D * (D' * 1) * (E * (E' * 1)))))
      (40 * (64 * (2 ^ 22 * (40 * (2 ^ 18 * 1638400 * (2 ^ 24 * (b * (m * 1 * 2 ^ 28) * (b' * (m' * 1 * 2 ^ 28)))))))))
      (ring t u none w a c A B) (ring t u none w a' c' A' B') := by
  refine .range H.ne fun e he => .mul (.nat (H.charge e he).kap) (ht_dot hu (.inl rfl) (fun o ho _ => hw o ho) ((H.side t ht).n e he).2
    (H.charge e he).dim (H.charge e he).N_dvd fun v v' E => ?_)
  --> h' : HtO E✝ b' B B';  e : ℕ;  he : e < t_ne;  v : ℕ → ℝ;  v' : ℕ → K
  --> E : ∀ (i : ℕ), Ht 1 1 (v i) (v' i)
  --> ⊢ HtM (D * (D' * 1)) (b * (m * 1 * 2 ^ 28)) (A * start t e a v) (A' * start t e a' v') ∧ HtM (E✝ * (E' * 1)) (b' * (m' * 1 * 2 ^ 28)) (B * start t e c v) (B' * start t e c' v')
  exact ⟨h.1 (ht_start ht he ha E), h'.1 (ht_start ht he hc E)⟩

omit hu

theorem ht_wt (hx : x < 3) (o) (ho : o < d_no t) : d_wt t x o ^ 2 ≤ 2 ^ 24 := Nat.pow_le_pow_left ((orbit ht ho).wt x hx) 2

theorem ht_masked {k} (h : HtO D b A A') : Ht (1 * (1 * 3628800 * 3628800 * (D * (1 * 1) * (1 * (D * (1 * 1))))))
    (let c := b * (43545600 ^ 3 * 1 * 2 ^ 28); 40 * (64 * (2 ^ 22 * (40 * (2 ^ 18 * 1638400 * (2 ^ 24 * (c * (2 ^ 22 * c))))))))
    (masked t none k A) (masked t none k A') := by
  refine .range H.ne fun e he => .mul (.nat (H.charge e he).kap) (.range ((H.side t ht).n e he).2 fun z _ => ?_)
  --> e : ℕ;  he : e < t_ne;  z : ℕ;  x✝ : z < f_pos t e (d_no t) 0
  --> ⊢ Ht … (40 * (2 ^ 18 * 1638400 * (2 ^ 24 * (b * (43545600 ^ 3 * 1 * 2 ^ 28) * (2 ^ 22 * (b * (43545600 ^ 3 * 1 * 2 ^ 28))))))) (cropped t k e (z / f_n t e) (A * start t e (om t 1) (delta z))) (cropped t k e (z / f_n t e) (A' * start t e (om t 1) (delta z)))
  have X := h.1 (ht_start ht he (ht_om ht one_lt_two) fun i => .ite (p := i = z) fun _ => .one)
  --> X : HtM (D * (1 * 1)) (b * (43545600 ^ 3 * 1 * 2 ^ 28)) (A * start t e (om t 1) fun i => if i = z then 1 else 0) (A' * start t e (om t 1) fun i => if i = z then 1 else 0)
  refine HtM.dot ht (.inl rfl) (fun o ho _ => ht_wt ht (by decide) o ho) (H.charge e he).dim (H.charge e he).N_dvd ⟨X, (HtO.scale fun _ _ _ _ => ?_).1 X⟩
  --> x✝² : x✝³ < d_no t
  --> ⊢ (↑(mask k (groups t e) (f_n t e) (z / f_n t e) (f_pos t e x✝³ x✝¹ + x✝ * t_n (d_ty t x✝³) x✝¹ e) (t_n (d_ty t x✝³) x✝¹ e))).natAbs ≤ 2 ^ 22
  have n := (H.side t ht).n e he
  --> n : (0 < f_n t e ∧ f_n t e ≤ a_nmax) ∧ f_pos t e (d_no t) 0 ≤ 2 ^ 22
  have : groups t e ≤ 2 ^ 22 := (Nat.div_le_iff_le_mul n.1.1).2 (by omega)
  rw [Int.natAbs_natCast, mask]
  --> ⊢ (if k = 0 then 1 else if k = 1 then min 2 (z / f_n t e + 1 - … / f_n t e) else if (f_pos t e x✝³ x✝¹ + x✝ * t_n (d_ty t x✝³) x✝¹ e) / f_n t e ≤ z / f_n t e ∧ z / f_n t e * f_n t e < f_pos t e x✝³ x✝¹ + x✝ * t_n (d_ty t x✝³) x✝¹ e + t_n (d_ty t x✝³) x✝¹ e then groups t e else 0) ≤ 2 ^ 22
  split_ifs <;> omega

theorem ht_all (e : d_other t = u) : HtO 1 (2 ^ 11 * 2 ^ 31) (C ℝ t) (C K t) ∧ HtO 1 (2 ^ 11 * 2 ^ 31) (C ℝ t)ᵀ (C K t)ᵀ ∧
    HtO (1 * 1) (2 ^ 24 * (2 ^ 11 * 2 ^ 47)) (Blk.B ℝ t) (Blk.B K t) ∧ HtO (1 * 1) (2 ^ 24 * (2 ^ 11 * 2 ^ 47)) (Blk.B ℝ t)ᵀ (Blk.B K t)ᵀ ∧
    (∀ v, HtO (1 * 1) (2 ^ 96 * (2 ^ 14 * 2 ^ 47)) (M ℝ v t) (M K v t)) ∧ HtO (1 * 1) (2 ^ 96 * (2 ^ 14 * 2 ^ 47)) (M ℝ t t)ᵀ (M K t t)ᵀ ∧
    (∀ x, HtO 1 1 (J ℝ t x) (J K t x)) ∧ HtO 1 (2 ^ 24) (scale ℝ t fun o _ _ => d_wt t 2 o ^ 2) (scale K t fun o _ _ => d_wt t 2 o ^ 2) ∧
    HtO 1 (2 ^ 18 * 2 ^ 24) (bond ℝ u t (p_bond t 0)) (bond K u t (p_bond t 0)) ∧ HtO 1 (2 ^ 18 * 2 ^ 24) (bond ℝ t t (p_bond t 1)) (bond K t t (p_bond t 1)) ∧
    ∀ v < d_sides, HtO 1 (2 ^ 18 * 1) (one ℝ v t) (one K v t) := by
  have S := H.side t ht
  --> S : SideOk t
  have F {v} (x) (hx : x < 2) (o) (ho : o < d_no v) := And.intro (ends_fits ht hx o ho) (S.dim x hx)
  --> F : ∀ {v : ℕ}, ∀ x < 2, ∀ o < d_no v, (ends (d_m t x) o).Fits ∧ ∑ e ∈ range t_ne, d_m t x e * t_dim e ≤ 2 ^ 14
  subst e
  --> ⊢ … ∧ … ∧ … ∧ … ∧ … ∧ … ∧ … ∧ … ∧ HtO 1 (2 ^ 18 * 2 ^ 24) (bond ℝ (d_other t) t (p_bond t 0)) (bond K (d_other t) t (p_bond t 0)) ∧ …
  simp only [C, Blk.B, M, Matrix.transpose_smul, kron_tr]
  exact ⟨.kron (HtO.fib ht), .kron (HtO.fib ht), .smul (ht_scal ht 5) (.kron (HtO.fib ht)), .smul (ht_scal ht 5) (.kron (HtO.fib ht)),
    fun _ => .smul (ht_scal ht 4) (.kron (F 1 one_lt_two)), .smul (ht_scal ht 4) (.kron (F 0 two_pos)),
    fun _ => .scale fun _ _ _ _ => by rw [dJ]; omega, .scale fun o ho _ _ => ht_wt ht (by decide) o ho,
    .bond ht S.K.le S.other_lt, .bond ht S.V.le ht, fun _ => .bond ht fun _ _ _ _ => le_rfl⟩

set_option hygiene false in
macro "heights" : tactic => `(tactic| (
  have hu := e ▸ (H.side t ht).other_lt
  iterate 3 econstructor
  intro K _ _
  obtain ⟨h0, h1, h2, h3, h4, h5, h6, h7, h8, h9, h10⟩ := ht_all (K := K) ht e
  obtain ⟨g0, g1, -, -, g4, g5, g6, g7, g8, g9, g10⟩ := ht_all (K := K) (u := t) hu (e ▸ (H.side t ht).other_other)
  try simp only [poly]
  try dsimp only [resZ, square, Wb, Iso, Xi, WT, W, Pz, Pu, lT, l, Nz, Nu, TT, rhoZ, rhoU, Q, fhT, fh, hat]
  focus repeat first
    | with_reducible first
      | assumption | exact HtO.one | apply HtO.L | apply HtO.Lt | eapply HtO.table | apply h4 | apply h6 | apply h10 | apply g4 | apply g6 | apply g10
      | eapply HtO.sub | eapply HtO.add | eapply HtO.smul | eapply HtO.mul | eapply ht_V | eapply ht_W | eapply ht_ring | eapply ht_masked | apply ht_om | apply ht_dual
      | refine ht_scal ?_ _ | eapply Ht.add | eapply Ht.mul | eapply Ht.ite' | apply ht_wt
    | exact .inl rfl | exact .inr rfl
    | intros; (try split) <;> decide
  first | decide +kernel | exact ⟨by decide +kernel, by decide +kernel, fun _ => (by omega : False).elim⟩))

set_option exponentiation.threshold 5000

def HtOp (A : (K : Type) → [Field K] → Op K t t) : Prop := ∃ D b, (∀ (K) [Field K] [Nice K], HtO D b (A ℝ) (A K)) ∧ D ≠ 0 ∧ D ≤ 2 ^ 360 ∧ b ≤ 2 ^ 1200

theorem ht_ops (e : d_other t = u) : HtOp (fun K _ => rhoZ K t u) ∧ HtOp fun K _ => TT K t u := by constructor <;> heights

set_option maxHeartbeats 1000000 in
theorem height (r k) (e : d_other t = u) : ∃ D b, (∀ (K) [Field K] [Nice K], Ht D b (poly t u r none k) (poly t u r none k : K)) ∧
    D ≠ 0 ∧ D ≤ 2 ^ 360 ∧ (k < 10 → D * b ≤ 2 ^ 2360) := by
  rcases k with _ | _ | _ | _ | _ | _ | _ | _ | _ | _ | k <;> heights

end Blk
end

section -- Blk.Facts
/-! Proof of `Ok`.  Owner: helper2. -/

set_option exponentiation.threshold 5000

namespace Blk

open Numerics Finset Ma

variable {ty j q n : ℕ}

@[local congr] theorem sum_ctx {K : Type} [AddCommMonoid K] {f g : ℕ → K} (h : ∀ i < n, f i = g i) : (range n).sum f = (range n).sum g :=
  sum_congr rfl fun i hi => h i (mem_range.1 hi)

theorem mul_cast {K} [CommRing K] {x} (h : x ≤ q) (v) :
    (b_mul q x v : K) = x * signed 31 v + q * ((2147483648 - v % 4294967296 : ℕ) : K) := by
  rw [b_mul, show signed 31 v = (v % 4294967296 - 2147483648 : ℕ) - (2147483648 - v % 4294967296 : ℕ) by rw [signed]; /-> ⊢ ↑(v % 2 ^ (31 + 1)) - 2 ^ 31 = ↑(v % 4294967296 - 2147483648) - ↑(2147483648 - v % 4294967296) -/ omega]
  --> ⊢ ↑(x * (v % 4294967296 - 2147483648) + (q - x) * (2147483648 - v % 4294967296)) = ↑x * ↑(↑(v % 4294967296 - 2147483648) - ↑(2147483648 - v % 4294967296)) + ↑q * ↑(2147483648 - v % 4294967296)
  simp only [Nat.cast_add, Nat.cast_mul, Nat.cast_sub h, Int.cast_sub, Int.cast_natCast]
  --> ⊢ ↑x * ↑(v % 4294967296 - 2147483648) + (↑q - ↑x) * ↑(2147483648 - v % 4294967296) = ↑x * … + ↑q * ↑(2147483648 - v % 4294967296)
  ring

theorem mul_mod [Big q] (x v) : (b_mul q (x % q) v : ZMod q) = x * signed 31 v := by simp [mul_cast (x.mod_lt (NeZero.pos q)).le]

theorem unit_ne (K) [Field K] [Nice K] : (b_unit : K) ≠ 0 := Smooth.ne (k := 2) dvd_rfl K

theorem Smooth.unit {k} (h : Smooth k n) (K) [Field K] [Nice K] (l : k ≤ 2 := by decide) : ((b_unit / n : ℕ) : K) = b_unit / n :=
  Nat.cast_div (dvd_trans h (pow_dvd_pow _ l)) (h.ne K)

variable (F : Facts_blk)
include F

theorem lift_eq {P} (M : Many P) {f g : ∀ K [Field K], K} {D E b b'} (e : ∀ q [Big q], P q → f (ZMod q) = g _)
    (hf : ∀ K [Field K] [Nice K], Ht D b (f ℝ) (f K) ∧ Ht E b' (g ℝ) (g K))
    (l : D.lcm E ∣ 43545600 ^ 7 ∧ D.lcm E * (b + b') ≤ 2 ^ 2400) (K) [Field K] [Nice K] : f K = g K := by
  have h (K) [Field K] [Nice K] := (hf K).1.add (hf K).2.neg
  --> h : ∀ (K : Type) [inst : Field K] [Nice K], Ht (D.lcm E) (b + b') (f ℝ + -g ℝ) (f K + -g K)
  obtain ⟨b, a, r, k⟩ := h K
  --> hf : ∀ (K : Type) [inst : Field K] [Nice K], Ht D b✝ (f ℝ) (f K) ∧ Ht E b' (g ℝ) (g K)
  --> l : D.lcm E ∣ 43545600 ^ 7 ∧ D.lcm E * (b✝ + b') ≤ 2 ^ 2400
  --> h : ∀ (K : Type) [inst : Field K] [Nice K], Ht (D.lcm E) (b✝ + b') (f ℝ + -g ℝ) (f K + -g K)
  --> b : |f ℝ + -g ℝ| ≤ ↑(b✝ + b');  a : ℤ;  r : ↑(D.lcm E) * (f ℝ + -g ℝ) = ↑a
  --> k : ↑(D.lcm E) * (f K + -g K) = ↑a
  suffices a = 0 by simpa only [this, Int.cast_zero, mul_eq_zero_iff_left (Smooth.ne l.1 K), add_neg_eq_zero] using k
  refine M.eq_zero ((Int.cast_le (R := ℝ)).1 ?_) fun q _ p => ?_
  --> ⊢ ↑|a| ≤ ↑(2 ^ a_height)
  · grw [Int.cast_abs, ← r, abs_mul, b, ← F.1.2.2.1] <;> [exact_mod_cast l.2; decide]
  --> q : ℕ;  x✝ : Big q;  p : P q  ⊢ ↑a = 0
  obtain ⟨a', r', k⟩ := (h (ZMod q)).2
  --> a' : ℤ;  r' : ↑(D.lcm E) * (f ℝ + -g ℝ) = ↑a';  k : ↑(D.lcm E) * (f (ZMod q) + -g (ZMod q)) = ↑a'
  rw [Int.cast_injective (r.symm.trans r'), ← k, e q p, add_neg_cancel, mul_zero]

theorem charge_ok (e) (he : e < t_ne) : ChargeOk e := by
  obtain ⟨a, b, c, d⟩ := F.2.1 e he
  --> a : t_dim e ≤ 40;  b : t_kap e ≤ 64;  c : ∀ q < t_dim e, 3628800 % t_N e q = 0
  --> d : ∀ i < 3, ∀ r < t_dim e, ∀ s < t_dim e, b_dot e i r s 0 = b_dot e i r s 1 + 3628800 * if r = s then t_N e r else 0
  simp only [← Nat.dvd_iff_mod_eq_zero] at c
  --> c : ∀ q < t_dim e, t_N e q ∣ 3628800
  refine ⟨a, b, c, fun i hi r hr s hs => mul_left_cancel₀ (a := 3628800) (by norm_num) ?_⟩
  --> i : ℕ;  hi : i < 3;  r : ℕ;  hr : r < t_dim e;  s : ℕ;  hs : s < t_dim e
  --> ⊢ 3628800 * ∑ q ∈ range (t_dim e), ↑(gen e i q r) * ↑(gen e i q s) / ↑(t_N e q) = 3628800 * if r = s then ↑(t_N e r) else 0
  have := congrArg (Nat.cast (R := ℝ)) (d i hi r hr s hs)
  --> this : ↑(b_dot e i r s 0) = ↑(b_dot e i r s 1 + 3628800 * if r = s then t_N e r else 0)
  push_cast at this
  --> this : ↑(b_dot e i r s 0) = ↑(b_dot e i r s 1) + 3628800 * if r = s then ↑(t_N e r) else 0
  rw [← sub_eq_of_eq_add' this, b_dot, b_dot, Nat.cast_sum, Nat.cast_sum, ← sum_sub_distrib, mul_sum]
  --> ⊢ ∑ i_1 ∈ range (t_dim e), 3628800 * (↑(gen e i i_1 r) * ↑(gen e i i_1 s) / ↑(t_N e i_1)) = ∑ x ∈ range (t_dim e), (↑(3628800 / t_N e x * ∑ x_1 ∈ range 2, b_mul 1 x_1 (t_gen e i x r) * b_mul 1 ((x_1 + 0) % 2) (t_gen e i x s)) - ↑(3628800 / t_N e x * ∑ x_1 ∈ range 2, b_mul 1 x_1 (t_gen e i x r) * b_mul 1 ((x_1 + 1) % 2) (t_gen e i x s)))
  refine sum_lt fun q hq => ?_
  --> q : ℕ;  hq : q < t_dim e
  --> ⊢ 3628800 * (↑(gen e i q r) * ↑(gen e i q s) / ↑(t_N e q)) = ↑(3628800 / t_N e q * ∑ x ∈ range 2, b_mul 1 x (t_gen e i q r) * b_mul 1 ((x + 0) % 2) (t_gen e i q s)) - ↑(3628800 / t_N e q * ∑ x ∈ range 2, b_mul 1 x (t_gen e i q r) * b_mul 1 ((x + 1) % 2) (t_gen e i q s))
  simp [sum_range_succ, mul_cast, gen, Nat.cast_div_charZero (c q hq)]
  ring

theorem sector_size (ht : ty < t_nt) (hj : j < t_ns ty) : SectorSize ty j ∧ ∀ e T p c x, c < t_size ty → e < t_ne → p < t_d ty j → T < t_n ty j e →
    signed 31 (t_leg (b_row ty j e T p c + x)) = leg ty j e T p c x := by
  obtain ⟨a, b, c, d, g, h⟩ := (F.2.2.1 ty ht).2.2.2.2 j hj
  --> a : t_d ty j ≤ 40;  b : 43545600 ^ 1 % t_d ty j = 0;  c : ∀ p < t_d ty j, 1440 % t_M ty j p = 0
  --> d : ∀ e < t_ne, t_n ty j e ≤ 64;  g : ∀ e < t_ne, ∀ T < t_n ty j e, b_unit % t_g ty j e T = 0
  --> h : ∀ c < t_size ty, ∀ e < t_ne, ∀ p < t_d ty j, b_small (b_at ty j e + c * 10080) (t_n ty j e) (t_d ty j) (t_dim e) p e (131072 * t_M ty j p) = 0 ∧ ∀ T < t_n ty j e, t_at ty j e T p c = b_row ty j e T p c
  simp only [← Nat.dvd_iff_mod_eq_zero] at b c g
  --> b : t_d ty j ∣ 43545600 ^ 1;  c : ∀ p < t_d ty j, t_M ty j p ∣ 1440
  --> g : ∀ e < t_ne, ∀ T < t_n ty j e, t_g ty j e T ∣ b_unit
  refine ⟨⟨a, b, c, d, g, fun c hc e he p hp x hx => (of_ite (h c hc e he p hp).1 x hx).trans' (sum_le_sum fun T hT => ?_)⟩,
    fun e T p c _ hc he hp hT => by rw [leg, (h c hc e he p hp).2 T hT]⟩
  --> c : ℕ;  hc : c < t_size ty;  e : ℕ;  he : e < t_ne;  p : ℕ;  hp : p < t_d ty j;  x : ℕ
  --> hx : x < t_dim e;  T : ℕ;  hT : T ∈ range (t_n ty j e)
  --> ⊢ (leg ty j e T p c x).natAbs ≤ b_mul 2 1 (t_leg (b_at ty j e + c * 10080 + (T * t_d ty j + p) * t_dim e + x))
  rw [leg, (h c hc e he p hp).2 T (mem_range.1 hT), b_row, b_mul, signed]
  --> ⊢ (↑(t_leg … % 2 ^ (31 + 1)) - 2 ^ 31).natAbs ≤ 1 * (t_leg (b_at ty j e + c * 10080 + (T * t_d ty j + p) * t_dim e + x) % 4294967296 - 2147483648) + (2 - 1) * (2147483648 - t_leg (b_at ty j e + c * 10080 + (T * t_d ty j + p) * t_dim e + x) % 4294967296)
  generalize t_leg _ = v
  --> v : ℕ
  --> ⊢ (↑(v % 2 ^ (31 + 1)) - 2 ^ 31).natAbs ≤ 1 * (v % 4294967296 - 2147483648) + (2 - 1) * (2147483648 - v % 4294967296)
  omega

theorem type_size (ht : ty < t_nt) : TypeSize ty := by
  obtain ⟨a, b, m, d, -⟩ := F.2.2.1 ty ht
  --> a : 43545600 ^ 1 % t_size ty = 0;  b : t_ns ty ≤ 40
  --> m : ∀ i < 3, ∀ c < t_size ty, t_move ty i c < t_size ty ∧ ∀ b < c, t_move ty i c ≠ t_move ty i b
  --> d : ∀ c < t_size ty, c = 0 ∨ ∏ i ∈ range 3, (t_move ty i c + 1 - c) = 0
  refine ⟨ht, Nat.dvd_of_mod_eq_zero a, b, fun i hi c hc => (m i hi c hc).1, fun i hi c hc c' hc' _ => ?_, ?_⟩
  --> i : ℕ;  hi : i < 3;  c : ℕ;  hc : c < t_size ty;  c' : ℕ;  hc' : c' < t_size ty
  --> x✝ : t_move ty i c = t_move ty i c'  ⊢ c = c'
  · have := (m i hi c hc).2 c'; have := (m i hi c' hc').2 c; /-> this✝ : c' < c → t_move ty i c ≠ t_move ty i c';  this : c < c' → t_move ty i c' ≠ t_move ty i c -/ omega
  --> ⊢ ∀ c < t_size ty, c = 0 ∨ ∃ i < 3, t_move ty i c < c
  · simpa only [prod_eq_zero_iff, mem_range, Nat.sub_eq_zero_iff_le, Nat.add_one_le_iff] using d

theorem sector_ok (P : Likely Passes_blk) (A : Facts_ma) (ht : ty < t_nt) (hj : j < t_ns ty) : SectorOk ty j := by
  have M := many A (fun q d => b_legs d q = 0) (likely_mono P fun d h r hr => ⟨(of_ite (h.1 r hr)).1, h.1 r hr⟩)
  --> M : Many fun q x => Good q fun d => b_legs d q = 0
  have Y := type_size F ht
  --> Y : TypeSize ty
  have S := (sector_size F ht hj).1
  --> S : SectorSize ty j
  have row (j hj) := (sector_size (j := j) F ht hj).2
  --> row : ∀ j < t_ns ty, ∀ (e T p c x : ℕ), c < t_size ty → e < t_ne → p < t_d ty j → T < t_n ty j e → signed 31 (t_leg (b_row ty j e T p c + x)) = leg ty j e T p c x
  simp only [b_row] at row
  --> row : ∀ j < t_ns ty, ∀ (e T p c x : ℕ), c < t_size ty → e < t_ne → p < t_d ty j → T < t_n ty j e → signed 31 (t_leg (b_at ty j e + c * 10080 + (T * t_d ty j + p) * t_dim e + x)) = leg ty j e T p c x
  refine ⟨S, fun K _ _ c e j' T T' p p' hc he hj' hT hT' hp hp' => ?_, fun {c c' p p'} hc hc' hp hp' => ?_, fun {i c e T p x} hi h hc he hT hp hx => ?_⟩
  --> K : Type;  x✝¹ : Field K;  x✝ : Nice K;  c e j' T T' p p' : ℕ;  hc : c < t_size ty;  he : e < t_ne
  --> hj' : j' < t_ns ty;  hT : T < t_n ty j e;  hT' : T' < t_n ty j' e;  hp : p < t_d ty j
  --> hp' : p' < t_d ty j'
  --> ⊢ ∑ q ∈ range (t_dim e), ↑(leg ty j e T p c q) * ↑(leg ty j' e T' p' c q) / ↑(t_N e q) = if j = j' ∧ T = T' ∧ p = p' then ↑(t_g ty j e T) * ↑(t_M ty j p) else 0
  · have N := (charge_ok F e he).N
    --> N : ∀ q < t_dim e, Smooth 1 (t_N e q)
    revert K
    --> ⊢ ∀ (K : Type) (x : Field K), Nice K → …
    eapply lift_eq F M
    --> ⊢ ∀ (q : ℕ) [inst : Big q], (Good q fun d => b_legs d q = 0) → ∑ q_1 ∈ range (t_dim e), ↑(leg ty j e T p c q_1) * ↑(leg ty j' e T' p' c q_1) / ↑(t_N e q_1) = …
    · intro q _ G
      --> q : ℕ;  G : Good q fun d => b_legs d q = 0
      have := G.eq (fun R => ∑ x ∈ range (t_dim e), (∑ j ∈ range (t_ns ty), ∑ T ∈ range (t_n ty j e), ∑ p ∈ range (t_d ty j),
          R p (64 * j + T) * leg ty j e T p c x) * (b_unit / t_N e x : ℕ) * leg ty j e T p c x) (fun R => R p (64 * j + T) * (t_g ty j e T * t_M ty j p) * b_unit)
        (fun d h => by
          --> d : Chance.Draw;  h : b_legs d q = 0
          --> ⊢ ∑ x ∈ range (t_dim e), (∑ j ∈ range (t_ns ty), ∑ T ∈ range (t_n ty j e), ∑ p ∈ range (t_d ty j), vars d q p (64 * j + T) * ↑(leg ty j e T p c x)) * ↑(b_unit / t_N e x) * ↑(leg ty j e T p c x) = vars d q p (64 * j + T) * (↑(t_g ty j e T) * ↑(t_M ty j p)) * ↑b_unit
          simpa +contextual [b_div, b_row, mul_mod, a_R_cast, row, hc, he, hp, hT, hj] using
            congrArg (Nat.cast (R := ZMod q)) (of_ite ((of_ite h).2.1 ty ht c hc e he) j hj T hT p hp))
        fun k i => if i / 64 = j' ∧ i % 64 = T' ∧ k = p' then 1 else 0
      --> this : ∑ x ∈ range (t_dim e), (∑ j ∈ range (t_ns ty), ∑ T ∈ range (t_n ty j e), ∑ p ∈ range (t_d ty j), (fun k i => if i / 64 = j' ∧ i % 64 = T' ∧ k = p' then 1 else 0) p (64 * j + T) * ↑(leg ty j e T p c x)) * ↑(b_unit / t_N e x) * ↑(leg ty j e T p c x) = (fun k i => if i / 64 = j' ∧ i % 64 = T' ∧ k = p' then 1 else 0) p (64 * j + T) * (↑(t_g ty j e T) * ↑(t_M ty j p)) * ↑b_unit
      have D (j T) (hj : j < t_ns ty) (hT : T < t_n ty j e) : (64 * j + T) / 64 = j ∧ T % 64 = T := by have := (sector_size (j := j) F ht hj).1.n e he; /-> this : t_n ty j e ≤ 64 -/ omega
      refine mul_right_cancel₀ (unit_ne _) (.trans ?_ (this.trans (by simp [D j T hj hT])))
      --> ⊢ (∑ q_1 ∈ range (t_dim e), …) * ↑b_unit = ∑ x ∈ range (t_dim e), (∑ j ∈ range (t_ns ty), ∑ T ∈ range (t_n ty j e), ∑ p ∈ range (t_d ty j), (fun k i => if i / 64 = j' ∧ i % 64 = T' ∧ k = p' then 1 else 0) p (64 * j + T) * ↑(leg ty j e T p c x)) * ↑(b_unit / t_N e x) * ↑(leg ty j e T p c x)
      refine (sum_mul ..).trans (sum_lt fun x hx => ?_)
      --> x : ℕ;  hx : x < t_dim e
      --> ⊢ ↑(leg ty j e T p c x) * ↑(leg ty j' e T' p' c x) / ↑(t_N e x) * ↑b_unit = …
      dsimp only
      --> ⊢ … = (∑ j ∈ range (t_ns ty), ∑ T ∈ range (t_n ty j e), ∑ p ∈ range (t_d ty j), (if (64 * j + T) / 64 = j' ∧ (64 * j + T) % 64 = T' ∧ p = p' then 1 else 0) * ↑(leg ty j e T p c x)) * ↑(b_unit / t_N e x) * ↑(leg ty j e T p c x)
      rw [sum_lt fun j hj => sum_lt fun T hT => by rw [(D j T hj hT).1, Nat.mul_add_mod, (D j T hj hT).2], (N x hx).unit _]
      --> ⊢ … = (∑ i ∈ range (t_ns ty), ∑ i_1 ∈ range (t_n ty i e), ∑ p ∈ range (t_d ty i), (if i = j' ∧ i_1 = T' ∧ p = p' then 1 else 0) * ↑(leg ty i e i_1 p c x)) * (↑b_unit / ↑(t_N e x)) * ↑(leg ty j e T p c x)
      simp [ite_and, hj', hT', hp']
      --> ⊢ … = ↑(leg ty j' e T' p' c x) * (↑b_unit / ↑(t_N e x)) * ↑(leg ty j e T p c x)
      ring
    --> ⊢ ∀ (K : Type) [inst : Field K] [Nice K], Ht ?m.104 ?m.106 (∑ q ∈ range (t_dim e), …) (∑ q ∈ range (t_dim e), ↑(leg ty j e T p c q) * ↑(leg ty j' e T' p' c q) / ↑(t_N e q)) ∧ Ht ?m.105 ?m.107 (if j = j' ∧ T = T' ∧ p = p' then ↑(t_g ty j e T) * ↑(t_M ty j p) else 0) (if j = j' ∧ T = T' ∧ p = p' then ↑(t_g ty j e T) * ↑(t_M ty j p) else 0)
    · exact fun _ _ _ => ⟨.range (charge_ok F e he).dim fun x hx => .div' (N x hx) (.mul (.signed ..) (.signed ..)),
        .ite fun _ => .mul (.dvd (S.g e he T hT)) (.dvd (S.M p hp))⟩
    --> ⊢ (1 * 1 * 43545600 ^ 1).lcm (1 * 1) ∣ 43545600 ^ 7 ∧ (1 * 1 * 43545600 ^ 1).lcm (1 * 1) * (40 * (2 ^ 31 * 2 ^ 31) + 43545600 ^ 2 * 43545600 ^ 1) ≤ 2 ^ 2400
    · decide +kernel
  --> c c' p p' : ℕ;  hc : c < t_size ty;  hc' : c' < t_size ty;  hp : p < t_d ty j;  hp' : p' < t_d ty j
  --> ⊢ ∑ e ∈ range t_ne, ∑ T ∈ range (t_n ty j e), ∑ q ∈ range (t_dim e), ↑(t_kap e) / ↑(t_g ty j e T) / ↑(t_N e q) * (↑(leg ty j e T p c q) * ↑(leg ty j e T p' c' q)) = if c = c' ∧ p = p' then ↑(t_size ty) * ↑(t_d ty j) * ↑(t_M ty j p) else 0
  · refine lift_eq F M (f := fun K _ => ∑ e ∈ range t_ne, ∑ T ∈ range (t_n ty j e), ∑ q ∈ range (t_dim e),
      t_kap e / t_g ty j e T / t_N e q * (leg ty j e T p c q * leg ty j e T p' c' q)) (g := fun K _ => if c = c' ∧ p = p' then t_size ty * t_d ty j * t_M ty j p else 0)
      (fun q _ G => ?_) (fun _ _ _ => ⟨.range F.1.1 fun e he => have C := charge_ok F e he; .range (S.n e he) fun T hT => .range C.dim fun x hx =>
        .mul (.div' (C.N x hx) (.div' (S.g e he T hT) (.nat C.kap))) (.mul (.signed ..) (.signed ..)),
        .ite fun _ => .mul (.mul (.dvd Y.size) (.dvd S.d)) (.dvd (S.M p hp))⟩) (by decide +kernel) ℝ
    --> q : ℕ;  x✝ : Big q;  G : Good q fun d => b_legs d q = 0
    --> ⊢ ∑ e ∈ range t_ne, ∑ T ∈ range (t_n ty j e), ∑ q_1 ∈ range (t_dim e), ↑(t_kap e) / ↑(t_g ty j e T) / ↑(t_N e q_1) * (↑(leg ty j e T p c q_1) * ↑(leg ty j e T p' c' q_1)) = …
    have := G.eq (fun R => ∑ e ∈ range t_ne, ∑ T ∈ range (t_n ty j e), ∑ x ∈ range (t_dim e), (∑ p ∈ range (t_d ty j), ∑ c ∈ range (t_size ty),
        R p c * leg ty j e T p c x) * (b_unit / t_g ty j e T : ℕ) * t_kap e * (b_unit / t_N e x : ℕ) * leg ty j e T p c x)
      (fun R => R p c * (t_size ty * t_d ty j * t_M ty j p) * b_unit * b_unit)
      (fun d h => by
        --> d : Chance.Draw;  h : b_legs d q = 0
        --> ⊢ ∑ e ∈ range t_ne, ∑ T ∈ range (t_n ty j e), ∑ x ∈ range (t_dim e), (∑ p ∈ range (t_d ty j), ∑ c ∈ range (t_size ty), vars d q p c * ↑(leg ty j e T p c x)) * ↑(b_unit / t_g ty j e T) * ↑(t_kap e) * ↑(b_unit / t_N e x) * ↑(leg ty j e T p c x) = vars d q p c * (↑(t_size ty) * ↑(t_d ty j) * ↑(t_M ty j p)) * ↑b_unit * ↑b_unit
        simpa +contextual [b_div, b_row, mul_mod, a_R_cast, row, hc, hp, hj] using congrArg (Nat.cast (R := ZMod q)) (of_ite ((of_ite h).2.2.1 ty ht j hj) c hc p hp))
      fun k i => if i = c' ∧ k = p' then 1 else 0
    --> this : ∑ e ∈ range t_ne, ∑ T ∈ range (t_n ty j e), ∑ x ∈ range (t_dim e), (∑ p ∈ range (t_d ty j), ∑ c ∈ range (t_size ty), (fun k i => if i = c' ∧ k = p' then 1 else 0) p c * ↑(leg ty j e T p c x)) * ↑(b_unit / t_g ty j e T) * ↑(t_kap e) * ↑(b_unit / t_N e x) * ↑(leg ty j e T p c x) = (fun k i => if i = c' ∧ k = p' then 1 else 0) p c * (↑(t_size ty) * ↑(t_d ty j) * ↑(t_M ty j p)) * ↑b_unit * ↑b_unit
    refine mul_right_cancel₀ (unit_ne _) (mul_right_cancel₀ (unit_ne _) (.trans ?_ (this.trans (by simp))))
    --> ⊢ (∑ e ∈ range t_ne, …) * ↑b_unit * ↑b_unit = ∑ e ∈ range t_ne, ∑ T ∈ range (t_n ty j e), ∑ x ∈ range (t_dim e), (∑ p ∈ range (t_d ty j), ∑ c ∈ range (t_size ty), (fun k i => if i = c' ∧ k = p' then 1 else 0) p c * ↑(leg ty j e T p c x)) * ↑(b_unit / t_g ty j e T) * ↑(t_kap e) * ↑(b_unit / t_N e x) * ↑(leg ty j e T p c x)
    simp only [ite_and, ite_mul, zero_mul, sum_ite_eq', mem_range, hc', hp', if_true, sum_mul]
    --> ⊢ ∑ i ∈ range t_ne, ∑ i_1 ∈ range (t_n ty j i), ∑ i_2 ∈ range (t_dim i), ↑(t_kap i) / ↑(t_g ty j i i_1) / ↑(t_N i i_2) * (↑(leg ty j i i_1 p c i_2) * ↑(leg ty j i i_1 p' c' i_2)) * ↑b_unit * ↑b_unit = ∑ i ∈ range t_ne, ∑ i_1 ∈ range (t_n ty j i), ∑ i_2 ∈ range (t_dim i), 1 * ↑(leg ty j i i_1 p' c' i_2) * ↑(b_unit / t_g ty j i i_1) * ↑(t_kap i) * ↑(b_unit / t_N i i_2) * ↑(leg ty j i i_1 p c i_2)
    refine sum_lt fun e he => sum_lt fun T hT => sum_lt fun x hx => ?_
    --> e : ℕ;  he : e < t_ne;  T : ℕ;  hT : T < t_n ty j e;  x : ℕ;  hx : x < t_dim e
    --> ⊢ ↑(t_kap e) / ↑(t_g ty j e T) / ↑(t_N e x) * (↑(leg ty j e T p c x) * ↑(leg ty j e T p' c' x)) * ↑b_unit * ↑b_unit = 1 * ↑(leg ty j e T p' c' x) * ↑(b_unit / t_g ty j e T) * ↑(t_kap e) * ↑(b_unit / t_N e x) * ↑(leg ty j e T p c x)
    rw [((charge_ok F e he).N x hx).unit _, (S.g e he T hT).unit _]
    --> ⊢ … = 1 * ↑(leg ty j e T p' c' x) * (↑b_unit / ↑(t_g ty j e T)) * ↑(t_kap e) * (↑b_unit / ↑(t_N e x)) * ↑(leg ty j e T p c x)
    ring
  --> i c e T p x : ℕ;  hi : i < 3;  h : i = 1 ∨ j = 0;  hc : c < t_size ty;  he : e < t_ne
  --> hT : T < t_n ty j e;  hp : p < t_d ty j;  hx : x < t_dim e
  --> ⊢ ↑(leg ty j e T p (t_move ty i c) x) = ∑ r ∈ range (t_dim e), ↑(gen e i x r) * ↑(leg ty j e T p c r) / ↑(t_N e r)
  have C := charge_ok F e he
  --> C : ChargeOk e
  refine lift_eq F M (f := fun K _ => leg ty j e T p (t_move ty i c) x) (g := fun K _ => ∑ r ∈ range (t_dim e), gen e i x r * leg ty j e T p c r / t_N e r)
    (fun q _ G => ?_) (fun _ _ _ => ⟨.signed .., .range C.dim fun x hx => .div' (C.N x hx) (.mul (.signed ..) (.signed ..))⟩) (by decide +kernel) ℝ
  --> q : ℕ;  x✝ : Big q;  G : Good q fun d => b_legs d q = 0
  have := G.eq (fun R => (∑ x ∈ range (t_dim e), R 0 x * leg ty j e T p (t_move ty i c) x) * b_unit)
    (fun R => ∑ r ∈ range (t_dim e), (∑ x ∈ range (t_dim e), R 0 x * gen e i x r) * (b_unit / t_N e r : ℕ) * leg ty j e T p c r)
    (fun d E => by
      --> d : Chance.Draw;  E : b_legs d q = 0
      --> ⊢ (∑ x ∈ range (t_dim e), vars d q 0 x * ↑(leg ty j e T p (t_move ty i c) x)) * ↑b_unit = ∑ r ∈ range (t_dim e), (∑ x ∈ range (t_dim e), vars d q 0 x * ↑(gen e i x r)) * ↑(b_unit / t_N e r) * ↑(leg ty j e T p c r)
      simpa [b_div, b_row, mul_mod, a_R_cast, row, gen, Y.move_lt, hi, hc, he, hp, hT, hj] using
        congrArg (Nat.cast (R := ZMod q)) (of_ite (of_ite ((of_ite E).2.2.2 e he ty ht i hi) j (by split <;> omega) c hc T hT p hp)))
    fun _ i => if i = x then 1 else 0
  --> this : (∑ x_1 ∈ range (t_dim e), (fun x_2 i => if i = x then 1 else 0) 0 x_1 * ↑(leg ty j e T p (t_move ty i c) x_1)) * ↑b_unit = ∑ r ∈ range (t_dim e), (∑ x_1 ∈ range (t_dim e), (fun x_2 i => if i = x then 1 else 0) 0 x_1 * ↑(gen e i x_1 r)) * ↑(b_unit / t_N e r) * ↑(leg ty j e T p c r)
  simp only [boole_mul, sum_ite_eq', mem_range, hx, if_true] at this
  --> this : ↑(leg ty j e T p (t_move ty i c) x) * ↑b_unit = ∑ i_1 ∈ range (t_dim e), ↑(gen e i x i_1) * ↑(b_unit / t_N e i_1) * ↑(leg ty j e T p c i_1)
  rw [← mul_left_inj' (unit_ne _), this, sum_mul]
  --> ⊢ ∑ i_1 ∈ range (t_dim e), ↑(gen e i x i_1) * ↑(b_unit / t_N e i_1) * ↑(leg ty j e T p c i_1) = ∑ i_1 ∈ range (t_dim e), ↑(gen e i x i_1) * ↑(leg ty j e T p c i_1) / ↑(t_N e i_1) * ↑b_unit
  exact sum_lt fun x hx => by rw [(C.N x hx).unit _]; /-> hx✝ : x✝¹ < t_dim e;  this : ↑(leg ty j e T p (t_move ty i c) x✝¹) * ↑b_unit = ∑ i_1 ∈ range (t_dim e), ↑(gen e i x✝¹ i_1) * ↑(b_unit / t_N e i_1) * ↑(leg ty j e T p c i_1)  ⊢ ↑(gen e i x✝¹ x) * (↑b_unit / ↑(t_N e x)) * ↑(leg ty j e T p c x) = ↑(gen e i x✝¹ x) * ↑(leg ty j e T p c x) / ↑(t_N e x) * ↑b_unit -/ ring

theorem ok (P : Likely Passes_blk) (A : Facts_ma) (L : Facts_link) : Ok := by
  have O {t} (ht : t < d_sides) (o) (ho : o < d_no t) : OrbitOk t o := by
    obtain ⟨y, a, b, c, d, e, B⟩ := of_ite ((F.2.2.2.1 t ht).2.2.2.2.2.2.2.2.2.2.2 o ho)
    --> y : d_ty t o < t_nt;  a : ∀ w < 3, d_wt t w o ≤ 2 ^ 12
    --> b : ∑ j ∈ range (t_ns (d_ty t o)), d_chi t o j * t_d (d_ty t o) j ≤ 2 ^ 11
    --> c : ∀ e < t_ne, f_pos t e (o + 1) 0 = f_pos t e o (t_ns (d_ty t o))
    --> d : ∀ e < t_ne, d_m t 1 e = 0 ∨ ∑ j ∈ range (t_ns (d_ty t o)), t_n (d_ty t o) j e * t_d (d_ty t o) j = t_dim e
    --> e : ∀ c < t_size (d_ty t o), d_col t o c < p_size t ∧ d_orb t (d_col t o c) = o ∧ d_pt t (d_col t o c) = c ∧ ∀ i < 3, d_col t o (t_move (d_ty t o) i c) = p_act t i (d_col t o c)
    refine ⟨⟨type_size F y, fun _ => sector_ok F P A y⟩, a, b, c, d, e, fun j hj => ?_⟩
    --> j : ℕ;  hj : j < t_ns (d_ty t o)  ⊢ BlockOk t o j
    obtain ⟨a, b, c, d, B⟩ := B j hj
    --> a : d_chi t o j ≤ 1024
    --> b : ∀ e < t_ne, f_pos t e o (j + 1) = f_pos t e o j + d_chi t o j * t_n (d_ty t o) j e
    --> c : ∀ e < t_ne, f_col t 1 (d_ty t o) j (e + 1) = f_col t 1 (d_ty t o) j e + t_n (d_ty t o) j e * d_m t 1 e
    --> d : f_col t 1 (d_ty t o) j t_ne ≤ 2 ^ 22
    --> B : ∀ e < t_ne, ∀ T < t_n (d_ty t o) j e, ∀ w < 2, 5073430118400 % f_om t w o j e T = 0 ∧ d_wt t w o ^ 2 * 2 ^ f_W t ≤ f_om t w o j e T ^ 2 * (t_size (d_ty t o) * t_d (d_ty t o) j * t_g (d_ty t o) j e T)
    exact ⟨sector_ok F P A y hj, a, b, c, d, fun e he T hT w hw => (B e he T hT w hw).imp_left fun h => (Nat.dvd_of_mod_eq_zero h).trans (by decide)⟩
  have act (t) (ht : t < d_sides) (i) (hi : i < 3) (s) (hs : s < p_size t) : p_act t i s < p_size t := by
    obtain ⟨r, ⟨⟩⟩ := (num_bijective (O ht) (F.2.2.2.1 t ht).1).2 ⟨s, hs⟩
    --> r : Col t;  hs : r.num < p_size t  ⊢ p_act t i r.num < p_size t
    have O := O ht _ r.1.2
    --> O : OrbitOk t ↑r.fst
    exact (O.col _ (O.move_lt i hi _ r.2.2)).1.trans_eq' ((O.col _ r.2.2).2.2.2 i hi)
  refine ⟨F.1.1, F.1.2.1, F.1.2.2, charge_ok F, fun t ht => ?_⟩
  --> t : ℕ;  ht : t < d_sides  ⊢ SideOk t
  obtain ⟨a, b, c, d, e, f, g, h, i, j, k, -⟩ := F.2.2.2.1 t ht
  --> a : ∑ o ∈ range (d_no t), t_size (d_ty t o) = p_size t;  b : p_size t ≤ 2 ^ 18;  c : d_no t ≤ 2 ^ 12
  --> d : 0 < f_nx t ∧ f_nx t ≤ a_nmax;  e : 0 < f_nz t ∧ f_nz t ≤ a_nmax
  --> f : ∀ e < t_ne, (0 < f_n t e ∧ f_n t e ≤ a_nmax) ∧ f_pos t e (d_no t) 0 ≤ 2 ^ 22
  --> g : ∀ x < 2, ∀ e < t_ne, d_m t x e ≤ 1024
  --> h : ∀ x < 2, ∑ e ∈ range t_ne, d_m t x e * t_dim e ≤ 2 ^ 14
  --> i : ∀ e < t_ne, d_m (d_other t) 0 e = d_m t 0 e
  --> j : ∀ e < t_ne, ∀ a < d_m t 0 e, d_J (d_other t) 0 e a = d_J t 0 e a
  --> k : ∀ i < 10, b_scal t i ≤ 2 ^ if i = 5 then 24 else if 7 < i then 64 else if i = 4 then 96 else 320
  unfold b_scal at k
  --> k : ∀ i < 10, ↑(d_man t i) * 2 ^ d_exp t i ≤ …
  exact ⟨(L.2.1 t ht).1, (L.2.1 t ht).2.1, a, b, c, d, e, f, g, h, i, j, fun i hi => by rw [scal]; /-> i : ℕ;  hi : i < 10  ⊢ d_man t i * 2 ^ d_exp t i ≤ 2 ^ if i = 5 then 24 else if 7 < i then 64 else if i = 4 then 96 else 320 -/ exact_mod_cast k i hi,
    bond_ok L (.K L ht) act, bond_ok L (.V ht) act, O ht⟩

end Blk
end

section -- Ctm.Hs
/-! Hilbert–Schmidt and block-matrix lemmas.  Owner: helper2. -/

namespace Ctm.Alg

open Matrix

variable {l m n S X U S' X' U' : Type} [Fintype l] [Fintype m] [Fintype n]
  [Fintype S] [Fintype X] [Fintype U] [Fintype S'] [Fintype X'] [Fintype U']

theorem hs_eq (A B : Matrix m n ℝ) : hs A B = trace (A * Bᵀ) := rfl

theorem hs_comm (A B : Matrix m n ℝ) : hs A B = hs B A := by simp only [hs, mul_comm]

theorem hs_tr (A B : Matrix m n ℝ) : hs Aᵀ Bᵀ = hs A B := Finset.sum_comm

theorem hsq_tr (A : Matrix m n ℝ) : hsq Aᵀ = hsq A := hs_tr A A

theorem hs_right (A : Matrix l m ℝ) (B : Matrix m n ℝ) (C : Matrix l n ℝ) :
    hs (A * B) C = hs A (C * Bᵀ) := by
  rw [hs_eq, hs_eq, transpose_mul, transpose_transpose, Matrix.mul_assoc]

theorem hs_left (A : Matrix l m ℝ) (B : Matrix m n ℝ) (C : Matrix l n ℝ) :
    hs (A * B) C = hs B (Aᵀ * C) := by
  rw [← hs_tr, transpose_mul, hs_right, ← transpose_mul, hs_tr]

theorem hsq_mul (A : Matrix l m ℝ) (B : Matrix m n ℝ) : hsq (A * B) = hs (Aᵀ * A) (B * Bᵀ) := by
  rw [hsq, hs_right, hs_left, transpose_transpose, Matrix.mul_assoc]

theorem hsq_gram (A : Matrix m n ℝ) : hsq (A * Aᵀ) = hsq (Aᵀ * A) := hsq_mul A Aᵀ

theorem hsq_conj (g : Matrix m n ℝ) (A : Matrix n n ℝ) :
    hsq (g * A * gᵀ) = hs (A * (gᵀ * g)) (gᵀ * g * A) := by
  rw [hsq, hs_right, hs_left, hs_comm _ (gᵀ * g * A), hs_left]
  --> ⊢ hs A (gᵀ * (g * A * gᵀ * gᵀᵀ)) = hs A ((gᵀ * g)ᵀ * (A * (gᵀ * g)))
  simp only [transpose_mul, transpose_transpose, Matrix.mul_assoc]

theorem hsq_eq (A : Matrix m n ℝ) : hsq A = ∑ i, ∑ j, A i j ^ 2 := by simp only [hsq, hs, sq]

theorem hsq_nonneg (A : Matrix m n ℝ) : 0 ≤ hsq A := by rw [hsq_eq]; /-> ⊢ 0 ≤ ∑ i, ∑ j, A i j ^ 2 -/ positivity

theorem hs_le (A B : Matrix m n ℝ) : hs A B ≤ √(hsq A) * √(hsq B) := by
  simpa only [hs, hsq_eq, Fintype.sum_prod_type] using
    Real.sum_mul_le_sqrt_mul_sqrt .univ (fun i : m × n => A i.1 i.2) fun i => B i.1 i.2

theorem hsq_gram_le (A : Matrix m n ℝ) : √(hsq (Aᵀ * A)) ≤ hsq A := by
  rw [Real.sqrt_le_left (hsq_nonneg _), ← hsq_gram, sq, hsq_eq, hsq_eq, Finset.sum_mul_sum]
  --> ⊢ ∑ i, ∑ j, (A * Aᵀ) i j ^ 2 ≤ ∑ i, ∑ j, (∑ j, A i j ^ 2) * ∑ j_1, A j j_1 ^ 2
  exact Finset.sum_le_sum fun i _ => Finset.sum_le_sum fun j _ =>
    Finset.sum_mul_sq_le_sq_mul_sq .univ (A i) (A j)

/-- The squared norm of a family of matrices. -/
def nsq (F : S → Matrix m n ℝ) : ℝ := ∑ x, hsq (F x)

theorem nsq_nonneg (F : S → Matrix m n ℝ) : 0 ≤ nsq F := Finset.sum_nonneg fun _ _ => hsq_nonneg _

theorem sum_hs_le (F G : S → Matrix m n ℝ) : ∑ x, hs (F x) (G x) ≤ √(nsq F) * √(nsq G) :=
  (Finset.sum_le_sum fun _ _ => hs_le _ _).trans
    (Real.sum_sqrt_mul_sqrt_le _ (fun _ => hsq_nonneg _) fun _ => hsq_nonneg _)

theorem nsq_add {F G : S → Matrix m n ℝ} {a b : ℝ} (ha : √(nsq F) ≤ a) (hb : √(nsq G) ≤ b) :
    √(nsq fun x => F x + G x) ≤ a + b := by
  refine le_trans ?_ (add_le_add ha hb)
  --> ⊢ √(nsq fun x => F x + G x) ≤ √(nsq F) + √(nsq G)
  rw [Real.sqrt_le_left (by positivity), add_sq, Real.sq_sqrt (nsq_nonneg _),
    Real.sq_sqrt (nsq_nonneg _)]
  --> ⊢ (nsq fun x => F x + G x) ≤ nsq F + 2 * √(nsq F) * √(nsq G) + nsq G
  have : (nsq fun x => F x + G x) = nsq F + 2 * ∑ x, hs (F x) (G x) + nsq G := by
    simp only [nsq, hsq_eq, hs, Matrix.add_apply, add_sq, Finset.sum_add_distrib, Finset.mul_sum,
      mul_assoc]
  linarith [sum_hs_le F G]

def vec (F : S → Matrix m n ℝ) : S × m × n → ℝ := fun i => F i.1 i.2.1 i.2.2

theorem vec_dot (F G : S → Matrix m n ℝ) : vec F ⬝ᵥ vec G = ∑ x, hs (F x) (G x) := by
  simp only [dotProduct, Fintype.sum_prod_type, hs, vec]

theorem mulVec_vec (V : Matrix S S ℝ) (G : S → S → Matrix X X ℝ) (F : S → Matrix X X ℝ) :
    Strip.E0 V G *ᵥ vec F = vec fun x => ∑ y, V x y • (G x y * (F y * (G x y)ᵀ)) := by
  ext i
  --> i : S × X × X  ⊢ (Strip.E0 V G *ᵥ vec F) i = vec (fun x => ∑ y, V x y • (G x y * (F y * (G x y)ᵀ))) i
  simp only [mulVec, dotProduct, Fintype.sum_prod_type, vec, Strip.E0, of_apply, Matrix.sum_apply,
    Matrix.smul_apply, Matrix.mul_apply, smul_eq_mul, Finset.mul_sum, transpose_apply]
  --> ⊢ ∑ x, ∑ x_1, ∑ x_2, V i.1 x * (G i.1 x i.2.1 x_1 * G i.1 x i.2.2 x_2) * F x x_1 x_2 = ∑ x, ∑ x_1, ∑ i_1, V i.1 x * (G i.1 x i.2.1 x_1 * (F x x_1 i_1 * G i.1 x i.2.2 i_1))
  refine Finset.sum_congr rfl fun _ _ => Finset.sum_congr rfl fun _ _ =>
    Finset.sum_congr rfl fun _ _ => by ring

def st (L : S → Matrix X U ℝ) : Matrix (S × X) U ℝ := of fun i u => L i.1 i.2 u

def cl (A : Matrix m (S × X) ℝ) (x : S) : Matrix m X ℝ := of fun i b => A i (x, b)

theorem cl_ext {A B : Matrix m (S × X) ℝ} (h : ∀ x, cl A x = cl B x) : A = B :=
  Matrix.ext fun i j => congrFun₂ (h j.1) i j.2

theorem cl_mul (A : Matrix l m ℝ) (B : Matrix m (S × X) ℝ) (x : S) : cl (A * B) x = A * cl B x := rfl

theorem hs_cl (A B : Matrix m (S × X) ℝ) : hs A B = ∑ x, hs (cl A x) (cl B x) := by
  simp only [hs, Fintype.sum_prod_type]
  --> ⊢ ∑ x, ∑ x_1, ∑ y, A x (x_1, y) * B x (x_1, y) = ∑ x, ∑ i, ∑ j, cl A x i j * cl B x i j
  exact Finset.sum_comm

theorem st_mul (L : S → Matrix X U ℝ) (A : Matrix U n ℝ) : st L * A = st fun s => L s * A := rfl

theorem st_gram (L : S → Matrix X U ℝ) (L' : S → Matrix X U' ℝ) :
    (st L)ᵀ * st L' = ∑ s, (L s)ᵀ * L' s := by
  ext i j
  --> i : U;  j : U'  ⊢ ((st L)ᵀ * st L') i j = (∑ s, (L s)ᵀ * L' s) i j
  rw [Matrix.sum_apply, Matrix.mul_apply, Fintype.sum_prod_type]
  --> ⊢ ∑ x, ∑ y, (st L)ᵀ i (x, y) * st L' (x, y) j = ∑ c, ((L c)ᵀ * L' c) i j
  rfl

variable [DecidableEq S] [DecidableEq X] [DecidableEq S'] [DecidableEq X']

theorem bd_st (C : S → Matrix X' X ℝ) (L : S → Matrix X U ℝ) : bd C * st L = st fun s => C s * L s := by
  ext i j
  --> i : S × X';  j : U  ⊢ (bd C * st L) i j = st (fun s => C s * L s) i j
  rw [Matrix.mul_apply, Fintype.sum_prod_type, Finset.sum_eq_single i.1]
  --> ⊢ ∑ y, bd C i (i.1, y) * st L (i.1, y) j = st (fun s => C s * L s) i j
  · simp [bd, blk, st, Matrix.mul_apply]
  --> ⊢ ∀ b ∈ Finset.univ, b ≠ i.1 → ∑ y, bd C i (b, y) * st L (b, y) j = 0
  · intro b _ hb
    --> b : S;  a✝ : b ∈ Finset.univ;  hb : b ≠ i.1
    simp [bd, blk, hb.symm]
  --> ⊢ i.1 ∉ Finset.univ → ∑ y, bd C i (i.1, y) * st L (i.1, y) j = 0
  · simp

theorem bd_tr (C : S → Matrix X' X ℝ) : (bd C)ᵀ = bd fun s => (C s)ᵀ := by
  ext ⟨s, i⟩ ⟨t, j⟩
  --> s : S;  i : X;  t : S;  j : X'  ⊢ (bd C)ᵀ (s, i) (t, j) = bd (fun s => (C s)ᵀ) (s, i) (t, j)
  by_cases h : s = t
  --> h : s = t
  · simp [bd, blk, h]
  --> h : ¬s = t
  · simp [bd, blk, h, Ne.symm h]

theorem cl_bd (A : Matrix m (S × X) ℝ) (C : S → Matrix X X ℝ) (x : S) :
    cl (A * bd C) x = cl A x * C x := by
  have : (A * bd C)ᵀ = st fun s => (cl A s * C s)ᵀ := by
    simp only [transpose_mul, bd_tr]
    --> ⊢ (bd fun s => (C s)ᵀ) * Aᵀ = st fun s => (C s)ᵀ * (cl A s)ᵀ
    exact bd_st _ fun s => (cl A s)ᵀ
  ext i j
  --> i : m;  j : X  ⊢ cl (A * bd C) x i j = (cl A x * C x) i j
  exact congrFun₂ this (x, j) i

theorem cl_edge (K : Matrix S' S ℝ) (L' : S' → Matrix X' U' ℝ) (J : Matrix U' U ℝ)
    (L : S → Matrix X U ℝ) (x : S) :
    cl (edge K L' J L) x = st (fun t => K t x • L' t) * (J * (L x)ᵀ) := by
  rw [st_mul]
  --> ⊢ cl (edge K L' J L) x = st fun s => K s x • L' s * (J * (L x)ᵀ)
  simp only [Matrix.smul_mul, ← Matrix.mul_assoc]
  --> ⊢ cl (edge K L' J L) x = st fun s => K s x • (L' s * J * (L x)ᵀ)
  rfl

theorem bd_edge (C : S' → Matrix X' X' ℝ) (K : Matrix S' S ℝ) (L' : S' → Matrix X' U' ℝ)
    (J : Matrix U' U ℝ) (L : S → Matrix X U ℝ) :
    bd C * edge K L' J L = edge K (fun s => C s * L' s) J L :=
  cl_ext fun x => by
    --> ⊢ cl (bd C * edge K L' J L) x = cl (edge K (fun s => C s * L' s) J L) x
    rw [cl_mul, cl_edge, cl_edge, ← Matrix.mul_assoc, bd_st]
    --> ⊢ (st fun s => C s * K s x • L' s) * (J * (L x)ᵀ) = (st fun t => K t x • (C t * L' t)) * (J * (L x)ᵀ)
    simp only [Matrix.mul_smul]

theorem edge_tr (K : Matrix S' S ℝ) (L' : S' → Matrix X' U' ℝ) (J : Matrix U' U ℝ)
    (L : S → Matrix X U ℝ) : (edge K L' J L)ᵀ = edge Kᵀ L Jᵀ L' := by
  ext i j
  --> i : S × X;  j : S' × X'  ⊢ (edge K L' J L)ᵀ i j = edge Kᵀ L Jᵀ L' i j
  have : L i.1 * Jᵀ * (L' j.1)ᵀ = (L' j.1 * J * (L i.1)ᵀ)ᵀ := by
    simp only [transpose_mul, transpose_transpose, Matrix.mul_assoc]
  simp only [edge, blk, of_apply, this]
  --> ⊢ (of fun i j => (K i.1 j.1 • (L' i.1 * J * (L j.1)ᵀ)) i.2 j.2)ᵀ i j = (Kᵀ i.1 j.1 • (L' j.1 * J * (L i.1)ᵀ)ᵀ) i.2 j.2
  rfl

theorem edge_bd (C : S → Matrix X X ℝ) (K : Matrix S' S ℝ) (L' : S' → Matrix X' U' ℝ)
    (J : Matrix U' U ℝ) (L : S → Matrix X U ℝ) :
    edge K L' J L * (bd C)ᵀ = edge K L' J fun s => C s * L s := by
  rw [← transpose_inj, transpose_mul, transpose_transpose, edge_tr, edge_tr, bd_edge]

theorem edge_apply (K : Matrix S' S ℝ) (L' : S' → Matrix X' U' ℝ) (J : Matrix U' U ℝ)
    (L : S → Matrix X U ℝ) (i j) : edge K L' J L i j = K i.1 j.1 * edge ones L' J L i j := by
  simp [edge, blk, ones]

theorem wt_st (w : S → ℝ) (L : S → Matrix X U ℝ) : wt X w * st L = st fun s => w s • L s := by
  ext i j
  --> i : S × X;  j : U  ⊢ (wt X w * st L) i j = st (fun s => w s • L s) i j
  rw [wt, diagonal_mul]
  --> ⊢ w i.1 * st L i j = st (fun s => w s • L s) i j
  rfl

theorem wt_tr (w : S → ℝ) : (wt X w)ᵀ = wt X w := diagonal_transpose _

/-- The square root of a weight. -/
noncomputable def rt (X : Type) [DecidableEq X] (w : S → ℝ) : Matrix (S × X) (S × X) ℝ :=
  wt X fun s => √(w s)

theorem rt_tr (w : S → ℝ) : (rt X w)ᵀ = rt X w := wt_tr _

theorem rt_mul (w : S → ℝ) (A : Matrix (S × X) n ℝ) (i j) : (rt X w * A) i j = √(w i.1) * A i j :=
  diagonal_mul _ _ _ _

theorem mul_rt (w : S → ℝ) (A : Matrix n (S × X) ℝ) (i j) : (A * rt X w) i j = A i j * √(w j.1) :=
  mul_diagonal _ _ _ _

theorem rt_rt {w : S → ℝ} (h : ∀ s, 0 ≤ w s) (A : Matrix (S × X) n ℝ) :
    rt X w * (rt X w * A) = wt X w * A := by
  ext i j
  --> i : S × X;  j : n  ⊢ (rt X w * (rt X w * A)) i j = (wt X w * A) i j
  rw [rt_mul, rt_mul, ← mul_assoc, Real.mul_self_sqrt (h _), wt, diagonal_mul]

theorem rt_gram {w : S → ℝ} (h : ∀ s, 0 ≤ w s) (L : S → Matrix X U ℝ) :
    (rt X w * st L)ᵀ * (rt X w * st L) = ∑ s, w s • ((L s)ᵀ * L s) := by
  rw [transpose_mul, rt_tr, Matrix.mul_assoc, rt_rt h, wt_st, st_gram]
  --> ⊢ ∑ s, (L s)ᵀ * w s • L s = ∑ s, w s • ((L s)ᵀ * L s)
  simp only [Matrix.mul_smul]

theorem flat_le {K : Matrix S' S ℝ} {a : S' → ℝ} {b : S → ℝ} {c : ℝ}
    (h : ∀ t x, K t x ≤ c * (a t * b x) ^ 2) (A : Matrix (S' × X') (S × X) ℝ) :
    ∑ i, ∑ j, K i.1 j.1 * A i j ^ 2 ≤ c * hsq (wt X' a * A * wt X b) := by
  simp only [hsq_eq, Finset.mul_sum, wt, mul_diagonal, diagonal_mul]
  --> ⊢ ∑ i, ∑ j, K i.1 j.1 * A i j ^ 2 ≤ ∑ x, ∑ i, c * (a x.1 * A x i * b i.1) ^ 2
  exact Finset.sum_le_sum fun i _ => Finset.sum_le_sum fun j _ =>
    (mul_le_mul_of_nonneg_right (h _ _) (sq_nonneg _)).trans_eq (by ring)

theorem Gh_tr {r : Side ℝ S X U U'} (h : r.Valid) : r.Ghᵀ = r.Gh := by rw [Side.Gh, edge_tr, h.V_symm, h.J_symm]

end Ctm.Alg
end

section -- Blk.Real
/-! The certificate in orthonormal coordinates, and its symmetry.  Owner: helper2. -/

noncomputable section

namespace Blk

open Numerics Finset Ctm
open scoped Matrix

def iota (ty j e T p c q : ℕ) : ℝ := leg ty j e T p c q / √(t_N e q) / √(t_M ty j p)

section
variable (t u x : ℕ)

def Lr (s : Col t) : Matrix Idx Idx ℝ := (fibre t s.1).mat (ends (d_m t x) 0) fun j i p e a q =>
  ∑ T ∈ range (t_n (d_ty t s.1) j e), dL t x s.1 j i e T a * iota (d_ty t s.1) j e T p s.2 q

def Jr : Matrix Idx Idx ℝ := .diagonal ((ends (d_m t x) 0).vec fun e a _ => dJ t x e a)
def Kr : Matrix (Col t) (Col u) ℝ := .of fun s r => p_bond t x s.num r.num
def Mr : Matrix Idx Idx ℝ := (scal t 4 : ℝ) • (ends (d_m t 0) 0).kron (ends (d_m t 1) 0) (dM t)

def side : Side ℝ (Col t) Idx Idx Idx where
  V := Kr t t 1
  C s := (fibre t s.1).kron (fibre t s.1) (dC t s.1)
  B s := (scal t 5 / scal t 9 : ℝ) • (fibre t s.1).kron (fibre t s.1) (dB t s.1)
  A0 s := (fibre t s.1).vec fun _ _ _ => scal t 3 / scal t 9 ^ 2
  Lu := Lr t 0
  Lz := Lr t 1
  J := Jr t 1
  mu s := d_wt t 0 s.1
  nu s := d_wt t 1 s.1
  ka s := d_wt t 2 s.1
  k := scal t 1
  s2 := scal t 2 / scal t 9 ^ 2

def pair : Pair ℝ (Col t) Idx Idx Idx (Col u) Idx Idx Idx := ⟨side t, side u, Kr u t 0, Jr t 0, Mr t, Mr u, scal t 0⟩

theorem Lr_apply (E : ∀ e < t_ne, d_m u x e = d_m t x e) (s r a b) : (Lr t x s * Jr t x * (Lr u x r)ᵀ) a b = (fibre t s.1).mat (fibre u r.1) (fun j i p j' i' p' =>
    ∑ k, (ends (d_m t x) 0).vec (fun e a q => (∑ T ∈ range (t_n (d_ty t s.1) j e), dL t x s.1 j i e T a * iota (d_ty t s.1) j e T p s.2 q) * dJ t x e a *
      ∑ T ∈ range (t_n (d_ty u r.1) j' e), dL u x r.1 j' i' e T a * iota (d_ty u r.1) j' e T p' r.2 q) k) a b := by
  rw [Matrix.mul_apply]
  --> ⊢ ∑ j, (Lr t x s * Jr t x) a j * (Lr u x r)ᵀ j b = …
  by_cases h : (fibre t s.1).Has a <;> by_cases h' : (fibre u r.1).Has b <;>
    simp [Jr, Lr, Space.mat, Space.vec.eq_1 (fibre ..), h, h', Space.vec_mul, vec_ends E]

end

variable [H : Ok] {t u x i : ℕ}

theorem iota_move {ty ty' j j' e T T' p p' c c'} (S : SectorOk ty j) (S' : SectorOk ty' j') (hi : i < 3) (h : i = 1 ∨ j = 0 ∧ j' = 0)
    (hc : c < t_size ty) (hc' : c' < t_size ty') (he : e < t_ne) (hT : T < t_n ty j e) (hT' : T' < t_n ty' j' e) (hp : p < t_d ty j) (hp' : p' < t_d ty' j') :
    ∑ q ∈ range (t_dim e), iota ty j e T p (t_move ty i c) q * iota ty' j' e T' p' (t_move ty' i c') q =
      ∑ q ∈ range (t_dim e), iota ty j e T p c q * iota ty' j' e T' p' c' q := by
  have E (c c' q) : iota ty j e T p c q * iota ty' j' e T' p' c' q =
      (leg ty j e T p c q * leg ty' j' e T' p' c' q / t_N e q) / (√(t_M ty j p) * √(t_M ty' j' p')) := by
    rw [iota, iota, div_mul_div_comm, div_mul_div_comm, Real.mul_self_sqrt (Nat.cast_nonneg _)]
  simp only [E, ← sum_div]
  --> ⊢ (∑ i_1 ∈ range (t_dim e), ↑(leg ty j e T p (t_move ty i c) i_1) * ↑(leg ty' j' e T' p' (t_move ty' i c') i_1) / ↑(t_N e i_1)) / (√↑(t_M ty j p) * √↑(t_M ty' j' p')) = (∑ i ∈ range (t_dim e), ↑(leg ty j e T p c i) * ↑(leg ty' j' e T' p' c' i) / ↑(t_N e i)) / (√↑(t_M ty j p) * √↑(t_M ty' j' p'))
  congr 1
  --> ⊢ ∑ i_1 ∈ range (t_dim e), … = ∑ i ∈ range (t_dim e), …
  trans ∑ r ∈ range (t_dim e), ∑ r' ∈ range (t_dim e), leg ty j e T p c r / t_N e r * (leg ty' j' e T' p' c' r' / t_N e r') *
    ∑ q ∈ range (t_dim e), (gen e i q r * gen e i q r' / t_N e q : ℝ)
  --> ⊢ … = ∑ r ∈ range (t_dim e), ∑ r' ∈ range (t_dim e), ↑(leg ty j e T p c r) / ↑(t_N e r) * (↑(leg ty' j' e T' p' c' r') / ↑(t_N e r')) * ∑ q ∈ range (t_dim e), ↑(gen e i q r) * ↑(gen e i q r') / ↑(t_N e q)
  · simp only [mul_sum]
    --> ⊢ … = ∑ x ∈ range (t_dim e), ∑ x_1 ∈ range (t_dim e), ∑ i_1 ∈ range (t_dim e), ↑(leg ty j e T p c x) / ↑(t_N e x) * (↑(leg ty' j' e T' p' c' x_1) / ↑(t_N e x_1)) * (↑(gen e i i_1 x) * ↑(gen e i i_1 x_1) / ↑(t_N e i_1))
    refine (sum_lt fun q hq => ?_).trans sum_comm_cycle.symm
    --> q : ℕ;  hq : q < t_dim e
    --> ⊢ ↑(leg ty j e T p (t_move ty i c) q) * ↑(leg ty' j' e T' p' (t_move ty' i c') q) / ↑(t_N e q) = ∑ x ∈ range (t_dim e), ∑ y ∈ range (t_dim e), ↑(leg ty j e T p c x) / ↑(t_N e x) * (↑(leg ty' j' e T' p' c' y) / ↑(t_N e y)) * (↑(gen e i q x) * ↑(gen e i q y) / ↑(t_N e q))
    rw [S.S hi (by omega) hc he hT hp hq, S'.S hi (by omega) hc' he hT' hp' hq, sum_mul_sum]
    --> ⊢ (∑ i_1 ∈ range (t_dim e), ∑ j_1 ∈ range (t_dim e), ↑(gen e i q i_1) * ↑(leg ty j e T p c i_1) / ↑(t_N e i_1) * (↑(gen e i q j_1) * ↑(leg ty' j' e T' p' c' j_1) / ↑(t_N e j_1))) / ↑(t_N e q) = …
    simp only [sum_div]
    --> ⊢ ∑ x ∈ range (t_dim e), ∑ i_1 ∈ range (t_dim e), ↑(gen e i q x) * ↑(leg ty j e T p c x) / ↑(t_N e x) * (↑(gen e i q i_1) * ↑(leg ty' j' e T' p' c' i_1) / ↑(t_N e i_1)) / ↑(t_N e q) = …
    exact sum_lt fun _ _ => sum_lt fun _ _ => by ring
  --> ⊢ ∑ r ∈ range (t_dim e), ∑ r' ∈ range (t_dim e), ↑(leg ty j e T p c r) / ↑(t_N e r) * (↑(leg ty' j' e T' p' c' r') / ↑(t_N e r')) * ∑ q ∈ range (t_dim e), ↑(gen e i q r) * ↑(gen e i q r') / ↑(t_N e q) = …
  refine sum_lt fun r hr => ?_
  --> r : ℕ;  hr : r < t_dim e  ⊢ … = ↑(leg ty j e T p c r) * ↑(leg ty' j' e T' p' c' r) / ↑(t_N e r)
  have g := (H.charge e he).gen i hi r hr
  --> g : ∀ r' < t_dim e, ∑ q ∈ range (t_dim e), ↑(gen e i q r) * ↑(gen e i q r') / ↑(t_N e q) = if r = r' then ↑(t_N e r) else 0
  have := ((H.charge e he).N r hr).ne ℝ
  --> this : ↑(t_N e r) ≠ 0
  rw [sum_only hr fun _ h e => by rw [g _ h, if_neg e, mul_zero], g r hr, if_pos rfl]
  --> ⊢ ↑(leg ty j e T p c r) / ↑(t_N e r) * (↑(leg ty' j' e T' p' c' r) / ↑(t_N e r)) * ↑(t_N e r) = …
  field_simp

variable (ht : t < d_sides)
include ht

theorem Col.lt (s : Col t) : s.num < p_size t := ((orbit ht s.1.2).col _ s.2.2).1

theorem Col.bijective : Function.Bijective fun s : Col t => Fin.mk _ (s.lt ht) := num_bijective (H.side t ht).orbit (H.side t ht).size

def Col.equiv : Col t ≃ Fin (p_size t) := .ofBijective _ (bijective ht)

variable (hi : i < 3)

def move : Equiv.Perm (Col t) := .sigmaCongrRight fun o => .ofBijective (fun c => ⟨_, (orbit ht o.2).move_lt i hi _ c.2⟩)
  (Finite.injective_iff_bijective.1 fun c c' e => Fin.ext ((orbit ht o.2).move_inj i hi _ c.2 _ c'.2 (congrArg Fin.val e)))

theorem move_fst (s) : (move ht hi s).1 = s.1 := rfl
theorem move_snd (s) : (move ht hi s).2.1 = t_move (d_ty t s.1) i s.2 := rfl
theorem move_num (s) : (move ht hi s).num = p_act t i s.num := ((orbit ht s.1.2).col _ s.2.2).2.2.2 i hi

/-- It is enough to look at representatives. -/
@[elab_as_elim] theorem Col.induct {P : Col t → Prop} (s) (rep : ∀ s : Col t, s.2.1 = 0 → P s) (step : ∀ i hi s, P (move (i := i) ht hi s) → P s) : P s := by
  induction e : s.2.1 using Nat.strong_induction_on generalizing s with | _ n ih
  --> n : ℕ;  ih : ∀ m < n, ∀ (s : Col t), ↑s.snd = m → P s;  e : ↑s.snd = n
  exact ((orbit ht s.1.2).down _ s.2.2).elim (rep s) fun ⟨i, hi, l⟩ => step i hi s (ih _ (l.trans_eq e) _ rfl)

theorem BondOk.move (h : BondOk t u x) (hu : u < d_sides) (s r) : Kr t u x (move ht hi s) (move hu hi r) = Kr t u x s r := by
  simp only [Kr, Matrix.of_apply, move_num, h.inv i hi _ (s.lt ht) _ (r.lt hu)]

theorem BondOk.tr (h : BondOk t u x) (hu : u < d_sides) : (Kr u t x)ᵀ = Kr t u x :=
  Matrix.ext fun s r => congrArg Nat.cast (h.symm _ (s.lt ht) _ (r.lt hu))

theorem V_move (s r) : (side t).V (move ht hi s) (move ht hi r) = (side t).V s r := (H.side t ht).V.move ht hi ht s r

theorem Lr_move (hu : u < d_sides) (hx : x < 2) (E : ∀ e < t_ne, d_m u x e = d_m t x e) (s r) {a b : Idx} (h : i = 1 ∨ a.1.1 = 0 ∧ b.1.1 = 0) :
    (Lr t x (move ht hi s) * Jr t x * (Lr u x (move hu hi r))ᵀ) a b = (Lr t x s * Jr t x * (Lr u x r)ᵀ) a b := by
  simp only [Lr_apply t u x E, (ends_fits ht hx 0 s.1.pos).sum, move_snd]
  simp only [move_fst, Space.mat, Matrix.of_apply, Space.vec]
  refine if_ctx_congr .rfl (fun v => if_ctx_congr .rfl (fun v' => ?_) fun _ => rfl) fun _ => rfl
  --> v : ↑a.1 < t_ns (d_ty t ↑s.fst) ∧ ↑a.2.1 < d_chi t ↑s.fst ↑a.1 ∧ ↑a.2.2 < t_d (d_ty t ↑s.fst) ↑a.1
  --> v' : ↑b.1 < t_ns (d_ty u ↑r.fst) ∧ ↑b.2.1 < d_chi u ↑r.fst ↑b.1 ∧ ↑b.2.2 < t_d (d_ty u ↑r.fst) ↑b.1
  --> ⊢ (long)
  refine sum_lt fun e he => sum_lt fun _ _ => ?_
  --> e : ℕ;  he : e < (ends (d_m t x) 0).n;  x✝ : x✝¹ < (ends (d_m t x) 0).m e  ⊢ (long)
  simp only [mul_right_comm _ (dJ t x e _ : ℝ), ← sum_mul]
  simp only [sum_mul_sum, sum_comm (s := range (t_dim e)), mul_mul_mul_comm _ (iota ..), ← mul_sum]
  exact congrArg (· * _) (sum_lt fun _ hT => sum_lt fun _ hT' => congrArg _
    (iota_move (block ht s.1.2 v.1).1 (block hu r.1.2 v'.1).1 hi h s.2.2 r.2.2 he hT hT' v.2.2 v'.2.2))

theorem G_move (s r) {a b : Idx} (h : i = 1 ∨ a.1.1 = 0 ∧ b.1.1 = 0) : (side t).G (move ht hi s) (move ht hi r) a b = (side t).G s r a b :=
  Lr_move ht hi ht one_lt_two (fun _ _ => rfl) s r h

abbrev shift : Col t → Col t := move ht (i := 1) (by decide)

theorem side_valid : (side t).Valid := ⟨fun _ _ => Nat.cast_nonneg _, (H.side t ht).V.tr ht ht, Matrix.diagonal_transpose _⟩

theorem pair_valid (hu : u < d_sides) : (pair t u).Valid := ⟨side_valid ht, side_valid hu, fun _ _ => Nat.cast_nonneg _⟩

theorem Jr_far : Jr (d_other t) 0 = Jr t 0 := by
  rw [Jr, vec_ends (H.side t ht).m_far]
  --> ⊢ Matrix.diagonal ((ends (d_m t 0) 0).vec fun e a x => ↑(dJ (d_other t) 0 e a)) = Jr t 0
  exact congrArg _ (funext (Space.vec_congr fun e he a ha _ _ => by rw [dJ, dJ, (H.side t ht).J_far e he a ha]))

theorem pair_swap (h : scal (d_other t) 0 = scal t 0) : (pair t (d_other t)).swap = pair (d_other t) t := by
  simp only [pair, Pair.swap, (H.side t ht).K.tr ht (H.side t ht).other_lt, h, Jr_far ht]
  --> ⊢ { r := side (d_other t), s := side t, K := Kr t (d_other t) 0, Ju := (Jr t 0)ᵀ, M := Mr (d_other t), M' := Mr t, s1 := ↑(scal t 0) } = { r := side (d_other t), s := side t, K := Kr t (d_other t) 0, Ju := Jr t 0, M := Mr (d_other t), M' := Mr t, s1 := ↑(scal t 0) }
  rw [Jr, Matrix.diagonal_transpose]

end Blk
end
end

section -- Blk.Gauge
/-! From integer to orthonormal coordinates.  Owner: helper2. -/

noncomputable section

namespace Blk

open Numerics Finset Ctm
open scoped Matrix

variable {t u v x : ℕ} {V V' V'' : ℕ → Space}

def root (t : ℕ) (V : ℕ → Space) : Op ℝ t t := .diagonal fun i => √((V i.1.1).nrm i.2.1 i.2.2.2)

structure Rel (V V' : ℕ → Space) (A A' : Op ℝ t u) : Prop where
  eq : A * root u V' = root t V * A'

structure Loc (V V' : ℕ → Space) (A : Op ℝ t t) (a : Col t → Matrix Idx Idx ℝ) : Prop where
  rel : Rel V V' A (bd a)

abbrev Ends := ends fun _ => 0

theorem bd_apply (a : Col t → Matrix Idx Idx ℝ) (i k) : bd a i k = if i.1 = k.1 then a i.1 i.2 k.2 else 0 := apply_ite (fun A : Matrix _ _ ℝ => A i.2 k.2) ..

theorem Lr_J {s} : Lr t x s * .diagonal (fun i => (dJ t x i.1 i.2.1 : ℝ)) = Lr t x s * Jr t x := by
  ext i k
  --> i k : Idx
  --> ⊢ (Lr t x s * Matrix.diagonal fun i => ↑(dJ t x ↑i.1 ↑i.2.1)) i k = (Lr t x s * Jr t x) i k
  simp only [Jr, Matrix.mul_diagonal, Space.vec]
  --> ⊢ Lr t x s i k * ↑(dJ t x ↑k.1 ↑k.2.1) = Lr t x s i k * if ↑k.1 < t_ne ∧ ↑k.2.1 < d_m t x ↑k.1 ∧ ↑k.2.2 < t_dim ↑k.1 then ↑(dJ t x ↑k.1 ↑k.2.1) else 0
  split_ifs with h
  --> h : ↑k.1 < t_ne ∧ ↑k.2.1 < d_m t x ↑k.1 ∧ ↑k.2.2 < t_dim ↑k.1
  --> ⊢ Lr t x s i k * ↑(dJ t x ↑k.1 ↑k.2.1) = Lr t x s i k * ↑(dJ t x ↑k.1 ↑k.2.1)
  exacts [rfl, by simp [Lr, Space.mat, Space.vec, h]]

namespace Rel

variable {A A' B B' : Op ℝ t u}

theorem iff : Rel V V' A A' ↔ ∀ i k, A i k * √((V' k.1.1).nrm k.2.1 k.2.2.2) = √((V i.1.1).nrm i.2.1 i.2.2.2) * A' i k :=
  .trans ⟨eq, mk⟩ (by simp only [root, ← Matrix.ext_iff, Matrix.mul_diagonal, Matrix.diagonal_mul])

theorem congr (h : Rel V V' A A') (e : A' = B') : Rel V V' A B' := e ▸ h
theorem sub (h : Rel V V' A A') (h' : Rel V V' B B') : Rel V V' (A - B) (A' - B') := ⟨by rw [Matrix.sub_mul, Matrix.mul_sub, h.1, h'.1]⟩
theorem add (h : Rel V V' A A') (h' : Rel V V' B B') : Rel V V' (A + B) (A' + B') := ⟨by rw [Matrix.add_mul, Matrix.mul_add, h.1, h'.1]⟩
theorem smul (h : Rel V V' A A') (c : ℝ) : Rel V V' (c • A) (c • A') := ⟨by rw [Matrix.smul_mul, Matrix.mul_smul, h.1]⟩

theorem mul {B B' : Op ℝ u v} (h : Rel V V' A A') (h' : Rel V' V'' B B') : Rel V V'' (A * B) (A' * B') :=
  ⟨by rw [Matrix.mul_assoc, h'.1, ← Matrix.mul_assoc, h.1, Matrix.mul_assoc]⟩

theorem bond (w) : Rel Ends Ends (bond ℝ t u w) (bond ℝ t u w) :=
  iff.2 fun i k => by by_cases e : i.2 = k.2 <;> simp [Blk.bond, blk, e, mul_comm]

theorem diagonal (f : Col t × Idx → ℝ) : Rel V V (.diagonal f) (.diagonal f) := ⟨Matrix.commute_diagonal ..⟩

theorem left {m m'} (h : Rel (ends m) V A A') : Rel (ends m') V A A' := ⟨h.1⟩
theorem right {m m'} (h : Rel V (ends m) A A') : Rel V (ends m') A A' := ⟨h.1⟩

end Rel

namespace Loc

variable {A B : Op ℝ t t} {a b : Col t → Matrix Idx Idx ℝ}

theorem of (h : ∀ s i k, a s i k * √((V' s.1).nrm k.1 k.2.2) = √((V s.1).nrm i.1 i.2.2) * b s i k) : Loc V V' (bd a) b :=
  ⟨Rel.iff.2 fun ⟨s, i⟩ ⟨r, k⟩ => by obtain rfl | e := eq_or_ne s r <;> simp [bd_apply, *]⟩

theorem congr (h : Loc V V' A a) (e : ∀ s, a s = b s) : Loc V V' A b := funext e ▸ h

theorem sub (h : Loc V V' A a) (h' : Loc V V' B b) : Loc V V' (A - B) fun s => a s - b s :=
  ⟨(h.1.sub h'.1).congr (by ext; /-> i✝ j✝ : Col t × Idx  ⊢ (bd a - bd b) i✝ j✝ = bd (fun s => a s - b s) i✝ j✝ -/ simp [bd_apply, ite_sub_ite])⟩

theorem add (h : Loc V V' A a) (h' : Loc V V' B b) : Loc V V' (A + B) fun s => a s + b s :=
  ⟨(h.1.add h'.1).congr (by ext; /-> i✝ j✝ : Col t × Idx  ⊢ (bd a + bd b) i✝ j✝ = bd (fun s => a s + b s) i✝ j✝ -/ simp [bd_apply, ite_add_ite])⟩

theorem smul (h : Loc V V' A a) (c : ℝ) : Loc V V' (c • A) fun s => c • a s := ⟨(h.1.smul c).congr (by ext; /-> i✝ j✝ : Col t × Idx  ⊢ (c • bd a) i✝ j✝ = bd (fun s => c • a s) i✝ j✝ -/ simp [bd_apply])⟩

theorem mul (h : Loc V V' A a) (h' : Loc V' V'' B b) : Loc V V'' (A * B) fun s => a s * b s :=
  ⟨(h.1.mul h'.1).congr (by ext; rw [bd_mul_apply]; /-> i✝ j✝ : Col t × Idx  ⊢ ∑ k, a i✝.1 i✝.2 k * bd b (i✝.1, k) j✝ = bd (fun s => a s * b s) i✝ j✝ -/ simp [bd_apply, Matrix.mul_apply])⟩

theorem one : Loc V V (1 : Op ℝ t t) fun _ => 1 :=
  ⟨(Rel.diagonal _).congr (by ext; /-> i✝ j✝ : Col t × Idx  ⊢ Matrix.diagonal (fun x => 1) i✝ j✝ = bd (fun x => 1) i✝ j✝ -/ simp only [bd_apply, Matrix.diagonal_apply, Matrix.one_apply, ← ite_and, ← Prod.ext_iff])⟩

theorem mat {W W' : ℕ → Space} {A B : Col t → (e a q e' a' q' : ℕ) → ℝ}
    (h : ∀ s : Col t, ∀ e < (W s.1).n, ∀ q < (W s.1).d e, ∀ a e' a' q', A s e a q e' a' q' * √((W' s.1).N e' q') = √((W s.1).N e q) * B s e a q e' a' q') :
    Loc W W' (bd fun s => (W s.1).mat (W' s.1) (A s)) fun s => (W s.1).mat (W' s.1) (B s) :=
  of fun s i k => by simp +contextual only [Space.mat, Space.vec, Matrix.of_apply, ite_mul, mul_ite, zero_mul, mul_zero, Space.nrm, and_self, if_true, h]

theorem kron (A) (h : ∀ o, (V o).N = (V' o).N) : Loc V V' (kron ℝ t V V' A) fun s => (V s.1).kron (V' s.1) (A s.1) :=
  mat (by simp +contextual [h, mul_comm])

theorem C : Loc (fibre t) (fibre t) (C ℝ t) (side t).C := kron _ fun _ => rfl

theorem CT : Loc (fibre t) (fibre t) (Blk.C ℝ t)ᵀ fun s => ((side t).C s)ᵀ := by
  simp only [Blk.C, side, kron_tr, Space.kron_tr]; /-> ⊢ Loc (fibre t) (fibre t) (Blk.kron ℝ t (fibre t) (fibre t) fun o e a b => dC t o e b a) fun s => (fibre t ↑s.fst).kron (fibre t ↑s.fst) fun e a b => dC t (↑s.fst) e b a -/ exact kron _ fun _ => rfl

theorem BB (h : (scal t 9 : ℝ) ≠ 0) : (Loc (fibre t) (fibre t) (Blk.B ℝ t) fun s => (scal t 9 : ℝ) • (side t).B s) ∧
    Loc (fibre t) (fibre t) (Blk.B ℝ t)ᵀ fun s => (scal t 9 : ℝ) • ((side t).B s)ᵀ := by
  simp only [Blk.B, side, Matrix.transpose_smul, kron_tr, Space.kron_tr, smul_smul, mul_div_cancel₀ _ h]
  --> ⊢ (Loc (fibre t) (fibre t) (↑(scal t 5) • Blk.kron ℝ t (fibre t) (fibre t) (dB t)) fun s => ↑(scal t 5) • (fibre t ↑s.fst).kron (fibre t ↑s.fst) (dB t ↑s.fst)) ∧ Loc (fibre t) (fibre t) (↑(scal t 5) • Blk.kron ℝ t (fibre t) (fibre t) fun o e a b => dB t o e b a) fun s => ↑(scal t 5) • (fibre t ↑s.fst).kron (fibre t ↑s.fst) fun e a b => dB t (↑s.fst) e b a
  constructor <;> exact .smul (kron _ fun _ => rfl) _

theorem MM : (Loc Ends Ends (M ℝ t u) fun _ => Mr u) ∧ Loc Ends Ends (M ℝ t u)ᵀ fun _ => (Mr u)ᵀ := by
  simp only [M, Mr, Matrix.transpose_smul, kron_tr, Space.kron_tr]
  --> ⊢ (Loc Ends Ends (↑(scal u 4) • Blk.kron ℝ t (ends (d_m u 0)) (ends (d_m u 1)) fun x => dM u) fun x => ↑(scal u 4) • (ends (d_m u 0) 0).kron (ends (d_m u 1) 0) (dM u)) ∧ Loc Ends Ends (↑(scal u 4) • Blk.kron ℝ t (ends (d_m u 1)) (ends (d_m u 0)) fun o e a b => dM u e b a) fun x => ↑(scal u 4) • (ends (d_m u 1) 0).kron (ends (d_m u 0) 0) fun e a b => dM u e b a
  have E (m m' A) : Loc Ends Ends (Blk.kron ℝ t (ends m) (ends m') fun _ => A) fun _ => (ends m 0).kron (ends m' 0) A :=
    ⟨(kron (V := ends m) (V' := ends m') (fun _ => A) fun _ => rfl).1.left.right⟩
  --> E : ∀ (m m' : ℕ → ℕ) (A : ℕ → ℕ → ℕ → ℤ), Loc Ends Ends (Blk.kron ℝ t (ends m) (ends m') fun x => A) fun x => (ends m 0).kron (ends m' 0) A
  constructor <;> exact .smul (E ..) _

theorem J : Loc Ends Ends (J ℝ t x) fun _ => .diagonal fun i => dJ t x i.1 i.2.1 :=
  ⟨(Rel.diagonal _).congr (by ext; /-> i✝ j✝ : Col t × Idx  ⊢ Matrix.diagonal (fun i => ↑((fun x_1 => dJ t x) ↑i.1.fst ↑i.2.1 ↑i.2.2.1)) i✝ j✝ = bd (fun x_1 => Matrix.diagonal fun i => ↑(dJ t x ↑i.1 ↑i.2.1)) i✝ j✝ -/ simp only [bd_apply, Matrix.diagonal_apply, ← ite_and, ← Prod.ext_iff])⟩

theorem edge {j w} {B : Op ℝ u u} {b : Col u → Matrix Idx Idx ℝ} {W} (h : Loc V Ends A fun s => a s * (j : Matrix Idx Idx ℝ)) (h' : Loc Ends V' B fun r => (b r)ᵀ)
    (e : (.of fun s r => (w r.num s.num : ℕ)) = W) : Rel V V' (A * bond ℝ t u w * B) (edge W a j b) := by
  refine ((h.1.mul (.bond w)).mul h'.1).congr (Matrix.ext fun i k => (congrFun₂ (Alg.cl_bd _ _ k.1) i k.2).trans ?_)
  --> i : Col t × Idx;  k : Col u × Idx
  --> ⊢ (Alg.cl ((bd fun s => a s * j) * bond ℝ t u w) k.1 * (b k.1)ᵀ) i k.2 = Ctm.edge W a j b i k
  simp [← e, Matrix.mul_apply (N := (b _)ᵀ), Alg.cl, bd_mul_apply, bond, Ctm.edge, blk, Matrix.one_apply, mul_sum, mul_assoc (G := ℝ), mul_left_comm]

variable [H : Ok] (ht : t < d_sides)
include ht

theorem L : Loc (fibre t) Ends (L ℝ t x) (Lr t x) := by
  refine ⟨.right (mat (W := fibre t) (W' := ends (d_m t x)) fun s j hj p hp _ _ _ _ => ?_).1⟩
  --> s : Col t;  j : ℕ;  hj : j < (fibre t ↑s.fst).n;  p : ℕ;  hp : p < (fibre t ↑s.fst).d j
  --> ⊢ (∑ T ∈ range (t_n (d_ty t ↑s.fst) j x✝²), ↑(dL t x (↑s.fst) j x✝³ x✝² T x✝¹) * ↑(leg (d_ty t ↑s.fst) j x✝² T p (↑s.snd) x✝)) / ↑(t_N x✝² x✝) * √↑((ends (d_m t x) ↑s.fst).N x✝² x✝) = √↑((fibre t ↑s.fst).N j p) * ∑ T ∈ range (t_n (d_ty t ↑s.fst) j x✝²), ↑(dL t x (↑s.fst) j x✝³ x✝² T x✝¹) * iota (d_ty t ↑s.fst) j x✝² T p (↑s.snd) x✝
  have : √(t_M (d_ty t s.1) j p) ≠ 0 := by simpa using ((block ht s.1.2 hj).M p hp).pos.ne'
  simp only [iota, ← mul_div_assoc _ _ √_, ← sum_div]
  --> ⊢ … * √↑(t_N x✝² x✝) = (√↑(t_M (d_ty t ↑s.fst) j p) * ∑ i ∈ range (t_n (d_ty t ↑s.fst) j x✝²), ↑(dL t x (↑s.fst) j x✝³ x✝² i x✝¹) * ↑(leg (d_ty t ↑s.fst) j x✝² i p (↑s.snd) x✝)) / √↑(t_N x✝² x✝) / √↑(t_M (d_ty t ↑s.fst) j p)
  rw [div_right_comm, mul_div_cancel_left₀ _ this, div_mul_eq_mul_div, mul_div_assoc, Real.sqrt_div_self, div_eq_mul_inv]

omit ht in
theorem Lt : Loc Ends (fibre t) (Lt ℝ t x) fun s => (Lr t x s)ᵀ := by
  simp only [Lr, Space.mat_tr]
  --> ⊢ Loc Ends (fibre t) (Blk.Lt ℝ t x) fun s => (ends (d_m t x) 0).mat (fibre t ↑s.fst) fun e a q e' a' q' => ∑ T ∈ range (t_n (d_ty t ↑s.fst) e' e), ↑(dL t x (↑s.fst) e' a' e T a) * iota (d_ty t ↑s.fst) e' e T q' (↑s.snd) q
  refine ⟨.left (mat (W' := fibre t) (W := ends (d_m t x)) fun s e he q hq _ _ _ _ => ?_).1⟩
  --> s : Col t;  e : ℕ;  he : e < (ends (d_m t x) ↑s.fst).n;  q : ℕ;  hq : q < (ends (d_m t x) ↑s.fst).d e
  --> ⊢ (∑ T ∈ range (t_n (d_ty t ↑s.fst) x✝² e), ↑(dL t x (↑s.fst) x✝² x✝¹ e T x✝³) * ↑(leg (d_ty t ↑s.fst) x✝² e T x✝ (↑s.snd) q)) / ↑(t_M (d_ty t ↑s.fst) x✝² x✝) * √↑((fibre t ↑s.fst).N x✝² x✝) = √↑((ends (d_m t x) ↑s.fst).N e q) * ∑ T ∈ range (t_n (d_ty t ↑s.fst) x✝² e), ↑(dL t x (↑s.fst) x✝² x✝¹ e T x✝³) * iota (d_ty t ↑s.fst) x✝² e T x✝ (↑s.snd) q
  have : √(t_N e q) ≠ 0 := by simpa using ((H.charge e he).N q hq).pos.ne'
  simp only [iota, ← mul_div_assoc _ _ √_, ← sum_div, mul_div_cancel_left₀ _ this]
  --> ⊢ … * √↑(t_M (d_ty t ↑s.fst) x✝² x✝) = (∑ i ∈ range (t_n (d_ty t ↑s.fst) x✝² e), ↑(dL t x (↑s.fst) x✝² x✝¹ e i x✝³) * ↑(leg (d_ty t ↑s.fst) x✝² e i x✝ (↑s.snd) q)) / √↑(t_M (d_ty t ↑s.fst) x✝² x✝)
  rw [div_mul_eq_mul_div, mul_div_assoc, Real.sqrt_div_self, div_eq_mul_inv]

theorem lT : Loc (fibre t) Ends (lT ℝ t x) fun s => Lr t x s * Jr t x :=
  ((L ht).mul J).congr fun _ => Lr_J

omit ht in
theorem l : Loc Ends (fibre t) (l ℝ t x) fun s => Jr t x * (Lr t x s)ᵀ :=
  (J.mul Lt).congr fun _ => by simpa [Jr] using congrArg Matrix.transpose Lr_J

theorem lT' : Loc (fibre t) Ends (Blk.lT ℝ t x) fun s => (Jr t x * (Lr t x s)ᵀ)ᵀ := (lT ht).congr (by simp [Jr])

theorem table (h : Loc Ends (fibre t) A a) : Loc Ends Ends (table ℝ u t x (bond ℝ u t (p_bond t x) * A)) fun s => ∑ r, Kr t u x r s • (a r * Lr t x r) := by
  refine of fun s i k => ?_
  --> s : Col u;  i k : Idx
  --> ⊢ rows (bond ℝ u t (p_bond t x) * A * stack (Lc ℝ t x)) s i k * √↑((Ends ↑s.fst).nrm ↑k.1 ↑k.2.2) = √↑((Ends ↑s.fst).nrm ↑i.1 ↑i.2.2) * (∑ r, Kr t u x r s • (a r * Lr t x r)) i k
  have E (r) := sum_congr (s₁ := univ) rfl fun r' _ => Rel.iff.1 (h.mul (L (x := x) ht)).1 (r, i) (r', k)
  --> E : ∀ (r : Col t), ∑ r', (A * Blk.L ℝ t x) (r, i) (r', k) * √↑((Ends ↑(r', k).1.fst).nrm ↑(r', k).2.1 ↑(r', k).2.2.2) = ∑ r', √↑((Ends ↑(r, i).1.fst).nrm ↑(r, i).2.1 ↑(r, i).2.2.2) * bd (fun s => a s * Lr t x s) (r, i) (r', k)
  have S (i) : (A * stack (Lc ℝ t x)) i k = ∑ r, (A * Blk.L ℝ t x) i (r, k) := by
    simp only [Matrix.mul_apply]; rw [sum_comm]; /-> ⊢ ∑ j, A i j * stack (Lc ℝ t x) j k = ∑ y, ∑ x_1, A i y * Blk.L ℝ t x y (x_1, k) -/ simp [Blk.L, bd_apply, stack]
  simp only [show ∀ r : Col t, Ends r.1 = Ends 0 from fun _ => rfl, ← sum_mul, ← S, bd_apply, ← mul_sum, Fintype.sum_ite_eq] at E
  --> E : ∀ (r : Col t), (A * stack (Lc ℝ t x)) (r, i) k * √↑((Ends 0).nrm ↑k.1 ↑k.2.2) = √↑((Ends 0).nrm ↑i.1 ↑i.2.2) * (a r * Lr t x r) i k
  simp only [rows, Matrix.of_apply, Matrix.mul_assoc, bond_mul_apply, sum_mul, mul_assoc, Matrix.sum_apply, mul_sum]
  --> ⊢ ∑ x_1, ↑(p_bond t x x_1.num s.num) * ((A * stack (Lc ℝ t x)) (x_1, i) k * √↑((Ends ↑s.fst).nrm ↑k.1 ↑k.2.2)) = ∑ i_1, √↑((Ends ↑s.fst).nrm ↑i.1 ↑i.2.2) * (Kr t u x i_1 s • (a i_1 * Lr t x i_1)) i k
  exact sum_congr rfl fun r _ => (congrArg _ (E r)).trans (mul_left_comm ..)

theorem Nu : Loc Ends Ends (Nu ℝ u t) (pair u t).Nu := by
  simp only [Blk.Nu, Matrix.mul_assoc]
  --> ⊢ Loc Ends Ends (Blk.table ℝ u t 0 (bond ℝ u t (p_bond t 0) * (Blk.Lt ℝ t 0 * ((Blk.C ℝ t)ᵀ * Blk.C ℝ t)))) (pair u t).Nu
  exact (table ht (Lt.mul (CT.mul C))).congr fun _ => by simp only [Pair.Nu, Side.Yu, Matrix.transpose_mul, Matrix.mul_assoc]; /-> x✝ : Col u  ⊢ ∑ x, Kr t u 0 x x✝ • ((Lr t 0 x)ᵀ * (((side t).C x)ᵀ * ((side t).C x * Lr t 0 x))) = ∑ x, (pair u t).K x x✝ • (((pair u t).s.Lu x)ᵀ * (((pair u t).s.C x)ᵀ * ((pair u t).s.C x * (pair u t).s.Lu x))) -/ rfl

theorem Nz : Loc Ends Ends (Nz ℝ t) (side t).Nz := by
  simp only [Blk.Nz, Matrix.mul_assoc]
  --> ⊢ Loc Ends Ends (Blk.table ℝ t t 1 (bond ℝ t t (p_bond t 1) * (Blk.Lt ℝ t 1 * (Blk.C ℝ t * (Blk.C ℝ t)ᵀ)))) (side t).Nz
  refine (table ht (Lt.mul (C.mul CT))).congr fun _ => ?_
  --> x✝ : Col t
  --> ⊢ ∑ r, Kr t t 1 r x✝ • ((Lr t 1 r)ᵀ * ((side t).C r * ((side t).C r)ᵀ) * Lr t 1 r) = (side t).Nz x✝
  rw [← (H.side t ht).V.tr ht ht]
  --> ⊢ ∑ r, (Kr t t 1)ᵀ r x✝ • ((Lr t 1 r)ᵀ * ((side t).C r * ((side t).C r)ᵀ) * Lr t 1 r) = (side t).Nz x✝
  simp only [Side.Nz, Side.Yz, Matrix.transpose_mul, Matrix.mul_assoc]; /-> ⊢ ∑ x, (Kr t t 1)ᵀ x x✝ • ((Lr t 1 x)ᵀ * ((side t).C x * (((side t).C x)ᵀ * Lr t 1 x))) = ∑ x, (side t).V x✝ x • (((side t).Lz x)ᵀ * (((side t).C x)ᵀᵀ * (((side t).C x)ᵀ * (side t).Lz x))) -/ rfl

theorem Pz : Loc (fibre t) (fibre t) (Pz ℝ t) (side t).Pz := ((lT' ht).mul (Nz ht)).mul l
theorem Pu (hu : u < d_sides) : Loc (fibre t) (fibre t) (Pu ℝ t u) (pair t u).Pu := ((lT' ht).mul (Nu hu)).mul l

variable (h : (scal t 9 : ℝ) ≠ 0)
include h

theorem W (u) : Loc Ends Ends (W ℝ t) fun s => (scal t 9 : ℝ) • (pair t u).W s :=
  ((MM.1.smul _).sub ((l.mul (BB h).1).mul (lT' ht))).congr fun _ => by rw [Matrix.mul_smul, Matrix.smul_mul, ← smul_sub]; /-> ⊢ ↑(scal t 9) • (Mr t - Jr t 0 * (Lr t 0 x✝)ᵀ * (side t).B x✝ * (Jr t 1 * (Lr t 1 x✝)ᵀ)ᵀ) = ↑(scal t 9) • (pair t u).W x✝ -/ rfl

theorem WT (u) : Loc Ends Ends (WT ℝ t) fun s => (scal t 9 : ℝ) • ((pair t u).W s)ᵀ :=
  ((MM.2.smul _).sub ((l.mul (BB h).2).mul (lT' ht))).congr fun _ => by
    --> ⊢ ↑(scal t 9) • (Mr t)ᵀ - Jr t 1 * (Lr t 1 x✝)ᵀ * ↑(scal t 9) • ((side t).B x✝)ᵀ * (Jr t 0 * (Lr t 0 x✝)ᵀ)ᵀ = ↑(scal t 9) • ((pair t u).W x✝)ᵀ
    rw [Matrix.mul_smul, Matrix.smul_mul, ← smul_sub, Matrix.mul_assoc, ← Matrix.transpose_mul, Pair.W, Matrix.transpose_sub, Matrix.transpose_mul _ (Side.lz _ _)ᵀ]; /-> ⊢ ↑(scal t 9) • ((Mr t)ᵀ - Jr t 1 * (Lr t 1 x✝)ᵀ * (Jr t 0 * (Lr t 0 x✝)ᵀ * (side t).B x✝)ᵀ) = ↑(scal t 9) • ((pair t u).Mᵀ - ((pair t u).r.lz x✝)ᵀᵀ * ((pair t u).lu x✝ * (pair t u).r.B x✝)ᵀ) -/ rfl

theorem Xi (u) : Loc (fibre t) (fibre t) (Xi ℝ t) fun s => (scal t 9 : ℝ) ^ 2 • (pair t u).Xi s := by
  refine (((((((BB h).1.mul C).add (CT.mul (BB h).2)).smul _).smul _).sub (((BB h).1.mul (Pz ht)).mul (BB h).2)).sub (one.smul _)).congr fun _ => ?_
  --> x✝ : Col t
  --> ⊢ ↑(scal t 9) • ↑(scal t 0) • (↑(scal t 9) • (side t).B x✝ * (side t).C x✝ + ((side t).C x✝)ᵀ * ↑(scal t 9) • ((side t).B x✝)ᵀ) - ↑(scal t 9) • (side t).B x✝ * (side t).Pz x✝ * ↑(scal t 9) • ((side t).B x✝)ᵀ - ↑(scal t 2) • 1 = ↑(scal t 9) ^ 2 • (pair t u).Xi x✝
  simp only [Pair.Xi, pair, Matrix.mul_smul, Matrix.smul_mul, ← smul_add, smul_sub, smul_smul]
  congr 2
  --> ⊢ (↑(scal t 9) * (↑(scal t 0) * ↑(scal t 9))) • ((side t).B x✝ * (side t).C x✝ + ((side t).C x✝)ᵀ * ((side t).B x✝)ᵀ) = (↑(scal t 9) ^ 2 * ↑(scal t 0)) • ((side t).B x✝ * (side t).C x✝ + ((side t).C x✝)ᵀ * ((side t).B x✝)ᵀ)
  · congr 1; /-> ⊢ ↑(scal t 9) * (↑(scal t 0) * ↑(scal t 9)) = ↑(scal t 9) ^ 2 * ↑(scal t 0) -/ ring
  --> ⊢ (↑(scal t 9) * ↑(scal t 9)) • ((side t).B x✝ * (side t).Pz x✝ * ((side t).B x✝)ᵀ) = ↑(scal t 9) ^ 2 • ((side t).B x✝ * (side t).Pz x✝ * ((side t).B x✝)ᵀ)
  · rw [sq]
  --> ⊢ ↑(scal t 2) = ↑(scal t 9) ^ 2 * (side t).s2
  · exact (mul_div_cancel₀ _ (pow_ne_zero _ h)).symm

theorem Wb (hu : u < d_sides) : Loc Ends (fibre t) (Wb ℝ t u) fun s => (scal t 9 : ℝ) ^ 3 • (pair t u).Wb s :=
  ((((((W ht h u).mul (Nz ht)).mul (WT ht h u)).mul (Nu hu)).mul l).mul (BB h).1).congr fun _ => by
    --> ⊢ ↑(scal t 9) • (pair t u).W x✝ * (side t).Nz x✝ * ↑(scal t 9) • ((pair t u).W x✝)ᵀ * (pair t u).Nu x✝ * (Jr t 0 * (Lr t 0 x✝)ᵀ) * ↑(scal t 9) • (side t).B x✝ = ↑(scal t 9) ^ 3 • (pair t u).Wb x✝
    simp only [Matrix.mul_smul, Matrix.smul_mul, pow_three, mul_smul]; /-> ⊢ ↑(scal t 9) • ↑(scal t 9) • ↑(scal t 9) • ((pair t u).W x✝ * (side t).Nz x✝ * ((pair t u).W x✝)ᵀ * (pair t u).Nu x✝ * (Jr t 0 * (Lr t 0 x✝)ᵀ) * (side t).B x✝) = ↑(scal t 9) • ↑(scal t 9) • ↑(scal t 9) • (pair t u).Wb x✝ -/ rfl

end Loc

namespace Rel

variable [H : Ok] (ht : t < d_sides) (hu : u < d_sides)
include ht

theorem hat (h : BondOk t u x) (hu : u < d_sides) : Rel (fibre t) (fibre u) (hat ℝ t u x) (edge (Kr t u x) (Lr t x) (Jr t x) (Lr u x)) :=
  (Loc.lT ht).edge .Lt (h.tr ht hu)

theorem Gh : Rel (fibre t) (fibre t) (Blk.hat ℝ t t 1) (side t).Gh := hat ht (H.side t ht).V ht

theorem all (e : d_other t = u) : Rel (fibre u) (fibre t) (fh ℝ t u * (C ℝ t)ᵀ) (pair t u).v1h ∧ Rel (fibre u) (fibre t) (rhoU ℝ t u) (pair t u).rhoU ∧
    Rel (fibre t) (fibre t) (rhoZ ℝ t u) (pair t u).rhoZ ∧ Rel (fibre t) (fibre t) (TT ℝ t u)
      ((pair t u).Dᵀ * (wt Idx (side u).ka * wt Idx (side u).ka) * (pair t u).D) := by
  have S := H.side t ht
  --> S : SideOk t
  have hu := e ▸ S.other_lt
  --> hu : u < d_sides
  have K : BondOk t u 0 := e ▸ S.K
  have J : Jr u 0 = Jr t 0 := e ▸ Jr_far ht
  have CT {t} : Rel (fibre t) (fibre t) (C ℝ t)ᵀ (bd (side t).C)ᵀ := Loc.CT.1.congr (bd_tr _).symm
  have f : Rel _ _ (fh ℝ t u) (pair t u).fh := Loc.C.1.mul ((hat hu (by simpa only [← e, S.other_other] using (H.side u hu).K) ht).congr (by rw [J]; /-> ⊢ edge (Kr u t 0) (Lr u 0) (Jr t 0) (Lr t 0) = edge (pair t u).K (pair t u).s.Lu (pair t u).Ju (pair t u).r.Lu -/ rfl))
  --> f : Rel (fibre u) (fibre t) (fh ℝ t u) (pair t u).fh
  have fT : Rel _ _ (fhT ℝ t u) (pair t u).fhᵀ := ((hat ht K hu).mul CT).congr (by
    --> ⊢ edge (Kr t u 0) (Lr t 0) (Jr t 0) (Lr u 0) * (bd (side u).C)ᵀ = (pair t u).fhᵀ
    rw [Pair.fh, Matrix.transpose_mul, Alg.edge_tr, ← K.tr ht hu, Jr, ← Matrix.diagonal_transpose]; /-> ⊢ edge (Kr u t 0)ᵀ (Lr t 0) (Matrix.diagonal ((ends (d_m t 0) 0).vec fun e a x => ↑(dJ t 0 e a)))ᵀ (Lr u 0) * (bd (side u).C)ᵀ = edge (pair t u).Kᵀ (pair t u).r.Lu (pair t u).Juᵀ (pair t u).s.Lu * (bd (pair t u).s.C)ᵀ -/ rfl)
  --> fT : Rel (fibre t) (fibre u) (fhT ℝ t u) (pair t u).fhᵀ
  have Q := (Gh hu).mul f
  --> Q : Rel (fibre u) (fibre t) (Blk.hat ℝ u u 1 * fh ℝ t u) ((side u).Gh * (pair t u).fh)
  have one {t u} : (.of fun _ _ => (1 : ℕ)) = (ones : Matrix (Col t) (Col u) ℝ) := by rw [Nat.cast_one]; /-> ⊢ (Matrix.of fun x x_1 => 1) = ones -/ rfl
  --> one : ∀ {t u : ℕ}, (Matrix.of fun x x_1 => ↑1) = ones
  have Yu {t} : Loc _ _ (Lt ℝ t 0 * (C ℝ t)ᵀ) fun s => ((side t).Yu s)ᵀ := (Loc.Lt.mul .CT).congr fun _ => (Matrix.transpose_mul ..).symm
  --> Yu : ∀ {t : ℕ}, Loc Ends (fibre t) (Lt ℝ t 0 * (C ℝ t)ᵀ) fun s => ((side t).Yu s)ᵀ
  have Yz : Loc _ _ (Lt ℝ t 1 * C ℝ t) fun s => ((side t).Yz s)ᵀ := (Loc.Lt.mul .C).congr fun _ => (Matrix.transpose_mul _ᵀ _).symm
  --> Yz : Loc Ends (fibre t) (Lt ℝ t 1 * C ℝ t) fun s => ((side t).Yz s)ᵀ
  simp only [rhoU, rhoZ, TT, Matrix.mul_assoc _ (Lt ℝ _ _)]
  refine ⟨f.mul CT, ((Q.mul CT).mul (Gh ht)).sub (.smul (Loc.edge ?_ Yu one) _), (fT.mul Q).sub (.smul (Loc.edge ?_ Yz one) _),
    .mul (.mul (.congr ((fT.mul (Gh hu)).sub (((Loc.CT.mul (.L ht)).mul Loc.MM.2).edge Yu one)) ?_) ((diagonal _).congr ?_))
      (Q.sub (((Loc.C.mul (.L hu)).mul Loc.MM.1).edge Yz one))⟩
  --> ⊢ Loc (fibre u) Ends (C ℝ u * L ℝ u 0 * Blk.J ℝ u 0) fun s => (pair t u).s.Yu s * (pair t u).Ju
  · simpa only [Side.Yu, Matrix.mul_assoc, J] using! Loc.C.mul (.lT (x := 0) hu)
  --> ⊢ Loc (fibre t) Ends ((C ℝ t)ᵀ * L ℝ t 1 * Blk.J ℝ t 1) fun s => (pair t u).r.Yz s * (pair t u).r.J
  · simpa only [Side.Yz, Matrix.mul_assoc] using! Loc.CT.mul (.lT (x := 1) ht)
  --> ⊢ (pair t u).fhᵀ * (side u).Gh - edge ones (fun s => ((side t).C s)ᵀ * Lr t 1 s) (Mr t)ᵀ (side u).Yu = (pair t u).Dᵀ
  · rw [Pair.D, Matrix.transpose_sub, Alg.edge_tr, Pair.Q, Matrix.transpose_mul, Alg.Gh_tr (pair_valid ht hu).s]; /-> ⊢ … = (pair t u).fhᵀ * (pair t u).s.Gh - edge onesᵀ (pair t u).r.Yz (pair t u).Mᵀ (pair t u).s.Yu -/ rfl
  --> ⊢ (Matrix.diagonal fun i => ↑((fun o x x_1 => ↑(d_wt u 2 o) ^ 2) ↑i.1.fst ↑i.2.1 ↑i.2.2.1)) = wt Idx (side u).ka * wt Idx (side u).ka
  · simp [wt, side, sq]

end Rel

end Blk
end
end

section -- Blk.Step
/-! What each primitive does to a block tensor.  Owner: helper2. -/

namespace Blk

open Numerics Finset Ctm Ma
open scoped Matrix

variable {K : Type} [Field K] {t u x h o j d : ℕ} {m m' : ℕ → ℕ} {X X' : (o j i T' : ℕ) → K} {N N' : (o j e T a T' : ℕ) → K}
  {v v' : ℕ → K} {w w' : (e T a : ℕ) → K} {f : (o c e a q q' : ℕ) → K} {V V' : ℕ → Space}

theorem fullX_congr (E : ∀ o < d_no t, ∀ j < t_ns (d_ty t o), ∀ i < d_chi t o j, ∀ T' < t_n (d_ty t o) j h, X o j i T' = X' o j i T') :
    fullX t h X = fullX t h X' :=
  tens_congr fun o ho _ _ _ _ j hj i hi _ _ => sum_lt fun T hT => by rw [E o ho j hj i hi T hT]

theorem fullN_congr (E : ∀ o < d_no t, ∀ j < t_ns (d_ty t o), ∀ e < t_ne, ∀ T < t_n (d_ty t o) j e, ∀ a < m e, ∀ T' < t_n (d_ty t o) j h,
    N o j e T a T' = N' o j e T a T') : fullN t m h N = fullN t m h N' :=
  tens_congr fun o ho _ _ _ _ e he a ha _ _ => sum_lt fun j hj => sum_lt fun T hT => sum_lt fun _ h => by rw [E o ho j hj e he T hT a ha _ h]

theorem fullV_congr (E : ∀ i < d_chi t o j, v i = v' i) : fullV t o j v = fullV t o j v' :=
  tens_congr fun _ _ _ _ _ _ _ _ i hi _ _ => if_ctx_congr .rfl (by rintro ⟨rfl, rfl, -⟩; rw [E i hi]) fun _ => rfl

theorem fullW_congr (E : ∀ e < t_ne, ∀ T < t_n (d_ty t o) j e, ∀ a < m e, w e T a = w' e T a) : fullW t m o j w = fullW t m o j w' :=
  tens_congr fun _ _ _ _ _ _ e he a ha _ _ => if_congr .rfl (sum_lt fun T hT => by rw [E e he T hT a ha]) rfl

/-- Use with `SideOk.m_far`. -/
theorem fullN_far (E : ∀ e < t_ne, m e = m' e) : fullN t m h N = fullN t m' h N := tens_ends E
theorem fullW_far (E : ∀ e < t_ne, m e = m' e) : fullW t m o j w = fullW t m' o j w := tens_ends E

theorem tens_lin (a b : K) {g} : a • (tens t V f : Ten K t d) + b • tens t V g = tens t V fun o c e i q p => a * f o c e i q p + b * g o c e i q p := by
  ext i q; /-> i : Col t × Idx;  q : Fin d  ⊢ (a • tens t V f + b • tens t V g) i q = tens t V (fun o c e i q p => …) i q -/ simp [tens, Space.vec, ite_add_ite]

theorem lin_of {α} [AddCommGroup α] [Module K α] {F : α → (o c e a q q' : ℕ) → K}
    (h : ∀ (a b : K) x y o c e i q p, F (a • x + b • y) o c e i q p = a * F x o c e i q p + b * F y o c e i q p) :
    IsLinearMap K fun x => (tens t V (F x) : Ten K t d) := by
  have (a b : K) (x y) := tens_lin (t := t) (d := d) (V := V) (f := F x) (g := F y) a b
  --> this : ∀ (a b : K) (x y : α), a • tens t V (F x) + b • tens t V (F y) = tens t V fun o c e i q p => a * F x o c e i q p + b * F y o c e i q p
  simp only [← h] at this
  --> this : ∀ (a b : K) (x y : α), … = tens t V fun o c e i q p => F (a • x + b • y) o c e i q p
  exact ⟨fun x y => by simpa using (this 1 1 x y).symm, fun a x => by simpa using (this a 0 x x).symm⟩

theorem fullX_lin : IsLinearMap K (fullX (K := K) t h) := lin_of (by simp [mul_sum, add_mul, sum_add_distrib, mul_assoc])
theorem fullN_lin : IsLinearMap K (fullN (K := K) t m h) := lin_of (by simp [atN, mul_sum, add_mul, sum_add_distrib, mul_assoc])
theorem fullV_lin : IsLinearMap K (fullV (K := K) t o j) := lin_of (by simp [add_mul, mul_assoc, ite_add_ite])
theorem fullW_lin : IsLinearMap K (fullW (K := K) t m o j) := lin_of (by simp [mul_sum, add_mul, sum_add_distrib, mul_assoc, ite_add_ite])

theorem scale_tens (s) : scale K t s * (tens t V f : Ten K t d) = tens t V fun o c e a q p => s o e a * f o c e a q p := by
  ext i q; /-> i : Col t × Idx;  q : Fin d  ⊢ (scale K t s * tens t V f) i q = tens t V (fun o c e a q p => ↑(s o e a) * f o c e a q p) i q -/ simp [scale, tens, Space.vec]

theorem scale_X (s) : scale K t s * fullX t h X = fullX t h fun o j i T' => s o j i * X o j i T' := by
  simp only [fullX, scale_tens, mul_sum, mul_assoc]

theorem scale_N (s) : scale K t s * fullN t m h N = fullN t m h fun o j e T a T' => s o e a * N o j e T a T' :=
  (scale_tens s).trans (tens_congr (by simp only [atN, mul_sum, mul_assoc, implies_true]))

theorem scale_W (s) : scale K t s * fullW t m o j w = fullW t m o j fun e T a => s o e a * w e T a := by
  simp +contextual only [fullW, scale_tens, mul_ite, mul_zero, mul_sum, mul_assoc]

/-- (B). -/
theorem bond_N {W : ℕ → ℕ → ℕ} (E : ∀ o < d_no t, ∀ c < t_size (d_ty t o), ∀ q' < t_dim h, ∀ e < t_ne, ∀ a < m e, ∀ q < t_dim e,
    ∑ o' ∈ range (d_no u), ∑ c' ∈ range (t_size (d_ty u o')), W (d_col u o' c') (d_col t o c) * atN u h N o' c' e a q q' = atN t h N' o c e a q q') :
    bond K t u W * fullN u m h N = fullN t m h N' := by
  refine .trans (Matrix.ext fun i q => ?_) (tens_congr E)
  --> i : Col t × Idx;  q : Fin (t_dim h)
  --> ⊢ (bond K t u W * fullN u m h N) i q = tens t (ends m) (fun o c e a q q' => ∑ o' ∈ range (d_no u), ∑ c' ∈ range (t_size (d_ty u o')), ↑(W (d_col u o' c') (d_col t o c)) * atN u h N o' c' e a q q') i q
  simp only [bond_mul_apply, fullN, tens, Space.vec, Matrix.of_apply, mul_ite, mul_zero, sum_ite_irrel, sum_const_zero, ← sum_col, Col.num]

theorem kron_tens (F : ∀ o < d_no t, (V' o).Fits) (E : ∀ o, (V' o).n = (V o).n ∧ (V' o).d = (V o).d) (A) :
    kron K t V V' A * (tens t V' f : Ten K t d) = tens t V fun o c e a q p => ∑ b ∈ range ((V' o).m e), A o e a b * f o c e b q p :=
  (mat_tens F fun o _ e a q e' b q' => if e = e' ∧ q = q' then (A o e a b : K) else 0).trans <|
    tens_congr fun o _ _ _ _ _ e he _ _ q hq => by simp [Space.sum, ite_and, E, he, hq]

theorem swap {s s' : Finset ℕ} (a b : ℕ → K) (f : ℕ → ℕ → K) : ∑ i ∈ s, a i * ∑ j ∈ s', f i j * b j = ∑ j ∈ s', (∑ i ∈ s, a i * f i j) * b j := by
  simp only [mul_sum, sum_mul, mul_assoc]; /-> ⊢ ∑ x ∈ s, ∑ i ∈ s', a x * (f x i * b i) = ∑ x ∈ s', ∑ x_1 ∈ s, a x_1 * (f x_1 x * b x) -/ exact sum_comm

theorem sum_swap {s s' : Finset ℕ} {f g : ℕ → ℕ → K} (h : ∀ i j, f i j = g i j) : ∑ i ∈ s, ∑ j ∈ s', f i j = ∑ j ∈ s', ∑ i ∈ s, g i j := by
  simp only [h]; /-> ⊢ ∑ x ∈ s, ∑ x_1 ∈ s', g x x_1 = ∑ j ∈ s', ∑ i ∈ s, g i j -/ exact sum_comm

/-- (O), for combinations of legs. -/
theorem SectorOk.pair [Nice K] {ty c e j' p p'} (S : SectorOk ty j) (hc : c < t_size ty) (he : e < t_ne) (hj : j' < t_ns ty)
    (hp : p < t_d ty j) (hp' : p' < t_d ty j') (a b : ℕ → K) :
    ∑ q ∈ range (t_dim e), (∑ T ∈ range (t_n ty j e), a T * leg ty j e T p c q) * (∑ T ∈ range (t_n ty j' e), b T * leg ty j' e T p' c q) / t_N e q =
      if j = j' ∧ p = p' then (∑ T ∈ range (t_n ty j e), a T * (t_g ty j e T * b T)) * t_M ty j p else 0 := by
  trans ∑ T ∈ range (t_n ty j e), ∑ T' ∈ range (t_n ty j' e), a T * b T' * if j = j' ∧ T = T' ∧ p = p' then (t_g ty j e T * t_M ty j p : K) else 0
  --> ⊢ … = ∑ T ∈ range (t_n ty j e), ∑ T' ∈ range (t_n ty j' e), a T * b T' * if j = j' ∧ T = T' ∧ p = p' then ↑(t_g ty j e T) * ↑(t_M ty j p) else 0
  · simp only [sum_mul_sum, sum_div, sum_comm (s := range (t_dim e))]
    --> ⊢ ∑ x ∈ range (t_n ty j e), ∑ y ∈ range (t_n ty j' e), ∑ x_1 ∈ range (t_dim e), a x * ↑(leg ty j e x p c x_1) * (b y * ↑(leg ty j' e y p' c x_1)) / ↑(t_N e x_1) = …
    refine sum_lt fun T hT => sum_lt fun T' hT' => ?_
    --> T : ℕ;  hT : T < t_n ty j e;  T' : ℕ;  hT' : T' < t_n ty j' e
    --> ⊢ ∑ x ∈ range (t_dim e), a T * ↑(leg ty j e T p c x) * (b T' * ↑(leg ty j' e T' p' c x)) / ↑(t_N e x) = …
    rw [← S.O K hc he hj hT hT' hp hp', mul_sum]
    --> ⊢ … = ∑ i ∈ range (t_dim e), a T * b T' * (↑(leg ty j e T p c i) * ↑(leg ty j' e T' p' c i) / ↑(t_N e i))
    exact sum_lt fun _ _ => by ring
  --> ⊢ (∑ T ∈ range (t_n ty j e), ∑ T' ∈ range (t_n ty j' e), a T * b T' * if j = j' ∧ T = T' ∧ p = p' then ↑(t_g ty j e T) * ↑(t_M ty j p) else 0) = …
  split_ifs with E
  --> E : j = j' ∧ p = p'
  --> ⊢ (∑ T ∈ range (t_n ty j e), ∑ T' ∈ range (t_n ty j' e), a T * b T' * if j = j' ∧ T = T' ∧ p = p' then ↑(t_g ty j e T) * ↑(t_M ty j p) else 0) = (∑ T ∈ range (t_n ty j e), a T * (↑(t_g ty j e T) * b T)) * ↑(t_M ty j p)
  · obtain ⟨rfl, rfl⟩ := E
    --> hj : j < t_ns ty;  hp' : p < t_d ty j
    --> ⊢ (∑ T ∈ range (t_n ty j e), ∑ T' ∈ range (t_n ty j e), a T * b T' * if j = j ∧ T = T' ∧ p = p then ↑(t_g ty j e T) * ↑(t_M ty j p) else 0) = …
    rw [sum_mul]
    --> ⊢ … = ∑ i ∈ range (t_n ty j e), a i * (↑(t_g ty j e i) * b i) * ↑(t_M ty j p)
    exact sum_lt fun T hT => by simp [hT]; /-> T : ℕ;  hT : T < t_n ty j e  ⊢ a T * b T * (↑(t_g ty j e T) * ↑(t_M ty j p)) = a T * (↑(t_g ty j e T) * b T) * ↑(t_M ty j p) -/ ring
  --> E : ¬(j = j' ∧ p = p')
  --> ⊢ (∑ T ∈ range (t_n ty j e), ∑ T' ∈ range (t_n ty j' e), a T * b T' * if j = j' ∧ T = T' ∧ p = p' then ↑(t_g ty j e T) * ↑(t_M ty j p) else 0) = 0
  · simp [and_left_comm (a := j = j'), E]

variable [H : Ok] (ht : t < d_sides)
include ht

theorem kron_X (A) : kron K t (fibre t) (fibre t) A * fullX t h X = fullX t h fun o j i T' => ∑ k ∈ range (d_chi t o j), A o j i k * X o j k T' := by
  simp only [fullX, kron_tens (fibre_fits ht) fun _ => ⟨rfl, rfl⟩, swap]

theorem kron_V (A) : kron K t (fibre t) (fibre t) A * fullV t o j v = fullV t o j fun i => ∑ k ∈ range (d_chi t o j), A o j i k * v k := by
  simp +contextual only [fullV, kron_tens (fibre_fits ht) fun _ => ⟨rfl, rfl⟩, mul_ite, mul_zero, sum_ite_irrel, sum_const_zero, sum_mul, mul_assoc]

theorem dot_X [Nice K] (hh : h < t_ne) (s) : dot (fibre t) s (t_N h) (fullX t h X) (fullX t h X') = ∑ o ∈ range (d_no t), ∑ j ∈ range (t_ns (d_ty t o)),
    (∑ c ∈ range (t_size (d_ty t o)), s o c : K) * (t_d (d_ty t o) j *
      ∑ i ∈ range (d_chi t o j), ∑ T ∈ range (t_n (d_ty t o) j h), X o j i T * (t_g (d_ty t o) j h T * X' o j i T)) := by
  refine (dot_tens (fibre_fits ht) ..).trans (sum_lt fun o ho => sum_comm.trans (sum_lt fun j hj => ?_))
  --> o : ℕ;  ho : o < d_no t;  j : ℕ;  hj : j < (fibre t o).n
  --> ⊢ ∑ x ∈ range (t_size (d_ty t o)), ∑ a ∈ range ((fibre t o).m j), ∑ q ∈ range ((fibre t o).d j), (fun e a q => ↑(s o x) / ↑((fibre t o).N e q) * ∑ p ∈ range (t_dim h), ((∑ T ∈ range (t_n (d_ty t o) e h), X o e a T * ↑(leg (d_ty t o) e h T q x p)) * ∑ T ∈ range (t_n (d_ty t o) e h), X' o e a T * ↑(leg (d_ty t o) e h T q x p)) / ↑(t_N h p)) j a q = …
  rw [sum_mul]
  --> ⊢ … = ∑ i ∈ range (t_size (d_ty t o)), ↑(s o i) * …
  refine sum_lt fun c hc => ?_
  --> c : ℕ;  hc : c < t_size (d_ty t o)
  --> ⊢ ∑ a ∈ range ((fibre t o).m j), ∑ q ∈ range ((fibre t o).d j), (fun e a q => ↑(s o c) / ↑((fibre t o).N e q) * ∑ p ∈ range (t_dim h), ((∑ T ∈ range (t_n (d_ty t o) e h), X o e a T * ↑(leg (d_ty t o) e h T q c p)) * ∑ T ∈ range (t_n (d_ty t o) e h), X' o e a T * ↑(leg (d_ty t o) e h T q c p)) / ↑(t_N h p)) j a q = ↑(s o c) * …
  rw [mul_sum, mul_sum]
  --> ⊢ … = ∑ i ∈ range (d_chi t o j), ↑(s o c) * (↑(t_d (d_ty t o) j) * …)
  refine sum_lt fun i _ => ?_
  --> i : ℕ;  x✝ : i < (fibre t o).m j  ⊢ ∑ q ∈ range ((fibre t o).d j), … j i q = …
  rw [mul_left_comm, ← congrArg (Nat.cast (R := K)) (card_range (t_d _ j)), ← nsmul_eq_mul, ← sum_const]
  --> ⊢ … = ∑ _x ∈ range (t_d (d_ty t o) j), ↑(s o c) * …
  refine sum_lt fun p hp => ?_
  --> p : ℕ;  hp : p < (fibre t o).d j
  --> ⊢ (fun e a q => ↑(s o c) / ↑((fibre t o).N e q) * ∑ p ∈ range (t_dim h), ((∑ T ∈ range (t_n (d_ty t o) e h), X o e a T * ↑(leg (d_ty t o) e h T q c p)) * ∑ T ∈ range (t_n (d_ty t o) e h), X' o e a T * ↑(leg (d_ty t o) e h T q c p)) / ↑(t_N h p)) j i p = ↑(s o c) * ∑ T ∈ range (t_n (d_ty t o) j h), X o j i T * (↑(t_g (d_ty t o) j h T) * X' o j i T)
  dsimp only
  --> ⊢ ↑(s o c) / ↑(t_M (d_ty t o) j p) * ∑ p_1 ∈ range (t_dim h), ((∑ T ∈ range (t_n (d_ty t o) j h), X o j i T * ↑(leg (d_ty t o) j h T p c p_1)) * ∑ T ∈ range (t_n (d_ty t o) j h), X' o j i T * ↑(leg (d_ty t o) j h T p c p_1)) / ↑(t_N h p_1) = …
  rw [(block ht ho hj).pair hc hh hj hp hp, if_pos ⟨rfl, rfl⟩, ← mul_assoc, mul_right_comm, div_mul_cancel₀ _ (((block ht ho hj).M p hp).ne K)]

theorem dot_V [Nice K] (ho : o < d_no t) (hj : j < t_ns (d_ty t o)) (s) : dot (fibre t) s (t_M (d_ty t o) j) (fullV t o j v) (fullV t o j v') =
    (∑ c ∈ range (t_size (d_ty t o)), s o c : K) * (t_d (d_ty t o) j * ∑ i ∈ range (d_chi t o j), v i * v' i) := by
  rw [fullV, fullV, dot_tens (fibre_fits ht), sum_only ho fun _ _ e => by simp [e, Space.sum], sum_mul]
  --> ⊢ (∑ c ∈ range (t_size (d_ty t o)), (fibre t o).sum fun e a q => ↑(s o c) / ↑((fibre t o).N e q) * ∑ p ∈ range (t_d (d_ty t o) j), ((if o = o ∧ j = e ∧ p = q then v a * ↑(t_M (d_ty t o) j p) else 0) * if o = o ∧ j = e ∧ p = q then v' a * ↑(t_M (d_ty t o) j p) else 0) / ↑(t_M (d_ty t o) j p)) = ∑ i ∈ range (t_size (d_ty t o)), ↑(s o i) * …
  refine sum_lt fun c hc => (sum_only hj fun _ _ e => by simp [e]).trans ?_
  --> c : ℕ;  hc : c < t_size (d_ty t o)
  --> ⊢ ∑ a ∈ range ((fibre t o).m j), ∑ q ∈ range ((fibre t o).d j), (fun e a q => …) j a q = ↑(s o c) * …
  rw [mul_sum, mul_sum]
  --> ⊢ … = ∑ i ∈ range (d_chi t o j), ↑(s o c) * (↑(t_d (d_ty t o) j) * (v i * v' i))
  refine sum_lt fun i _ => ?_
  --> i : ℕ;  x✝ : i < (fibre t o).m j  ⊢ ∑ q ∈ range ((fibre t o).d j), … j i q = …
  rw [mul_left_comm, ← congrArg (Nat.cast (R := K)) (card_range (t_d _ j)), ← nsmul_eq_mul, ← sum_const]
  --> ⊢ … = ∑ _x ∈ range (t_d (d_ty t o) j), ↑(s o c) * (v i * v' i)
  refine sum_lt fun p hp => ?_
  --> p : ℕ;  hp : p < (fibre t o).d j  ⊢ … j i p = ↑(s o c) * (v i * v' i)
  have := ((block ht ho hj).M p hp).ne K
  --> this : ↑(t_M (d_ty t o) j p) ≠ 0
  dsimp only
  --> ⊢ ↑(s o c) / ↑(t_M (d_ty t o) j p) * ∑ p_1 ∈ range (t_d (d_ty t o) j), ((if o = o ∧ j = j ∧ p_1 = p then v i * ↑(t_M (d_ty t o) j p_1) else 0) * if o = o ∧ j = j ∧ p_1 = p then v' i * ↑(t_M (d_ty t o) j p_1) else 0) / ↑(t_M (d_ty t o) j p_1) = ↑(s o c) * (v i * v' i)
  rw [sum_only hp fun _ _ e => by simp [e.symm]]
  --> ⊢ ↑(s o c) / ↑(t_M (d_ty t o) j p) * (((if o = o ∧ j = j ∧ p = p then v i * ↑(t_M (d_ty t o) j p) else 0) * if o = o ∧ j = j ∧ p = p then v' i * ↑(t_M (d_ty t o) j p) else 0) / ↑(t_M (d_ty t o) j p)) = ↑(s o c) * (v i * v' i)
  simp only [and_self, if_true]
  --> ⊢ ↑(s o c) / ↑(t_M (d_ty t o) j p) * (v i * ↑(t_M (d_ty t o) j p) * (v' i * ↑(t_M (d_ty t o) j p)) / ↑(t_M (d_ty t o) j p)) = ↑(s o c) * (v i * v' i)
  field_simp

variable (hx : x < 2)
include hx

theorem kron_N (A) : kron K u (ends m) (ends (d_m t x)) A * fullN u (d_m t x) h N =
    fullN u m h fun o j e T a T' => ∑ b ∈ range (d_m t x e), A o e a b * N o j e T b T' := by
  refine (kron_tens (V := ends m) (ends_fits ht hx) (fun _ => ⟨rfl, rfl⟩) A).trans (tens_congr fun _ _ _ _ _ _ e _ _ _ _ _ => ?_)
  --> x✝⁹ : x✝¹⁰ < d_no u;  x✝⁷ : x✝⁸ < t_size (d_ty u x✝¹⁰);  x✝⁵ : x✝⁶ < t_dim h;  e : ℕ
  --> x✝⁴ : e < (ends m x✝¹⁰).n;  x✝² : x✝³ < (ends m x✝¹⁰).m e;  x✝ : x✝¹ < (ends m x✝¹⁰).d e
  --> ⊢ ∑ b ∈ range ((ends (d_m t x) x✝¹⁰).m e), ↑(A x✝¹⁰ e x✝³ b) * atN u h N x✝¹⁰ x✝⁸ e b x✝¹ x✝⁶ = atN u h (fun o j e T a T' => …) x✝¹⁰ x✝⁸ e x✝³ x✝¹ x✝⁶
  simp only [atN, ← swap]
  simp only [mul_sum, sum_comm (s := range (d_m t x e))]

theorem kron_W (A) : kron K u (ends m) (ends (d_m t x)) A * fullW u (d_m t x) o j w =
    fullW u m o j fun e T a => ∑ b ∈ range (d_m t x e), A o e a b * w e T b := by
  simp +contextual only [fullW, kron_tens (V := ends m) (ends_fits ht hx) fun _ => ⟨rfl, rfl⟩, mul_ite, mul_zero, sum_ite_irrel, sum_const_zero, swap]

theorem L_tens : L K t x * (tens t (ends (d_m t x)) f : Ten K t d) = tens t (fibre t) fun o c j i p q' => (ends (d_m t x) o).sum fun e a q =>
    (∑ T ∈ range (t_n (d_ty t o) j e), dL t x o j i e T a * leg (d_ty t o) j e T p c q : K) * f o c e a q q' / t_N e q := by
  simp only [mul_div_right_comm]; rw [← mat_tens (ends_fits ht hx)]; /-> ⊢ L K t x * tens t (ends (d_m t x)) f = (bd fun s => (fibre t ↑s.fst).mat (ends (d_m t x) ↑s.fst) fun j i p e a q => (∑ T ∈ range (t_n (d_ty t ↑s.fst) j e), ↑(dL t x (↑s.fst) j i e T a) * ↑(leg (d_ty t ↑s.fst) j e T p (↑s.snd) q)) / ↑(t_N e q)) * tens t (ends (d_m t x)) f -/ rfl

omit hx in
theorem Lt_tens : Lt K t x * (tens t (fibre t) f : Ten K t d) = tens t (ends (d_m t x)) fun o c e a q q' => (fibre t o).sum fun j i p =>
    (∑ T ∈ range (t_n (d_ty t o) j e), dL t x o j i e T a * leg (d_ty t o) j e T p c q : K) * f o c j i p q' / t_M (d_ty t o) j p := by
  simp only [mul_div_right_comm]; rw [← mat_tens (fibre_fits ht)]; /-> ⊢ Lt K t x * tens t (fibre t) f = (bd fun s => (ends (d_m t x) ↑s.fst).mat (fibre t ↑s.fst) fun e a q j i p => (∑ T ∈ range (t_n (d_ty t ↑s.fst) j e), ↑(dL t x (↑s.fst) j i e T a) * ↑(leg (d_ty t ↑s.fst) j e T p (↑s.snd) q)) / ↑(t_M (d_ty t ↑s.fst) j p)) * tens t (fibre t) f -/ rfl

omit hx in
theorem Lt_X : Lt K t x * fullX t h X = fullN t (d_m t x) h fun o j e T a T' => ∑ i ∈ range (d_chi t o j), dL t x o j i e T a * X o j i T' := by
  refine (Lt_tens ht).trans (tens_congr fun o _ _ _ _ _ e _ _ _ _ _ => sum_lt fun j _ => ?_)
  --> o : ℕ;  x✝¹⁰ : o < d_no t;  x✝⁸ : x✝⁹ < t_size (d_ty t o);  x✝⁶ : x✝⁷ < t_dim h;  e : ℕ
  --> x✝⁵ : e < (ends (d_m t x) o).n;  x✝³ : x✝⁴ < (ends (d_m t x) o).m e
  --> x✝¹ : x✝² < (ends (d_m t x) o).d e;  j : ℕ;  x✝ : j < (fibre t o).n  ⊢ (long)
  simp only [sum_mul_sum, sum_div, sum_comm (s := range (t_d _ j)) (t := range (t_n ..))]
  exact (sum_comm_cycle.symm.trans (sum_lt fun _ _ => sum_lt fun _ _ => sum_lt fun _ _ => sum_lt fun _ _ => by ring))

variable [Nice K]

omit hx in
theorem Lt_V (hj : j < t_ns (d_ty t o)) :
    Lt K t x * fullV t o j v = fullW t (d_m t x) o j fun e T a => ∑ i ∈ range (d_chi t o j), dL t x o j i e T a * v i := by
  refine (Lt_tens ht).trans (tens_congr fun o' ho _ _ p hp e _ _ _ _ _ => ?_)
  --> o' : ℕ;  ho : o' < d_no t;  x✝⁵ : x✝⁶ < t_size (d_ty t o');  p : ℕ;  hp : p < t_d (d_ty t o) j;  e : ℕ
  --> x✝⁴ : e < (ends (d_m t x) o').n;  x✝² : x✝³ < (ends (d_m t x) o').m e
  --> x✝ : x✝¹ < (ends (d_m t x) o').d e
  --> ⊢ ((fibre t o').sum fun j_1 i p_1 => ((∑ T ∈ range (t_n (d_ty t o') j_1 e), ↑(dL t x o' j_1 i e T x✝³) * ↑(leg (d_ty t o') j_1 e T p_1 x✝⁶ x✝¹)) * if o = o' ∧ j = j_1 ∧ p = p_1 then v i * ↑(t_M (d_ty t o) j p) else 0) / ↑(t_M (d_ty t o') j_1 p_1)) = if o = o' then ∑ T ∈ range (t_n (d_ty t o) j e), (fun e T a => …) e T x✝³ * ↑(leg (d_ty t o) j e T p x✝⁶ x✝¹) else 0
  split_ifs with E
  swap; /-> E : ¬o = o'  ⊢ ((fibre t o').sum fun j_1 i p_1 => ((∑ T ∈ range (t_n (d_ty t o') j_1 e), ↑(dL t x o' j_1 i e T x✝³) * ↑(leg (d_ty t o') j_1 e T p_1 x✝⁶ x✝¹)) * if o = o' ∧ j = j_1 ∧ p = p_1 then v i * ↑(t_M (d_ty t o) j p) else 0) / ↑(t_M (d_ty t o') j_1 p_1)) = 0 -/ · simp [E, Space.sum]
  --> E : o = o'
  --> ⊢ ((fibre t o').sum fun j_1 i p_1 => ((∑ T ∈ range (t_n (d_ty t o') j_1 e), ↑(dL t x o' j_1 i e T x✝³) * ↑(leg (d_ty t o') j_1 e T p_1 x✝⁶ x✝¹)) * if o = o' ∧ j = j_1 ∧ p = p_1 then v i * ↑(t_M (d_ty t o) j p) else 0) / ↑(t_M (d_ty t o') j_1 p_1)) = ∑ T ∈ range (t_n (d_ty t o) j e), (fun e T a => ∑ i ∈ range (d_chi t o j), ↑(dL t x o j i e T a) * v i) e T x✝³ * ↑(leg (d_ty t o) j e T p x✝⁶ x✝¹)
  subst E
  --> ho : o < d_no t;  x✝³ : x✝⁶ < t_size (d_ty t o);  x✝² : e < (ends (d_m t x) o).n
  --> x✝¹ : x✝⁵ < (ends (d_m t x) o).m e;  x✝ : x✝⁴ < (ends (d_m t x) o).d e
  --> ⊢ ((fibre t o).sum fun j_1 i p_1 => ((∑ T ∈ range (t_n (d_ty t o) j_1 e), ↑(dL t x o j_1 i e T x✝⁵) * ↑(leg (d_ty t o) j_1 e T p_1 x✝⁶ x✝⁴)) * if o = o ∧ j = j_1 ∧ p = p_1 then v i * ↑(t_M (d_ty t o) j p) else 0) / ↑(t_M (d_ty t o) j_1 p_1)) = ∑ T ∈ range (t_n (d_ty t o) j e), … e T x✝⁵ * ↑(leg (d_ty t o) j e T p x✝⁶ x✝⁴)
  simp only [mul_comm _ (v _), ← swap]
  --> ⊢ ((fibre t o).sum fun j_1 i p_1 => (… * if True ∧ j = j_1 ∧ p = p_1 then v i * ↑(t_M (d_ty t o) j p) else 0) / ↑(t_M (d_ty t o) j_1 p_1)) = ∑ i ∈ range (d_chi t o j), v i * ∑ j_1 ∈ range (t_n (d_ty t o) j e), ↑(dL t x o j i e j_1 x✝⁵) * ↑(leg (d_ty t o) j e j_1 p x✝⁶ x✝⁴)
  refine (sum_only hj fun _ _ e => by simp [e]).trans (sum_lt fun i _ => (sum_only hp fun _ _ e => by simp [e]).trans ?_)
  --> x✝⁴ : x✝⁷ < t_size (d_ty t o);  x✝² : x✝⁶ < (ends (d_m t x) o).m e
  --> x✝¹ : x✝⁵ < (ends (d_m t x) o).d e;  i : ℕ;  x✝ : i < (fibre t o).m j
  --> ⊢ (fun j_1 i p_1 => ((∑ T ∈ range (t_n (d_ty t o) j_1 e), ↑(dL t x o j_1 i e T x✝⁶) * ↑(leg (d_ty t o) j_1 e T p_1 x✝⁷ x✝⁵)) * …) / ↑(t_M (d_ty t o) j_1 p_1)) j i p = v i * ∑ j_1 ∈ range (t_n (d_ty t o) j e), ↑(dL t x o j i e j_1 x✝⁶) * ↑(leg (d_ty t o) j e j_1 p x✝⁷ x✝⁵)
  dsimp only
  --> ⊢ ((∑ T ∈ range (t_n (d_ty t o) j e), ↑(dL t x o j i e T x✝⁶) * ↑(leg (d_ty t o) j e T p x✝⁷ x✝⁵)) * if True ∧ j = j ∧ p = p then v i * ↑(t_M (d_ty t o) j p) else 0) / ↑(t_M (d_ty t o) j p) = …
  rw [if_pos (by simp), ← mul_assoc, mul_div_cancel_right₀ _ (((block ht ho hj).M p hp).ne K), mul_comm]

omit hx in
theorem pair_N {c e p} (ho : o < d_no t) (hc : c < t_size (d_ty t o)) (he : e < t_ne) (hj : j < t_ns (d_ty t o)) (hp : p < t_d (d_ty t o) j)
    (b : ℕ → K) (a q') : ∑ q ∈ range (t_dim e), (∑ T ∈ range (t_n (d_ty t o) j e), b T * leg (d_ty t o) j e T p c q) * atN t h N o c e a q q' / t_N e q =
      ∑ T' ∈ range (t_n (d_ty t o) j h), (∑ T ∈ range (t_n (d_ty t o) j e), b T * (t_g (d_ty t o) j e T * N o j e T a T')) * leg (d_ty t o) j h T' p c q' := by
  have S := (block ht ho hj).1
  --> S : SectorOk (d_ty t o) j
  unfold atN
  --> ⊢ ∑ q ∈ range (t_dim e), (… * ∑ j ∈ range (t_ns (d_ty t o)), ∑ T ∈ range (t_n (d_ty t o) j e), ∑ T' ∈ range (t_n (d_ty t o) j h), N o j e T a T' * ∑ p ∈ range (t_d (d_ty t o) j), ↑(leg (d_ty t o) j e T p c q) * ↑(leg (d_ty t o) j h T' p c q') / ↑(t_M (d_ty t o) j p)) / ↑(t_N e q) = …
  generalize d_ty t o = ty at *
  --> ty : ℕ;  hc : c < t_size ty;  hj : j < t_ns ty;  hp : p < t_d ty j;  S : SectorOk ty j
  --> ⊢ ∑ q ∈ range (t_dim e), ((∑ T ∈ range (t_n ty j e), b T * ↑(leg ty j e T p c q)) * ∑ j ∈ range (t_ns ty), ∑ T ∈ range (t_n ty j e), ∑ T' ∈ range (t_n ty j h), N o j e T a T' * ∑ p ∈ range (t_d ty j), ↑(leg ty j e T p c q) * ↑(leg ty j h T' p c q') / ↑(t_M ty j p)) / ↑(t_N e q) = ∑ T' ∈ range (t_n ty j h), (∑ T ∈ range (t_n ty j e), b T * (↑(t_g ty j e T) * N o j e T a T')) * ↑(leg ty j h T' p c q')
  have (j q : ℕ) : (∑ T ∈ range (t_n ty j e), ∑ T' ∈ range (t_n ty j h), N o j e T a T' * ∑ p ∈ range (t_d ty j), (leg ty j e T p c q * leg ty j h T' p c q' / t_M ty j p : K)) =
      ∑ p ∈ range (t_d ty j), ∑ T ∈ range (t_n ty j e), (∑ T' ∈ range (t_n ty j h), N o j e T a T' * leg ty j h T' p c q' / t_M ty j p) * leg ty j e T p c q := by
    simp only [mul_sum, sum_mul]
    --> ⊢ ∑ x ∈ range (t_n ty j e), ∑ x_1 ∈ range (t_n ty j h), ∑ i ∈ range (t_d ty j), N o j e x a x_1 * (↑(leg ty j e x i c q) * ↑(leg ty j h x_1 i c q') / ↑(t_M ty j i)) = ∑ x ∈ range (t_d ty j), ∑ x_1 ∈ range (t_n ty j e), ∑ i ∈ range (t_n ty j h), N o j e x_1 a i * ↑(leg ty j h i x c q') / ↑(t_M ty j x) * ↑(leg ty j e x_1 x c q)
    exact sum_comm_cycle.trans (sum_lt fun _ _ => sum_lt fun _ _ => sum_lt fun _ _ => by ring)
  simp only [this]
  --> ⊢ ∑ x ∈ range (t_dim e), ((∑ T ∈ range (t_n ty j e), b T * ↑(leg ty j e T p c x)) * ∑ x_1 ∈ range (t_ns ty), ∑ p ∈ range (t_d ty x_1), ∑ T ∈ range (t_n ty x_1 e), (∑ T' ∈ range (t_n ty x_1 h), N o x_1 e T a T' * ↑(leg ty x_1 h T' p c q') / ↑(t_M ty x_1 p)) * ↑(leg ty x_1 e T p c x)) / ↑(t_N e x) = …
  simp only [mul_sum (range (t_ns _)), mul_sum (range (t_d ..)), sum_div, sum_comm (s := range (t_dim e))]
  --> ⊢ ∑ x ∈ range (t_ns ty), ∑ y ∈ range (t_d ty x), ∑ x_1 ∈ range (t_dim e), ((∑ T ∈ range (t_n ty j e), b T * ↑(leg ty j e T p c x_1)) * ∑ T ∈ range (t_n ty x e), (∑ T' ∈ range (t_n ty x h), N o x e T a T' * ↑(leg ty x h T' y c q') / ↑(t_M ty x y)) * ↑(leg ty x e T y c x_1)) / ↑(t_N e x_1) = …
  rw [sum_lt fun _ hj => sum_lt fun _ hp' => S.pair hc he hj hp hp' b _]
  --> ⊢ (∑ i ∈ range (t_ns ty), ∑ i_1 ∈ range (t_d ty i), if j = i ∧ p = i_1 then (∑ T ∈ range (t_n ty j e), b T * (↑(t_g ty j e T) * ∑ T' ∈ range (t_n ty i h), N o i e T a T' * ↑(leg ty i h T' i_1 c q') / ↑(t_M ty i i_1))) * ↑(t_M ty j p) else 0) = …
  simp only [ite_and, sum_ite_irrel, sum_const_zero, sum_ite_eq, mem_range, hj, hp, if_true]
  --> ⊢ (∑ T ∈ range (t_n ty j e), b T * (↑(t_g ty j e T) * ∑ T' ∈ range (t_n ty j h), N o j e T a T' * ↑(leg ty j h T' p c q') / ↑(t_M ty j p))) * ↑(t_M ty j p) = …
  simp only [mul_sum, sum_mul]
  --> ⊢ ∑ x ∈ range (t_n ty j e), ∑ i ∈ range (t_n ty j h), b x * (↑(t_g ty j e x) * (N o j e x a i * ↑(leg ty j h i p c q') / ↑(t_M ty j p))) * ↑(t_M ty j p) = ∑ x ∈ range (t_n ty j h), ∑ i ∈ range (t_n ty j e), b i * (↑(t_g ty j e i) * N o j e i a x) * ↑(leg ty j h x p c q')
  have := (S.M p hp).ne K
  --> this : ↑(t_M ty j p) ≠ 0
  exact sum_swap fun _ _ => by field_simp

theorem L_N : L K t x * fullN t (d_m t x) h N = fullX t h fun o j i T' => ∑ e ∈ range t_ne, ∑ T ∈ range (t_n (d_ty t o) j e),
    ∑ a ∈ range (d_m t x e), dL t x o j i e T a * (t_g (d_ty t o) j e T * N o j e T a T') := by
  refine (L_tens ht hx).trans (tens_congr fun o ho c hc q _ j hj i _ p hp => (sum_lt fun e he => sum_lt fun a _ => pair_N ht ho hc he hj hp ..).trans ?_)
  --> o : ℕ;  ho : o < d_no t;  c : ℕ;  hc : c < t_size (d_ty t o);  q : ℕ;  x✝¹ : q < t_dim h;  j : ℕ
  --> hj : j < (fibre t o).n;  i : ℕ;  x✝ : i < (fibre t o).m j;  p : ℕ;  hp : p < (fibre t o).d j
  --> ⊢ ∑ i_1 ∈ range t_ne, ∑ i_2 ∈ range ((ends (d_m t x) o).m i_1), ∑ T' ∈ range (t_n (d_ty t o) j h), (∑ T ∈ range (t_n (d_ty t o) j i_1), ↑(dL t x o j i i_1 T i_2) * (↑(t_g (d_ty t o) j i_1 T) * N o j i_1 T i_2 T')) * ↑(leg (d_ty t o) j h T' p c q) = ∑ T ∈ range (t_n (d_ty t o) j h), (fun o j i T' => …) o j i T * ↑(leg (d_ty t o) j h T p c q)
  simp only [sum_mul]
  exact .trans (sum_lt fun _ _ => sum_comm_cycle.symm) sum_comm

theorem L_W (hj : j < t_ns (d_ty t o)) : L K t x * fullW t (d_m t x) o j w = fullV t o j fun i => ∑ e ∈ range t_ne,
    ∑ T ∈ range (t_n (d_ty t o) j e), ∑ a ∈ range (d_m t x e), dL t x o j i e T a * (t_g (d_ty t o) j e T * w e T a) := by
  refine (L_tens ht hx).trans (tens_congr fun o' ho c hc p hp j' hj' i _ p' hp' => ?_)
  --> o' : ℕ;  ho : o' < d_no t;  c : ℕ;  hc : c < t_size (d_ty t o');  p : ℕ;  hp : p < t_d (d_ty t o) j
  --> j' : ℕ;  hj' : j' < (fibre t o').n;  i : ℕ;  x✝ : i < (fibre t o').m j';  p' : ℕ
  --> hp' : p' < (fibre t o').d j'
  --> ⊢ ((ends (d_m t x) o').sum fun e a q => ((∑ T ∈ range (t_n (d_ty t o') j' e), ↑(dL t x o' j' i e T a) * ↑(leg (d_ty t o') j' e T p' c q)) * if o = o' then ∑ T ∈ range (t_n (d_ty t o) j e), w e T a * ↑(leg (d_ty t o) j e T p c q) else 0) / ↑(t_N e q)) = if o = o' ∧ j = j' ∧ p = p' then (fun i => …) i * ↑(t_M (d_ty t o) j p) else 0
  obtain rfl | E := eq_or_ne o o'
  swap; /-> E : o ≠ o' -/ · simp [E, Space.sum]
  --> ho : o < d_no t;  hc : c < t_size (d_ty t o);  hj' : j' < (fibre t o).n;  x✝ : i < (fibre t o).m j'
  --> hp' : p' < (fibre t o).d j'
  --> ⊢ ((ends (d_m t x) o).sum fun e a q => ((∑ T ∈ range (t_n (d_ty t o) j' e), ↑(dL t x o j' i e T a) * ↑(leg (d_ty t o) j' e T p' c q)) * if o = o then … else 0) / ↑(t_N e q)) = if o = o ∧ j = j' ∧ p = p' then … else 0
  simp only [if_true, true_and, @eq_comm _ j, @eq_comm _ p]
  --> ⊢ ((ends (d_m t x) o).sum fun e a q => (… * …) / ↑(t_N e q)) = if j' = j ∧ p' = p then (∑ e ∈ range t_ne, …) * ↑(t_M (d_ty t o) j p) else 0
  refine (sum_lt fun e he => sum_lt fun a _ => (block ht ho hj').pair hc he hj hp' hp ..).trans ?_
  --> ⊢ (∑ i_1 ∈ range t_ne, ∑ i_2 ∈ range ((ends (d_m t x) o).m i_1), if j' = j ∧ p' = p then (∑ T ∈ range (t_n (d_ty t o) j' i_1), ↑(dL t x o j' i i_1 T i_2) * (↑(t_g (d_ty t o) j' i_1 T) * w i_1 T i_2)) * ↑(t_M (d_ty t o) j' p') else 0) = …
  simp +contextual only [sum_ite_irrel, sum_const_zero, ← sum_mul, sum_comm (s := range (d_m ..))]

theorem dot_W (ho : o < d_no t) (hj : j < t_ns (d_ty t o)) (s) :
    dot (ends (d_m t x)) s (t_M (d_ty t o) j) (fullW t (d_m t x) o j w) (fullW t (d_m t x) o j w') =
      (∑ c ∈ range (t_size (d_ty t o)), s o c : K) * (t_d (d_ty t o) j *
        ∑ e ∈ range t_ne, ∑ T ∈ range (t_n (d_ty t o) j e), ∑ a ∈ range (d_m t x e), w e T a * (t_g (d_ty t o) j e T * w' e T a)) := by
  rw [fullW, fullW, dot_tens (ends_fits ht hx), sum_only ho fun _ _ e => by simp [e, Space.sum], sum_mul]
  --> ⊢ (∑ c ∈ range (t_size (d_ty t o)), (ends (d_m t x) o).sum fun e a q => ↑(s o c) / ↑((ends (d_m t x) o).N e q) * ∑ p ∈ range (t_d (d_ty t o) j), ((if o = o then ∑ T ∈ range (t_n (d_ty t o) j e), w e T a * ↑(leg (d_ty t o) j e T p c q) else 0) * if o = o then ∑ T ∈ range (t_n (d_ty t o) j e), w' e T a * ↑(leg (d_ty t o) j e T p c q) else 0) / ↑(t_M (d_ty t o) j p)) = ∑ i ∈ range (t_size (d_ty t o)), ↑(s o i) * …
  refine sum_lt fun c hc => ?_
  --> c : ℕ;  hc : c < t_size (d_ty t o)  ⊢ ((ends (d_m t x) o).sum …) = ↑(s o c) * …
  rw [mul_sum, mul_sum]
  --> ⊢ … = ∑ i ∈ range t_ne, ↑(s o c) * (↑(t_d (d_ty t o) j) * ∑ T ∈ range (t_n (d_ty t o) j i), ∑ a ∈ range (d_m t x i), w i T a * (↑(t_g (d_ty t o) j i T) * w' i T a))
  refine sum_lt fun e he => ?_
  --> e : ℕ;  he : e < (ends (d_m t x) o).n
  --> ⊢ ∑ a ∈ range ((ends (d_m t x) o).m e), ∑ q ∈ range ((ends (d_m t x) o).d e), (fun e a q => …) e a q = ↑(s o c) * (↑(t_d (d_ty t o) j) * ∑ T ∈ range (t_n (d_ty t o) j e), ∑ a ∈ range (d_m t x e), w e T a * (↑(t_g (d_ty t o) j e T) * w' e T a))
  rw [sum_comm (t := range (d_m ..)), mul_sum, mul_sum]
  --> ⊢ … = ∑ i ∈ range (d_m t x e), ↑(s o c) * (↑(t_d (d_ty t o) j) * ∑ x ∈ range (t_n (d_ty t o) j e), w e x i * (↑(t_g (d_ty t o) j e x) * w' e x i))
  refine sum_lt fun a _ => ?_
  --> a : ℕ;  x✝ : a < (ends (d_m t x) o).m e
  --> ⊢ … = ↑(s o c) * (↑(t_d (d_ty t o) j) * ∑ x ∈ range (t_n (d_ty t o) j e), w e x a * (↑(t_g (d_ty t o) j e x) * w' e x a))
  rw [mul_left_comm, ← congrArg (Nat.cast (R := K)) (card_range (t_d _ j)), ← nsmul_eq_mul, ← sum_const]
  --> ⊢ … = ∑ _x ∈ range (t_d (d_ty t o) j), ↑(s o c) * …
  simp only [if_true, mul_sum (range (t_d ..))]
  --> ⊢ ∑ x ∈ range (t_dim e), ∑ i ∈ range (t_d (d_ty t o) j), ↑(s o c) / ↑(t_N e x) * (((∑ T ∈ range (t_n (d_ty t o) j e), w e T a * ↑(leg (d_ty t o) j e T i c x)) * ∑ T ∈ range (t_n (d_ty t o) j e), w' e T a * ↑(leg (d_ty t o) j e T i c x)) / ↑(t_M (d_ty t o) j i)) = …
  refine sum_comm.trans (sum_lt fun p hp => ?_)
  --> p : ℕ;  hp : p < t_d (d_ty t o) j
  --> ⊢ ∑ x ∈ range (t_dim e), ↑(s o c) / ↑(t_N e x) * (((∑ T ∈ range (t_n (d_ty t o) j e), w e T a * ↑(leg (d_ty t o) j e T p c x)) * ∑ T ∈ range (t_n (d_ty t o) j e), w' e T a * ↑(leg (d_ty t o) j e T p c x)) / ↑(t_M (d_ty t o) j p)) = …
  rw [← div_eq_of_eq_mul (((block ht ho hj).M p hp).ne K) (((block ht ho hj).pair hc he hj hp hp ..).trans (if_pos ⟨rfl, rfl⟩)), sum_div, mul_sum]
  --> ⊢ … = ∑ i ∈ range (t_dim e), ↑(s o c) * (((∑ T ∈ range (t_n (d_ty t o) j e), w e T a * ↑(leg (d_ty t o) j e T p c i)) * ∑ T ∈ range (t_n (d_ty t o) j e), w' e T a * ↑(leg (d_ty t o) j e T p c i)) / ↑(t_N e i) / ↑(t_M (d_ty t o) j p))
  exact sum_lt fun _ _ => by ring

/-- `Nu` and `Nz`: the table is found by applying `A` to the columns `(h, b)` of `L`, as ring probes. -/
theorem table_W (hu : u < d_sides) (hj : j < t_ns (d_ty u o)) {A : Op K u t} {N : (h b o j e T a T' : ℕ) → K}
    (E : ∀ h < t_ne, ∀ b < d_m t x h, A * fullX t h (fun o j i T' => (dL t x o j i h T' b : K)) = fullN u m h (N h b)) :
    table K u t x A * fullW u (d_m t x) o j w = fullW u m o j fun e T a => ∑ h ∈ range t_ne,
      ∑ T' ∈ range (t_n (d_ty u o) j h), ∑ b ∈ range (d_m t x h), N h b o j e T a T' * (t_g (d_ty u o) j h T' * w h T' b) := by
  let F o c e a q h b q' := atN u e (fun o j h T' b T => N h b o j e T a T') o c h b q' q / t_N h q'
  have : table K u t x A = bd fun s => (ends m s.1).mat (ends (d_m t x) s.1) (F s.1 s.2) := by
    refine congrArg bd (funext fun s => Matrix.ext fun i k => ?_)
    --> s : Col u;  i k : Idx
    --> ⊢ rows (A * stack (Lc K t x)) s i k = (ends m ↑s.fst).mat (ends (d_m t x) ↑s.fst) (F ↑s.fst ↑s.snd) i k
    by_cases v : k.1 < t_ne ∧ k.2.1 < d_m t x k.1 ∧ k.2.2 < t_dim k.1
    swap; /-> v : ¬(↑k.1 < t_ne ∧ ↑k.2.1 < d_m t x ↑k.1 ∧ ↑k.2.2 < t_dim ↑k.1) -/ · simp [rows, Matrix.mul_apply, stack, Lc, Space.mat, Space.vec, v]
    --> v : ↑k.1 < t_ne ∧ ↑k.2.1 < d_m t x ↑k.1 ∧ ↑k.2.2 < t_dim ↑k.1
    have := congrArg (fun X : Ten K u _ => X (s, i) ⟨_, v.2.2⟩ / (t_N k.1 k.2.2 : K)) (E _ v.1 _ v.2.1)
    --> this : (A * fullX t ↑k.1 fun o j i T' => ↑(dL t x o j i (↑k.1) T' ↑k.2.1)) (s, i) ⟨↑k.2.2, ⋯⟩ / ↑(t_N ↑k.1 ↑k.2.2) = fullN u m (↑k.1) (N ↑k.1 ↑k.2.1) (s, i) ⟨↑k.2.2, ⋯⟩ / ↑(t_N ↑k.1 ↑k.2.2)
    refine .trans ?_ (this.trans ?_)
    --> ⊢ rows (A * stack (Lc K t x)) s i k = (A * fullX t ↑k.1 fun o j i T' => ↑(dL t x o j i (↑k.1) T' ↑k.2.1)) (s, i) ⟨↑k.2.2, ⋯⟩ / ↑(t_N ↑k.1 ↑k.2.2)
    · simp only [rows, Matrix.mul_apply, stack, Lc, Space.mat, Space.vec, if_pos v, Matrix.of_apply, fullX, tens, sum_div univ, mul_div_assoc, ite_div, zero_div]
    --> ⊢ fullN u m (↑k.1) (N ↑k.1 ↑k.2.1) (s, i) ⟨↑k.2.2, ⋯⟩ / ↑(t_N ↑k.1 ↑k.2.2) = …
    · simp only [Space.mat, Space.vec, if_pos v, Matrix.of_apply, fullN, tens, ite_div, zero_div, F, atN]
      congr 2
      exact sum_lt fun _ _ => sum_swap fun _ _ => by simp only [mul_comm]
  rw [this, fullW, mat_tens (ends_fits ht hx)]
  --> ⊢ (tens u (ends m) fun o_1 c e a q p => (ends (d_m t x) o_1).sum fun e' a' q' => F o_1 c e a q e' a' q' * if o = o_1 then ∑ T ∈ range (t_n (d_ty u o) j e'), w e' T a' * ↑(leg (d_ty u o) j e' T p c q') else 0) = …
  refine tens_congr fun o' ho c hc p hp e _ a _ q _ => ?_
  --> o' : ℕ;  ho : o' < d_no u;  c : ℕ;  hc : c < t_size (d_ty u o');  p : ℕ;  hp : p < t_d (d_ty u o) j
  --> e : ℕ;  x✝² : e < (ends m o').n;  a : ℕ;  x✝¹ : a < (ends m o').m e;  q : ℕ;  x✝ : q < (ends m o').d e
  --> ⊢ ((ends (d_m t x) o').sum fun e' a' q' => F o' c e a q e' a' q' * if o = o' then … else 0) = if o = o' then ∑ T ∈ range (t_n (d_ty u o) j e), (fun e T a => …) e T a * ↑(leg (d_ty u o) j e T p c q) else 0
  split_ifs with E
  swap; /-> E : ¬o = o'  ⊢ ((ends (d_m t x) o').sum fun e' a' q' => F o' c e a q e' a' q' * 0) = 0 -/ · simp [Space.sum]
  --> E : o = o'  ⊢ ((ends (d_m t x) o').sum fun e' a' q' => F o' c e a q e' a' q' * …) = …
  subst E
  --> E : ∀ h < t_ne, ∀ b < d_m t x h, (A * fullX t h fun o j i T' => ↑(dL t x o j i h T' b)) = fullN u m h (N h b)
  --> ho : o < d_no u;  hc : c < t_size (d_ty u o);  x✝² : e < (ends m o).n;  x✝¹ : a < (ends m o).m e
  --> x✝ : q < (ends m o).d e  ⊢ ((ends (d_m t x) o).sum fun e' a' q' => F o c e a q e' a' q' * …) = …
  simp only [F, div_mul_eq_mul_div, mul_comm (atN ..)]
  --> ⊢ ((ends (d_m t x) o).sum fun e' a' q' => (∑ T ∈ range (t_n (d_ty u o) j e'), …) * atN u e (fun o j h T' b T => N h b o j e T a T') o c e' a' q' q / ↑(t_N e' q')) = ∑ x_1 ∈ range (t_n (d_ty u o) j e), (∑ h ∈ range t_ne, ∑ T' ∈ range (t_n (d_ty u o) j h), ∑ b ∈ range (d_m t x h), N h b o j e x_1 a T' * …) * ↑(leg (d_ty u o) j e x_1 p c q)
  refine (sum_lt fun h hh => sum_lt fun b _ => pair_N hu ho hc hh hj hp ..).trans ?_
  --> ⊢ ∑ i ∈ range t_ne, ∑ i_1 ∈ range ((ends (d_m t x) o).m i), ∑ T' ∈ range (t_n (d_ty u o) j e), (∑ T ∈ range (t_n (d_ty u o) j i), w i T i_1 * (↑(t_g (d_ty u o) j i T) * N i i_1 o j e T' a T)) * ↑(leg (d_ty u o) j e T' p c q) = …
  simp only [sum_mul]
  exact .trans (sum_lt fun _ _ => sum_comm.trans (sum_lt fun _ _ => sum_swap fun _ _ => by ring)) sum_comm

end Blk
end

section -- Blk.Frame
/-! The probes are complete.  Owner: helper2. -/

namespace Blk

open Numerics Finset Ctm
open scoped Matrix

/-- Only the columns in `p` are used. -/
structure Cut {m n : Type} (p : n → Prop) (A : Matrix m n ℝ) : Prop where
  eq {k} : ¬p k → ∀ i, A i k = 0

variable {t u x : ℕ}

namespace Cut

variable {l m n : Type} {p : n → Prop} {A B : Matrix m n ℝ} {V W : Space}

theorem mul [Fintype m] {B : Matrix l m ℝ} (h : Cut p A) : Cut p (B * A) := ⟨fun e _ => by simp [Matrix.mul_apply, h.1 e]⟩
theorem sub (h : Cut p A) (h' : Cut p B) : Cut p (A - B) := ⟨fun e _ => by simp [h.1 e, h'.1 e]⟩
theorem smul {c : ℝ} (h : Cut p A) : Cut p (c • A) := ⟨fun e _ => by simp [h.1 e]⟩
theorem mat {A} : Cut W.Has (V.mat W A) := ⟨fun e _ => by simp [Space.mat, Space.vec, e]⟩
theorem matT {A} : Cut V.Has (V.mat W A)ᵀ := ⟨fun e _ => if_neg e⟩

theorem edge {K L} {J : Matrix Idx Idx ℝ} {L' : Col t → Matrix Idx Idx ℝ} (h : ∀ s : Col t, Cut (fibre t s.1).Has (L' s)ᵀ) :
    Cut (fun k => (fibre t k.1.1).Has k.2) (edge K L J L' : Op ℝ u t) := ⟨fun e _ => (h _).mul.smul.1 e _⟩

theorem Lr (s : Col t) : Cut (fibre t s.1).Has (Lr t x s)ᵀ := matT
theorem C (s : Col t) : Cut (fibre t s.1).Has ((side t).C s) := mat
theorem CT (s : Col t) : Cut (fibre t s.1).Has ((side t).C s)ᵀ := matT

theorem lz (s : Col t) : Cut (ends (d_m t 1) s.1).Has ((side t).lz s)ᵀ :=
  ⟨fun e _ => (Matrix.diagonal_mul ..).trans (mul_eq_zero_of_left (if_neg e) _)⟩

theorem all : ∀ p, p = (fun k : Col t × Idx => (fibre t k.1.1).Has k.2) → Cut p (pair t u).rhoU ∧ Cut p (pair t u).rhoZ ∧ Cut p (pair t u).D := by
  rintro _ rfl
  --> ⊢ Cut (fun k => (fibre t ↑k.1.fst).Has k.2) (pair t u).rhoU ∧ Cut (fun k => (fibre t ↑k.1.fst).Has k.2) (pair t u).rhoZ ∧ Cut (fun k => (fibre t ↑k.1.fst).Has k.2) (pair t u).D
  have Q : Cut _ (pair t u).Q := (edge Lr).mul.mul
  --> Q : Cut (fun k => (fibre t ↑k.1.fst).Has k.2) (pair t u).Q
  have Y (s) : Cut _ ((side t).Yz s)ᵀ := (Matrix.transpose_mul _ᵀ _).symm.subst (C s).mul
  --> Y : ∀ (s : Col t), Cut (fibre t ↑s.fst).Has ((side t).Yz s)ᵀ
  exact ⟨(edge Lr).mul.sub (edge fun s => (Matrix.transpose_mul ..).symm.subst (CT s).mul).smul, Q.mul.sub (edge Y).smul, Q.sub (edge Y)⟩

end Cut

variable [H : Ok]

theorem complete {ty c e} (S : TypeOk ty) (hc : c < t_size ty) (he : e < t_ne) (h : ∑ j ∈ range (t_ns ty), t_n ty j e * t_d ty j = t_dim e)
    (Γ : ℕ → ℕ → ℝ) (E : ∀ q q', Γ q q' = ∑ j ∈ range (t_ns ty), ∑ p ∈ range (t_d ty j), ∑ T ∈ range (t_n ty j e),
      (leg ty j e T p c q / t_g ty j e T / t_M ty j p * leg ty j e T p c q' : ℝ)) {q q'} (hq : q < t_dim e) (hq' : q' < t_dim e) :
    Γ q q' = if q = q' then (t_N e q : ℝ) else 0 := by
  have N {q} (hq) := ((H.charge e he).N q hq).ne ℝ
  --> N : ∀ {q : ℕ}, q < t_dim e → ↑(t_N e q) ≠ 0
  have ne {j p T} (hj hp hT) := And.intro (((S.sector j hj).M p hp).ne ℝ) (((S.sector j hj).g e he T hT).ne ℝ)
  --> ne : ∀ {j p T : ℕ}, j < t_ns ty → p < t_d ty j → T < t_n ty j e → ↑(t_M ty j p) ≠ 0 ∧ ↑(t_g ty j e T) ≠ 0
  have h1 (q) : ∑ q' ∈ range (t_dim e), Γ q q' * Γ q q' / t_N e q' = Γ q q := by
    simp only [E, sum_mul (range (t_ns _)), sum_mul (range (t_d ..))]
    simp only [mul_sum (range (t_ns _)), mul_sum (range (t_d ..)), sum_div, sum_comm (s := range (t_dim e))]
    refine sum_lt fun j hj => sum_lt fun p hp => ?_
    --> j : ℕ;  hj : j < t_ns ty;  p : ℕ;  hp : p < t_d ty j
    --> ⊢ ∑ x ∈ range (t_ns ty), ∑ y ∈ range (t_d ty x), ∑ x_1 ∈ range (t_dim e), ((∑ T ∈ range (t_n ty j e), ↑(leg ty j e T p c q) / ↑(t_g ty j e T) / ↑(t_M ty j p) * ↑(leg ty j e T p c x_1)) * ∑ T ∈ range (t_n ty x e), ↑(leg ty x e T y c q) / ↑(t_g ty x e T) / ↑(t_M ty x y) * ↑(leg ty x e T y c x_1)) / ↑(t_N e x_1) = ∑ T ∈ range (t_n ty j e), ↑(leg ty j e T p c q) / ↑(t_g ty j e T) / ↑(t_M ty j p) * ↑(leg ty j e T p c q)
    rw [sum_lt fun _ hj' => sum_lt fun _ hp' => (S.sector j hj).pair hc he hj' hp hp' _ _]
    --> ⊢ (∑ i ∈ range (t_ns ty), ∑ i_1 ∈ range (t_d ty i), if j = i ∧ p = i_1 then (∑ T ∈ range (t_n ty j e), … * (↑(t_g ty j e T) * (↑(leg ty i e T i_1 c q) / ↑(t_g ty i e T) / ↑(t_M ty i i_1)))) * ↑(t_M ty j p) else 0) = …
    simp only [ite_and, sum_ite_irrel, sum_const_zero, sum_ite_eq, mem_range, hj, hp, if_true, sum_mul]
    --> ⊢ ∑ i ∈ range (t_n ty j e), ↑(leg ty j e i p c q) / ↑(t_g ty j e i) / ↑(t_M ty j p) * (↑(t_g ty j e i) * (↑(leg ty j e i p c q) / ↑(t_g ty j e i) / ↑(t_M ty j p))) * ↑(t_M ty j p) = …
    exact sum_lt fun T hT => by have := ne hj hp hT; /-> T : ℕ;  hT : T < t_n ty j e;  this : ↑(t_M ty j p) ≠ 0 ∧ ↑(t_g ty j e T) ≠ 0  ⊢ … * (↑(t_g ty j e T) * (↑(leg ty j e T p c q) / ↑(t_g ty j e T) / ↑(t_M ty j p))) * ↑(t_M ty j p) = ↑(leg ty j e T p c q) / ↑(t_g ty j e T) / ↑(t_M ty j p) * ↑(leg ty j e T p c q) -/ field_simp
  have h2 : ∑ q ∈ range (t_dim e), Γ q q / t_N e q = (∑ j ∈ range (t_ns ty), ∑ p ∈ range (t_d ty j), ∑ T ∈ range (t_n ty j e), 1 : ℕ) := by
    simp only [E, sum_div, sum_comm (s := range (t_dim e)), Nat.cast_sum]
    --> ⊢ ∑ x ∈ range (t_ns ty), ∑ x_1 ∈ range (t_d ty x), ∑ y ∈ range (t_n ty x e), ∑ x_2 ∈ range (t_dim e), ↑(leg ty x e y x_1 c x_2) / ↑(t_g ty x e y) / ↑(t_M ty x x_1) * ↑(leg ty x e y x_1 c x_2) / ↑(t_N e x_2) = ∑ x ∈ range (t_ns ty), ∑ x_1 ∈ range (t_d ty x), ∑ x ∈ range (t_n ty x e), ↑1
    refine sum_lt fun j hj => sum_lt fun p hp => sum_lt fun T hT => ?_
    --> j : ℕ;  hj : j < t_ns ty;  p : ℕ;  hp : p < t_d ty j;  T : ℕ;  hT : T < t_n ty j e
    --> ⊢ ∑ x ∈ range (t_dim e), ↑(leg ty j e T p c x) / ↑(t_g ty j e T) / ↑(t_M ty j p) * ↑(leg ty j e T p c x) / ↑(t_N e x) = ↑1
    simp only [div_mul_eq_mul_div, div_right_comm _ (t_M .. : ℝ) (t_N ..), div_right_comm _ (t_g .. : ℝ) (t_N ..), ← sum_div]
    --> ⊢ (∑ i ∈ range (t_dim e), ↑(leg ty j e T p c i) * ↑(leg ty j e T p c i) / ↑(t_N e i)) / ↑(t_g ty j e T) / ↑(t_M ty j p) = ↑1
    simp [(S.sector j hj).O ℝ hc he hj hT hT hp hp, ne hj hp hT]
  have h3 : ∑ q ∈ range (t_dim e), ∑ q' ∈ range (t_dim e), (Γ q q' - if q = q' then (t_N e q : ℝ) else 0) ^ 2 / t_N e q' / t_N e q = 0 := by
    refine (sum_lt (g := fun q => 1 - Γ q q / t_N e q) fun q hq => ?_).trans (by rw [sum_sub_distrib, h2]; /-> ⊢ ∑ x ∈ range (t_dim e), 1 - ↑(∑ j ∈ range (t_ns ty), ∑ p ∈ range (t_d ty j), ∑ T ∈ range (t_n ty j e), 1) = 0 -/ simp [← h, mul_comm])
    --> hq✝ : q✝ < t_dim e  ⊢ … = 1 - Γ q q / ↑(t_N e q)
    rw [← sum_div]
    --> ⊢ (∑ i ∈ range (t_dim e), (Γ q i - if q = i then ↑(t_N e q) else 0) ^ 2 / ↑(t_N e i)) / ↑(t_N e q) = 1 - Γ q q / ↑(t_N e q)
    simp [sq, sub_mul, mul_sub, sub_div, ite_div, h1, hq, N hq]
  rw [sum_eq_zero_iff_of_nonneg fun _ _ => by positivity] at h3
  --> h3 : ∀ i ∈ range (t_dim e), ∑ q' ∈ range (t_dim e), (Γ i q' - if i = q' then ↑(t_N e i) else 0) ^ 2 / ↑(t_N e q') / ↑(t_N e i) = 0
  simpa [N hq, N hq', sub_eq_zero] using (sum_eq_zero_iff_of_nonneg fun _ _ => by positivity).1 (h3 q (mem_range.2 hq)) q' (mem_range.2 hq')

variable {V V' : ℕ → Space} {w : ℕ → ℕ → ℕ} (ht : t < d_sides) (hu : u < d_sides)
include ht hu

theorem form_eq {A A' B B' : Op ℝ u t} {Γ} (hV : V = fibre u ∨ V = ends (V 0).m) (hV' : V' = fibre t ∨ V' = ends (V' 0).m)
    (hA : Rel V V' A A') (hB : Rel V V' B B') (ω : ℕ → ℝ) (loc : Prop) (hl : loc → ∀ i k, i.1.num ≠ k.1.num → A' i k = 0 ∧ B' i k = 0)
    (h : ∀ o < d_no t, ∀ c < t_size (d_ty t o), ∀ c' < t_size (d_ty t o), ∀ e < (V' o).n, (V' o).m e ≠ 0 → ∀ q < (V' o).d e, ∀ q' < (V' o).d e,
      (loc → c = c') → (Γ : (o c c' e q q' : ℕ) → ℝ) o c c' e q q' = (if c = c' ∧ q = q' then ((V' o).N e q : ℝ) else 0) * ω o) :
    form V V' w A B Γ = ∑ i : Col u × Idx, ∑ k : Col t × Idx, if (V' k.1.1).Has k.2 then w i.1.1 i.1.2 * (A' i k * B' i k) * ω k.1.1 else 0 := by
  have N {t V} (ht hV) (i : Col t × Idx) := (Smooth.ne (k := 1) ((nrm_dvd (V := V) ht hV i.1.1.2 i.2.1 i.2.2.2).trans (by decide)) ℝ)
  --> N : ∀ {t : ℕ} {V : ℕ → Space}, t < d_sides → V = fibre t ∨ V = ends (V 0).m → ∀ (i : Col t × Idx), ↑((V ↑i.1.fst).nrm ↑i.2.1 ↑i.2.2.2) ≠ 0
  have G (k k' : Col t × Idx) : gram V w A B (k, k') * (√((V' k.1.1).nrm k.2.1 k.2.2.2) * √((V' k'.1.1).nrm k'.2.1 k'.2.2.2)) =
      ∑ i, w i.1.1 i.1.2 * (A' i k * B' i k') := by
    rw [gram, sum_mul]
    --> ⊢ ∑ i, ↑(w ↑i.1.fst ↑i.1.snd) / ↑((V ↑i.1.fst).nrm ↑i.2.1 ↑i.2.2.2) * (A i (k, k').1 * B i (k, k').2) * … = …
    refine sum_congr rfl fun i _ => ?_
    --> i : Col u × Idx;  x✝ : i ∈ univ
    --> ⊢ ↑(w ↑i.1.fst ↑i.1.snd) / ↑((V ↑i.1.fst).nrm ↑i.2.1 ↑i.2.2.2) * (A i (k, k').1 * B i (k, k').2) * (√↑((V' ↑k.1.fst).nrm ↑k.2.1 ↑k.2.2.2) * √↑((V' ↑k'.1.fst).nrm ↑k'.2.1 ↑k'.2.2.2)) = ↑(w ↑i.1.fst ↑i.1.snd) * (A' i k * B' i k')
    rw [mul_assoc, mul_mul_mul_comm, Rel.iff.1 hA, Rel.iff.1 hB, mul_mul_mul_comm, Real.mul_self_sqrt (Nat.cast_nonneg _), ← mul_assoc, div_mul_cancel₀ _ (N hu hV i)]
  rw [sum_comm, form, pairs, filter_filter, sum_filter, Fintype.sum_prod_type]
  --> ⊢ (∑ x, ∑ y, if ((V' ↑(x, y).1.1.fst).Has (x, y).1.2 ∧ (V' ↑(x, y).2.1.fst).Has (x, y).2.2) ∧ Same (x, y) then gram V w A B (x, y) * Γ ↑(x, y).1.1.fst ↑(x, y).1.1.snd ↑(x, y).2.1.snd ↑(x, y).1.2.1 ↑(x, y).1.2.2.2 ↑(x, y).2.2.2.2 else 0) = ∑ y, ∑ x, if (V' ↑y.1.fst).Has y.2 then ↑(w ↑x.1.fst ↑x.1.snd) * (A' x y * B' x y) * ω ↑y.1.fst else 0
  simp only [sum_ite_irrel, sum_const_zero]
  --> ⊢ (∑ x, ∑ x_1, if ((V' ↑x.1.fst).Has x.2 ∧ (V' ↑x_1.1.fst).Has x_1.2) ∧ Same (x, x_1) then gram V w A B (x, x_1) * Γ ↑x.1.fst ↑x.1.snd ↑x_1.1.snd ↑x.2.1 ↑x.2.2.2 ↑x_1.2.2.2 else 0) = ∑ x, if (V' ↑x.1.fst).Has x.2 then ∑ x_1, ↑(w ↑x_1.1.fst ↑x_1.1.snd) * (A' x_1 x * B' x_1 x) * ω ↑x.1.fst else 0
  refine sum_congr rfl fun k _ => (Fintype.sum_eq_single k fun k' ne => ite_eq_right_iff.2 fun ⟨⟨v, v'⟩, e⟩ => ?_).trans
    (if_ctx_congr (by simp only [Same, and_self, and_true]) (fun v => ?_) fun _ => rfl)
  --> k : Col t × Idx;  x✝ : k ∈ univ;  v : (V' ↑k.1.fst).Has k.2
  --> ⊢ gram V w A B (k, k) * Γ ↑k.1.fst ↑k.1.snd ↑k.1.snd ↑k.2.1 ↑k.2.2.2 ↑k.2.2.2 = ∑ x, ↑(w ↑x.1.fst ↑x.1.snd) * (A' x k * B' x k) * ω ↑k.1.fst
  · rw [h _ k.1.1.2 _ k.1.2.2 _ k.1.2.2 _ v.1 v.2.1.ne_bot _ v.2.2 _ v.2.2 fun _ => rfl, ← sum_mul, ← G, Real.mul_self_sqrt (Nat.cast_nonneg _),
      Space.nrm, if_pos ⟨rfl, rfl⟩, if_pos ⟨v.1, v.2.2⟩, mul_assoc]
  --> k : Col t × Idx;  x✝¹ : k ∈ univ;  k' : Col t × Idx;  ne : k' ≠ k
  --> x✝ : ((V' ↑k.1.fst).Has k.2 ∧ (V' ↑k'.1.fst).Has k'.2) ∧ Same (k, k');  v : (V' ↑k.1.fst).Has k.2
  --> v' : (V' ↑k'.1.fst).Has k'.2;  e : Same (k, k')
  --> ⊢ gram V w A B (k, k') * Γ ↑k.1.fst ↑k.1.snd ↑k'.1.snd ↑k.2.1 ↑k.2.2.2 ↑k'.2.2.2 = 0
  by_cases! l : loc → k.1.2.1 = k'.1.2
  --> l : loc → ↑k.1.snd = ↑k'.1.snd
  · obtain ⟨⟨o, c⟩, i⟩ := k
    --> i : Idx;  o : Fin (d_no t);  c : Fin (t_size (d_ty t ↑o));  x✝¹ : (⟨o, c⟩, i) ∈ univ
    --> ne : k' ≠ (⟨o, c⟩, i)
    --> x✝ : ((V' ↑(⟨o, c⟩, i).1.fst).Has (⟨o, c⟩, i).2 ∧ (V' ↑k'.1.fst).Has k'.2) ∧ Same ((⟨o, c⟩, i), k')
    --> v : (V' ↑(⟨o, c⟩, i).1.fst).Has (⟨o, c⟩, i).2;  e : Same ((⟨o, c⟩, i), k')
    --> l : loc → ↑(⟨o, c⟩, i).1.snd = ↑k'.1.snd
    --> ⊢ gram V w A B ((⟨o, c⟩, i), k') * Γ ↑(⟨o, c⟩, i).1.fst ↑(⟨o, c⟩, i).1.snd ↑k'.1.snd ↑(⟨o, c⟩, i).2.1 ↑(⟨o, c⟩, i).2.2.2 ↑k'.2.2.2 = 0
    obtain ⟨⟨o', c'⟩, i'⟩ := k'
    --> i' : Idx;  o' : Fin (d_no t);  c' : Fin (t_size (d_ty t ↑o'))
    --> v' : (V' ↑(⟨o', c'⟩, i').1.fst).Has (⟨o', c'⟩, i').2;  ne : (⟨o', c'⟩, i') ≠ (⟨o, c⟩, i)
    --> x✝ : (… ∧ (V' ↑(⟨o', c'⟩, i').1.fst).Has (⟨o', c'⟩, i').2) ∧ Same ((⟨o, c⟩, i), ⟨o', c'⟩, i')
    --> e : Same ((⟨o, c⟩, i), ⟨o', c'⟩, i');  l : loc → ↑(⟨o, c⟩, i).1.snd = ↑(⟨o', c'⟩, i').1.snd
    --> ⊢ gram V w A B ((⟨o, c⟩, i), ⟨o', c'⟩, i') * Γ ↑(⟨o, c⟩, i).1.fst ↑(⟨o, c⟩, i).1.snd ↑(⟨o', c'⟩, i').1.snd ↑(⟨o, c⟩, i).2.1 ↑(⟨o, c⟩, i).2.2.2 ↑(⟨o', c'⟩, i').2.2.2 = 0
    obtain rfl : o = o' := Fin.ext e.1
    --> ⊢ gram V w A B ((⟨o, c⟩, i), ⟨o, c'⟩, i') * Γ ↑(⟨o, c⟩, i).1.fst ↑(⟨o, c⟩, i).1.snd ↑(⟨o, c'⟩, i').1.snd ↑(⟨o, c⟩, i).2.1 ↑(⟨o, c⟩, i).2.2.2 ↑(⟨o, c'⟩, i').2.2.2 = 0
    rw [h _ o.2 _ c.2 _ c'.2 _ v.1 v.2.1.ne_bot _ v.2.2 _ (e.2.1 ▸ v'.2.2) l, if_neg, zero_mul, mul_zero]
    --> ⊢ ¬(↑c = ↑c' ∧ ↑(⟨o, c⟩, i).2.2.2 = ↑(⟨o, c'⟩, i').2.2.2)
    exact fun h => ne (Prod.ext (congrArg (Sigma.mk o) (Fin.ext h.1)) (Prod.ext (Fin.ext e.2.1) (Prod.ext (Fin.ext e.2.2) (Fin.ext h.2)))).symm
  --> l : loc ∧ ↑k.1.snd ≠ ↑k'.1.snd
  have : k.1.num ≠ k'.1.num := fun e => l.2 (by rw [(Col.bijective ht).1 (Fin.ext e)])
  replace G := (G k k').trans (sum_eq_zero fun i _ => by obtain e | e := this.ne_or_ne i.1.num <;> simp [hl l.1 _ _ e.symm])
  --> G : gram V w A B (k, k') * (√↑((V' ↑k.1.fst).nrm ↑k.2.1 ↑k.2.2.2) * √↑((V' ↑k'.1.fst).nrm ↑k'.2.1 ↑k'.2.2.2)) = 0
  exact mul_eq_zero_of_left (by simpa only [mul_eq_zero, Real.sqrt_eq_zero (Nat.cast_nonneg _), N ht hV', or_false] using G) _

section
variable {A A' B B' : Op ℝ u t} (hA : Rel (fibre u) (fibre t) A A') (hB : Rel (fibre u) (fibre t) B B') (Z : Cut (fun k => (fibre t k.1.1).Has k.2) B')
include hA hB Z

theorem ring_eq {w a b} (ω : ℕ → ℝ) (h : ∀ o j h T, (vol (d_ty t o) j h T : ℝ) ≠ 0 → (f_om t 0 o j h T : ℝ) ≠ 0 →
      (a : (o j h T : ℕ) → ℝ) o j h T * (b : (o j h T : ℕ) → ℝ) o j h T = ω o / vol (d_ty t o) j h T) :
    ring t u none w a b A B = ∑ i, ∑ k, w i.1.1 * (A' i k * B' i k) * ω k.1.1 := by
  refine (val_ring ht).1.trans ((form_eq ht hu (.inl rfl) (.inl rfl) hA hB ω False nofun fun o ho c hc c' hc' j hj _ p hp p' hp' _ => ?_).trans
    (sum_congr rfl fun _ _ => sum_congr rfl fun _ _ => ite_eq_left_iff.2 fun e => by simp [Z.1 e]))
  --> o : ℕ;  ho : o < d_no t;  c : ℕ;  hc : c < t_size (d_ty t o);  c' : ℕ;  hc' : c' < t_size (d_ty t o)
  --> j : ℕ;  hj : j < (fibre t o).n;  x✝¹ : (fibre t o).m j ≠ 0;  p : ℕ;  hp : p < (fibre t o).d j;  p' : ℕ
  --> hp' : p' < (fibre t o).d j;  x✝ : False → c = c'
  --> ⊢ ∑ h ∈ range t_ne, ∑ T ∈ range (t_n (d_ty t o) j h), a o j h T * b o j h T * ∑ q ∈ range (t_dim h), ↑(t_kap h) / ↑(t_N h q) * (↑(leg (d_ty t o) j h T p c q) * ↑(leg (d_ty t o) j h T p' c' q)) = (if c = c' ∧ p = p' then ↑((fibre t o).N j p) else 0) * ω o
  have S := block ht ho hj
  --> S : BlockOk t o j
  have := S.d.ne ℝ
  --> this : ↑(t_d (d_ty t o) j) ≠ 0
  have := (orbit ht ho).size.ne ℝ
  --> this : ↑(t_size (d_ty t o)) ≠ 0
  refine .trans ?_ ((congrArg (· * (ω o / t_size (d_ty t o) / t_d (d_ty t o) j)) (S.C hc hc' hp hp')).trans (by split <;> [field_simp; simp]))
  --> ⊢ … = (∑ e ∈ range t_ne, ∑ T ∈ range (t_n (d_ty t o) j e), ∑ q ∈ range (t_dim e), ↑(t_kap e) / ↑(t_g (d_ty t o) j e T) / ↑(t_N e q) * (↑(leg (d_ty t o) j e T p c q) * ↑(leg (d_ty t o) j e T p' c' q))) * (ω o / ↑(t_size (d_ty t o)) / ↑(t_d (d_ty t o) j))
  simp only [sum_mul, mul_sum]
  --> ⊢ ∑ x ∈ range t_ne, ∑ x_1 ∈ range (t_n (d_ty t o) j x), ∑ i ∈ range (t_dim x), a o j x x_1 * b o j x x_1 * (↑(t_kap x) / ↑(t_N x i) * (↑(leg (d_ty t o) j x x_1 p c i) * ↑(leg (d_ty t o) j x x_1 p' c' i))) = ∑ x ∈ range t_ne, ∑ x_1 ∈ range (t_n (d_ty t o) j x), ∑ i ∈ range (t_dim x), ↑(t_kap x) / ↑(t_g (d_ty t o) j x x_1) / ↑(t_N x i) * (↑(leg (d_ty t o) j x x_1 p c i) * ↑(leg (d_ty t o) j x x_1 p' c' i)) * …
  refine sum_lt fun e he => sum_lt fun T hT => sum_lt fun _ _ => ?_
  --> e : ℕ;  he : e < t_ne;  T : ℕ;  hT : T < t_n (d_ty t o) j e;  x✝ : x✝¹ < t_dim e
  --> ⊢ a o j e T * b o j e T * (↑(t_kap e) / ↑(t_N e x✝¹) * (↑(leg (d_ty t o) j e T p c x✝¹) * ↑(leg (d_ty t o) j e T p' c' x✝¹))) = ↑(t_kap e) / ↑(t_g (d_ty t o) j e T) / ↑(t_N e x✝¹) * (↑(leg (d_ty t o) j e T p c x✝¹) * ↑(leg (d_ty t o) j e T p' c' x✝¹)) * …
  rw [h _ _ _ _ ((smooth_vol ht ho hj he hT).ne ℝ) ((S.om e he T hT 0 two_pos).1.ne ℝ), vol]
  --> ⊢ ω o / ↑(t_size (d_ty t o) * t_d (d_ty t o) j * t_g (d_ty t o) j e T) * … = …
  push_cast; /-> ⊢ ω o / (↑(t_size (d_ty t o)) * ↑(t_d (d_ty t o) j) * ↑(t_g (d_ty t o) j e T)) * … = … -/ ring

theorem ring_dual : ring t u none (fun _ => 1) (dual t) (om t 0) A B = hs A' B' :=
  (ring_eq ht hu hA hB Z (fun _ => 1) fun _ _ _ _ _ _ => by rw [dual, om]; field_simp).trans (by simp [hs])

omit hA in
theorem le_square (hx : x < 2) : 2 ^ f_W t * hsq (wt Idx (fun s : Col u => (d_wt u x s.1 : ℝ)) * B' * wt Idx fun s : Col t => (d_wt t x s.1 : ℝ)) ≤ square t u none x B := by
  let b (o j h T : ℕ) : ℝ := d_wt t x o ^ 2 * 2 ^ f_W t / vol (d_ty t o) j h T
  let r (o j h T : ℕ) := √(om t x o j h T ^ 2 - b o j h T)
  have E (w) : ring t u none w b 1 B B + ring t u none w r r B B = ring t u none w (om t x) (om t x) B B := by
    simp only [fun a b => (val_ring (w := w) (a := a) (b := b) (A := B) (B := B) ht).1, form_add, ← sum_add_distrib, ← add_mul]
    refine form_congr fun o ho _ _ _ _ j hj _ _ _ _ _ => sum_lt fun e he => sum_lt fun T hT => ?_
    --> o : ℕ;  ho : o < d_no t;  x✝⁷ : x✝⁸ < t_size (d_ty t o);  x✝⁵ : x✝⁶ < t_size (d_ty t o);  j : ℕ
    --> hj : j < (fibre t o).n;  x✝⁴ : (fibre t o).m j ≠ 0;  x✝² : x✝³ < (fibre t o).d j
    --> x✝ : x✝¹ < (fibre t o).d j;  e : ℕ;  he : e < t_ne;  T : ℕ;  hT : T < t_n (d_ty t o) j e
    --> ⊢ (b o j e T * 1 o j e T + r o j e T * r o j e T) * ∑ q ∈ range (t_dim e), ↑(t_kap e) / ↑(t_N e q) * (↑(leg (d_ty t o) j e T x✝³ x✝⁸ q) * ↑(leg (d_ty t o) j e T x✝¹ x✝⁶ q)) = om t x o j e T * om t x o j e T * ∑ q ∈ range (t_dim e), ↑(t_kap e) / ↑(t_N e q) * (↑(leg (d_ty t o) j e T x✝³ x✝⁸ q) * ↑(leg (d_ty t o) j e T x✝¹ x✝⁶ q))
    rw [Real.mul_self_sqrt (sub_nonneg.2 (div_le_of_le_mul₀ (by positivity) (by positivity) (by rw [om]; /-> ⊢ ↑(d_wt t x o) ^ 2 * 2 ^ f_W t ≤ ↑(f_om t x o j e T) ^ 2 * ↑(vol (d_ty t o) j e T) -/ exact_mod_cast ((block ht ho hj).om e he T hT x hx).2)))]
    --> ⊢ (b o j e T * 1 o j e T + (om t x o j e T ^ 2 - ↑(d_wt t x o) ^ 2 * 2 ^ f_W t / ↑(vol (d_ty t o) j e T))) * … = …
    simp [sq, b]
  rw [square, ← E, ring_eq ht hu hB hB Z (a := b) (b := 1) _ fun _ _ _ _ _ _ => mul_one _]
  --> ⊢ … ≤ ∑ i, ∑ k, ↑(d_wt u x ↑i.1.fst ^ 2) * (B' i k * B' i k) * (↑(d_wt t x ↑k.1.fst) ^ 2 * 2 ^ f_W t) + ring t u none (fun x_1 => d_wt u x x_1 ^ 2) r r B B
  refine le_add_of_le_of_nonneg ?_ (by simp only [ring, probes, Option.elim, dot, ← sq]; /-> ⊢ 0 ≤ ∑ x_1 ∈ range t_ne, ↑(t_kap x_1) * ∑ z ∈ range (f_pos t x_1 (d_no t) 0), ∑ x_2, ∑ x_3, ↑(d_wt u x ↑x_3.1.fst ^ 2) / ↑((fibre u ↑x_3.1.fst).nrm ↑x_3.2.1 ↑x_3.2.2.2) / ↑(t_N x_1 ↑x_2) * (B * start t x_1 r fun i => if i = z then 1 else 0) x_3 x_2 ^ 2 -/ positivity)
  --> ⊢ 2 ^ f_W t * hsq ((wt Idx fun s => ↑(d_wt u x ↑s.fst)) * B' * wt Idx fun s => ↑(d_wt t x ↑s.fst)) ≤ ∑ i, ∑ k, ↑(d_wt u x ↑i.1.fst ^ 2) * (B' i k * B' i k) * (↑(d_wt t x ↑k.1.fst) ^ 2 * 2 ^ f_W t)
  simp only [hsq, hs, mul_sum, wt, Nat.cast_pow, Matrix.mul_diagonal, Matrix.diagonal_mul]
  --> ⊢ ∑ x_1, ∑ i, 2 ^ f_W t * (↑(d_wt u x ↑x_1.1.fst) * B' x_1 i * ↑(d_wt t x ↑i.1.fst) * (↑(d_wt u x ↑x_1.1.fst) * B' x_1 i * ↑(d_wt t x ↑i.1.fst))) ≤ ∑ x_1, ∑ x_2, ↑(d_wt u x ↑x_1.1.fst) ^ 2 * (B' x_1 x_2 * B' x_1 x_2) * (↑(d_wt t x ↑x_2.1.fst) ^ 2 * 2 ^ f_W t)
  exact sum_le_sum fun _ _ => sum_le_sum fun _ _ => le_of_eq (by ring)

end

omit hu
variable {A B : Op ℝ t t} {a b : Col t → Matrix Idx Idx ℝ}

theorem form_loc {Γ : (o c c' e q q' : ℕ) → ℝ} (hV : V = fibre t ∨ V = ends (V 0).m) (hV' : V' = fibre t ∨ V' = ends (V' 0).m) (hA : Loc V V' A a) (hB : Loc V V' B b)
    (h : ∀ o < d_no t, ∀ c < t_size (d_ty t o), ∀ e < (V' o).n, (V' o).m e ≠ 0 → ∀ q < (V' o).d e, ∀ q' < (V' o).d e,
      Γ o c c e q q' = if q = q' then ((V' o).N e q : ℝ) else 0) :
    form V V' w A B Γ = ∑ s : Col t, w s.1 s.2 * ∑ i, ∑ k, if (V' s.1).Has k then a s i k * b s i k else 0 := by
  rw [form_eq ht ht hV hV' hA.1 hB.1 (fun _ => 1) True (fun _ i k e => by simp [bd_apply, ne_of_apply_ne _ e]), Fintype.sum_prod_type]
  --> ⊢ (∑ x, ∑ y, ∑ k, if (V' ↑k.1.fst).Has k.2 then ↑(w ↑(x, y).1.fst ↑(x, y).1.snd) * (bd a (x, y) k * bd b (x, y) k) * 1 else 0) = …
  · simp only [mul_sum]
    --> ⊢ (∑ x, ∑ x_1, ∑ x_2, if (V' ↑x_2.1.fst).Has x_2.2 then ↑(w ↑x.fst ↑x.snd) * (bd a (x, x_1) x_2 * bd b (x, x_1) x_2) * 1 else 0) = ∑ x, ∑ x_1, ∑ i, ↑(w ↑x.fst ↑x.snd) * if (V' ↑x.fst).Has i then a x x_1 i * b x x_1 i else 0
    refine sum_congr rfl fun s _ => sum_congr rfl fun i _ => ?_
    --> s : Col t;  x✝¹ : s ∈ univ;  i : Idx;  x✝ : i ∈ univ
    --> ⊢ (∑ x, if (V' ↑x.1.fst).Has x.2 then ↑(w ↑s.fst ↑s.snd) * (bd a (s, i) x * bd b (s, i) x) * 1 else 0) = ∑ i_1, ↑(w ↑s.fst ↑s.snd) * if (V' ↑s.fst).Has i_1 then a s i i_1 * b s i i_1 else 0
    rw [Fintype.sum_prod_type, Fintype.sum_eq_single s fun _ e => by simp [bd_apply, e.symm]]
    --> ⊢ (∑ y, if (V' ↑(s, y).1.fst).Has (s, y).2 then ↑(w ↑s.fst ↑s.snd) * (bd a (s, i) (s, y) * bd b (s, i) (s, y)) * 1 else 0) = …
    simp [bd_apply]
  --> ⊢ ∀ o < d_no t, ∀ c < t_size (d_ty t o), ∀ c' < t_size (d_ty t o), ∀ e < (V' o).n, (V' o).m e ≠ 0 → ∀ q < (V' o).d e, ∀ q' < (V' o).d e, (True → c = c') → Γ o c c' e q q' = (if c = c' ∧ q = q' then ↑((V' o).N e q) else 0) * 1
  intro o ho c hc c' _ e he m q hq q' hq' E
  --> o : ℕ;  ho : o < d_no t;  c : ℕ;  hc : c < t_size (d_ty t o);  c' : ℕ;  a✝ : c' < t_size (d_ty t o)
  --> e : ℕ;  he : e < (V' o).n;  m : (V' o).m e ≠ 0;  q : ℕ;  hq : q < (V' o).d e;  q' : ℕ
  --> hq' : q' < (V' o).d e;  E : True → c = c'
  simp [← E trivial, h o ho c hc e he m q hq q' hq']

omit ht in
theorem Cut.sum {V : Space} {a b : Matrix Idx Idx ℝ} (h : Cut V.Has a) : (∑ i, ∑ k, if V.Has k then a i k * b i k else 0) = hs a b :=
  sum_congr rfl fun _ _ => sum_congr rfl fun _ _ => ite_eq_left_iff.2 fun e => by simp [h.1 e]

theorem localV_raw (hV : V = fibre t ∨ V = ends (V 0).m) (hA : Loc V (fibre t) A a) (hB : Loc V (fibre t) B b) :
    localV t none A B V w = ∑ s : Col t, w s.1 s.2 * ∑ i, ∑ k, if (fibre t s.1).Has k then a s i k * b s i k else 0 :=
  (val_V ht).1.trans (form_loc ht hV (.inl rfl) hA hB (by intros; /-> a✝⁵ : o✝ < d_no t;  a✝⁴ : c✝ < t_size (d_ty t o✝);  a✝³ : e✝ < (fibre t o✝).n;  a✝² : (fibre t o✝).m e✝ ≠ 0;  a✝¹ : q✝ < (fibre t o✝).d e✝;  a✝ : q'✝ < (fibre t o✝).d e✝  ⊢ (if q✝ = q'✝ then ↑(t_M (d_ty t o✝) e✝ q✝) else 0) = if q✝ = q'✝ then ↑((fibre t o✝).N e✝ q✝) else 0 -/ rfl))

theorem localV_eq (hA : Loc V (fibre t) A a) (hB : Loc V (fibre t) B b) (Z : ∀ s : Col t, Cut (fibre t s.1).Has (a s))
    (hV : V = fibre t ∨ V = ends (V 0).m := by exact .inl rfl) : localV t none A B V = ∑ s, hs (a s) (b s) := by
  simp only [localV_raw ht hV hA hB, (Z _).sum, Nat.cast_one, one_mul]

theorem localW_eq (hA : Loc Ends Ends A a) (hB : Loc Ends Ends B b) (Z : ∀ s : Col t, Cut (ends (d_m t 1) s.1).Has (a s)) :
    localW t none A B = ∑ s, hs (a s) (b s) := by
  refine (val_W ht).1.trans ((form_loc ht (.inr rfl) (.inr rfl) ⟨hA.1.left.right⟩ ⟨hB.1.left.right⟩ fun o ho c hc e he m q hq q' hq' => ?_).trans
    (by simp only [(Z _).sum, Nat.cast_one, one_mul]))
  --> o : ℕ;  ho : o < d_no t;  c : ℕ;  hc : c < t_size (d_ty t o);  e : ℕ;  he : e < (ends (d_m t 1) o).n
  --> m : (ends (d_m t 1) o).m e ≠ 0;  q : ℕ;  hq : q < (ends (d_m t 1) o).d e;  q' : ℕ
  --> hq' : q' < (ends (d_m t 1) o).d e
  --> ⊢ ∑ j ∈ range (t_ns (d_ty t o)), ∑ p ∈ range (t_d (d_ty t o) j), (↑(t_M (d_ty t o) j p))⁻¹ * ∑ T ∈ range (t_n (d_ty t o) j e), ↑(leg (d_ty t o) j e T p c q) * (↑(leg (d_ty t o) j e T p c q') / ↑(t_g (d_ty t o) j e T)) = if q = q' then ↑((ends (d_m t 1) o).N e q) else 0
  refine .trans (sum_lt fun _ _ => sum_lt fun _ _ => (mul_sum ..).trans (sum_lt fun _ _ => ?_))
    (complete (orbit ht ho).1 hc he (((orbit ht ho).count e he).resolve_left m) _ (fun _ _ => rfl) hq hq')
  --> x✝⁴ : x✝⁵ < t_ns (d_ty t o);  x✝² : x✝³ < t_d (d_ty t o) x✝⁵;  x✝ : x✝¹ < t_n (d_ty t o) x✝⁵ e
  --> ⊢ (↑(t_M (d_ty t o) x✝⁵ x✝³))⁻¹ * (↑(leg (d_ty t o) x✝⁵ e x✝¹ x✝³ c q) * (↑(leg (d_ty t o) x✝⁵ e x✝¹ x✝³ c q') / ↑(t_g (d_ty t o) x✝⁵ e x✝¹))) = ↑(leg (d_ty t o) x✝⁵ e x✝¹ x✝³ c q) / ↑(t_g (d_ty t o) x✝⁵ e x✝¹) / ↑(t_M (d_ty t o) x✝⁵ x✝³) * ↑(leg (d_ty t o) x✝⁵ e x✝¹ x✝³ c q')
  ring

end Blk
end

section -- Blk.Pinch
/-! An operator that keeps charges is bounded by its masked blocks.  Owner: helper6. -/

noncomputable section

namespace Blk

open Numerics Finset Ctm Ma
open scoped Matrix

variable {K ι κ : Type} [Field K] [Fintype ι] [Fintype κ] {t h k : ℕ}

def Kind (k : ℕ) (G : Matrix ι ι ℝ) : Prop := k ≤ 1 ∧ G.IsHermitian ∨ G.PosSemidef

namespace Kind

variable {G G' : Matrix ι ι ℝ} (p : Kind k G)
include p

theorem symm : G.IsHermitian := p.elim (·.2) (·.1)

theorem conj (U : Matrix ι κ ℝ) : Kind k (Uᵀ * G * U) :=
  Or.imp (And.imp_right (Matrix.isHermitian_conjTranspose_mul_mul U)) (·.conjTranspose_mul_mul_same U) p

theorem add (p' : Kind k G') : Kind k (G + G') := by
  have := p.symm.add p'.symm
  --> this : (G + G').IsHermitian
  exact p.elim (.inl ⟨·.1, this⟩) fun p => p'.imp (⟨·.1, this⟩) p.add

theorem sq : Kind k (G ⊙ G) := p.imp (And.imp_right fun p => p.hadamard p) fun p => p.hadamard p

theorem pinch {P} {g : ι → ℕ} (l : ∀ i, g i < P) (b : ι → ℝ) : 0 ≤ ∑ i, ∑ j, b i * G i j * b j * (mask k P 1 (g j) (g i) 1 - 1) := by
  rcases k with _ | _ | k
  --> p : Kind 0 G  ⊢ 0 ≤ ∑ i, ∑ j, b i * G i j * b j * (↑(mask 0 P 1 (g j) (g i) 1) - 1)
  · simp [mask]
  --> p : Kind (0 + 1) G  ⊢ 0 ≤ ∑ i, ∑ j, b i * G i j * b j * (↑(mask (0 + 1) P 1 (g j) (g i) 1) - 1)
  · refine (CharZero.eq_neg_self_iff.1 (sum_comm.trans ?_)).ge
    --> ⊢ ∑ y, ∑ x, b x * G x y * b y * (↑(mask (0 + 1) P 1 (g y) (g x) 1) - 1) = -∑ x, ∑ y, b x * G x y * b y * (↑(mask (0 + 1) P 1 (g y) (g x) 1) - 1)
    simp only [← sum_neg_distrib]
    --> ⊢ … = ∑ x, ∑ x_1, -(b x * G x x_1 * b x_1 * (↑(mask (0 + 1) P 1 (g x_1) (g x) 1) - 1))
    refine sum_congr rfl fun i _ => sum_congr rfl fun j _ => ?_
    --> i : ι;  x✝¹ : i ∈ univ;  j : ι;  x✝ : j ∈ univ
    --> ⊢ b j * G j i * b i * (↑(mask (0 + 1) P 1 (g i) (g j) 1) - 1) = -(b i * G i j * b j * (↑(mask (0 + 1) P 1 (g j) (g i) 1) - 1))
    have (a b : ℕ) : (mask 1 P 1 a b 1 + mask 1 P 1 b a 1 : ℝ) = 2 := by norm_cast; simp [mask]; /-> ⊢ min 2 (a + 1 - b) + min 2 (b + 1 - a) = 2 -/ omega
    rw [show G j i = G i j from p.symm.apply i j]
    --> ⊢ b j * G i j * b i * … = …
    linear_combination b i * G i j * b j * this (g i) (g j)
  --> p : Kind (k + 1 + 1) G
  --> ⊢ 0 ≤ ∑ i, ∑ j, b i * G i j * b j * (↑(mask (k + 1 + 1) P 1 (g j) (g i) 1) - 1)
  refine (sum_nonneg fun γ (_ : γ ∈ range P) => mul_nonneg P.cast_nonneg ((p.resolve_left (by omega)).dotProduct_mulVec_nonneg
    fun i => b i * (delta (g i) γ - (P : ℝ)⁻¹))).trans_eq ?_
  --> ⊢ (∑ i ∈ range P, ↑P * (star fun i_1 => b i_1 * (delta (g i_1) i - (↑P)⁻¹)) ⬝ᵥ G *ᵥ fun i_1 => b i_1 * (delta (g i_1) i - (↑P)⁻¹)) = …
  simp only [dotProduct, Matrix.mulVec, mul_sum, sum_comm (s := range P), star_trivial]
  --> ⊢ ∑ x, ∑ y, ∑ x_1 ∈ range P, ↑P * (b x * (delta (g x) x_1 - (↑P)⁻¹) * (G x y * (b y * (delta (g y) x_1 - (↑P)⁻¹)))) = …
  refine sum_congr rfl fun i _ => sum_congr rfl fun j _ => ?_
  --> i : ι;  x✝¹ : i ∈ univ;  j : ι;  x✝ : j ∈ univ
  --> ⊢ ∑ x ∈ range P, ↑P * (b i * (delta (g i) x - (↑P)⁻¹) * (G i j * (b j * (delta (g j) x - (↑P)⁻¹)))) = …
  trans b i * G i j * b j * (P * ∑ γ ∈ range P, (delta (g i) γ - (P : ℝ)⁻¹) * (delta (g j) γ - (P : ℝ)⁻¹))
  --> ⊢ … = b i * G i j * b j * (↑P * ∑ γ ∈ range P, (delta (g i) γ - (↑P)⁻¹) * (delta (g j) γ - (↑P)⁻¹))
  · simp only [mul_sum]; /-> ⊢ … = ∑ i_1 ∈ range P, b i * G i j * b j * (↑P * ((delta (g i) i_1 - (↑P)⁻¹) * (delta (g j) i_1 - (↑P)⁻¹))) -/ exact sum_lt fun _ _ => by ring
  --> ⊢ b i * G i j * b j * (↑P * ∑ γ ∈ range P, (delta (g i) γ - (↑P)⁻¹) * (delta (g j) γ - (↑P)⁻¹)) = …
  congr 1
  --> ⊢ ↑P * … = … - 1
  simp [delta, mask, mul_sub, sub_mul, l, show P ≠ 0 from (l i).ne_bot, ← le_antisymm_iff, eq_comm]

end Kind

abbrev Pos (t h : ℕ) := Σ (o : Fin (d_no t)) (j : Fin (t_ns (d_ty t o))), Fin (d_chi t o j) × Fin (t_n (d_ty t o) j h)

def Pos.num (z : Pos t h) := posX t h z.1 z.2.1 z.2.2.1 z.2.2.2
def Pos.vol (z : Pos t h) := Blk.vol (d_ty t z.1) z.2.1 h z.2.2.2
def Pos.probe (z : Pos t h) : Ten K t (t_dim h) := start t h 1 (delta z.num)
def Pos.dot (z : Pos t h) : Ten K t (t_dim h) → K := Blk.dot (fibre t) (fun _ _ => 1) (t_N h) z.probe

def project (Y : Ten K t (t_dim h)) :=
  fullX t h fun o j i T => dot (fibre t) (fun _ _ => 1) (t_N h) (start t h 1 (delta (posX t h o j i T))) Y / vol (d_ty t o) j h T

variable [H : Ok] (ht : t < d_sides)
include ht

section
variable [Nice K] (hh : h < t_ne)
include hh

theorem Pos.lt (z : Pos t h) : z.num < f_pos t h (d_no t) 0 := (pos_ok ht hh _ z.1.2 _ z.2.1.2 _ z.2.2.1.2 _ z.2.2.2.2).1

theorem Pos.inj : (num : Pos t h → ℕ).Injective := fun ⟨⟨_, a⟩, ⟨_, b⟩, ⟨_, c⟩, _, d⟩ ⟨⟨_, a'⟩, ⟨_, b'⟩, ⟨_, c'⟩, _, d'⟩ e => by
  --> ⊢ ⟨⟨val✝⁷, a⟩, ⟨⟨val✝⁶, b⟩, (⟨val✝⁵, c⟩, ⟨val✝⁴, d⟩)⟩⟩ = ⟨⟨val✝³, a'⟩, ⟨⟨val✝², b'⟩, (⟨val✝¹, c'⟩, ⟨val✝, d'⟩)⟩⟩
  obtain ⟨rfl, rfl, rfl, rfl⟩ := (pos_ok ht hh _ a _ b _ c _ d).2 _ a' _ b' _ c' _ d' e
  --> a : val✝³ < d_no t;  b : val✝² < t_ns (d_ty t ↑⟨val✝³, a⟩)
  --> c : val✝¹ < d_chi t ↑⟨val✝³, a⟩ ↑⟨val✝², b⟩;  d : val✝ < t_n (d_ty t ↑⟨val✝³, a⟩) (↑⟨val✝², b⟩) h
  --> e : num ⟨⟨val✝³, a⟩, ⟨⟨val✝², b⟩, (⟨val✝¹, c⟩, ⟨val✝, d⟩)⟩⟩ = …
  --> ⊢ ⟨⟨val✝³, a⟩, ⟨⟨val✝², b⟩, (⟨val✝¹, c⟩, ⟨val✝, d⟩)⟩⟩ = ⟨⟨val✝³, a'⟩, ⟨⟨val✝², b'⟩, (⟨val✝¹, c'⟩, ⟨val✝, d'⟩)⟩⟩
  rfl

theorem dot_pos (w : ℕ → ℕ) (X Y) : dot (fibre t) (fun o _ => w o) (t_N h) (fullX t h X) (fullX t h Y) =
    ∑ z : Pos t h, (w z.1 * z.vol * (X z.1 z.2.1 z.2.2.1 z.2.2.2 * Y z.1 z.2.1 z.2.2.1 z.2.2.2) : K) := by
  simp only [dot_X ht hh, sum_const, card_range]
  --> ⊢ ∑ x ∈ range (d_no t), ∑ x_1 ∈ range (t_ns (d_ty t x)), t_size (d_ty t x) • ↑(w x) * (↑(t_d (d_ty t x) x_1) * ∑ i ∈ range (d_chi t x x_1), ∑ T ∈ range (t_n (d_ty t x) x_1 h), X x x_1 i T * (↑(t_g (d_ty t x) x_1 h T) * Y x x_1 i T)) = …
  simp only [sum_range, Fintype.sum_sigma, Fintype.sum_prod_type, mul_sum, Pos.vol, vol, Nat.cast_mul]
  --> ⊢ ∑ i, ∑ i_1, ∑ x, ∑ i_2, t_size (d_ty t ↑i) • ↑(w ↑i) * (↑(t_d (d_ty t ↑i) ↑i_1) * (X ↑i ↑i_1 ↑x ↑i_2 * (↑(t_g (d_ty t ↑i) (↑i_1) h ↑i_2) * Y ↑i ↑i_1 ↑x ↑i_2))) = ∑ x, ∑ x_1, ∑ x_2, ∑ x_3, ↑(w ↑x) * (↑(t_size (d_ty t ↑x)) * ↑(t_d (d_ty t ↑x) ↑x_1) * ↑(t_g (d_ty t ↑x) (↑x_1) h ↑x_3)) * (X ↑x ↑x_1 ↑x_2 ↑x_3 * Y ↑x ↑x_1 ↑x_2 ↑x_3)
  iterate 4 refine sum_congr rfl fun _ _ => ?_
  --> x✝⁷ : Fin (d_no t);  x✝⁶ : x✝⁷ ∈ univ;  x✝⁵ : Fin (t_ns (d_ty t ↑x✝⁷));  x✝⁴ : x✝⁵ ∈ univ
  --> x✝³ : Fin (d_chi t ↑x✝⁷ ↑x✝⁵);  x✝² : x✝³ ∈ univ;  x✝¹ : Fin (t_n (d_ty t ↑x✝⁷) (↑x✝⁵) h)
  --> x✝ : x✝¹ ∈ univ
  --> ⊢ t_size (d_ty t ↑x✝⁷) • ↑(w ↑x✝⁷) * (↑(t_d (d_ty t ↑x✝⁷) ↑x✝⁵) * (X ↑x✝⁷ ↑x✝⁵ ↑x✝³ ↑x✝¹ * (↑(t_g (d_ty t ↑x✝⁷) (↑x✝⁵) h ↑x✝¹) * Y ↑x✝⁷ ↑x✝⁵ ↑x✝³ ↑x✝¹))) = ↑(w ↑x✝⁷) * (↑(t_size (d_ty t ↑x✝⁷)) * ↑(t_d (d_ty t ↑x✝⁷) ↑x✝⁵) * ↑(t_g (d_ty t ↑x✝⁷) (↑x✝⁵) h ↑x✝¹)) * (X ↑x✝⁷ ↑x✝⁵ ↑x✝³ ↑x✝¹ * Y ↑x✝⁷ ↑x✝⁵ ↑x✝³ ↑x✝¹)
  ring

theorem project_X (X) : project (fullX (K := K) t h X) = fullX t h X := by
  refine fullX_congr fun o a j b i c T d => div_eq_of_eq_mul ((smooth_vol ht a b hh d).ne K) ?_
  --> o : ℕ;  a : o < d_no t;  j : ℕ;  b : j < t_ns (d_ty t o);  i : ℕ;  c : i < d_chi t o j;  T : ℕ
  --> d : T < t_n (d_ty t o) j h
  --> ⊢ dot (fibre t) (fun x x_1 => 1) (t_N h) (start t h 1 (delta (posX t h o j i T))) (fullX t h X) = X o j i T * ↑(vol (d_ty t o) j h T)
  rw [start, dot_pos ht hh, Fintype.sum_eq_single (⟨⟨o, a⟩, ⟨j, b⟩, ⟨i, c⟩, T, d⟩ : Pos t h) fun z e => ?_]
  · simp [Pos.vol, mul_comm]
  --> z : (o : Fin (d_no t)) × (j : Fin (t_ns (d_ty t ↑o))) × Fin (d_chi t ↑o ↑j) × Fin (t_n (d_ty t ↑o) (↑j) h)
  --> e : z ≠ ⟨⟨o, a⟩, ⟨⟨j, b⟩, (⟨i, c⟩, ⟨T, d⟩)⟩⟩
  --> ⊢ ↑1 * ↑(Pos.vol z) * (1 (↑z.fst) (↑z.snd.fst) h ↑z.snd.snd.2 * delta (posX t h o j i T) (posX t h ↑z.fst ↑z.snd.fst ↑z.snd.snd.1 ↑z.snd.snd.2) * X ↑z.fst ↑z.snd.fst ↑z.snd.snd.1 ↑z.snd.snd.2) = 0
  · rw [delta, if_neg (by exact (Pos.inj ht hh).ne e)]; /-> ⊢ ↑1 * ↑(Pos.vol z) * (… * 0 * …) = 0 -/ simp

theorem Pos.start_eq (z : Pos t h) (a : (o j h T : ℕ) → K) : start t h a (delta z.num) = a z.1 z.2.1 h z.2.2.2 • z.probe := by
  rw [probe, start, start, ← fullX_lin.2]
  --> ⊢ (fullX t h fun o j i T => a o j h T * delta z.num (posX t h o j i T)) = fullX t h (… • fun o j i T => 1 o j h T * delta z.num (posX t h o j i T))
  refine fullX_congr fun o ho j hj i hi T hT => ?_
  --> o : ℕ;  ho : o < d_no t;  j : ℕ;  hj : j < t_ns (d_ty t o);  i : ℕ;  hi : i < d_chi t o j;  T : ℕ
  --> hT : T < t_n (d_ty t o) j h
  --> ⊢ a o j h T * delta z.num (posX t h o j i T) = (a (↑z.fst) (↑z.snd.fst) h ↑z.snd.snd.2 • fun o j i T => 1 o j h T * delta z.num (posX t h o j i T)) o j i T
  by_cases e : posX t h o j i T = z.num
  --> e : posX t h o j i T = z.num
  · obtain ⟨rfl, rfl, -, rfl⟩ := (pos_ok ht hh _ ho _ hj _ hi _ hT).2 _ z.1.2 _ z.2.1.2 _ z.2.2.1.2 _ z.2.2.2.2 e
    --> ho : ↑z.fst < d_no t;  hj : ↑z.snd.fst < t_ns (d_ty t ↑z.fst);  hi : i < d_chi t ↑z.fst ↑z.snd.fst
    --> hT : ↑z.snd.snd.2 < t_n (d_ty t ↑z.fst) (↑z.snd.fst) h
    --> e : posX t h (↑z.fst) (↑z.snd.fst) i ↑z.snd.snd.2 = z.num
    --> ⊢ … * delta z.num (posX t h (↑z.fst) (↑z.snd.fst) i ↑z.snd.snd.2) = (a (↑z.fst) (↑z.snd.fst) h ↑z.snd.snd.2 • …) (↑z.fst) (↑z.snd.fst) i ↑z.snd.snd.2
    simp
  --> e : ¬posX t h o j i T = z.num
  · simp [delta, e]

theorem sum_probe {A : Op K t t} (E : ∀ z : Pos t h, A * z.probe (K := K) = project (A * z.probe (K := K))) (w : ℕ → ℕ) (a b) (c : (z o j i : ℕ) → ℤ) :
    ∑ z ∈ range (f_pos t h (d_no t) 0), dot (fibre t) (fun o _ => w o) (t_N h) (A * start (K := K) t h a (delta z))
      (scale K t (c z) * (A * start (K := K) t h b (delta z))) = ∑ i : Pos t h, ∑ z : Pos t h,
        w i.1 / i.vol * i.dot (A * z.probe (K := K)) ^ 2 * (a z.1 z.2.1 h z.2.2.2 * b z.1 z.2.1 h z.2.2.2) * c z.num i.1 i.2.1 i.2.2.1 := by
  refine (sum_comm.trans (sum_of_injOn Pos.num (Pos.inj ht hh).injOn (fun z _ => mem_range.2 (z.lt ht hh)) (fun z _ e => ?_) fun z _ => ?_)).symm
  --> z : ℕ;  x✝ : z ∈ range (f_pos t h (d_no t) 0);  e : z ∉ Pos.num '' ↑univ
  --> ⊢ dot (fibre t) (fun o x => w o) (t_N h) (A * start t h a (delta z)) (scale K t (c z) * (A * start t h b (delta z))) = 0
  · rw [show start t h a (delta z) = 0 from .trans (fullX_congr fun o a j b i c T d => mul_eq_zero_of_right _
      (if_neg fun p => e ⟨⟨⟨o, a⟩, ⟨j, b⟩, ⟨i, c⟩, T, d⟩, mem_univ _, p⟩)) fullX_lin.map_zero]
    --> ⊢ dot (fibre t) (fun o x => w o) (t_N h) (A * 0) (scale K t (c z) * (A * start t h b (delta z))) = 0
    simp [dot]
  --> z : Pos t h;  x✝ : z ∈ univ
  --> ⊢ ∑ x, ↑(w ↑x.fst) / ↑x.vol * x.dot (A * z.probe) ^ 2 * … * ↑(c z.num ↑x.fst ↑x.snd.fst ↑x.snd.snd.1) = dot (fibre t) (fun o x => w o) (t_N h) (A * start t h a (delta z.num)) (scale K t (c z.num) * (A * start t h b (delta z.num)))
  rw [z.start_eq ht hh, z.start_eq ht hh, Matrix.mul_smul, Matrix.mul_smul]
  --> ⊢ … = dot (fibre t) (fun o x => w o) (t_N h) (a (↑z.fst) (↑z.snd.fst) h ↑z.snd.snd.2 • (A * z.probe)) (scale K t (c z.num) * b (↑z.fst) (↑z.snd.fst) h ↑z.snd.snd.2 • (A * z.probe))
  conv_rhs => rw [E, project, ← fullX_lin.2, ← fullX_lin.2, scale_X, dot_pos ht hh]
  refine sum_congr rfl fun i _ => ?_
  --> i : Pos t h;  x✝ : i ∈ univ  ⊢ (long)
  have : (i.vol : K) ≠ 0 := (smooth_vol ht i.1.2 i.2.1.2 hh i.2.2.2.2).ne K
  change _ = _ * (_ * (i.dot _ / i.vol) * (_ * (_ * (i.dot _ / i.vol))) : K)
  --> ⊢ ↑(w ↑i.fst) / ↑i.vol * i.dot (A * z.probe) ^ 2 * … * ↑(c z.num ↑i.fst ↑i.snd.fst ↑i.snd.snd.1) = ↑(w ↑i.fst) * ↑i.vol * (… * (i.dot (A * z.probe) / ↑i.vol) * (↑(c z.num ↑i.fst ↑i.snd.fst ↑i.snd.snd.1) * (… * (i.dot (A * z.probe) / ↑i.vol))))
  field_simp

end

set_option exponentiation.threshold 5000 in
theorem keeps {A} (l : HtOp A) (E : Many fun q _ => ∃ s : Finset (ZMod q), 2 * a_nmax < #s ∧ ∀ y ∈ s, Keeps t y (A _)) (h) (hh : h < t_ne) (z : Pos t h) :
    A ℝ * z.probe (K := ℝ) = project (A ℝ * z.probe (K := ℝ)) := by
  obtain ⟨D, b, l, D0, hD, hb⟩ := l
  --> D b : ℕ;  l : ∀ (K : Type) [inst : Field K] [Nice K], HtO D b (A ℝ) (A K);  D0 : D ≠ 0
  --> hD : D ≤ 2 ^ 360;  hb : b ≤ 2 ^ 1200
  ext i p
  --> i : Col t × Idx;  p : Fin (t_dim h)  ⊢ (A ℝ * z.probe) i p = project (A ℝ * z.probe) i p
  let x (K) [Field K] := (A K * z.probe (K := K)) i p + -project (A K * z.probe (K := K)) i p
  obtain ⟨D, b, l, D0, hb⟩ : ∃ D b, (∀ (K) [Field K] [Nice K], Ht D b (x ℝ) (x K)) ∧ D ≠ 0 ∧ D * b ≤ 2 ^ 2400 := by
    iterate 3 econstructor
    --> ⊢ ∀ (K : Type) [inst : Field K] [Nice K], Ht ?w✝ ?h.w (x ℝ) (x K)
    · intro K _ _
      --> K : Type
      have P (z) := ht_start (K := K) (a := 1) (a' := 1) ht hh (fun _ _ _ _ _ _ _ _ => .one) fun i => .ite (p := i = z) fun _ => .one
      --> P : ∀ (z : ℕ), HtM (1 * 1) (1 * 1 * 2 ^ 28) (start t h 1 fun i => if i = z then 1 else 0) (start t h 1 fun i => if i = z then 1 else 0)
      have X := (l K).1 (P z.num)
      --> X : HtM (D * (1 * 1)) (b * (1 * 1 * 2 ^ 28)) (A ℝ * start t h 1 fun i => if i = z.num then 1 else 0) (A K * start t h 1 fun i => if i = z.num then 1 else 0)
      exact .add' ((X i p).mono (((dvd_mul_left ..).mul_left _).mul_right _) le_rfl) (.neg (.ite fun k => ht_legs (block ht i.1.1.2 k.1).1.1 i.1.2.2 hh k.2.2 p.2 fun _ hT =>
        .div' (smooth_vol ht i.1.1.2 k.1 hh hT) (HtM.dot ht (.inl rfl) (fun _ _ _ => le_refl 1) (H.charge h hh).dim (H.charge h hh).N_dvd ⟨P _, X⟩)))
    --> ⊢ 1 * 3628800 * 3628800 * (1 * 1 * (D * (1 * 1))) * 43545600 ^ 4 ≠ 0 ∧ 1 * 3628800 * 3628800 * (1 * 1 * (D * (1 * 1))) * 43545600 ^ 4 * (b * (1 * 1 * 2 ^ 28) + 40 * (2 ^ 18 * 1638400 * (1 * (1 * 1 * 2 ^ 28 * (b * (1 * 1 * 2 ^ 28))))) * 2 ^ 28) ≤ 2 ^ 2400
    · exact ⟨by positivity, by grw [hD, hb]; /-> ⊢ 1 * 3628800 * 3628800 * (1 * 1 * (2 ^ 360 * (1 * 1))) * 43545600 ^ 4 * (2 ^ 1200 * (1 * 1 * 2 ^ 28) + 40 * (2 ^ 18 * 1638400 * (1 * (1 * 1 * 2 ^ 28 * (2 ^ 1200 * (1 * 1 * 2 ^ 28))))) * 2 ^ 28) ≤ 2 ^ 2400 -/ decide +kernel⟩
  obtain ⟨le, a, ha, -⟩ := l ℝ
  --> le : |x ℝ| ≤ ↑b;  a : ℤ;  ha : ↑D * x ℝ = ↑a
  suffices a = 0 by simpa [this, D0, x, add_neg_eq_zero] using ha
  refine E.1 ((Int.cast_le (R := ℝ)).1 ?_) fun q _ ⟨s, hs, e⟩ => ?_
  --> ⊢ ↑|a| ≤ ↑(2 ^ a_height)
  · grw [Int.cast_abs, ← ha, abs_mul, le, Nat.abs_cast]
    --> ⊢ ↑D * ↑b ≤ ↑(2 ^ a_height)
    exact_mod_cast hb.trans (Nat.pow_le_pow_right two_pos H.height.1)
  --> q : ℕ;  x✝¹ : Big q;  x✝ : ∃ s, 2 * a_nmax < #s ∧ ∀ y ∈ s, Keeps t y (A (ZMod q))
  --> s : Finset (ZMod q);  hs : 2 * a_nmax < #s;  e : ∀ y ∈ s, Keeps t y (A (ZMod q))  ⊢ ↑a = 0
  obtain ⟨X, hX⟩ : A (ZMod q) * z.probe (K := ZMod q) ∈ LinearMap.range (fullX_lin.mk' _) := by
    refine (Subspace.forall_mem_dualAnnihilator_apply_eq_zero_iff ..).1 fun φ hφ => ?_
    --> φ : Module.Dual (ZMod q) (Matrix (Col t × Idx) (Fin (t_dim h)) (ZMod q))
    --> hφ : φ ∈ (IsLinearMap.mk' (fullX t h) ⋯).range.dualAnnihilator  ⊢ φ (A (ZMod q) * z.probe) = 0
    have T := Tail.sum (range (f_pos t h (d_no t) 0)) fun j _ => (val_coord ((H.side t ht).n h hh).1 (z.lt ht hh) j).2.mul (φ (A (ZMod q) * start (K := ZMod q) t h (om t 1) (delta j)))
    --> T : Tail (2 * a_nmax) (∑ i ∈ range (f_pos t h (d_no t) 0), (if z.num = i then 1 else 0) * φ (A (ZMod q) * start t h (om t 1) (delta i))) fun y => ∑ i ∈ range (f_pos t h (d_no t) 0), (fun x => probes (f_n t h) (f_pos t h (d_no t) 0) x fun v => v z.num * v i) (some y) * φ (A (ZMod q) * start t h (om t 1) (delta i))
    have := T.unique (.congr .zero rfl (Tail.zero.ext T hs fun y hy => ?_))
      (by have := Big.ge (q := q); have := (Big.facts q).1.2.2.1; rw [ZMod.card]; omega) (Big.ne_zero two_pos (by decide))
    --> this : ∑ i ∈ range (f_pos t h (d_no t) 0), (if z.num = i then 1 else 0) * φ (A (ZMod q) * start t h (om t 1) (delta i)) = 0
    · simpa [z.lt ht hh, z.start_eq ht hh, om, ((block ht z.1.2 z.2.1.2).om h hh _ z.2.2.2.2 1 one_lt_two).1.ne] using this
    --> y : ZMod q;  hy : y ∈ s
    --> ⊢ 0 = ∑ i ∈ range (f_pos t h (d_no t) 0), (fun x => probes (f_n t h) (f_pos t h (d_no t) 0) x fun v => v z.num * v i) (some y) * φ (A (ZMod q) * start t h (om t 1) (delta i))
    simp only [probes, Option.elim, sum_mul]
    --> ⊢ 0 = ∑ x ∈ range (f_pos t h (d_no t) 0), ∑ i ∈ range ((f_pos t h (d_no t) 0 + f_n t h - 1) / f_n t h), coord (f_n t h) i y z.num * coord (f_n t h) i y x * φ (A (ZMod q) * start t h (om t 1) (delta x))
    refine (sum_comm.trans (sum_eq_zero fun γ hγ => ?_)).symm
    --> γ : ℕ;  hγ : γ ∈ range ((f_pos t h (d_no t) 0 + f_n t h - 1) / f_n t h)
    --> ⊢ ∑ x ∈ range (f_pos t h (d_no t) 0), coord (f_n t h) γ y z.num * coord (f_n t h) γ y x * … = 0
    have := (Submodule.mem_dualAnnihilator _).1 hφ _ ((e y hy h hh γ (mem_range.1 hγ)).imp fun _ => Eq.symm)
    --> this : φ (A (ZMod q) * start t h (om t 1) (coord (f_n t h) γ y)) = 0
    simp only [start_sum ht hh (coord _ _ y), Matrix.mul_sum, Matrix.mul_smul, map_sum, map_smul, smul_eq_mul] at this
    --> this : ∑ x ∈ range (f_pos t h (d_no t) 0), coord (f_n t h) γ y x * φ (A (ZMod q) * start t h (om t 1) (delta x)) = 0
    simp only [mul_assoc, ← mul_sum, this, mul_zero]
  obtain ⟨a', e, e'⟩ := (l (ZMod q)).2
  --> a' : ℤ;  e : ↑D * x ℝ = ↑a';  e' : ↑D * x (ZMod q) = ↑a'
  simp [Int.cast_injective (ha.symm.trans e), ← e', x, ← hX, project_X ht hh]

theorem le_masked {A A' : Op ℝ t t} (Z : Cut (fun k => (fibre t k.1.1).Has k.2) A') (r : Rel (fibre t) (fibre t) A A')
    (E : ∀ h < t_ne, ∀ z : Pos t h, A * z.probe (K := ℝ) = project (A * z.probe (K := ℝ))) (p : Kind k A') :
    2 ^ f_W t * hsq (wt Idx (side t).nu * A' * wt Idx (side t).nu) ≤ masked t none k A := by
  trans ring t t none (d_wt t 1 · ^ 2) (fun o j h T => d_wt t 1 o ^ 2 * 2 ^ f_W t / vol (d_ty t o) j h T) 1 A A
  --> ⊢ … ≤ ring t t none (fun x => d_wt t 1 x ^ 2) (fun o j h T => ↑(d_wt t 1 o) ^ 2 * 2 ^ f_W t / ↑(vol (d_ty t o) j h T)) 1 A A
  · rw [ring_eq ht ht r r Z (b := 1) _ fun _ _ _ _ _ _ => mul_one _]
    --> ⊢ … ≤ ∑ i, ∑ k, ↑(d_wt t 1 ↑i.1.fst ^ 2) * (A' i k * A' i k) * (↑(d_wt t 1 ↑k.1.fst) ^ 2 * 2 ^ f_W t)
    simp only [hsq, hs, mul_sum, wt, side, Nat.cast_pow, Matrix.mul_diagonal, Matrix.diagonal_mul]
    --> ⊢ ∑ x, ∑ i, 2 ^ f_W t * (↑(d_wt t 1 ↑x.1.fst) * A' x i * ↑(d_wt t 1 ↑i.1.fst) * (↑(d_wt t 1 ↑x.1.fst) * A' x i * ↑(d_wt t 1 ↑i.1.fst))) ≤ ∑ x, ∑ x_1, ↑(d_wt t 1 ↑x.1.fst) ^ 2 * (A' x x_1 * A' x x_1) * (↑(d_wt t 1 ↑x_1.1.fst) ^ 2 * 2 ^ f_W t)
    exact sum_le_sum fun _ _ => sum_le_sum fun _ _ => le_of_eq (by ring)
  --> ⊢ ring t t none (fun x => d_wt t 1 x ^ 2) (fun o j h T => ↑(d_wt t 1 o) ^ 2 * 2 ^ f_W t / ↑(vol (d_ty t o) j h T)) 1 A A ≤ masked t none k A
  refine sum_le_sum fun h hh => mul_le_mul_of_nonneg_left ?_ (Nat.cast_nonneg _)
  --> h : ℕ;  hh : h ∈ range t_ne
  --> ⊢ (probes (f_n t h) (f_pos t h (d_no t) 0) none fun v => dot (fibre t) (fun o x => (fun x => d_wt t 1 x ^ 2) o) (t_N h) (A * start t h … v) (A * start t h 1 v)) ≤ none.elim (∑ z ∈ range (f_pos t h (d_no t) 0), cropped t k h (z / f_n t h) (A * start t h (om t 1) (delta z))) fun y => ∑ γ ∈ range (groups t h), cropped t k h γ (A * start t h (om t 1) (coord (f_n t h) γ y))
  rw [mem_range] at hh
  --> hh : h < t_ne
  have S (w a b) := sum_probe ht hh (E h hh) w a b fun _ _ _ _ => 1
  --> S : ∀ (w : ℕ → ℕ) (a b : ℕ → ℕ → ℕ → ℕ → ℝ), ∑ z ∈ range (f_pos t h (d_no t) 0), dot (fibre t) (fun o x => w o) (t_N h) (A * start t h a (delta z)) ((scale ℝ t fun x x_1 x_2 => 1) * (A * start t h b (delta z))) = ∑ i, ∑ z, ↑(w ↑i.fst) / ↑i.vol * i.dot (A * z.probe) ^ 2 * (a (↑z.fst) (↑z.snd.fst) h ↑z.snd.snd.2 * b (↑z.fst) (↑z.snd.fst) h ↑z.snd.snd.2) * ↑1
  simp only [scale, Int.cast_one, Matrix.diagonal_one, Matrix.one_mul] at S
  --> S : ∀ (w : ℕ → ℕ) (a b : ℕ → ℕ → ℕ → ℕ → ℝ), ∑ x ∈ range (f_pos t h (d_no t) 0), dot (fibre t) (fun o x => w o) (t_N h) (A * start t h a (delta x)) (A * start t h b (delta x)) = ∑ x, ∑ x_1, ↑(w ↑x.fst) / ↑x.vol * x.dot (A * x_1.probe) ^ 2 * (a (↑x_1.fst) (↑x_1.snd.fst) h ↑x_1.snd.snd.2 * b (↑x_1.fst) (↑x_1.snd.fst) h ↑x_1.snd.snd.2) * 1
  refine (S ..).trans_le (le_of_le_of_eq ?_ (sum_probe ht hh (E h hh) ..).symm)
  have G : Kind k (.of fun i z : Pos t h => i.dot (A * z.probe (K := ℝ))) := by
    convert sum_induction (s := univ) _ (Kind k) (fun _ _ => .add) (.inr .zero) fun q _ =>
      p.conj (.of fun i (z : Pos t h) => z.probe (K := ℝ) i q / √((fibre t i.1.1).nrm i.2.1 i.2.2.2) / √(t_N h q))
    --> ⊢ … = ∑ x, (Matrix.of fun i z => z.probe i x / √↑((fibre t ↑i.1.fst).nrm ↑i.2.1 ↑i.2.2.2) / √↑(t_N h ↑x))ᵀ * A' * Matrix.of fun i z => z.probe i x / √↑((fibre t ↑i.1.fst).nrm ↑i.2.1 ↑i.2.2.2) / √↑(t_N h ↑x)
    ext
    --> i✝ j✝ : Pos t h  ⊢ Matrix.of (fun i z => i.dot (A * z.probe)) i✝ j✝ = (∑ x, …) i✝ j✝
    simp only [Matrix.mul_assoc, Matrix.sum_apply]
    --> ⊢ … = ∑ c, ((Matrix.of fun i z => z.probe i c / … / √↑(t_N h ↑c))ᵀ * (A' * Matrix.of fun i z => z.probe i c / … / √↑(t_N h ↑c))) i✝ j✝
    simp only [Matrix.mul_apply, Matrix.transpose_apply, Matrix.of_apply, Pos.dot, dot, mul_sum]
    --> ⊢ ∑ x, ∑ x_1, ∑ i, ↑1 / ↑((fibre t ↑x_1.1.fst).nrm ↑x_1.2.1 ↑x_1.2.2.2) / ↑(t_N h ↑x) * (i✝.probe x_1 x * (A x_1 i * j✝.probe i x)) = ∑ c, ∑ j, ∑ i, i✝.probe j c / √↑((fibre t ↑j.1.fst).nrm ↑j.2.1 ↑j.2.2.2) / √↑(t_N h ↑c) * (A' j i * (j✝.probe i c / … / √↑(t_N h ↑c)))
    refine sum_congr rfl fun q _ => sum_congr rfl fun i _ => sum_congr rfl fun j _ => ?_
    --> q : Fin (t_dim h);  x✝² : q ∈ univ;  i : Col t × Idx;  x✝¹ : i ∈ univ;  j : Col t × Idx
    --> x✝ : j ∈ univ
    --> ⊢ ↑1 / … / ↑(t_N h ↑q) * (i✝.probe i q * (A i j * j✝.probe j q)) = i✝.probe i q / √↑((fibre t ↑i.1.fst).nrm ↑i.2.1 ↑i.2.2.2) / √↑(t_N h ↑q) * (A' i j * (j✝.probe j q / √↑((fibre t ↑j.1.fst).nrm ↑j.2.1 ↑j.2.2.2) / √↑(t_N h ↑q)))
    have N (i : Col t × Idx) := Nat.pos_of_dvd_of_pos (nrm_dvd ht (.inl rfl) i.1.1.2 i.2.1 i.2.2.2) (by decide)
    --> N : ∀ (i : Col t × Idx), 0 < (fibre t ↑i.1.fst).nrm ↑i.2.1 ↑i.2.2.2
    obtain ⟨_, _, _⟩ := And.intro (N i) (And.intro (N j) ((H.charge h hh).N q q.2).pos)
    --> left✝¹ : 0 < (fibre t ↑i.1.fst).nrm ↑i.2.1 ↑i.2.2.2
    --> left✝ : 0 < (fibre t ↑j.1.fst).nrm ↑j.2.1 ↑j.2.2.2;  right✝ : 0 < t_N h ↑q
    rw [eq_div_of_mul_eq (by positivity) (Rel.iff.1 r i j)]
    --> ⊢ … * (i✝.probe i q * (… * A' i j / … * j✝.probe j q)) = i✝.probe i q / √↑((fibre t ↑i.1.fst).nrm ↑i.2.1 ↑i.2.2.2) / √↑(t_N h ↑q) * (A' i j * (j✝.probe j q / √↑((fibre t ↑j.1.fst).nrm ↑j.2.1 ↑j.2.2.2) / √↑(t_N h ↑q)))
    field_simp
    --> ⊢ ↑1 * i✝.probe i q * … ^ 2 * A' i j * j✝.probe j q * √↑(t_N h ↑q) ^ 2 = … * ↑(t_N h ↑q) * i✝.probe i q * A' i j * j✝.probe j q
    simp only [Real.sq_sqrt (Nat.cast_nonneg _)]
    --> ⊢ ↑1 * i✝.probe i q * … * A' i j * j✝.probe j q * ↑(t_N h ↑q) = …
    ring
  have n := ((H.side t ht).n h hh).1.1
  --> n : 0 < f_n t h  ⊢ (long)
  refine (le_add_of_nonneg_right (mul_nonneg (pow_pos two_pos (f_W t)).le (G.sq.pinch (P := groups t h) (g := (·.num / f_n t h)) (fun z => ?_)
    fun z => d_wt t 1 z.1 ^ 2 / z.vol))).trans ?_
  --> z : Pos t h  ⊢ z.num / f_n t h < groups t h
  · exact (Nat.add_div_right _ n).ge.trans (Nat.div_le_div_right (by have := (z.lt ht hh); /-> this : z.num < f_pos t h (d_no t) 0  ⊢ z.num + f_n t h ≤ f_pos t h (d_no t) 0 + f_n t h - 1 -/ omega))
  simp only [mul_sum, ← sum_add_distrib, Matrix.hadamard_apply, Matrix.of_apply]
  refine sum_le_sum fun i _ => sum_le_sum fun z _ => ?_
  --> i : Pos t h;  x✝¹ : i ∈ univ;  z : Pos t h;  x✝ : z ∈ univ  ⊢ (long)
  have O : (d_wt t 1 z.1 ^ 2 * 2 ^ f_W t / z.vol : ℝ) ≤ om t 1 z.1 z.2.1 h z.2.2.2 ^ 2 :=
    div_le_of_le_mul₀ (by positivity) (by positivity) (by rw [om]; /-> ⊢ ↑(d_wt t 1 ↑z.fst) ^ 2 * 2 ^ f_W t ≤ ↑(f_om t 1 (↑z.fst) (↑z.snd.fst) h ↑z.snd.snd.2) ^ 2 * ↑z.vol -/ exact_mod_cast ((block ht z.1.2 z.2.1.2).om h hh _ z.2.2.2.2 1 one_lt_two).2)
  have M (P γ a m) (T : Fin m) : mask k P 1 γ ((a + T) / f_n t h) 1 ≤ mask k P (f_n t h) γ a m := by
    have := Nat.div_le_div_right (c := f_n t h) (a.le_add_right T)
    --> this : a / f_n t h ≤ (a + ↑T) / f_n t h
    have := Nat.le_div_iff_mul_le (x := γ) (y := a + T) n
    --> this : γ ≤ (a + ↑T) / f_n t h ↔ γ * f_n t h ≤ a + ↑T
    unfold mask
    --> ⊢ (if k = 0 then 1 else if k = 1 then min 2 (γ + 1 - (a + ↑T) / f_n t h / 1) else if (a + ↑T) / f_n t h / 1 ≤ γ ∧ γ * 1 < (a + ↑T) / f_n t h + 1 then P else 0) ≤ if k = 0 then 1 else if k = 1 then min 2 (γ + 1 - a / f_n t h) else if a / f_n t h ≤ γ ∧ γ * f_n t h < a + m then P else 0
    split_ifs <;> omega
  grw [← sq (om ..), ← M _ _ _ _ i.2.2.2, ← O]
  simp only [Pos.num, Pos.vol, posX, add_assoc, Pi.one_apply]
  push_cast
  exact le_of_eq (by ring)

end Blk
end
end

section -- Ctm.Stein
/-! Stein interpolation between the operator and Hilbert–Schmidt norms.  Mathlib's three-lines theorem
would be slow to replay, so it is proved here for exponential sums, on a lattice.  Owner: lead. -/

namespace Ctm.Stein

open Matrix Finset Complex

inductive Ex : (ℂ → ℂ) → Prop
  | exp (c : ℂ) (l : ℝ) : Ex fun z => c * cexp (l * z)
  | add {f g} : Ex f → Ex g → Ex fun z => f z + g z

variable {f g : ℂ → ℂ} {m n S : Type} [Fintype m] [Fintype n] [Fintype S]

theorem Ex.const (c : ℂ) : Ex fun _ => c := by simpa using Ex.exp c 0

theorem Ex.mul (hf : Ex f) (hg : Ex g) : Ex fun z => f z * g z := by
  induction hf with
  --> a✝¹ : Ex f✝;  a✝ : Ex g✝;  a : Ex fun z => f✝ z * g z;  b : Ex fun z => g✝ z * g z
  --> ⊢ Ex fun z => (fun z => f✝ z + g✝ z) z * g z
  | add _ _ a b => simpa only [add_mul] using a.add b
  | exp c l =>
    --> c : ℂ;  l : ℝ  ⊢ Ex fun z => (fun z => c * cexp (↑l * z)) z * g z
    induction hg with
    --> a✝¹ : Ex f✝;  a✝ : Ex g✝;  a : Ex fun z => (fun z => c * cexp (↑l * z)) z * f✝ z
    --> b : Ex fun z => (fun z => c * cexp (↑l * z)) z * g✝ z
    --> ⊢ Ex fun z => (fun z => c * cexp (↑l * z)) z * (fun z => f✝ z + g✝ z) z
    | add _ _ a b => simpa only [mul_add] using a.add b
    --> d : ℂ;  k : ℝ  ⊢ Ex fun z => (fun z => c * cexp (↑l * z)) z * (fun z => d * cexp (↑k * z)) z
    | exp d k => simpa only [ofReal_add, add_mul, exp_add, mul_mul_mul_comm c d] using Ex.exp (c * d) (l + k)

theorem Ex.sum {F : n → ℂ → ℂ} (h : ∀ i, Ex (F i)) : Ex fun z => ∑ i, F i z := by
  rw [← sum_fn]
  --> ⊢ Ex (∑ c, F c)
  exact sum_induction _ Ex (fun _ _ => .add) (.const 0) fun i _ => h i

theorem Ex.bound (hf : Ex f) : ∃ C > 0, ∀ z : ℂ, |z.re| ≤ 1 → (f z).re ≤ C ∧ ∀ h : ℝ, 0 ≤ h → h ≤ 1 →
    4 * (f z).re ≤ (f (z + h) + f (z + -h) + (f (z + h * I) + f (z + -(h * I)))).re + C * h ^ 3 := by
  induction hf with
  | add _ _ a b =>
    --> a✝¹ : Ex f✝;  a✝ : Ex g✝
    --> a : ∃ C > 0, ∀ (z : ℂ), |z.re| ≤ 1 → (f✝ z).re ≤ C ∧ ∀ (h : ℝ), 0 ≤ h → h ≤ 1 → 4 * (f✝ z).re ≤ (f✝ (z + ↑h) + f✝ (z + -↑h) + (f✝ (z + ↑h * I) + f✝ (z + -(↑h * I)))).re + C * h ^ 3
    --> b : ∃ C > 0, ∀ (z : ℂ), |z.re| ≤ 1 → (g✝ z).re ≤ C ∧ ∀ (h : ℝ), 0 ≤ h → h ≤ 1 → 4 * (g✝ z).re ≤ (g✝ (z + ↑h) + g✝ (z + -↑h) + (g✝ (z + ↑h * I) + g✝ (z + -(↑h * I)))).re + C * h ^ 3
    --> ⊢ ∃ C > 0, ∀ (z : ℂ), |z.re| ≤ 1 → ((fun z => f✝ z + g✝ z) z).re ≤ C ∧ ∀ (h : ℝ), 0 ≤ h → h ≤ 1 → 4 * ((fun z => f✝ z + g✝ z) z).re ≤ ((fun z => f✝ z + g✝ z) (z + ↑h) + (fun z => f✝ z + g✝ z) (z + -↑h) + ((fun z => f✝ z + g✝ z) (z + ↑h * I) + (fun z => f✝ z + g✝ z) (z + -(↑h * I)))).re + C * h ^ 3
    obtain ⟨⟨C, hC, a⟩, D, hD, b⟩ := And.intro a b
    --> C : ℝ;  hC : C > 0
    --> a : ∀ (z : ℂ), |z.re| ≤ 1 → (f✝ z).re ≤ C ∧ ∀ (h : ℝ), 0 ≤ h → h ≤ 1 → 4 * (f✝ z).re ≤ (f✝ (z + ↑h) + f✝ (z + -↑h) + (f✝ (z + ↑h * I) + f✝ (z + -(↑h * I)))).re + C * h ^ 3
    --> D : ℝ;  hD : D > 0
    --> b : ∀ (z : ℂ), |z.re| ≤ 1 → (g✝ z).re ≤ D ∧ ∀ (h : ℝ), 0 ≤ h → h ≤ 1 → 4 * (g✝ z).re ≤ … + D * h ^ 3
    refine ⟨C + D, add_pos hC hD, fun z hz => ⟨add_le_add (a z hz).1 (b z hz).1, fun h h0 h1 => ?_⟩⟩
    --> z : ℂ;  hz : |z.re| ≤ 1;  h : ℝ;  h0 : 0 ≤ h;  h1 : h ≤ 1
    --> ⊢ 4 * ((fun z => f✝ z + g✝ z) z).re ≤ … + (C + D) * h ^ 3
    have := add_le_add ((a z hz).2 h h0 h1) ((b z hz).2 h h0 h1)
    --> this : 4 * (f✝ z).re + 4 * (g✝ z).re ≤ (f✝ (z + ↑h) + f✝ (z + -↑h) + (f✝ (z + ↑h * I) + f✝ (z + -(↑h * I)))).re + C * h ^ 3 + ((g✝ (z + ↑h) + g✝ (z + -↑h) + (g✝ (z + ↑h * I) + g✝ (z + -(↑h * I)))).re + D * h ^ 3)
    simp only [add_re] at this ⊢
    --> this : 4 * (f✝ z).re + 4 * (g✝ z).re ≤ (f✝ (z + ↑h)).re + (f✝ (z + -↑h)).re + ((f✝ (z + ↑h * I)).re + (f✝ (z + -(↑h * I))).re) + C * h ^ 3 + ((g✝ (z + ↑h)).re + (g✝ (z + -↑h)).re + ((g✝ (z + ↑h * I)).re + (g✝ (z + -(↑h * I))).re) + D * h ^ 3)
    --> ⊢ 4 * ((f✝ z).re + (g✝ z).re) ≤ (f✝ (z + ↑h)).re + (g✝ (z + ↑h)).re + ((f✝ (z + -↑h)).re + (g✝ (z + -↑h)).re) + ((f✝ (z + ↑h * I)).re + (g✝ (z + ↑h * I)).re + ((f✝ (z + -(↑h * I))).re + (g✝ (z + -(↑h * I))).re)) + (C + D) * h ^ 3
    linarith
  | exp c l =>
    --> c : ℂ;  l : ℝ
    --> ⊢ ∃ C > 0, ∀ (z : ℂ), |z.re| ≤ 1 → ((fun z => c * cexp (↑l * z)) z).re ≤ C ∧ ∀ (h : ℝ), 0 ≤ h → h ≤ 1 → 4 * ((fun z => c * cexp (↑l * z)) z).re ≤ ((fun z => c * cexp (↑l * z)) (z + ↑h) + (fun z => c * cexp (↑l * z)) (z + -↑h) + ((fun z => c * cexp (↑l * z)) (z + ↑h * I) + (fun z => c * cexp (↑l * z)) (z + -(↑h * I)))).re + C * h ^ 3
    obtain ⟨D, hD, H⟩ : ∃ D > 0, ∀ z : ℂ, |z.re| ≤ 1 → ‖c * cexp (l * z)‖ ≤ D := by
      refine ⟨(‖c‖ + 1) * Real.exp |l|, by positivity, fun z hz => ?_⟩
      --> z : ℂ;  hz : |z.re| ≤ 1  ⊢ ‖c * cexp (↑l * z)‖ ≤ (‖c‖ + 1) * Real.exp |l|
      rw [norm_mul, norm_exp, re_ofReal_mul]
      --> ⊢ ‖c‖ * Real.exp (l * z.re) ≤ (‖c‖ + 1) * Real.exp |l|
      gcongr
      --> ⊢ ‖c‖ ≤ ‖c‖ + 1
      exacts [(lt_add_one _).le, (le_abs_self _).trans (abs_mul l _ ▸ mul_le_of_le_one_right (abs_nonneg _) hz)]
    have hE : 0 ≤ 4 * (D * (|l| ^ 3 * Real.exp |l|)) := by positivity
    refine ⟨_, add_pos_of_pos_of_nonneg hD hE, fun z hz =>
      ⟨le_add_of_le_of_nonneg ((re_le_norm _).trans (H z hz)) hE, fun h h0 h1 => ?_⟩⟩
    --> z : ℂ;  hz : |z.re| ≤ 1;  h : ℝ;  h0 : 0 ≤ h;  h1 : h ≤ 1
    --> ⊢ … ≤ … + (D + 4 * (D * (|l| ^ 3 * Real.exp |l|))) * h ^ 3
    have k (w : ℂ) (hw : ‖w‖ = h) : (c * cexp (l * z) * (∑ m ∈ range 3, (l * w) ^ m / m.factorial - cexp (l * w))).re ≤
        D * ((|l| * h) ^ 3 * Real.exp |l|) := by
      grw [re_le_norm, norm_mul, H z hz, norm_sub_rev, norm_exp_sub_sum_le_norm_mul_exp, norm_mul, hw, norm_real, Real.norm_eq_abs]
      --> ⊢ D * ((|l| * h) ^ 3 * Real.exp (|l| * h)) ≤ D * ((|l| * h) ^ 3 * Real.exp |l|)
      gcongr
      --> ⊢ |l| * h ≤ |l|
      exact mul_le_of_le_one_right (abs_nonneg _) h1
    have := add_le_add (add_le_add (k h (by simpa)) (k (-h) (by simpa))) (add_le_add (k (h * I) (by simpa)) (k (-(h * I)) (by simpa)))
    have e : ∑ m ∈ range 3, ((l * h : ℂ) ^ m / m.factorial + (l * -h) ^ m / m.factorial +
        ((l * (h * I)) ^ m / m.factorial + (l * -(h * I)) ^ m / m.factorial)) = (4 : ℝ) := by
      norm_num [sum_range_succ, mul_pow]
    simp only [← add_re, ← mul_add, sub_add_sub_comm, ← sum_add_distrib, e] at this
    --> this : (c * cexp (↑l * z) * (↑4 - (cexp (↑l * ↑h) + cexp (↑l * -↑h) + (cexp (↑l * (↑h * I)) + cexp (↑l * -(↑h * I)))))).re ≤ D * ((|l| * h) ^ 3 * (Real.exp |l| + Real.exp |l| + (Real.exp |l| + Real.exp |l|)))
    simp only [mul_add (l : ℂ), exp_add, ← mul_assoc c, ← mul_add (c * _)]
    --> ⊢ 4 * (c * cexp (↑l * z)).re ≤ (c * cexp (↑l * z) * (cexp (↑l * ↑h) + cexp (↑l * -↑h) + (cexp (↑l * (↑h * I)) + cexp (↑l * -(↑h * I))))).re + …
    rw [mul_sub, sub_re, re_mul_ofReal] at this
    --> this : (c * cexp (↑l * z)).re * 4 - (c * cexp (↑l * z) * …).re ≤ …
    linarith [mul_nonneg hD.le (pow_nonneg h0 3)]

theorem maximum {N : ℕ} {u : ℕ → ℝ → ℝ} {M e h : ℝ} (he : 0 < e) (hM : ∀ k ≤ N, ∀ y, u k y ≤ M)
    (h0 : ∀ y, u 0 y ≤ 0) (hN : ∀ y, u N y ≤ 0)
    (H : ∀ k < N, ∀ y, 4 * u (k + 1) y + e ≤ u (k + 2) y + u k y + (u (k + 1) (y + h) + u (k + 1) (y + -h))) :
    ∀ k ≤ N, ∀ y, u k y ≤ 0 := by
  have (n : ℕ) : ∀ k ≤ N, ∀ y, u k y ≤ max 0 (M - n • (e / 4)) := by
    induction n with
    --> ⊢ ∀ k ≤ N, ∀ (y : ℝ), u k y ≤ max 0 (M - 0 • (e / 4))
    | zero => exact fun k hk y => le_max_of_le_right (by simpa using hM k hk y)
    | succ n ih =>
      --> ih : ∀ k ≤ N, ∀ (y : ℝ), u k y ≤ max 0 (M - n • (e / 4))
      --> ⊢ ∀ k ≤ N, ∀ (y : ℝ), u k y ≤ max 0 (M - (n + 1) • (e / 4))
      rintro (_ | k) hk y
      --> hk : 0 ≤ N;  y : ℝ  ⊢ u 0 y ≤ max 0 (M - (n + 1) • (e / 4))
      · exact le_max_of_le_left (h0 y)
      --> k : ℕ;  hk : k + 1 ≤ N;  y : ℝ  ⊢ u (k + 1) y ≤ max 0 (M - (n + 1) • (e / 4))
      obtain rfl | hl := hk.eq_or_lt
      --> hM : ∀ k_1 ≤ k + 1, ∀ (y : ℝ), u k_1 y ≤ M;  hN : ∀ (y : ℝ), u (k + 1) y ≤ 0
      --> H : ∀ k_1 < k + 1, ∀ (y : ℝ), 4 * u (k_1 + 1) y + e ≤ u (k_1 + 2) y + u k_1 y + (u (k_1 + 1) (y + h) + u (k_1 + 1) (y + -h))
      --> ih : ∀ k_1 ≤ k + 1, ∀ (y : ℝ), u k_1 y ≤ max 0 (M - n • (e / 4));  hk : k + 1 ≤ k + 1
      · exact le_max_of_le_left (hN y)
      --> hl : k + 1 < N
      have : u (k + 1) y ≤ max 0 (M - n • (e / 4)) - e / 4 := by
        linarith [H k hk y, ih _ hk (y + h), ih _ hk (y + -h), ih (k + 2) hl y, ih k (Nat.le_of_lt hk) y]
      rw [← max_sub_sub_right, sub_sub, ← succ_nsmul] at this
      --> this : u (k + 1) y ≤ max (0 - e / 4) (M - (n + 1) • (e / 4))
      exact this.trans (max_le_max_right _ (sub_le_self _ (by positivity)))
  obtain ⟨n, hn⟩ := Archimedean.arch M (div_pos he four_pos)
  --> n : ℕ;  hn : M ≤ n • (e / 4)
  simpa only [max_eq_left (sub_nonpos.2 hn)] using this n

theorem Ex.lines (hf : Ex f) {A B : ℝ} (hA : 0 ≤ A) (hB : 0 ≤ B) (h0 : ∀ z, z.re = -1 → ‖f z‖ ≤ A)
    (h1 : ∀ z, z.re = 1 → ‖f z‖ ≤ B) : (f 0).re ≤ (A + B) / 2 := by
  obtain ⟨C, hC, H⟩ := hf.bound
  --> C : ℝ;  hC : C > 0
  --> H : ∀ (z : ℂ), |z.re| ≤ 1 → (f z).re ≤ C ∧ ∀ (h : ℝ), 0 ≤ h → h ≤ 1 → 4 * (f z).re ≤ (f (z + ↑h) + f (z + -↑h) + (f (z + ↑h * I) + f (z + -(↑h * I)))).re + C * h ^ 3
  refine le_of_forall_pos_le_add fun e he => ?_
  --> e : ℝ;  he : 0 < e  ⊢ (f 0).re ≤ (A + B) / 2 + e
  obtain ⟨N, hN⟩ := exists_nat_one_div_lt (lt_min one_pos (div_pos he hC))
  --> N : ℕ;  hN : 1 / (↑N + 1) < min 1 (e / C)
  have hp : 0 < 1 / (N + 1 : ℝ) := Nat.one_div_pos_of_nat
  have hh : (N + 1 : ℕ) * (1 / (N + 1 : ℝ)) = 1 := by rw [Nat.cast_succ, mul_one_div_cancel N.cast_add_one_ne_zero]
  generalize 1 / (N + 1 : ℝ) = h, N + 1 = N at *
  --> h : ℝ;  hN : h < min 1 (e / C);  hp : 0 < h;  hh : ↑N * h = 1
  rw [lt_min_iff, lt_div_iff₀ hC] at hN
  --> hN : h < 1 ∧ h * C < e
  have h2 : (N + N : ℕ) * h - 1 = 1 := by rw [Nat.cast_add, add_mul, hh, add_sub_cancel_left]
  have hx (k) (hk : k ≤ N + N) : |k * h - 1| ≤ 1 := abs_le.2 ⟨by simp [hp], by grw [hk, h2]⟩
  let u (x y : ℝ) := (f (x + y * I)).re - (((1 - x) * A + (x + 1) * B) / 2 + C * h * ((1 - x) * (x + 1)))
  have := maximum (N := N + N) (u := fun k => u (k * h - 1)) (M := C) (h := h) (mul_pos hC (pow_pos hp 3))
    (fun k hk y => ?_) (fun y => ?_) (fun y => ?_) (fun k hk y => ?_) N le_self_add 0
  --> this : u (↑N * h - 1) 0 ≤ 0
  · simp only [hh, sub_self, u, ofReal_zero, zero_mul, add_zero] at this
    --> this : (f 0).re - (((1 - 0) * A + (0 + 1) * B) / 2 + C * h * ((1 - 0) * (0 + 1))) ≤ 0
    linarith [hN.2]
  --> k : ℕ;  hk : k ≤ N + N;  y : ℝ  ⊢ u (↑k * h - 1) y ≤ C
  · have a := sub_nonneg.2 (abs_le.1 (hx k hk)).2
    --> a : 0 ≤ 1 - (↑k * h - 1)
    have b := neg_le_iff_add_nonneg.1 (abs_le.1 (hx k hk)).1
    --> b : 0 ≤ ↑k * h - 1 + 1
    exact (sub_le_self _ (by positivity)).trans (H _ (by simpa using hx k hk)).1
  --> y : ℝ  ⊢ u (↑0 * h - 1) y ≤ 0
  · simpa [u, one_add_one_eq_two] using (re_le_norm _).trans (h0 (-1 + y * I) (by simp))
  --> y : ℝ  ⊢ u (↑(N + N) * h - 1) y ≤ 0
  · rw [h2]
    --> ⊢ u 1 y ≤ 0
    simpa [u, one_add_one_eq_two] using (re_le_norm _).trans (h1 (1 + y * I) (by simp))
  --> k : ℕ;  hk : k < N + N;  y : ℝ
  --> ⊢ 4 * u (↑(k + 1) * h - 1) y + C * h ^ 3 ≤ u (↑(k + 2) * h - 1) y + u (↑k * h - 1) y + (u (↑(k + 1) * h - 1) (y + h) + u (↑(k + 1) * h - 1) (y + -h))
  · have hk := hx (k + 1) hk
    --> hk : |↑(k + 1) * h - 1| ≤ 1
    rw [show (k + 2 : ℕ) * h - 1 = (k + 1 : ℕ) * h - 1 + h by push_cast; /-> ⊢ (↑k + 2) * h - 1 = (↑k + 1) * h - 1 + h -/ ring,
      show k * h - 1 = (k + 1 : ℕ) * h - 1 + -h by push_cast; /-> ⊢ ↑k * h - 1 = (↑k + 1) * h - 1 + -h -/ ring]
    --> ⊢ … ≤ u (↑(k + 1) * h - 1 + h) y + u (↑(k + 1) * h - 1 + -h) y + …
    generalize (k + 1 : ℕ) * h - 1 = x at hk ⊢
    --> x : ℝ;  hk : |x| ≤ 1
    --> ⊢ 4 * u x y + C * h ^ 3 ≤ u (x + h) y + u (x + -h) y + (u x (y + h) + u x (y + -h))
    have := (H (x + y * I) (by simpa)).2 h hp.le hN.1.le
    --> this : 4 * (f (↑x + ↑y * I)).re ≤ (f (↑x + ↑y * I + ↑h) + f (↑x + ↑y * I + -↑h) + (f (↑x + ↑y * I + ↑h * I) + f (↑x + ↑y * I + -(↑h * I)))).re + C * h ^ 3
    rw [add_right_comm _ _ (h : ℂ), add_right_comm _ _ (-h : ℂ), add_assoc _ _ (h * I), add_assoc _ _ (-(h * I))] at this
    --> this : 4 * (f (↑x + ↑y * I)).re ≤ (f (↑x + ↑h + ↑y * I) + f (↑x + -↑h + ↑y * I) + (f (↑x + (↑y * I + ↑h * I)) + f (↑x + (↑y * I + -(↑h * I))))).re + C * h ^ 3
    simp only [u, ofReal_add, ofReal_neg, add_mul _ _ I, neg_mul, add_re] at this ⊢
    --> this : 4 * (f (↑x + ↑y * I)).re ≤ (f (↑x + ↑h + ↑y * I)).re + (f (↑x + -↑h + ↑y * I)).re + ((f (↑x + (↑y * I + ↑h * I))).re + (f (↑x + (↑y * I + -(↑h * I)))).re) + C * h ^ 3
    --> ⊢ (long)
    linarith

noncomputable def pw (a : ℝ) (z : ℂ) : ℂ := a * cexp (Real.log a * z)

theorem pw_zero (a : ℝ) : pw a 0 = a := by simp [pw]

theorem pw_left (a : ℝ) {z : ℂ} (h : z.re = -1) : ‖pw a z‖ ≤ 1 := by
  by_cases ha : a = 0 <;> simp [pw, norm_exp, h, Real.exp_neg, Real.exp_log_eq_abs, ha]

theorem pw_right (a : ℝ) {z : ℂ} (h : z.re = 1) : ‖pw a z‖ = a ^ 2 := by
  by_cases ha : a = 0 <;> simp [pw, norm_exp, h, Real.exp_log_eq_abs, ha, sq]

def Con (U : m → n → ℝ) : Prop := ∀ v : n → ℂ, ∑ s, ‖∑ i, U s i * v i‖ ^ 2 ≤ ∑ i, ‖v i‖ ^ 2

theorem con [DecidableEq n] {U : Matrix m n ℝ} {d : n → ℝ} (h : Uᵀ * U = diagonal d) (hd : ∀ i, d i ≤ 1) :
    Con U ∧ ∀ i, ∑ s, U s i ^ 2 ≤ 1 := by
  refine ⟨fun v => ?_, fun i => le_trans (le_of_eq ?_) (hd i)⟩
  --> v : n → ℂ  ⊢ ∑ s, ‖∑ i, ↑(U s i) * v i‖ ^ 2 ≤ ∑ i, ‖v i‖ ^ 2
  · have (v : n → ℝ) : U *ᵥ v ⬝ᵥ U *ᵥ v ≤ v ⬝ᵥ v := by
      rw [dotProduct_mulVec, vecMul_mulVec, h]
      --> ⊢ v ᵥ* diagonal d ⬝ᵥ v ≤ v ⬝ᵥ v
      refine sum_le_sum fun i _ => ?_
      --> i : n;  x✝ : i ∈ univ  ⊢ (v ᵥ* diagonal d) i * v i ≤ v i * v i
      rw [vecMul_diagonal, mul_right_comm]
      --> ⊢ v i * v i * d i ≤ v i * v i
      exact mul_le_of_le_one_right (mul_self_nonneg _) (hd i)
    simp only [Complex.sq_norm, normSq_apply, sum_add_distrib, re_sum, im_sum, re_ofReal_mul, im_ofReal_mul]
    --> ⊢ ∑ x, (∑ x_1, U x x_1 * (v x_1).re) * ∑ x_1, U x x_1 * (v x_1).re + ∑ x, (∑ x_1, U x x_1 * (v x_1).im) * ∑ x_1, U x x_1 * (v x_1).im ≤ ∑ x, (v x).re * (v x).re + ∑ x, (v x).im * (v x).im
    exact add_le_add (this _) (this _)
  --> i : n  ⊢ ∑ s, U s i ^ 2 = d i
  · simpa [Matrix.mul_apply, sq] using congrFun₂ h i i

theorem svd (T : Matrix m n ℝ) : ∃ (U : m → n → ℝ) (σ : n → ℝ) (W : n → n → ℝ),
    (Con U ∧ ∀ i, ∑ s, U s i ^ 2 ≤ 1) ∧ Con (fun i t => W t i) ∧ (∀ i, ∑ t, W t i ^ 2 ≤ 1) ∧
    (∀ s t, ∑ i, U s i * (σ i * W t i) = T s t) ∧ (∀ i, ∑ s, U s i * ∑ t, W t i * T s t = σ i) ∧
    trace (Tᵀ * T * (Tᵀ * T)ᵀ) = ∑ i, σ i ^ 2 * σ i ^ 2 := by
  classical
  obtain ⟨W, σ, h1, h2, h3⟩ : ∃ (W : Matrix n n ℝ) (σ : n → ℝ), Wᵀ * W = 1 ∧ W * Wᵀ = 1 ∧
      Wᵀ * (Tᵀ * T) * W = diagonal fun i => σ i * σ i := by
    have h := isHermitian_conjTranspose_mul_self T
    --> h : (Tᴴ * T).IsHermitian
    refine ⟨_, fun i => √(h.eigenvalues i), h.eigenvectorUnitary.2.1, h.eigenvectorUnitary.2.2, ?_⟩
    --> ⊢ ((fun y x => star ((↑h.eigenvectorUnitary)ᵀ x y))ᵀ * (Tᵀ * T) * fun y x => star ((↑h.eigenvectorUnitary)ᵀ x y)) = diagonal fun i => (fun i => √(h.eigenvalues i)) i * (fun i => √(h.eigenvalues i)) i
    simp only [Real.mul_self_sqrt (eigenvalues_conjTranspose_mul_self_nonneg T _)]
    --> ⊢ … = diagonal fun i => ⋯.eigenvalues i
    exact h.conjStarAlgAut_star_eigenvectorUnitary
  obtain ⟨A, hA⟩ : ∃ A, T * W = A := ⟨_, rfl⟩
  have h4 : Aᵀ * A = diagonal fun i => σ i * σ i := by simp only [← hA, ← h3, transpose_mul, Matrix.mul_assoc]
  have h5 (i) : ∑ s, A s i * A s i = σ i * σ i := (congrFun₂ h4 i i).trans (diagonal_apply_eq _ _)
  have h6 : A * Wᵀ = T := by rw [← hA, Matrix.mul_assoc, h2, Matrix.mul_one]
  refine ⟨fun s i => (A * diagonal σ⁻¹) s i, σ, fun t i => W t i, con (U := A * diagonal σ⁻¹) (d := fun i => (σ i)⁻¹ * σ i) ?_ fun _ => inv_mul_le_one,
    (con (U := Wᵀ) h2 fun _ => le_rfl).1, (con h1 fun _ => le_rfl).2, fun s t => ?_, fun i => ?_, ?_⟩
  --> ⊢ (A * diagonal σ⁻¹)ᵀ * (A * diagonal σ⁻¹) = diagonal fun i => (σ i)⁻¹ * σ i
  · rw [transpose_mul, Matrix.mul_assoc, ← Matrix.mul_assoc Aᵀ, h4]
    --> ⊢ (diagonal σ⁻¹)ᵀ * ((diagonal fun i => σ i * σ i) * diagonal σ⁻¹) = diagonal fun i => (σ i)⁻¹ * σ i
    simp only [diagonal_transpose, diagonal_mul_diagonal, Pi.inv_apply, mul_self_mul_inv]
  --> s : m;  t : n
  --> ⊢ ∑ i, (fun s i => (A * diagonal σ⁻¹) s i) s i * (σ i * (fun t i => W t i) t i) = T s t
  · refine Eq.trans (sum_congr rfl fun i _ => ?_) (congrFun₂ h6 s t)
    --> i : n;  x✝ : i ∈ univ  ⊢ … = (fun j => A s j) i * (fun j => Wᵀ j t) i
    by_cases h : σ i = 0
    --> h : σ i = 0
    · simp [h, (sum_mul_self_eq_zero_iff _ _).1 ((h5 i).trans (by rw [h, mul_zero])) s (mem_univ s)]
    --> h : ¬σ i = 0
    · simp [mul_assoc, h]
  --> i : n  ⊢ ∑ s, (fun s i => (A * diagonal σ⁻¹) s i) s i * ∑ t, (fun t i => W t i) t i * T s t = σ i
  · simp only [mul_comm (W _ i), ← Matrix.mul_apply, hA, mul_diagonal, mul_right_comm _ (σ⁻¹ i), ← Finset.sum_mul, h5]
    --> ⊢ σ i * σ i * σ⁻¹ i = σ i
    exact mul_self_mul_inv _
  --> ⊢ (Tᵀ * T * (Tᵀ * T)ᵀ).trace = ∑ i, σ i ^ 2 * σ i ^ 2
  · have : Tᵀ * T * (Tᵀ * T)ᵀ = W * (Aᵀ * A * (Wᵀ * W) * (Aᵀ * A)) * Wᵀ := by
      simp only [← h6, transpose_mul, transpose_transpose, Matrix.mul_assoc]
    rw [this, trace_mul_cycle, h1, h4, one_mul, mul_one, diagonal_mul_diagonal, trace_diagonal]
    --> ⊢ ∑ i, σ i * σ i * (σ i * σ i) = ∑ i, σ i ^ 2 * σ i ^ 2
    simp only [sq]

theorem cs {p : m → ℝ} (h : ∑ s, p s ^ 2 ≤ 1) (v : m → ℂ) : ‖∑ s, p s * v s‖ ^ 2 ≤ ∑ s, ‖v s‖ ^ 2 := by
  grw [norm_sum_le]
  --> ⊢ (∑ i, ‖↑(p i) * v i‖) ^ 2 ≤ ∑ s, ‖v s‖ ^ 2
  simp only [norm_mul, norm_real, Real.norm_eq_abs]
  --> ⊢ (∑ x, |p x| * ‖v x‖) ^ 2 ≤ ∑ s, ‖v s‖ ^ 2
  exact (sum_mul_sq_le_sq_mul_sq _ _ _).trans (mul_le_of_le_one_left (by positivity) (by simpa only [sq_abs]))

theorem four {a : S → m → ℝ} {b : S → n → ℝ} {c : ℝ} (hc : 0 ≤ c) (h : ∀ s t, ∑ x, (a x s ^ 2 * b x t ^ 2) ^ 2 ≤ c)
    (T : Matrix m n ℝ) (X : S → Matrix m n ℝ) (hX : ∀ x s t, a x s * T s t * b x t = X x s t) :
    ∑ x, trace ((X x)ᵀ * X x * ((X x)ᵀ * X x)ᵀ) ≤ c * trace (Tᵀ * T * (Tᵀ * T)ᵀ) := by
  obtain ⟨U, σ, W, ⟨hU, -⟩, hW, W1, hT, -, e⟩ := svd T
  --> U : m → n → ℝ;  σ : n → ℝ;  W : n → n → ℝ;  hU : Con U;  hW : Con fun i t => W t i
  --> W1 : ∀ (i : n), ∑ t, W t i ^ 2 ≤ 1;  hT : ∀ (s : m) (t : n), ∑ i, U s i * (σ i * W t i) = T s t
  --> e : (Tᵀ * T * (Tᵀ * T)ᵀ).trace = ∑ i, σ i ^ 2 * σ i ^ 2
  choose P η Q hP hQ Q1 _ hη e' using fun x => svd (X x)
  --> P : S → m → n → ℝ;  η : S → n → ℝ;  Q : S → n → n → ℝ
  --> hP : ∀ (x : S), Con (P x) ∧ ∀ (i : n), ∑ s, P x s i ^ 2 ≤ 1;  hQ : ∀ (x : S), Con fun i t => Q x t i
  --> Q1 : ∀ (x : S) (i : n), ∑ t, Q x t i ^ 2 ≤ 1
  --> h✝ : ∀ (x : S) (s : m) (t : n), ∑ i, P x s i * (η x i * Q x t i) = X x s t
  --> hη : ∀ (x : S) (i : n), ∑ s, P x s i * ∑ t, Q x t i * X x s t = η x i
  --> e' : ∀ (x : S), ((X x)ᵀ * X x * ((X x)ᵀ * X x)ᵀ).trace = ∑ i, η x i ^ 2 * η x i ^ 2
  simp only [e, e']
  --> ⊢ ∑ x, ∑ i, η x i ^ 2 * η x i ^ 2 ≤ c * ∑ i, σ i ^ 2 * σ i ^ 2
  let Tz z s t : ℂ := ∑ i, U s i * (pw (σ i) z * W t i)
  let Y z x j s : ℂ := ∑ t, Q x t j * (pw (a x s) z * Tz z s t * pw (b x t) z)
  let Z z x j : ℂ := ∑ s, P x s j * Y z x j s
  have hf : Ex fun z => ∑ x, ∑ j, (η x j ^ 2 : ℝ) * pw (η x j) (-z) * Z z x j :=
    .sum fun x => .sum fun j => .mul (.mul (.const _) (by simpa [pw] using Ex.exp (η x j) (-Real.log (η x j)))) <|
      .sum fun s => .mul (.const _) <| .sum fun t => .mul (.const _) <| .mul (.mul (.exp _ _) <|
        .sum fun i => .mul (.const _) (.mul (.exp _ _) (.const _))) (.exp _ _)
  have nr (r : ℝ) : ‖(r : ℂ)‖ ^ 2 = r ^ 2 := by rw [norm_real, Real.norm_eq_abs, sq_abs]
  have := hf.lines (A := ∑ x, ∑ j, η x j ^ 2 * η x j ^ 2)
    (B := (∑ x, ∑ j, η x j ^ 2 * η x j ^ 2 + c * ∑ i, σ i ^ 2 * σ i ^ 2) / 2)
    (by positivity) (by positivity) (fun z hz => ?_) fun z hz => ?_
  --> this : (∑ x, ∑ j, ↑(η x j ^ 2) * pw (η x j) (-0) * Z 0 x j).re ≤ (∑ x, ∑ j, η x j ^ 2 * η x j ^ 2 + (∑ x, ∑ j, η x j ^ 2 * η x j ^ 2 + c * ∑ i, σ i ^ 2 * σ i ^ 2) / 2) / 2
  · have e (r : ℝ) : r ^ 2 * r * r = r ^ 2 * r ^ 2 := by ring
    simp only [Z, Y, Tz, neg_zero, pw_zero, ← ofReal_mul, ← ofReal_sum, hT, hX, hη, ofReal_re, e] at this
    --> this : ∑ i, ∑ i_1, η i i_1 ^ 2 * η i i_1 ^ 2 ≤ (∑ i, ∑ i_1, η i i_1 ^ 2 * η i i_1 ^ 2 + (∑ i, ∑ i_1, η i i_1 ^ 2 * η i i_1 ^ 2 + c * ∑ i, σ i ^ 2 * σ i ^ 2) / 2) / 2
    linarith
  --> z : ℂ;  hz : z.re = -1
  --> ⊢ ‖∑ x, ∑ j, ↑(η x j ^ 2) * pw (η x j) (-z) * Z z x j‖ ≤ ∑ x, ∑ j, η x j ^ 2 * η x j ^ 2
  · refine norm_sum_le_of_le _ fun x _ => norm_sum_le_of_le _ fun j _ => ?_
    --> x : S;  x✝¹ : x ∈ univ;  j : n;  x✝ : j ∈ univ
    --> ⊢ ‖↑(η x j ^ 2) * pw (η x j) (-z) * Z z x j‖ ≤ η x j ^ 2 * η x j ^ 2
    rw [norm_mul, norm_mul, pw_right _ (by simp [hz]), Complex.norm_of_nonneg (sq_nonneg _)]
    --> ⊢ η x j ^ 2 * η x j ^ 2 * ‖Z z x j‖ ≤ η x j ^ 2 * η x j ^ 2
    refine mul_le_of_le_one_right (by positivity) ((sq_le_one_iff₀ (norm_nonneg _)).1 ((cs ((hP x).2 j) _).trans ?_))
    --> ⊢ ∑ s, ‖Y z x j s‖ ^ 2 ≤ 1
    have d {ι : Type} [Fintype ι] (r : ι → ℝ) (v : ι → ℂ) : ∑ i, ‖pw (r i) z * v i‖ ^ 2 ≤ ∑ i, ‖v i‖ ^ 2 :=
      sum_le_sum fun i _ => by grw [norm_mul, pw_left _ hz, one_mul]
    have (s : m) : Y z x j s = pw (a x s) z * ∑ i, U s i * (pw (σ i) z * ∑ t, W t i * (pw (b x t) z * Q x t j)) := by
      simp only [Y, Tz, Finset.mul_sum, Finset.sum_mul]
      --> ⊢ ∑ x_1, ∑ i, ↑(Q x x_1 j) * (pw (a x s) z * (↑(U s i) * (pw (σ i) z * ↑(W x_1 i))) * pw (b x x_1) z) = ∑ x_1, ∑ i, pw (a x s) z * (↑(U s x_1) * (pw (σ x_1) z * (↑(W i x_1) * (pw (b x i) z * ↑(Q x i j)))))
      exact sum_comm.trans (sum_congr rfl fun _ _ => sum_congr rfl fun _ _ => by ring)
    simp only [this]
    --> ⊢ ∑ x_1, ‖pw (a x x_1) z * ∑ i, ↑(U x_1 i) * (pw (σ i) z * ∑ t, ↑(W t i) * (pw (b x t) z * ↑(Q x t j)))‖ ^ 2 ≤ 1
    exact (d _ _).trans <| (hU _).trans <| (d _ _).trans <| (hW _).trans <| (d _ _).trans <| by simp only [nr, Q1]
  --> z : ℂ;  hz : z.re = 1
  --> ⊢ ‖∑ x, ∑ j, ↑(η x j ^ 2) * pw (η x j) (-z) * Z z x j‖ ≤ (∑ x, ∑ j, η x j ^ 2 * η x j ^ 2 + c * ∑ i, σ i ^ 2 * σ i ^ 2) / 2
  · trans (∑ x, ∑ j, η x j ^ 2 * η x j ^ 2 + ∑ x, ∑ j, ‖Z z x j‖ ^ 2) / 2
    --> ⊢ … ≤ (∑ x, ∑ j, η x j ^ 2 * η x j ^ 2 + ∑ x, ∑ j, ‖Z z x j‖ ^ 2) / 2
    · simp only [← sum_add_distrib, sum_div]
      --> ⊢ ‖∑ x, ∑ j, ↑(η x j ^ 2) * pw (η x j) (-z) * Z z x j‖ ≤ ∑ x, ∑ i, (η x i ^ 2 * η x i ^ 2 + ‖Z z x i‖ ^ 2) / 2
      refine norm_sum_le_of_le _ fun x _ => norm_sum_le_of_le _ fun j _ => ?_
      --> x : S;  x✝¹ : x ∈ univ;  j : n;  x✝ : j ∈ univ
      --> ⊢ ‖↑(η x j ^ 2) * pw (η x j) (-z) * Z z x j‖ ≤ (η x j ^ 2 * η x j ^ 2 + ‖Z z x j‖ ^ 2) / 2
      grw [norm_mul, norm_mul, pw_left _ (by simp [hz]), Complex.norm_of_nonneg (sq_nonneg _)]
      --> ⊢ η x j ^ 2 * 1 * ‖Z z x j‖ ≤ (η x j ^ 2 * η x j ^ 2 + ‖Z z x j‖ ^ 2) / 2
      linarith [sq_nonneg (η x j ^ 2 - ‖Z z x j‖)]
    --> ⊢ (∑ x, ∑ j, η x j ^ 2 * η x j ^ 2 + ∑ x, ∑ j, ‖Z z x j‖ ^ 2) / 2 ≤ …
    gcongr (_ + ?_) / 2
    --> ⊢ ∑ x, ∑ j, ‖Z z x j‖ ^ 2 ≤ c * ∑ i, σ i ^ 2 * σ i ^ 2
    calc _ ≤ ∑ x, ∑ s, ∑ t, ‖pw (a x s) z * Tz z s t * pw (b x t) z‖ ^ 2 := sum_le_sum fun x _ =>
          (sum_le_sum fun j _ => cs ((hP x).2 j) _).trans (sum_comm.trans_le (sum_le_sum fun s _ => hQ x _))
      _ = ∑ t, ∑ s, (∑ x, (a x s ^ 2 * b x t ^ 2) ^ 2) * ‖Tz z s t‖ ^ 2 := by
        simp only [mul_right_comm _ (Tz z _ _), norm_mul, pw_right _ hz, mul_pow, Finset.sum_mul]
        --> ⊢ ∑ x, ∑ x_1, ∑ x_2, (a x x_1 ^ 2) ^ 2 * (b x x_2 ^ 2) ^ 2 * ‖Tz z x_1 x_2‖ ^ 2 = ∑ x, ∑ x_1, ∑ i, (a i x_1 ^ 2) ^ 2 * (b i x ^ 2) ^ 2 * ‖Tz z x_1 x‖ ^ 2
        exact sum_comm_cycle.trans (sum_congr rfl fun _ _ => sum_comm)
      _ ≤ ∑ t, c * ∑ i, ‖pw (σ i) z * W t i‖ ^ 2 := sum_le_sum fun t _ => by
        --> t : n;  x✝ : t ∈ univ
        --> ⊢ ∑ s, (∑ x, (a x s ^ 2 * b x t ^ 2) ^ 2) * ‖Tz z s t‖ ^ 2 ≤ c * ∑ i, ‖pw (σ i) z * ↑(W t i)‖ ^ 2
        grw [← hU _, Finset.mul_sum]
        --> ⊢ … ≤ ∑ i, c * ‖∑ i_1, ↑(U i i_1) * (pw (σ i_1) z * ↑(W t i_1))‖ ^ 2
        exact sum_le_sum fun s _ => by grw [h]
      _ ≤ _ := by
        rw [← Finset.mul_sum, sum_comm]
        --> ⊢ c * ∑ y, ∑ x, ‖pw (σ y) z * ↑(W x y)‖ ^ 2 ≤ c * ∑ i, σ i ^ 2 * σ i ^ 2
        gcongr with i
        --> i : n;  a✝ : i ∈ univ  ⊢ ∑ x, ‖pw (σ i) z * ↑(W x i)‖ ^ 2 ≤ σ i ^ 2 * σ i ^ 2
        simp only [norm_mul, mul_pow, nr, pw_right _ hz, ← Finset.mul_sum, ← sq]
        --> ⊢ (σ i ^ 2) ^ 2 * ∑ i_1, W i_1 i ^ 2 ≤ (σ i ^ 2) ^ 2
        exact mul_le_of_le_one_right (sq_nonneg _) (W1 i)

end Ctm.Stein
end

section -- Ctm.Sharp
/-! The variance of the trial vector of `E2`.  Owner: lead. -/

namespace Ctm.Sharp

open Matrix Finset Alg

variable {l m n S X S' X' : Type} [Fintype l] [Fintype m] [Fintype n] [Fintype S] [Fintype X] [Fintype S'] [Fintype X']
  {a b c w t r α β ξ y ru t4 : ℝ}

abbrev n4 (F : S → Matrix m n ℝ) : ℝ := nsq fun x => (F x)ᵀ * F x

theorem flat [DecidableEq S] [DecidableEq X] [DecidableEq S'] [DecidableEq X'] {K : Matrix S' S ℝ} {V : Matrix S S ℝ}
    {ka : S' → ℝ} {nu : S → ℝ} (hK : ∀ s x, 0 ≤ K s x) (hV : ∀ x t, 0 ≤ V x t) (hc : 0 ≤ c)
    (h : ∀ s t, ∑ x, (K s x * V x t) ^ 2 ≤ c * (ka s * nu t) ^ 4) (A : Matrix (S' × X') (S × X) ℝ) :
    (n4 fun x => rt X' (K · x) * A * rt X (V x)) ≤ c * hsq ((wt X' ka * A * wt X nu)ᵀ * (wt X' ka * A * wt X nu)) := by
  refine Stein.four (a := fun x i => √(K i.1 x) / ka i.1) (b := fun x i => √(V x i.1) / nu i.1) hc (fun i j => ?_) _ _ fun x i j => ?_
  --> i : S' × X';  j : S × X  ⊢ ∑ x, ((√(K i.1 x) / ka i.1) ^ 2 * (√(V x j.1) / nu j.1) ^ 2) ^ 2 ≤ c
  · simp only [div_pow, Real.sq_sqrt, hK, hV, div_mul_div_comm, ← sum_div]
    --> ⊢ (∑ i_1, (K i.1 i_1 * V i_1 j.1) ^ 2) / (ka i.1 ^ 2 * nu j.1 ^ 2) ^ 2 ≤ c
    exact div_le_of_le_mul₀ (sq_nonneg _) hc ((h _ _).trans_eq (by ring))
  --> x : S;  i : S' × X';  j : S × X
  --> ⊢ √(K i.1 x) / ka i.1 * (wt X' ka * A * wt X nu) i j * (√(V x j.1) / nu j.1) = ((rt X' fun x_1 => K x_1 x) * A * rt X (V x)) i j
  rw [mul_rt, rt_mul, wt, wt, mul_diagonal, diagonal_mul, mul_right_comm √_,
    ← div_mul_cancel_of_imp (a := √_ * √_) (b := ka i.1 * nu j.1)]
  --> ⊢ √(K i.1 x) / ka i.1 * (ka i.1 * A i j * nu j.1) * (√(V x j.1) / nu j.1) = √(K i.1 x) * √(V x j.1) / (ka i.1 * nu j.1) * (ka i.1 * nu j.1) * A i j
  · ring
  --> ⊢ ka i.1 * nu j.1 = 0 → √(K i.1 x) * √(V x j.1) = 0
  intro e
  --> e : ka i.1 * nu j.1 = 0
  have := (single_le_sum (fun _ _ => sq_nonneg _) (mem_univ x)).trans (h i.1 j.1)
  --> this : (K i.1 x * V x j.1) ^ 2 ≤ c * (ka i.1 * nu j.1) ^ 4
  rw [e, zero_pow four_ne_zero, mul_zero, sq_nonpos_iff] at this
  --> this : K i.1 x * V x j.1 = 0
  rw [← Real.sqrt_mul (hK _ _), this, Real.sqrt_zero]

/-- The squared operator norm is at most `b`. -/
def Op (A : Matrix m n ℝ) (b : ℝ) : Prop := ∀ {l : Type} [Fintype l] (F : Matrix l n ℝ), hsq (F * Aᵀ) ≤ b * hsq F

theorem op_of_iso [DecidableEq n] {A : Matrix m n ℝ} {d : n → ℝ} (hd : ∀ i, d i ≤ a)
    (h : hsq (Aᵀ * A - diagonal d) ≤ c) : Op A (a + √c) := fun F => by
  --> ⊢ hsq (F * Aᵀ) ≤ (a + √c) * hsq F
  have h1 := (hs_le (Fᵀ * F) _).trans (mul_le_mul (hsq_gram_le _) (Real.sqrt_le_sqrt h) (Real.sqrt_nonneg _) (hsq_nonneg _))
  --> h1 : hs (Fᵀ * F) (Aᵀ * A - diagonal d) ≤ hsq F * √c
  have h2 : hs (Fᵀ * F) (diagonal d) ≤ hsq F * a := by
    rw [hs_left]
    --> ⊢ hs F (Fᵀᵀ * diagonal d) ≤ hsq F * a
    simp only [hsq, hs, transpose_transpose, mul_diagonal, Finset.sum_mul, ← mul_assoc]
    --> ⊢ ∑ x, ∑ x_1, F x x_1 * F x x_1 * d x_1 ≤ ∑ x, ∑ i, F x i * F x i * a
    exact sum_le_sum fun i _ => sum_le_sum fun j _ => mul_le_mul_of_nonneg_left (hd j) (mul_self_nonneg _)
  simp only [hsq_mul, transpose_transpose, hs, Matrix.sub_apply, mul_sub, sum_sub_distrib] at *
  --> h2 : ∑ i, ∑ j, (Fᵀ * F) i j * diagonal d i j ≤ hsq F * a
  --> h1 : ∑ x, ∑ x_1, (Fᵀ * F) x x_1 * (Aᵀ * A) x x_1 - ∑ x, ∑ x_1, (Fᵀ * F) x x_1 * diagonal d x x_1 ≤ hsq F * √c
  --> ⊢ ∑ x, ∑ x_1, (Fᵀ * F) x x_1 * (Aᵀ * A) x x_1 ≤ (a + √c) * hsq F
  linarith

/-- The norm of the family is at most `a`. -/
def Le (F : S → Matrix m n ℝ) (a : ℝ) : Prop := √(nsq F) ≤ a

variable {F G : S → Matrix m n ℝ}

theorem Le.of (h : nsq F ≤ a ^ 2) (ha : 0 ≤ a) : Le F a := Real.sqrt_le_iff.2 ⟨ha, h⟩
theorem Le.sq (h : Le F a) : nsq F ≤ a ^ 2 := (Real.sqrt_le_iff.1 h).2
theorem Le.add (ha : Le F a) (hb : Le G b) : Le (fun x => F x + G x) (a + b) := nsq_add ha hb
theorem Le.tr (h : Le F a) : Le (fun x => (F x)ᵀ) a := by simpa only [Le, nsq, hsq_tr] using h
theorem Le.congr (h : Le F a) (e : ∀ x, F x = G x) : Le G a := funext e ▸ h

theorem Le.hs (ha : Le F a) (hb : Le G b) : ∑ x, hs (F x) (G x) ≤ a * b :=
  (sum_hs_le _ _).trans (mul_le_mul ha hb (Real.sqrt_nonneg _) ((Real.sqrt_nonneg _).trans ha))

theorem nsq_sum (F G : S → Matrix m n ℝ) : (nsq fun x => F x + G x) = nsq F + 2 * ∑ x, hs (F x) (G x) + nsq G := by
  simp only [nsq, hsq_eq, hs, Matrix.add_apply, add_sq, sum_add_distrib, Finset.mul_sum, mul_assoc]

theorem Le.half (h : Le (fun x => F x + F x) (a + a)) : Le F a := by
  obtain ⟨h0, h⟩ := Real.sqrt_le_iff.1 h
  --> h0 : 0 ≤ a + a;  h : (nsq fun x => F x + F x) ≤ (a + a) ^ 2
  have : nsq F + 2 * nsq F + nsq F ≤ _ := (nsq_sum F F).ge.trans h
  --> this : nsq F + 2 * nsq F + nsq F ≤ (a + a) ^ 2
  exact .of (by linarith) (by linarith)

theorem mul4 {G : S → Matrix l n ℝ} (ha : 0 ≤ a) (hF : n4 F ≤ a ^ 4) (hb : 0 ≤ b) (hG : n4 G ≤ b ^ 4) :
    Le (fun x => F x * (G x)ᵀ) (a * b) := by
  refine .of ?_ (mul_nonneg ha hb)
  --> ⊢ (nsq fun x => F x * (G x)ᵀ) ≤ (a * b) ^ 2
  simp only [nsq, hsq_mul, mul_pow]
  --> ⊢ ∑ x, hs ((F x)ᵀ * F x) ((G x)ᵀ * (G x)ᵀᵀ) ≤ a ^ 2 * b ^ 2
  exact (Le.of (hF.trans_eq (pow_mul a 2 2)) (sq_nonneg _)).hs (.of (hG.trans_eq (pow_mul b 2 2)) (sq_nonneg _))

variable {Dw Dt : S → Matrix m l ℝ} {ρ A : S → Matrix m n ℝ} (hw : 0 ≤ w) (Hw : n4 Dw ≤ w ^ 4) (hb : 0 ≤ b) (Hb : ∀ x, Op (A x) b)
  (hα : 0 ≤ α) (Hα : (nsq fun x => Dw x * (Dw x)ᵀ * A x) ≤ α ^ 2) (hβ : 0 ≤ β) (Hβ : b * α ^ 2 ≤ β ^ 4)

include hb Hb

theorem Le.mul {F : S → Matrix l n ℝ} (h : Le F a) : Le (fun x => F x * (A x)ᵀ) (√b * a) := by
  grw [Le, ← show _ ≤ a from h, ← Real.sqrt_mul hb, nsq.eq_1 F, Finset.mul_sum]
  --> ⊢ √(nsq fun x => F x * (A x)ᵀ) ≤ √(∑ i, b * hsq (F i))
  exact Real.sqrt_le_sqrt (sum_le_sum fun x _ => Hb x _)

include hw Hw hα Hα hβ Hβ

theorem norm_le (ht : 0 ≤ t) (Ht : n4 Dt ≤ t ^ 4) (Hr : Le ρ r) :
    Le (fun x => (Dw x + Dt x) * (Dw x + Dt x)ᵀ + (ρ x * (A x)ᵀ + (ρ x * (A x)ᵀ)ᵀ))
      (t * t + √((w * (w + 2 * t)) ^ 2 + 4 * b * r ^ 2 + 4 * r * (α + 2 * t * β))) := by
  replace Hα := Le.of Hα hα
  --> Hα : Le (fun x => Dw x * (Dw x)ᵀ * A x) α
  have h1 : (n4 fun x => (A x)ᵀ * Dw x) ≤ β ^ 4 := by
    let H x := (A x)ᵀ * Dw x * ((A x)ᵀ * Dw x)ᵀ
    have h : nsq H ≤ α * (√b * √(nsq H)) := by
      refine le_trans (sum_le_sum fun x _ => le_of_eq ?_) (Hα.hs (Le.mul hb Hb (le_refl √(nsq H))).tr)
      --> x : S;  x✝ : x ∈ univ  ⊢ hsq (H x) = hs (Dw x * (Dw x)ᵀ * A x) (H x * (A x)ᵀ)ᵀ
      rw [transpose_mul (H x), hs_comm, hs_left]
      --> ⊢ hsq (H x) = hs (H x)ᵀ ((A x)ᵀᵀᵀ * (Dw x * (Dw x)ᵀ * A x))
      simp only [H, hsq, transpose_mul, transpose_transpose, Matrix.mul_assoc]
    refine (sum_congr rfl fun x _ => hsq_gram _).ge.trans (?_ : nsq H ≤ _)
    --> ⊢ nsq H ≤ β ^ 4
    have := two_mul_le_add_sq (√b * α) √(nsq H)
    --> this : 2 * (√b * α) * √(nsq H) ≤ (√b * α) ^ 2 + √(nsq H) ^ 2
    rw [mul_pow, Real.sq_sqrt hb, Real.sq_sqrt (nsq_nonneg _)] at this
    --> this : 2 * (√b * α) * √(nsq H) ≤ b * α ^ 2 + nsq H
    linarith
  let Z x := Dw x * (Dw x)ᵀ + (Dt x * (Dw x)ᵀ + Dt x * (Dw x)ᵀ)
  have h2 : Le Z _ := (mul4 hw Hw hw Hw).add ((mul4 ht Ht hw Hw).add (mul4 ht Ht hw Hw))
  --> h2 : Le Z (w * w + (t * w + t * w))
  have h3 : Le (fun x => Z x * (A x)ᵀᵀ) _ := (Hα.add ((mul4 ht Ht hβ h1).add (mul4 ht Ht hβ h1))).congr fun x => by
    --> x : S  ⊢ Dw x * (Dw x)ᵀ * A x + (Dt x * ((A x)ᵀ * Dw x)ᵀ + Dt x * ((A x)ᵀ * Dw x)ᵀ) = Z x * (A x)ᵀᵀ
    simp only [Z, Matrix.add_mul, transpose_mul, transpose_transpose, Matrix.mul_assoc]
  --> h3 : Le (fun x => Z x * (A x)ᵀᵀ) (α + (t * β + t * β))
  have h4 : Le (fun x => (ρ x + ρ x) * (A x)ᵀ + Z x) √((w * (w + 2 * t)) ^ 2 + 4 * b * r ^ 2 + 4 * r * (α + 2 * t * β)) := by
    refine Real.sqrt_le_sqrt ?_
    --> ⊢ (nsq fun x => (ρ x + ρ x) * (A x)ᵀ + Z x) ≤ (w * (w + 2 * t)) ^ 2 + 4 * b * r ^ 2 + 4 * r * (α + 2 * t * β)
    simp only [nsq_sum _ Z, hs_right]
    --> ⊢ (nsq fun x => (ρ x + ρ x) * (A x)ᵀ) + 2 * ∑ x, hs (ρ x + ρ x) (Z x * (A x)ᵀᵀ) + nsq Z ≤ …
    grw [h2.sq, (Hr.add Hr).hs h3, ((Hr.add Hr).mul hb Hb).sq, mul_pow, Real.sq_sqrt hb]
    --> ⊢ b * (r + r) ^ 2 + 2 * ((r + r) * (α + (t * β + t * β))) + (w * w + (t * w + t * w)) ^ 2 ≤ …
    linarith
  refine ((mul4 ht Ht ht Ht).add (Le.half ((h4.add h4.tr).congr fun x => ?_))).congr fun x => add_sub_cancel _ _
  --> x : S
  --> ⊢ (ρ x + ρ x) * (A x)ᵀ + Z x + ((ρ x + ρ x) * (A x)ᵀ + Z x)ᵀ = … - Dt x * (Dt x)ᵀ + ((Dw x + Dt x) * (Dw x + Dt x)ᵀ + (ρ x * (A x)ᵀ + (ρ x * (A x)ᵀ)ᵀ) - Dt x * (Dt x)ᵀ)
  simp only [Z, Matrix.add_mul, Matrix.mul_add, transpose_add, transpose_mul, transpose_transpose]
  --> ⊢ ρ x * (A x)ᵀ + ρ x * (A x)ᵀ + (Dw x * (Dw x)ᵀ + (Dt x * (Dw x)ᵀ + Dt x * (Dw x)ᵀ)) + (A x * (ρ x)ᵀ + A x * (ρ x)ᵀ + (Dw x * (Dw x)ᵀ + (Dw x * (Dt x)ᵀ + Dw x * (Dt x)ᵀ))) = Dw x * (Dw x)ᵀ + Dt x * (Dw x)ᵀ + (Dw x * (Dt x)ᵀ + Dt x * (Dt x)ᵀ) + (ρ x * (A x)ᵀ + A x * (ρ x)ᵀ) - Dt x * (Dt x)ᵀ + (Dw x * (Dw x)ᵀ + Dt x * (Dw x)ᵀ + (Dw x * (Dt x)ᵀ + Dt x * (Dt x)ᵀ) + (ρ x * (A x)ᵀ + A x * (ρ x)ᵀ) - Dt x * (Dt x)ᵀ)
  abel

/-- Linear in `ru` and `t4`.  Equal to the square of `norm_le` plus `ξ` at `r² = ru`, `t⁴ = t4`, `y` = the root. -/
theorem variance {Xi : S → Matrix m m ℝ} (hξ : 0 ≤ ξ) (Hξ : nsq Xi ≤ ξ ^ 2) (Hr : nsq ρ ≤ ru) (Ht : n4 Dt ≤ t4)
    (hr : 0 < r) (ht : 0 < t) (hy : 0 < y) :
    (nsq fun x => (Dw x + Dt x) * (Dw x + Dt x)ᵀ + (ρ x * (A x)ᵀ + (ρ x * (A x)ᵀ)ᵀ) + Xi x) ≤
      (t ^ 2 + ξ + y) * (t4 / t ^ 2 + ξ + (w ^ 2 * (w + t) * (w + 2 * t) + 2 * r * (α + β * t) +
        (4 * b + (2 * α + 4 * β * t) / r) * ru + (w ^ 2 * (w + 2 * t) + 2 * β * r) / t ^ 3 * t4) / y) := by
  grw [← Hr, ← Ht]
  --> ⊢ … ≤ (t ^ 2 + ξ + y) * (n4 Dt / t ^ 2 + ξ + (… + (4 * b + (2 * α + 4 * β * t) / r) * nsq ρ + … * n4 Dt) / y)
  obtain ⟨u, hu, eu⟩ : ∃ u ≥ 0, n4 Dt = (t * u) ^ 4 := ⟨√(√(n4 Dt)) / t, by positivity, by
    --> ⊢ n4 Dt = (t * (√√(n4 Dt) / t)) ^ 4
    rw [mul_div_cancel₀ _ ht.ne', pow_mul _ 2 2, Real.sq_sqrt (Real.sqrt_nonneg _), Real.sq_sqrt (nsq_nonneg _)]⟩
  obtain ⟨v, hv, ev⟩ : ∃ v ≥ 0, nsq ρ = (r * v) ^ 2 := ⟨√(nsq ρ) / r, by positivity, by
    --> ⊢ nsq ρ = (r * (√(nsq ρ) / r)) ^ 2
    rw [mul_div_cancel₀ _ hr.ne', Real.sq_sqrt (nsq_nonneg _)]⟩
  grw [((norm_le hw Hw hb Hb hα Hα hβ Hβ (by positivity) eu.le (.of ev.le (by positivity))).add (.of Hξ hξ)).sq, eu, ev]
  --> ⊢ (t * u * (t * u) + √((w * (w + 2 * (t * u))) ^ 2 + 4 * b * (r * v) ^ 2 + 4 * (r * v) * (α + 2 * (t * u) * β)) + ξ) ^ 2 ≤ (t ^ 2 + ξ + y) * ((t * u) ^ 4 / t ^ 2 + ξ + (… + (4 * b + (2 * α + 4 * β * t) / r) * (r * v) ^ 2 + … * (t * u) ^ 4) / y)
  have key {Y Y' : ℝ} (h0 : 0 ≤ Y) (h : Y ≤ Y') :
      (t * u * (t * u) + √Y + ξ) ^ 2 ≤ (t ^ 2 + ξ + y) * ((t * u) ^ 4 / t ^ 2 + ξ + Y' / y) := by
    obtain ⟨s, e⟩ : ∃ s, √Y = y * s := ⟨_, (mul_div_cancel₀ _ hy.ne').symm⟩
    grw [← (Real.sq_sqrt h0).trans_le h, e]
    --> ⊢ (t * u * (t * u) + y * s + ξ) ^ 2 ≤ (t ^ 2 + ξ + y) * ((t * u) ^ 4 / t ^ 2 + ξ + (y * s) ^ 2 / y)
    refine (le_add_of_nonneg_right (b := t ^ 2 * (y * (u ^ 2 - s) ^ 2 + ξ * (u ^ 2 - 1) ^ 2) + y * ξ * (s - 1) ^ 2) (by positivity)).trans_eq ?_
    --> ⊢ (t * u * (t * u) + y * s + ξ) ^ 2 + (t ^ 2 * (y * (u ^ 2 - s) ^ 2 + ξ * (u ^ 2 - 1) ^ 2) + y * ξ * (s - 1) ^ 2) = …
    field_simp
    --> ⊢ (t ^ 2 * u ^ 2 + y * s + ξ) ^ 2 + … = (t ^ 2 + ξ + y) * (t ^ 2 * u ^ 4 + ξ + y * s ^ 2)
    ring
  refine key (by positivity) ((le_add_of_nonneg_right (b := w ^ 3 * t * ((u ^ 2 - 1) ^ 2 + 2 * (u - 1) ^ 2) +
    2 * (w * t * (u ^ 2 - 1)) ^ 2 + 2 * r * (α * (v - 1) ^ 2 + β * t * ((u ^ 2 - 1) ^ 2 + 2 * (u - v) ^ 2))) (by positivity)).trans_eq ?_)
  --> ⊢ … + 4 * (r * v) * (α + 2 * (t * u) * β) + (w ^ 3 * t * ((u ^ 2 - 1) ^ 2 + 2 * (u - 1) ^ 2) + 2 * (w * t * (u ^ 2 - 1)) ^ 2 + 2 * r * (α * (v - 1) ^ 2 + β * t * ((u ^ 2 - 1) ^ 2 + 2 * (u - v) ^ 2))) = … + …
  field_simp
  --> ⊢ w ^ 2 * (w + 2 * t * u) ^ 2 + 4 * b * r ^ 2 * v ^ 2 + 4 * r * v * (α + 2 * t * u * β) + (w ^ 2 * t * (w * ((u ^ 2 - 1) ^ 2 + 2 * (u - 1) ^ 2) + 2 * t * (u ^ 2 - 1) ^ 2) + 2 * r * (α * (v - 1) ^ 2 + t * β * ((u ^ 2 - 1) ^ 2 + 2 * (u - v) ^ 2))) = w ^ 2 * (w + t) * (w + 2 * t) + 2 * r * (α + t * β) + r * v ^ 2 * (4 * b * r + (2 * α + t * 4 * β)) + t * u ^ 4 * (w ^ 2 * (w + 2 * t) + 2 * r * β)
  ring

end Ctm.Sharp
end

section -- Model.Defs
/-! Twisted partition functions of the physical model, of a slab and of a channel.
Arguments come in the order z, u, w.  `c` counts z STEPS, `q` and `p` count periods.  Owner: helper5. -/

namespace Model

open Slab

/-- The next position on a ring. -/
def nx {n : ℕ} (i : Fin n) : Fin n := ⟨(i.val + 1) % n, Nat.mod_lt _ i.pos⟩

/-- The twist on the bond from `i` to `nx i`. -/
def tw {n : ℕ} (g : ZMod 7) (i : Fin n) : ZMod 7 := if i.val + 1 = n then g else 0

/-- `c ↦ c + g`. -/
def shift (g : ZMod 7) : Equiv.Perm (Fin 7) := Equiv.addRight ⟨g.val, g.val_lt⟩

theorem shift_val (g : ZMod 7) (c : Fin 7) : (shift g c).val = (c.val + g.val) % 7 := rfl

theorem shift_zero : shift 0 = 1 := Equiv.ext (by decide)

theorem shift_one : shift 1 = finRotate 7 := Equiv.ext (by decide)

theorem shift_add (g h : ZMod 7) : shift (g + h) = shift g * shift h :=
  Equiv.ext (by revert g h; /-> ⊢ ∀ (g h : ZMod 7) (x : Fin 7), (shift (g + h)) x = (shift g * shift h) x -/ decide)

variable {A B : Type}

section
variable [Fintype A] [Fintype B]

/-- A channel. -/
def Z1 (E : Matrix A A ℝ) (s : ZMod 7 → A → A) (c : ℕ) (gz : ZMod 7) : ℝ :=
  ∑ a : Fin c → A, ∏ i, E (a i) (s (tw gz i) (a (nx i)))

/-- A slab: `b j` is at `u = 2j` and `a j` at `u = 2j+1`. -/
def Z2 (M : Slab ℝ A B) (sa : ZMod 7 → A → A) (sb : ZMod 7 → B → B) (c q : ℕ) (gz gu : ZMod 7) : ℝ :=
  ∑ a : Fin q → Fin c → A, ∑ b : Fin q → Fin c → B, ∏ j, ∏ i,
    M.Va (a j i) (sa (tw gz i) (a j (nx i))) * M.Vb (b j i) (sb (tw gz i) (b j (nx i))) *
      (M.K (a j i) (b j i) * M.K (a j i) (sb (tw gu j) (b (nx j) i)))

end

/-- The physical torus: `e k j` is at `(w,u) = (2k,2j)` and `o k j` at `(2k+1,2j+1)`. -/
def Z3 (c q p : ℕ) (gz gu gw : ZMod 7) : ℝ :=
  ∑ o : Fin p → Fin q → Fin c → Fin 7, ∑ e : Fin p → Fin q → Fin c → Fin 7, ∏ k, ∏ j, ∏ i,
    differ (o k j i) (shift (tw gz i) (o k j (nx i))) *
      differ (e k j i) (shift (tw gz i) (e k j (nx i))) *
      (differ (o k j i) (e k j i) * differ (o k j i) (shift (tw gu j) (e k (nx j) i)) *
        (differ (o k j i) (shift (tw gw k) (e (nx k) j i)) *
          differ (o k j i) (shift (tw gu j) (shift (tw gw k) (e (nx k) (nx j) i)))))

/-! The colour shift on the columns of the three slabs. -/
section
variable {R : Type} {P : Peps R A B} (Y : Symm P) (g : ZMod 7)

def shA (a : A) : A := Y.actA (shift g) a
def shB (b : Fin 7 × B) : Fin 7 × B := Y.actB (shift g) b
def sh0a (a : A × A) : A × A := (shA Y g a.1, shA Y g a.2)
def sh0b (b : Fin 7 × B × B) : Fin 7 × B × B :=
  (shift g b.1, (shB Y g (b.1, b.2.1)).2, (shB Y g (b.1, b.2.2)).2)
def sh1a (a : A × Fin 7 × B) : A × Fin 7 × B := (shA Y g a.1, shB Y g a.2)
def sh1b (b : (Fin 7 × B) × A) : (Fin 7 × B) × A := (shB Y g b.1, shA Y g b.2)
def sh2a (a : Fin 7 × A × A) : Fin 7 × A × A := (shift g a.1, shA Y g a.2.1, shA Y g a.2.2)
def sh2b (b : (Fin 7 × B) × Fin 7 × B) : (Fin 7 × B) × Fin 7 × B := (shB Y g b.1, shB Y g b.2)

end

end Model
end

section -- Spec.Plane
/-! What the gap theory needs to know about each plane.  Owner: helper5. -/

namespace Model

open Matrix Strip

variable {N S X A B : Type} [Fintype N] [Fintype S] [Fintype X]

/-- The physical model with `w` periodic (`p` periods, twist `g`).  `a k` is at `w = 2k+1` and `b k` at `2k`. -/
def periodic (p : ℕ) (g : ZMod 7) : Slab ℝ (Fin p → Fin 7) (Fin p → Fin 7) where
  K := of fun a b => ∏ k, Slab.differ (a k) (b k) * Slab.differ (a k) (shift (tw g k) (b (nx k)))
  Va := of fun a a' => ∏ k, Slab.differ (a k) (a' k)
  Vb := of fun a a' => ∏ k, Slab.differ (a k) (a' k)

/-- `Strip.Trial` with an invariant vector. -/
def Neutral (E : Matrix N N ℝ) (s : N → N) (lo hi d : ℝ) : Prop :=
  ∃ v : N → ℝ, (∀ i, v (s i) = v i) ∧ v ⬝ᵥ v = 1 ∧ lo ≤ v ⬝ᵥ E *ᵥ v ∧ v ⬝ᵥ E *ᵥ v ≤ hi ∧
    E *ᵥ v ⬝ᵥ E *ᵥ v - (v ⬝ᵥ E *ᵥ v) ^ 2 ≤ d

def Low (E : Matrix N N ℝ) (s : N → N) (lo : ℝ) : Prop :=
  ∃ v : N → ℝ, (∀ i, v (s i) = v i) ∧ v ⬝ᵥ v = 1 ∧ lo ≤ v ⬝ᵥ E *ᵥ v

/-- On invariant vectors, the second singular value is at most `b`. -/
def Second (E : Matrix N N ℝ) (s : N → N) (b : ℝ) : Prop :=
  ∃ u, ∀ x y : N → ℝ, (∀ i, x (s i) = x i) → (∀ i, y (s i) = y i) → u ⬝ᵥ x = 0 →
    2 * (y ⬝ᵥ E *ᵥ x) ≤ b * (y ⬝ᵥ y) + b * (x ⬝ᵥ x)

/-- What the E0 lemma proves. -/
def Crude (E : Matrix N N ℝ) (s : N → N) (b : ℕ → ℝ) (X : ℝ) : Prop :=
  Second E s (b 0) ∧ Second E id (b 1) ∧ ∑ i, ∑ j, E i j ^ 2 ≤ X

/-- The numbers of a plane.  The argument `j` is the type of the MPS in the operator: 0 for a, 1 for b.
So `lo2 0` belongs to the `E2` that is centred on type b. -/
structure Numbers where
  level : ℕ
  (lo0 hi0 d0 : ℕ → ℝ) (b : ℕ → ℕ → ℝ) (X : ℕ → ℝ) (lo1 : ℝ) (lo2 q : ℕ → ℝ) (H : ℝ)

/-- One column type, where `s` is the colour shift by 1.  It does not act on the fibre. -/
structure Half (V : Matrix S S ℝ) (G : S → S → Matrix X X ℝ) (s : S → S) (c : Numbers) (j : ℕ) : Prop where
  symm : ∀ x y, (G x y)ᵀ = G y x
  inv : ∀ x y, G (s x) (s y) = G x y
  trial : Neutral (E0 V G) (Prod.map s id) (c.lo0 j) (c.hi0 j) (c.d0 j)
  crude : Crude (E0 V G) (Prod.map s id) (c.b j) (c.X j)

/-- The colour shift on the indices of `E2`. -/
def shift2 (s : S → S) (s' : A → A) (i : S × (A × X) × A × X) : S × (A × X) × A × X :=
  (s i.1, (s' i.2.1.1, i.2.1.2), s' i.2.2.1, i.2.2.2)

/-- `M'` with the shifts `sa'`, `sb'` is a copy of `M` with `sa`, `sb`. -/
structure Copy {A' B' : Type} (M' : Slab ℝ A' B') (sa' : A' → A') (sb' : B' → B') (M : Slab ℝ A B)
    (sa : A → A) (sb : B → B) (ea : A' ≃ A) (eb : B' ≃ B) : Prop where
  K : ∀ x y, M'.K x y = M.K (ea x) (eb y)
  Va : ∀ x y, M'.Va x y = M.Va (ea x) (ea y)
  Vb : ∀ x y, M'.Vb x y = M.Vb (eb x) (eb y)
  a : ∀ x, ea (sa' x) = sa (ea x)
  b : ∀ y, eb (sb' y) = sb (eb y)

/-- The numbers `c` hold for `M`.  For a symmetric plane take `A' = B'` and `Ga = Gb`. -/
inductive Ready (M : Slab ℝ A B) (sa : A → A) (sb : B → B) (c : Numbers) : Prop
  | mk {A' B' Xa Xb : Type} [Fintype A'] [Fintype B'] [Fintype Xa] [Fintype Xb] {M' : Slab ℝ A' B'}
    {sa' sb' ea eb} (copy : Copy M' sa' sb' M sa sb ea eb)
    {Ga : A' → A' → Matrix Xa Xa ℝ} {Gb : B' → B' → Matrix Xb Xb ℝ}
    (ha : Half M'.Va Ga sa' c 0) (hb : Half M'.Vb Gb sb' c 1)
    (one : Low (E1 M'.K M'.Va M'.Vb Ga Gb) (Prod.map (Prod.map sa' id) (Prod.map sb' id)) c.lo1)
    (two : 1 < c.level → ∃ ha da hb db,
      Neutral (E2 M'.K M'.Va M'.Vb Ga) (shift2 sb' sa') (c.lo2 0) ha da ∧
      Neutral (E2 M'.Kᵀ M'.Vb M'.Va Gb) (shift2 sa' sb') (c.lo2 1) hb db ∧
      ha / c.lo2 0 + c.q 0 * da + (hb / c.lo2 1 + c.q 1 * db) ≤ c.H)

/-- Planes 0, 1, 2 are the slabs, and plane `k < n` is otherwise `periodic (p k) (t k)`.  Level 0 means unused. -/
structure Planes {P : Peps ℝ A B} (Y : P.Symm) (n : ℕ) (p t : ℕ → ℕ) (c : ℕ → Numbers) : Prop where
  slab0 : 0 < (c 0).level → Ready P.slab0 (sh0a Y 1) (sh0b Y 1) (c 0)
  slab1 : 0 < (c 1).level → Ready P.slab1 (sh1a Y 1) (sh1b Y 1) (c 1)
  slab2 : 0 < (c 2).level → Ready P.slab2 (sh2a Y 1) (sh2b Y 1) (c 2)
  rest : ∀ k < n, 2 < k → 0 < (c k).level →
    Ready (periodic (p k) (t k)) (fun a i => shift 1 (a i)) (fun a i => shift 1 (a i)) (c k)

end Model
end

section -- Ctm.Algebra
/-! From the claims to trial vectors: `Side.trial0`, `Pair.trial1`, `Pair.trial2`.  Owner: helper2. -/

namespace Ctm

open Matrix Strip Alg
open Model (Neutral Low shift2)

variable {S X U Z S' X' U' Z' : Type}
  [Fintype S] [Fintype X] [Fintype U] [Fintype Z] [Fintype S'] [Fintype X'] [Fintype U'] [Fintype Z']

theorem Alg.G_symm {r : Side ℝ S X U Z} (h : r.Valid) (s t : S) : r.G t s = (r.G s t)ᵀ := by
  simp only [Side.G, transpose_mul, transpose_transpose, h.J_symm, Matrix.mul_assoc]

theorem Alg.valid_swap {p : Pair ℝ S X U Z S' X' U' Z'} (h : p.Valid) : p.swap.Valid :=
  ⟨h.s, h.r, fun _ _ => h.K_nonneg _ _⟩

variable [DecidableEq S] [DecidableEq X] [DecidableEq S'] [DecidableEq X']

noncomputable section
variable (r : Side ℝ S X U Z) (p : Pair ℝ S X U Z S' X' U' Z')

def Side.v0 : S × X × X → ℝ := Alg.vec fun x => r.C x * (r.C x)ᵀ
def Pair.EU : Matrix (S' × X') (S × X) ℝ := edge ones p.s.Yu p.Ju p.r.Yu
def Pair.lift (A : Matrix (S' × X') (S × X) ℝ) : (S' × X') × S × X → ℝ :=
  fun i => √(p.K i.1.1 i.2.1) * A i.1 i.2
def Pair.v1 : (S' × X') × S × X → ℝ := p.lift p.EU
def Pair.yu (x : S) : Matrix (S' × X') U' ℝ := rt X' (p.K · x) * st p.s.Yu
def Side.yz (x : S) : Matrix (S × X) Z ℝ := rt X (r.V x) * st r.Yz
def Pair.gu (x : S) : Matrix (S' × X') X ℝ := p.yu x * p.lu x
def Side.gz (x : S) : Matrix (S × X) X ℝ := r.yz x * r.lz x
def Pair.quad (x : S) : Matrix (S' × X') (S × X) ℝ := rt X' (p.K · x) * p.Q * rt X (p.r.V x)
def Pair.v2 : S × (S' × X') × S' × X' → ℝ := Alg.vec fun x => p.gu x * (p.gu x)ᵀ

end

variable {r : Side ℝ S X U Z} {p : Pair ℝ S X U Z S' X' U' Z'} {cu cz ct a0 iso : ℝ} {σ : S → S} {σ' : S' → S'}

namespace Alg

section
variable {n : Type} [Fintype n] {σ : n → n} {E : Matrix n n ℝ} {v : n → ℝ} {lo hi d N s : ℝ} (inv : ∀ i, v (σ i) = v i)
include inv

theorem trial_of_vec (hN : v ⬝ᵥ v = N) (hp : 0 < N) (h1 : lo ≤ v ⬝ᵥ E *ᵥ v) (h2 : v ⬝ᵥ E *ᵥ v ≤ hi)
    (h3 : E *ᵥ v ⬝ᵥ E *ᵥ v / N - (v ⬝ᵥ E *ᵥ v / N) ^ 2 ≤ d) : Neutral E σ (lo / N) (hi / N) d := by
  have h (a b : n → ℝ) : (√N)⁻¹ • a ⬝ᵥ (√N)⁻¹ • b = a ⬝ᵥ b / N := by
    rw [smul_dotProduct, dotProduct_smul, smul_smul, ← mul_inv, Real.mul_self_sqrt hp.le]
    --> ⊢ N⁻¹ • (a ⬝ᵥ b) = a ⬝ᵥ b / N
    exact inv_mul_eq_div _ _
  use (√N)⁻¹ • v
  --> ⊢ (∀ (i : n), ((√N)⁻¹ • v) (σ i) = ((√N)⁻¹ • v) i) ∧ (√N)⁻¹ • v ⬝ᵥ (√N)⁻¹ • v = 1 ∧ lo / N ≤ (√N)⁻¹ • v ⬝ᵥ E *ᵥ (√N)⁻¹ • v ∧ (√N)⁻¹ • v ⬝ᵥ E *ᵥ (√N)⁻¹ • v ≤ hi / N ∧ E *ᵥ (√N)⁻¹ • v ⬝ᵥ E *ᵥ (√N)⁻¹ • v - ((√N)⁻¹ • v ⬝ᵥ E *ᵥ (√N)⁻¹ • v) ^ 2 ≤ d
  simp only [mulVec_smul, h, hN]
  --> ⊢ … ∧ N / N = 1 ∧ lo / N ≤ v ⬝ᵥ E *ᵥ v / N ∧ v ⬝ᵥ E *ᵥ v / N ≤ hi / N ∧ E *ᵥ v ⬝ᵥ E *ᵥ v / N - (v ⬝ᵥ E *ᵥ v / N) ^ 2 ≤ d
  exact ⟨fun i => congrArg (_ * ·) (inv i), div_self hp.ne', by gcongr, by gcongr, h3⟩

theorem trial_of_residual (hN : v ⬝ᵥ v = N) (hp : 0 < N) (h1 : lo ≤ v ⬝ᵥ E *ᵥ v)
    (h2 : v ⬝ᵥ E *ᵥ v ≤ hi) (h3 : (E *ᵥ v - s • v) ⬝ᵥ (E *ᵥ v - s • v) ≤ d) :
    Neutral E σ (lo / N) (hi / N) (d / N) := by
  refine trial_of_vec inv hN hp h1 h2 (le_trans ?_ (div_le_div_of_nonneg_right h3 hp.le))
  --> ⊢ E *ᵥ v ⬝ᵥ E *ᵥ v / N - (v ⬝ᵥ E *ᵥ v / N) ^ 2 ≤ (E *ᵥ v - s • v) ⬝ᵥ (E *ᵥ v - s • v) / N
  simp only [sub_dotProduct, dotProduct_sub, smul_dotProduct, dotProduct_smul, smul_eq_mul, hN,
    dotProduct_comm (E *ᵥ v) v]
  --> ⊢ … ≤ (E *ᵥ v ⬝ᵥ E *ᵥ v - s * v ⬝ᵥ E *ᵥ v - s * (v ⬝ᵥ E *ᵥ v - s * N)) / N
  refine (le_add_of_nonneg_right (sq_nonneg (v ⬝ᵥ E *ᵥ v / N - s))).trans_eq ?_
  --> ⊢ … + (v ⬝ᵥ E *ᵥ v / N - s) ^ 2 = …
  field_simp
  --> ⊢ E *ᵥ v ⬝ᵥ E *ᵥ v * N - (v ⬝ᵥ E *ᵥ v) ^ 2 + (v ⬝ᵥ E *ᵥ v - N * s) ^ 2 = N * (E *ᵥ v ⬝ᵥ E *ᵥ v - v ⬝ᵥ E *ᵥ v * s - s * (v ⬝ᵥ E *ᵥ v - N * s))
  ring

end

theorem Pz_eq (h : r.Valid) (x : S) :
    r.Pz x = ∑ y, r.V x y • (r.G x y * (r.C y * (r.C y)ᵀ * (r.G x y)ᵀ)) := by
  simp only [Side.Pz, Side.Nz, Side.lz, Side.G, Side.Yz, Matrix.mul_sum, Matrix.sum_mul,
    Matrix.mul_smul, Matrix.smul_mul, transpose_mul, transpose_transpose, h.J_symm, Matrix.mul_assoc]

theorem yz_gram (h : r.Valid) (x : S) : (r.yz x)ᵀ * r.yz x = r.Nz x := rt_gram (h.V_nonneg x) _

theorem yu_gram (h : p.Valid) (x : S) : (p.yu x)ᵀ * p.yu x = p.Nu x :=
  rt_gram (fun t => h.K_nonneg t x) _

theorem gz_gram (h : r.Valid) (x : S) : (r.gz x)ᵀ * r.gz x = r.Pz x := by
  simp only [Side.Pz, ← yz_gram h, Side.gz, transpose_mul, Matrix.mul_assoc]

theorem gu_gram (h : p.Valid) (x : S) : (p.gu x)ᵀ * p.gu x = p.Pu x := by
  simp only [Pair.Pu, ← yu_gram h, Pair.gu, transpose_mul, Matrix.mul_assoc]

theorem v1h_eq : p.v1h = edge p.K p.s.Yu p.Ju p.r.Yu := by
  rw [Pair.v1h, Pair.fh, bd_edge, edge_bd]
  --> ⊢ (edge p.K (fun s => p.s.C s * p.s.Lu s) p.Ju fun s => p.r.C s * p.r.Lu s) = edge p.K p.s.Yu p.Ju p.r.Yu
  rfl

theorem v1h_apply (i j) : p.v1h i j = p.K i.1 j.1 * p.EU i j := by rw [v1h_eq, edge_apply]; /-> ⊢ p.K i.1 j.1 * edge ones p.s.Yu p.Ju p.r.Yu i j = p.K i.1 j.1 * p.EU i j -/ rfl

theorem rhoU_eq : p.rhoU = p.s.Gh * (p.v1h * p.r.Gh) - p.s1 • p.EU := by
  simp only [Pair.rhoU, Pair.Q, Pair.v1h, Matrix.mul_assoc, Pair.EU]

theorem rhoU_add : p.Q * (bd p.r.C)ᵀ * p.r.Gh = p.rhoU + p.s1 • p.EU := (sub_add_cancel _ _).symm

theorem cl_fh (h : p.Valid) (x : S) : cl p.fh x = rt X' (p.K · x) * p.gu x := by
  rw [Pair.fh, bd_edge, cl_edge, Pair.gu, Pair.yu, ← Matrix.mul_assoc (rt _ _),
    rt_rt fun t => h.K_nonneg t x, wt_st]
  --> ⊢ (st fun t => p.K t x • (p.s.C t * p.s.Lu t)) * (p.Ju * (p.r.Lu x)ᵀ) = (st fun s => p.K s x • p.s.Yu s) * p.lu x
  rfl

theorem cl_EU (x : S) : rt X' (p.K · x) * cl p.EU x = p.gu x * (p.r.C x)ᵀ := by
  rw [Pair.EU, cl_edge, Side.Yu, transpose_mul]
  --> ⊢ (rt X' fun x_1 => p.K x_1 x) * ((st fun t => ones t x • p.s.Yu t) * (p.Ju * ((p.r.Lu x)ᵀ * (p.r.C x)ᵀ))) = p.gu x * (p.r.C x)ᵀ
  simp only [ones, of_apply, one_smul, Pair.gu, Pair.yu, Pair.lu, Matrix.mul_assoc]

theorem hs_v1h (h : p.Valid) : hs p.v1h p.EU = p.n1 := by
  rw [hs_cl]
  --> ⊢ ∑ x, hs (cl p.v1h x) (cl p.EU x) = p.n1
  refine Finset.sum_congr rfl fun x _ => ?_
  --> x : S;  x✝ : x ∈ Finset.univ  ⊢ hs (cl p.v1h x) (cl p.EU x) = hs ((p.r.C x)ᵀ * p.r.C x) (p.Pu x)
  rw [Pair.v1h, bd_tr, cl_bd, cl_fh h, Matrix.mul_assoc, hs_left, rt_tr, cl_EU, ← hsq, hsq_mul,
    gu_gram h, transpose_transpose, Alg.hs_comm]

theorem lift_dot (h : p.Valid) (A B) :
    p.lift A ⬝ᵥ p.lift B = ∑ i, ∑ j, p.K i.1 j.1 * A i j * B i j := by
  rw [dotProduct, Fintype.sum_prod_type]
  --> ⊢ ∑ x, ∑ y, p.lift A (x, y) * p.lift B (x, y) = ∑ i, ∑ j, p.K i.1 j.1 * A i j * B i j
  refine Finset.sum_congr rfl fun i _ => Finset.sum_congr rfl fun j _ => ?_
  --> i : S' × X';  x✝¹ : i ∈ Finset.univ;  j : S × X;  x✝ : j ∈ Finset.univ
  --> ⊢ p.lift A (i, j) * p.lift B (i, j) = p.K i.1 j.1 * A i j * B i j
  rw [Pair.lift, Pair.lift, mul_mul_mul_comm, Real.mul_self_sqrt (h.K_nonneg _ _), mul_assoc]

theorem v1_dot (h : p.Valid) (A) : p.v1 ⬝ᵥ p.lift A = hs p.v1h A := by
  simp only [Pair.v1, lift_dot h, hs, v1h_apply]

theorem E1_v1 (h : p.Valid) :
    E1 p.K p.s.V p.r.V p.s.G p.r.G *ᵥ p.v1 = p.lift p.rhoU + p.s1 • p.v1 := by
  ext i
  --> i : (S' × X') × S × X  ⊢ (E1 p.K p.s.V p.r.V p.s.G p.r.G *ᵥ p.v1) i = (p.lift p.rhoU + p.s1 • p.v1) i
  trans √(p.K i.1.1 i.2.1) * (p.s.Gh * (p.v1h * p.r.Ghᵀ)) i.1 i.2
  --> ⊢ (E1 p.K p.s.V p.r.V p.s.G p.r.G *ᵥ p.v1) i = √(p.K i.1.1 i.2.1) * (p.s.Gh * (p.v1h * p.r.Ghᵀ)) i.1 i.2
  · rw [mulVec, dotProduct, Fintype.sum_prod_type]
    --> ⊢ ∑ x, ∑ y, E1 p.K p.s.V p.r.V p.s.G p.r.G i (x, y) * p.v1 (x, y) = …
    simp only [Matrix.mul_apply, Finset.mul_sum, v1h_apply]
    --> ⊢ … = ∑ x, ∑ i_1, √(p.K i.1.1 i.2.1) * (p.s.Gh i.1 x * (p.K x.1 i_1.1 * p.EU x i_1 * p.r.Ghᵀ i_1 i.2))
    refine Finset.sum_congr rfl fun a _ => Finset.sum_congr rfl fun b _ => ?_
    --> a : S' × X';  x✝¹ : a ∈ Finset.univ;  b : S × X;  x✝ : b ∈ Finset.univ
    --> ⊢ E1 p.K p.s.V p.r.V p.s.G p.r.G i (a, b) * p.v1 (a, b) = √(p.K i.1.1 i.2.1) * (p.s.Gh i.1 a * (p.K a.1 b.1 * p.EU a b * p.r.Ghᵀ b i.2))
    change √_ * (p.s.Gh i.1 a * p.r.Gh i.2 b) * √(p.K a.1 b.1) * (√(p.K a.1 b.1) * p.EU a b) = _
    --> ⊢ √(p.K i.1.1 i.2.1) * (p.s.Gh i.1 a * p.r.Gh i.2 b) * √(p.K a.1 b.1) * (√(p.K a.1 b.1) * p.EU a b) = …
    conv_rhs => rw [← Real.mul_self_sqrt (h.K_nonneg a.1 b.1), transpose_apply]
    --> ⊢ … = √(p.K i.1.1 i.2.1) * (p.s.Gh i.1 a * (√(p.K a.1 b.1) * √(p.K a.1 b.1) * p.EU a b * p.r.Gh i.2 b))
    ring
  --> ⊢ √(p.K i.1.1 i.2.1) * (p.s.Gh * (p.v1h * p.r.Ghᵀ)) i.1 i.2 = (p.lift p.rhoU + p.s1 • p.v1) i
  · simp only [Gh_tr h.r, rhoU_eq, Pi.add_apply, Pi.smul_apply, Pair.v1, Pair.lift,
      Matrix.sub_apply, Matrix.smul_apply, smul_eq_mul]
    --> ⊢ √(p.K i.1.1 i.2.1) * (p.s.Gh * (p.v1h * p.r.Gh)) i.1 i.2 = √(p.K i.1.1 i.2.1) * ((p.s.Gh * (p.v1h * p.r.Gh)) i.1 i.2 - p.s1 * p.EU i.1 i.2) + p.s1 * (√(p.K i.1.1 i.2.1) * p.EU i.1 i.2)
    ring

theorem E2_v2 (h : p.Valid) :
    E2 p.K p.s.V p.r.V p.s.G *ᵥ p.v2 = Alg.vec fun x => p.quad x * (p.quad x)ᵀ := by
  have h1 : E2 p.K p.s.V p.r.V p.s.G = E0 p.r.V fun x y => rt X' (p.K · x) * p.s.Gh * rt X' (p.K · y) := by
    ext i j
    --> i j : S × (S' × X') × S' × X'  ⊢ E2 p.K p.s.V p.r.V p.s.G i j = E0 p.r.V (fun x y => …) i j
    simp only [E2, E0, of_apply, mul_rt, rt_mul, show hat p.s.V p.s.G = p.s.Gh from rfl]
    --> ⊢ √(p.K i.2.1.1 i.1) * √(p.K i.2.2.1 i.1) * (p.r.V i.1 j.1 * (p.s.Gh i.2.1 j.2.1 * p.s.Gh i.2.2 j.2.2)) * (√(p.K j.2.1.1 j.1) * √(p.K j.2.2.1 j.1)) = p.r.V i.1 j.1 * (√(p.K i.2.1.1 i.1) * p.s.Gh i.2.1 j.2.1 * √(p.K j.2.1.1 j.1) * (√(p.K i.2.2.1 i.1) * p.s.Gh i.2.2 j.2.2 * √(p.K j.2.2.1 j.1)))
    ring
  rw [h1, Pair.v2, mulVec_vec]
  --> ⊢ (vec fun x => ∑ y, p.r.V x y • (((rt X' fun x_1 => p.K x_1 x) * p.s.Gh * rt X' fun x => p.K x y) * (p.gu y * (p.gu y)ᵀ * ((rt X' fun x_1 => p.K x_1 x) * p.s.Gh * rt X' fun x => p.K x y)ᵀ))) = vec fun x => p.quad x * (p.quad x)ᵀ
  congr 1
  --> ⊢ (fun x => …) = fun x => p.quad x * (p.quad x)ᵀ
  funext x
  --> x : S  ⊢ … = p.quad x * (p.quad x)ᵀ
  trans ∑ y, p.r.V x y • (cl (rt X' (p.K · x) * p.Q) y * (cl (rt X' (p.K · x) * p.Q) y)ᵀ)
  --> ⊢ … = ∑ y, p.r.V x y • (cl ((rt X' fun x_1 => p.K x_1 x) * p.Q) y * (cl ((rt X' fun x_1 => p.K x_1 x) * p.Q) y)ᵀ)
  · simp only [Pair.Q, cl_mul, cl_fh h, transpose_mul, Matrix.mul_assoc]
  --> ⊢ ∑ y, p.r.V x y • (cl ((rt X' fun x_1 => p.K x_1 x) * p.Q) y * (cl ((rt X' fun x_1 => p.K x_1 x) * p.Q) y)ᵀ) = p.quad x * (p.quad x)ᵀ
  rw [Pair.quad]
  --> ⊢ … = (rt X' fun x_1 => p.K x_1 x) * p.Q * rt X (p.r.V x) * ((rt X' fun x_1 => p.K x_1 x) * p.Q * rt X (p.r.V x))ᵀ
  generalize rt X' (p.K · x) * p.Q = A
  --> A : Matrix (S' × X') (S × X) ℝ
  --> ⊢ ∑ y, p.r.V x y • (cl A y * (cl A y)ᵀ) = A * rt X (p.r.V x) * (A * rt X (p.r.V x))ᵀ
  ext i j
  --> i j : S' × X'
  --> ⊢ (∑ y, p.r.V x y • (cl A y * (cl A y)ᵀ)) i j = (A * rt X (p.r.V x) * (A * rt X (p.r.V x))ᵀ) i j
  rw [Matrix.sum_apply, Matrix.mul_apply, Fintype.sum_prod_type]
  --> ⊢ ∑ c, (p.r.V x c • (cl A c * (cl A c)ᵀ)) i j = ∑ x_1, ∑ y, (A * rt X (p.r.V x)) i (x_1, y) * (A * rt X (p.r.V x))ᵀ (x_1, y) j
  refine Finset.sum_congr rfl fun y _ => ?_
  --> y : S;  x✝ : y ∈ Finset.univ
  --> ⊢ (p.r.V x y • (cl A y * (cl A y)ᵀ)) i j = ∑ y_1, (A * rt X (p.r.V x)) i (y, y_1) * (A * rt X (p.r.V x))ᵀ (y, y_1) j
  rw [Matrix.smul_apply, Matrix.mul_apply, smul_eq_mul, Finset.mul_sum]
  --> ⊢ ∑ i_1, p.r.V x y * (cl A y i i_1 * (cl A y)ᵀ i_1 j) = …
  refine Finset.sum_congr rfl fun b _ => ?_
  --> b : X;  x✝ : b ∈ Finset.univ
  --> ⊢ p.r.V x y * (cl A y i b * (cl A y)ᵀ b j) = (A * rt X (p.r.V x)) i (y, b) * (A * rt X (p.r.V x))ᵀ (y, b) j
  rw [transpose_apply, transpose_apply, mul_rt, mul_rt, mul_mul_mul_comm,
    Real.mul_self_sqrt (h.r.V_nonneg _ _), mul_comm]
  --> ⊢ cl A y i b * cl A y j b * p.r.V x y = A i (y, b) * A j (y, b) * p.r.V x (y, b).1
  rfl

theorem v2_E2_v2 (h : p.Valid) : p.v2 ⬝ᵥ E2 p.K p.s.V p.r.V p.s.G *ᵥ p.v2 =
    2 * p.r.k * (p.s1 * p.n1 + p.z) - p.r.k ^ 2 * p.r.o0 + ∑ i, ∑ j, p.r.V i.1 j.1 * p.rhoZ i j ^ 2 := by
  have h0 : edge p.r.V p.r.Yz p.r.J p.r.Yz = (bd p.r.C)ᵀ * p.r.Gh * (bd p.r.C)ᵀᵀ := by
    rw [bd_tr, Side.Gh, bd_edge, edge_bd]
    --> ⊢ edge p.r.V p.r.Yz p.r.J p.r.Yz = edge p.r.V (fun s => (p.r.C s)ᵀ * p.r.Lz s) p.r.J fun s => (p.r.C s)ᵀ * p.r.Lz s
    rfl
  have h1 : p.s1 * p.n1 + p.z = hs (p.fhᵀ * p.Q) (edge p.r.V p.r.Yz p.r.J p.r.Yz) := by
    rw [h0, hs_left, Alg.hs_comm, transpose_transpose, transpose_transpose, ← Matrix.mul_assoc,
      ← Matrix.mul_assoc, hs_right, hs_right, Gh_tr h.r, rhoU_add, ← Pair.v1h, ← hs_v1h h]
    --> ⊢ p.s1 * hs p.v1h p.EU + p.z = hs p.v1h (p.rhoU + p.s1 • p.EU)
    simp only [Pair.z, hs, Finset.mul_sum, ← Finset.sum_add_distrib, Matrix.add_apply,
      Matrix.smul_apply, smul_eq_mul]
    --> ⊢ ∑ x, ∑ x_1, (p.s1 * (p.v1h x x_1 * p.EU x x_1) + p.v1h x x_1 * p.rhoU x x_1) = ∑ i, ∑ j, p.v1h i j * (p.rhoU i j + p.s1 * p.EU i j)
    exact Finset.sum_congr rfl fun i _ => Finset.sum_congr rfl fun j _ => by ring
  have h2 : p.r.o0 = hs (edge ones p.r.Yz p.r.J p.r.Yz) (edge p.r.V p.r.Yz p.r.J p.r.Yz) := by
    rw [hs_cl]
    --> ⊢ p.r.o0 = ∑ x, hs (cl (edge ones p.r.Yz p.r.J p.r.Yz) x) (cl (edge p.r.V p.r.Yz p.r.J p.r.Yz) x)
    refine Finset.sum_congr rfl fun x _ => ?_
    --> x : S;  x✝ : x ∈ Finset.univ  ⊢ hs (p.r.C x * (p.r.C x)ᵀ) (p.r.Pz x) = …
    have this (t) : p.r.V t x = p.r.V x t := congrFun₂ h.r.V_symm x t
    rw [cl_edge, cl_edge, hs_left (st _), ← Matrix.mul_assoc (st _)ᵀ, st_gram, Side.Yz.eq_1 _ x, transpose_mul,
      transpose_transpose, ← Matrix.mul_assoc p.r.J, ← Side.lz, hs_left (p.r.lz x), hs_right]
    --> ⊢ hs (p.r.C x) (p.r.Pz x * (p.r.C x)ᵀᵀ) = hs (p.r.C x) ((p.r.lz x)ᵀ * ((∑ s, (ones s x • p.r.Yz s)ᵀ * p.r.V s x • p.r.Yz s) * (p.r.lz x * p.r.C x)))
    simp only [Side.Pz, Side.Nz, ones, of_apply, one_smul, this, Matrix.mul_smul,
      transpose_transpose, Matrix.mul_assoc]
  trans ∑ i, ∑ j, p.r.V i.1 j.1 * (p.fhᵀ * p.Q) i j ^ 2
  --> ⊢ p.v2 ⬝ᵥ E2 p.K p.s.V p.r.V p.s.G *ᵥ p.v2 = ∑ i, ∑ j, p.r.V i.1 j.1 * (p.fhᵀ * p.Q) i j ^ 2
  · rw [E2_v2 h, Pair.v2, vec_dot, Fintype.sum_prod_type]
    --> ⊢ ∑ x, hs (p.gu x * (p.gu x)ᵀ) (p.quad x * (p.quad x)ᵀ) = ∑ x, ∑ y, ∑ j, p.r.V (x, y).1 j.1 * (p.fhᵀ * p.Q) (x, y) j ^ 2
    refine Finset.sum_congr rfl fun x _ => ?_
    --> x : S;  x✝ : x ∈ Finset.univ
    --> ⊢ hs (p.gu x * (p.gu x)ᵀ) (p.quad x * (p.quad x)ᵀ) = ∑ y, ∑ j, p.r.V (x, y).1 j.1 * (p.fhᵀ * p.Q) (x, y) j ^ 2
    refine (hsq_mul (p.gu x)ᵀ _).symm.trans ?_
    --> ⊢ hsq ((p.gu x)ᵀ * p.quad x) = ∑ y, ∑ j, p.r.V (x, y).1 j.1 * (p.fhᵀ * p.Q) (x, y) j ^ 2
    have : (p.gu x)ᵀ * p.quad x = (cl p.fh x)ᵀ * p.Q * rt X (p.r.V x) := by
      simp only [cl_fh h, Pair.quad, transpose_mul, rt_tr, Matrix.mul_assoc]
    rw [this, hsq_eq]
    --> ⊢ ∑ i, ∑ j, ((cl p.fh x)ᵀ * p.Q * rt X (p.r.V x)) i j ^ 2 = …
    refine Finset.sum_congr rfl fun i _ => Finset.sum_congr rfl fun j _ => ?_
    --> i : X;  x✝¹ : i ∈ Finset.univ;  j : S × X;  x✝ : j ∈ Finset.univ
    --> ⊢ ((cl p.fh x)ᵀ * p.Q * rt X (p.r.V x)) i j ^ 2 = p.r.V (x, i).1 j.1 * (p.fhᵀ * p.Q) (x, i) j ^ 2
    rw [mul_rt, mul_pow, Real.sq_sqrt (h.r.V_nonneg _ _), mul_comm]
    --> ⊢ p.r.V x j.1 * ((cl p.fh x)ᵀ * p.Q) i j ^ 2 = p.r.V (x, i).1 j.1 * (p.fhᵀ * p.Q) (x, i) j ^ 2
    rfl
  --> ⊢ ∑ i, ∑ j, p.r.V i.1 j.1 * (p.fhᵀ * p.Q) i j ^ 2 = …
  simp only [h1, h2, hs, Finset.mul_sum, ← Finset.sum_sub_distrib, ← Finset.sum_add_distrib,
    Pair.rhoZ, Matrix.sub_apply, Matrix.smul_apply, smul_eq_mul, edge_apply p.r.V]
  --> ⊢ … = ∑ x, ∑ x_1, (2 * p.r.k * ((p.fhᵀ * p.Q) x x_1 * (p.r.V x.1 x_1.1 * edge ones p.r.Yz p.r.J p.r.Yz x x_1)) - p.r.k ^ 2 * (edge ones p.r.Yz p.r.J p.r.Yz x x_1 * (p.r.V x.1 x_1.1 * edge ones p.r.Yz p.r.J p.r.Yz x x_1)) + p.r.V x.1 x_1.1 * ((p.fhᵀ * p.Q) x x_1 - p.r.k * edge ones p.r.Yz p.r.J p.r.Yz x x_1) ^ 2)
  exact Finset.sum_congr rfl fun i _ => Finset.sum_congr rfl fun j _ => by ring

theorem quad_gz (h : p.Valid) (x : S) :
    p.quad x * p.r.gz x = rt X' (p.K · x) * cl p.rhoU x + p.s1 • (p.gu x * (p.r.C x)ᵀ) := by
  have this (t) : p.r.V t x = p.r.V x t := congrFun₂ h.r.V_symm x t
  have h1 : rt X (p.r.V x) * p.r.gz x = cl ((bd p.r.C)ᵀ * p.r.Gh) x := by
    rw [Side.gz, Side.yz, ← Matrix.mul_assoc, rt_rt (h.r.V_nonneg x), wt_st, bd_tr, Side.Gh,
      bd_edge, cl_edge]
    --> ⊢ (st fun s => p.r.V x s • p.r.Yz s) * p.r.lz x = (st fun t => p.r.V t x • ((p.r.C t)ᵀ * p.r.Lz t)) * (p.r.J * (p.r.Lz x)ᵀ)
    simp only [this]
    --> ⊢ … = (st fun t => p.r.V x t • ((p.r.C t)ᵀ * p.r.Lz t)) * (p.r.J * (p.r.Lz x)ᵀ)
    rfl
  rw [Pair.quad, Matrix.mul_assoc, h1, Matrix.mul_assoc, ← cl_mul p.Q, ← Matrix.mul_assoc p.Q,
    rhoU_add, ← cl_EU, ← Matrix.mul_smul, ← Matrix.mul_add]
  --> ⊢ (rt X' fun x_1 => p.K x_1 x) * cl (p.rhoU + p.s1 • p.EU) x = (rt X' fun x_1 => p.K x_1 x) * (cl p.rhoU x + p.s1 • cl p.EU x)
  rfl

theorem quad_sub (x : S) : p.yu x * p.W x * (p.r.yz x)ᵀ +
    rt X' (p.K · x) * p.D * rt X (p.r.V x) =
    p.quad x - p.gu x * p.r.B x * (p.r.gz x)ᵀ := by
  have : edge ones p.s.Yu p.M p.r.Yz = st p.s.Yu * p.M * (st p.r.Yz)ᵀ :=
    Matrix.ext fun _ _ => one_mul _
  simp only [Pair.D, this, Pair.W, Pair.quad, Pair.gu, Side.gz, Pair.yu, Side.yz, Matrix.mul_sub,
    Matrix.sub_mul, transpose_mul, rt_tr, Matrix.mul_assoc]
  abel

theorem resid (h : p.Valid) (x : S) :
    p.quad x * (p.quad x)ᵀ - p.r.s2 • (p.gu x * (p.gu x)ᵀ) =
    (p.quad x - p.gu x * p.r.B x * (p.r.gz x)ᵀ) * (p.quad x - p.gu x * p.r.B x * (p.r.gz x)ᵀ)ᵀ +
    (rt X' (p.K · x) * cl p.rhoU x * (p.gu x * p.r.B x)ᵀ +
      (rt X' (p.K · x) * cl p.rhoU x * (p.gu x * p.r.B x)ᵀ)ᵀ) + p.gu x * p.Xi x * (p.gu x)ᵀ := by
  rw [← sub_eq_of_eq_add (quad_gz h x)]
  --> ⊢ … = … + ((p.quad x * p.r.gz x - p.s1 • (p.gu x * (p.r.C x)ᵀ)) * (p.gu x * p.r.B x)ᵀ + ((p.quad x * p.r.gz x - p.s1 • (p.gu x * (p.r.C x)ᵀ)) * (p.gu x * p.r.B x)ᵀ)ᵀ) + p.gu x * p.Xi x * (p.gu x)ᵀ
  simp only [Pair.Xi, ← gz_gram h.r, transpose_sub, transpose_mul, transpose_smul,
    transpose_transpose, Matrix.mul_sub, Matrix.sub_mul, Matrix.mul_add, Matrix.add_mul,
    Matrix.mul_smul, Matrix.smul_mul, Matrix.mul_one, smul_add, Matrix.mul_assoc]
  abel

end Alg

theorem Side.trial0 (h : r.Valid) (hC : ∀ x, r.C (σ x) = r.C x) (hn : 0 < r.n0) :
    Neutral (E0 r.V r.G) (Prod.map σ id) (r.o0 / r.n0) (r.o0 / r.n0) (r.e0 / r.n0 - (r.o0 / r.n0) ^ 2) := by
  have h0 : E0 r.V r.G *ᵥ r.v0 = Alg.vec r.Pz := by simp only [Side.v0, mulVec_vec, ← Pz_eq h]
  have h1 : r.v0 ⬝ᵥ r.v0 = r.n0 := vec_dot _ _
  have h2 : r.v0 ⬝ᵥ Alg.vec r.Pz = r.o0 := vec_dot _ _
  have h3 : Alg.vec r.Pz ⬝ᵥ Alg.vec r.Pz = r.e0 := vec_dot _ _
  apply trial_of_vec (by simp [Side.v0, Alg.vec, hC]) h1 hn <;> simp only [h0, h2, h3, le_refl]

theorem Pair.swap_eq (h : p.Valid) : p.swap.n1 = p.n1 ∧ p.swap.z = p.z ∧ p.swap.ru = p.ru := by
  have h1 : p.swap.v1h = p.v1hᵀ := by rw [v1h_eq, v1h_eq, edge_tr]; /-> ⊢ edge p.swap.K p.swap.s.Yu p.swap.Ju p.swap.r.Yu = edge p.Kᵀ p.r.Yu p.Juᵀ p.s.Yu -/ rfl
  have h2 : p.swap.EU = p.EUᵀ := (edge_tr _ _ _ _).symm
  have h3 : p.swap.rhoU = p.rhoUᵀ := by
    simp only [rhoU_eq, h1, h2, transpose_sub, transpose_mul, Gh_tr h.r, Gh_tr h.s, Matrix.mul_assoc]
    --> ⊢ p.swap.s.Gh * (p.v1hᵀ * p.swap.r.Gh) - p.swap.s1 • p.EUᵀ = p.r.Gh * (p.v1hᵀ * p.s.Gh) - (p.s1 • p.EU)ᵀ
    rfl
  refine ⟨?_, ?_, ?_⟩
  --> ⊢ p.swap.n1 = p.n1
  · rw [← hs_v1h h, ← hs_v1h (valid_swap h), h1, h2, hs_tr]
  --> ⊢ p.swap.z = p.z
  · rw [Pair.z, h1, h3, hs_tr, Pair.z]
  --> ⊢ p.swap.ru = p.ru
  · rw [Pair.ru, ← hsq_tr, h3, Pair.ru]
    --> ⊢ hsq (wt X p.swap.s.mu * p.rhoUᵀ * wt X' p.swap.r.mu)ᵀ = hsq (wt X' p.s.mu * p.rhoU * wt X p.r.mu)
    simp only [transpose_mul, wt_tr, transpose_transpose, Matrix.mul_assoc]
    --> ⊢ hsq (wt X' p.swap.r.mu * (p.rhoU * wt X p.swap.s.mu)) = hsq (wt X' p.s.mu * (p.rhoU * wt X p.r.mu))
    rfl

structure Pair.Inv (p : Pair ℝ S X U Z S' X' U' Z') (σ : S → S) (σ' : S' → S') : Prop where
  C x : p.r.C (σ x) = p.r.C x
  K t x : p.K (σ' t) (σ x) = p.K t x
  L t x : p.s.Yu (σ' t) * p.lu (σ x) = p.s.Yu t * p.lu x

theorem Pair.Inv.gu (h : p.Inv σ σ') (x t a b) : p.gu (σ x) (σ' t, a) b = p.gu x (t, a) b := by
  simp only [Pair.gu, yu, Matrix.mul_assoc, rt_mul, st_mul]
  --> ⊢ √(p.K (σ' t) (σ x)) * st (fun s => p.s.Yu s * p.lu (σ x)) (σ' t, a) b = √(p.K t x) * st (fun s => p.s.Yu s * p.lu x) (t, a) b
  simp only [st, of_apply, h.K, h.L]

theorem Pair.trial1 (h : p.Valid) (I : p.Inv σ σ') (hn : 0 < p.n1) :
    Low (E1 p.K p.s.V p.r.V p.s.G p.r.G) (Prod.map (Prod.map σ' id) (Prod.map σ id)) ((p.z + p.s1 * p.n1) / p.n1) := by
  have h0 : p.v1 ⬝ᵥ p.v1 = p.n1 := (v1_dot h _).trans (hs_v1h h)
  have h1 : p.v1 ⬝ᵥ E1 p.K p.s.V p.r.V p.s.G p.r.G *ᵥ p.v1 = p.z + p.s1 * p.n1 := by
    rw [E1_v1 h, dotProduct_add, dotProduct_smul, h0, v1_dot h]
    --> ⊢ hs p.v1h p.rhoU + p.s1 • p.n1 = p.z + p.s1 * p.n1
    rfl
  have h2 (i) : p.v1 i = (p.gu i.2.1 * (p.r.C i.2.1)ᵀ) i.1 i.2.2 := by rw [← cl_EU, rt_mul]; /-> ⊢ p.v1 i = √(p.K i.1.1 i.2.1) * cl p.EU i.2.1 i.1 i.2.2 -/ rfl
  exact (trial_of_vec (σ := Prod.map (Prod.map σ' id) (Prod.map σ id)) (by simp [h2, Matrix.mul_apply, I.gu, I.C]) h0 hn h1.ge le_rfl le_rfl).imp
    fun _ h => ⟨h.1, h.2.1, h.2.2.1⟩

theorem Alg.op (h : p.Valid) (hA : ∀ x i, p.r.A0 x i ≤ a0) (hi : ∀ x, p.iso x ≤ iso) (x) : Sharp.Op (p.gu x * p.r.B x) (a0 + √iso) :=
  Sharp.op_of_iso (hA x) (by simpa only [Pair.iso, ← gu_gram h, transpose_mul, Matrix.mul_assoc] using hi x)

noncomputable abbrev Pair.Dw (p : Pair ℝ S X U Z S' X' U' Z') (x : S) := p.yu x * p.W x * (p.r.yz x)ᵀ

theorem Alg.r4_eq (h : p.Valid) : Sharp.n4 p.Dw = p.r4 := by
  refine Finset.sum_congr rfl fun x _ => ?_
  --> x : S;  x✝ : x ∈ Finset.univ
  --> ⊢ hsq ((fun x => (p.Dw x)ᵀ * p.Dw x) x) = hs (p.r.Nz x * ((p.W x)ᵀ * p.Nu x * p.W x)) ((p.W x)ᵀ * p.Nu x * p.W x * p.r.Nz x)
  rw [Alg.hs_comm, ← yz_gram h.r, ← hsq_conj, ← yu_gram h]
  --> ⊢ … = hsq (p.r.yz x * ((p.W x)ᵀ * ((p.yu x)ᵀ * p.yu x) * p.W x) * (p.r.yz x)ᵀ)
  simp only [transpose_mul, transpose_transpose, Pair.Dw, Matrix.mul_assoc]

theorem Alg.wb_eq (h : p.Valid) : (nsq fun x => p.Dw x * (p.Dw x)ᵀ * (p.gu x * p.r.B x)) = p.wb := by
  refine Finset.sum_congr rfl fun x _ => ?_
  --> x : S;  x✝ : x ∈ Finset.univ
  --> ⊢ hsq ((fun x => p.Dw x * (p.Dw x)ᵀ * (p.gu x * p.r.B x)) x) = hs (p.Wb x) (p.Nu x * p.Wb x)
  rw [← yu_gram h, Matrix.mul_assoc, ← hs_left]
  --> ⊢ hsq ((fun x => p.Dw x * (p.Dw x)ᵀ * (p.gu x * p.r.B x)) x) = hs (p.yu x * p.Wb x) (p.yu x * p.Wb x)
  simp only [hsq, Pair.Wb, Pair.gu, ← yu_gram h, ← yz_gram h.r, transpose_mul, transpose_transpose, Pair.Dw, Matrix.mul_assoc]

theorem Pair.wb_le (h : p.Valid) (h0 : 0 ≤ a0) (hA : ∀ x i, p.r.A0 x i ≤ a0) (hi : ∀ x, p.iso x ≤ iso) : |p.wb| ≤ (a0 + √iso) * p.r4 := by
  rw [← wb_eq h, ← r4_eq h, abs_of_nonneg (nsq_nonneg _), Sharp.n4, nsq, nsq, Finset.mul_sum]
  --> ⊢ ∑ x, hsq (p.Dw x * (p.Dw x)ᵀ * (p.gu x * p.r.B x)) ≤ ∑ i, (a0 + √iso) * hsq ((p.Dw i)ᵀ * p.Dw i)
  refine Finset.sum_le_sum fun x _ => ?_
  --> x : S;  x✝ : x ∈ Finset.univ
  --> ⊢ hsq (p.Dw x * (p.Dw x)ᵀ * (p.gu x * p.r.B x)) ≤ (a0 + √iso) * hsq ((p.Dw x)ᵀ * p.Dw x)
  rw [← hsq_gram]
  --> ⊢ hsq (p.Dw x * (p.Dw x)ᵀ * (p.gu x * p.r.B x)) ≤ (a0 + √iso) * hsq (p.Dw x * (p.Dw x)ᵀ)
  generalize p.Dw x * (p.Dw x)ᵀ = F
  --> F : Matrix (S' × X') (S' × X') ℝ  ⊢ hsq (F * (p.gu x * p.r.B x)) ≤ (a0 + √iso) * hsq F
  have a : hsq (F * (p.gu x * p.r.B x)) ≤ _ := (hs_right ..).trans_le (hs_le ..)
  --> a : hsq (F * (p.gu x * p.r.B x)) ≤ √(hsq F) * √(hsq (F * (p.gu x * p.r.B x) * (p.gu x * p.r.B x)ᵀ))
  have b := two_mul_le_add_sq (√(a0 + √iso) * √(hsq F)) √(hsq (F * (p.gu x * p.r.B x)))
  --> b : 2 * (√(a0 + √iso) * √(hsq F)) * √(hsq (F * (p.gu x * p.r.B x))) ≤ (√(a0 + √iso) * √(hsq F)) ^ 2 + √(hsq (F * (p.gu x * p.r.B x))) ^ 2
  grw [op h hA hi x _, Real.sqrt_mul (by positivity)] at a
  --> a : hsq (F * (p.gu x * p.r.B x)) ≤ √(hsq F) * (√(a0 + √iso) * √(hsq (F * (p.gu x * p.r.B x))))
  rw [mul_pow, Real.sq_sqrt (by positivity), Real.sq_sqrt (hsq_nonneg _), Real.sq_sqrt (hsq_nonneg _)] at b
  --> b : … ≤ (a0 + √iso) * hsq F + hsq (F * (p.gu x * p.r.B x))
  linarith

theorem Pair.trial2 (h : p.Valid) (I : p.Inv σ σ') (hn : 0 < p.n2) (hct : 0 ≤ ct)
    (hK : ∀ t x, p.K t x ≤ cu * (p.s.mu t * p.r.mu x) ^ 2) (hV : ∀ t x, p.r.V t x ≤ cz * (p.r.nu t * p.r.nu x) ^ 2)
    (hT : ∀ s t, ∑ x, (p.K s x * p.r.V x t) ^ 2 ≤ ct * (p.s.ka s * p.r.nu t) ^ 4)
    (h0 : 0 ≤ a0) (hA : ∀ x i, p.r.A0 x i ≤ a0) (hi : ∀ x, p.iso x ≤ iso) {r t y w b α β ξ lo : ℝ} (hr : 0 < r) (ht : 0 < t) (hy : 0 < y)
    (e : w = √√p.r4 ∧ b = a0 + √iso ∧ α = √p.wb ∧ β = √√(b * α ^ 2) ∧ ξ = √p.xi ∧ lo = (2 * p.r.k * (p.s1 * p.n1 + p.z) - p.r.k ^ 2 * p.r.o0) / p.n2) :
    Neutral (E2 p.K p.s.V p.r.V p.s.G) (shift2 σ σ') lo (lo + cz * p.rz / p.n2)
      ((t ^ 2 + ξ + y) * (ct * p.t4 / t ^ 2 + ξ + (w ^ 2 * (w + t) * (w + 2 * t) + 2 * r * (α + β * t) +
        (4 * b + (2 * α + 4 * β * t) / r) * (cu * p.ru) + (w ^ 2 * (w + 2 * t) + 2 * β * r) / t ^ 3 * (ct * p.t4)) / y) / p.n2) := by
  have h2 : p.v2 ⬝ᵥ p.v2 = p.n2 := (vec_dot _ _).trans (Finset.sum_congr rfl fun x _ => by rw [← hsq, hsq_gram, gu_gram h])
  obtain ⟨rfl, rfl, rfl, rfl, rfl, rfl⟩ := e
  rw [← add_div]
  refine trial_of_residual (s := p.r.s2) (by simp [v2, Alg.vec, shift2, Matrix.mul_apply, I.gu]) h2 hn ?_ ?_ ?_
  --> ⊢ 2 * p.r.k * (p.s1 * p.n1 + p.z) - p.r.k ^ 2 * p.r.o0 ≤ p.v2 ⬝ᵥ E2 p.K p.s.V p.r.V p.s.G *ᵥ p.v2
  · rw [v2_E2_v2 h]
    --> ⊢ … ≤ 2 * p.r.k * (p.s1 * p.n1 + p.z) - p.r.k ^ 2 * p.r.o0 + ∑ i, ∑ j, p.r.V i.1 j.1 * p.rhoZ i j ^ 2
    exact le_add_of_nonneg_right (Finset.sum_nonneg fun _ _ => Finset.sum_nonneg fun _ _ => mul_nonneg (h.r.V_nonneg _ _) (sq_nonneg _))
  --> ⊢ p.v2 ⬝ᵥ E2 p.K p.s.V p.r.V p.s.G *ᵥ p.v2 ≤ 2 * p.r.k * (p.s1 * p.n1 + p.z) - p.r.k ^ 2 * p.r.o0 + cz * p.rz
  · rw [v2_E2_v2 h]
    --> ⊢ … + ∑ i, ∑ j, p.r.V i.1 j.1 * p.rhoZ i j ^ 2 ≤ 2 * p.r.k * (p.s1 * p.n1 + p.z) - p.r.k ^ 2 * p.r.o0 + cz * p.rz
    exact add_le_add le_rfl (flat_le hV _)
  rw [E2_v2 h]
  refine (vec_dot (fun x => p.quad x * (p.quad x)ᵀ - p.r.s2 • (p.gu x * (p.gu x)ᵀ))
    fun x => p.quad x * (p.quad x)ᵀ - p.r.s2 • (p.gu x * (p.gu x)ᵀ)).trans_le (?_ : nsq _ ≤ _)
  --> ⊢ (nsq fun x => p.quad x * (p.quad x)ᵀ - p.r.s2 • (p.gu x * (p.gu x)ᵀ)) ≤ (t ^ 2 + √p.xi + y) * (ct * p.t4 / t ^ 2 + √p.xi + (√√p.r4 ^ 2 * (√√p.r4 + t) * (√√p.r4 + 2 * t) + 2 * r * (√p.wb + √√((a0 + √iso) * √p.wb ^ 2) * t) + (4 * (a0 + √iso) + (2 * √p.wb + 4 * √√((a0 + √iso) * √p.wb ^ 2) * t) / r) * (cu * p.ru) + (√√p.r4 ^ 2 * (√√p.r4 + 2 * t) + 2 * √√((a0 + √iso) * √p.wb ^ 2) * r) / t ^ 3 * (ct * p.t4)) / y)
  have h1 : (nsq fun x => rt X' (p.K · x) * cl p.rhoU x) ≤ cu * p.ru := by
    refine le_trans (le_of_eq ?_) (flat_le hK p.rhoU)
    --> ⊢ (nsq fun x => (rt X' fun x_1 => p.K x_1 x) * cl p.rhoU x) = ∑ i, ∑ j, p.K i.1 j.1 * p.rhoU i j ^ 2
    simp only [nsq, hsq_eq, rt_mul, mul_pow, Real.sq_sqrt (h.K_nonneg _ _)]
    --> ⊢ ∑ x, ∑ x_1, ∑ x_2, p.K x_1.1 x * cl p.rhoU x x_1 x_2 ^ 2 = ∑ i, ∑ j, p.K i.1 j.1 * p.rhoU i j ^ 2
    rw [Finset.sum_comm]
    --> ⊢ ∑ y, ∑ x, ∑ x_1, p.K y.1 x * cl p.rhoU x y x_1 ^ 2 = ∑ i, ∑ j, p.K i.1 j.1 * p.rhoU i j ^ 2
    simp only [Fintype.sum_prod_type]
    --> ⊢ ∑ x, ∑ x_1, ∑ x_2, ∑ x_3, p.K x x_2 * cl p.rhoU x_2 (x, x_1) x_3 ^ 2 = ∑ x, ∑ x_1, ∑ x_2, ∑ x_3, p.K x x_2 * p.rhoU (x, x_1) (x_2, x_3) ^ 2
    rfl
  have n {x} := Real.sqrt_nonneg x
  --> n : ∀ {x : ℝ}, 0 ≤ √x
  have l {x : ℝ} : x ≤ √x ^ 2 := Real.sq_sqrt' ▸ le_max_left ..
  have l4 {x : ℝ} : x ≤ √√x ^ 4 := by rw [pow_mul _ 2 2, Real.sq_sqrt n]; /-> ⊢ x ≤ √x ^ 2 -/ exact l
  simp only [resid h, ← quad_sub]
  --> ⊢ (nsq fun x => (p.yu x * p.W x * (p.r.yz x)ᵀ + (rt X' fun x_1 => p.K x_1 x) * p.D * rt X (p.r.V x)) * (p.yu x * p.W x * (p.r.yz x)ᵀ + (rt X' fun x_1 => p.K x_1 x) * p.D * rt X (p.r.V x))ᵀ + ((rt X' fun x_1 => p.K x_1 x) * cl p.rhoU x * (p.gu x * p.r.B x)ᵀ + ((rt X' fun x_1 => p.K x_1 x) * cl p.rhoU x * (p.gu x * p.r.B x)ᵀ)ᵀ) + p.gu x * p.Xi x * (p.gu x)ᵀ) ≤ …
  exact Sharp.variance n ((r4_eq h).trans_le l4) (add_nonneg h0 n) (op h hA hi) n ((wb_eq h).trans_le l) n l4 n
    (.trans (by simp only [nsq, hsq_conj, gu_gram h]; rfl) l) h1 (Sharp.flat h.K_nonneg h.r.V_nonneg hct hT _) hr ht hy

end Ctm
end

section -- Blk.Value
/-! The claimed values are true.  Owner: helper2. -/

set_option exponentiation.threshold 5000

namespace Blk

open Numerics Finset Ctm
open scoped Matrix

variable [H : Ok] {t u k : ℕ} (E : Checked) (ht : t < d_sides) (e : d_other t = u)
include E ht e

theorem lift (r k) (h : Used t k) (b : k < 10 ∨ |(poly t u r none k : ℝ)| ≤ 2 ^ 2000 := by exact .inl (by decide)) :
    poly t u r none k = a_val (12 * t + k) := by
  obtain ⟨D, B, ht', D0, hD, hB⟩ := height ht r k e
  --> D B : ℕ;  ht' : ∀ (K : Type) [inst : Field K] [Nice K], Ht D B (poly t u r none k) (poly t u r none k)
  --> D0 : D ≠ 0;  hD : D ≤ 2 ^ 360;  hB : k < 10 → D * B ≤ 2 ^ 2360
  obtain ⟨l, a, ha, -⟩ := ht' ℝ
  --> l : |poly t u r none k| ≤ ↑B;  a : ℤ;  ha : ↑D * poly t u r none k = ↑a
  have c : 12 * t + k < 256 := by have := H.sides; have := h.1; /-> this✝ : d_sides ≤ 21;  this : k < 11 -/ omega
  have : D * |(poly t u r none k : ℝ)| ≤ 2 ^ 2360 := by
    rcases b with b | b
    --> b : k < 10
    · grw [l]; /-> ⊢ ↑D * ↑B ≤ 2 ^ 2360 -/ exact_mod_cast hB b
    --> b : |poly t u r none k| ≤ 2 ^ 2000
    · grw [b, hD]; /-> ⊢ ↑(2 ^ 360) * 2 ^ 2000 ≤ 2 ^ 2360 -/ norm_num
  have T (K) [Field K] := tail (K := K) ht (e ▸ (H.side t ht).other_lt) r k
  --> T : ∀ (K : Type) [inst : Field K], Ma.Tail (2 * a_nmax) (poly t u r none k) fun y => poly t u r (some y) k
  refine E.val_eq c D0 ha ?_ fun q _ ⟨s, hs, p⟩ => ⟨_, (T _).congr rfl ((T _).ext (Ma.claim_tail ..) hs fun y hy => e ▸ (p y hy t ht).1 k h r), ?_⟩
  --> ⊢ ↑D * a_den (12 * t + k) * (|a_val (12 * t + k)| + |poly t u r none k|) ≤ 2 ^ a_height
  · grw [(H.height.2 _ c).2, mul_right_comm, mul_add, this, (H.height.2 _ c).1, hD, ← H.height.1] <;> norm_num
  --> q : ℕ;  x✝¹ : Ma.Big q
  --> x✝ : ∃ s, 2 * a_nmax < #s ∧ ∀ y ∈ s, ∀ t < d_sides, (∀ (k : ℕ), Used t k → ∀ (r : ℕ), poly t (d_other t) r (some y) k = Ma.claim q (12 * t + k) y) ∧ (1 < d_level t → Keeps t y (rhoZ (ZMod q) t (d_other t)) ∧ Keeps t y (TT (ZMod q) t (d_other t)))
  --> s : Finset (ZMod q);  hs : 2 * a_nmax < #s
  --> p : ∀ y ∈ s, ∀ t < d_sides, (∀ (k : ℕ), Used t k → ∀ (r : ℕ), poly t (d_other t) r (some y) k = Ma.claim q (12 * t + k) y) ∧ (1 < d_level t → Keeps t y (rhoZ (ZMod q) t (d_other t)) ∧ Keeps t y (TT (ZMod q) t (d_other t)))
  --> ⊢ ↑D * poly t u r none k = ↑a
  obtain ⟨a', h, h'⟩ := (ht' (ZMod q)).2
  --> a' : ℤ;  h h' : ↑D * poly t u r none k = ↑a'
  rw [h', Int.cast_injective (ha.symm.trans h)]

omit e in
theorem basic (l : 0 < d_level t) : (side t).n0 = a_val (12 * t + 0) ∧ (side t).o0 = a_val (12 * t + 1) ∧ (side t).e0 = a_val (12 * t + 2) := by
  iterate 3 rw [← lift E ht rfl 0 _ (by simp [Used, l])]
  --> ⊢ (side t).n0 = poly t (d_other t) 0 none 0 ∧ (side t).o0 = poly t (d_other t) 0 none 1 ∧ (side t).e0 = poly t (d_other t) 0 none 2
  exact ⟨(localV_eq ht (Loc.C.mul .CT) (Loc.C.mul .CT) fun s => (Cut.CT s).mul).symm, (localV_eq ht (Loc.C.mul .CT) (.Pz ht) fun s => (Cut.CT s).mul).symm,
    (localV_eq ht (.Pz ht) (.Pz ht) fun s => (Cut.Lr s).mul.mul).symm⟩

theorem home (l : 0 < d_level t) (h : d_home t = t) : (pair t u).n1 = a_val (12 * t + 3) ∧ (pair t u).z = a_val (12 * t + 8) := by
  have hu := e ▸ (H.side t ht).other_lt
  --> hu : u < d_sides
  iterate 2 rw [← lift E ht e 0 _ (by simp [Used, l, h])]
  --> ⊢ (pair t u).n1 = poly t u 0 none 3 ∧ (pair t u).z = poly t u 0 none 8
  exact ⟨(localV_eq ht (Loc.CT.mul .C) (.Pu ht hu) fun s => (Cut.C s).mul).symm, (ring_dual ht hu (Rel.all ht e).1 (Rel.all ht e).2.1 (Cut.all _ rfl).1).symm⟩

variable (l : 1 < d_level t)
include l

theorem le_resZ : 2 ^ f_W t * (scal t 7 * (pair t u).rz + scal t 8 * (pair t u).t4) ≤ resZ t u none := by
  obtain ⟨-, -, z, T⟩ := Rel.all ht e
  --> z : Rel (fibre t) (fibre t) (rhoZ ℝ t u) (pair t u).rhoZ
  --> T : Rel (fibre t) (fibre t) (TT ℝ t u) ((pair t u).Dᵀ * (wt Idx (side u).ka * wt Idx (side u).ka) * (pair t u).D)
  have V := pair_valid ht (e ▸ (H.side t ht).other_lt)
  --> V : (pair t u).Valid
  grw [resZ, ← le_masked ht (Cut.all _ rfl).2.1 z (keeps ht (ht_ops ht e).1 (E.mono fun _ _ ⟨s, hs, p⟩ => ⟨s, hs, fun y hy => e ▸ ((p y hy t ht).2 l).1⟩)),
    ← le_masked ht (Cut.all _ rfl).2.2.mul T (keeps ht (ht_ops ht e).2 (E.mono fun _ _ ⟨s, hs, p⟩ => ⟨s, hs, fun y hy => e ▸ ((p y hy t ht).2 l).2⟩))]
  --> ⊢ … ≤ ↑(scal t 7) * (2 ^ f_W t * hsq (wt Idx (side t).nu * (pair t u).rhoZ * wt Idx (side t).nu)) + ↑(scal t 8) * (2 ^ f_W t * hsq (wt Idx (side t).nu * ((pair t u).Dᵀ * (wt Idx (side u).ka * wt Idx (side u).ka) * (pair t u).D) * wt Idx (side t).nu))
  · simp only [mul_add, mul_left_comm (2 ^ _ : ℝ), Pair.t4, Pair.rz, Pair.T, Matrix.transpose_mul, Alg.wt_tr, Matrix.mul_assoc]
    rfl
  --> ⊢ Kind 2 ((pair t u).Dᵀ * (wt Idx (side u).ka * wt Idx (side u).ka) * (pair t u).D)
  · rw [wt, Matrix.diagonal_mul_diagonal]
    --> ⊢ Kind 2 (((pair t u).Dᵀ * Matrix.diagonal fun i => (side u).ka i.1 * (side u).ka i.1) * (pair t u).D)
    exact .conj (.inr (.diagonal fun _ => mul_self_nonneg _)) _
  --> ⊢ Kind 1 (pair t u).rhoZ
  · exact .inl ⟨le_rfl, .sub (by rw [Pair.Q, ← Matrix.mul_assoc]; /-> ⊢ ((pair t u).fhᵀ * (pair t u).s.Gh * (pair t u).fh).IsHermitian -/ exact Matrix.isHermitian_conjTranspose_mul_mul _ (Alg.Gh_tr V.s))
      (.smul (by rw [Matrix.IsHermitian, Matrix.conjTranspose_eq_transpose_of_trivial, Alg.edge_tr, V.r.J_symm]; rfl) rfl)⟩

theorem res (h : d_home t = t) (w : f_W u = f_W t) (l' : d_level u = d_level t := by assumption) :
    2 ^ f_W t * (scal t 6 * (pair t u).ru + (scal t 7 * (pair t u).rz + scal t 8 * (pair t u).t4) +
      if u = t then 0 else scal u 7 * (pair u t).rz + scal u 8 * (pair u t).t4) ≤ a_val (12 * t + 9) := by
  have hu := e ▸ (H.side t ht).other_lt
  --> hu : u < d_sides
  rw [← lift E ht e 0 9 (by simp [Used, l, h]), mul_add, mul_add, mul_left_comm]
  --> ⊢ (↑(scal t 6) * (2 ^ f_W t * (pair t u).ru) + 2 ^ f_W t * … + 2 ^ f_W t * …) ≤ poly t u 0 none 9
  refine add_le_add_three (mul_le_mul_of_nonneg_left (le_square ht hu (Rel.all ht e).2.1 (Cut.all _ rfl).1 two_pos) (Nat.cast_nonneg _)) (le_resZ E ht e l) ?_
  --> ⊢ (2 ^ f_W t * …) ≤ if u = t then 0 else resZ u t none
  split
  --> h✝ : u = t  ⊢ 2 ^ f_W t * 0 ≤ 0
  exacts [(mul_zero _).le, w ▸ le_resZ E hu (e ▸ (H.side t ht).other_other) (l' ▸ l)]

omit H E ht e l in
theorem A0_le (s i) : (side t).A0 s i ≤ scal t 3 / scal t 9 ^ 2 := ite_le_sup .. |>.trans (max_le le_rfl (by positivity))

variable (b : 0 < scal t 9)
include b

theorem iso (s) : (pair t u).iso s ≤ a_val (12 * t + 6) / scal t 9 ^ 4 := by
  have B := Loc.BB (Nat.cast_ne_zero.2 b.ne')
  --> B : (Loc (fibre t) (fibre t) (Blk.B ℝ t) fun s => ↑(scal t 9) • (side t).B s) ∧ Loc (fibre t) (fibre t) (Blk.B ℝ t)ᵀ fun s => ↑(scal t 9) • ((side t).B s)ᵀ
  have I := ((B.2.mul (.Pu ht (e ▸ (H.side t ht).other_lt))).mul B.1).sub (Loc.one.smul (scal t 3))
  --> I : Loc (fibre t) (fibre t) ((Blk.B ℝ t)ᵀ * Pu ℝ t u * Blk.B ℝ t - ↑(scal t 3) • 1) fun s => ↑(scal t 9) • ((side t).B s)ᵀ * (pair t u).Pu s * ↑(scal t 9) • (side t).B s - ↑(scal t 3) • 1
  rw [(lift E ht e s.2 6 (by simp [Used, l])).symm.trans (localV_raw ht (.inl rfl) I I), le_div_iff₀ (by positivity)]
  --> ⊢ (pair t u).iso s * ↑(scal t 9) ^ 4 ≤ ∑ s_1, ↑(if ↑s_1.snd = ↑s.snd % t_size (d_ty t ↑s_1.fst) then 1 else 0) * ∑ i, ∑ k, if (fibre t ↑s_1.fst).Has k then (↑(scal t 9) • ((side t).B s_1)ᵀ * (pair t u).Pu s_1 * ↑(scal t 9) • (side t).B s_1 - ↑(scal t 3) • 1) i k * (↑(scal t 9) • ((side t).B s_1)ᵀ * (pair t u).Pu s_1 * ↑(scal t 9) • (side t).B s_1 - ↑(scal t 3) • 1) i k else 0
  simp only [← sq]
  --> ⊢ (pair t u).iso s * ↑(scal t 9) ^ 4 ≤ ∑ x, ↑(if ↑x.snd = ↑s.snd % t_size (d_ty t ↑x.fst) then 1 else 0) * ∑ x_1, ∑ x_2, if (fibre t ↑x.fst).Has x_2 then (↑(scal t 9) • ((side t).B x)ᵀ * (pair t u).Pu x * ↑(scal t 9) • (side t).B x - ↑(scal t 3) • 1) x_1 x_2 ^ 2 else 0
  refine le_trans ?_ (single_le_sum (fun _ _ => by positivity) (mem_univ s))
  --> ⊢ (pair t u).iso s * ↑(scal t 9) ^ 4 ≤ ↑(if ↑s.snd = ↑s.snd % t_size (d_ty t ↑s.fst) then 1 else 0) * ∑ x, ∑ x_1, if (fibre t ↑s.fst).Has x_1 then (↑(scal t 9) • ((side t).B s)ᵀ * (pair t u).Pu s * ↑(scal t 9) • (side t).B s - ↑(scal t 3) • 1) x x_1 ^ 2 else 0
  simp only [Nat.mod_eq_of_lt s.2.2, if_true, Nat.cast_one, one_mul, Pair.iso, Alg.hsq_eq, sum_mul, Matrix.smul_mul, Matrix.mul_smul]
  --> ⊢ ∑ x, ∑ i, (((pair t u).r.B s)ᵀ * (pair t u).Pu s * (pair t u).r.B s - Matrix.diagonal ((pair t u).r.A0 s)) x i ^ 2 * ↑(scal t 9) ^ 4 ≤ ∑ x, ∑ x_1, if (fibre t ↑s.fst).Has x_1 then (↑(scal t 9) • ↑(scal t 9) • (((side t).B s)ᵀ * (pair t u).Pu s * (side t).B s) - ↑(scal t 3) • 1) x x_1 ^ 2 else 0
  refine sum_le_sum fun i _ => sum_le_sum fun k _ => le_of_eq ?_
  --> i : Idx;  x✝¹ : i ∈ univ;  k : Idx;  x✝ : k ∈ univ
  --> ⊢ … i k ^ 2 * ↑(scal t 9) ^ 4 = if (fibre t ↑s.fst).Has k then … i k ^ 2 else 0
  have : Matrix.diagonal ((side t).A0 s) i k = (1 : Matrix Idx Idx ℝ) i k * if (fibre t s.1).Has k then (scal t 3 / scal t 9 ^ 2 : ℝ) else 0 := by
    rw [← Matrix.one_mul (.diagonal _), Matrix.mul_diagonal]; /-> ⊢ 1 i k * (side t).A0 s k = 1 i k * if (fibre t ↑s.fst).Has k then ↑(scal t 3) / ↑(scal t 9) ^ 2 else 0 -/ rfl
  simp only [show (pair t u).r = side t from rfl, Matrix.sub_apply, Matrix.smul_apply, smul_eq_mul, this]
  --> ⊢ (… i k - 1 i k * if (fibre t ↑s.fst).Has k then ↑(scal t 3) / ↑(scal t 9) ^ 2 else 0) ^ 2 * ↑(scal t 9) ^ 4 = if (fibre t ↑s.fst).Has k then (↑(scal t 9) * (↑(scal t 9) * (((side t).B s)ᵀ * (pair t u).Pu s * (side t).B s) i k) - ↑(scal t 3) * 1 i k) ^ 2 else 0
  split_ifs with v
  --> v : (fibre t ↑s.fst).Has k  ⊢ (… - 1 i k * (↑(scal t 3) / ↑(scal t 9) ^ 2)) ^ 2 * ↑(scal t 9) ^ 4 = …
  · field_simp
  --> v : ¬(fibre t ↑s.fst).Has k
  --> ⊢ ((((side t).B s)ᵀ * (pair t u).Pu s * (side t).B s) i k - 1 i k * 0) ^ 2 * ↑(scal t 9) ^ 4 = 0
  · simp [(Cut.mul (A := (side t).B s) Cut.mat.smul).1 v]

theorem wide : (pair t u).n2 = a_val (12 * t + 4) ∧ (pair t u).xi = a_val (12 * t + 5) / scal t 9 ^ 4 ∧
    (pair t u).r4 = a_val (12 * t + 7) / scal t 9 ^ 4 ∧ (pair t u).wb = a_val (12 * t + 10) / scal t 9 ^ 6 := by
  have hu := e ▸ (H.side t ht).other_lt
  --> hu : u < d_sides
  have n : (scal t 9 : ℝ) ≠ 0 := Nat.cast_ne_zero.2 b.ne'
  have S (c c' : ℝ) (A B : Matrix Idx Idx ℝ) : hs (c • A) (c' • B) = hs A B * (c * c') := by
    simp only [hs, Matrix.smul_apply, smul_eq_mul, mul_mul_mul_comm c, ← mul_sum]; /-> ⊢ c * c' * ∑ i, ∑ i_1, A i i_1 * B i i_1 = (∑ i, ∑ j, A i j * B i j) * (c * c') -/ exact mul_comm ..
  have P := Loc.Pu ht hu
  --> P : Loc (fibre t) (fibre t) (Pu ℝ t u) (pair t u).Pu
  have W := ((Loc.WT ht n u).mul (.Nu hu)).mul (.W ht n u)
  --> W : Loc Ends Ends (WT ℝ t * Nu ℝ t u * Blk.W ℝ t) fun s => ↑(scal t 9) • ((pair t u).W s)ᵀ * (pair t u).Nu s * ↑(scal t 9) • (pair t u).W s
  have r : (pair t u).r4 = a_val (12 * t + 7) / scal t 9 ^ 4 := by
    rw [(lift E ht e 0 7 (by simp [Used, l])).symm.trans (localW_eq ht ((Loc.Nz ht).mul W) (W.mul (.Nz ht)) fun s => (Cut.mat.smul.sub (Cut.lz s).mul).smul.mul.mul)]
    --> ⊢ (pair t u).r4 = (∑ s, hs ((side t).Nz s * (↑(scal t 9) • ((pair t u).W s)ᵀ * (pair t u).Nu s * ↑(scal t 9) • (pair t u).W s)) (↑(scal t 9) • ((pair t u).W s)ᵀ * (pair t u).Nu s * ↑(scal t 9) • (pair t u).W s * (side t).Nz s)) / ↑(scal t 9) ^ 4
    simp only [Matrix.smul_mul, Matrix.mul_smul, smul_smul, S, ← sum_mul]
    --> ⊢ (pair t u).r4 = (∑ i, hs ((side t).Nz i * (((pair t u).W i)ᵀ * (pair t u).Nu i * (pair t u).W i)) (((pair t u).W i)ᵀ * (pair t u).Nu i * (pair t u).W i * (side t).Nz i)) * (↑(scal t 9) * ↑(scal t 9) * (↑(scal t 9) * ↑(scal t 9))) / ↑(scal t 9) ^ 4
    exact eq_div_of_mul_eq (by positivity) (congrArg₂ _ rfl (by ring))
  have w : poly t u 0 none 10 = (pair t u).wb * scal t 9 ^ 6 := by
    have W := Loc.Wb ht n hu
    --> W : Loc Ends (fibre t) (Wb ℝ t u) fun s => ↑(scal t 9) ^ 3 • (pair t u).Wb s
    refine (localV_eq ht ⟨W.1.left⟩ ⟨((Loc.Nu hu).mul W).1.left⟩ (fun _ => Cut.mat.smul.mul.smul) (.inr rfl)).trans ?_
    --> ⊢ ∑ s, hs (↑(scal t 9) ^ 3 • (pair t u).Wb s) ((pair t u).Nu s * ↑(scal t 9) ^ 3 • (pair t u).Wb s) = (pair t u).wb * ↑(scal t 9) ^ 6
    simp only [Matrix.mul_smul, S, ← sum_mul, ← pow_add]; /-> ⊢ (∑ i, hs ((pair t u).Wb i) ((pair t u).Nu i * (pair t u).Wb i)) * ↑(scal t 9) ^ (3 + 3) = (pair t u).wb * ↑(scal t 9) ^ 6 -/ rfl
  refine ⟨(localV_eq ht P P fun s => (Cut.Lr s).mul.mul).symm.trans (lift E ht e 0 4 (by simp [Used, l])), ?_, r,
    eq_div_of_mul_eq (by positivity) (w.symm.trans (lift E ht e 0 10 (by simp [Used, l]) (.inr ?_)))⟩
  --> ⊢ (pair t u).xi = a_val (12 * t + 5) / ↑(scal t 9) ^ 4
  · rw [(lift E ht e 0 5 (by simp [Used, l])).symm.trans (localV_eq ht ((Loc.Xi ht n u).mul P) (P.mul (.Xi ht n u)) fun s => (Cut.Lr s).mul.mul.mul)]
    --> ⊢ (pair t u).xi = (∑ s, hs (↑(scal t 9) ^ 2 • (pair t u).Xi s * (pair t u).Pu s) ((pair t u).Pu s * ↑(scal t 9) ^ 2 • (pair t u).Xi s)) / ↑(scal t 9) ^ 4
    simp only [Matrix.smul_mul, Matrix.mul_smul, S, ← sum_mul, ← pow_add]
    --> ⊢ (pair t u).xi = (∑ i, hs ((pair t u).Xi i * (pair t u).Pu i) ((pair t u).Pu i * (pair t u).Xi i)) * ↑(scal t 9) ^ (2 + 2) / ↑(scal t 9) ^ 4
    exact eq_div_of_mul_eq (by positivity) rfl
  --> ⊢ |poly t u 0 none 10| ≤ 2 ^ 2000
  have v (k) (hk : k < 12) : a_val (12 * t + k) ≤ (2 ^ 666) ^ 2 := pow_mul (2 : ℝ) .. ▸ le_of_abs_le (H.height.2 _ (by have := H.sides; omega)).1
  grw [w, abs_mul, Pair.wb_le (pair_valid ht hu) (by positivity) A0_le (iso E ht e l b), r, v 7 (by decide), v 6 (by decide), (H.side t ht).scal_le 3 (by decide),
    pow_mul _ 2 2, ← div_pow, Real.sqrt_sq (by positivity), abs_of_nonneg (by positivity)]
  --> ⊢ (↑(2 ^ if 3 = 5 then 24 else if 7 < 3 then 64 else if 3 = 4 then 96 else 320) / ↑(scal t 9) ^ 2 + 2 ^ 666 / ↑(scal t 9) ^ 2) * (2 ^ 666 / ↑(scal t 9) ^ 2) ^ 2 * ↑(scal t 9) ^ 6 ≤ 2 ^ 2000
  field_simp
  --> ⊢ ↑(2 ^ if 3 = 5 then 24 else if 7 < 3 then 64 else if 3 = 4 then 96 else 320) + 2 ^ 666 ≤ 2 ^ 668
  norm_num

end Blk
end

section -- E0.Bound
/-! The second singular value of `E0`, from a 4 x 4 block decomposition.  Owner: helper5. -/

namespace E0

open Matrix Finset

noncomputable section

variable {S X Z : Type} [Fintype S] [Fintype X] [Fintype Z] {a b c : ℝ} {u m : S → ℝ} {σ : S → S}

def Inv (σ : S → S) (x : S → Z) : Prop := ∀ s, x (σ s) = x s

abbrev nsq (v : S → ℝ) : ℝ := ∑ a, v a ^ 2

abbrev fro (y : Matrix S Z ℝ) : ℝ := ∑ a, ∑ b, y a b ^ 2

lemma young (ha : 0 < a) (hb : 0 < b) (p q : ℝ) : 2 * (p * q) ≤ a / b * p ^ 2 + b / a * q ^ 2 := by
  field_simp
  --> ⊢ 2 * p * q * a * b ≤ p ^ 2 * a ^ 2 + q ^ 2 * b ^ 2
  linarith [sq_nonneg (a * p - b * q)]

lemma two_sums {F A B : S → S → ℝ} {a b : S → ℝ} (hA : ∀ s, ∑ r, A s r ≤ a s) (hB : ∀ s, ∑ r, B s r ≤ b s)
    (h : ∀ s r, 2 * F s r ≤ A s r + B r s) : 2 * ∑ s, ∑ r, F s r ≤ ∑ s, a s + ∑ s, b s := by
  refine le_trans ?_ (add_le_add (sum_le_sum fun s _ => hA s) (sum_comm.trans_le (sum_le_sum fun s _ => hB s)))
  --> ⊢ 2 * ∑ s, ∑ r, F s r ≤ ∑ i, ∑ r, A i r + ∑ x, ∑ y, B y x
  simp only [Finset.mul_sum, ← sum_add_distrib]
  --> ⊢ ∑ x, ∑ i, 2 * F x i ≤ ∑ x, ∑ x_1, (A x x_1 + B x_1 x)
  exact sum_le_sum fun s _ => sum_le_sum fun r _ => h s r

lemma cauchy {F A B : S → Z → ℝ} (hA : ∀ a b, 0 ≤ A a b) (hB : ∀ a b, 0 ≤ B a b) (h : ∀ a b, F a b ^ 2 = A a b * B a b) :
    (∑ a, ∑ b, F a b) ^ 2 ≤ (∑ a, ∑ b, A a b) * ∑ a, ∑ b, B a b := by
  simp only [← Fintype.sum_prod_type']
  --> ⊢ (∑ x, F x.1 x.2) ^ 2 ≤ (∑ x, A x.1 x.2) * ∑ x, B x.1 x.2
  exact sum_sq_le_sum_mul_sum_of_sq_le_mul _ (fun _ _ => hA ..) (fun _ _ => hB ..) fun _ _ => (h ..).le

def Le (M : S → S → ℝ) (m : S → ℝ) (a : ℝ) (y x : S → ℝ) : Prop :=
  2 * ∑ s, ∑ r, M s r * (y s * x r) ≤ a * (∑ s, m s * y s ^ 2 + ∑ s, m s * x s ^ 2)

namespace Le

variable {M Q R : S → S → ℝ} {x y m' : S → ℝ}

lemma fro (m0 : ∀ s, 0 < m s) (h : ∑ s, ∑ r, M s r ^ 2 * (m r)⁻¹ / m s ≤ c) : Le M m √c y x := by
  have m1 (s) := (m0 s).le
  --> m1 : ∀ (s : S), 0 ≤ m s
  have p (x : S → ℝ) (s) := mul_nonneg (m1 s) (sq_nonneg (x s))
  --> p : ∀ (x : S → ℝ) (s : S), 0 ≤ m s * x s ^ 2
  have q (s r) := div_nonneg (mul_nonneg (sq_nonneg (M s r)) (inv_nonneg.2 (m1 r))) (m1 s)
  --> q : ∀ (s r : S), 0 ≤ M s r ^ 2 * (m r)⁻¹ / m s
  have P (x) := sum_nonneg (s := univ) fun s _ => p x s
  --> P : ∀ (x : S → ℝ), 0 ≤ ∑ i, m i * x i ^ 2
  have c0 := h.trans' (sum_nonneg fun _ _ => sum_nonneg fun _ _ => q ..)
  --> c0 : 0 ≤ c
  refine le_of_sq_le_sq ?_ (mul_nonneg (Real.sqrt_nonneg _) (add_nonneg (P y) (P x)))
  --> ⊢ (2 * ∑ s, ∑ r, M s r * (y s * x r)) ^ 2 ≤ (√c * (∑ s, m s * y s ^ 2 + ∑ s, m s * x s ^ 2)) ^ 2
  have := cauchy (F := fun s r => M s r * (y s * x r)) q (fun s r => mul_nonneg (p y s) (p x r)) fun s r => by field_simp [(m0 s).ne', (m0 r).ne']
  --> this : (∑ a, ∑ b, M a b * (y a * x b)) ^ 2 ≤ (∑ a, ∑ b, M a b ^ 2 * (m b)⁻¹ / m a) * ∑ a, ∑ b, m a * y a ^ 2 * (m b * x b ^ 2)
  rw [← sum_mul_sum] at this
  --> this : (∑ a, ∑ b, M a b * (y a * x b)) ^ 2 ≤ … * ((∑ i, m i * y i ^ 2) * ∑ j, m j * x j ^ 2)
  grw [mul_pow, mul_pow, Real.sq_sqrt c0, ← four_mul_le_sq_add]
  --> ⊢ 2 ^ 2 * (∑ s, ∑ r, M s r * (y s * x r)) ^ 2 ≤ c * ((4 * ∑ s, m s * y s ^ 2) * ∑ s, m s * x s ^ 2)
  linarith only [this.trans (mul_le_mul_of_nonneg_right h (mul_nonneg (P y) (P x)))]

lemma add (h : Le Q m a y x) (h' : Le (fun s r => M s r - Q s r) m b y x) : Le M m (a + b) y x := by
  simp only [Le, sub_mul, sum_sub_distrib] at *
  --> h : 2 * ∑ s, ∑ r, Q s r * (y s * x r) ≤ a * (∑ s, m s * y s ^ 2 + ∑ s, m s * x s ^ 2)
  --> h' : 2 * (∑ x_1, ∑ x_2, M x_1 x_2 * (y x_1 * x x_2) - ∑ x_1, ∑ x_2, Q x_1 x_2 * (y x_1 * x x_2)) ≤ b * (∑ s, m s * y s ^ 2 + ∑ s, m s * x s ^ 2)
  --> ⊢ 2 * ∑ s, ∑ r, M s r * (y s * x r) ≤ (a + b) * (∑ s, m s * y s ^ 2 + ∑ s, m s * x s ^ 2)
  linarith

lemma perp (h : Le (fun s r => M s r - u s * u r) m a y x) (hx : u ⬝ᵥ x = 0) : Le M m a y x := by
  rw [dotProduct] at hx
  --> hx : ∑ i, u i * x i = 0
  simpa only [Le, sub_mul, sum_sub_distrib, mul_mul_mul_comm (u _) (u _), ← Finset.mul_sum, hx, mul_zero, sub_zero] using h

lemma scale (h : Le Q m a (u * y) (u * x)) (e : ∀ s r, M s r = Q s r * (u s * u r)) (e' : ∀ s, m' s = m s * u s ^ 2) : Le M m' a y x := by
  simpa only [Le, e, e', Pi.mul_apply, mul_pow, mul_assoc, mul_left_comm (y _)] using h

lemma smul (h : ∀ y, Le M m a y x) (c) (y : S → ℝ) : c * (2 * ∑ s, ∑ r, M s r * (y s * x r)) ≤ |c| * (a * (∑ s, m s * y s ^ 2 + ∑ s, m s * x s ^ 2)) := by
  grw [le_abs_self (c * _), abs_mul, abs_le'.2 ⟨h y, by simpa [Le] using h (-y)⟩]

end Le

def quad (A : Matrix X X ℝ) (v w : X → ℝ) := ∑ a, ∑ b, v a * w b * A a b

lemma quad_eq (A : Matrix X X ℝ) (v w) : quad A v w = v ᵥ* A ⬝ᵥ w := by
  simp only [dotProduct, vecMul, Finset.sum_mul, mul_right_comm _ (A ..)]
  --> ⊢ quad A v w = ∑ x, ∑ x_1, v x_1 * w x * A x_1 x
  exact sum_comm

lemma nsq_vecMul (v : X → ℝ) (L : Matrix X Z ℝ) : nsq (v ᵥ* L) = ∑ a, ∑ b, v a * v b * (L * Lᵀ) a b := by
  rw [← quad, quad_eq, ← vecMul_vecMul, ← dotProduct_mulVec, mulVec_transpose]
  --> ⊢ nsq (v ᵥ* L) = v ᵥ* L ⬝ᵥ v ᵥ* L
  exact sum_congr rfl fun _ _ => sq _

lemma fro_eq {X Z : Type} (s : Finset X) (t : Finset Z) (A B : X → Z → ℝ) (D : Z → ℝ) : ∑ a ∈ s, ∑ b ∈ s, (∑ z ∈ t, D z * (A a z * B b z)) ^ 2 =
    ∑ y ∈ t, ∑ z ∈ t, D y * D z * ((∑ a ∈ s, A a y * A a z) * ∑ a ∈ s, B a y * B a z) := by
  simp only [sq, sum_mul_sum]
  --> ⊢ ∑ x ∈ s, ∑ x_1 ∈ s, ∑ i ∈ t, ∑ j ∈ t, D i * (A x i * B x_1 i) * (D j * (A x j * B x_1 j)) = ∑ x ∈ t, ∑ x_1 ∈ t, D x * D x_1 * ∑ i ∈ s, ∑ j ∈ s, A i x * A i x_1 * (B j x * B j x_1)
  simp only [Finset.mul_sum, sum_comm (s := s) (t := t)]
  --> ⊢ ∑ x ∈ t, ∑ y ∈ t, ∑ x_1 ∈ s, ∑ x_2 ∈ s, D x * (A x_1 x * B x_2 x) * (D y * (A x_1 y * B x_2 y)) = ∑ x ∈ t, ∑ x_1 ∈ t, ∑ x_2 ∈ s, ∑ i ∈ s, D x * D x_1 * (A x_2 x * A x_2 x_1 * (B i x * B i x_1))
  iterate 4 refine sum_congr rfl fun _ _ => ?_
  --> x✝⁷ : Z;  x✝⁶ : x✝⁷ ∈ t;  x✝⁵ : Z;  x✝⁴ : x✝⁵ ∈ t;  x✝³ : X;  x✝² : x✝³ ∈ s;  x✝¹ : X;  x✝ : x✝¹ ∈ s
  --> ⊢ D x✝⁷ * (A x✝³ x✝⁷ * B x✝¹ x✝⁷) * (D x✝⁵ * (A x✝³ x✝⁵ * B x✝¹ x✝⁵)) = D x✝⁷ * D x✝⁵ * (A x✝³ x✝⁷ * A x✝³ x✝⁵ * (B x✝¹ x✝⁷ * B x✝¹ x✝⁵))
  ring

variable [DecidableEq Z] {L L' : Matrix X Z ℝ} {J : Z → ℝ}

lemma gram_apply (a b) : (L * diagonal J * L'ᵀ) a b = ∑ z, J z * (L a z * L' b z) :=
  sum_congr rfl fun _ _ => by simp [mul_assoc, mul_left_comm]

lemma quad_gram (v w) : quad (L * diagonal J * L'ᵀ) v w = ∑ z, J z * ((v ᵥ* L) z * (w ᵥ* L') z) := by
  rw [quad_eq, ← vecMul_vecMul, ← dotProduct_mulVec, mulVec_transpose, ← vecMul_vecMul]
  --> ⊢ v ᵥ* L ᵥ* diagonal J ⬝ᵥ w ᵥ* L' = ∑ z, J z * ((v ᵥ* L) z * (w ᵥ* L') z)
  exact sum_congr rfl fun _ _ => by rw [vecMul_diagonal, mul_assoc, mul_left_comm]

lemma fro_le (L L' : Matrix X Z ℝ) : fro (L * diagonal J * L'ᵀ) ^ 2 ≤ fro (L * diagonal (|J ·|) * Lᵀ) * fro (L' * diagonal (|J ·|) * L'ᵀ) := by
  simp only [fro, gram_apply, fro_eq _ _ L L', fro_eq _ _ L L, fro_eq _ _ L' L']
  --> ⊢ (∑ y, ∑ z, J y * J z * ((∑ a, L a y * L a z) * ∑ a, L' a y * L' a z)) ^ 2 ≤ (∑ y, ∑ z, |J y| * |J z| * ((∑ a, L a y * L a z) * ∑ a, L a y * L a z)) * ∑ y, ∑ z, |J y| * |J z| * ((∑ a, L' a y * L' a z) * ∑ a, L' a y * L' a z)
  simp only [← sq]
  --> ⊢ … ≤ (∑ x, ∑ x_1, |J x| * |J x_1| * (∑ a, L a x * L a x_1) ^ 2) * ∑ x, ∑ x_1, |J x| * |J x_1| * (∑ a, L' a x * L' a x_1) ^ 2
  exact cauchy (fun _ _ => by positivity) (fun _ _ => by positivity) fun y z => by rw [mul_pow, ← sq_abs, abs_mul]; /-> y z : Z  ⊢ (|J y| * |J z|) ^ 2 * … ^ 2 = |J y| * |J z| * (∑ a, L a y * L a z) ^ 2 * (|J y| * |J z| * (∑ a, L' a y * L' a z) ^ 2) -/ ring

variable [Zero X] [DecidableEq X] {i j k l : ℕ}

/-- Block 0 is the vacuum, block 1 the rest. -/
def cut (i : ℕ) (v : X → ℝ) (a : X) : ℝ := if a = 0 ↔ i = 0 then v a else 0

def cut2 (i j : ℕ) (y : Matrix X X ℝ) : Matrix X X ℝ :=
  of fun a => cut j fun b => cut i (y · b) a

lemma cut2_transpose (y : Matrix X X ℝ) : cut2 j i yᵀ = (cut2 i j y)ᵀ := by
  ext
  --> i✝ j✝ : X  ⊢ cut2 j i yᵀ i✝ j✝ = (cut2 i j y)ᵀ i✝ j✝
  simp only [cut2, cut, of_apply, transpose_apply, ← ite_and, and_comm]

def Norm (A : Matrix X X ℝ) (i : ℕ) (a : ℝ) : Prop := 0 ≤ a ∧ ∀ v, quad A (cut i v) (cut i v) ≤ a * nsq (cut i v)

lemma Norm.mul (h : Norm (L * diagonal (|J ·|) * Lᵀ) i a) (h' : Norm (L' * diagonal (|J ·|) * L'ᵀ) k b) (v) :
    nsq (cut k (cut i v ᵥ* (L * diagonal J * L'ᵀ))) ≤ a * b * nsq (cut i v) := by
  have ⟨a0, h⟩ := h
  --> a0 : 0 ≤ a
  --> h : ∀ (v : X → ℝ), quad ((L * diagonal fun x => |J x|) * Lᵀ) (cut i v) (cut i v) ≤ a * nsq (cut i v)
  have ⟨b0, h'⟩ := h'
  --> b0 : 0 ≤ b
  --> h' : ∀ (v : X → ℝ), quad ((L' * diagonal fun x => |J x|) * L'ᵀ) (cut k v) (cut k v) ≤ b * nsq (cut k v)
  simp only [quad_gram, ← sq] at h h'
  --> h : ∀ (v : X → ℝ), ∑ x, |J x| * (cut i v ᵥ* L) x ^ 2 ≤ a * nsq (cut i v)
  --> h' : ∀ (v : X → ℝ), ∑ x, |J x| * (cut k v ᵥ* L') x ^ 2 ≤ b * nsq (cut k v)
  generalize hw : cut i v ᵥ* (L * diagonal J * L'ᵀ) = w
  --> w : X → ℝ;  hw : cut i v ᵥ* (L * diagonal J * L'ᵀ) = w  ⊢ nsq (cut k w) ≤ a * b * nsq (cut i v)
  have e : nsq (cut k w) = w ⬝ᵥ cut k w := sum_congr rfl fun _ _ => by simp +contextual [cut, sq]
  nth_rw 2 [← hw] at e
  --> e : nsq (cut k w) = cut i v ᵥ* (L * diagonal J * L'ᵀ) ⬝ᵥ cut k w
  rw [← quad_eq, quad_gram] at e
  --> e : nsq (cut k w) = ∑ z, J z * ((cut i v ᵥ* L) z * (cut k w ᵥ* L') z)
  have : nsq (cut k w) ^ 2 ≤ a * nsq (cut i v) * (b * nsq (cut k w)) := by
    refine (mul_le_mul (h v) (h' w) (by positivity) (by positivity)).trans' (e ▸ ?_)
    --> ⊢ (∑ z, J z * ((cut i v ᵥ* L) z * (cut k w ᵥ* L') z)) ^ 2 ≤ (∑ x, |J x| * (cut i v ᵥ* L) x ^ 2) * ∑ x, |J x| * (cut k w ᵥ* L') x ^ 2
    exact sum_sq_le_sum_mul_sum_of_sq_le_mul _ (fun _ _ => by positivity) (fun _ _ => by positivity) fun _ _ => le_of_eq (by rw [mul_pow, ← sq_abs]; /-> x✝¹ : Z;  x✝ : x✝¹ ∈ univ  ⊢ |J x✝¹| ^ 2 * ((cut i v ᵥ* L) x✝¹ * (cut k w ᵥ* L') x✝¹) ^ 2 = |J x✝¹| * (cut i v ᵥ* L) x✝¹ ^ 2 * (|J x✝¹| * (cut k w ᵥ* L') x✝¹ ^ 2) -/ ring)
  obtain h0 | h0 := le_or_gt (nsq (cut k w)) 0
  --> h0 : nsq (cut k w) ≤ 0
  exacts [h0.trans (by positivity), le_of_mul_le_mul_left (by linarith) h0]

variable (V : Matrix S S ℝ) (G : S → S → Matrix X X ℝ)

def Row (i k : ℕ) (W R : S → ℝ) : Prop :=
  ∀ s v, ∑ r, V s r * W r * nsq (cut k (cut i v ᵥ* G s r)) ≤ R s * nsq (cut i v)

def form (y x : S → Matrix X X ℝ) : ℝ :=
  ∑ s, ∑ r, V s r * ((y s)ᵀ * G s r * (x r * G r s)).trace

def Block (σ : S → S) (u : S → ℝ) (i j k l : ℕ) (f g : S → ℝ) : Prop :=
  ∀ y x : S → Matrix X X ℝ, Inv σ y → Inv σ x → u ⬝ᵥ (x · 0 0) = 0 →
    2 * form V G (fun s => cut2 i j (y s)) (fun s => cut2 k l (x s)) ≤
      ∑ s, f s * fro (cut2 i j (y s)) + ∑ s, g s * fro (cut2 k l (x s))

structure Good : Prop where
  pos : ∀ s r, 0 ≤ V s r
  symm : V.IsSymm
  flip : ∀ s r, (G s r)ᵀ = G r s

variable {V G} {W W' R R' w : S → ℝ} (H : Good V G)

lemma Row.mono (h : Row V G i k W R) (e : ∀ s, R s ≤ R' s) : Row V G i k W R' := fun s v => by grw [h s v, e]

lemma row_zero : Row V G 0 0 W fun s => ∑ r, V s r * G s r 0 0 ^ 2 * W r := fun s v => by
  --> ⊢ ∑ r, V s r * W r * nsq (cut 0 (cut 0 v ᵥ* G s r)) ≤ (fun s => ∑ r, V s r * G s r 0 0 ^ 2 * W r) s * nsq (cut 0 v)
  rw [Finset.sum_mul]
  --> ⊢ ∑ r, V s r * W r * nsq (cut 0 (cut 0 v ᵥ* G s r)) ≤ ∑ i, V s i * G s i 0 0 ^ 2 * W i * nsq (cut 0 v)
  refine sum_le_sum fun r _ => le_of_eq ?_
  --> r : S;  x✝ : r ∈ univ
  --> ⊢ V s r * W r * nsq (cut 0 (cut 0 v ᵥ* G s r)) = V s r * G s r 0 0 ^ 2 * W r * nsq (cut 0 v)
  simp [nsq, cut, vecMul, dotProduct]
  --> ⊢ V s r * W r * (v 0 * G s r 0 0) ^ 2 = V s r * G s r 0 0 ^ 2 * W r * v 0 ^ 2
  ring

lemma fro_row (y : Matrix X X ℝ) : fro (cut2 0 j y) = nsq (cut j (y 0)) :=
  (Fintype.sum_eq_single 0 fun _ h => by simp [cut2, cut, h]).trans (by simp [cut2, cut, nsq])

include H

lemma Row.extend {β e : S → ℝ} {γ : S → ℕ → ℝ} (hk : k < 2) (c0 : 0 ≤ c) (e0 : ∀ r, 0 ≤ e r)
    (hγ : ∀ k < 2, ∀ s r v, nsq (cut k (cut i v ᵥ* G s r)) ≤ γ s i * γ r k * nsq (cut i v))
    (h : c = 0 ∨ ∀ s v, ∑ r, V s r * (w r * nsq (cut k (cut i v ᵥ* G s r)) - e r * nsq (cut 1 (cut i v ᵥ* G s r))) ≤ β s * nsq (cut i v)) :
    Row V G i k W fun s => γ s i * ∑ r, V s r * (γ r k * max 0 (W r - c * w r) + γ r 1 * (c * e r)) + c * β s := fun s v => by
  --> ⊢ ∑ r, V s r * W r * nsq (cut k (cut i v ᵥ* G s r)) ≤ (fun s => γ s i * ∑ r, V s r * (γ r k * max 0 (W r - c * w r) + γ r 1 * (c * e r)) + c * β s) s * nsq (cut i v)
  replace h : c * _ ≤ c * _ := h.symm.elim (fun h => mul_le_mul_of_nonneg_left (h s v) c0) fun z => by rw [z, zero_mul, zero_mul]
  --> h : c * … ≤ c * (β s * nsq (cut i v))
  grw [add_mul, mul_assoc c, ← h, Finset.mul_sum _ _ c, Finset.mul_sum _ _ (γ s i), Finset.sum_mul, ← sum_add_distrib]
  --> ⊢ … ≤ ∑ x, (γ s i * (V s x * (γ x k * max 0 (W x - c * w x) + γ x 1 * (c * e x))) * nsq (cut i v) + c * (V s x * (w x * nsq (cut k (cut i v ᵥ* G s x)) - e x * nsq (cut 1 (cut i v ᵥ* G s x)))))
  refine sum_le_sum fun r _ => ?_
  --> r : S;  x✝ : r ∈ univ
  --> ⊢ … ≤ γ s i * (V s r * (γ r k * max 0 (W r - c * w r) + γ r 1 * (c * e r))) * nsq (cut i v) + c * (V s r * (w r * nsq (cut k (cut i v ᵥ* G s r)) - e r * nsq (cut 1 (cut i v ᵥ* G s r))))
  have := add_le_add (mul_le_mul (le_max_right 0 (W r - c * w r)) (hγ k hk s r v) (by positivity) (le_max_left ..))
    (mul_le_mul_of_nonneg_left (hγ 1 one_lt_two s r v) (mul_nonneg c0 (e0 r)))
  --> this : (W r - c * w r) * nsq (cut k (cut i v ᵥ* G s r)) + c * e r * nsq (cut 1 (cut i v ᵥ* G s r)) ≤ max 0 (W r - c * w r) * (γ s i * γ r k * nsq (cut i v)) + c * e r * (γ s i * γ r 1 * nsq (cut i v))
  linarith only [mul_le_mul_of_nonneg_left this (H.pos s r)]

/-- The fixed-point equation bounds the block from the vacuum to the rest. -/
lemma row_res {C : S → Matrix X X ℝ} {γ : S → ℝ} (a0 : 0 ≤ a)
    (hγ : ∀ s, Norm (C s * (C s)ᵀ) i (γ s))
    (h : ∑ s, fro (∑ r, V s r • (G s r * C r * (G s r * C r)ᵀ) - a • (C s * (C s)ᵀ)) ≤ b) (s v) :
    ∑ r, V s r * (63 / 64 * nsq (cut 0 (C r · 0)) * nsq (cut 0 (cut i v ᵥ* G s r)) - 63 * nsq (cut 1 (C r · 0)) * nsq (cut 1 (cut i v ᵥ* G s r))) ≤
      (a * γ s + √b) * nsq (cut i v) := by
  grw [add_mul, mul_assoc, ← (hγ s).2, quad, ← nsq_vecMul]
  --> ⊢ … ≤ a * nsq (cut i v ᵥ* C s) + √b * nsq (cut i v)
  generalize cut i v = v
  --> ⊢ ∑ r, V s r * (… * nsq (cut 0 (v ᵥ* G s r)) - 63 * nsq (cut 1 fun x => C r x 0) * nsq (cut 1 (v ᵥ* G s r))) ≤ a * nsq (v ᵥ* C s) + √b * nsq v
  replace h := (single_le_sum (fun _ _ => by positivity) (mem_univ s)).trans h
  --> h : fro (∑ r, V s r • (G s r * C r * (G s r * C r)ᵀ) - a • (C s * (C s)ᵀ)) ≤ b
  replace h := Real.le_sqrt_of_sq_le ((cauchy (fun _ _ => sq_nonneg _) (fun _ _ => sq_nonneg _) fun a b => mul_pow (vecMulVec v v a b) _ 2).trans
    (mul_le_mul_of_nonneg_left h (by positivity)))
  --> h : ∑ a_1, ∑ b, vecMulVec v v a_1 b * … a_1 b ≤ √((∑ a, ∑ b, vecMulVec v v a b ^ 2) * b)
  have e : fro (vecMulVec v v) = nsq v * nsq v := by simp only [fro, nsq, sum_mul_sum, vecMulVec_apply, mul_pow]
  rw [← fro, e, Real.sqrt_mul (mul_self_nonneg _), Real.sqrt_mul_self (by positivity)] at h
  --> h : … ≤ nsq v * √b
  simp only [vecMulVec_apply, Matrix.sub_apply, Matrix.sum_apply, Matrix.smul_apply, smul_eq_mul, mul_sub,
    sum_sub_distrib, Finset.mul_sum, mul_left_comm (_ * _), sum_comm (α := S)] at h
  --> h : ∑ y, ∑ x, ∑ x_1, V s y * (v x * v x_1 * (G s y * C y * (G s y * C y)ᵀ) x x_1) - ∑ x, ∑ x_1, a * (v x * v x_1 * (C s * (C s)ᵀ) x x_1) ≤ nsq v * √b
  simp only [← Finset.mul_sum, ← nsq_vecMul] at h
  --> h : ∑ x, V s x * nsq (v ᵥ* (G s x * C x)) - a * nsq (v ᵥ* C s) ≤ nsq v * √b
  rw [sub_le_iff_le_add', mul_comm _ √b] at h
  --> h : ∑ x, V s x * nsq (v ᵥ* (G s x * C x)) ≤ a * nsq (v ᵥ* C s) + √b * nsq v
  refine (sum_le_sum fun r _ => ?_).trans h
  --> r : S;  x✝ : r ∈ univ  ⊢ … ≤ V s r * nsq (v ᵥ* (G s r * C r))
  rw [← vecMul_vecMul]
  --> ⊢ … ≤ V s r * nsq (v ᵥ* G s r ᵥ* C r)
  generalize v ᵥ* G s r = w
  --> w : X → ℝ
  --> ⊢ V s r * (… * nsq (cut 0 w) - 63 * nsq (cut 1 fun x => C r x 0) * nsq (cut 1 w)) ≤ V s r * nsq (w ᵥ* C r)
  refine mul_le_mul_of_nonneg_left (le_trans ?_ (single_le_sum (fun _ _ => sq_nonneg _) (mem_univ 0))) (H.pos s r)
  --> ⊢ … - … ≤ (w ᵥ* C r) 0 ^ 2
  have : (w ᵥ* C r) 0 = ∑ a, (cut 0 (w * (C r · 0)) a + cut 1 (C r · 0) a * cut 1 w a) := sum_congr rfl fun a _ => by by_cases h : a = 0 <;> simp [cut, h, mul_comm]
  grw [this, sum_add_distrib, mul_assoc 63, ← sum_mul_sq_le_sq_mul_sq _ (cut 1 _)]
  --> ⊢ … - 63 * (∑ i, cut 1 (fun x => C r x 0) i * cut 1 w i) ^ 2 ≤ (∑ x, cut 0 (w * fun x => C r x 0) x + ∑ x, cut 1 (fun x => C r x 0) x * cut 1 w x) ^ 2
  generalize ∑ a, cut 1 (C r · 0) a * cut 1 w a = z
  --> z : ℝ  ⊢ … - 63 * z ^ 2 ≤ (∑ x, cut 0 (w * fun x => C r x 0) x + z) ^ 2
  simp [nsq, cut]
  --> ⊢ 63 / 64 * C r 0 0 ^ 2 * w 0 ^ 2 ≤ (w 0 * C r 0 0 + z) ^ 2 + 63 * z ^ 2
  linarith only [sq_nonneg (w 0 * C r 0 0 + 64 * z)]

lemma Row.blk (h : Row V G i k W R) (h' : Row V G l j W' R') (p : ∀ s, 0 < W s) (p' : ∀ s, 0 < W' s) :
    Block V G σ u i j k l (fun s => R s / W' s) fun s => R' s / W s := fun y x _ _ _ => by
  --> ⊢ (2 * form V G (fun s => cut2 i j (y s)) fun s => cut2 k l (x s)) ≤ ∑ s, (fun s => R s / W' s) s * fro (cut2 i j (y s)) + ∑ s, (fun s => R' s / W s) s * fro (cut2 k l (x s))
  have e {i k W R} {W' : S → ℝ} (h : Row V G i k W R) (p : ∀ s, 0 < W' s) (j) (y : S → Matrix X X ℝ) (s) :
      ∑ r, V s r * ∑ a, W r / W' s * nsq (cut k ((cut2 j i (y s) * G s r) a)) ≤ R s / W' s * fro (cut2 j i (y s)) := by
    simp only [Finset.mul_sum _ _ (V _ _), div_mul_eq_mul_div, ← mul_div_assoc, ← sum_div, ← mul_assoc]
    --> ⊢ (∑ i_1, ∑ x, V s i_1 * W i_1 * nsq (cut k ((cut2 j i (y s) * G s i_1) x))) / W' s ≤ R s * fro (cut2 j i (y s)) / W' s
    rw [sum_comm, fro, Finset.mul_sum]
    --> ⊢ (∑ y_1, ∑ x, V s x * W x * nsq (cut k ((cut2 j i (y s) * G s x) y_1))) / W' s ≤ (∑ i_1, R s * ∑ b, cut2 j i (y s) i_1 b ^ 2) / W' s
    exact div_le_div_of_nonneg_right (sum_le_sum fun a _ => h s _) (p s).le
  refine two_sums (fun s => (e h p' j (fun s => (y s)ᵀ) s).trans_eq (congrArg _ ?_)) (e h' p k x) fun s r => ?_
  --> s : S  ⊢ fro (cut2 j i (y s)ᵀ) = fro (cut2 i j (y s))
  · rw [cut2_transpose]
    --> ⊢ fro (cut2 i j (y s))ᵀ = fro (cut2 i j (y s))
    exact sum_comm
  --> s r : S
  --> ⊢ 2 * (V s r * (((fun s => cut2 i j (y s)) s)ᵀ * G s r * ((fun s => cut2 k l (x s)) r * G r s)).trace) ≤ V s r * ∑ a, W r / W' s * nsq (cut k ((cut2 j i (y s)ᵀ * G s r) a)) + V r s * ∑ a, W' s / W r * nsq (cut j ((cut2 k l (x r) * G r s) a))
  rw [H.symm.apply s, ← mul_add, mul_left_comm, ← cut2_transpose]
  --> ⊢ V s r * (2 * (cut2 j i (y s)ᵀ * G s r * …).trace) ≤ V s r * (… + …)
  refine mul_le_mul_of_nonneg_left (two_sums (fun _ => (Finset.mul_sum ..).ge) (fun _ => (Finset.mul_sum ..).ge)
    fun a b => le_trans (le_of_eq (congrArg _ ?_)) (young (p r) (p' s) ..)) (H.pos s r)
  --> a b : X
  --> ⊢ (fun j_1 => (cut2 j i (y s)ᵀ * G s r) a j_1) b * (fun j => … j a) b = cut k ((cut2 j i (y s)ᵀ * G s r) a) b * cut j ((cut2 k l (x r) * G r s) b) a
  unfold cut
  --> ⊢ … = (if b = 0 ↔ k = 0 then (cut2 j i (y s)ᵀ * G s r) a b else 0) * if a = 0 ↔ j = 0 then (cut2 k l (x r) * G r s) b a else 0
  split_ifs with h1 h2
  --> h1 : b = 0 ↔ k = 0;  h2 : a = 0 ↔ j = 0
  --> ⊢ … = (cut2 j i (y s)ᵀ * G s r) a b * (cut2 k l (x r) * G r s) b a
  · rfl
  --> h1 : b = 0 ↔ k = 0;  h2 : ¬(a = 0 ↔ j = 0)  ⊢ … = (cut2 j i (y s)ᵀ * G s r) a b * 0
  all_goals simp [mul_apply, cut2, cut, *]

lemma Block.flip (h : Block V G σ u j i l k R R') : Block V G σ u i j k l R R' := fun y x iy ix hx => by
  --> ⊢ (2 * form V G (fun s => cut2 i j (y s)) fun s => cut2 k l (x s)) ≤ ∑ s, R s * fro (cut2 i j (y s)) + ∑ s, R' s * fro (cut2 k l (x s))
  replace h := h (fun s => (y s)ᵀ) (fun s => (x s)ᵀ) (fun s => congrArg _ (iy s)) (fun s => congrArg _ (ix s)) hx
  --> h : (2 * form V G (fun s => cut2 j i (y s)ᵀ) fun s => cut2 l k (x s)ᵀ) ≤ ∑ s, R s * fro (cut2 j i (y s)ᵀ) + ∑ s, R' s * fro (cut2 l k (x s)ᵀ)
  have e (y : Matrix X X ℝ) : fro yᵀ = fro y := sum_comm
  simp only [cut2_transpose, e] at h
  --> h : (2 * form V G (fun s => (cut2 i j (y s))ᵀ) fun s => (cut2 k l (x s))ᵀ) ≤ ∑ x, R x * fro (cut2 i j (y x)) + ∑ x_1, R' x_1 * fro (cut2 k l (x x_1))
  refine le_trans (le_of_eq (congrArg _ (sum_congr rfl fun s _ => sum_congr rfl fun r _ => congrArg _ ?_))) h
  --> s : S;  x✝¹ : s ∈ univ;  r : S;  x✝ : r ∈ univ
  --> ⊢ (((fun s => cut2 i j (y s)) s)ᵀ * G s r * ((fun s => cut2 k l (x s)) r * G r s)).trace = (((fun s => (cut2 i j (y s))ᵀ) s)ᵀ * G s r * ((fun s => (cut2 k l (x s))ᵀ) r * G r s)).trace
  rw [← trace_transpose, mul_assoc, transpose_mul, trace_mul_comm]
  --> ⊢ (((fun s => cut2 i j (y s)) s)ᵀᵀ * (G s r * …)ᵀ).trace = …
  simp only [transpose_mul, H.flip, mul_assoc]

lemma form_row (y x : S → Matrix X X ℝ) : form V G (fun s => cut2 0 j (y s)) (fun s => cut2 0 l (x s)) =
    ∑ s, ∑ r, V s r * (G s r 0 0 * quad (G s r) (cut j (y s 0)) (cut l (x r 0))) := by
  have e (j) (y : Matrix X X ℝ) (a b) : cut2 0 j y a b = if a = 0 then cut j (y 0) b else 0 := by split <;> simp [cut2, cut, *]
  refine sum_congr rfl fun s _ => sum_congr rfl fun r _ => congrArg _ ?_
  --> s : S;  x✝¹ : s ∈ univ;  r : S;  x✝ : r ∈ univ
  --> ⊢ (((fun s => cut2 0 j (y s)) s)ᵀ * G s r * ((fun s => cut2 0 l (x s)) r * G r s)).trace = G s r 0 0 * …
  simp [trace, mul_apply, e, ← H.flip s r, quad, Finset.mul_sum, mul_assoc, mul_left_comm]

lemma blk_zero (h : ∀ y x, Inv σ y → Inv σ x → u ⬝ᵥ x = 0 → Le (fun s r => V s r * G s r 0 0 ^ 2) m a y x) :
    Block V G σ u 0 0 0 0 (a * m ·) (a * m ·) := fun y x iy ix hx => by
  --> ⊢ (2 * form V G (fun s => cut2 0 0 (y s)) fun s => cut2 0 0 (x s)) ≤ ∑ s, (fun x => a * m x) s * fro (cut2 0 0 (y s)) + ∑ s, (fun x => a * m x) s * fro (cut2 0 0 (x s))
  replace h := h (y · 0 0) _ (fun s => congrArg (· 0 0) (iy s)) (fun s => congrArg (· 0 0) (ix s)) hx
  --> h : Le (fun s r => V s r * G s r 0 0 ^ 2) m a (fun x => y x 0 0) fun x_1 => x x_1 0 0
  simp only [form_row H, fro_row]
  --> ⊢ 2 * ∑ s, ∑ r, V s r * (G s r 0 0 * quad (G s r) (cut 0 (y s 0)) (cut 0 (x r 0))) ≤ ∑ x, a * m x * nsq (cut 0 (y x 0)) + ∑ x_1, a * m x_1 * nsq (cut 0 (x x_1 0))
  refine le_trans (le_of_eq (congrArg _ (sum_congr rfl fun s _ => sum_congr rfl fun r _ => ?_))) (h.trans_eq ?_)
  --> s : S;  x✝¹ : s ∈ univ;  r : S;  x✝ : r ∈ univ
  --> ⊢ … = (fun s r => V s r * G s r 0 0 ^ 2) s r * ((fun x => y x 0 0) s * (fun x_1 => x x_1 0 0) r)
  · simp [quad, cut]
    --> ⊢ V s r * (G s r 0 0 * (y s 0 0 * x r 0 0 * G s r 0 0)) = V s r * G s r 0 0 ^ 2 * (y s 0 0 * x r 0 0)
    ring
  --> ⊢ a * (∑ s, m s * (fun x => y x 0 0) s ^ 2 + ∑ s, m s * (fun x_1 => x x_1 0 0) s ^ 2) = …
  · simp [nsq, cut, mul_add, Finset.mul_sum, mul_assoc]

/-- One column of `L` at a time. -/
lemma blk_std {L : S → Matrix X Z ℝ} {w : Z → ℝ} (hG : ∀ s r, G s r = L s * diagonal J * (L r)ᵀ)
    (h : ∀ z (x : S → X → ℝ), Inv σ x → ∀ y, Le (fun s r => V s r * G s r 0 0 ^ 1) m (a * w z) y fun s => (x s ᵥ* L s) z)
    (N : ∀ s, Norm (L s * diagonal (fun z => |J z| * w z) * (L s)ᵀ) 1 (R s)) (p : ∀ s, 0 ≤ a * m s) :
    Block V G σ u 0 1 0 1 (fun s => a * m s * R s) fun s => a * m s * R s := fun y x _ ix _ => by
  --> ⊢ (2 * form V G (fun s => cut2 0 1 (y s)) fun s => cut2 0 1 (x s)) ≤ ∑ s, (fun s => a * m s * R s) s * fro (cut2 0 1 (y s)) + ∑ s, (fun s => a * m s * R s) s * fro (cut2 0 1 (x s))
  have e (v : S → X → ℝ) := sum_le_sum (s := univ) fun s _ => mul_le_mul_of_nonneg_left ((N s).2 (v s)) (p s)
  --> e : ∀ (v : S → X → ℝ), ∑ i, a * m i * quad ((L i * diagonal fun z => |J z| * w z) * (L i)ᵀ) (cut 1 (v i)) (cut 1 (v i)) ≤ ∑ i, a * m i * (R i * nsq (cut 1 (v i)))
  simp only [form_row H, fro_row, mul_assoc (a * _)]
  --> ⊢ 2 * ∑ s, ∑ r, V s r * (G s r 0 0 * quad (G s r) (cut 1 (y s 0)) (cut 1 (x r 0))) ≤ ∑ x, a * m x * (R x * nsq (cut 1 (y x 0))) + ∑ x_1, a * m x_1 * (R x_1 * nsq (cut 1 (x x_1 0)))
  refine le_trans ?_ (add_le_add (e _) (e _))
  --> ⊢ … ≤ ∑ i, a * m i * quad ((L i * diagonal fun z => |J z| * w z) * (L i)ᵀ) (cut 1 (y i 0)) (cut 1 (y i 0)) + ∑ i, a * m i * quad ((L i * diagonal fun z => |J z| * w z) * (L i)ᵀ) (cut 1 (x i 0)) (cut 1 (x i 0))
  simp only [congrArg quad (hG ..), quad_gram]
  --> ⊢ 2 * ∑ x_1, ∑ x_2, V x_1 x_2 * (G x_1 x_2 0 0 * ∑ z, J z * ((cut 1 (y x_1 0) ᵥ* L x_1) z * (cut 1 (x x_2 0) ᵥ* L x_2) z)) ≤ ∑ x, a * m x * ∑ z, |J z| * w z * ((cut 1 (y x 0) ᵥ* L x) z * (cut 1 (y x 0) ᵥ* L x) z) + ∑ x_1, a * m x_1 * ∑ z, |J z| * w z * ((cut 1 (x x_1 0) ᵥ* L x_1) z * (cut 1 (x x_1 0) ᵥ* L x_1) z)
  convert sum_le_sum (s := univ) fun z _ => Le.smul (h z (fun s => cut 1 (x s 0)) fun s => congrArg (cut 1 <| · 0) (ix s)) (J z)
    fun s => (cut 1 (y s 0) ᵥ* L s) z using 1 <;> simp only [← sum_add_distrib, Finset.mul_sum, sum_comm (γ := S) (α := Z)]
  --> ⊢ ∑ x_1, ∑ x_2, ∑ i, 2 * (V x_2 i * (G x_2 i 0 0 * (J x_1 * ((cut 1 (y x_2 0) ᵥ* L x_2) x_1 * (cut 1 (x i 0) ᵥ* L i) x_1)))) = ∑ x_1, ∑ x_2, ∑ i, J x_1 * (2 * (V x_2 i * G x_2 i 0 0 ^ 1 * ((cut 1 (y x_2 0) ᵥ* L x_2) x_1 * (cut 1 (x i 0) ᵥ* L i) x_1)))
  all_goals
    repeat refine sum_congr rfl fun _ _ => ?_
    ring

theorem second_E0 {c : ℕ → ℕ → ℕ → S → ℝ}
    (h : ∀ p < 4, ∀ q < 4, Block V G σ u (p / 2) (p % 2) (q / 2) (q % 2) (c 0 p q) (c 1 p q))
    (hc : ∀ s, ∀ p < 4, ∑ q ∈ range 4, c 0 p q s ≤ b ∧ ∑ q ∈ range 4, c 1 q p s ≤ b) :
    Model.Second (Strip.E0 V G) (Prod.map σ id) b := by
  refine ⟨fun m => if m.2 = (0, 0) then u m.1 else 0, fun x y ix iy hx => ?_⟩
  --> x y : S × X × X → ℝ;  ix : ∀ (i : S × X × X), x (Prod.map σ id i) = x i
  --> iy : ∀ (i : S × X × X), y (Prod.map σ id i) = y i
  --> hx : (fun m => if m.2 = (0, 0) then u m.1 else 0) ⬝ᵥ x = 0
  --> ⊢ 2 * y ⬝ᵥ Strip.E0 V G *ᵥ x ≤ b * y ⬝ᵥ y + b * x ⬝ᵥ x
  let P (x : S × X × X → ℝ) (p s) := cut2 (p / 2) (p % 2) (of fun a b => x (s, a, b))
  have e1 (x s a b) (f : ℝ → ℝ) (f0 : f 0 = 0) : ∑ p ∈ range 4, f (P x p s a b) = f (x (s, a, b)) := by
    rw [sum_eq_single_of_mem ((if a = 0 then 0 else 2) + if b = 0 then 0 else 1) (by split_ifs <;> decide)] <;>
      simp only [P, cut2, cut, of_apply] <;> grind
  have e2 (x) (c : ℕ → ℕ → S → ℝ) (h : ∀ s, ∀ p < 4, ∑ q ∈ range 4, c p q s ≤ b) :
      ∑ p ∈ range 4, ∑ q ∈ range 4, ∑ s, c p q s * fro (P x p s) ≤ b * (x ⬝ᵥ x) := by
    simp only [dotProduct, Fintype.sum_prod_type, ← sq, ← e1 x _ _ _ (· ^ 2) (by simp), sum_comm (s := univ) (t := range 4)]
    --> ⊢ … ≤ b * ∑ x_1 ∈ range 4, ∑ x_2, ∑ x_3, ∑ x_4, P x x_1 x_2 x_3 x_4 ^ 2
    rw [Finset.mul_sum]
    --> ⊢ … ≤ ∑ i ∈ range 4, b * ∑ x_1, ∑ x_2, ∑ x_3, P x i x_1 x_2 x_3 ^ 2
    refine sum_le_sum fun p hp => ?_
    --> p : ℕ;  hp : p ∈ range 4
    --> ⊢ ∑ q ∈ range 4, ∑ s, c p q s * fro (P x p s) ≤ b * ∑ x_1, ∑ x_2, ∑ x_3, P x p x_1 x_2 x_3 ^ 2
    rw [sum_comm, Finset.mul_sum]
    --> ⊢ ∑ y, ∑ x_1 ∈ range 4, c p x_1 y * fro (P x p y) ≤ ∑ i, b * ∑ x_1, ∑ x_2, P x p i x_1 x_2 ^ 2
    exact sum_le_sum fun s _ => by grw [← Finset.sum_mul, h s p (mem_range.1 hp)]
  have e3 (x s) : ∑ p ∈ range 4, P x p s = of fun a b => x (s, a, b) :=
    Matrix.ext fun a b => (Matrix.sum_apply ..).trans (e1 x s a b id rfl)
  have e4 : y ⬝ᵥ Strip.E0 V G *ᵥ x = ∑ p ∈ range 4, ∑ q ∈ range 4, form V G (P y p) (P x q) := by
    simp only [form, sum_comm (t := univ) (s := range 4), ← Finset.mul_sum, ← Finset.sum_mul, ← trace_sum,
      ← transpose_sum, e3]
    --> ⊢ y ⬝ᵥ Strip.E0 V G *ᵥ x = ∑ x_1, ∑ x_2, V x_1 x_2 * ((of fun a b => y (x_1, a, b))ᵀ * G x_1 x_2 * ((of fun a b => x (x_2, a, b)) * G x_2 x_1)).trace
    simp only [dotProduct, mulVec, Fintype.sum_prod_type, Finset.mul_sum, sum_comm (γ := X) (α := S)]
    --> ⊢ ∑ x_1, ∑ y_1, ∑ x_2, ∑ x_3, ∑ x_4, ∑ i, y (x_1, x_2, x_3) * (Strip.E0 V G (x_1, x_2, x_3) (y_1, x_4, i) * x (y_1, x_4, i)) = …
    refine sum_congr rfl fun s _ => sum_congr rfl fun r _ => ?_
    --> s : S;  x✝¹ : s ∈ univ;  r : S;  x✝ : r ∈ univ
    --> ⊢ ∑ x_1, ∑ x_2, ∑ x_3, ∑ i, y (s, x_1, x_2) * (Strip.E0 V G (s, x_1, x_2) (r, x_3, i) * x (r, x_3, i)) = V s r * ((of fun a b => y (s, a, b))ᵀ * G s r * ((of fun a b => x (r, a, b)) * G r s)).trace
    rw [← H.flip s r, mul_assoc, sum_comm]
    --> ⊢ ∑ y_1, ∑ x_1, ∑ x_2, ∑ i, y (s, x_1, y_1) * (Strip.E0 V G (s, x_1, y_1) (r, x_2, i) * x (r, x_2, i)) = V s r * ((of fun a b => y (s, a, b))ᵀ * (G s r * ((of fun a b => x (r, a, b)) * (G s r)ᵀ))).trace
    simp only [trace, diag_apply, mul_apply, Finset.mul_sum, Strip.E0, of_apply, transpose_apply]
    --> ⊢ ∑ y_1, ∑ x_1, ∑ x_2, ∑ i, y (s, x_1, y_1) * (V s r * (G s r x_1 x_2 * G s r y_1 i) * x (r, x_2, i)) = ∑ x_1, ∑ x_2, ∑ x_3, ∑ i, V s r * (y (s, x_2, x_1) * (G s r x_2 x_3 * (x (r, x_3, i) * G s r x_1 i)))
    iterate 4 refine sum_congr rfl fun _ _ => ?_
    --> x✝⁷ : X;  x✝⁶ : x✝⁷ ∈ univ;  x✝⁵ : X;  x✝⁴ : x✝⁵ ∈ univ;  x✝³ : X;  x✝² : x✝³ ∈ univ;  x✝¹ : X
    --> x✝ : x✝¹ ∈ univ
    --> ⊢ y (s, x✝⁵, x✝⁷) * (V s r * (G s r x✝⁵ x✝³ * G s r x✝⁷ x✝¹) * x (r, x✝³, x✝¹)) = V s r * (y (s, x✝⁵, x✝⁷) * (G s r x✝⁵ x✝³ * (x (r, x✝³, x✝¹) * G s r x✝⁷ x✝¹)))
    ring
  refine le_trans ?_ (add_le_add (e2 y _ fun s p h => (hc s p h).1)
    (sum_comm.trans_le (e2 x _ fun s p h => (hc s p h).2)))
  --> ⊢ 2 * y ⬝ᵥ Strip.E0 V G *ᵥ x ≤ ∑ p ∈ range 4, ∑ q ∈ range 4, ∑ s, c 0 p q s * fro (P y p s) + ∑ x_1 ∈ range 4, ∑ y ∈ range 4, ∑ s, c 1 x_1 y s * fro (P x y s)
  simp only [e4, Finset.mul_sum _ _ (2 : ℝ), ← sum_add_distrib (s := range 4)]
  --> ⊢ ∑ x_1 ∈ range 4, ∑ i ∈ range 4, 2 * form V G (P y x_1) (P x i) ≤ ∑ x_1 ∈ range 4, ∑ x_2 ∈ range 4, (∑ s, c 0 x_1 x_2 s * fro (P y x_1 s) + ∑ s, c 1 x_1 x_2 s * fro (P x x_2 s))
  refine sum_le_sum fun p hp => sum_le_sum fun q hq => h p (mem_range.1 hp) q (mem_range.1 hq) _ _
    (fun s => Matrix.ext fun a b => iy (s, a, b)) (fun s => Matrix.ext fun a b => ix (s, a, b)) ?_
  --> p : ℕ;  hp : p ∈ range 4;  q : ℕ;  hq : q ∈ range 4
  --> ⊢ (u ⬝ᵥ fun x_1 => of (fun a b => x (x_1, a, b)) 0 0) = 0
  rw [dotProduct, Fintype.sum_prod_type] at hx
  --> hx : ∑ x_1, ∑ y, (if (x_1, y).2 = (0, 0) then u (x_1, y).1 else 0) * x (x_1, y) = 0
  simpa [dotProduct] using hx

omit H in
lemma fro_E0 : fro (Strip.E0 V G) = ∑ s, ∑ r, fro (G s r) ^ 2 * V s r ^ 2 := by
  simp only [fro, Fintype.sum_prod_type, sum_comm (γ := X) (α := S), Strip.E0, of_apply, mul_pow,
    ← Finset.mul_sum, ← Finset.sum_mul, ← sq]
  --> ⊢ ∑ x, ∑ x_1, V x x_1 ^ 2 * (∑ i, ∑ x_2, G x x_1 i x_2 ^ 2) ^ 2 = ∑ x, ∑ x_1, (∑ a, ∑ b, G x x_1 a b ^ 2) ^ 2 * V x x_1 ^ 2
  simp only [mul_comm]

end

end E0
end

section -- Tools.Fuzz
@[simp] theorem blur_eq (h : ℝ) : Numerics.blur h = 1 := by unfold Numerics.blur; /-> ⊢ h + 1 + 1 / 3 - (h + 1 / 3) = 1 -/ ring

@[simp] theorem fuzz_eq : Numerics.fuzz = 1 := blur_eq _
end

section -- E0.Fixed
/-! Fixed-point arithmetic, flat lists and layouts.  Owner: helper5. -/

set_option maxHeartbeats 100000

namespace E0

open Numerics Finset

variable {a b v w n d t ty j : ℕ} {x y p q : ℝ}

lemma ulp_eq : x_ulp = 1 / 2147483648 := by rw [x_ulp, fuzz_eq]

lemma ulp_pos : 0 < x_ulp := ulp_eq ▸ by positivity

lemma sub_split (v w : ℕ) : (v - w : ℝ) = (v - w : ℕ) - (w - v : ℕ) := by obtain h | h := le_total v w <;> simp [h]

lemma val_eq (v) : x_val v = (v - (2147483648 : ℕ)) * x_ulp := by rw [x_val, ulp_eq]; /-> ⊢ ↑v * (1 / 2147483648) - 1 = (↑v - ↑2147483648) * (1 / 2147483648) -/ ring

lemma val_abs (v) : |x_val v| ≤ x_abs v * x_ulp := by
  have := ulp_pos
  --> this : 0 < x_ulp
  grw [val_eq, sub_split, abs_mul, abs_of_pos this, abs_sub, Nat.abs_cast, Nat.abs_cast, x_abs, Nat.cast_add]

lemma val_le (h : v ≤ 4294967296) : |x_val v| ≤ 1 := by
  grw [val_abs, ulp_eq, show x_abs v ≤ 2147483648 by rw [x_abs]; /-> ⊢ v - 2147483648 + (2147483648 - v) ≤ 2147483648 -/ omega]
  --> ⊢ ↑2147483648 * (1 / 2147483648) ≤ 1
  norm_num

lemma val_div (e : x = a / d * x_ulp - 1) : |x - x_val (a / d)| ≤ (1 : ℕ) * x_ulp := by
  grw [e, x_val, sub_sub_sub_cancel_right, ← sub_mul, abs_mul, ← Nat.floor_div_eq_div (K := ℝ), Nat.abs_sub_floor_le (by positivity), abs_of_pos ulp_pos, Nat.cast_one]

lemma mul_near {a b : ℝ} (hp : |p| ≤ 1) (hq : |q| ≤ 1) (hx : |x - p| ≤ a) (hy : |y - q| ≤ b) : |x * y - p * q| ≤ a + b + a * b := by
  have := (abs_nonneg _).trans hx
  --> this : 0 ≤ a
  grw [show x * y - p * q = (x - p) * q + (y - q) * p + (x - p) * (y - q) by ring, abs_add_three, abs_mul, abs_mul, abs_mul, hp, hq, hx, hy, mul_one, mul_one]

/-- Unless it overflowed, `v` is within `a` units of `x`. -/
structure Near (a : ℕ) (x : ℝ) (v : ℕ) : Prop where
  le : v < 9223372036854775808 → |x - x_val v| ≤ a * x_ulp

namespace Near

lemma mono (h : Near a x v) (e : y = x) (l : a ≤ b) : Near b y v := ⟨fun g => by have := ulp_pos; /-> this : 0 < x_ulp  ⊢ |y - x_val v| ≤ ↑b * x_ulp -/ grw [e, h.1 g, l]⟩

lemma exact (e : x = x_val v) : Near a x v := .mono (a := 0) ⟨fun _ => by simp⟩ e a.zero_le

lemma guard {P} [Decidable P] (h : P → Near a x v) : Near a x (if P then v else 9223372036854775808) := by
  split
  --> h✝ : P  ⊢ Near a x v
  exacts [h ‹_›, ⟨fun h => h.false.elim⟩]

lemma div (e : x = (a - b) * x_ulp * n / d) : Near 1 x (x_div a b n d) := guard fun h => .mk fun _ => val_div <| by
  --> ⊢ x = ↑((a - b) * n + 2147483648 * d - (b - a) * n) / ↑d * x_ulp - 1
  have ⟨d0, h⟩ := Nat.div_pos_iff.1 h.1
  --> d0 : 0 < d;  h : d ≤ (a - b) * n + 2147483648 * d - (b - a) * n
  rw [e, sub_split, Nat.cast_sub (Nat.lt_of_sub_pos (d0.trans_le h)).le, ulp_eq]
  --> ⊢ (↑(a - b) - ↑(b - a)) * (1 / 2147483648) * ↑n / ↑d = (↑((a - b) * n + 2147483648 * d) - ↑((b - a) * n)) / ↑d * (1 / 2147483648) - 1
  push_cast
  --> ⊢ … = (↑(a - b) * ↑n + 2147483648 * ↑d - ↑(b - a) * ↑n) / ↑d * (1 / 2147483648) - 1
  field

lemma fix (e : x = x_val v * (w - (2147483648 : ℕ)) * n / d) : Near 1 x (x_fix v w n d) := div <| by
  --> ⊢ x = (↑((v - 2147483648) * (w - 2147483648) + (2147483648 - v) * (2147483648 - w)) - ↑((v - 2147483648) * (2147483648 - w) + (2147483648 - v) * (w - 2147483648))) * x_ulp * ↑n / ↑d
  rw [e, val_eq, sub_split v, sub_split w]
  --> ⊢ (↑(v - 2147483648) - ↑(2147483648 - v)) * x_ulp * (↑(w - 2147483648) - ↑(2147483648 - w)) * ↑n / ↑d = …
  push_cast
  --> ⊢ … = (↑(v - 2147483648) * ↑(w - 2147483648) + ↑(2147483648 - v) * ↑(2147483648 - w) - (↑(v - 2147483648) * ↑(2147483648 - w) + ↑(2147483648 - v) * ↑(w - 2147483648))) * x_ulp * ↑n / ↑d
  ring

lemma mul (h : Near a x v) (h' : Near b y w) (l : a * b ≤ 2147483648 := by simp) : Near (a + b + 2) (x * y) (x_mul v w) := guard fun c => .mk fun _ => by
  --> ⊢ |x * y - x_val (v * w / 2147483648 + 4294967296 - (v + w))| ≤ ↑(a + b + 2) * x_ulp
  have : (4294967296 - v) * (4294967296 - w) + 4294967296 * (v + w) = v * w + 2 ^ 64 := by zify [c.1, c.2]; /-> ⊢ (4294967296 - ↑v) * (4294967296 - ↑w) + 4294967296 * (↑v + ↑w) = ↑v * ↑w + 2 ^ 64 -/ ring
  rw [show v * w / 2147483648 + 4294967296 - (v + w) = (v * w + (4294967296 - v) * (4294967296 - w)) / 4294967296 by omega]
  --> ⊢ |x * y - x_val ((v * w + (4294967296 - v) * (4294967296 - w)) / 4294967296)| ≤ ↑(a + b + 2) * x_ulp
  grw [abs_sub_le _ (x_val v * x_val w), mul_near (val_le c.1) (val_le c.2) (h.1 (c.1.trans_lt (by decide))) (h'.1 (c.2.trans_lt (by decide))), val_div]
  --> ⊢ ↑a * x_ulp + ↑b * x_ulp + ↑a * x_ulp * (↑b * x_ulp) + ↑1 * x_ulp ≤ ↑(a + b + 2) * x_ulp
  all_goals push_cast [c.1, c.2, x_val, ulp_eq]
  --> ⊢ ↑a * (1 / 2147483648) + ↑b * (1 / 2147483648) + ↑a * (1 / 2147483648) * (↑b * (1 / 2147483648)) + 1 * (1 / 2147483648) ≤ (↑a + ↑b + 2) * (1 / 2147483648)
  · linarith only [show (a * b : ℝ) ≤ 2147483648 from mod_cast l]
  --> ⊢ (↑v * (1 / 2147483648) - 1) * (↑w * (1 / 2147483648) - 1) = (↑v * ↑w + (4294967296 - ↑v) * (4294967296 - ↑w)) / 4294967296 * (1 / 2147483648) - 1
  ring

lemma sum {a v : ℕ → ℕ} {x : ℕ → ℝ} (h : ∀ i < n, Near (a i) (x i) (v i)) : Near (∑ i ∈ range n, a i) (∑ i ∈ range n, x i) (x_sum (∑ i ∈ range n, v i) n) :=
  guard fun l => guard fun p => .mk fun _ => by
    --> ⊢ |∑ i ∈ range n, x i - x_val (∑ i ∈ range n, v i + 2147483648 - n * 2147483648)| ≤ ↑(∑ i ∈ range n, a i) * x_ulp
    rw [Nat.cast_sum, sum_mul]
    --> ⊢ … ≤ ∑ i ∈ range n, ↑(a i) * x_ulp
    refine Eq.trans_le (congrArg _ ?_) ((abs_sum_le_sum_abs ..).trans (sum_le_sum fun i m =>
      (h i (mem_range.1 m)).1 (l.trans_le' (single_le_sum (fun _ _ => Nat.zero_le _) m))))
    --> ⊢ … = ∑ i ∈ range n, (x i - x_val (v i))
    simp [x_val, (Nat.lt_of_sub_pos p.1).le, ulp_eq, ← sum_mul]
    --> ⊢ (∑ x ∈ range n, ↑(v x) + 2147483648 - ↑n * 2147483648) * 2147483648⁻¹ - 1 = (∑ i ∈ range n, ↑(v i)) * 2147483648⁻¹ - ↑n
    ring

lemma const {v : ℕ → ℕ} {x : ℕ → ℝ} (h : ∀ i < n, Near a (x i) (v i)) : Near (n * a) (∑ i ∈ range n, x i) (x_sum (∑ i ∈ range n, v i) n) :=
  (sum h).mono rfl (by simp)

lemma add (h : Near a x v) (h' : Near b y w) : Near (a + b) (x + y) (x_sum (v + w) 2) := by
  simpa [sum_range_succ] using @sum 2 (if · = 0 then a else b) (if · = 0 then v else w) (if · = 0 then x else y) fun i _ => by split <;> assumption

lemma abs (h : Near a x v) (l : x_abs v ≤ 2147483648) : |x| ≤ (x_abs v + a : ℕ) * x_ulp := by
  grw [Nat.cast_add, add_mul, ← val_abs, ← h.1 (by rw [x_abs] at l; omega), ← abs_add_le, add_sub_cancel]

end Near

lemma fast_eq : x_fast (v % 4294967296) (w % 4294967296) = x_mul (v % 4294967296) (w % 4294967296) + 4294967296 := by
  have c : v % 4294967296 ≤ 4294967296 ∧ w % 4294967296 ≤ 4294967296 := by omega
  generalize v % _ = v, w % _ = w at c ⊢
  --> c : v ≤ 4294967296 ∧ w ≤ 4294967296  ⊢ x_fast v w = x_mul v w + 4294967296
  have : (4294967296 - v) * (4294967296 - w) + 4294967296 * (v + w) = v * w + 2 ^ 64 := by zify [c.1, c.2]; ring
  rw [x_mul, if_pos c, x_fast]
  --> ⊢ v * w / 2147483648 + (8589934592 - (v + w)) = v * w / 2147483648 + 4294967296 - (v + w) + 4294967296
  omega

lemma blocked (m d) (h : min (m * d) n = a) (f : ℕ → ℕ) : ∑ j ∈ range a, f j = ∑ i ∈ range m, ∑ k ∈ range (min d (n - i * d)), f (i * d + k) := by
  subst h
  --> ⊢ ∑ j ∈ range (min (m * d) n), f j = ∑ i ∈ range m, ∑ k ∈ range (min d (n - i * d)), f (i * d + k)
  induction m with
  --> ⊢ ∑ j ∈ range (min (0 * d) n), f j = ∑ i ∈ range 0, ∑ k ∈ range (min d (n - i * d)), f (i * d + k)
  | zero => simp
  | succ m ih =>
    --> ih : ∑ j ∈ range (min (m * d) n), f j = ∑ i ∈ range m, ∑ k ∈ range (min d (n - i * d)), f (i * d + k)
    --> ⊢ ∑ j ∈ range (min ((m + 1) * d) n), f j = ∑ i ∈ range (m + 1), ∑ k ∈ range (min d (n - i * d)), f (i * d + k)
    rw [sum_range_succ, ← ih, add_one_mul, show min (m * d + d) n = min (m * d) n + min d (n - m * d) by omega, sum_range_add]
    --> ⊢ ∑ x ∈ range (min (m * d) n), f x + ∑ x ∈ range (min d (n - m * d)), f (min (m * d) n + x) = ∑ j ∈ range (min (m * d) n), f j + ∑ k ∈ range (min d (n - m * d)), f (m * d + k)
    exact congrArg _ (sum_congr rfl fun k hk => by rw [min_eq_left (by have := mem_range.1 hk; /-> k : ℕ;  hk : k ∈ range (min d (n - m * d));  this : k < min d (n - m * d)  ⊢ m * d ≤ n -/ omega)])

lemma dot (g : ℕ → ℕ → ℕ) {f : ℕ → ℕ → ℕ} {e E} (h : ∀ p q, g p q = f p q + e) (hE : 4 * e = E) :
    ∑ c ∈ range (n / 4 / 49 + 1), ∑ u ∈ range (min 7 ((n / 4 - c * 49) / 7 + 1) % 8), ∑ v ∈ range (min 7 (n / 4 - c * 49 - u % 8 * 7) % 8), (
      letI p := 511 + 2 * (a + 196 * c) / 2 - (127 - (u % 8 * 7 + v % 8)) % 128 * 4
      letI q := 511 + 2 * (b + 196 * c) / 2 - (127 - (u % 8 * 7 + v % 8)) % 128 * 4
      g (p - 3) (q - 3) + g (p - 2) (q - 2) + g (p - 1) (q - 1) + g p q - E) +
    ∑ z ∈ range (n % 4), f (a + (n / 4 * 4 + z)) (b + (n / 4 * 4 + z)) = ∑ j ∈ range n, f (a + j) (b + j) := by
  have m8 (x) : min 7 x % 8 = min 7 x := by omega
  conv_rhs => rw [← n.div_add_mod' 4, sum_range_add, blocked (n / 4) 4 (min_self _), blocked (n / 4 / 49 + 1) 49 (min_eq_right (b := n / 4) (by omega))]
  --> ⊢ … = ∑ i ∈ range (n / 4 / 49 + 1), ∑ k ∈ range (min 49 (n / 4 - i * 49)), ∑ k_1 ∈ range (min 4 (n / 4 * 4 - (i * 49 + k) * 4)), f (a + ((i * 49 + k) * 4 + k_1)) (b + ((i * 49 + k) * 4 + k_1)) + ∑ x ∈ range (n % 4), f (a + (n / 4 * 4 + x)) (b + (n / 4 * 4 + x))
  refine congrArg (· + _) (sum_congr rfl fun c _ => ?_)
  --> c : ℕ;  x✝ : c ∈ range (n / 4 / 49 + 1)
  --> ⊢ … = ∑ k ∈ range (min 49 (n / 4 - c * 49)), ∑ k_1 ∈ range (min 4 (n / 4 * 4 - (c * 49 + k) * 4)), f (a + ((c * 49 + k) * 4 + k_1)) (b + ((c * 49 + k) * 4 + k_1))
  simp only [m8]
  generalize hm : n / 4 - c * 49 = m
  --> m : ℕ;  hm : n / 4 - c * 49 = m  ⊢ (long)
  rw [blocked (min 7 (m / 7 + 1)) 7 (n := m) (a := min 49 m) (by omega)]
  refine sum_congr rfl fun u hu => ?_
  --> u : ℕ;  hu : u ∈ range (min 7 (m / 7 + 1))  ⊢ (long)
  replace hu := (mem_range.1 hu).trans_le inf_le_left
  --> hu : u < 7  ⊢ (long)
  rw [Nat.mod_eq_of_lt (Nat.lt_succ_of_lt hu)]
  refine sum_congr rfl fun v hv => ?_
  --> v : ℕ;  hv : v ∈ range (min 7 (m - u * 7))  ⊢ (long)
  rw [mem_range, lt_min_iff] at hv
  --> hv : v < 7 ∧ v < m - u * 7  ⊢ (long)
  have this (a) : 511 + 2 * (a + 196 * c) / 2 - (127 - (u * 7 + v % 8)) % 128 * 4 = a + (c * 49 + (u * 7 + v)) * 4 + 3 := by omega
  rw [this, this, min_eq_left (by omega)]
  generalize (c * 49 + _) * 4 = j
  --> j : ℕ
  --> ⊢ g (a + j + 3 - 3) (b + j + 3 - 3) + g (a + j + 3 - 2) (b + j + 3 - 2) + g (a + j + 3 - 1) (b + j + 3 - 1) + g (a + j + 3) (b + j + 3) - E = ∑ k ∈ range 4, f (a + (j + k)) (b + (j + k))
  simp [sum_range_succ, h, ← add_assoc]
  --> ⊢ f (a + j) (b + j) + e + f (a + j + 1) (b + j + 1) + e + f (a + j + 2) (b + j + 2) + e + f (a + j + 3) (b + j + 3) + e - E = f (a + j) (b + j) + f (a + j + 1) (b + j + 1) + f (a + j + 2) (b + j + 2) + f (a + j + 3) (b + j + 3)
  clear * - hE
  omega

lemma dot_mul (R : ℕ → ℕ) : type_of% (@dot a b n (fun p q => x_fast (R p % 4294967296) (R q % 4294967296))
    (fun p q => x_mul (R p % 4294967296) (R q % 4294967296)) _ 17179869184 (fun _ _ => fast_eq) rfl) :=
  dot (fun p q => x_fast (R p % 4294967296) (R q % 4294967296)) (fun _ _ => fast_eq) rfl

lemma digit (h : j < n) (a : ℕ) : (a * n + j) / n = a ∧ (a * n + j) % n = j :=
  (Nat.div_mod_unique (Nat.zero_lt_of_lt h)).2 ⟨by rw [add_comm, mul_comm], h⟩

structure Flat (off len dec : ℕ → ℕ) (n : ℕ) : Prop where
  lt : ∀ z < off n, dec z < n
  inv : ∀ z < off n, ∃ y < len (dec z), z = off (dec z) + y ∧ ∀ w < len (dec z), off (dec z) + w < off n ∧ dec (off (dec z) + w) = dec z
  sum (F : ℕ → ℕ → ℝ) : ∑ e ∈ range n, ∑ y ∈ range (len e), F e y = ∑ z ∈ range (off n), F (dec z) (z - off (dec z))

lemma flat {off len dec : ℕ → ℕ} (h : ∀ e, off e = ∑ k ∈ range e, len k) (d : ∀ e < n, ∀ z, (∀ k, off k ≤ z ↔ k ≤ e) → dec z = e) : Flat off len dec n := by
  induction n with
  --> d : ∀ e < 0, ∀ (z : ℕ), (∀ (k : ℕ), off k ≤ z ↔ k ≤ e) → dec z = e  ⊢ Flat off len dec 0
  | zero => constructor <;> simp [h]
  | succ n ih =>
    --> ih : (∀ e < n, ∀ (z : ℕ), (∀ (k : ℕ), off k ≤ z ↔ k ≤ e) → dec z = e) → Flat off len dec n
    --> d : ∀ e < n + 1, ∀ (z : ℕ), (∀ (k : ℕ), off k ≤ z ↔ k ≤ e) → dec z = e  ⊢ Flat off len dec (n + 1)
    have ⟨a, i, b⟩ := ih fun e he => d e (Nat.lt_succ_of_lt he)
    --> a : ∀ z < off n, dec z < n
    --> i : ∀ z < off n, ∃ y < len (dec z), z = off (dec z) + y ∧ ∀ w < len (dec z), off (dec z) + w < off n ∧ dec (off (dec z) + w) = dec z
    --> b : ∀ (F : ℕ → ℕ → ℝ), ∑ e ∈ range n, ∑ y ∈ range (len e), F e y = ∑ z ∈ range (off n), F (dec z) (z - off (dec z))
    have m {k l} (e : k ≤ l) : off k ≤ off l := h k ▸ h l ▸ sum_le_sum_of_subset (range_mono e)
    have s : off (n + 1) = off n + len n := by rw [h, h, sum_range_succ]
    have D (z) (l : off n ≤ z) (u : z < off (n + 1)) : dec z = n :=
      d n n.lt_succ_self z fun k => ⟨fun e => not_lt.1 fun f => u.not_ge ((m f).trans e), fun e => (m e).trans l⟩
    refine ⟨fun z u => Nat.lt_succ_of_le ((lt_or_ge z _).elim (a z · |>.le) (D z · u |>.le)), fun z u => (lt_or_ge z (off n)).elim (fun l => ?_) fun l => ?_, fun F => ?_⟩
    --> z : ℕ;  u : z < off (n + 1);  l : z < off n
    --> ⊢ ∃ y < len (dec z), z = off (dec z) + y ∧ ∀ w < len (dec z), off (dec z) + w < off (n + 1) ∧ dec (off (dec z) + w) = dec z
    · have ⟨y, p, q, r⟩ := i z l
      --> y : ℕ;  p : y < len (dec z);  q : z = off (dec z) + y
      --> r : ∀ w < len (dec z), off (dec z) + w < off n ∧ dec (off (dec z) + w) = dec z
      exact ⟨y, p, q, fun w l => (r w l).imp_left (·.trans_le (m n.le_succ))⟩
    --> z : ℕ;  u : z < off (n + 1);  l : off n ≤ z
    --> ⊢ ∃ y < len (dec z), z = off (dec z) + y ∧ ∀ w < len (dec z), off (dec z) + w < off (n + 1) ∧ dec (off (dec z) + w) = dec z
    · rw [D z l u]
      --> ⊢ ∃ y < len n, z = off n + y ∧ ∀ w < len n, off n + w < off (n + 1) ∧ dec (off n + w) = n
      exact ⟨z - off n, by omega, by omega, fun _ _ => ⟨by omega, D _ le_self_add (by omega)⟩⟩
    --> F : ℕ → ℕ → ℝ
    --> ⊢ ∑ e ∈ range (n + 1), ∑ y ∈ range (len e), F e y = ∑ z ∈ range (off (n + 1)), F (dec z) (z - off (dec z))
    rw [sum_range_succ, b, s, sum_range_add]
    --> ⊢ ∑ z ∈ range (off n), F (dec z) (z - off (dec z)) + ∑ y ∈ range (len n), F n y = ∑ x ∈ range (off n), F (dec x) (x - off (dec x)) + ∑ x ∈ range (len n), F (dec (off n + x)) (off n + x - off (dec (off n + x)))
    exact congrArg _ (sum_congr rfl fun y u => by rw [D _ le_self_add (by simpa [s] using u), Nat.add_sub_cancel_left])

lemma flat_mode (t e) : Flat (x_mode t e) (fun o => t_n (d_ty t o) 0 e) (x_orb t e) (d_no t) := flat (fun _ => rfl) fun o l z h => by
  --> ⊢ x_orb t e z = o
  rw [x_orb, if_pos (not_le.1 ((h _).not.2 l.not_ge)), ← sum_subset_zero_on_sdiff (f := fun _ => 1) (range_mono l.le)]
  --> ⊢ ∑ i ∈ range o, 1 = o
  · simp
  --> ⊢ ∀ x ∈ range (d_no t) \ range o, 1 - (x_mode t e (x + 1) - z) = 0
  all_goals intro k m; have := h (k + 1); simp at m; omega

variable (hj : j < if n = 2 then t_nt else t_ns ty)

include hj in
lemma flat_off (t) : Flat (x_off n t ty j) (x_len n t ty j) (x_dec n t ty j) t_ne := flat (fun _ => if_pos hj) fun e l z h => by
  --> ⊢ x_dec n t ty j z = e
  suffices ∀ w a, a ≤ e ∧ e < a + w → x_bisect w n t ty j z a = e from this _ _ (by simpa)
  --> ⊢ ∀ (w a : ℕ), a ≤ e ∧ e < a + w → x_bisect w n t ty j z a = e
  intro w
  --> w : ℕ  ⊢ ∀ (a : ℕ), a ≤ e ∧ e < a + w → x_bisect w n t ty j z a = e
  induction w using Nat.strong_induction_on with | _ w ih
  --> ih : ∀ m < w, ∀ (a : ℕ), a ≤ e ∧ e < a + m → x_bisect m n t ty j z a = e
  intro a l
  --> a : ℕ;  l : a ≤ e ∧ e < a + w
  rw [x_bisect]
  --> ⊢ (if w < 2 then a else x_bisect (w - w / 2) n t ty j z (if x_off n t ty j (a + w / 2) ≤ z then a + w / 2 else a)) = e
  simp only [h]
  --> ⊢ (if w < 2 then a else x_bisect (w - w / 2) n t ty j z (if a + w / 2 ≤ e then a + w / 2 else a)) = e
  split_ifs <;> first | omega | apply ih <;> omega

noncomputable def unflat (n t ty j : ℕ) (m : ℕ → ℕ) (F : (e a T : ℕ) → ℝ) (z : ℕ) : ℝ :=
  F (x_dec n t ty j z) ((z - x_off n t ty j (x_dec n t ty j z)) / m (x_dec n t ty j z)) ((z - x_off n t ty j (x_dec n t ty j z)) % m (x_dec n t ty j z))

include hj in
lemma sum_unflat {k m : ℕ → ℕ} (h : ∀ e, x_len n t ty j e = k e * m e) (F) :
    ∑ z ∈ range (x_off n t ty j t_ne), unflat n t ty j m F z = ∑ e ∈ range t_ne, ∑ a ∈ range (k e), ∑ T ∈ range (m e), F e a T := by
  refine ((flat_off hj t).sum fun e y => F e (y / m e) (y % m e)).symm.trans (sum_congr rfl fun e _ => ?_)
  --> e : ℕ;  x✝ : e ∈ range t_ne
  --> ⊢ ∑ y ∈ range (x_len n t ty j e), F e (y / m e) (y % m e) = ∑ a ∈ range (k e), ∑ T ∈ range (m e), F e a T
  rw [h]
  --> ⊢ ∑ y ∈ range (k e * m e), F e (y / m e) (y % m e) = ∑ a ∈ range (k e), ∑ T ∈ range (m e), F e a T
  induction k e with
  --> ⊢ ∑ y ∈ range (0 * m e), F e (y / m e) (y % m e) = ∑ a ∈ range 0, ∑ T ∈ range (m e), F e a T
  | zero => simp
  | succ k ih =>
    --> h : ∀ (e : ℕ), x_len n t ty j e = k✝ e * m e;  k : ℕ
    --> ih : ∑ y ∈ range (k * m e), F e (y / m e) (y % m e) = ∑ a ∈ range k, ∑ T ∈ range (m e), F e a T
    --> ⊢ ∑ y ∈ range ((k + 1) * m e), F e (y / m e) (y % m e) = ∑ a ∈ range (k + 1), ∑ T ∈ range (m e), F e a T
    rw [Nat.succ_mul, sum_range_add, ih, sum_range_succ]
    --> ⊢ ∑ a ∈ range k, ∑ T ∈ range (m e), F e a T + ∑ x ∈ range (m e), F e ((k * m e + x) / m e) ((k * m e + x) % m e) = ∑ x ∈ range k, ∑ T ∈ range (m e), F e x T + ∑ T ∈ range (m e), F e k T
    exact congrArg _ (sum_congr rfl fun T l => by simp only [digit (mem_range.1 l)])

lemma at_lt {k o i z} (ht : t < d_sides) (ho : o < 256) (hb : b < 256) (hi : i < x_height k t o b) (hz : z < x_width k t o b) :
    t * 65536 + o * 256 + b < d_sides * 65536 ∧ i * x_width k t o b + z < x_pages k (t * 65536 + o * 256 + b) * 64 := by
  generalize e : t * 65536 + o * 256 + b = K
  --> K : ℕ;  e : t * 65536 + o * 256 + b = K
  --> ⊢ K < d_sides * 65536 ∧ i * x_width k t o b + z < x_pages k K * 64
  have e : K / 65536 = t ∧ K / 256 % 256 = o ∧ K % 256 = b := by omega
  have := (Nat.succ_mul ..).ge.trans (Nat.mul_le_mul_right (x_width k t o b) hi)
  --> this : i * x_width k t o b + x_width k t o b ≤ x_height k t o b * x_width k t o b
  simp only [x_pages, e, Nat.ne_zero_of_lt hi, if_false]
  --> ⊢ K < d_sides * 65536 ∧ i * x_width k t o b + z < (x_height k t o b * x_width k t o b + 63) / 64 * 64
  omega

lemma at_spec (F : Facts_crude) {k o i z} (ht : t < d_sides) (ho : o < 256) (hb : b < 256) (hi : i < x_height k t o b) (hz : z < x_width k t o b) (hk : k < 6 := by decide) :
    let f := x_i k (x_at k t o b i + z); f 0 = t ∧ f 1 = o ∧ f 2 = b ∧ f 3 = i ∧ f 4 = z := by
  have ⟨l, u⟩ := at_lt ht ho hb hi hz
  --> l : t * 65536 + o * 256 + b < d_sides * 65536
  --> u : i * x_width k t o b + z < x_pages k (t * 65536 + o * 256 + b) * 64
  rw [x_at, add_assoc]
  --> ⊢ let f := x_i k (x_pos k (t * 65536 + o * 256 + b) * 64 + (i * x_width k t o b + z)); …
  generalize e : t * 65536 + o * 256 + b = K at l u
  --> K : ℕ;  e : t * 65536 + o * 256 + b = K;  l : K < d_sides * 65536
  --> u : i * x_width k t o b + z < x_pages k K * 64
  --> ⊢ let f := x_i k (x_pos k K * 64 + (i * x_width k t o b + z)); f 0 = t ∧ f 1 = o ∧ f 2 = b ∧ f 3 = i ∧ f 4 = z
  have e : K / 65536 = t ∧ K / 256 % 256 = o ∧ K % 256 = b := by omega
  have : x_key k ((x_pos k K * 64 + (i * x_width k t o b + z)) / 64) = K := by
    rw [mul_comm, Nat.mul_add_div (by decide)]
    --> ⊢ x_key k (x_pos k K + (i * x_width k t o b + z) / 64) = K
    exact F.1 k hk K l _ (by omega)
  simp only [x_i, this, e, Nat.add_sub_cancel_left, digit hz]
  exact ⟨rfl, rfl, rfl, rfl, rfl⟩

end E0
end

section -- E0.Gram
/-! Norms, from Gram matrices.  Owner: helper5. -/

set_option maxHeartbeats 100000

noncomputable section

namespace E0

open Numerics Finset Blk
open scoped Matrix

class Given (t : ℕ) : Prop where
  facts : Facts_crude
  lt : t < d_sides

variable (t : ℕ)

def Lh (o j i e T a : ℕ) (J : ℤ) : ℝ := dL t 1 o j i e T a * x_ulp * J * x_par t 0 o / x_k (d_ty t o) j e T

def turn (e a b : ℕ) : ℝ := if a ∈ range (b + 1) then (x_turn (x_U t e b + a) % 16384 : ℕ) / 2048 - 4 else 0
def rot (e : ℕ) (v : ℕ → ℝ) (b : ℕ) := ∑ a ∈ range (x_m t e), v a * turn t e a b
def LU (o j i e b T : ℕ) := rot t e (dL t 1 o j i e T ·) b * x_ulp * x_par t 0 o / x_k (d_ty t o) j e T
def sgn (o : ℕ) : ℝ := if o = 2 then -1 else 1

def entry (o j n i z : ℕ) : ℝ :=
  if n < 2 then unflat n t (d_ty t o) j (t_n (d_ty t o) j) (LU t o j i) z
  else if n = 2 then dC t o j i z * x_ulp * x_par t 1 o / 2 ^ 20
  else if o < 2 then x_val (x_F t o j (x_orb t j i) (i - x_mode t j (x_orb t j i)) (x_orb t j z) (z - x_mode t j (x_orb t j z))) else turn t j i z / 4

def inn (o j n i k : ℕ) := ∑ z ∈ range (x_cols t o j n), entry t o j n i z * entry t o j n k z
def Gram (o j n i k : ℕ) := if n < 2 then inn t o j 0 i k + x_weight t n * x_ulp * inn t o j 1 i k
  else if n = 2 ∨ o < 2 then inn t o j n i k else (if i = k then 1 - sgn o * dJ t 1 j i / 16 else 0) + -1 * inn t o j n i k
def weight (n e : ℕ) := if x_charged e = 0 then 1 else x_weight t n * x_ulp

def lift (f : (j i T : ℕ) → ℝ) (s : Col t) (x : Idx) (e q : ℕ) :=
  (fibre t s.1).vec (fun j i p => ∑ T ∈ range (t_n (d_ty t s.1) j e), f j i T * iota (d_ty t s.1) j e T p s.2 q) x

def Lz (s : Col t) (x : Idx) (e q a : ℕ) := lift t (dL t 1 s.1 · · e · a) s x e q

abbrev Zs := Σ e : Fin t_ne, Fin (t_dim e) × Fin 2 × Fin (x_m t e)

def blocks (V : Space) (g : (j p i k : ℕ) → ℝ) := V.mat V fun j i p j' k p' => if j = j' ∧ p = p' then g j p i k else 0

instance {n} : NeZero (cap (n + 1)).1 := ⟨(cap _).2.trans_ne n.succ_ne_zero⟩

variable {t} {o j n i k e T a : ℕ} {ι : Type}

lemma val_signed (v) : x_val (v % 4294967296) = signed 31 v * x_ulp := by rw [val_eq, signed, Int.cast_sub]; /-> ⊢ (↑(v % 4294967296) - ↑2147483648) * x_ulp = (↑↑(v % 2 ^ (31 + 1)) - ↑(2 ^ 31)) * x_ulp -/ rfl

lemma near_L (J : ℕ) : Near 1 (Lh t o j i e T a (J - 1)) (x_L t o j i e T a J) := .fix (by rw [val_signed, Lh, dL]; push_cast; /-> ⊢ ↑(signed 31 (d_L t 1 o j i e T a)) * x_ulp * (↑J - 1) * ↑(x_par t 0 o) / ↑(x_k (d_ty t o) j e T) = ↑(signed 31 (d_L t 1 o j i e T a)) * x_ulp * (↑J + 2147483647 - 2147483648) * ↑(x_par t 0 o) / ↑(x_k (d_ty t o) j e T) -/ ring)

lemma sum_sq (s : Finset ℕ) (u : Finset ι) (v : ℕ → ℝ) (D : ι → ℝ) (P : ℕ → ι → ℝ) :
    ∑ i ∈ s, ∑ k ∈ s, v i * v k * ∑ z ∈ u, D z * (P i z * P k z) = ∑ z ∈ u, D z * (∑ i ∈ s, v i * P i z) ^ 2 := by
  simp only [sq, sum_mul_sum]
  --> ⊢ … = ∑ x ∈ u, D x * ∑ i ∈ s, ∑ j ∈ s, v i * P i x * (v j * P j x)
  simp only [mul_sum, mul_left_comm (_ * _) (D _), mul_mul_mul_comm (v _) (v _)]
  --> ⊢ ∑ x ∈ s, ∑ x_1 ∈ s, ∑ x_2 ∈ u, D x_2 * (v x * P x x_2 * (v x_1 * P x_1 x_2)) = ∑ x ∈ u, ∑ x_1 ∈ s, ∑ i ∈ s, D x * (v x_1 * P x_1 x * (v i * P i x))
  exact sum_comm_cycle

lemma gershgorin {A D R : ℕ → ℕ → ℝ} {v : ℕ → ℝ} {γ} (hA : ∀ i k, A i k = A k i) (hD : ∀ i k, 0 ≤ D i k ∧ D i k = D k i)
    (h : ∀ i < n, v i ≠ 0 → ∑ k ∈ range n, D i k ≤ γ ∧ ∀ k ≤ i, v k ≠ 0 → |A i k + ∑ l ∈ range a, 1 * (R i l * R k l)| ≤ D i k) :
    ∑ i ∈ range n, ∑ k ∈ range n, v i * v k * A i k ≤ γ * ∑ i ∈ range n, v i ^ 2 := by
  have e (i) (hi : i ∈ range n) (k) (hk : k ∈ range n) :
      2 * (v i * v k * (A i k + ∑ l ∈ range a, 1 * (R i l * R k l))) ≤ D i k * v i ^ 2 + D k i * v k ^ 2 := by
    wlog l : k ≤ i generalizing i k
    --> this : ∀ i ∈ range n, ∀ k ∈ range n, k ≤ i → 2 * (v i * v k * (A i k + ∑ l ∈ range a, 1 * (R i l * R k l))) ≤ D i k * v i ^ 2 + D k i * v k ^ 2
    --> l : ¬k ≤ i
    · simpa only [hA k i, mul_comm (v k), mul_comm (R k _), add_comm (D k i * _)] using this k hk i hi (le_of_not_ge l)
    --> l : k ≤ i
    obtain ⟨p, e⟩ := hD i k
    --> p : 0 ≤ D i k;  e : D i k = D k i
    rw [← e]
    --> ⊢ 2 * (v i * v k * (A i k + ∑ l ∈ range a, 1 * (R i l * R k l))) ≤ D i k * v i ^ 2 + D i k * v k ^ 2
    by_cases z : v i * v k = 0
    --> z : v i * v k = 0
    · rw [z, zero_mul, mul_zero]; /-> ⊢ 0 ≤ D i k * v i ^ 2 + D i k * v k ^ 2 -/ positivity
    --> z : ¬v i * v k = 0
    grw [le_abs_self (_ * (_ + _)), abs_mul, abs_mul, (h i (mem_range.1 hi) (left_ne_zero_of_mul z)).2 k l (right_ne_zero_of_mul z), ← mul_add, ← sq_abs,
      ← sq_abs (v k), ← two_mul_le_add_sq]
    --> ⊢ 2 * (|v i| * |v k| * D i k) ≤ D i k * (2 * |v i| * |v k|)
    linarith only
  have g : ∑ i ∈ range n, (∑ k ∈ range n, D i k) * v i ^ 2 ≤ ∑ i ∈ range n, γ * v i ^ 2 := sum_le_sum fun i hi =>
    if z : v i = 0 then by simp [z] else by grw [(h i (mem_range.1 hi) z).1]
  replace e := sum_le_sum fun i hi => sum_le_sum (e i hi)
  --> e : ∑ i ∈ range n, ∑ i_1 ∈ range n, 2 * (v i * v i_1 * (A i i_1 + ∑ l ∈ range a, 1 * (R i l * R i_1 l))) ≤ ∑ i ∈ range n, ∑ i_1 ∈ range n, (D i i_1 * v i ^ 2 + D i_1 i * v i_1 ^ 2)
  simp only [← mul_sum _ _ (2 : ℝ), mul_add, sum_add_distrib, sum_sq] at e
  --> e : 2 * ∑ i ∈ range n, ∑ i_1 ∈ range n, v i * v i_1 * A i i_1 + 2 * ∑ z ∈ range a, 1 * (∑ i ∈ range n, v i * R i z) ^ 2 ≤ ∑ x ∈ range n, ∑ x_1 ∈ range n, D x x_1 * v x ^ 2 + ∑ x ∈ range n, ∑ x_1 ∈ range n, D x_1 x * v x_1 ^ 2
  rw [sum_comm (f := fun i k => D k i * _)] at e
  --> e : … ≤ … + ∑ y ∈ range n, ∑ x ∈ range n, D y x * v y ^ 2
  simp only [sum_mul, ← mul_sum] at g
  --> g : ∑ x ∈ range n, ∑ i ∈ range n, D x i * v x ^ 2 ≤ γ * ∑ i ∈ range n, v i ^ 2
  linarith only [e, g, show 0 ≤ ∑ z ∈ range a, 1 * (∑ i ∈ range n, v i * R i z) ^ 2 by positivity]

lemma sum_blocks {V : Space} (h : V.Fits) (g) :
    ∑ a, ∑ b, blocks V g a b = ∑ j ∈ range V.n, ∑ p ∈ range (V.d j), ∑ i ∈ range (V.m j), ∑ k ∈ range (V.m j), g j p i k := by
  refine (sum_congr rfl fun a _ => (sum_ite_irrel ..).trans ?_).trans ((h.sum fun j i p => ∑ k ∈ range (V.m j), g j p i k).trans (sum_lt fun _ _ => sum_comm))
  --> a : Idx;  x✝ : a ∈ univ
  --> ⊢ (if ↑a.1 < V.n ∧ ↑a.2.1 < V.m ↑a.1 ∧ ↑a.2.2 < V.d ↑a.1 then ∑ x, V.vec ((fun j i p j' k p' => if j = j' ∧ p = p' then g j p i k else 0) ↑a.1 ↑a.2.1 ↑a.2.2) x else ∑ x, 0) = V.vec (fun j i p => ∑ k ∈ range (V.m j), g j p i k) a
  refine if_ctx_congr .rfl (fun v => ?_) fun _ => sum_const_zero
  --> v : ↑a.1 < V.n ∧ ↑a.2.1 < V.m ↑a.1 ∧ ↑a.2.2 < V.d ↑a.1  ⊢ … = … ↑a.1 ↑a.2.1 ↑a.2.2
  simp [h.sum, Space.sum, ite_and, v]

variable [H : Ok] [F : Given t]

variable (t) in
lemma given : type_of% (F.1.2.2.1 t F.2) := F.1.2.2.1 t F.2

lemma orb (ho : o < d_no t) : type_of% (F.1.2.2.2.1 t F.2 o ho) := F.1.2.2.2.1 t F.2 o ho

lemma par_ne (ho : o < d_no t) (i) (hi : i < 4 := by omega) : (x_par t i o : ℝ) ≠ 0 := Nat.cast_ne_zero.2 ((orb ho).2.1 i hi).ne'

lemma k_spec (ho : o < d_no t) (hj : j < t_ns (d_ty t o)) (he : e < t_ne) (hT : T < t_n (d_ty t o) j e) :
    (0 : ℝ) < x_k (d_ty t o) j e T ∧ t_g (d_ty t o) j e T ≤ (2 ^ 20 / x_k (d_ty t o) j e T : ℝ) ^ 2 := by
  have ⟨a, b, _⟩ := (F.1.2.1 e he).2 _ (orbit F.2 ho).lt j hj T hT
  --> a : 0 < x_k (d_ty t o) j e T;  b : x_k (d_ty t o) j e T ^ 2 * t_g (d_ty t o) j e T ≤ 1099511627776
  --> right✝ : x_charged e = 0 ∨ ∀ p < t_d (d_ty t o) j, ∀ q < t_dim e, ∀ c < t_size (d_ty t o), ∑ n ∈ range 7, t_leg (t_at (d_ty t o) j e T p (x_shift n (d_ty t o) c) + q) % 4294967296 = 7 * 2147483648
  rw [div_pow, le_div_iff₀' (by positivity)]
  --> ⊢ 0 < ↑(x_k (d_ty t o) j e T) ∧ ↑(x_k (d_ty t o) j e T) ^ 2 * ↑(t_g (d_ty t o) j e T) ≤ (2 ^ 20) ^ 2
  exact_mod_cast And.intro a b

lemma at_three (ho : o < 256) (hj : j < 40) (hn : n < 4) (hi : i < x_rows t o j n) {z} (hz : z < x_cols t o j n) :
    let f := x_i 3 (x_at 3 t o (j * 4 + n) i + z); f 0 = t ∧ f 1 = o ∧ f 2 = j * 4 + n ∧ f 3 = i ∧ f 4 = z := by
  refine at_spec F.1 F.2 ho (by omega) ?_ ?_ <;> simpa +decide only [x_width, x_height, digit hn, Nat.ne_zero_of_lt hi, if_true, if_false]

lemma at_five (ho : o < 256) (hj : j < 40) (hn : n < 2) (hi : i < x_rows t o j n) {z} (hz : z < x_cols t o j n) (f) (hf : f < 8) :
    x_c ((x_pos 5 (t * 65536 + o * 256 + (j * 4 + n)) * 64 + z) * 8 + f) = x_fact t o j n z f := by
  have n4 : n < 4 := by omega
  have e : x_height 5 t o (j * 4 + n) = 1 := by simp +decide only [x_height, digit n4, if_true, if_false]; /-> ⊢ min (x_rows t o j n) (1 - n / 2) = 1 -/ omega
  have := at_spec F.1 F.2 ho (by omega) (one_pos.trans_eq e.symm) (z := z) (by simpa +decide only [x_width, e, digit n4, if_true, if_false])
  --> this : have f := x_i 5 (x_at 5 t o (j * 4 + n) 0 + z); f 0 = t ∧ f 1 = o ∧ f 2 = j * 4 + n ∧ f 3 = 0 ∧ f 4 = z
  simp only [x_at, zero_mul, add_zero] at this
  --> this : x_i 5 (x_pos 5 (t * 65536 + o * 256 + (j * 4 + n)) * 64 + z) 0 = t ∧ x_i 5 (x_pos 5 (t * 65536 + o * 256 + (j * 4 + n)) * 64 + z) 1 = o ∧ x_i 5 (x_pos 5 (t * 65536 + o * 256 + (j * 4 + n)) * 64 + z) 2 = j * 4 + n ∧ x_i 5 (x_pos 5 (t * 65536 + o * 256 + (j * 4 + n)) * 64 + z) 3 = 0 ∧ x_i 5 (x_pos 5 (t * 65536 + o * 256 + (j * 4 + n)) * 64 + z) 4 = z
  simp only [x_c, digit hf, this, digit n4]

lemma near_column (ho : o < 256) (hj : j < 40) (hn : n < 2) (hi : i < x_rows t o j n) {z} (hz : z < x_cols t o j n) :
    Near 1 (unflat n t (d_ty t o) j (t_n (d_ty t o) j) (LU t o j i) z) (if i < d_chi t o j then x_column t o (j * 4 + n) (x_at 3 t o (j * 4 + n) i) z else 0) := by
  have n4 : n < 4 := by omega
  have c := hi.trans_eq (if_pos (Nat.lt_succ_of_lt hn))
  --> c : i < if o < d_no t ∧ j < t_ns (d_ty t o) then d_chi t o j else 0
  have v := (ite_ne_right_iff.1 (Nat.ne_zero_of_lt c)).1
  --> v : o < d_no t ∧ j < t_ns (d_ty t o)
  rw [if_pos v] at c
  --> c : i < d_chi t o j
  obtain ⟨y, l, E, D⟩ := (flat_off (v.2.trans_eq (if_neg hn.ne).symm) t).inv z (hz.trans_eq (if_pos hn))
  --> y : ℕ;  l : y < x_len n t (d_ty t o) j (x_dec n t (d_ty t o) j z)
  --> E : z = x_off n t (d_ty t o) j (x_dec n t (d_ty t o) j z) + y
  --> D : ∀ w < x_len n t (d_ty t o) j (x_dec n t (d_ty t o) j z), x_off n t (d_ty t o) j (x_dec n t (d_ty t o) j z) + w < x_off n t (d_ty t o) j t_ne ∧ x_dec n t (d_ty t o) j (x_off n t (d_ty t o) j (x_dec n t (d_ty t o) j z) + w) = x_dec n t (d_ty t o) j z
  simp (disch := decide) only [c, x_column, at_five ho hj hn hi hz, x_fact, Nat.reduceEqDiff, ↓reduceIte, unflat, Nat.sub_eq_of_eq_add' E, LU, rot]
  refine .div ?_
  generalize x_dec n t (d_ty t o) j z = e at *
  --> e : ℕ;  l : y < x_len n t (d_ty t o) j e;  E : z = x_off n t (d_ty t o) j e + y
  --> D : ∀ w < x_len n t (d_ty t o) j e, x_off n t (d_ty t o) j e + w < x_off n t (d_ty t o) j t_ne ∧ x_dec n t (d_ty t o) j (x_off n t (d_ty t o) j e + w) = e
  --> ⊢ (long)
  obtain L | L : x_len n t (d_ty t o) j e = 0 ∨ x_len n t (d_ty t o) j e = t_n (d_ty t o) j e * x_m t e := by
    rw [x_len, if_neg hn.ne]; /-> ⊢ (if x_charged e = n then x_m t e else 0) * t_n (d_ty t o) j e = 0 ∨ (if x_charged e = n then x_m t e else 0) * t_n (d_ty t o) j e = t_n (d_ty t o) j e * x_m t e -/ split <;> simp [mul_comm]
  · omega
  rw [L] at l D
  --> l : y < t_n (d_ty t o) j e * x_m t e;  D : ∀ w < t_n (d_ty t o) j e * x_m t e, …  ⊢ (long)
  generalize t_n (d_ty t o) j e = m at l D
  --> m : ℕ;  l : y < m * x_m t e;  D : ∀ w < m * x_m t e, …
  --> ⊢ (∑ x ∈ range (x_m t e), ↑(dL t 1 o j i e (y % m) x) * turn t e x (y / m)) * x_ulp * ↑(x_par t 0 o) / ↑(x_k (d_ty t o) j e (y % m)) = (↑(x_PUs (x_at 3 t o (j * 4 + n) i + (x_off n t (d_ty t o) j e + y % m * x_m t e)) (x_U t e (y / m)) (y / m + 1)) - ↑((y / m + 1) * 35184372088832)) * x_ulp * ↑(x_par t 0 o) / ↑(4096 * x_k (d_ty t o) j e (y % m))
  have m0 := y.mod_lt (Nat.pos_of_lt_mul_right l)
  --> m0 : y % m < m
  replace l := Nat.div_lt_of_lt_mul l
  --> l : y / m < x_m t e
  have P (a) (h : a < y / m + 1) : x_P (x_at 3 t o (j * 4 + n) i + (x_off n t (d_ty t o) j e + y % m * x_m t e) + a) = d_L t 1 o j i e (y % m) a := by
    replace h := h.trans_le l
    --> h : a < x_m t e
    have ⟨w, D⟩ := D _ (Nat.mul_add_lt_mul_of_lt_of_lt m0 h)
    --> w : x_off n t (d_ty t o) j e + (x_m t e * (y % m) + a) < x_off n t (d_ty t o) j t_ne
    --> D : x_dec n t (d_ty t o) j (x_off n t (d_ty t o) j e + (x_m t e * (y % m) + a)) = e
    rw [mul_comm] at w D
    --> w : x_off n t (d_ty t o) j e + (y % m * x_m t e + a) < x_off n t (d_ty t o) j t_ne
    --> D : x_dec n t (d_ty t o) j (x_off n t (d_ty t o) j e + (y % m * x_m t e + a)) = e
    replace w : _ < x_cols t o j n := w.trans_eq (if_pos hn).symm
    --> w : x_off n t (d_ty t o) j e + (y % m * x_m t e + a) < x_cols t o j n
    have P (x) : x_P x = x_raw (x_i 3 x 0) (x_i 3 x 1) (x_i 3 x 2) (x_i 3 x 3) (x_i 3 x 4) := by simp only [x_P.eq_1, x_i, Nat.reduceEqDiff, ↓reduceIte]
    rw [add_assoc, add_assoc]
    --> ⊢ x_P (x_at 3 t o (j * 4 + n) i + (x_off n t (d_ty t o) j e + (y % m * x_m t e + a))) = d_L t 1 o j i e (y % m) a
    simp (disch := decide) only [P, at_three ho hj n4 hi w, digit n4, hn, c, x_raw, at_five ho hj hn hi w, x_fact, Nat.reduceEqDiff, ↓reduceIte, and_self,
      D, Nat.add_sub_cancel_left, digit h]
  have B (a b m) : x_PUs a b m = _ := .trans (by dsimp only [x_PUs, x_PU]; /-> D : ∀ w < m✝ * x_m t e, …;  m0 : y % m✝ < m✝;  l : y / m✝ < x_m t e;  P : ∀ a < y / m✝ + 1, x_P (x_at 3 t o (j * 4 + n) i + (x_off n t (d_ty t o) j e + y % m✝ * x_m t e) + a) = d_L t 1 o j i e (y % m✝) a;  a b : ℕ  ⊢ (long) -/ simp only [and_self, if_true, x_prod])
    (@dot a b m (fun p q => x_prod (x_P p % 4294967296) (x_turn q % 16384)) _ 0 0 (fun _ _ => (add_zero _).symm) rfl)
  --> B : ∀ (a b m : ℕ), x_PUs a b m = ∑ j ∈ range m, x_prod (x_P (a + j) % 4294967296) (x_turn (b + j) % 16384)
  have C (v u) : (x_prod (v % 4294967296) (u % 16384) : ℝ) = 4096 * (signed 31 v * ((u % 16384 : ℕ) / 2048 - 4)) + 35184372088832 := by
    rw [signed, Int.cast_sub, Int.cast_natCast]
    --> ⊢ … = 4096 * ((↑(v % 2 ^ (31 + 1)) - ↑(2 ^ 31)) * (↑(u % 16384) / 2048 - 4)) + 35184372088832
    push_cast [x_prod, (v.mod_lt (y := 4294967296) (by decide)).le, (u.mod_lt (y := 16384) (by decide)).le]
    --> ⊢ ↑(v % 4294967296) * ↑(u % 16384) + (4294967296 - ↑(v % 4294967296)) * (16384 - ↑(u % 16384)) = 4096 * ((↑(v % 4294967296) - 2147483648) * (↑(u % 16384) / 2048 - 4)) + 35184372088832
    ring
  rw [B, Nat.cast_sum, sum_lt (d := y / m + 1) fun a h => by rw [P a h, C]]
  --> ⊢ … = (∑ i_1 ∈ range (y / m + 1), (4096 * (↑(signed 31 (d_L t 1 o j i e (y % m) i_1)) * (↑(x_turn (x_U t e (y / m) + i_1) % 16384) / 2048 - 4)) + 35184372088832) - ↑((y / m + 1) * 35184372088832)) * x_ulp * ↑(x_par t 0 o) / …
  simp only [turn, mul_ite, mul_zero, sum_ite_mem, range_inter_range, min_eq_right (Nat.add_one_le_of_lt l), sum_add_distrib, ← mul_sum, sum_const, card_range, dL]
  --> ⊢ (∑ x ∈ range (y / m + 1), ↑(signed 31 (d_L t 1 o j i e (y % m) x)) * (↑(x_turn (x_U t e (y / m) + x) % 16384) / 2048 - 4)) * x_ulp * ↑(x_par t 0 o) / ↑(x_k (d_ty t o) j e (y % m)) = (4096 * ∑ i_1 ∈ range (y / m + 1), … * … + (y / m + 1) • 35184372088832 - ↑((y / m + 1) * 35184372088832)) * x_ulp * ↑(x_par t 0 o) / …
  push_cast
  --> ⊢ … = (… - (↑(y / m) + 1) * 35184372088832) * x_ulp * ↑(x_par t 0 o) / (4096 * ↑(x_k (d_ty t o) j e (y % m)))
  ring

lemma near_inn (ho : o < 256) (hj : j < 40) (hn : n < 4) (hi : i < x_rows t o j n) (l : k ≤ i) :
    Near (x_cols t o j n * 4) (inn t o j n i k) (x_G (x_at 4 t o (j * 4 + n) i + k)) := by
  have hb : j * 4 + n < 256 := by omega
  have e : x_height 3 t o (j * 4 + n) = x_rows t o j n ∧ x_width 3 t o (j * 4 + n) = x_cols t o j n ∧ x_width 4 t o (j * 4 + n) = x_rows t o j n := by
    simp +decide only [x_width, x_height, digit hn, Nat.ne_zero_of_lt hi, if_true, if_false]
  have Q {i z} (hi : i < x_rows t o j n) (hz : z < x_cols t o j n) : Near 1 (entry t o j n i z) (x_Q (x_at 3 t o (j * 4 + n) i + z) % 4294967296) := by
    have ⟨l, u⟩ := at_lt (k := 3) F.2 ho hb (e.1 ▸ hi) (e.2.1 ▸ hz)
    --> l : t * 65536 + o * 256 + (j * 4 + n) < d_sides * 65536
    --> u : i * x_width 3 t o (j * 4 + n) + z < x_pages 3 (t * 65536 + o * 256 + (j * 4 + n)) * 64
    have Q (x) : x_Q x = x_entry (x_i 3 x 0) (x_i 3 x 1) (x_i 3 x 2 / 4) (x_i 3 x 2 % 4) (x_i 3 x 3) (x_i 3 x 4) x := by simp only [x_Q.eq_1, x_i, Nat.reduceEqDiff, ↓reduceIte]
    rw [Nat.mod_eq_of_lt (by rw [x_at, add_assoc]; /-> ⊢ x_Q (x_pos 3 (t * 65536 + o * 256 + (j * 4 + n)) * 64 + (i * x_width 3 t o (j * 4 + n) + z)) < 4294967296 -/ exact F.1.2.2.2.2.1 _ l _ u)]
    --> ⊢ Near 1 (entry t o j n i z) (x_Q (x_at 3 t o (j * 4 + n) i + z))
    simp only [Q, at_three ho hj hn hi hz, digit hn]
    --> ⊢ Near 1 (entry t o j n i z) (x_entry t o j n i z (x_at 3 t o (j * 4 + n) i + z))
    rw [entry, x_entry, if_neg hi.not_ge, Nat.add_sub_cancel]
    split; /-> h✝ : n < 2  ⊢ Near 1 (unflat n t (d_ty t o) j (t_n (d_ty t o) j) (LU t o j i) z) (if i < d_chi t o j then x_column t o (j * 4 + n) (x_at 3 t o (j * 4 + n) i) z else 0) -/ · exact near_column ho hj ‹_› hi hz
    --> h✝ : ¬n < 2  ⊢ (long)
    split_ifs with _ _ b
    --> _ : n = 2
    --> ⊢ Near 1 (↑(dC t o j i z) * x_ulp * ↑(x_par t 1 o) / 2 ^ 20) (x_fix (d_C t o j i z % 4294967296) 2147483649 (x_par t 1 o) 1048576)
    exacts [.fix (by rw [val_signed, dC]; push_cast; ring), .exact rfl,
      .exact (by rw [turn, if_pos (mem_range.2 b), x_val, ulp_eq]; push_cast; ring), .exact (by simp [turn, b, val_eq])]
  have B (a b m) := @dot_mul a b m x_Q
  conv at B => intro a b m; lhs; unfold x_fast x_mul; /-> a b m : ℕ  ⊢ (long) -/ equals x_QQs a b m => dsimp only [x_QQs, x_QQ]; simp only [and_self, if_true]
  --> B : ∀ (a b m : ℕ), x_QQs a b m = ∑ j ∈ range m, x_mul (x_Q (a + j) % 4294967296) (x_Q (b + j) % 4294967296)
  simp only [x_G, at_spec (k := 4) F.1 F.2 ho hb (hi.trans_eq e.1.symm) (e.2.2 ▸ l.trans_lt hi), x_gram, e, l, hi, B]
  --> ⊢ Near (x_cols t o j n * 4) (inn t o j n i k) (if True ∧ True then x_sum (∑ j_1 ∈ range (x_cols t o j n), x_mul (x_Q (x_at 3 t o (j * 4 + n) i + j_1) % 4294967296) (x_Q (x_at 3 t o (j * 4 + n) k + j_1) % 4294967296)) (x_cols t o j n) else 0)
  exact .const fun z hz => (Q hi hz).mul (Q (l.trans_lt hi) hz)

lemma Gram_comm (i k) : Gram t o j n i k = Gram t o j n k i := if h : i = k then by rw [h] else by simp only [Gram, inn, mul_comm (entry t o j _ i _), h, Ne.symm h, if_false]

lemma near_Gram (ho : o < 256) (hj : j < 40) (hn : n < 4) (hi : i < x_rows t o j n) (hk : k < x_rows t o j n) :
    Near (x_err t o j n) (Gram t o j n i k) (x_S t o j n i k) := by
  wlog l : k ≤ i generalizing i k
  --> this : ∀ {i k : ℕ}, i < x_rows t o j n → k < x_rows t o j n → k ≤ i → Near (x_err t o j n) (Gram t o j n i k) (x_S t o j n i k)
  --> l : ¬k ≤ i
  · simpa only [Gram_comm k i, x_S, max_comm k, min_comm k, (not_le.1 l).ne, (not_le.1 l).ne', if_false] using this hk hi (le_of_not_ge l)
  --> l : k ≤ i
  simp only [x_err, Gram, x_S, max_eq_left l, min_eq_right l]
  by_cases h : n < 2 <;> simp only [h, if_true, if_false]
  swap
  --> h : ¬n < 2
  --> ⊢ Near (x_cols t o j n * 4 + 2) (if n = 2 ∨ o < 2 then inn t o j n i k else (if i = k then 1 - sgn o * ↑(dJ t 1 j i) / 16 else 0) + -1 * inn t o j n i k) (if n = 2 ∨ o < 2 then x_G (x_at 4 t o (j * 4 + n) i + k) else x_sum ((if i = k then (if o = 2 then 31 + d_J t 1 j i % 3 else 33 - d_J t 1 j i % 3) * 134217728 else 2147483648) + x_mul 0 (x_G (x_at 4 t o (j * 4 + n) i + k))) 2)
  · have N := near_inn ho hj hn hi l
    --> N : Near (x_cols t o j n * 4) (inn t o j n i k) (x_G (x_at 4 t o (j * 4 + n) i + k))
    split; /-> h✝ : n = 2 ∨ o < 2  ⊢ Near (x_cols t o j n * 4 + 2) (inn t o j n i k) (x_G (x_at 4 t o (j * 4 + n) i + k)) -/ · exact N.mono rfl le_self_add
    --> h✝ : ¬(n = 2 ∨ o < 2)  ⊢ Near (x_cols t o j n * 4 + 2) (… + -1 * inn t o j n i k) (x_sum … 2)
    refine (Near.add (.exact (a := 0) ?_) (.mul (.exact (a := 0) (by simp [x_val])) N)).mono rfl (by omega)
    --> ⊢ … = x_val …
    rw [x_val, ulp_eq, sgn, dJ, Int.cast_sub, Int.cast_natCast]
    --> ⊢ (if i = k then 1 - (if o = 2 then -1 else 1) * (↑(d_J t 1 j i % 3) - ↑1) / 16 else 0) = ↑… * (1 / 2147483648) - 1
    split_ifs <;> push_cast [show d_J t 1 j i % 3 ≤ 33 by omega] <;> ring
  --> h : n < 2
  --> ⊢ Near ((x_cols t o j 0 + x_cols t o j 1) * 4 + 2) (inn t o j 0 i k + ↑(x_weight t n) * x_ulp * inn t o j 1 i k) (x_sum (x_G (x_at 4 t o (j * 4 + 0) i + k) + x_mul (2147483648 + x_weight t n) (x_G (x_at 4 t o (j * 4 + 1) i + k))) 2)
  rw [x_rows, if_pos (by omega)] at hi
  --> hi : i < if o < d_no t ∧ j < t_ns (d_ty t o) then d_chi t o j else 0
  exact ((near_inn ho hj four_pos hi l).add ((Near.exact (a := 0) (by simp [val_eq])).mul (near_inn (n := 1) ho hj (by decide) hi l))).mono rfl (by omega)

lemma test_spec (ho : o < 256) (hj : j < 40) (hn : n < 4) (h : x_test j t o n = 0) : (∀ b (v : ℕ → ℝ), (∀ i, v i ≠ 0 → x_part j n i = b) →
    ∑ i ∈ range (x_rows t o j n), ∑ k ∈ range (x_rows t o j n), v i * v k * Gram t o j n i k ≤ x_gam t o n b * x_ulp * ∑ i ∈ range (x_rows t o j n), v i ^ 2) ∧
    (n = 0 → ∀ i < x_rows t o j n, ∀ k < x_rows t o j n, |Gram t o j n i k| ≤ (x_abs (x_S t o j n i k) + x_err t o j n : ℕ) * x_ulp) := by
  unfold x_test at h
  dsimp only at h
  generalize x_test.R _ _ = R at h
  --> R : ℕ → ℕ
  have B (a b n) := @dot_mul a b n R
  conv at B => intro a b n; lhs; unfold x_fast x_mul
  simp only [and_self, if_true, B] at h
  generalize x_rows t o j n * min 1 _ = r at h
  --> r : ℕ
  let D (i k) := x_abs (x_sum (x_masked t o j n i k + x_sum (∑ l ∈ range (min (k + 1) r),
    x_mul (R (i * x_rows t o j n + l) % 4294967296) (R (k * x_rows t o j n + l) % 4294967296)) (min (k + 1) r)) 2) + (x_err t o j n + min (k + 1) r * 2)
  replace h := zero_ne_one.ite_eq_left_iff.1 h
  have S (i) (hi : i < x_rows t o j n) : ∑ k ∈ range (x_rows t o j n), D (max i k) (min i k) ≤ x_gam t o n (x_part j n i) := by
    have := (h i hi).1
    simp only [min_le_max, if_true, Nat.ne_zero_of_lt hi, if_false] at this
    --> this : ∑ x ∈ range (x_rows t o j n), (x_abs (x_sum (x_masked t o j n (max i x) (min i x) + x_sum (∑ j_1 ∈ range (min (min i x + 1) r), x_mul (R (max i x * x_rows t o j n + j_1) % 4294967296) (R (min i x * x_rows t o j n + j_1) % 4294967296)) (min (min i x + 1) r)) 2) + (x_err t o j n + min (min i x + 1) r * 2)) ≤ x_gam t o n (x_part j n i)
    unfold D
    --> ⊢ ∑ k ∈ range (x_rows t o j n), (x_abs (x_sum (x_masked t o j n (max i k) (min i k) + x_sum (∑ l ∈ range (min (min i k + 1) r), x_mul (R (max i k * x_rows t o j n + l) % 4294967296) (R (min i k * x_rows t o j n + l) % 4294967296)) (min (min i k + 1) r)) 2) + (x_err t o j n + min (min i k + 1) r * 2)) ≤ x_gam t o n (x_part j n i)
    with_reducible exact this
  have N {i k} := near_Gram (t := t) (i := i) (k := k) ho hj hn
  --> N : ∀ {i k : ℕ}, i < x_rows t o j n → k < x_rows t o j n → Near (x_err t o j n) (Gram t o j n i k) (x_S t o j n i k)
  have u := ulp_pos
  --> u : 0 < x_ulp
  refine ⟨fun b v p => ?_, fun z i hi k hk => (N hi hk).abs ((h i hi).2.neg_resolve_left z k hk)⟩
  --> b : ℕ;  v : ℕ → ℝ;  p : ∀ (i : ℕ), v i ≠ 0 → x_part j n i = b
  --> ⊢ ∑ i ∈ range (x_rows t o j n), ∑ k ∈ range (x_rows t o j n), v i * v k * Gram t o j n i k ≤ ↑(x_gam t o n b) * x_ulp * ∑ i ∈ range (x_rows t o j n), v i ^ 2
  refine gershgorin (a := r) (D := fun i k => D (max i k) (min i k) * x_ulp)
    (R := fun i l => if l ∈ range (i + 1) then x_val (R (i * x_rows t o j n + l) % 4294967296) else 0)
    Gram_comm (fun i k => ⟨by positivity, by rw [max_comm, min_comm]⟩) fun i hi vi => ⟨?_, fun k l vk => ?_⟩
  --> i : ℕ;  hi : i < x_rows t o j n;  vi : v i ≠ 0
  --> ⊢ ∑ k ∈ range (x_rows t o j n), ↑(D (max i k) (min i k)) * x_ulp ≤ ↑(x_gam t o n b) * x_ulp
  · grw [← sum_mul, ← Nat.cast_sum, S i hi, p i vi]
  --> i : ℕ;  hi : i < x_rows t o j n;  vi : v i ≠ 0;  k : ℕ;  l : k ≤ i;  vk : v k ≠ 0
  --> ⊢ |Gram t o j n i k + ∑ l ∈ range r, 1 * ((if l ∈ range (i + 1) then x_val (R (i * x_rows t o j n + l) % 4294967296) else 0) * if l ∈ range (k + 1) then x_val (R (k * x_rows t o j n + l) % 4294967296) else 0)| ≤ ↑(D (max i k) (min i k)) * x_ulp
  have hk := l.trans_lt hi
  --> hk : k < x_rows t o j n
  replace h := ((single_le_sum (fun _ _ => Nat.zero_le _) (mem_range.2 hk)).trans (S i hi)).trans ((ite_le_sup ..).trans (max_le inf_le_left le_rfl))
  --> h : D (max i k) (min i k) ≤ 2147483648
  simp only [max_eq_left l, min_eq_right l, D, x_masked, p i vi, p k vk, if_true] at h ⊢
  --> h : x_abs (x_sum (x_S t o j n i k + x_sum (∑ l ∈ range (min (k + 1) r), x_mul (R (i * x_rows t o j n + l) % 4294967296) (R (k * x_rows t o j n + l) % 4294967296)) (min (k + 1) r)) 2) + (x_err t o j n + min (k + 1) r * 2) ≤ 2147483648
  --> ⊢ … ≤ ↑(x_abs (x_sum (x_S t o j n i k + x_sum (∑ l ∈ range (min (k + 1) r), x_mul (R (i * x_rows t o j n + l) % 4294967296) (R (k * x_rows t o j n + l) % 4294967296)) (min (k + 1) r)) 2) + (x_err t o j n + min (k + 1) r * 2)) * x_ulp
  refine (((N hi hk).add (.const fun _ _ => .mul (a := 0) (b := 0) (.exact rfl) (.exact rfl))).mono (congrArg _ ?_) le_rfl).abs (le_of_add_le_left h)
  --> ⊢ … = ∑ i_1 ∈ range (min (k + 1) r), x_val (R (i * x_rows t o j n + i_1) % 4294967296) * x_val (R (k * x_rows t o j n + i_1) % 4294967296)
  simp only [one_mul, ite_zero_mul_ite_zero, ← mem_inter, sum_ite_mem, range_inter_range, min_eq_right (Nat.add_le_add_right l 1), min_comm r]

lemma norm_of (ho : o < d_no t) (hn : n < 3) {A} (s : ℕ → Finset ι) (P : ℕ → ℕ → ι → ℝ) (D D' : ℕ → ι → ℝ)
    (hD : ∀ j < t_ns (d_ty t o), ∀ z ∈ s j, 0 ≤ D j z ∧ D j z ≤ D' j z)
    (hS : ∀ j < t_ns (d_ty t o), ∀ i k, ∑ z ∈ s j, D' j z * (P j i z * P j k z) = x_unit t (n / 2) o * Gram t o j n i k)
    (hA : ∀ a b, A a b = blocks (fibre t o) (fun j _ i k => ∑ z ∈ s j, D j z * (P j i z * P j k z)) a b) :
    (∀ b < 2, Norm A b (x_norm t o n b)) ∧ (n = 0 → fro A ≤ x_fro t o) := by
  have V := fibre_fits F.2 o ho
  --> V : (fibre t o).Fits
  have T {j} (hj : j < t_ns (d_ty t o)) :=
    test_spec (ho.trans_le (given t).2.1) (hj.trans_le V.1) (Nat.lt_succ_of_lt hn) ((orb ho).2.2.2.1 j (hj.trans_le V.1) n hn)
  --> T : ∀ {j : ℕ}, j < t_ns (d_ty t o) → (∀ (b : ℕ) (v : ℕ → ℝ), (∀ (i : ℕ), v i ≠ 0 → x_part j n i = b) → ∑ i ∈ range (x_rows t o j n), ∑ k ∈ range (x_rows t o j n), v i * v k * Gram t o j n i k ≤ ↑(x_gam t o n b) * x_ulp * ∑ i ∈ range (x_rows t o j n), v i ^ 2) ∧ (n = 0 → ∀ i < x_rows t o j n, ∀ k < x_rows t o j n, |Gram t o j n i k| ≤ ↑(x_abs (x_S t o j n i k) + x_err t o j n) * x_ulp)
  have R {j} (hj : j < t_ns (d_ty t o)) : x_rows t o j n = d_chi t o j := (if_pos hn).trans (if_pos ⟨ho, hj⟩)
  have u : 0 ≤ x_unit t (n / 2) o := sq_nonneg _
  have p (b) : 0 ≤ x_norm t o n b := mul_nonneg u (mul_nonneg (Nat.cast_nonneg _) ulp_pos.le)
  have E (f : ℝ → ℝ) (g a b) (z : f 0 = 0) (h : a.1.1 = b.1 ∧ a.2.2.1 = b.2.2 → f (∑ z ∈ s a.1, D a.1 z * (P a.1 a.2.1 z * P a.1 b.2.1 z)) = g a.1 a.2.2 a.2.1 b.2.1) :
      f (A a b) = blocks (fibre t o) g a b := by
    simp only [hA, blocks, Space.mat, Space.vec, Matrix.of_apply, apply_ite f, z, if_ctx_congr .rfl h fun _ => rfl]
  refine ⟨fun b hb => ⟨p b, fun v => ?_⟩, ?_⟩
  --> b : ℕ;  hb : b < 2;  v : Idx → ℝ  ⊢ quad A (cut b v) (cut b v) ≤ x_norm t o n b * nsq (cut b v)
  · obtain ⟨f, e, z⟩ : ∃ f : ℕ → ℕ → ℕ → ℝ, (∀ a : Idx, cut b v a = f a.1 a.2.2 a.2.1) ∧ ∀ j p i, f j p i ≠ 0 → (j = 0 ∧ i = 0 ∧ p = 0 ↔ b = 0) :=
      ⟨fun j p i => if h : j < cap 40 ∧ i < cap 1024 ∧ p < cap 40 then cut b v (⟨j, h.1⟩, ⟨i, h.2.1⟩, ⟨p, h.2.2⟩) else 0, by simp, fun j p i h => by
        --> j p i : ℕ
        --> h : (fun j p i => if h : j < ↑(cap 40) ∧ i < ↑(cap 1024) ∧ p < ↑(cap 40) then cut b v (⟨j, ⋯⟩, ⟨i, ⋯⟩, ⟨p, ⋯⟩) else 0) j p i ≠ 0
        --> ⊢ j = 0 ∧ i = 0 ∧ p = 0 ↔ b = 0
        simpa using (ite_ne_right_iff.1 (dite_ne_right_iff.1 h).2).1⟩
    trans ∑ a, ∑ c, blocks (fibre t o) (fun j p i k => f j p i * f j p k * ∑ z ∈ s j, D j z * (P j i z * P j k z)) a c
    --> ⊢ quad A (cut b v) (cut b v) ≤ ∑ a, ∑ c, blocks (fibre t o) (fun j p i k => f j p i * f j p k * ∑ z ∈ s j, D j z * (P j i z * P j k z)) a c
    · exact sum_le_sum fun a _ => sum_le_sum fun c _ => (E (_ * ·) _ a c (mul_zero _) fun h => by simp only [e, h]).le
    --> ⊢ ∑ a, ∑ c, blocks (fibre t o) (fun j p i k => f j p i * f j p k * ∑ z ∈ s j, D j z * (P j i z * P j k z)) a c ≤ x_norm t o n b * nsq (cut b v)
    trans x_norm t o n b * ∑ a, (fibre t o).vec (fun j i p => f j p i ^ 2) a
    swap; /-> ⊢ x_norm t o n b * ∑ a, (fibre t o).vec (fun j i p => f j p i ^ 2) a ≤ x_norm t o n b * nsq (cut b v) -/ · exact mul_le_mul_of_nonneg_left (sum_le_sum fun a _ => e a ▸ (ite_le_sup ..).trans (max_le le_rfl (sq_nonneg _))) (p b)
    --> ⊢ … ≤ x_norm t o n b * ∑ a, (fibre t o).vec (fun j i p => f j p i ^ 2) a
    rw [sum_blocks V, V.sum, Space.sum, mul_sum]
    --> ⊢ ∑ j ∈ range (fibre t o).n, ∑ p ∈ range ((fibre t o).d j), ∑ i ∈ range ((fibre t o).m j), ∑ k ∈ range ((fibre t o).m j), … ≤ ∑ i ∈ range (fibre t o).n, x_norm t o n b * ∑ a ∈ range ((fibre t o).m i), ∑ q ∈ range ((fibre t o).d i), f i q a ^ 2
    refine sum_le_sum fun j hj => ?_
    --> j : ℕ;  hj : j ∈ range (fibre t o).n
    --> ⊢ … ≤ x_norm t o n b * ∑ a ∈ range ((fibre t o).m j), ∑ q ∈ range ((fibre t o).d j), f j q a ^ 2
    rw [mem_range] at hj
    --> hj : j < (fibre t o).n
    rw [sum_comm (t := range (t_d _ j)), mul_sum]
    --> ⊢ … ≤ ∑ i ∈ range (t_d (d_ty t o) j), x_norm t o n b * ∑ x ∈ range ((fibre t o).m j), f j i x ^ 2
    refine sum_le_sum fun q hq => ?_
    --> q : ℕ;  hq : q ∈ range ((fibre t o).d j)
    --> ⊢ ∑ i ∈ range ((fibre t o).m j), ∑ k ∈ range ((fibre t o).m j), f j q i * f j q k * … ≤ x_norm t o n b * ∑ x ∈ range ((fibre t o).m j), f j q x ^ 2
    have := R hj ▸ (T hj).1 b (f j q) fun i h => by have := z _ _ _ h; have := (orb ho).1.2.2.1; clear * - this hb hq hn z h; /-> i : ℕ;  h : f j q i ≠ 0;  this : t_d (d_ty t o) 0 = 1  ⊢ x_part j n i = b -/ grind [x_part]
    --> this : ∑ i ∈ range (d_chi t o j), ∑ k ∈ range (d_chi t o j), f j q i * f j q k * Gram t o j n i k ≤ ↑(x_gam t o n b) * x_ulp * ∑ i ∈ range (d_chi t o j), f j q i ^ 2
    grw [x_norm, mul_assoc, ← this]
    --> ⊢ … ≤ x_unit t (n / 2) o * ∑ i ∈ range (d_chi t o j), ∑ k ∈ range (d_chi t o j), f j q i * f j q k * Gram t o j n i k
    simp only [mul_sum _ _ (x_unit ..), mul_left_comm (x_unit ..), ← hS j hj, sum_sq]
    --> ⊢ ∑ z ∈ s j, D j z * (∑ i ∈ range (d_chi t o j), f j q i * P j i z) ^ 2 ≤ ∑ z ∈ s j, D' j z * (∑ i ∈ range (d_chi t o j), f j q i * P j i z) ^ 2
    exact sum_le_sum fun z h => by grw [(hD j hj z h).2]
  --> ⊢ n = 0 → fro A ≤ x_fro t o
  rintro rfl
  --> hn : 0 < 3;  hS : ∀ j < t_ns (d_ty t o), ∀ (i k : ℕ), … = x_unit t (0 / 2) o * Gram t o j 0 i k
  --> T : ∀ {j : ℕ}, j < t_ns (d_ty t o) → (∀ (b : ℕ) (v : ℕ → ℝ), (∀ (i : ℕ), v i ≠ 0 → x_part j 0 i = b) → ∑ i ∈ range (x_rows t o j 0), ∑ k ∈ range (x_rows t o j 0), v i * v k * Gram t o j 0 i k ≤ ↑(x_gam t o 0 b) * x_ulp * ∑ i ∈ range (x_rows t o j 0), v i ^ 2) ∧ (0 = 0 → ∀ i < x_rows t o j 0, ∀ k < x_rows t o j 0, |Gram t o j 0 i k| ≤ ↑(x_abs (x_S t o j 0 i k) + x_err t o j 0) * x_ulp)
  --> R : ∀ {j : ℕ}, j < t_ns (d_ty t o) → x_rows t o j 0 = d_chi t o j;  u : 0 ≤ x_unit t (0 / 2) o
  --> p : ∀ (b : ℕ), 0 ≤ x_norm t o 0 b
  trans ∑ a, ∑ c, blocks (fibre t o) (fun j _ i k => (∑ z ∈ s j, D j z * (P j i z * P j k z)) ^ 2) a c
  --> ⊢ fro A ≤ ∑ a, ∑ c, blocks (fibre t o) (fun j x i k => (∑ z ∈ s j, D j z * (P j i z * P j k z)) ^ 2) a c
  · exact sum_le_sum fun a _ => sum_le_sum fun c _ => (E (· ^ 2) _ a c (by simp) fun _ => by rfl).le
  --> ⊢ ∑ a, ∑ c, blocks (fibre t o) (fun j x i k => (∑ z ∈ s j, D j z * (P j i z * P j k z)) ^ 2) a c ≤ x_fro t o
  rw [sum_blocks V]
  --> ⊢ ∑ j ∈ range (fibre t o).n, ∑ p ∈ range ((fibre t o).d j), ∑ i ∈ range ((fibre t o).m j), ∑ k ∈ range ((fibre t o).m j), … ≤ x_fro t o
  refine sum_le_sum fun j hj => ?_
  --> j : ℕ;  hj : j ∈ range (fibre t o).n
  --> ⊢ … ≤ ↑(t_d (d_ty t o) j) * (x_unit t 0 o ^ 2 * ∑ i ∈ range (x_rows t o j 0), ∑ k ∈ range (x_rows t o j 0), (↑(x_abs (x_S t o j 0 i k) + x_err t o j 0) * x_ulp) ^ 2)
  rw [mem_range] at hj
  --> hj : j < (fibre t o).n
  rw [sum_const, card_range, nsmul_eq_mul, R hj]
  --> ⊢ ↑((fibre t o).d j) * … ≤ ↑(t_d (d_ty t o) j) * (x_unit t 0 o ^ 2 * ∑ i ∈ range (d_chi t o j), ∑ k ∈ range (d_chi t o j), …)
  gcongr
  --> ⊢ … ≤ x_unit t 0 o ^ 2 * …
  trans ∑ i ∈ range (d_chi t o j), ∑ k ∈ range (d_chi t o j), (x_unit t (0 / 2) o * Gram t o j 0 i k) ^ 2
  --> ⊢ … ≤ ∑ i ∈ range (d_chi t o j), ∑ k ∈ range (d_chi t o j), (x_unit t (0 / 2) o * Gram t o j 0 i k) ^ 2
  · simp only [← hS j hj, fro_eq]
    --> ⊢ ∑ y ∈ s j, ∑ z ∈ s j, D j y * D j z * ((∑ a ∈ range (d_chi t o j), P j a y * P j a z) * ∑ a ∈ range (d_chi t o j), P j a y * P j a z) ≤ ∑ y ∈ s j, ∑ z ∈ s j, D' j y * D' j z * ((∑ a ∈ range (d_chi t o j), P j a y * P j a z) * ∑ a ∈ range (d_chi t o j), P j a y * P j a z)
    have h := hD j hj
    --> h : ∀ z ∈ s j, 0 ≤ D j z ∧ D j z ≤ D' j z
    exact sum_le_sum fun _ y => sum_le_sum fun _ z => mul_le_mul_of_nonneg_right (mul_le_mul (h _ y).2 (h _ z).2 (h _ z).1 ((h _ y).elim le_trans)) (mul_self_nonneg _)
  --> ⊢ ∑ i ∈ range (d_chi t o j), ∑ k ∈ range (d_chi t o j), (x_unit t (0 / 2) o * Gram t o j 0 i k) ^ 2 ≤ …
  simp only [mul_sum]
  --> ⊢ … ≤ ∑ x ∈ range (d_chi t o j), ∑ i ∈ range (d_chi t o j), x_unit t 0 o ^ 2 * (↑(x_abs (x_S t o j 0 x i) + x_err t o j 0) * x_ulp) ^ 2
  refine sum_le_sum fun i hi => sum_le_sum fun k hk => ?_
  --> i : ℕ;  hi : i ∈ range (d_chi t o j);  k : ℕ;  hk : k ∈ range (d_chi t o j)
  --> ⊢ … ≤ x_unit t 0 o ^ 2 * (↑(x_abs (x_S t o j 0 i k) + x_err t o j 0) * x_ulp) ^ 2
  grw [mul_pow, ← sq_abs (Gram ..), (T hj).2 rfl i (R hj ▸ mem_range.1 hi) k (R hj ▸ mem_range.1 hk)]

lemma norm_C (s : Col t) : Norm ((side t).C s * ((side t).C s)ᵀ) 1 (x_norm t s.1 2 1) := by
  refine (norm_of s.1.2 (by decide) (fun j => range (d_chi t s.1 j)) (dC t s.1 · · ·) 1 1 (by simp) (fun j hj i k => ?_) fun a b => ?_).1 1 one_lt_two
  --> j : ℕ;  hj : j < t_ns (d_ty t ↑s.fst);  i k : ℕ
  --> ⊢ ∑ z ∈ range (d_chi t (↑s.fst) j), 1 j z * (↑(dC t (↑s.fst) j i z) * ↑(dC t (↑s.fst) j k z)) = x_unit t (2 / 2) ↑s.fst * Gram t (↑s.fst) j 2 i k
  · refine (sum_congr (congrArg _ (if_pos ⟨s.1.2, hj⟩).symm) fun z _ => ?_).trans (mul_sum ..).symm
    --> z : ℕ;  x✝ : z ∈ range (if ↑s.fst < d_no t ∧ j < t_ns (d_ty t ↑s.fst) then d_chi t (↑s.fst) j else 0)
    --> ⊢ … = x_unit t (2 / 2) ↑s.fst * (entry t (↑s.fst) j 2 i z * entry t (↑s.fst) j 2 k z)
    simp [entry, x_unit, ulp_eq]
    --> ⊢ ↑(dC t (↑s.fst) j i z) * ↑(dC t (↑s.fst) j k z) = (2251799813685248 / ↑(x_par t 1 ↑s.fst)) ^ 2 * (↑(dC t (↑s.fst) j i z) * 2147483648⁻¹ * ↑(x_par t 1 ↑s.fst) / 2 ^ 20 * (↑(dC t (↑s.fst) j k z) * 2147483648⁻¹ * ↑(x_par t 1 ↑s.fst) / 2 ^ 20))
    field_simp [par_ne s.1.2 1]
    --> ⊢ … * 2147483648 ^ 2 * 2 ^ 40 = ↑(dC t (↑s.fst) j i z) * ↑(dC t (↑s.fst) j k z) * 2251799813685248 ^ 2
    ring
  --> a b : Idx
  --> ⊢ ((side t).C s * ((side t).C s)ᵀ) a b = blocks (fibre t ↑s.fst) (fun j x i k => ∑ z ∈ range (d_chi t (↑s.fst) j), 1 j z * (↑(dC t (↑s.fst) j i z) * ↑(dC t (↑s.fst) j k z))) a b
  rw [Matrix.mul_apply]
  --> ⊢ ∑ j, (side t).C s a j * ((side t).C s)ᵀ j b = …
  by_cases h : (fibre t s.1).Has a <;> by_cases h' : (fibre t s.1).Has b <;>
    simp [side, Space.kron, blocks, Space.mat, Space.vec.eq_1 _ _ a, Space.vec.eq_1 _ _ b, h, h', Space.vec_mul, (fibre_fits F.2 _ s.1.2).sum]
  --> h : (fibre t ↑s.fst).Has a;  h' : (fibre t ↑s.fst).Has b
  --> ⊢ ((fibre t ↑s.fst).sum fun e a_1 q => if ↑b.1 = e ∧ ↑b.2.2 = q then if ↑a.1 = e ∧ ↑a.2.2 = q then ↑(dC t (↑s.fst) (↑a.1) (↑a.2.1) a_1) * ↑(dC t (↑s.fst) (↑b.1) (↑b.2.1) a_1) else 0 else 0) = if ↑a.1 = ↑b.1 ∧ ↑a.2.2 = ↑b.2.2 then ∑ x ∈ range (d_chi t ↑s.fst ↑a.1), ↑(dC t (↑s.fst) (↑a.1) (↑a.2.1) x) * ↑(dC t (↑s.fst) (↑a.1) (↑b.2.1) x) else 0
  simp +contextual [Space.sum, ite_and, h']

open scoped MatrixOrder in
variable (t) in
lemma exists_root (e : Fin t_ne) (σ : Fin 2) : ∃ A : Fin (x_m t e) → Fin (x_m t e) → ℝ, ∀ v w : ℕ → ℝ,
    ∑ k, (∑ a : Fin _, v a * A a k) * ∑ a : Fin _, w a * A a k = ∑ k ∈ range (x_m t e), (rot t e v k * rot t e w k + sgn (σ + 2) * (dJ t 1 e k * (v k * w k))) := by
  have o : σ.1 + 2 < 4 := by omega
  have R : x_rows t (σ + 2) e 3 = x_m t e := by simp [x_rows, o]
  have h := R ▸ (test_spec (by omega) (e.2.trans_le H.ne) (by decide) ((given t).2.2.2.2.1 _ o e e.2)).1 1
  --> h : ∀ (v : ℕ → ℝ), (∀ (i : ℕ), v i ≠ 0 → x_part (↑e) 3 i = 1) → ∑ i ∈ range (x_m t ↑e), ∑ k ∈ range (x_m t ↑e), v i * v k * Gram t (↑σ + 2) (↑e) 3 i k ≤ ↑(x_gam t (↑σ + 2) 3 1) * x_ulp * ∑ i ∈ range (x_m t ↑e), v i ^ 2
  let M (i k) := 16 * ((if i = k then 1 else 0) - Gram t (σ + 2) e 3 i k)
  have p : (Matrix.of fun i k : Fin (x_m t e) => M i k).PosSemidef := by
    refine .of_dotProduct_mulVec_nonneg (Matrix.ext fun i k => by simp [M, Gram_comm k, eq_comm]) fun v => ?_
    --> v : Fin (x_m t ↑e) → ℝ  ⊢ 0 ≤ star v ⬝ᵥ (Matrix.of fun i k => M ↑i ↑k) *ᵥ v
    obtain ⟨v, rfl⟩ := Fin.val_injective.surjective_comp_right v
    --> v : ℕ → ℝ
    --> ⊢ 0 ≤ star ((fun g => g ∘ Fin.val) v) ⬝ᵥ (Matrix.of fun i k => M ↑i ↑k) *ᵥ (fun g => g ∘ Fin.val) v
    convert mul_nonneg (a := 16) (by simp) (sub_nonneg.2 (h v (by simp [x_part]))) using 1
    --> ⊢ … = 16 * (↑(x_gam t (↑σ + 2) 3 1) * x_ulp * ∑ i ∈ range (x_m t ↑e), v i ^ 2 - ∑ i ∈ range (x_m t ↑e), ∑ k ∈ range (x_m t ↑e), v i * v k * Gram t (↑σ + 2) (↑e) 3 i k)
    simp [M, dotProduct, Matrix.mulVec, sum_range, x_gam, ulp_eq, mul_sub, sub_mul, Fin.val_inj, mul_sum, sq, mul_comm, mul_assoc]
  obtain ⟨A, E⟩ := CStarAlgebra.nonneg_iff_eq_mul_star_self.1 p.nonneg
  --> A : Matrix (Fin (x_m t ↑e)) (Fin (x_m t ↑e)) ℝ;  E : (Matrix.of fun i k => M ↑i ↑k) = A * star A
  refine ⟨A, fun v w => ?_⟩
  --> v w : ℕ → ℝ
  trans ∑ i ∈ range (x_m t e), ∑ k ∈ range (x_m t e), v i * w k * M i k
  --> ⊢ … = ∑ i ∈ range (x_m t ↑e), ∑ k ∈ range (x_m t ↑e), v i * w k * M i k
  · simp only [sum_range, sum_mul_sum, mul_mul_mul_comm (v _) (A ..)]
    --> ⊢ ∑ x, ∑ x_1, ∑ x_2, v ↑x_1 * w ↑x_2 * (A x_1 x * A x_2 x) = ∑ i, ∑ i_1, v ↑i * w ↑i_1 * M ↑i ↑i_1
    exact sum_comm_cycle.symm.trans (sum_congr rfl fun i _ => sum_congr rfl fun k _ => (mul_sum ..).symm.trans (congrArg _ (congrFun₂ E i k).symm))
  --> ⊢ ∑ i ∈ range (x_m t ↑e), ∑ k ∈ range (x_m t ↑e), v i * w k * M i k = …
  have E (i k) : v i * w k * M i k = ∑ z ∈ range (x_m t e), v i * turn t e i z * (w k * turn t e k z) + if i = k then sgn (σ + 2) * (dJ t 1 e i * (v i * w k)) else 0 := by
    simp [M, Gram, inn, x_cols, R, entry, div_mul_div_comm, ← sum_div, mul_mul_mul_comm (v _) (turn ..), ← mul_sum]
    --> ⊢ v i * w k * (16 * ((if i = k then 1 else 0) - ((if i = k then 1 - sgn (↑σ + 2) * ↑(dJ t 1 (↑e) i) / 16 else 0) + -((∑ i_1 ∈ range (x_m t ↑e), turn t (↑e) i i_1 * turn t (↑e) k i_1) / (4 * 4))))) = v i * w k * ∑ i_1 ∈ range (x_m t ↑e), turn t (↑e) i i_1 * turn t (↑e) k i_1 + …
    split <;> ring
  simp +contextual only [E, sum_add_distrib, sum_ite_eq, if_true, rot, sum_mul_sum]
  --> ⊢ ∑ x ∈ range (x_m t ↑e), ∑ x_1 ∈ range (x_m t ↑e), ∑ z ∈ range (x_m t ↑e), v x * turn t (↑e) x z * (w x_1 * turn t (↑e) x_1 z) + ∑ x ∈ range (x_m t ↑e), sgn (↑σ + 2) * (↑(dJ t 1 (↑e) x) * (v x * w x)) = ∑ x ∈ range (x_m t ↑e), ∑ i ∈ range (x_m t ↑e), ∑ j ∈ range (x_m t ↑e), v i * turn t (↑e) i x * (w j * turn t (↑e) j x) + ∑ x ∈ range (x_m t ↑e), sgn (↑σ + 2) * (↑(dJ t 1 (↑e) x) * (v x * w x))
  rw [sum_comm_cycle]

/-- `Lz` in a gauge that makes `L |J| Lᵀ` small. -/
def L2 (s : Col t) : Matrix Idx (Zs t) ℝ := .of fun x z => ∑ a : Fin _, Lz t s x z.1 z.2.1 a * (exists_root t z.1 z.2.2.1).choose a z.2.2.2

def J2 (z : Zs t) := sgn (z.2.2.1 + 2) / 2

lemma L2_gram {W : Zs t → ℝ} (u w : ℕ → ℝ) (hW : ∀ z, W z = |J2 z| * u z.1 + J2 z * w z.1) (s r : Col t) (x y) : (L2 s * Matrix.diagonal W * (L2 r)ᵀ : Matrix _ _ ℝ) x y =
    ∑ e ∈ range t_ne, ∑ a ∈ range (x_m t e), ∑ q ∈ range (t_dim e),
      (u e * (rot t e (Lz t s x e q) a * rot t e (Lz t r y e q) a) + w e * (dJ t 1 e a * (Lz t s x e q a * Lz t r y e q a))) := by
  rw [gram_apply, Fintype.sum_sigma, sum_range]
  --> ⊢ ∑ x_1, ∑ y_1, W ⟨x_1, y_1⟩ * (L2 s x ⟨x_1, y_1⟩ * L2 r y ⟨x_1, y_1⟩) = ∑ i, ∑ a ∈ range (x_m t ↑i), ∑ q ∈ range (t_dim ↑i), (u ↑i * (rot t (↑i) (Lz t s x (↑i) q) a * rot t (↑i) (Lz t r y (↑i) q) a) + w ↑i * (↑(dJ t 1 (↑i) a) * (Lz t s x (↑i) q a * Lz t r y (↑i) q a)))
  refine sum_congr rfl fun e _ => ?_
  --> e : Fin t_ne;  x✝ : e ∈ univ
  --> ⊢ ∑ y_1, W ⟨e, y_1⟩ * (L2 s x ⟨e, y_1⟩ * L2 r y ⟨e, y_1⟩) = ∑ a ∈ range (x_m t ↑e), ∑ q ∈ range (t_dim ↑e), (u ↑e * (rot t (↑e) (Lz t s x (↑e) q) a * rot t (↑e) (Lz t r y (↑e) q) a) + w ↑e * (↑(dJ t 1 (↑e) a) * (Lz t s x (↑e) q a * Lz t r y (↑e) q a)))
  rw [sum_comm, sum_range, Fintype.sum_prod_type]
  --> ⊢ ∑ x_1, ∑ y_1, W ⟨e, (x_1, y_1)⟩ * (L2 s x ⟨e, (x_1, y_1)⟩ * L2 r y ⟨e, (x_1, y_1)⟩) = ∑ i, ∑ x_1 ∈ range (x_m t ↑e), (u ↑e * (rot t (↑e) (Lz t s x ↑e ↑i) x_1 * rot t (↑e) (Lz t r y ↑e ↑i) x_1) + w ↑e * (↑(dJ t 1 (↑e) x_1) * (Lz t s x (↑e) (↑i) x_1 * Lz t r y (↑e) (↑i) x_1)))
  refine sum_congr rfl fun q _ => ?_
  --> q : Fin (t_dim ↑e);  x✝ : q ∈ univ
  --> ⊢ ∑ y_1, W ⟨e, (q, y_1)⟩ * (L2 s x ⟨e, (q, y_1)⟩ * L2 r y ⟨e, (q, y_1)⟩) = ∑ x_1 ∈ range (x_m t ↑e), (u ↑e * (rot t (↑e) (Lz t s x ↑e ↑q) x_1 * rot t (↑e) (Lz t r y ↑e ↑q) x_1) + w ↑e * (↑(dJ t 1 (↑e) x_1) * (Lz t s x (↑e) (↑q) x_1 * Lz t r y (↑e) (↑q) x_1)))
  simp only [Fintype.sum_prod_type, hW, J2, ← mul_sum, L2, Matrix.of_apply, (exists_root t e _).choose_spec, Fin.sum_univ_two]
  rw [mul_sum, mul_sum, ← sum_add_distrib]
  refine sum_lt fun _ _ => ?_
  --> x✝ : x✝¹ < x_m t ↑e  ⊢ (long)
  norm_num [sgn]
  ring

lemma G_apply (s r x y) : (side t).G s r x y = ∑ e ∈ range t_ne, ∑ a ∈ range (x_m t e), ∑ q ∈ range (t_dim e), dJ t 1 e a * (Lz t s x e q a * Lz t r y e q a) := by
  have E (s x z) : Lr t 1 s x z = (ends (d_m t 1) 0).vec (fun e a q => Lz t s x e q a) z := by
    simp only [Lr, Lz, lift, Space.mat, Space.vec, Matrix.of_apply, ← ite_and]
    exact if_congr and_comm rfl rfl
  refine (gram_apply (L := Lr t 1 s) (L' := Lr t 1 r) ..).trans ?_
  --> ⊢ ∑ z, (ends (d_m t 1) 0).vec (fun e a x => ↑(dJ t 1 e a)) z * (Lr t 1 s x z * Lr t 1 r y z) = …
  simp only [E, Space.vec_mul, (ends_fits F.2 one_lt_two 0 s.1.pos).sum]
  --> ⊢ ((ends (d_m t 1) 0).sum fun e a q => …) = ∑ e ∈ range t_ne, ∑ a ∈ range (x_m t e), ∑ q ∈ range (t_dim e), ↑(dJ t 1 e a) * (Lz t s x e q a * Lz t r y e q a)
  refine sum_lt fun e he => ?_
  --> e : ℕ;  he : e < (ends (d_m t 1) 0).n
  --> ⊢ ∑ a ∈ range ((ends (d_m t 1) 0).m e), ∑ q ∈ range ((ends (d_m t 1) 0).d e), (fun e a q => …) e a q = …
  have ⟨l, z⟩ := (given t).2.2.2.2.2 e he
  --> l : x_m t e ≤ d_m t 1 e;  z : ∀ a < d_m t 1 e, a < x_m t e ∨ d_J t 1 e a % 3 = 1
  refine (sum_subset_zero_on_sdiff (range_mono l) (fun a m => ?_) fun a _ => rfl).symm
  --> a : ℕ;  m : a ∈ range (d_m t 1 e) \ range (x_m t e)
  --> ⊢ ∑ q ∈ range ((ends (d_m t 1) 0).d e), (fun e a q => ↑(dJ t 1 e a) * (Lz t s x e q a * Lz t r y e q a)) e a q = 0
  simp only [mem_sdiff, mem_range] at m
  --> m : a < d_m t 1 e ∧ ¬a < x_m t e
  simp [dJ, (z a m.1).resolve_left m.2]

lemma G_eq (s r : Col t) : (side t).G s r = L2 s * Matrix.diagonal (J2 (t := t)) * (L2 r)ᵀ :=
  Matrix.ext fun _ _ => by rw [G_apply, L2_gram 0 1] <;> simp

lemma lift_gram (w : ℕ → ℕ → ℝ) (f g : (e a j i T : ℕ) → ℝ) (s r x y) :
    ∑ e ∈ range t_ne, ∑ a ∈ range (x_m t e), ∑ q ∈ range (t_dim e), w e a * (lift t (f e a) s x e q * lift t (g e a) r y e q) =
    (fibre t s.1).mat (fibre t r.1) (fun j i p j' i' p' => ∑ e ∈ range t_ne, ∑ a ∈ range (x_m t e), ∑ T ∈ range (t_n (d_ty t s.1) j e),
      ∑ U ∈ range (t_n (d_ty t r.1) j' e), w e a * (f e a j i T * g e a j' i' U *
        ∑ q ∈ range (t_dim e), iota (d_ty t s.1) j e T p s.2 q * iota (d_ty t r.1) j' e U p' r.2 q)) x y := by
  by_cases h : (fibre t s.1).Has x <;> by_cases h' : (fibre t r.1).Has y <;> simp [lift, Space.mat, Space.vec, h, h']
  --> h : (fibre t ↑s.fst).Has x;  h' : (fibre t ↑r.fst).Has y  ⊢ (long)
  refine sum_lt fun e _ => sum_lt fun _ _ => ?_
  --> e : ℕ;  x✝² : e < t_ne;  x✝ : x✝¹ < x_m t e  ⊢ (long)
  simp only [sum_mul_sum, sum_comm (s := range (t_dim e)), ← mul_sum _ _ (w ..)]
  simp only [mul_mul_mul_comm _ (iota ..), ← mul_sum]

lemma iota_mul (ty tq j j' e T U p p' c c' q) : iota ty j e T p c q * iota tq j' e U p' c' q =
    leg ty j e T p c q * leg tq j' e U p' c' q / t_N e q / (√(t_M ty j p) * √(t_M tq j' p')) := by
  rw [iota, iota, div_mul_div_comm, div_mul_div_comm, Real.mul_self_sqrt (Nat.cast_nonneg _)]

lemma norm_L (hn : n < 2) {W : Zs t → ℝ} (hW : ∀ z, W z = |J2 z| * weight t n z.1) (s : Col t) :
    (∀ b < 2, Norm (L2 s * Matrix.diagonal W * (L2 s)ᵀ) b (x_norm t s.1 n b)) ∧ (n = 0 → fro (L2 s * Matrix.diagonal W * (L2 s)ᵀ) ≤ x_fro t s.1) := by
  refine norm_of s.1.2 (Nat.lt_succ_of_lt hn) (fun j => (range t_ne).sigma fun e => range (x_m t e) ×ˢ range (t_n (d_ty t s.1) j e))
    (fun j i z => rot t z.1 (dL t 1 s.1 j i z.1 z.2.2 ·) z.2.1) (fun j z => weight t n z.1 * t_g (d_ty t s.1) j z.1 z.2.2)
    (fun j z => weight t n z.1 * (2 ^ 20 / x_k (d_ty t s.1) j z.1 z.2.2) ^ 2) (fun j hj z m => ?_) (fun j hj i k => ?_) fun a b => ?_
  --> j : ℕ;  hj : j < t_ns (d_ty t ↑s.fst);  z : (_ : ℕ) × ℕ × ℕ
  --> m : z ∈ (range t_ne).sigma fun e => range (x_m t e) ×ˢ range (t_n (d_ty t ↑s.fst) j e)
  --> ⊢ 0 ≤ weight t n z.fst * ↑(t_g (d_ty t ↑s.fst) j z.fst z.snd.2) ∧ weight t n z.fst * ↑(t_g (d_ty t ↑s.fst) j z.fst z.snd.2) ≤ weight t n z.fst * (2 ^ 20 / ↑(x_k (d_ty t ↑s.fst) j z.fst z.snd.2)) ^ 2
  · simp only [mem_sigma, mem_product, mem_range] at m
    --> m : z.fst < t_ne ∧ z.snd.1 < x_m t z.fst ∧ z.snd.2 < t_n (d_ty t ↑s.fst) j z.fst
    have : 0 ≤ weight t n z.1 := by rw [weight, ulp_eq]; /-> ⊢ 0 ≤ if x_charged z.fst = 0 then 1 else ↑(x_weight t n) * (1 / 2147483648) -/ positivity
    exact ⟨by positivity, by grw [(k_spec s.1.2 hj m.1 m.2.2).2]⟩
  --> j : ℕ;  hj : j < t_ns (d_ty t ↑s.fst);  i k : ℕ
  --> ⊢ ∑ z ∈ (range t_ne).sigma fun e => range (x_m t e) ×ˢ range (t_n (d_ty t ↑s.fst) j e), weight t n z.fst * (2 ^ 20 / ↑(x_k (d_ty t ↑s.fst) j z.fst z.snd.2)) ^ 2 * (rot t z.fst (fun x => ↑(dL t 1 (↑s.fst) j i z.fst z.snd.2 x)) z.snd.1 * rot t z.fst (fun x => ↑(dL t 1 (↑s.fst) j k z.fst z.snd.2 x)) z.snd.1) = x_unit t (n / 2) ↑s.fst * Gram t (↑s.fst) j n i k
  · have E (c) (hc : c < 2) : inn t s.1 j c i k = _ := .trans (by simp only [inn, x_cols, entry, hc]; rfl) <|
      sum_unflat (t := t) (hj.trans_eq (if_neg hc.ne).symm) (fun _ => if_neg hc.ne) fun e a T => LU t s.1 j i e a T * LU t s.1 j k e a T
    --> E : ∀ c < 2, inn t (↑s.fst) j c i k = ∑ e ∈ range t_ne, ∑ a ∈ range (if x_charged e = c then x_m t e else 0), ∑ T ∈ range (t_n (d_ty t ↑s.fst) j e), LU t (↑s.fst) j i e a T * LU t (↑s.fst) j k e a T
    rw [Gram, if_pos hn, E 0 two_pos, E 1 one_lt_two, mul_sum, ← sum_add_distrib, mul_sum, sum_sigma, Nat.div_eq_of_lt hn]
    refine sum_lt fun e he => ?_
    --> e : ℕ;  he : e < t_ne  ⊢ (long)
    have E (a T) : (2 ^ 20 / x_k (d_ty t s.1) j e T) ^ 2 * (rot t e (dL t 1 s.1 j i e T ·) a * rot t e (dL t 1 s.1 j k e T ·) a) =
        x_unit t 0 s.1 * (LU t s.1 j i e a T * LU t s.1 j k e a T) := by
      simp only [LU, x_unit, ulp_eq, fuzz_eq]
      --> ⊢ … = (2251799813685248 / (↑(x_par t 0 ↑s.fst) * 1)) ^ 2 * (rot t e (fun x => ↑(dL t 1 (↑s.fst) j i e T x)) a * (1 / 2147483648) * ↑(x_par t 0 ↑s.fst) / ↑(x_k (d_ty t ↑s.fst) j e T) * (rot t e (fun x => ↑(dL t 1 (↑s.fst) j k e T x)) a * (1 / 2147483648) * ↑(x_par t 0 ↑s.fst) / ↑(x_k (d_ty t ↑s.fst) j e T)))
      field_simp [par_ne s.1.2 0]
      --> ⊢ 2 ^ 40 * … * … * 2147483648 ^ 2 / ↑(x_k (d_ty t ↑s.fst) j e T) ^ 2 = … * … * 2251799813685248 ^ 2 / ↑(x_k (d_ty t ↑s.fst) j e T) ^ 2
      ring
    simp only [sum_product, mul_assoc (weight ..), E]
    obtain h | h := Nat.le_one_iff_eq_zero_or_eq_one.1 (Nat.le_of_lt_succ (F.1.2.1 e he).1) <;> simp [weight, h, ← mul_sum, mul_left_comm _ (x_unit ..)]
  --> a b : Idx
  --> ⊢ … a b = blocks (fibre t ↑s.fst) (fun j x i k => ∑ z ∈ (range t_ne).sigma fun e => range (x_m t e) ×ˢ range (t_n (d_ty t ↑s.fst) j e), weight t n z.fst * ↑(t_g (d_ty t ↑s.fst) j z.fst z.snd.2) * (rot t z.fst (fun x => ↑(dL t 1 (↑s.fst) j i z.fst z.snd.2 x)) z.snd.1 * rot t z.fst (fun x => ↑(dL t 1 (↑s.fst) j k z.fst z.snd.2 x)) z.snd.1)) a b
  have E (x e q a) : rot t e (Lz t s x e q) a = lift t (fun j i T => rot t e (dL t 1 s.1 j i e T ·) a) s x e q := by
    simp only [rot, Lz, lift, Space.vec, ite_mul, zero_mul, sum_ite_irrel, sum_const_zero, sum_mul, mul_right_comm _ (iota ..)]
    rw [sum_comm]
  rw [L2_gram (weight t n) 0 (by simpa using hW)]
  --> ⊢ ∑ e ∈ range t_ne, ∑ a_1 ∈ range (x_m t e), ∑ q ∈ range (t_dim e), (weight t n e * (rot t e (Lz t s a e q) a_1 * rot t e (Lz t s b e q) a_1) + 0 e * (↑(dJ t 1 e a_1) * (Lz t s a e q a_1 * Lz t s b e q a_1))) = …
  simp only [Pi.zero_apply, zero_mul, add_zero, E]
  --> ⊢ ∑ x ∈ range t_ne, ∑ x_1 ∈ range (x_m t x), ∑ x_2 ∈ range (t_dim x), weight t n x * (lift t (fun j i T => rot t x (fun x_3 => ↑(dL t 1 (↑s.fst) j i x T x_3)) x_1) s a x x_2 * lift t (fun j i T => rot t x (fun x_3 => ↑(dL t 1 (↑s.fst) j i x T x_3)) x_1) s b x x_2) = …
  rw [lift_gram]
  --> ⊢ (fibre t ↑s.fst).mat (fibre t ↑s.fst) (fun j i p j' i' p' => ∑ e ∈ range t_ne, ∑ a ∈ range (x_m t e), ∑ T ∈ range (t_n (d_ty t ↑s.fst) j e), ∑ U ∈ range (t_n (d_ty t ↑s.fst) j' e), weight t n e * (rot t e (fun x => ↑(dL t 1 (↑s.fst) j i e T x)) a * rot t e (fun x => ↑(dL t 1 (↑s.fst) j' i' e U x)) a * ∑ q ∈ range (t_dim e), iota (d_ty t ↑s.fst) j e T p (↑s.snd) q * iota (d_ty t ↑s.fst) j' e U p' (↑s.snd) q)) a b = …
  refine if_ctx_congr .rfl (fun v => if_ctx_congr .rfl (fun v' => ?_) fun _ => rfl) fun _ => rfl
  --> v : ↑a.1 < (fibre t ↑s.fst).n ∧ ↑a.2.1 < (fibre t ↑s.fst).m ↑a.1 ∧ ↑a.2.2 < (fibre t ↑s.fst).d ↑a.1
  --> v' : ↑b.1 < (fibre t ↑s.fst).n ∧ ↑b.2.1 < (fibre t ↑s.fst).m ↑b.1 ∧ ↑b.2.2 < (fibre t ↑s.fst).d ↑b.1
  --> ⊢ … ↑a.1 ↑a.2.1 ↑a.2.2 ↑b.1 ↑b.2.1 ↑b.2.2 = (fun j i p j' k p' => if j = j' ∧ p = p' then … j p i k else 0) ↑a.1 ↑a.2.1 ↑a.2.2 ↑b.1 ↑b.2.1 ↑b.2.2
  have B := block F.2 s.1.2 v.1
  --> B : BlockOk t ↑s.fst ↑a.1
  refine (sum_lt fun e he => sum_lt fun _ _ => sum_lt fun T hT => sum_lt fun U hU => by
    --> e : ℕ;  he : e < t_ne;  x✝ : x✝¹ < x_m t e;  T : ℕ;  hT : T < t_n (d_ty t ↑s.fst) (↑a.1) e;  U : ℕ
    --> hU : U < t_n (d_ty t ↑s.fst) (↑b.1) e
    --> ⊢ weight t n e * (rot t e (fun x => ↑(dL t 1 (↑s.fst) (↑a.1) (↑a.2.1) e T x)) x✝¹ * rot t e (fun x => ↑(dL t 1 (↑s.fst) (↑b.1) (↑b.2.1) e U x)) x✝¹ * ∑ q ∈ range (t_dim e), iota (d_ty t ↑s.fst) (↑a.1) e T (↑a.2.2) (↑s.snd) q * iota (d_ty t ↑s.fst) (↑b.1) e U (↑b.2.2) (↑s.snd) q) = ?m.687 e x✝¹ T U
    simp only [iota_mul, ← sum_div, B.O ℝ s.2.2 he v'.1 hT hU v.2.2 v'.2.2]; rfl).trans ?_
  simp only [sum_sigma, sum_product, and_left_comm (a := a.1.1 = _)]
  split_ifs with h
  swap; /-> h : ¬(↑a.1 = ↑b.1 ∧ ↑a.2.2 = ↑b.2.2)  ⊢ (long) -/ · simp [h]
  --> h : ↑a.1 = ↑b.1 ∧ ↑a.2.2 = ↑b.2.2  ⊢ (long)
  refine sum_lt fun e _ => sum_lt fun _ _ => sum_lt fun T hT => ?_
  --> e : ℕ;  x✝² : e < t_ne;  x✝ : x✝¹ < x_m t e;  T : ℕ;  hT : T < t_n (d_ty t ↑s.fst) (↑a.1) e  ⊢ (long)
  simp [← h.1, ← h.2, ite_div, hT, (B.M _ v.2.2).ne ℝ]
  --> ⊢ weight t n e * (rot t e (fun x => ↑(dL t 1 (↑s.fst) (↑a.1) (↑a.2.1) e T x)) x✝¹ * rot t e (fun x => ↑(dL t 1 (↑s.fst) (↑a.1) (↑b.2.1) e T x)) x✝¹ * ↑(t_g (d_ty t ↑s.fst) (↑a.1) e T)) = weight t n e * ↑(t_g (d_ty t ↑s.fst) (↑a.1) e T) * (rot t e (fun x => ↑(dL t 1 (↑s.fst) (↑a.1) (↑a.2.1) e T x)) x✝¹ * rot t e (fun x => ↑(dL t 1 (↑s.fst) (↑a.1) (↑b.2.1) e T x)) x✝¹)
  ring

end E0
end
end

section -- E0.Fourier
/-! Invariant kernels as Fourier series.  Owner: helper5. -/

set_option maxHeartbeats 100000

noncomputable section

namespace E0

open Numerics Finset Blk
open scoped Matrix

def ih (ty e T c q : ℕ) : ℝ := iota ty 0 e T 0 c q * (x_k ty 0 e T / 2 ^ 20)

variable (t : ℕ)

def series (K : (e o T q U : ℕ) → ℝ) (s r : Col t) : ℝ := ∑ e ∈ range t_ne, ∑ U ∈ range (t_n (d_ty t r.1) 0 e), ∑ T ∈ range (t_n (d_ty t s.1) 0 e),
  K e s.1 T r.1 U * ∑ q ∈ range (t_dim e), ih (d_ty t s.1) e T s.2 q * ih (d_ty t r.1) e U r.2 q

def alpha := series t fun e o T q U => ∑ a ∈ range (x_m t e), Lh t o 0 0 e T a (dJ t 1 e a) * Lh t q 0 0 e U a 1
def coef (n e : ℕ) : ℝ := x_rho t n (x_charged e) * x_ulp * t_kap e
def approx (n : ℕ) := series t fun e o T q U => coef t n e * x_val (x_F t n e o T q U)
def gain (o : ℕ) : ℝ := 2251799813685248 / (x_par t 0 o * fuzz)
def modes (e : ℕ) (f : ℕ → ℕ → ℝ) := ∑ o ∈ range (d_no t), ∑ T ∈ range (t_n (d_ty t o) 0 e), f o T

variable {t} {o j n i k e T p q l : ℕ} {K : (e o T q U : ℕ) → ℝ} {s r : Col t} {x y : Col t → ℝ}

def ft (y : Col t → ℝ) (e q o T : ℕ) := if h : o < d_no t then ∑ c, y ⟨⟨o, h⟩, c⟩ * ih (d_ty t o) e T c q else 0

lemma ft_fin (o : Fin (d_no t)) : ft y e q o T = ∑ c, y ⟨o, c⟩ * ih (d_ty t o) e T c q := dif_pos o.2

lemma sum_orb (f : Col t → ℝ) : ∑ s, f s = ∑ o, ∑ c, f ⟨o, c⟩ := Fintype.sum_sigma _

lemma modes_ft (g : ℕ → ℕ → ℝ) : modes t e (fun o T => ft y e q o T * g o T) = ∑ s, ∑ T ∈ range (t_n (d_ty t s.1) 0 e), y s * ih (d_ty t s.1) e T s.2 q * g s.1 T := by
  rw [modes, sum_range, sum_orb]
  --> ⊢ ∑ i, ∑ T ∈ range (t_n (d_ty t ↑i) 0 e), ft y e q (↑i) T * g (↑i) T = ∑ o, ∑ c, ∑ T ∈ range (t_n (d_ty t ↑⟨o, c⟩.fst) 0 e), y ⟨o, c⟩ * ih (d_ty t ↑⟨o, c⟩.fst) e T (↑⟨o, c⟩.snd) q * g (↑⟨o, c⟩.fst) T
  simp only [ft_fin, sum_mul]
  --> ⊢ ∑ x, ∑ x_1 ∈ range (t_n (d_ty t ↑x) 0 e), ∑ i, y ⟨x, i⟩ * ih (d_ty t ↑x) e x_1 (↑i) q * g (↑x) x_1 = ∑ x, ∑ x_1, ∑ x_2 ∈ range (t_n (d_ty t ↑x) 0 e), y ⟨x, x_1⟩ * ih (d_ty t ↑x) e x_2 (↑x_1) q * g (↑x) x_2
  exact sum_congr rfl fun _ _ => sum_comm

lemma series_comm (h : ∀ e T U, K e s.1 T r.1 U = K e r.1 U s.1 T) : series t K s r = series t K r s :=
  sum_lt fun _ _ => sum_comm.trans (by simp only [h, mul_comm (ih (d_ty t s.1) ..)])

lemma alpha_comm (s r) : alpha t s r = alpha t r s := series_comm fun _ _ _ => sum_lt fun _ _ => by simp only [Lh]; ring

variable [H : Ok] [F : Given t]

lemma sector (o : Fin (d_no t)) : SectorOk (d_ty t o) 0 := (block F.2 o.2 (orb o.2).1.1).1

lemma d_pos (o : Fin (d_no t)) : 0 < t_d (d_ty t o) 0 := (orb o.2).1.2.2.1.ge

lemma byte (o : Fin (d_no t)) : o.1 < 256 := o.2.trans_le (given t).2.1

lemma has_zero (o : Fin (d_no t)) : (fibre t o).Has 0 := ⟨(orb o.2).1.1, (orb o.2).1.2.1, d_pos o⟩

lemma series_move (hi : i < 3) : series t K (move F.2 hi s) (move F.2 hi r) = series t K s r := by
  refine sum_lt fun e he => sum_lt fun U hU => sum_lt fun T hT => congrArg _ ?_
  --> e : ℕ;  he : e < t_ne;  U : ℕ;  hU : U < t_n (d_ty t ↑((move ⋯ hi) r).fst) 0 e;  T : ℕ
  --> hT : T < t_n (d_ty t ↑((move ⋯ hi) s).fst) 0 e
  --> ⊢ ∑ q ∈ range (t_dim e), ih (d_ty t ↑((move ⋯ hi) s).fst) e T (↑((move ⋯ hi) s).snd) q * ih (d_ty t ↑((move ⋯ hi) r).fst) e U (↑((move ⋯ hi) r).snd) q = ∑ q ∈ range (t_dim e), ih (d_ty t ↑s.fst) e T (↑s.snd) q * ih (d_ty t ↑r.fst) e U (↑r.snd) q
  simp only [ih, mul_mul_mul_comm (iota ..) (_ / _), ← sum_mul]
  exact congrArg (· * _) (iota_move (sector _) (sector _) hi (.inr ⟨rfl, rfl⟩) s.2.2 r.2.2 he hT hU (d_pos _) (d_pos _))

lemma near_series {w : ℕ → ℕ} (hs : s.2.1 = 0) (l : x_order t s.1 ≤ x_order t r.1) (a : ℕ → ℕ) (ha : ∀ e < t_ne, a e ≤ 4096) :
    let ty := d_ty t s.1; let tq := d_ty t r.1; let m := x_off 2 0 ty tq t_ne
    (∀ z < m, Near (a (x_dec 2 0 ty tq z)) (unflat 2 0 ty tq (t_n ty 0) (fun e U T => K e s.1 T r.1 U) z) (w z)) →
    Near (∑ z ∈ range m, (a (x_dec 2 0 ty tq z) + 40 + 2)) (series t K s r) (x_sum (∑ z ∈ range m, x_mul (w z) (x_phi (x_at 0 0 ty tq r.2 + z))) m) := by
  intro ty tq m h
  --> ty tq m : ℕ
  --> h : ∀ z < m, Near (a (x_dec 2 0 ty tq z)) (unflat 2 0 ty tq (t_n ty 0) (fun e U T => K e (↑s.fst) T (↑r.fst) U) z) (w z)
  have hq : tq < t_nt := (orbit F.2 r.1.2).lt
  have b := hq.trans_le (given t).1
  --> b : tq < 256
  replace l : ty ≤ tq := by have := byte r.1; simp only [x_order] at l; /-> l : d_ty t ↑s.fst * 256 + ↑s.fst ≤ d_ty t ↑r.fst * 256 + ↑r.fst;  this : ↑r.fst < 256 -/ omega
  refine (Near.sum fun z hz => ?_).mono (sum_unflat (n := 2) (t := 0) (ty := ty) hq (fun _ => if_pos rfl) _).symm le_rfl
  --> z : ℕ;  hz : z < m
  --> ⊢ Near (a (x_dec 2 0 ty tq z) + 40 + 2) (unflat 2 0 ty tq (t_n ty 0) (fun e U T => K e (↑s.fst) T (↑r.fst) U * ∑ q ∈ range (t_dim e), ih (d_ty t ↑s.fst) e T (↑s.snd) q * ih (d_ty t ↑r.fst) e U (↑r.snd) q) z) (x_mul (w z) (x_phi (x_at 0 0 ty tq ↑r.snd + z)))
  have he := (flat_off (n := 2) hq 0).lt z hz
  --> he : x_dec 2 0 ty tq z < t_ne
  refine (h z hz).mul ?_ (by have := ha _ he; /-> this : a (x_dec 2 0 ty tq z) ≤ 4096  ⊢ a (x_dec 2 0 ty tq z) * 40 ≤ 2147483648 -/ omega)
  --> ⊢ Near 40 (∑ q ∈ range (t_dim (x_dec 2 0 ty tq z)), ih (d_ty t ↑s.fst) (x_dec 2 0 ty tq z) ((z - x_off 2 0 ty tq (x_dec 2 0 ty tq z)) % t_n ty 0 (x_dec 2 0 ty tq z)) (↑s.snd) q * ih (d_ty t ↑r.fst) (x_dec 2 0 ty tq z) ((z - x_off 2 0 ty tq (x_dec 2 0 ty tq z)) / t_n ty 0 (x_dec 2 0 ty tq z)) (↑r.snd) q) (x_phi (x_at 0 0 ty tq ↑r.snd + z))
  have e : x_height 0 0 ty tq = t_size tq := by simp [x_height, l, hq]
  have c := r.2.2.trans_eq e.symm
  --> c : ↑r.snd < x_height 0 0 ty tq
  simp only [x_phi, at_spec F.1 (Nat.zero_lt_of_lt F.2) (l.trans_lt b) b c (hz.trans_eq (if_neg (Nat.ne_zero_of_lt c)).symm)]
  --> ⊢ Near 40 … (x_zonal ty tq (↑r.snd % t_size tq) z)
  rw [Nat.mod_eq_of_lt r.2.2]
  --> ⊢ Near 40 … (x_zonal ty tq (↑r.snd) z)
  refine (Near.const fun q _ => .fix ?_).mono rfl ((mul_one _).trans_le (H.charge _ he).dim)
  --> q : ℕ;  x✝ : q < t_dim (x_dec 2 0 ty tq z)  ⊢ (long)
  rw [ih, ih, mul_mul_mul_comm, iota_mul, (orb s.1.2).1.2.2.2, (orb r.1.2).1.2.2.2, hs, val_signed, ← leg]
  simp only [Nat.cast_one, Real.sqrt_one, leg.eq_1 _ _ _ _ _ r.2, signed, Int.cast_sub, Int.cast_natCast, Nat.cast_mul, ty, tq, ulp_eq]
  push_cast
  ring

lemma G_zero (s r) : (side t).G s r 0 0 = alpha t s r * (gain t s.1 * gain t r.1) := by
  refine (G_apply ..).trans ((lift_gram ..).trans ((if_pos (has_zero _)).trans ((if_pos (has_zero _)).trans ?_)))
  --> ⊢ (fun j i p j' i' p' => ∑ e ∈ range t_ne, ∑ a ∈ range (x_m t e), ∑ T ∈ range (t_n (d_ty t ↑s.fst) j e), ∑ U ∈ range (t_n (d_ty t ↑r.fst) j' e), ↑(dJ t 1 e a) * (↑(dL t 1 (↑s.fst) j i e T a) * ↑(dL t 1 (↑r.fst) j' i' e U a) * ∑ q ∈ range (t_dim e), iota (d_ty t ↑s.fst) j e T p (↑s.snd) q * iota (d_ty t ↑r.fst) j' e U p' (↑r.snd) q)) ↑0.1 ↑0.2.1 ↑0.2.2 ↑0.1 ↑0.2.1 ↑0.2.2 = …
  simp only [alpha, series, ih, mul_mul_mul_comm (iota ..) (_ / _), ← sum_mul _ _ (_ * _)]
  simp only [sum_mul (range t_ne), sum_mul (range (t_n ..)), sum_mul (range (x_m ..))]
  refine sum_lt fun e he => (sum_comm_cycle.symm.trans sum_comm).trans (sum_lt fun U hU => sum_lt fun T hT => sum_lt fun a _ => ?_)
  --> e : ℕ;  he : e < t_ne;  U : ℕ;  hU : U < t_n (d_ty t ↑r.fst) (↑0.1) e;  T : ℕ
  --> hT : T < t_n (d_ty t ↑s.fst) (↑0.1) e;  a : ℕ;  x✝ : a < x_m t e  ⊢ (long)
  have := (k_spec s.1.2 (orb s.1.2).1.1 he hT).1
  --> this : 0 < ↑(x_k (d_ty t ↑s.fst) 0 e T)  ⊢ (long)
  have := (k_spec r.1.2 (orb r.1.2).1.1 he hU).1
  --> this : 0 < ↑(x_k (d_ty t ↑r.fst) 0 e U)  ⊢ (long)
  simp [Lh, gain, ulp_eq]
  field_simp [par_ne s.1.2 0, par_ne r.1.2 0]
  --> ⊢ (↑(dJ t 1 e a) * ↑(dL t 1 (↑s.fst) 0 0 e T a) * ↑(dL t 1 (↑r.fst) 0 0 e U a) * ∑ x ∈ range (t_dim e), iota (d_ty t ↑s.fst) 0 e T 0 (↑s.snd) x * iota (d_ty t ↑r.fst) 0 e U 0 (↑r.snd) x) * 2147483648 ^ 2 * 2 ^ 40 = (↑(dJ t 1 e a) * ↑(dL t 1 (↑s.fst) 0 0 e T a) * ↑(dL t 1 (↑r.fst) 0 0 e U a) * ∑ x ∈ range (t_dim e), iota (d_ty t ↑s.fst) 0 e T 0 (↑s.snd) x * iota (d_ty t ↑r.fst) 0 e U 0 (↑r.snd) x) * 2251799813685248 ^ 2
  ring

lemma sum_move (hi : i < 3) (o : Fin (d_no t)) (f : Col t → ℝ) : ∑ c, f (move F.2 hi ⟨o, c⟩) = ∑ c, f ⟨o, c⟩ :=
  let e (c) : Fin (t_size (d_ty t o)) := (move F.2 hi ⟨o, c⟩).2
  have h : e.Injective := .of_comp (f := Sigma.mk o (β := fun o : Fin (d_no t) => Fin (t_size (d_ty t o)))) ((move F.2 hi).injective.comp (sigma_mk_injective (i := o)))
  h.bijective_of_finite.sum_comp (f ⟨o, ·⟩)

lemma perp (h : Inv (shift F.2) y) (c : x_charged e ≠ 0) (o : Fin _) (hj : j < t_ns (d_ty t o)) (he : e < t_ne) (hT : T < t_n (d_ty t o) j e)
    (hp : p < t_d (d_ty t o) j) (hq : q < t_dim e) : ∑ c, y ⟨o, c⟩ * iota (d_ty t o) j e T p c q = 0 := by
  have E (g : ℕ → ℝ) (n) : ∑ c, y ⟨o, c⟩ * g (x_shift n (d_ty t o) c) = ∑ c, y ⟨o, c⟩ * g c := by
    induction n with
    --> ⊢ ∑ c, y ⟨o, c⟩ * g (x_shift 0 (d_ty t ↑o) ↑c) = ∑ c, y ⟨o, c⟩ * g ↑c
    | zero => unfold x_shift; /-> ⊢ ∑ x, y ⟨o, x⟩ * g (have q1_ := 0 - 1; have q2_ := t_move (d_ty t ↑o) 1 ↑x; if 0 = 0 then ↑x else x_shift q1_ (d_ty t ↑o) q2_) = ∑ c, y ⟨o, c⟩ * g ↑c -/ rfl
    | succ n ih =>
      --> ih : ∑ c, y ⟨o, c⟩ * g (x_shift n (d_ty t ↑o) ↑c) = ∑ c, y ⟨o, c⟩ * g ↑c
      --> ⊢ ∑ c, y ⟨o, c⟩ * g (x_shift (n + 1) (d_ty t ↑o) ↑c) = ∑ c, y ⟨o, c⟩ * g ↑c
      rw [← ih, ← sum_move (i := 1) (by decide) o fun s => y s * g (x_shift n _ s.2)]
      --> ⊢ … = ∑ c, y ((move ⋯ ⋯) ⟨o, c⟩) * g (x_shift n (d_ty t ↑o) ↑((move ⋯ ⋯) ⟨o, c⟩).snd)
      exact sum_congr rfl fun c _ => by rw [← h, x_shift]; /-> c : Fin (t_size (d_ty t ↑o));  x✝ : c ∈ univ  ⊢ y (shift ⋯ ⟨o, c⟩) * g (if n + 1 = 0 then ↑c else x_shift (n + 1 - 1) (d_ty t ↑o) (t_move (d_ty t ↑o) 1 ↑c)) = … -/ rfl
  have Z (x : Fin (t_size (d_ty t o))) : ∑ n ∈ range 7, leg (d_ty t o) j e T p (x_shift n (d_ty t o) x) q = 0 := by
    simp only [leg, signed, sum_sub_distrib, ← Nat.cast_sum, Nat.reducePow, Nat.reduceAdd,
      ((F.1.2.1 e he).2 _ (orbit F.2 o.2).lt j hj T hT).2.2.resolve_left c p hp q hq x x.2]
    --> ⊢ ↑(7 * 2147483648) - ∑ x ∈ range 7, 2 ^ 31 = 0
    rfl
  have := (sum_lt (d := 7) fun n _ => E (iota (d_ty t o) j e T p · q) n).symm.trans sum_comm
  --> this : ∑ i ∈ range 7, ∑ c, y ⟨o, c⟩ * iota (d_ty t ↑o) j e T p (↑c) q = ∑ y_1, ∑ x ∈ range 7, y ⟨o, y_1⟩ * iota (d_ty t ↑o) j e T p (x_shift x (d_ty t ↑o) ↑y_1) q
  conv_rhs at this => simp only [← mul_sum, iota, ← sum_div, ← Int.cast_sum, Z]
  --> this : … = ∑ y_1, y ⟨o, y_1⟩ * (↑0 / √↑(t_N e q) / √↑(t_M (d_ty t ↑o) j p))
  simpa using this

lemma parseval (hl : l < 2) (h : l = 0 → Inv (shift F.2) y) : ∑ e ∈ range t_ne, coef t n e * ∑ q ∈ range (t_dim e), modes t e (ft y e q · · ^ 2) ≤
    (max (x_rho t n 0) (x_rho t n l) : ℕ) * x_ulp * ∑ s, x_size t s.1 * y s ^ 2 := by
  have C (o : Fin (d_no t)) : ∑ c, x_size t o * y ⟨o, c⟩ ^ 2 = ∑ e ∈ range t_ne, ∑ T ∈ range (t_n (d_ty t o) 0 e), ∑ q ∈ range (t_dim e),
      t_kap e / t_g (d_ty t o) 0 e T * (∑ c, y ⟨o, c⟩ * iota (d_ty t o) 0 e T 0 c q) ^ 2 := by
    have M := (orb o.2).1.2.2
    --> M : t_d (d_ty t ↑o) 0 = 1 ∧ t_M (d_ty t ↑o) 0 0 = 1
    convert! Fintype.sum_congr _ _ fun c => Fintype.sum_congr _ _ fun d => congrArg (y ⟨o, c⟩ * y ⟨o, d⟩ * ·) ((sector o).C c.2 d.2 (d_pos o) (d_pos o)).symm using 1
    --> ⊢ ∑ c, ↑(x_size t ↑o) * y ⟨o, c⟩ ^ 2 = ∑ a, ∑ a_1, y ⟨o, a⟩ * y ⟨o, a_1⟩ * if ↑a = ↑a_1 ∧ 0 = 0 then ↑(t_size (d_ty t ↑o)) * ↑(t_d (d_ty t ↑o) 0) * ↑(t_M (d_ty t ↑o) 0 0) else 0
    · simp [M, Fin.val_inj, sq, x_size, mul_comm]
    --> ⊢ … = ∑ a, ∑ a_1, y ⟨o, a⟩ * y ⟨o, a_1⟩ * ∑ e ∈ range t_ne, ∑ T ∈ range (t_n (d_ty t ↑o) 0 e), ∑ q ∈ range (t_dim e), ↑(t_kap e) / ↑(t_g (d_ty t ↑o) 0 e T) / ↑(t_N e q) * (↑(leg (d_ty t ↑o) 0 e T 0 (↑a) q) * ↑(leg (d_ty t ↑o) 0 e T 0 (↑a_1) q))
    simp only [sq, sum_mul_sum, mul_mul_mul_comm (y _) (iota ..), iota_mul, M, Nat.cast_one, Real.sqrt_one]
    --> ⊢ ∑ x ∈ range t_ne, ∑ x_1 ∈ range (t_n (d_ty t ↑o) 0 x), ∑ x_2 ∈ range (t_dim x), ↑(t_kap x) / ↑(t_g (d_ty t ↑o) 0 x x_1) * ∑ x_3, ∑ x_4, y ⟨o, x_3⟩ * y ⟨o, x_4⟩ * (↑(leg (d_ty t ↑o) 0 x x_1 0 (↑x_3) x_2) * ↑(leg (d_ty t ↑o) 0 x x_1 0 (↑x_4) x_2) / ↑(t_N x x_2) / (1 * 1)) = …
    simp only [mul_sum, sum_comm (γ := ℕ) (α := Fin _)]
    iterate 5 refine sum_congr rfl fun _ _ => ?_
    --> x✝⁹ : Fin (t_size (d_ty t ↑o));  x✝⁸ : x✝⁹ ∈ univ;  x✝⁷ : Fin (t_size (d_ty t ↑o));  x✝⁶ : x✝⁷ ∈ univ
    --> x✝⁴ : x✝⁵ ∈ range t_ne;  x✝² : x✝³ ∈ range (t_n (d_ty t ↑o) 0 x✝⁵);  x✝ : x✝¹ ∈ range (t_dim x✝⁵)
    --> ⊢ ↑(t_kap x✝⁵) / ↑(t_g (d_ty t ↑o) 0 x✝⁵ x✝³) * (y ⟨o, x✝⁹⟩ * y ⟨o, x✝⁷⟩ * (↑(leg (d_ty t ↑o) 0 x✝⁵ x✝³ 0 (↑x✝⁹) x✝¹) * ↑(leg (d_ty t ↑o) 0 x✝⁵ x✝³ 0 (↑x✝⁷) x✝¹) / ↑(t_N x✝⁵ x✝¹) / (1 * 1))) = y ⟨o, x✝⁹⟩ * y ⟨o, x✝⁷⟩ * (↑(t_kap x✝⁵) / ↑(t_g (d_ty t ↑o) 0 x✝⁵ x✝³) / ↑(t_N x✝⁵ x✝¹) * (↑(leg (d_ty t ↑o) 0 x✝⁵ x✝³ 0 (↑x✝⁹) x✝¹) * ↑(leg (d_ty t ↑o) 0 x✝⁵ x✝³ 0 (↑x✝⁷) x✝¹)))
    ring
  simp only [sum_orb, C, modes, sum_range (n := d_no t), sum_comm (γ := ℕ) (α := Fin _), mul_sum, sum_comm (s := range (t_dim _)) (t := range (t_n ..))]
  --> ⊢ ∑ y_1, ∑ x ∈ range t_ne, ∑ x_1 ∈ range (t_n (d_ty t ↑y_1) 0 x), ∑ i ∈ range (t_dim x), coef t n x * ft y x i (↑y_1) x_1 ^ 2 ≤ ∑ x, ∑ x_1 ∈ range t_ne, ∑ x_2 ∈ range (t_n (d_ty t ↑x) 0 x_1), ∑ i ∈ range (t_dim x_1), … * (↑(t_kap x_1) / ↑(t_g (d_ty t ↑x) 0 x_1 x_2) * (∑ c, y ⟨x, c⟩ * iota (d_ty t ↑x) 0 x_1 x_2 0 (↑c) i) ^ 2)
  gcongr 4 with o _ e he T hT q hq
  --> o : Fin (d_no t);  a✝ : o ∈ univ;  e : ℕ;  he : e ∈ range t_ne;  T : ℕ
  --> hT : T ∈ range (t_n (d_ty t ↑o) 0 e);  q : ℕ;  hq : q ∈ range (t_dim e)
  --> ⊢ coef t n e * ft y e q (↑o) T ^ 2 ≤ … * (↑(t_kap e) / ↑(t_g (d_ty t ↑o) 0 e T) * (∑ c, y ⟨o, c⟩ * iota (d_ty t ↑o) 0 e T 0 (↑c) q) ^ 2)
  rw [mem_range] at he hT hq
  --> he : e < t_ne;  hT : T < t_n (d_ty t ↑o) 0 e;  hq : q < t_dim e
  simp only [ft_fin, ih, ← mul_assoc (y _), ← sum_mul, mul_pow, coef]
  --> ⊢ ↑(x_rho t n (x_charged e)) * x_ulp * ↑(t_kap e) * ((∑ i, y ⟨o, i⟩ * iota (d_ty t ↑o) 0 e T 0 (↑i) q) ^ 2 * (↑(x_k (d_ty t ↑o) 0 e T) / 2 ^ 20) ^ 2) ≤ …
  by_cases z : l = 0 ∧ x_charged e ≠ 0
  --> z : l = 0 ∧ x_charged e ≠ 0
  · simp [perp (h z.1) z.2 o (orb o.2).1.1 he hT (d_pos o) hq]
  --> z : ¬(l = 0 ∧ x_charged e ≠ 0)
  have : x_rho t n (x_charged e) ≤ max (x_rho t n 0) (x_rho t n l) := by
    obtain e | e : x_charged e = 0 ∨ x_charged e = l := by have := (F.1.2.1 e he).1; /-> this : x_charged e < 2 -/ omega
    --> ⊢ x_rho t n (x_charged e✝) ≤ max (x_rho t n 0) (x_rho t n l)
    all_goals simp [e]
  have u := ulp_pos
  --> u : 0 < x_ulp
  have g := inv_anti₀ (Nat.cast_pos.2 ((sector o).g e he T hT).pos) (k_spec o.2 (orb o.2).1.1 he hT).2
  --> g : ((2 ^ 20 / ↑(x_k (d_ty t ↑o) 0 e T)) ^ 2)⁻¹ ≤ (↑(t_g (d_ty t ↑o) 0 e T))⁻¹
  rw [← inv_pow, inv_div] at g
  --> g : (↑(x_k (d_ty t ↑o) 0 e T) / 2 ^ 20) ^ 2 ≤ (↑(t_g (d_ty t ↑o) 0 e T))⁻¹
  grw [this, g]
  --> ⊢ … * ↑(t_kap e) * ((∑ i, y ⟨o, i⟩ * iota (d_ty t ↑o) 0 e T 0 (↑i) q) ^ 2 * (↑(t_g (d_ty t ↑o) 0 e T))⁻¹) ≤ ↑(max (x_rho t n 0) (x_rho t n l)) * x_ulp * …
  exact le_of_eq (by ring)

lemma modes_le (hn : n < 2) (he : e < t_ne) (Y X : ℕ → ℕ → ℝ) :
    2 * modes t e (fun q U => X q U * modes t e fun o T => Y o T * x_val (x_F t n e o T q U)) ≤ modes t e (Y · · ^ 2) + modes t e (X · · ^ 2) := by
  have n4 : n < 4 := by omega
  have h := (test_spec (by omega) (he.trans_le H.ne) (by decide) ((given t).2.2.2.2.1 n n4 e he)).1 1
    (fun i => Y (x_orb t e i) (i - x_mode t e (x_orb t e i))) (by simp [x_part])
  --> h : ∑ i ∈ range (x_rows t n e 3), ∑ k ∈ range (x_rows t n e 3), Y (x_orb t e i) (i - x_mode t e (x_orb t e i)) * Y (x_orb t e k) (k - x_mode t e (x_orb t e k)) * Gram t n e 3 i k ≤ ↑(x_gam t n 3 1) * x_ulp * ∑ i ∈ range (x_rows t n e 3), Y (x_orb t e i) (i - x_mode t e (x_orb t e i)) ^ 2
  have S (s u v) := sum_sq (ι := ℕ) s u v 1
  --> S : ∀ (s u : Finset ℕ) (v : ℕ → ℝ) (P : ℕ → ℕ → ℝ), ∑ i ∈ s, ∑ k ∈ s, v i * v k * ∑ z ∈ u, 1 z * (P i z * P k z) = ∑ z ∈ u, 1 z * (∑ i ∈ s, v i * P i z) ^ 2
  simp only [Pi.one_apply, one_mul] at S
  --> S : ∀ (s u : Finset ℕ) (v : ℕ → ℝ) (P : ℕ → ℕ → ℝ), ∑ x ∈ s, ∑ x_1 ∈ s, v x * v x_1 * ∑ x_2 ∈ u, P x x_2 * P x_1 x_2 = ∑ x ∈ u, (∑ i ∈ s, v i * P i x) ^ 2
  simp [Gram, inn, x_cols, x_rows, hn, n4, he, x_gam, ulp_eq, S] at h
  --> h : ∑ x ∈ range (x_mode t e (d_no t)), (∑ i ∈ range (x_mode t e (d_no t)), … * entry t n e 3 i x) ^ 2 ≤ ∑ x ∈ range (x_mode t e (d_no t)), Y (x_orb t e x) (x - x_mode t e (x_orb t e x)) ^ 2
  simp only [modes, (flat_mode t e).sum]
  grw [← h, mul_sum, ← sum_add_distrib]
  exact sum_le_sum fun _ _ => by grw [← two_mul_le_add_sq, mul_right_comm, mul_assoc]; /-> x✝ : x✝¹ ∈ range (x_mode t e (d_no t))  ⊢ (long) -/ simp [entry, hn]

theorem approx_le (hn : n < 2) (hl : l < 2) (hy : l = 0 → Inv (shift F.2) y) (hx : l = 0 → Inv (shift F.2) x) :
    Le (approx t n) (x_size t ·.1) ((max (x_rho t n 0) (x_rho t n l) : ℕ) * x_ulp) y x := by
  rw [Le, mul_add]
  --> ⊢ 2 * ∑ s, ∑ r, approx t n s r * (y s * x r) ≤ ↑(max (x_rho t n 0) (x_rho t n l)) * x_ulp * ∑ s, ↑(x_size t ↑s.fst) * y s ^ 2 + ↑(max (x_rho t n 0) (x_rho t n l)) * x_ulp * ∑ s, ↑(x_size t ↑s.fst) * x s ^ 2
  refine le_trans ?_ (add_le_add (parseval (t := t) (n := n) hl hy) (parseval hl hx))
  --> ⊢ … ≤ (∑ e ∈ range t_ne, coef t n e * ∑ q ∈ range (t_dim e), modes t e fun x1 x2 => ft y e q x1 x2 ^ 2) + ∑ e ∈ range t_ne, coef t n e * ∑ q ∈ range (t_dim e), modes t e fun x1 x2 => ft x e q x1 x2 ^ 2
  simp only [← sum_add_distrib, ← mul_add, approx, series, sum_mul (range t_ne), sum_comm (s := univ) (t := range t_ne), mul_sum (range t_ne)]
  refine sum_le_sum fun e he => ?_
  --> e : ℕ;  he : e ∈ range t_ne
  --> ⊢ 2 * ∑ x_1, ∑ x_2, (∑ x ∈ range (t_n (d_ty t ↑x_2.fst) 0 e), ∑ x_3 ∈ range (t_n (d_ty t ↑x_1.fst) 0 e), coef t n e * x_val (x_F t n e (↑x_1.fst) x_3 (↑x_2.fst) x) * ∑ q ∈ range (t_dim e), ih (d_ty t ↑x_1.fst) e x_3 (↑x_1.snd) q * ih (d_ty t ↑x_2.fst) e x (↑x_2.snd) q) * (y x_1 * x x_2) ≤ coef t n e * ∑ x_1 ∈ range (t_dim e), ((modes t e fun x1 x2 => ft y e x_1 x1 x2 ^ 2) + modes t e fun x1 x2 => ft x e x_1 x1 x2 ^ 2)
  have : 0 ≤ coef t n e := by rw [coef, ulp_eq]; /-> ⊢ 0 ≤ ↑(x_rho t n (x_charged e)) * (1 / 2147483648) * ↑(t_kap e) -/ positivity
  grw [← sum_le_sum fun q _ => modes_le (t := t) hn (mem_range.1 he) (ft y e q) (ft x e q)]
  --> ⊢ … ≤ coef t n e * ∑ i ∈ range (t_dim e), 2 * modes t e fun q U => ft x e i q U * modes t e fun o T => ft y e i o T * x_val (x_F t n e o T q U)
  apply le_of_eq
  rw [sum_comm]
  --> ⊢ 2 * ∑ y_1, ∑ x_1, (∑ x ∈ range (t_n (d_ty t ↑y_1.fst) 0 e), ∑ x_2 ∈ range (t_n (d_ty t ↑x_1.fst) 0 e), coef t n e * x_val (x_F t n e (↑x_1.fst) x_2 (↑y_1.fst) x) * ∑ q ∈ range (t_dim e), ih (d_ty t ↑x_1.fst) e x_2 (↑x_1.snd) q * ih (d_ty t ↑y_1.fst) e x (↑y_1.snd) q) * (y x_1 * x y_1) = …
  simp only [modes_ft]
  --> ⊢ … = coef t n e * ∑ x_1 ∈ range (t_dim e), 2 * ∑ s, ∑ T ∈ range (t_n (d_ty t ↑s.fst) 0 e), x s * ih (d_ty t ↑s.fst) e T (↑s.snd) x_1 * ∑ s_1, ∑ T_1 ∈ range (t_n (d_ty t ↑s_1.fst) 0 e), y s_1 * ih (d_ty t ↑s_1.fst) e T_1 (↑s_1.snd) x_1 * x_val (x_F t n e (↑s_1.fst) T_1 (↑s.fst) T)
  simp only [mul_sum, sum_mul, sum_comm (s := range (t_dim e)), sum_comm (γ := ℕ) (t := univ)]
  iterate 5 refine sum_congr rfl fun _ _ => ?_
  --> x✝⁹ : Col t;  x✝⁸ : x✝⁹ ∈ univ;  x✝⁷ : Col t;  x✝⁶ : x✝⁷ ∈ univ
  --> x✝⁴ : x✝⁵ ∈ range (t_n (d_ty t ↑x✝⁹.fst) 0 e);  x✝² : x✝³ ∈ range (t_n (d_ty t ↑x✝⁷.fst) 0 e)
  --> x✝ : x✝¹ ∈ range (t_dim e)
  --> ⊢ 2 * (coef t n e * x_val (x_F t n e (↑x✝⁷.fst) x✝³ (↑x✝⁹.fst) x✝⁵) * (ih (d_ty t ↑x✝⁷.fst) e x✝³ (↑x✝⁷.snd) x✝¹ * ih (d_ty t ↑x✝⁹.fst) e x✝⁵ (↑x✝⁹.snd) x✝¹) * (y x✝⁷ * x x✝⁹)) = coef t n e * (2 * (x x✝⁹ * ih (d_ty t ↑x✝⁹.fst) e x✝⁵ (↑x✝⁹.snd) x✝¹ * (y x✝⁷ * ih (d_ty t ↑x✝⁷.fst) e x✝³ (↑x✝⁷.snd) x✝¹ * x_val (x_F t n e (↑x✝⁷.fst) x✝³ (↑x✝⁹.fst) x✝⁵))))
  ring

end E0
end
end

section -- E0.Mean
/-! Means over pairs of orbits.  Owner: helper5. -/

set_option maxHeartbeats 100000

noncomputable section

namespace E0

open Numerics Finset Blk
open scoped Matrix

variable (t n : ℕ)

def factor (o : ℕ) : ℝ := x_par t (2 + n) o * x_ulp
def kernel (s r : Col t) := (side t).V s r * (factor t n s.1 * factor t n r.1) * alpha t s r ^ (n + 1)
def lead (s : Col t) := x_val (x_u t n s.1)

def term (s r : Col t) := if n < 2 then (kernel t n s r - lead t n s * lead t n r - approx t n s r) ^ 2
  else if n = 2 then (side t).V s r * alpha t s r ^ 2 else (side t).V s r ^ (n - 2)

variable {t n} {s r : Col t} {x y : Col t → ℝ} [H : Ok] [F : Given t]

lemma size_pos (o : Fin (d_no t)) : (0 : ℝ) < x_size t o := Nat.cast_pos.2 (orbit F.2 o.2).size.pos

lemma good : Good (side t).V (side t).G :=
  ⟨(side_valid F.2).1, (side_valid F.2).2, fun s r => by simp [Ctm.Side.G, (side_valid F.2).3, mul_assoc]⟩

lemma near_alpha (hs : s.2.1 = 0) (l : x_order t s.1 ≤ x_order t r.1) : let x := x_at 2 t s.1 r.1 0 + r.2; (side t).V s r = x_V x ∧ (x_V x ≠ 0 →
    Near (∑ z ∈ range (x_off 2 0 (d_ty t s.1) (d_ty t r.1) t_ne), (x_m t (x_dec 2 0 (d_ty t s.1) (d_ty t r.1) z) * 4 + 40 + 2)) (alpha t s r) (x_alpha x)) := by
  have A (k z) := @at_spec _ _ F.1 k _ 0 z F.2 (byte s.1) (byte r.1)
  --> A : ∀ (k z : ℕ), 0 < x_height k t ↑s.fst ↑r.fst → z < x_width k t ↑s.fst ↑r.fst → autoParam (k < 6) at_spec._auto_1 → have f := x_i k (x_at k t (↑s.fst) (↑r.fst) 0 + z); f 0 = t ∧ f 1 = ↑s.fst ∧ f 2 = ↑r.fst ∧ f 3 = 0 ∧ f 4 = z
  have e : x_height 1 t s.1 r.1 = 1 := if_pos (And.intro s.1.2 (And.intro r.1.2 l))
  have p := e.trans_ne one_ne_zero
  --> p : x_height 1 t ↑s.fst ↑r.fst ≠ 0
  have B := A 2 r.2 e.ge (r.2.2.trans_eq (if_neg p).symm) (by decide)
  --> B : have f := x_i 2 (x_at 2 t (↑s.fst) (↑r.fst) 0 + ↑r.snd); f 0 = t ∧ f 1 = ↑s.fst ∧ f 2 = ↑r.fst ∧ f 3 = 0 ∧ f 4 = ↑r.snd
  refine ⟨by simp only [x_V, B]; exact congrArg (fun c => (p_bond t 1 (d_col t s.1 c) r.num : ℝ)) hs, fun v => ?_⟩
  --> v : x_V (x_at 2 t (↑s.fst) (↑r.fst) 0 + ↑r.snd) ≠ 0
  --> ⊢ Near … (alpha t s r) (x_alpha (x_at 2 t (↑s.fst) (↑r.fst) 0 + ↑r.snd))
  simp only [x_alpha, B, if_neg v]
  --> ⊢ Near … (alpha t s r) (x_sum (∑ x ∈ range (x_off 2 0 (d_ty t ↑s.fst) (d_ty t ↑r.fst) t_ne), x_mul (x_H (x_at 1 t (↑s.fst) (↑r.fst) 0 + x)) (x_phi (x_at 0 0 (d_ty t ↑s.fst) (d_ty t ↑r.fst) ↑r.snd + x))) (x_off 2 0 (d_ty t ↑s.fst) (d_ty t ↑r.fst) t_ne))
  refine near_series hs l (x_m t · * 4) (fun e he => Nat.mul_le_mul_right 4 (((given t).2.2.2.2.2 e he).1.trans ((H.side t F.2).m 1 one_lt_two e he))) fun z hz => ?_
  --> z : ℕ;  hz : z < x_off 2 0 (d_ty t ↑s.fst) (d_ty t ↑r.fst) t_ne
  --> ⊢ Near (… * 4) (unflat 2 0 (d_ty t ↑s.fst) (d_ty t ↑r.fst) (t_n (d_ty t ↑s.fst) 0) (fun e U T => ∑ a ∈ range (x_m t e), Lh t (↑s.fst) 0 0 e T a (dJ t 1 e a) * Lh t (↑r.fst) 0 0 e U a 1) z) (x_H (x_at 1 t (↑s.fst) (↑r.fst) 0 + z))
  simp only [x_H, A 1 z e.ge (hz.trans_eq (if_neg p).symm) (by decide)]
  --> ⊢ Near … … (x_pair t (↑s.fst) (↑r.fst) z)
  exact .const fun a _ => (near_L _).mul (near_L 2)

lemma rep_le (hn : n < 5) (hs : s.2.1 = 0) (q : Fin (d_no t)) (l : x_order t s.1 ≤ x_order t q) : ∑ c, term t n s ⟨q, c⟩ ≤ x_size t q * x_means t s.1 q n := by
  refine (?_ : _ → _) ((orb s.1.2).2.2.2.2 q q.2 n hn)
  --> ⊢ -1 < x_means t (↑s.fst) (↑q) n → ∑ c, term t n s ⟨q, c⟩ ≤ ↑(x_size t ↑q) * x_means t (↑s.fst) (↑q) n
  rw [x_means, if_neg (by simp [x_height, l])]
  --> ⊢ -1 < x_average t (↑s.fst) (↑q) n → ∑ c, term t n s ⟨q, c⟩ ≤ ↑(x_size t ↑q) * x_average t (↑s.fst) (↑q) n
  unfold x_average
  extract_lets ty tq m w S a err f u r T
  --> ty tq m : ℕ;  w S : ℕ → ℕ;  a : ℕ;  err f u r : ℝ;  T : ℕ → ℝ
  --> ⊢ (-1 < if err < 1 ∧ ∀ c < t_size tq, max (S c) (x_alpha (a + c)) < 4294967296 then (∑ c ∈ range (t_size tq), T c) / (↑(t_size tq) * fuzz) else -1) → ∑ c, term t n s ⟨q, c⟩ ≤ ↑(x_size t ↑q) * if err < 1 ∧ ∀ c < t_size tq, max (S c) (x_alpha (a + c)) < 4294967296 then (∑ c ∈ range (t_size tq), T c) / (↑(t_size tq) * fuzz) else -1
  split_ifs with h
  swap; /-> h : ¬(err < 1 ∧ ∀ c < t_size tq, max (S c) (x_alpha (a + c)) < 4294967296)  ⊢ -1 < -1 → ∑ c, term t n s ⟨q, c⟩ ≤ ↑(x_size t ↑q) * -1 -/ · exact fun h => h.false.elim
  --> h : err < 1 ∧ ∀ c < t_size tq, max (S c) (x_alpha (a + c)) < 4294967296
  --> ⊢ -1 < … → ∑ c, term t n s ⟨q, c⟩ ≤ ↑(x_size t ↑q) * ((∑ c ∈ range (t_size tq), T c) / (↑(t_size tq) * fuzz))
  refine fun _ => (div_le_iff₀' (size_pos q)).1 (div_le_div_of_nonneg_right ?_ (size_pos q).le |>.trans_eq (by rw [fuzz_eq, mul_one]; /-> x✝ : -1 < (∑ c ∈ range (t_size tq), T c) / (↑(t_size tq) * fuzz)  ⊢ ?m.117 x✝ / ↑(x_size t ↑q) = (∑ c ∈ range (t_size tq), T c) / ↑(t_size tq) -/ rfl))
  --> x✝ : -1 < (∑ c ∈ range (t_size tq), T c) / (↑(t_size tq) * fuzz)
  --> ⊢ ∑ c, term t n s ⟨q, c⟩ ≤ ∑ c ∈ range (t_size tq), T c
  refine (sum_le_sum fun c _ => ?_).trans (sum_range T).ge
  --> c : Fin (t_size (d_ty t ↑q));  x✝ : c ∈ univ  ⊢ term t n s ⟨q, c⟩ ≤ T ↑c
  have ⟨b, b'⟩ := max_lt_iff.1 ((h.2 c c.2).trans (c := 9223372036854775808) (by decide))
  --> b : S ↑c < 9223372036854775808;  b' : x_alpha (a + ↑c) < 9223372036854775808
  have ⟨(V : _ = (x_V (a + c) : ℝ)), N⟩ := near_alpha (r := ⟨q, c⟩) hs l
  --> V : (side t).V s ⟨q, c⟩ = ↑(x_V (a + ↑c))
  --> N : x_V (x_at 2 t (↑s.fst) (↑⟨q, c⟩.fst) 0 + ↑⟨q, c⟩.snd) ≠ 0 → Near (∑ z ∈ range (x_off 2 0 (d_ty t ↑s.fst) (d_ty t ↑⟨q, c⟩.fst) t_ne), (x_m t (x_dec 2 0 (d_ty t ↑s.fst) (d_ty t ↑⟨q, c⟩.fst) z) * 4 + 40 + 2)) (alpha t s ⟨q, c⟩) (x_alpha (x_at 2 t (↑s.fst) (↑⟨q, c⟩.fst) 0 + ↑⟨q, c⟩.snd))
  have A (k) (hk : k < 2) : x_V (a + c) * |alpha t s ⟨q, c⟩ ^ (k + 1) - x_val (x_alpha (a + c)) ^ (k + 1)| ≤ x_V (a + c) * err := by
    by_cases v : x_V (a + c) = 0
    --> v : x_V (a + ↑c) = 0
    · simp [v]
    --> v : ¬x_V (a + ↑c) = 0
    replace N : |_ - x_val (x_alpha (a + c))| ≤ err / 3 := ((N v).1 b').trans_eq (by simp only [err, Nat.cast_mul, m, ty, tq]; /-> ⊢ ↑(∑ x ∈ range (x_off 2 0 (d_ty t ↑s.fst) (d_ty t ↑q) t_ne), (x_m t (x_dec 2 0 (d_ty t ↑s.fst) (d_ty t ↑q) x) * 4 + 40 + 2)) * x_ulp = ↑3 * ↑(∑ x ∈ range (x_off 2 0 (d_ty t ↑s.fst) (d_ty t ↑q) t_ne), (x_m t (x_dec 2 0 (d_ty t ↑s.fst) (d_ty t ↑q) x) * 4 + 40 + 2)) * x_ulp / 3 -/ ring)
    --> N : |alpha t s ⟨q, c⟩ - x_val (x_alpha (a + ↑c))| ≤ err / 3
    have p := (abs_nonneg _).trans N
    --> p : 0 ≤ err / 3
    have o := val_le (le_of_max_le_right (h.2 c c.2).le)
    --> o : |x_val (x_alpha (a + ↑c))| ≤ 1
    gcongr
    --> ⊢ |alpha t s ⟨q, c⟩ ^ (k + 1) - x_val (x_alpha (a + ↑c)) ^ (k + 1)| ≤ err
    obtain rfl | rfl : k = 0 ∨ k = 1 := by omega
    --> ⊢ |alpha t s ⟨q, c⟩ ^ (0 + 1) - x_val (x_alpha (a + ↑c)) ^ (0 + 1)| ≤ err
    · rw [pow_one, pow_one]; /-> ⊢ |alpha t s ⟨q, c⟩ - x_val (x_alpha (a + ↑c))| ≤ err -/ linarith only [N, p]
    --> ⊢ |alpha t s ⟨q, c⟩ ^ (1 + 1) - x_val (x_alpha (a + ↑c)) ^ (1 + 1)| ≤ err
    · rw [sq, sq]; /-> ⊢ |alpha t s ⟨q, c⟩ * alpha t s ⟨q, c⟩ - x_val (x_alpha (a + ↑c)) * x_val (x_alpha (a + ↑c))| ≤ err -/ linarith only [mul_near o o N N, p, mul_le_mul_of_nonneg_left h.1.le p]
  simp only [term, T, kernel, V]
  by_cases hn : n < 2 <;> simp only [hn, if_true, if_false]
  swap
  --> hn : ¬n < 2
  --> ⊢ (if n = 2 then ↑(x_V (a + ↑c)) * alpha t s ⟨q, c⟩ ^ 2 else ↑(x_V (a + ↑c)) ^ (n - 2)) ≤ if n = 2 then ↑(x_V (a + ↑c)) * (x_val (x_alpha (a + ↑c)) ^ 2 + err) else ↑(x_V (a + ↑c) ^ (n - 2))
  · split
    --> h✝ : n = 2
    --> ⊢ ↑(x_V (a + ↑c)) * alpha t s ⟨q, c⟩ ^ 2 ≤ ↑(x_V (a + ↑c)) * (x_val (x_alpha (a + ↑c)) ^ 2 + err)
    · grw [mul_add, ← A 1 one_lt_two, ← le_abs_self, mul_sub, add_sub_cancel]
    --> h✝ : ¬n = 2  ⊢ ↑(x_V (a + ↑c)) ^ (n - 2) ≤ ↑(x_V (a + ↑c) ^ (n - 2))
    · rw [Nat.cast_pow]
  --> hn : n < 2
  --> ⊢ (↑(x_V (a + ↑c)) * (factor t n ↑s.fst * factor t n ↑q) * alpha t s ⟨q, c⟩ ^ (n + 1) - lead t n s * lead t n ⟨q, c⟩ - approx t n s ⟨q, c⟩) ^ 2 ≤ (r + if x_V (a + ↑c) = 0 then |u + x_val (S ↑c)| else |u + x_val (S ↑c) - ↑(x_V (a + ↑c)) * f * x_val (x_alpha (a + ↑c)) ^ (n + 1)| + ↑(x_V (a + ↑c)) * f * err) ^ 2
  replace N : Near (m * 43) (approx t n s ⟨q, c⟩) (S c) := by
    simp only [S, w, if_pos hn]
    --> ⊢ Near (m * 43) (approx t n s ⟨q, c⟩) (x_sum (∑ x ∈ range m, x_mul (x_fix (x_F t n (x_dec 2 0 ty tq x) (↑s.fst) ((x - x_off 2 0 ty tq (x_dec 2 0 ty tq x)) % t_n ty 0 (x_dec 2 0 ty tq x)) (↑q) ((x - x_off 2 0 ty tq (x_dec 2 0 ty tq x)) / t_n ty 0 (x_dec 2 0 ty tq x))) 2147483649 (t_kap (x_dec 2 0 ty tq x) * x_rho t n (x_charged (x_dec 2 0 ty tq x))) 2147483648) (x_phi (x_at 0 0 ty tq ↑c + x))) m)
    exact (near_series (r := ⟨q, c⟩) hs l 1 (by simp) fun z _ => .fix (by simp only [unflat, coef, ulp_eq, ty, tq]; push_cast; ring)).mono rfl (by simp; /-> ⊢ x_off 2 0 (d_ty t ↑s.fst) (d_ty t ↑q) t_ne ≤ m -/ rfl)
  have f0 : 0 ≤ f := by simp only [f, ulp_eq]; /-> ⊢ 0 ≤ ↑(x_par t (2 + n) ↑s.fst) * (1 / 2147483648) * (↑(x_par t (2 + n) ↑q) * (1 / 2147483648)) -/ positivity
  rw [ite_eq_right_iff.2 (by simp +contextual), ← sq_abs, abs_sub_comm, show lead t n s * lead t n ⟨q, c⟩ = u from (if_pos hn).symm, show factor t n s.1 * factor t n q = f from rfl]
  --> ⊢ |approx t n s ⟨q, c⟩ - (↑(x_V (a + ↑c)) * f * alpha t s ⟨q, c⟩ ^ (n + 1) - u)| ^ 2 ≤ (r + (… + ↑(x_V (a + ↑c)) * f * err)) ^ 2
  refine pow_le_pow_left₀ (abs_nonneg _) ((abs_sub_le ..).trans (add_le_add (N.1 b) ?_)) 2
  --> ⊢ |x_val (S ↑c) - …| ≤ … + ↑(x_V (a + ↑c)) * f * err
  grw [mul_right_comm _ f err, ← A n hn]
  --> ⊢ … ≤ … + ↑(x_V (a + ↑c)) * |alpha t s ⟨q, c⟩ ^ (n + 1) - x_val (x_alpha (a + ↑c)) ^ (n + 1)| * f
  refine le_trans (le_of_eq (congrArg _ (by ring))) ((abs_sub _ (x_V (a + c) * (alpha t s ⟨q, c⟩ ^ (n + 1) - x_val (x_alpha (a + c)) ^ (n + 1)) * f)).trans_eq (congrArg _ ?_))
  --> ⊢ |↑(x_V (a + ↑c)) * (alpha t s ⟨q, c⟩ ^ (n + 1) - x_val (x_alpha (a + ↑c)) ^ (n + 1)) * f| = …
  rw [abs_mul, abs_mul, abs_of_nonneg f0, Nat.abs_cast]

lemma row_le (hn : n < 5) (s : Col t) (q : Fin (d_no t)) : ∑ c, term t n s ⟨q, c⟩ ≤ x_size t q * x_mean t s.1 q n := by
  have E (s q) : ∑ c, term t n s ⟨q, c⟩ = ∑ c, term t n ⟨s.1, 0, (orbit F.2 s.1.2).size.pos⟩ ⟨q, c⟩ := by
    refine Col.induct F.2 s (by rintro ⟨_, _, _⟩ ⟨⟩; rfl) fun i hi s h => .trans ?_ h
    --> i : ℕ;  hi : i < 3
    --> h : ∑ c, term t n ((move ⋯ hi) s) ⟨q, c⟩ = ∑ c, term t n ⟨((move ⋯ hi) s).fst, ⟨0, ⋯⟩⟩ ⟨q, c⟩
    --> ⊢ ∑ c, term t n s ⟨q, c⟩ = ∑ c, term t n ((move ⋯ hi) s) ⟨q, c⟩
    rw [← sum_move hi q (term t n (move F.2 hi s))]
    --> ⊢ ∑ c, term t n s ⟨q, c⟩ = ∑ c, term t n ((move ⋯ hi) s) ((move ⋯ hi) ⟨q, c⟩)
    simp only [term, kernel, alpha, approx, series_move, V_move]
    rfl
  rw [x_mean]
  --> ⊢ ∑ c, term t n s ⟨q, c⟩ ≤ ↑(x_size t ↑q) * if x_order t ↑s.fst ≤ x_order t ↑q then x_means t (↑s.fst) (↑q) n else x_means t (↑q) (↑s.fst) n
  split_ifs with l
  --> l : x_order t ↑s.fst ≤ x_order t ↑q
  --> ⊢ ∑ c, term t n s ⟨q, c⟩ ≤ ↑(x_size t ↑q) * x_means t (↑s.fst) (↑q) n
  · exact (E ..).trans_le (rep_le hn rfl q l)
  --> l : ¬x_order t ↑s.fst ≤ x_order t ↑q
  --> ⊢ ∑ c, term t n s ⟨q, c⟩ ≤ ↑(x_size t ↑q) * x_means t (↑q) (↑s.fst) n
  have := sum_le_sum (s := univ) fun c _ => (E ⟨q, c⟩ s.1).trans_le (rep_le hn rfl _ (le_of_not_ge l))
  --> this : ∑ i, ∑ c, term t n ⟨q, i⟩ ⟨s.fst, c⟩ ≤ ∑ i, ↑(x_size t ↑s.fst) * x_means t (↑⟨⟨q, i⟩.fst, ⟨0, ⋯⟩⟩.fst) (↑s.fst) n
  have S (c d) : term t n ⟨q, c⟩ ⟨s.1, d⟩ = term t n ⟨s.1, d⟩ ⟨q, c⟩ := by
    rw [term, kernel, alpha_comm, approx, series_comm (by simp [x_F, l, le_of_not_ge l]), good.symm.apply, mul_comm (lead ..), mul_comm (factor ..)]
    rfl
  rw [sum_comm] at this
  --> this : ∑ y, ∑ x, term t n ⟨q, x⟩ ⟨s.fst, y⟩ ≤ …
  simp only [S, Fintype.sum_congr _ _ fun d => (E ⟨s.1, d⟩ q).trans (E s q).symm, Fin.sum_const, nsmul_eq_mul] at this
  --> this : ↑(t_size (d_ty t ↑s.fst)) * ∑ c, term t n s ⟨q, c⟩ ≤ ↑(t_size (d_ty t ↑q)) * (↑(x_size t ↑s.fst) * x_means t (↑q) (↑s.fst) n)
  exact le_of_mul_le_mul_left (this.trans_eq (mul_left_comm ..)) (size_pos s.1)

lemma mean_le (n) (s : Col t) (W : ℕ → ℝ) (h : ∀ q < d_no t, 0 ≤ W q) (hn : n < 5 := by omega) :
    ∑ r, term t n s r * W r.1 ≤ ∑ q ∈ range (d_no t), x_size t q * x_mean t s.1 q n * W q := by
  rw [sum_orb, sum_range]
  --> ⊢ ∑ o, ∑ c, term t n s ⟨o, c⟩ * W ↑⟨o, c⟩.fst ≤ ∑ i, ↑(x_size t ↑i) * x_mean t (↑s.fst) (↑i) n * W ↑i
  exact sum_le_sum fun q _ => (sum_mul ..).ge.trans (mul_le_mul_of_nonneg_right (row_le hn s q) (h q q.2))

lemma sum_size (f : ℕ → ℝ) : ∑ s : Col t, f s.1 / x_size t s.1 = ∑ o ∈ range (d_no t), f o :=
  (sum_col fun o _ => f o / x_size t o).trans (sum_lt fun o h => by rw [sum_const, card_range, nsmul_eq_mul]; /-> ⊢ ↑(t_size (d_ty t o)) * (f o / ↑(x_size t o)) = f o -/ exact mul_div_cancel₀ _ (size_pos ⟨o, h⟩).ne')

theorem kernel_le {l} (hn : n < 2) (hl : l < 2) (hy : l = 0 → Inv (shift F.2) y) (hx : l = 0 → Inv (shift F.2) x) :
    Le (fun s r => kernel t n s r - lead t n s * lead t n r) (x_size t ·.1) (x_a t n l) y x := by
  refine (approx_le hn hl hy hx).add (.fro (size_pos ·.1) ((sum_le_sum fun s _ => ?_).trans_eq (sum_size _)))
  --> s : Col t;  x✝ : s ∈ univ
  --> ⊢ ∑ r, (… - approx t n s r) ^ 2 * (↑(x_size t ↑r.fst))⁻¹ / ↑(x_size t ↑s.fst) ≤ (∑ q ∈ range (d_no t), x_mean t (↑s.fst) q n) / ↑(x_size t ↑s.fst)
  rw [← sum_div]
  --> ⊢ (∑ i, (kernel t n s i - lead t n s * lead t n i - approx t n s i) ^ 2 * (↑(x_size t ↑i.fst))⁻¹) / ↑(x_size t ↑s.fst) ≤ …
  gcongr
  --> ⊢ ∑ i, … ≤ ∑ q ∈ range (d_no t), x_mean t (↑s.fst) q n
  simpa only [term, if_pos hn] using (mean_le n s (fun q => (x_size t q)⁻¹) fun _ _ => by positivity).trans_eq
    (sum_lt fun o h => mul_div_cancel_left₀ _ (size_pos ⟨o, h⟩).ne')

end E0
end
end

section -- E0.Main
/-! Soundness of parts/crude.py.  Owner: helper5. -/

set_option maxHeartbeats 100000

noncomputable section

namespace E0

open Numerics Finset Blk
open scoped Matrix

def ratio (t n : ℕ) (s : Col t) := gain t s.1 ^ (n + 1) / factor t n s.1

lemma total_le {t l y n} (h : y < n) : x_total t l y ≤ x_max t l n := by
  induction h <;> rw [x_max]
  --> ⊢ x_total t l y ≤ if y.succ = 0 then 0 else max (x_total t l (y.succ - 1)) (x_max t l (y.succ - 1))
  exacts [le_max_left .., le_max_of_le_right ‹_›]

variable {t n l i k e : ℕ} {x y : Col t → ℝ} [H : Ok]

section
variable [F : Given t]

lemma unscale {a b} (hn : n < 2) (h : Le (kernel t n) (x_size t ·.1) a (ratio t n * y) (ratio t n * x)) (l : a ≤ b) :
    Le (fun s r => (side t).V s r * (side t).G s r 0 0 ^ (n + 1)) (x_metric t n ·.1) b y x := by
  have p (s : Col t) : factor t n s.1 ≠ 0 := mul_ne_zero (par_ne s.1.2 _) ulp_pos.ne'
  refine .scale (h.trans (mul_le_mul_of_nonneg_right l (by positivity))) (fun s r => ?_) fun s => ?_
  --> s r : Col t
  --> ⊢ (side t).V s r * (side t).G s r 0 0 ^ (n + 1) = kernel t n s r * (ratio t n s * ratio t n r)
  · rw [G_zero, kernel, ratio, ratio, mul_pow, mul_pow]
    --> ⊢ (side t).V s r * (alpha t s r ^ (n + 1) * (gain t ↑s.fst ^ (n + 1) * gain t ↑r.fst ^ (n + 1))) = (side t).V s r * (factor t n ↑s.fst * factor t n ↑r.fst) * alpha t s r ^ (n + 1) * (gain t ↑s.fst ^ (n + 1) / factor t n ↑s.fst * (gain t ↑r.fst ^ (n + 1) / factor t n ↑r.fst))
    field_simp [p s, p r]
  --> s : Col t  ⊢ x_metric t n ↑s.fst = ↑(x_size t ↑s.fst) * ratio t n s ^ 2
  · rw [ratio, div_pow, pow_right_comm]
    --> ⊢ x_metric t n ↑s.fst = ↑(x_size t ↑s.fst) * ((gain t ↑s.fst ^ 2) ^ (n + 1) / factor t n ↑s.fst ^ 2)
    exact mul_div_assoc ..

lemma inv_ratio (h : Inv (shift F.2) x) : Inv (shift F.2) (ratio t n * x) := fun s => congrArg (ratio t n s * ·) (h s)

lemma std {u} : letI f (s : Col t) := x_top t * x_metric t 0 s.1 * x_norm t s.1 1 1; Block (side t).V (side t).G (shift F.2) u 0 1 0 1 f f := by
  have u := ulp_pos
  --> u : 0 < x_ulp  ⊢ Block (side t).V (side t).G (shift ⋯) u✝ 0 1 0 1 … …
  refine blk_std (S := Col t) (Z := Zs t) good (L := L2) (J := J2) (w := (weight t 1 ·.1)) (a := x_top t) (m := (x_metric t 0 ·.1)) (R := (x_norm t ·.1 1 1)) G_eq
    (fun z x ix y => ?_) (fun s => (norm_L one_lt_two (fun _ => rfl) s).1 1 one_lt_two) fun s => by rw [x_top, x_a, x_metric, x_unit]; /-> s : Col t  ⊢ (long) -/ positivity
  --> z : Zs t;  x : Col t → Idx → ℝ;  ix : Inv (shift ⋯) x;  y : Col t → ℝ
  --> ⊢ Le (fun s r => (side t).V s r * (side t).G s r 0 0 ^ 1) (fun x => x_metric t 0 ↑x.fst) (x_top t * weight t 1 ↑z.fst) y fun s => (x s ᵥ* L2 s) z
  have K {y x} := kernel_le (t := t) (y := y) (x := x) two_pos one_lt_two nofun nofun
  --> K : ∀ {y x : Col t → ℝ}, Le (fun s r => kernel t 0 s r - lead t 0 s * lead t 0 r) (fun x => ↑(x_size t ↑x.fst)) (x_a t 0 1) y x
  rw [weight]
  --> ⊢ Le … (fun x => x_metric t 0 ↑x.fst) (x_top t * if x_charged ↑z.fst = 0 then 1 else ↑(x_weight t 1) * x_ulp) y fun s => (x s ᵥ* L2 s) z
  split_ifs with c
  --> c : x_charged ↑z.fst = 0
  --> ⊢ Le … (fun x => x_metric t 0 ↑x.fst) (x_top t * 1) y fun s => (x s ᵥ* L2 s) z
  · refine unscale two_pos (.add (.fro (size_pos ·.1) (c := (∑ s, lead t 0 s ^ 2 / x_size t s.1) ^ 2) ?_) K) ?_
    --> ⊢ ∑ s, ∑ r, (lead t 0 s * lead t 0 r) ^ 2 * (↑(x_size t ↑r.fst))⁻¹ / ↑(x_size t ↑s.fst) ≤ (∑ s, lead t 0 s ^ 2 / ↑(x_size t ↑s.fst)) ^ 2
    · rw [sq, sum_mul_sum]
      --> ⊢ … ≤ ∑ i, ∑ j, lead t 0 i ^ 2 / ↑(x_size t ↑i.fst) * (lead t 0 j ^ 2 / ↑(x_size t ↑j.fst))
      exact sum_le_sum fun _ _ => sum_le_sum fun _ _ => le_of_eq (by ring)
    --> ⊢ √((∑ s, lead t 0 s ^ 2 / ↑(x_size t ↑s.fst)) ^ 2) + x_a t 0 1 ≤ x_top t * 1
    rw [Real.sqrt_sq (by positivity), mul_one, add_comm, x_top, ← sum_size]
    --> ⊢ x_a t 0 1 + ∑ s, lead t 0 s ^ 2 / ↑(x_size t ↑s.fst) ≤ max (x_a t 0 1 + ∑ s, x_val (x_u t 0 ↑s.fst) ^ 2 / ↑(x_size t ↑s.fst)) (x_a t 0 1 / (↑(x_weight t 1) * x_ulp))
    exact le_max_left ..
  --> c : ¬x_charged ↑z.fst = 0
  --> ⊢ Le … (fun x => x_metric t 0 ↑x.fst) (x_top t * (↑(x_weight t 1) * x_ulp)) y fun s => (x s ᵥ* L2 s) z
  refine unscale two_pos (K.perp ((sum_orb _).trans (sum_eq_zero fun o _ => ?_)))
    ((div_le_iff₀ (mul_pos (Nat.cast_pos.2 (lt_min (by decide) (given t).2.2.2.1)) u)).1 (le_max_right ..))
  --> o : Fin (d_no t);  x✝ : o ∈ univ
  --> ⊢ ∑ c, lead t 0 ⟨o, c⟩ * (ratio t 0 * fun s => (x s ᵥ* L2 s) z) ⟨o, c⟩ = 0
  simp only [lead, ratio, Pi.mul_apply, ← mul_sum]
  --> ⊢ x_val (x_u t 0 ↑o) * (gain t ↑o ^ (0 + 1) / factor t 0 ↑o * ∑ i, (x ⟨o, i⟩ ᵥ* L2 ⟨o, i⟩) z) = 0
  refine mul_eq_zero_of_right _ (mul_eq_zero_of_right _ (sum_comm.trans (sum_eq_zero fun a _ => ?_)))
  --> a : Idx;  x✝ : a ∈ univ  ⊢ ∑ x_1, x ⟨o, x_1⟩ a * (fun i => L2 ⟨o, x_1⟩ i z) a = 0
  simp only [L2, Matrix.of_apply, mul_sum, ← mul_assoc]
  --> ⊢ ∑ x_1, ∑ x_2, x ⟨o, x_1⟩ a * Lz t ⟨o, x_1⟩ a ↑z.fst ↑z.snd.1 ↑x_2 * ⋯.choose x_2 z.snd.2.2 = 0
  refine sum_comm.trans (sum_eq_zero fun k _ => (sum_mul ..).symm.trans (mul_eq_zero_of_left ?_ _))
  --> k : Fin (x_m t ↑z.fst);  x✝ : k ∈ univ  ⊢ ∑ i, x ⟨o, i⟩ a * Lz t ⟨o, i⟩ a ↑z.fst ↑z.snd.1 ↑k = 0
  simp only [Lz, lift, Space.vec, mul_ite, mul_zero, sum_ite_irrel, sum_const_zero, ite_eq_right_iff, mul_sum, mul_left_comm (x ..)]
  --> ⊢ ↑a.1 < t_ns (d_ty t ↑o) ∧ ↑a.2.1 < d_chi t ↑o ↑a.1 ∧ ↑a.2.2 < t_d (d_ty t ↑o) ↑a.1 → ∑ x_1, ∑ x_2 ∈ range (t_n (d_ty t ↑o) ↑a.1 ↑z.fst), ↑(dL t 1 (↑o) (↑a.1) (↑a.2.1) (↑z.fst) x_2 ↑k) * (x ⟨o, x_1⟩ a * iota (d_ty t ↑o) (↑a.1) (↑z.fst) x_2 ↑a.2.2 ↑x_1 ↑z.snd.1) = 0
  exact fun v => sum_comm.trans (sum_eq_zero fun T hT => (mul_sum ..).symm.trans <| mul_eq_zero_of_right _ <|
    perp (y := (x · a)) (fun s => congrFun (ix s) a) c o v.1 z.1.2 (mem_range.1 hT) v.2.2 z.2.1.2)

lemma norm_J (s : Col t) : type_of% (norm_L (W := (|J2 (t := t) ·|)) two_pos (by simp [weight, x_weight, ulp_eq]) s) := norm_L two_pos (by simp [weight, x_weight, ulp_eq]) s

lemma w_eq (s : Col t) (b) (hb : b < 2) : nsq (cut b ((side t).C s · 0)) = x_w t s.1 b := by
  have v := has_zero s.1
  --> v : (fibre t ↑s.fst).Has 0
  refine (sum_congr rfl fun a _ => ?_).trans (((fibre_fits F.2 _ s.1.2).sum fun j i p => if p = 0 then if j = 0 then
    if min i 1 = b then (dC t s.1 0 i 0 ^ 2 : ℝ) else 0 else 0 else 0).trans ?_)
  --> a : Idx;  x✝ : a ∈ univ
  --> ⊢ cut b (fun x => (side t).C s x 0) a ^ 2 = (fibre t ↑s.fst).vec (fun j i p => if p = 0 then if j = 0 then if min i 1 = b then ↑(dC t (↑s.fst) 0 i 0) ^ 2 else 0 else 0 else 0) a
  · simp only [cut, side, Space.kron, Space.mat, Space.vec, Matrix.of_apply, if_pos v]
    simp only [Prod.ext_iff, Fin.ext_iff, Prod.fst_zero, Prod.snd_zero, Fin.val_zero]
    clear v
    grind
  --> ⊢ ((fibre t ↑s.fst).sum fun j i p => if p = 0 then if j = 0 then if min i 1 = b then ↑(dC t (↑s.fst) 0 i 0) ^ 2 else 0 else 0 else 0) = x_w t (↑s.fst) b
  rw [Space.sum, sum_only (orb s.1.2).1.1 fun _ _ h => by simp [h.symm]]
  --> ⊢ (∑ a ∈ range ((fibre t ↑s.fst).m 0), ∑ q ∈ range ((fibre t ↑s.fst).d 0), if q = 0 then if 0 = 0 then if min a 1 = b then ↑(dC t (↑s.fst) 0 a 0) ^ 2 else 0 else 0 else 0) = x_w t (↑s.fst) b
  simp only [dC, signed, Int.cast_sub, Int.cast_natCast]
  --> ⊢ (∑ x ∈ range (d_chi t (↑s.fst) 0), ∑ x_1 ∈ range (t_d (d_ty t ↑s.fst) 0), if x_1 = 0 then if True then if min x 1 = b then (↑(d_C t (↑s.fst) 0 x 0 % 2 ^ (31 + 1)) - ↑(2 ^ 31)) ^ 2 else 0 else 0 else 0) = x_w t (↑s.fst) b
  simp [x_w, x_rows, (orb s.1.2).1]

variable (h : (side t).n0 = a_val (12 * t + 0) ∧ (side t).o0 = a_val (12 * t + 1) ∧ (side t).e0 = a_val (12 * t + 2))
include h

lemma row (hi : i < 2) (hk : k < 2) (he : e < 64) : Row (side t).V (side t).G i k (x_W t e ·.1) (x_row t i k e ·.1) := by
  by_cases z : i = 0 ∧ k = 0
  --> z : i = 0 ∧ k = 0
  · obtain ⟨rfl, rfl⟩ := z
    --> hi hk : 0 < 2
    --> ⊢ Row (side t).V (side t).G 0 0 (fun x => x_W t e ↑x.fst) fun x => x_row t 0 0 e ↑x.fst
    refine row_zero.mono fun s => (mul_le_mul_of_nonneg_left (mean_le 2 s _ fun q h => mul_nonneg (sq_nonneg (gain t q)) ((orb h).2.2.1 e he).le)
      (sq_nonneg (gain t s.1))).trans' ((sum_le_sum fun r _ => le_of_eq ?_).trans (mul_sum ..).ge)
    --> s r : Col t;  x✝ : r ∈ univ
    --> ⊢ (side t).V s r * (side t).G s r 0 0 ^ 2 * x_W t e ↑r.fst = gain t ↑s.fst ^ 2 * (term t 2 s r * (gain t ↑r.fst ^ 2 * x_W t e ↑r.fst))
    rw [G_zero, term, if_neg (by decide), if_pos rfl]
    --> ⊢ (side t).V s r * (alpha t s r * (gain t ↑s.fst * gain t ↑r.fst)) ^ 2 * x_W t e ↑r.fst = gain t ↑s.fst ^ 2 * ((side t).V s r * alpha t s r ^ 2 * …)
    ring
  --> z : ¬(i = 0 ∧ k = 0)
  have c0 : 0 ≤ if k = 0 then |x_gain t (64 + e)| else 0 := by positivity
  refine (Row.extend good (w := (63 / 64 * x_w t ·.1 0)) (e := (63 * x_w t ·.1 1)) (β := (x_lam t * x_norm t ·.1 2 1 + x_res t)) (γ := (x_norm t ·.1 0)) hk c0
    (fun _ => by rw [x_w]; positivity) (fun k hk s r => G_eq s r ▸ ((norm_J s).1 i hi).mul ((norm_J r).1 k hk)) ?_).mono fun s => ?_
  swap
  --> s : Col t
  --> ⊢ x_norm t (↑s.fst) 0 i * ∑ r, (side t).V s r * (x_norm t (↑r.fst) 0 k * max 0 (x_W t e ↑r.fst - (if k = 0 then |x_gain t (64 + e)| else 0) * (63 / 64 * x_w t (↑r.fst) 0)) + x_norm t (↑r.fst) 0 1 * ((if k = 0 then |x_gain t (64 + e)| else 0) * (63 * x_w t (↑r.fst) 1))) + (if k = 0 then |x_gain t (64 + e)| else 0) * (x_lam t * x_norm t (↑s.fst) 2 1 + x_res t) ≤ x_row t i k e ↑s.fst
  · have p (o i) : 0 ≤ x_norm t o 0 i := by rw [x_norm, x_unit, ulp_eq]; /-> ⊢ 0 ≤ (2251799813685248 / (↑(x_par t (0 / 2) o) * fuzz)) ^ 2 * (↑(x_gam t o 0 i) * (1 / 2147483648)) -/ positivity
    refine le_of_le_of_eq (add_le_add (mul_le_mul_of_nonneg_left (le_trans ?_ (mean_le 3 s _ fun q _ => ?_)) (p ..)) le_rfl) (if_neg z).symm
    --> ⊢ … ≤ ∑ r, term t 3 s r * (x_norm t (↑r.fst) 0 k * max 0 (x_W t e ↑r.fst - … * (63 / 64 * x_w t (↑r.fst) 0)) + x_norm t (↑r.fst) 0 1 * ((if k = 0 then |x_gain t (64 + e)| else 0) * (63 * x_w t (↑r.fst) 1)))
    · exact sum_le_sum fun r _ => (congrArg (· * _) (pow_one _)).ge
    --> q : ℕ;  x✝ : q < d_no t
    --> ⊢ 0 ≤ x_norm t q 0 k * max 0 (x_W t e q - … * (63 / 64 * x_w t q 0)) + x_norm t q 0 1 * (… * (63 * x_w t q 1))
    · exact add_nonneg (mul_nonneg (p ..) le_sup_left) (mul_nonneg (p ..) (by rw [x_w]; /-> ⊢ 0 ≤ … * (63 * ∑ i ∈ range (x_rows t q 0 0), if min i 1 = 1 then (↑(d_C t q 0 i 0 % 4294967296) - 2147483648) ^ 2 else 0) -/ positivity))
  --> ⊢ (if k = 0 then |x_gain t (64 + e)| else 0) = 0 ∨ ∀ (s : Col t) (v : Idx → ℝ), ∑ r, (side t).V s r * (63 / 64 * x_w t (↑r.fst) 0 * nsq (cut k (cut i v ᵥ* (side t).G s r)) - 63 * x_w t (↑r.fst) 1 * nsq (cut 1 (cut i v ᵥ* (side t).G s r))) ≤ (x_lam t * x_norm t (↑s.fst) 2 1 + x_res t) * nsq (cut i v)
  obtain rfl | k0 := eq_or_ne k 0
  swap; /-> k0 : k ≠ 0 -/ · exact .inl (if_neg k0)
  --> hk : 0 < 2;  z : ¬(i = 0 ∧ 0 = 0);  c0 : 0 ≤ if 0 = 0 then |x_gain t (64 + e)| else 0
  --> ⊢ (if 0 = 0 then |x_gain t (64 + e)| else 0) = 0 ∨ ∀ (s : Col t) (v : Idx → ℝ), ∑ r, (side t).V s r * (63 / 64 * x_w t (↑r.fst) 0 * nsq (cut 0 (cut i v ᵥ* (side t).G s r)) - …) ≤ …
  obtain rfl : i = 1 := by omega
  --> ⊢ … ∨ ∀ (s : Col t) (v : Idx → ℝ), ∑ r, (side t).V s r * (63 / 64 * x_w t (↑r.fst) 0 * nsq (cut 0 (cut 1 v ᵥ* (side t).G s r)) - 63 * x_w t (↑r.fst) 1 * nsq (cut 1 (cut 1 v ᵥ* (side t).G s r))) ≤ … * nsq (cut 1 v)
  simp only [← w_eq _ 0 two_pos, ← w_eq _ 1 one_lt_two, x_res, ← h.1, ← h.2.1, ← h.2.2]
  --> ⊢ (if True then |x_gain t (64 + e)| else 0) = 0 ∨ ∀ (s : Col t) (v : Idx → ℝ), ∑ x, (side t).V s x * (63 / 64 * nsq (cut 0 fun x_1 => (side t).C x x_1 0) * nsq (cut 0 (cut 1 v ᵥ* (side t).G s x)) - 63 * nsq (cut 1 fun x_1 => (side t).C x x_1 0) * nsq (cut 1 (cut 1 v ᵥ* (side t).G s x))) ≤ (x_lam t * x_norm t (↑s.fst) 2 1 + √((side t).e0 - 2 * x_lam t * (side t).o0 + x_lam t ^ 2 * (side t).n0)) * nsq (cut 1 v)
  refine .inr (row_res good (given t).2.2.1 norm_C (le_of_eq ?_))
  --> ⊢ ∑ s, fro (∑ r, (side t).V s r • ((side t).G s r * (side t).C r * ((side t).G s r * (side t).C r)ᵀ) - x_lam t • ((side t).C s * ((side t).C s)ᵀ)) = … + x_lam t ^ 2 * (side t).n0
  have h := (side_valid F.2).3
  --> h : (side t).Jᵀ = (side t).J
  generalize side t = r at h
  --> r : Ctm.Side ℝ (Col t) Idx Idx Idx;  h : r.Jᵀ = r.J
  --> ⊢ ∑ s, fro (∑ r_1, r.V s r_1 • (r.G s r_1 * r.C r_1 * (r.G s r_1 * r.C r_1)ᵀ) - x_lam t • (r.C s * (r.C s)ᵀ)) = r.e0 - 2 * x_lam t * r.o0 + x_lam t ^ 2 * r.n0
  have e (s) : ∑ y, r.V s y • (r.G s y * r.C y * (r.G s y * r.C y)ᵀ) = r.Pz s := by
    open Matrix in simp only [Ctm.Side.Pz, Ctm.Side.Nz, Ctm.Side.lz, Ctm.Side.G, Ctm.Side.Yz, Matrix.mul_sum, Matrix.sum_mul, Matrix.mul_smul,
      Matrix.smul_mul, transpose_mul, transpose_transpose, h, Matrix.mul_assoc]
  simp only [e, Ctm.Side.e0, Ctm.Side.o0, Ctm.Side.n0, Ctm.hsq, Ctm.hs, mul_sum, ← sum_sub_distrib,
    ← sum_add_distrib, fro, Matrix.sub_apply, Matrix.smul_apply, smul_eq_mul]
  --> ⊢ ∑ x, ∑ x_1, ∑ x_2, (r.Pz x x_1 x_2 - x_lam t * (r.C x * (r.C x)ᵀ) x_1 x_2) ^ 2 = ∑ x, ∑ x_1, ∑ x_2, (r.Pz x x_1 x_2 * r.Pz x x_1 x_2 - 2 * x_lam t * ((r.C x * (r.C x)ᵀ) x_1 x_2 * r.Pz x x_1 x_2) + x_lam t ^ 2 * ((r.C x * (r.C x)ᵀ) x_1 x_2 * (r.C x * (r.C x)ᵀ) x_1 x_2))
  iterate 3 refine sum_congr rfl fun _ _ => ?_
  --> x✝⁵ : Col t;  x✝⁴ : x✝⁵ ∈ univ;  x✝³ : Idx;  x✝² : x✝³ ∈ univ;  x✝¹ : Idx;  x✝ : x✝¹ ∈ univ
  --> ⊢ (r.Pz x✝⁵ x✝³ x✝¹ - x_lam t * (r.C x✝⁵ * (r.C x✝⁵)ᵀ) x✝³ x✝¹) ^ 2 = r.Pz x✝⁵ x✝³ x✝¹ * r.Pz x✝⁵ x✝³ x✝¹ - 2 * x_lam t * ((r.C x✝⁵ * (r.C x✝⁵)ᵀ) x✝³ x✝¹ * r.Pz x✝⁵ x✝³ x✝¹) + x_lam t ^ 2 * ((r.C x✝⁵ * (r.C x✝⁵)ᵀ) x✝³ x✝¹ * (r.C x✝⁵ * (r.C x✝⁵)ᵀ) x✝³ x✝¹)
  ring

lemma second (hl : l < 2) {σ} (e : l = 0 → σ = shift F.2) : Model.Second (Strip.E0 (side t).V (side t).G) (Prod.map σ id) (x_b t l) := by
  refine second_E0 (u := lead t 1 * ratio t 1) (c := (x_block t l · · · ·.1)) good (fun p hp q hq => ?_) fun s p hp => ?_
  swap
  --> s : Col t;  p : ℕ;  hp : p < 4
  --> ⊢ ∑ q ∈ range 4, x_block t l 0 p q ↑s.fst ≤ x_b t l ∧ ∑ q ∈ range 4, x_block t l 1 q p ↑s.fst ≤ x_b t l
  · have y : s.1 * 4 + p < 4 * d_no t := by omega
    simpa only [x_total, if_pos y, digit hp, max_le_iff] using! total_le (t := t) (l := l) y
  --> p : ℕ;  hp : p < 4;  q : ℕ;  hq : q < 4
  --> ⊢ Block (side t).V (side t).G σ (lead t 1 * ratio t 1) (p / 2) (p % 2) (q / 2) (q % 2) (fun x4 => x_block t l 0 p q ↑x4.fst) fun x4 => x_block t l 1 p q ↑x4.fst
  simp only [x_block, if_true, one_ne_zero, if_false]
  have ⟨i, j, k, m, a, b⟩ : p / 2 < 2 ∧ p % 2 < 2 ∧ q / 2 < 2 ∧ q % 2 < 2 ∧ 32 * l + 8 * p + 2 * q < 64 ∧ 32 * l + 8 * p + 2 * q + 1 < 64 := by omega
  have W {e} (he : e < 64) (s : Col t) := (orb s.1.2).2.2.1 e he
  --> W : ∀ {e : ℕ}, e < 64 → ∀ (s : Col t), 0 < x_W t e ↑s.fst  ⊢ (long)
  split_ifs with z d
  --> z : p = 0 ∧ q = 0
  --> ⊢ Block (side t).V (side t).G σ (lead t 1 * ratio t 1) (p / 2) (p % 2) (q / 2) (q % 2) (fun x4 => x_a t 1 l * x_metric t 1 ↑x4.fst) fun x4 => x_a t 1 l * x_metric t 1 ↑x4.fst
  · obtain ⟨rfl, rfl⟩ := z
    --> hp : 0 < 4;  i : 0 / 2 < 2;  j : 0 % 2 < 2;  hq : 0 < 4;  k : 0 / 2 < 2;  m : 0 % 2 < 2
    --> a : 32 * l + 8 * 0 + 2 * 0 < 64;  b : 32 * l + 8 * 0 + 2 * 0 + 1 < 64
    --> ⊢ Block (side t).V (side t).G σ (lead t 1 * ratio t 1) (0 / 2) (0 % 2) (0 / 2) (0 % 2) … …
    exact blk_zero good fun y x iy ix u => unscale one_lt_two ((kernel_le one_lt_two hl (fun z => inv_ratio (e z ▸ iy)) fun z => inv_ratio (e z ▸ ix)).perp
      ((sum_congr rfl fun _ _ => mul_assoc ..).symm.trans u)) le_rfl
  --> z : ¬(p = 0 ∧ q = 0);  d : l = 0 ∧ p = q ∧ p < 3
  --> ⊢ Block (side t).V (side t).G σ (lead t 1 * ratio t 1) (p / 2) (p % 2) (q / 2) (q % 2) (fun x4 => x_top t * x_metric t 0 ↑x4.fst * x_norm t (↑x4.fst) 1 1) fun x4 => x_top t * x_metric t 0 ↑x4.fst * x_norm t (↑x4.fst) 1 1
  · obtain ⟨rfl, rfl, _⟩ := d
    --> hl : 0 < 2;  e : 0 = 0 → σ = shift ⋯;  right✝ : p < 3;  hq : p < 4;  k : p / 2 < 2;  m : p % 2 < 2
    --> z : ¬(p = 0 ∧ p = 0);  a : 32 * 0 + 8 * p + 2 * p < 64;  b : 32 * 0 + 8 * p + 2 * p + 1 < 64
    --> ⊢ Block (side t).V (side t).G σ (lead t 1 * ratio t 1) (p / 2) (p % 2) (p / 2) (p % 2) … …
    rw [e rfl]
    --> ⊢ Block (side t).V (side t).G (shift ⋯) (lead t 1 * ratio t 1) (p / 2) (p % 2) (p / 2) (p % 2) … …
    obtain rfl | rfl : p = 1 ∨ p = 2 := by omega
    --> ⊢ Block (side t).V (side t).G (shift ⋯) (lead t 1 * ratio t 1) (1 / 2) (1 % 2) (1 / 2) (1 % 2) … …
    exacts [std, std.flip good]
  --> z : ¬(p = 0 ∧ q = 0);  d : ¬(l = 0 ∧ p = q ∧ p < 3);  h✝ : p / 2 + q % 2 < q / 2 + p % 2
  --> ⊢ Block (side t).V (side t).G σ (lead t 1 * ratio t 1) (p / 2) (p % 2) (q / 2) (q % 2) (fun x4 => x_row t (p % 2) (q % 2) (32 * l + 8 * p + 2 * q) ↑x4.fst / x_W t (32 * l + 8 * p + 2 * q + 1) ↑x4.fst) fun x4 => x_row t (q / 2) (p / 2) (32 * l + 8 * p + 2 * q + 1) ↑x4.fst / x_W t (32 * l + 8 * p + 2 * q) ↑x4.fst
  exacts [((row h j m a).blk good (row h k i b) (W a) (W b)).flip good, (row h i k a).blk good (row h m j b) (W a) (W b)]

end

theorem crude (X : Facts_crude) (E : Checked) (ht : t < d_sides) (l : 0 < d_level t) :
    Model.Crude (Strip.E0 (side t).V (side t).G) (Prod.map (shift ht) id) (x_b t) (x_X t) := by
  have F := Given.mk X ht
  --> F : Given t
  have h := basic E ht l
  --> h : (side t).n0 = a_val (12 * t + 0) ∧ (side t).o0 = a_val (12 * t + 1) ∧ (side t).e0 = a_val (12 * t + 2)
  refine ⟨second h two_pos fun _ => rfl, second (σ := id) h one_lt_two nofun, fro_E0.trans_le ?_⟩
  --> ⊢ ∑ s, ∑ r, fro ((side t).G s r) ^ 2 * (side t).V s r ^ 2 ≤ x_X t
  have p (o) : 0 ≤ x_fro t o := by rw [x_fro]; /-> ⊢ 0 ≤ ∑ j ∈ range (t_ns (d_ty t o)), ↑(t_d (d_ty t o) j) * (x_unit t 0 o ^ 2 * ∑ i ∈ range (x_rows t o j 0), ∑ k ∈ range (x_rows t o j 0), (↑(x_abs (x_S t o j 0 i k) + x_err t o j 0) * x_ulp) ^ 2) -/ positivity
  rw [x_X, ← sum_size]
  --> ⊢ … ≤ ∑ s, ↑(x_size t ↑s.fst) * (x_fro t ↑s.fst * ∑ q ∈ range (d_no t), ↑(x_size t q) * x_mean t (↑s.fst) q 4 * x_fro t q) / ↑(x_size t ↑s.fst)
  refine sum_le_sum fun s _ => ?_
  --> s : Col t;  x✝ : s ∈ univ
  --> ⊢ ∑ r, fro ((side t).G s r) ^ 2 * (side t).V s r ^ 2 ≤ ↑(x_size t ↑s.fst) * (x_fro t ↑s.fst * ∑ q ∈ range (d_no t), ↑(x_size t q) * x_mean t (↑s.fst) q 4 * x_fro t q) / ↑(x_size t ↑s.fst)
  have := p s.1
  --> this : 0 ≤ x_fro t ↑s.fst
  grw [mul_div_cancel_left₀ _ (size_pos _).ne', ← mean_le 4 s _ fun q _ => p q, mul_sum]
  --> ⊢ ∑ r, fro ((side t).G s r) ^ 2 * (side t).V s r ^ 2 ≤ ∑ i, x_fro t ↑s.fst * (term t 4 s i * x_fro t ↑i.fst)
  refine sum_le_sum fun r _ => ?_
  --> r : Col t;  x✝ : r ∈ univ
  --> ⊢ fro ((side t).G s r) ^ 2 * (side t).V s r ^ 2 ≤ x_fro t ↑s.fst * (term t 4 s r * x_fro t ↑r.fst)
  rw [mul_comm (term ..), ← mul_assoc, G_eq]
  --> ⊢ fro (L2 s * Matrix.diagonal J2 * (L2 r)ᵀ) ^ 2 * (side t).V s r ^ 2 ≤ x_fro t ↑s.fst * x_fro t ↑r.fst * term t 4 s r
  exact mul_le_mul_of_nonneg_right ((fro_le _ _).trans (mul_le_mul ((norm_J s).2 rfl) ((norm_J r).2 rfl) (by positivity) this)) (sq_nonneg _)

end E0
end
end

section -- Eng.Dot
/-! Arithmetic modulo `q`, and the packed dot products.  Owner: helper7. -/

noncomputable section

namespace Eng

open Numerics Finset Ma Blk

/-- `rfl`, checked only by the kernel. -/
elab "kernel_rfl" : tactic => Lean.Elab.Tactic.liftMetaFinishingTactic fun g => do
  g.assign (← Lean.Meta.mkEqRefl (← Lean.instantiateMVars (← g.getType)).consumeMData.appArg!)

macro "rfl!" : term => `(by kernel_rfl)

/-! The fields of a step, and of a kind of run: see eng/prog.py. -/
scoped notation "op%" n:max => e_prog n % 16
scoped notation "far%" n:max => e_prog n / 16 % 2
scoped notation "c%" n:max => e_prog n / 32 % 8
scoped notation "hk%" n:max => e_prog n / 256 % 4
scoped notation "x%" n:max => e_prog n / 1024 % 2
scoped notation "mat%" n:max => e_prog n / 2048 % 8
scoped notation "in1%" n:max => e_prog n / 16384 % 128
scoped notation "in2%" n:max => e_prog n / 2097152 % 128
scoped notation "c1%" n:max => e_prog n / 268435456 % 32
scoped notation "c2%" n:max => e_prog n / 8589934592 % 32
scoped notation "cond%" n:max => e_prog n / 274877906944 % 64
scoped notation "run%" n:max => e_prog n / 17592186044416 % 32
scoped notation "sign%" n:max => e_prog n / 562949953421312 % 2
scoped notation "rop%" k:max => e_run k % 16
scoped notation "rc%" k:max => e_run k / 32 % 8
scoped notation "rx%" k:max => e_run k / 1024 % 2
scoped notation "rp%" k:max => e_run k / 2048 % 8

/-- `Ws ph t J` is the tape of a job.  Nothing is known about it. -/
class Env extends Ok where
  (q y : ℕ) (Ws : (ph t J x : ℕ) → ℕ) (big : Big q) (facts : Facts_eng)

export Env (q y Ws)
scoped notation "𝔽" => ZMod q

variable [E : Env] {R : ℕ → ℕ → ℕ} {t o j e T x k : ℕ}

instance bigEnv : Big q := E.big

def W (t J : ℕ) := Ws (e_phase t J % d_sides) t J

theorem ne38 : t_ne = 38 := E.facts.1.1
theorem pred_cast : ((q - 1 : ℕ) : 𝔽) = -1 := by simp [Nat.cast_pred (NeZero.pos q)]

theorem pow_cast (b n) : (e_pow n q b : 𝔽) = b ^ n := by
  induction n using Nat.strong_induction_on generalizing b with | _ n ih
  --> ih : ∀ m < n, ∀ (b : ℕ), ↑(e_pow m q b) = ↑b ^ m
  rw [e_pow]
  --> ⊢ ↑(if n = 0 then 1 else (e_pow (n / 2) q (b * b % q) * if n % 2 ≠ 0 then b else 1) % q) = ↑b ^ n
  split; /-> h✝ : n = 0  ⊢ ↑1 = ↑b ^ n -/ · simp [*]
  --> h✝ : ¬n = 0  ⊢ ↑((e_pow (n / 2) q (b * b % q) * if n % 2 ≠ 0 then b else 1) % q) = ↑b ^ n
  rw [ZMod.natCast_mod, Nat.cast_mul, ih _ (by omega)]
  --> ⊢ ↑(b * b % q) ^ (n / 2) * ↑(if n % 2 ≠ 0 then b else 1) = ↑b ^ n
  conv_rhs => rw [← n.div_add_mod 2, pow_add, pow_mul]
  --> ⊢ ↑(b * b % q) ^ (n / 2) * ↑(if n % 2 ≠ 0 then b else 1) = (↑b ^ 2) ^ (n / 2) * ↑b ^ (n % 2)
  rcases n.mod_two_eq_zero_or_one with h | h <;> simp [h, sq]

theorem inv_cast (x) : (e_inv q x : 𝔽) = (x : 𝔽)⁻¹ := by
  have := E.big.ge
  --> this : 2 ^ 29 ≤ q
  rw [e_inv, pow_cast, ZMod.natCast_mod]
  --> ⊢ ↑x ^ (q - 2) = (↑x)⁻¹
  by_cases h : (x : 𝔽) = 0
  --> h : ↑x = 0
  · rw [h, zero_pow (by omega), inv_zero]
  --> h : ¬↑x = 0
  · exact eq_inv_of_mul_eq_one_left (by rw [← pow_succ, show q - 2 + 1 = q - 1 by omega, ZMod.pow_card_sub_one_eq_one h])

theorem signed_cast (w v) : (e_signed q v (2 ^ w) : 𝔽) = signed w v := by rw [signed, Int.cast_sub, Int.cast_natCast]; /-> ⊢ ↑(e_signed q v (2 ^ w)) = ↑(v % 2 ^ (w + 1)) - ↑(2 ^ w) -/ simp [e_signed, pred_cast, pow_succ', sub_eq_add_neg]
theorem signed31 (v) : (e_signed q v 2147483648 : 𝔽) = signed 31 v := signed_cast 31 v
theorem signed47 (v) : (e_signed q v 140737488355328 : 𝔽) = signed 47 v := signed_cast 47 v
theorem sign_cast (a) : (e_sign q t x e a : 𝔽) = dJ t x e a := by rw [dJ, Int.cast_sub, Int.cast_natCast]; /-> ⊢ ↑(e_sign q t x e a) = ↑(d_J t x e a % 3) - ↑1 -/ simp [e_sign, pred_cast, sub_eq_add_neg]
theorem bias_cast (v) : ((v % 4294967296 : ℕ) : 𝔽) + bias' q = signed 31 v := by simp [bias', ← signed31, e_signed]

theorem small (a) : a % q < 4294967296 := (a.mod_lt (NeZero.pos q)).trans (E.big.lt.trans (by decide))

theorem fold_cast (x) : (e_fold48' x (r48' q) : 𝔽) = x := by
  conv_rhs => rw [← x.mod_add_div' 281474976710656]
  --> ⊢ ↑(e_fold48' x (r48' q)) = ↑(x % 281474976710656 + x / 281474976710656 * 281474976710656)
  simp [e_fold48', r48', Nat.mod_eq_of_lt (small _)]

open Lean.Parser.Tactic in
macro "casts" "[" ls:simpLemma,* "]" l:(location)? : tactic => `(tactic| simp only [ZMod.natCast_mod, Nat.cast_add, Nat.cast_mul, Nat.cast_sum,
  Nat.cast_ite, Nat.cast_zero, Nat.cast_one, pred_cast, inv_cast, signed31, signed47, sign_cast, bias_cast, fold_cast, $[$ls:simpLemma],*] $(l)?)

omit E in
theorem sum_pairs {A} [AddCommMonoid A] (f : ℕ → A) (m n) : ∑ x ∈ range (m * n), f x = ∑ i ∈ range m, ∑ j ∈ range n, f (i * n + j) := by
  induction m <;> simp [Nat.succ_mul, sum_range_add, *]

def half (i w : ℕ) := if i % 2 ≠ 0 then w / 8589934592 else w % 4294967296
def cell (A : ℕ → ℕ) (u i : ℕ) : 𝔽 := half i (A (max u 7 - i % 16 / 2))

theorem half_pack (i a b) : (half i (a % q + 8589934592 * (b % q)) : 𝔽) = if i % 2 ≠ 0 then b else a := by
  have := small a
  --> this : a % q < 4294967296
  rw [← ZMod.natCast_mod (ite ..), half]
  --> ⊢ ↑(if i % 2 ≠ 0 then (a % q + 8589934592 * (b % q)) / 8589934592 else (a % q + 8589934592 * (b % q)) % 4294967296) = ↑((if i % 2 ≠ 0 then b else a) % q)
  congr 1; /-> ⊢ … = (if i % 2 ≠ 0 then b else a) % q -/ split <;> omega

theorem cells (A B a b : ℕ → ℕ) (n) : (((∑ c ∈ range n, let p i := e_pp' (A (max (a c) 7 - i)) (B (max (b c) 7 - i))
    e_fold48' (p 7 + (p 6 + (p 5 + (p 4 + (p 3 + (p 2 + (p 1 + p 0))))))) (r48' q)) % q : ℕ) : 𝔽) =
      ∑ i ∈ range (n * 16), cell A (a (i / 16)) i * cell B (b (i / 16)) i := by
  rw [sum_pairs, ZMod.natCast_mod, Nat.cast_sum]
  --> ⊢ ∑ x ∈ range n, ↑(let p := fun i => e_pp' (A (max (a x) 7 - i)) (B (max (b x) 7 - i)); …) = ∑ i ∈ range n, ∑ j ∈ range 16, cell A (a ((i * 16 + j) / 16)) (i * 16 + j) * cell B (b ((i * 16 + j) / 16)) (i * 16 + j)
  refine sum_lt fun c _ => ?_
  --> c : ℕ;  x✝ : c < n
  --> ⊢ ↑(let p := fun i => e_pp' (A (max (a c) 7 - i)) (B (max (b c) 7 - i)); …) = ∑ j ∈ range 16, cell A (a ((c * 16 + j) / 16)) (c * 16 + j) * cell B (b ((c * 16 + j) / 16)) (c * 16 + j)
  have (A) (a : ℕ → ℕ) (i) (hi : i < 16) : cell A (a ((c * 16 + i) / 16)) (c * 16 + i) = cell A (a c) i := by
    simp only [cell, half, Nat.mul_add_mod_self_right, show (c * 16 + i) / 16 = c ∧ (c * 16 + i) % 2 = i % 2 by omega]
  rw [sum_lt fun i hi => by rw [this A a i hi, this B b i hi]]
  --> ⊢ … = ∑ i ∈ range 16, cell A (a c) i * cell B (b c) i
  simp [fold_cast, e_pp', sum_range_succ_comm, cell, half, add_assoc]

/-- Entry `i % 16` of cell `x` of the runs. -/
def pad (R : ℕ → ℕ → ℕ) (x i : ℕ) : 𝔽 := padded' q R (e_desc x) (i % 16)

omit E in
theorem in_cell (x i) : (max (8 * x + 7) 7 - i % 16 / 2) / 8 = x ∧ (max (8 * x + 7) 7 - i % 16 / 2) % 8 = 7 - i % 16 / 2 := by omega

theorem cell_V (x i) : cell (V' q R) (8 * x + 7) i = pad R x i := by
  simp only [cell, V', half_pack, in_cell, pad]
  --> ⊢ ↑(if i % 2 ≠ 0 then padded' q R (e_desc x) ((7 - (7 - i % 16 / 2)) * 2 + 1) else padded' q R (e_desc x) ((7 - (7 - i % 16 / 2)) * 2)) = ↑(padded' q R (e_desc x) (i % 16))
  split <;> congr 2 <;> omega

theorem cell_V2 (x i) : cell (V2' q R) (8 * x + 7) i = pad R (e_prod x % 4294967296) i * pad R (e_prod x / 4294967296) i := by
  have h (x) : 8 * x + (7 - i % 16 / 2) = max (8 * x + 7) 7 - i % 16 / 2 := by omega
  simp only [← cell_V, cell, V2', half_pack, in_cell, h]
  unfold half
  split <;> exact Nat.cast_mul ..

def dotAt (R : ℕ → ℕ → ℕ) (t J a s : ℕ) : 𝔽 := ∑ i ∈ range (a / 4294967296 * 16), pad R (a % 4294967296 + i / 16) i * entry' W t J s i

theorem scaled_cast (J w a s) : (scaled' q W R t J w a s : 𝔽) = w * dotAt R t J a s := by
  have : (dot' q W R t J a s : 𝔽) = _ := .trans rfl! (cells (V' q R) (W t J) (fun c => 8 * (a % 4294967296 + c) + 7) (s - 8 * ·) (a / 4294967296))
  --> this : ↑(dot' q W R t J a s) = ∑ i ∈ range (a / 4294967296 * 16), cell (V' q R) (8 * (a % 4294967296 + i / 16) + 7) i * cell (W t J) (s - 8 * (i / 16)) i
  casts [scaled', this, cell_V, dotAt]
  --> ⊢ (if w ≠ 0 ∧ a / 4294967296 ≠ 0 then ↑w * ∑ x ∈ range (a / 4294967296 * 16), pad R (a % 4294967296 + x / 16) x * cell (W t J) (s - 8 * (x / 16)) x else 0) = ↑w * ∑ i ∈ range (a / 4294967296 * 16), pad R (a % 4294967296 + i / 16) i * ↑(entry' W t J s i)
  split_ifs with h; /-> h : w ≠ 0 ∧ a / 4294967296 ≠ 0  ⊢ ↑w * ∑ x ∈ range (a / 4294967296 * 16), pad R (a % 4294967296 + x / 16) x * cell (W t J) (s - 8 * (x / 16)) x = ↑w * ∑ i ∈ range (a / 4294967296 * 16), pad R (a % 4294967296 + i / 16) i * ↑(entry' W t J s i) -/ · rfl
  --> h : ¬(w ≠ 0 ∧ a / 4294967296 ≠ 0)
  --> ⊢ 0 = ↑w * ∑ i ∈ range (a / 4294967296 * 16), pad R (a % 4294967296 + i / 16) i * ↑(entry' W t J s i)
  rcases not_and_or.1 h with h | h <;> simp [not_not.1 h]

theorem phi_cast (x) : (phi' q R x : 𝔽) = ∑ i ∈ range (e_pair x / 4503599627370496 * 16),
    cell (V2' q R) (8 * (e_pair x % 67108864 + i / 16) + 7) i * cell (V' q R) (8 * (e_pair x / 67108864 % 67108864 + i / 16) + 7) i :=
  .trans rfl! (cells _ _ (fun c => 8 * (_ + c) + 7) (fun c => 8 * (_ + c) + 7) _)

def es (p : Prop) [Decidable p] : Finset ℕ := if p then {40} else range 38

structure Leg (t o j e T : ℕ) : Prop where (t_lt : t < d_sides) (o_lt : o < d_no t) (j_lt : j < t_ns (d_ty t o)) (lt : T < e_legs t o j e)

omit E in
theorem legs_eq (he : e < 38) : e_legs t o j e = t_n (d_ty t o) j e := if_pos he

theorem Leg.L {i a} (l : Leg t o j e T) (he : e < 38) (hx : x < 2) (hi : i < d_chi t o j) (ha : a < d_m t x e) :
    signed 31 (d0_val (e_Lat t x o j e T % 4294967296 + i * (e_Lat t x o j e T / 4294967296) + a)) = dL t x o j i e T a :=
  congrArg _ (one_ne_zero.ite_eq_left_iff.1 (((E.facts.2.1 e (by omega) t l.1 o l.2 j l.3 T l.4).2.resolve_left he.not_ge).1 x hx) i hi a ha)

def val (R : ℕ → ℕ → ℕ) (k t o j e T i : ℕ) : 𝔽 := value' q R (rop% k) (rp% k) (d_ty t o) t o j e T i

theorem padded_eq {w c n} (h : w / 68719476736 % 32 = k ∧ w / 67108864 % 32 = d_ty t o ∧ w / 2147483648 % 32 = j ∧ w % 64 = e ∧ w / 64 % 32 = T ∧
    w / 2199023255552 % 512 = c ∧ w / 1125899906842624 = n ∧ (rop% k = 12 ∨ w / 2048 % 32 = t ∧ w / 65536 % 1024 = o)) (i) :
    padded' q R w i = if 16 * c + i < n then val R k t o j e T (16 * c + i) else 0 := by
  simp only [padded', h, Nat.cast_ite, Nat.cast_zero, val]
  --> ⊢ (if 16 * c + i < n then ↑(value' q R (e_run k % 16) (e_run k / 2048 % 8) (d_ty t o) (w / 2048 % 32) (w / 65536 % 1024) j e T (16 * c + i)) else 0) = if 16 * c + i < n then ↑(value' q R (e_run k % 16) (e_run k / 2048 % 8) (d_ty t o) t o j e T (16 * c + i)) else 0
  rcases h.2.2.2.2.2.2.2 with h | h
  --> h : e_run k % 16 = 12
  · simp only [value', if_pos h]
  --> h : w / 2048 % 32 = t ∧ w / 65536 % 1024 = o
  · rw [h.1, h.2]

theorem Leg.run (l : Leg t o j e T) (R k) (hk : k < 27) (he : e ∈ es (rx% k ≠ 0)) :
    let a := e_at k (e_lg (e_blk t o j) e + T); let n := e_len (rc% k) t o j e
    a / 4294967296 = (15 + n) / 16 ∧ ∀ i < (15 + n) / 16 * 16, pad R (a % 4294967296 + i / 16) i = if i < n then val R k t o j e T i else 0 := by
  have : e < 41 ∧ e / 38 * (e - 39) = rx% k ∧ ¬(e = 38 ∨ e = 39) := by
    unfold es at he
    --> he : e ∈ if e_run k / 1024 % 2 ≠ 0 then {40} else range 38
    split_ifs at he
    --> h✝ : e_run k / 1024 % 2 ≠ 0;  he : e ∈ {40}
    · rw [mem_singleton.1 he]; /-> ⊢ 40 < 41 ∧ 40 / 38 * (40 - 39) = e_run k / 1024 % 2 ∧ ¬(40 = 38 ∨ 40 = 39) -/ omega
    --> h✝ : ¬e_run k / 1024 % 2 ≠ 0;  he : e ∈ range 38
    · rw [mem_range] at he; rw [Nat.div_eq_of_lt he]; /-> he : e < 38  ⊢ e < 41 ∧ 0 * (e - 39) = e_run k / 1024 % 2 ∧ ¬(e = 38 ∨ e = 39) -/ omega
  obtain ⟨a, b⟩ := one_ne_zero.ite_eq_left_iff.1 ((((E.facts.2.1 e this.1 t l.1 o l.2 j l.3 T l.4).1 k hk).neg_resolve_left this.2.1).resolve_left this.2.2)
  --> a : e_at k (e_lg (e_blk t o j) e + T) / 4294967296 = (15 + e_len (e_run k / 32 % 8) t o j e) / 16
  --> b : ∀ c < e_at k (e_lg (e_blk t o j) e + T) / 4294967296, (fun w c => if w / 68719476736 % 32 = k ∧ w / 67108864 % 32 = d_ty t o ∧ w / 2147483648 % 32 = j ∧ w % 64 = e ∧ w / 64 % 32 = T ∧ w / 2199023255552 % 512 = c ∧ w / 1125899906842624 = e_len (e_run k / 32 % 8) t o j e ∧ (e_run k % 16 = 12 ∨ w / 2048 % 32 = t ∧ w / 65536 % 1024 = o) then 1 else 0) (e_desc (e_at k (e_lg (e_blk t o j) e + T) % 4294967296 + c)) c = 1
  refine ⟨a, fun i hi => ?_⟩
  --> i : ℕ;  hi : i < (15 + e_len (e_run k / 32 % 8) t o j e) / 16 * 16
  --> ⊢ pad R (e_at k (e_lg (e_blk t o j) e + T) % 4294967296 + i / 16) i = if i < e_len (e_run k / 32 % 8) t o j e then val R k t o j e T i else 0
  rw [pad, padded_eq (one_ne_zero.ite_eq_left_iff.1 (b (i / 16) (a ▸ Nat.div_lt_of_lt_mul (mul_comm _ 16 ▸ hi)))), Nat.div_add_mod]

theorem sum_cut {m n} (h : m ≤ n) (f : ℕ → 𝔽) : (∑ i ∈ range n, if i < m then f i else 0) = ∑ i ∈ range m, f i := by
  rw [← sum_filter]
  --> ⊢ ∑ a ∈ range n with a < m, f a = ∑ i ∈ range m, f i
  congr 1; ext; /-> ⊢ a✝ ∈ {a ∈ range n | a < m} ↔ a✝ ∈ range m -/ simpa using (lt_of_lt_of_le · h)

theorem sum_pad {n} {f g : ℕ → 𝔽} (h : ∀ i < (15 + n) / 16 * 16, f i = if i < n then g i else 0) : ∑ i ∈ range ((15 + n) / 16 * 16), f i = ∑ i ∈ range n, g i := by
  rw [sum_lt h, sum_cut (by omega)]

theorem Leg.dot (l : Leg t o j e T) (hk : k < 27) (he : e ∈ es (rx% k ≠ 0)) (u J s) :
    dotAt R u J (e_at k (e_lg (e_blk t o j) e + T)) s = ∑ i ∈ range (e_len (rc% k) t o j e), val R k t o j e T i * entry' W u J s i := by
  obtain ⟨a, b⟩ := l.run R k hk he
  --> a : e_at k (e_lg (e_blk t o j) e + T) / 4294967296 = (15 + e_len (e_run k / 32 % 8) t o j e) / 16
  --> b : ∀ i < (15 + e_len (e_run k / 32 % 8) t o j e) / 16 * 16, pad R (e_at k (e_lg (e_blk t o j) e + T) % 4294967296 + i / 16) i = if i < e_len (e_run k / 32 % 8) t o j e then val R k t o j e T i else 0
  rw [dotAt, a]
  --> ⊢ ∑ i ∈ range ((15 + e_len (e_run k / 32 % 8) t o j e) / 16 * 16), pad R (e_at k (e_lg (e_blk t o j) e + T) % 4294967296 + i / 16) i * ↑(entry' W u J s i) = …
  exact sum_pad fun i hi => by rw [b i hi, ite_mul, zero_mul]

def Phi (R : ℕ → ℕ → ℕ) (p t o j e T h T2 : ℕ) : 𝔽 := phi' q R (e_phi p (e_lg (e_blk t o j) h + T2) + (e_lg (e_blk t o j) e + T))

theorem Leg.phi {p h T2} (l : Leg t o j e T) (l' : Leg t o j h T2) (he : e < 38) (hh : h < 38) (hp : p < 4) (n : e_need p t e ≠ 0) :
    Phi R p t o j e T h T2 = ∑ c ∈ range (t_size (d_ty t o)), ∑ a ∈ range (t_d (d_ty t o) j), (∑ k ∈ range (t_dim e), R 3 k * leg (d_ty t o) j e T a c k : 𝔽) *
      rho' q R p t (d_col t o c) * ((∑ k ∈ range (t_dim h), R 5 k * leg (d_ty t o) j h T2 a c k : 𝔽) / t_M (d_ty t o) j a) := by
  obtain ⟨A, B⟩ := one_ne_zero.ite_eq_left_iff.1 ((((E.facts.2.1 e (by omega) t l.1 o l.2 j l.3 T l.4).2.resolve_left he.not_ge).2 p hp).resolve_left n)
  --> A : ∀ c < e_at 10 (e_lg (e_blk t o j) e + T) / 4294967296, e_prod (e_ru p (e_lg (e_blk t o j) e + T) + c) % 4294967296 = e_at 10 (e_lg (e_blk t o j) e + T) % 4294967296 + c ∧ e_prod (e_ru p (e_lg (e_blk t o j) e + T) + c) / 4294967296 = e_at (6 + p) (e_lg (e_blk t o j) 40) % 4294967296 + c
  --> B : ∀ h < 38, ∀ T2 < t_n (d_ty t o) j h, (fun w lx => if w % 67108864 = e_ru p (e_lg (e_blk t o j) e + T) ∧ w / 67108864 % 67108864 = e_at 11 lx % 4294967296 ∧ w / 4503599627370496 = e_at 10 (e_lg (e_blk t o j) e + T) / 4294967296 then 1 else 0) (e_pair (e_phi p (e_lg (e_blk t o j) h + T2) + (e_lg (e_blk t o j) e + T))) (e_lg (e_blk t o j) h + T2) = 1
  replace B := one_ne_zero.ite_eq_left_iff.1 (B h hh T2 (l'.4.trans_eq (legs_eq hh)))
  --> B : e_pair … % 67108864 = e_ru p (e_lg (e_blk t o j) e + T) ∧ e_pair (e_phi p (e_lg (e_blk t o j) h + T2) + (e_lg (e_blk t o j) e + T)) / 67108864 % 67108864 = e_at 11 (e_lg (e_blk t o j) h + T2) % 4294967296 ∧ e_pair (e_phi p (e_lg (e_blk t o j) h + T2) + (e_lg (e_blk t o j) e + T)) / 4503599627370496 = e_at 10 (e_lg (e_blk t o j) e + T) / 4294967296
  have k : e_run 10 = 204 ∧ e_run 11 = 2252 ∧ rop% (6 + p) = 11 ∧ rc% (6 + p) = 6 ∧ rx% (6 + p) = 1 ∧ rp% (6 + p) = p := by
    clear * - hp; decide +revert +kernel
  have a := l.run R 10 (by decide) (mem_range.2 he)
  --> a : have a := e_at 10 (e_lg (e_blk t o j) e + T); have n := e_len (e_run 10 / 32 % 8) t o j e; a / 4294967296 = (15 + n) / 16 ∧ ∀ i < (15 + n) / 16 * 16, pad R (a % 4294967296 + i / 16) i = if i < n then val R 10 t o j e T i else 0
  have b := l'.run R 11 (by decide) (mem_range.2 hh)
  --> b : have a := e_at 11 (e_lg (e_blk t o j) h + T2); have n := e_len (e_run 11 / 32 % 8) t o j h; a / 4294967296 = (15 + n) / 16 ∧ ∀ i < (15 + n) / 16 * 16, pad R (a % 4294967296 + i / 16) i = if i < n then val R 11 t o j h T2 i else 0
  have c := Leg.run (e := 40) ⟨l.1, l.2, l.3, one_pos⟩ R (6 + p) (by omega) (by simp [es, k])
  --> c : have a := e_at (6 + p) (e_lg (e_blk t o j) 40 + 0); have n := e_len (e_run (6 + p) / 32 % 8) t o j 40; a / 4294967296 = (15 + n) / 16 ∧ ∀ i < (15 + n) / 16 * 16, pad R (a % 4294967296 + i / 16) i = if i < n then val R (6 + p) t o j 40 0 i else 0
  simp only [k, e_len, add_zero, Nat.reduceDiv, Nat.reduceMod, Nat.reduceEqDiff, ↓reduceIte] at a b c
  --> a : e_at 10 (e_lg (e_blk t o j) e + T) / 4294967296 = (15 + t_size (d_ty t o) * t_d (d_ty t o) j) / 16 ∧ ∀ i < (15 + t_size (d_ty t o) * t_d (d_ty t o) j) / 16 * 16, pad R (e_at 10 (e_lg (e_blk t o j) e + T) % 4294967296 + i / 16) i = if i < t_size (d_ty t o) * t_d (d_ty t o) j then val R 10 t o j e T i else 0
  --> b : e_at 11 (e_lg (e_blk t o j) h + T2) / 4294967296 = (15 + t_size (d_ty t o) * t_d (d_ty t o) j) / 16 ∧ ∀ i < (15 + t_size (d_ty t o) * t_d (d_ty t o) j) / 16 * 16, pad R (e_at 11 (e_lg (e_blk t o j) h + T2) % 4294967296 + i / 16) i = if i < t_size (d_ty t o) * t_d (d_ty t o) j then val R 11 t o j h T2 i else 0
  --> c : e_at (6 + p) (e_lg (e_blk t o j) 40) / 4294967296 = (15 + t_size (d_ty t o) * t_d (d_ty t o) j) / 16 ∧ ∀ i < (15 + t_size (d_ty t o) * t_d (d_ty t o) j) / 16 * 16, pad R (e_at (6 + p) (e_lg (e_blk t o j) 40) % 4294967296 + i / 16) i = if i < t_size (d_ty t o) * t_d (d_ty t o) j then val R (6 + p) t o j 40 0 i else 0
  simp only [Phi, phi_cast, cell_V, cell_V2, B, a.1]
  --> ⊢ ∑ x ∈ range ((15 + t_size (d_ty t o) * t_d (d_ty t o) j) / 16 * 16), pad R (e_prod (e_ru p (e_lg (e_blk t o j) e + T) + x / 16) % 4294967296) x * pad R (e_prod (e_ru p (e_lg (e_blk t o j) e + T) + x / 16) / 4294967296) x * pad R (e_at 11 (e_lg (e_blk t o j) h + T2) % 4294967296 + x / 16) x = …
  refine (sum_pad (g := fun i => val R 10 t o j e T i * val R (6 + p) t o j 40 0 i * val R 11 t o j h T2 i) fun i hi => ?_).trans ?_
  --> i : ℕ;  hi : i < (15 + t_size (d_ty t o) * t_d (d_ty t o) j) / 16 * 16
  --> ⊢ pad R (e_prod (e_ru p (e_lg (e_blk t o j) e + T) + i / 16) % 4294967296) i * pad R (e_prod (e_ru p (e_lg (e_blk t o j) e + T) + i / 16) / 4294967296) i * pad R (… + i / 16) i = if i < t_size (d_ty t o) * t_d (d_ty t o) j then val R 10 t o j e T i * val R (6 + p) t o j 40 0 i * val R 11 t o j h T2 i else 0
  · simp only [A (i / 16) (a.1 ▸ Nat.div_lt_of_lt_mul (mul_comm _ 16 ▸ hi)), a.2 i hi, b.2 i hi, c.2 i hi, ite_zero_mul_ite_zero, and_self]
  --> ⊢ ∑ i ∈ range (t_size (d_ty t o) * t_d (d_ty t o) j), val R 10 t o j e T i * val R (6 + p) t o j 40 0 i * val R 11 t o j h T2 i = …
  refine (sum_pairs ..).trans (sum_lt fun c _ => sum_lt fun a ha => ?_)
  --> c : ℕ;  x✝ : c < t_size (d_ty t o);  a : ℕ;  ha : a < t_d (d_ty t o) j
  --> ⊢ val R 10 t o j e T (c * t_d (d_ty t o) j + a) * val R (6 + p) t o j 40 0 (c * t_d (d_ty t o) j + a) * val R 11 t o j h T2 (c * t_d (d_ty t o) j + a) = …
  casts [val, value', k, Nat.reduceDiv, Nat.reduceMod, Nat.reduceEqDiff, ↓reduceIte, legsum', inv']
  simp [leg, add_comm (c * _) a, Nat.add_mul_div_right _ _ ha.pos, Nat.div_eq_of_lt ha, Nat.mod_eq_of_lt ha, div_eq_mul_inv]

end Eng
end
end

section -- Eng.Sum
/-! The round as a sum of equations, with no mention of jobs or addresses.  Owner: helper7. -/

noncomputable section

namespace Eng

open Numerics Finset Ma Blk

set_option synthInstance.maxSize 2000

abbrev jobOf (t n h o) := e_job (hk% n) (e_side t n) h o
def kind (n r : ℕ) := if r = 2 then run% n else c% n
def pull (n r : ℕ) := if r = 2 then min (mat% n) 2 + 1 else 0

abbrev Like (c c' : ℕ) := c = c' ∨ c = 0 ∧ c' = 3 ∨ c = 1 ∧ c' = 4

theorem Like.len {c c'} (h : Like c c') : e_len c = e_len c' := by rcases h with h | h | h <;> simp [funext_iff, e_len, e_m, h]

theorem reads : ∀ n < 138, ∀ r < 3, e_times n r ≠ 0 → hk% (e_from n r) = hk% n ∧ (op% n ≠ 9 → r < 2 ∨ 1 < op% n →
    kind n r < 27 ∧ Like (rc% (kind n r)) (c% (e_from n r)) ∧ (2 < c% (e_from n r) → hk% n = 0 ∧ rx% (kind n r) = 0)) := by decide +kernel

theorem nb_ne {t n h} (e : e_nb t n h ≠ 0) : e_on t (cond% n) ≠ 0 ∧ (hk% n < 2 ∧ h < 38 ∨ 1 < hk% n ∧ 36 + hk% n = h) := by
  obtain ⟨a, e⟩ := ite_ne_left_iff.1 e
  --> a : ¬e_on t (e_prog n / 274877906944 % 64) = 0
  --> e : 0 ≠ if 1 < e_prog n / 256 % 4 then if h = 36 + e_prog n / 256 % 4 then 1 else 0 else if 38 ≤ h then 0 else if e_prog n / 256 % 4 ≠ 0 then d_m (p_far t (e_prog n / 1024 % 2)) (e_prog n / 1024 % 2) h else (f_pos t h (d_no t) 0 + f_n t h - 1) / f_n t h
  refine ⟨a, (Nat.lt_or_ge _ 2).imp (fun k => ⟨k, ?_⟩) fun k => ⟨k, ?_⟩⟩
  --> k : e_prog n / 256 % 4 < 2  ⊢ h < 38
  · exact not_le.1 (ite_ne_left_iff.1 ((if_neg (Nat.not_le.2 k)).symm.trans_ne e.symm)).1
  --> k : 1 < e_prog n / 256 % 4  ⊢ 36 + e_prog n / 256 % 4 = h
  · exact (ite_ne_right_iff.1 ((if_pos k).symm.trans_ne e.symm)).1.symm

variable [E : Env] (R : ℕ → ℕ → ℕ) (t : ℕ)

/-- Entry `(e, T, i)` of row `(h, b, o, j, T2)` of step `n`. -/
def wit (n h b o j e T i T2 : ℕ) : 𝔽 := if 2 < c% n → e = h then witness' W t (jobOf t n h o) n h b o j T2 e T i else 0

def Dot (m k h b o j T2 e T) := ∑ i ∈ range (e_len (c% m) (e_side t m) o j e), val R k (e_side t m) o j e T i * wit t m h b o j e T i T2
def tau (n f i : ℕ) : 𝔽 := if c% n = 2 then 1 else R f i
def base (o j T2 : ℕ) : 𝔽 := R 6 o * R 7 j * R 5 T2

def Lin (n m k h o j T2) (w : (e T b : ℕ) → 𝔽) := ∑ e ∈ es (rx% k ≠ 0),
  tau R n 2 e * ∑ T ∈ range (e_legs (e_side t m) o j e), ∑ b ∈ range (e_nb t n h), w e T b * Dot R t m k h b o j T2 e T

def wt (n r h o j T2 e T b : ℕ) := (if op% n ≠ 3 then base R o j T2 else if pull n r = 3 then mass' q R (e_side t n) else 1) *
  (if op% n = 3 then Phi R (pull n r) (e_side t (e_from n r)) o j e T h T2 else tau R n 3 T) * R 1 b

def Main (n r h o j T2 : ℕ) : 𝔽 := if op% n = 9 then claim' q W t (jobOf t (e_from n r) h o) n h o j T2 else
  if r < 2 ∨ 1 < op% n then Lin R t n (e_from n r) (kind n r) h o j T2 (wt R t n r h o j T2) else
  base R o j T2 * if op% n = 0 then (gramrow' q R t n h o j T2 : 𝔽) else first' q y R t n h o j T2

def extra (n h o j T2 : ℕ) (U : ℕ → 𝔽) (_ T b : ℕ) := tau R n 3 T * (-1 * (R 6 o * R 7 j) * t_g (d_ty t o) j h T2 * U b)
def uses (J n h o j T2 b : ℕ) : 𝔽 := ∑ i ∈ range 6, used' q W R t J (e_use (n / 2 * 6 + i)) o j h T2 b

def Rows (c u h) (F : (o j T2 : ℕ) → 𝔽) := ∑ o ∈ range (d_no u), coef' q t c o * ∑ j ∈ range (t_ns (d_ty u o)), ∑ T2 ∈ range (e_legs u o j h), F o j T2
def Term (n r h) := Rows t (e_times n r) (e_side t (e_from n r)) h (Main R t n r h)
def Eqn (n h) := if e_nb t n h ≠ 0 then ∑ r ∈ range 3, Term R t n r h else 0
def Ext (n h) (U : (o j T2 b : ℕ) → 𝔽) := Rows t 1 (e_side t n) h fun o j T2 => Lin R t n n (c% n) h o j T2 (extra R t n h o j T2 (U o j T2))

variable {R t} {n m k r h o j T2 : ℕ}

theorem coef_0 : coef' q t 0 o = 0 := show 0 % q * _ % q * _ % q = 0 by simp
theorem coef_1 : (coef' q t 1 o : 𝔽) = -1 := show (((q - 1) % q * (1 % q) % q * (1 % q) % q : ℕ) : 𝔽) = _ by casts [mul_one]
theorem coef_2 : (coef' q t 2 o : 𝔽) = 1 := show ((1 % q * (1 % q) % q * (1 % q) % q : ℕ) : 𝔽) = _ by casts [mul_one]

theorem Term_0 (z : e_times n r = 0) : Term R t n r h = 0 := by simp [Term, Rows, z, coef_0]

theorem Lin_comb (a w w') (p) [Decidable p] : Lin R t n m k h o j T2 (fun e T b => a * w e T b + if p then w' e T b else 0) =
    a * Lin R t n m k h o j T2 w + if p then Lin R t n m k h o j T2 w' else 0 := by
  split <;> simp only [Lin, add_zero, add_mul, mul_add, sum_add_distrib, mul_sum, mul_assoc, mul_left_comm a]

variable (ht : t < d_sides)
include ht

theorem side_lt : e_side t n < d_sides := by unfold e_side; split; /-> h✝ : e_prog n / 16 % 2 ≠ 0  ⊢ d_other t < d_sides -/ exacts [(E.side t ht).1, ht]

section
variable (ho : o < d_no (e_side t m)) (hj : j < t_ns (d_ty (e_side t m) o))
include ho hj

theorem Lin_eq (hk : k < 27) (hc : Like (rc% k) (c% m)) (hh : 2 < c% m → h < 38 ∧ rx% k = 0) (w) : Lin R t n m k h o j T2 w =
    let u := e_side t m; let J := jobOf t m h o; let r := e_row t J m h (e_blk u o j) T2
    let F e := tau R n 2 e * ∑ T ∈ range (e_legs u o j e), ∑ b ∈ range (e_nb t n h), w e T b * let l := e_lg (e_blk u o j) e + T
      dotAt R t J (e_at k l) (r % 4294967296 + b * (r / 4294967296) - if c% m = 2 then 0 else e_off (c% m) l)
    if rx% k ≠ 0 then F 40 else if 2 < c% m then F h else ∑ e ∈ range 38, F e := by
  extract_lets u J r F
  --> u J r : ℕ;  F : ℕ → 𝔽  ⊢ Lin R t n m k h o j T2 w = …
  trans ∑ e ∈ es (rx% k ≠ 0), if 2 < c% m → e = h then F e else 0
  --> ⊢ Lin R t n m k h o j T2 w = ∑ e ∈ es (e_run k / 1024 % 2 ≠ 0), if 2 < e_prog m / 32 % 8 → e = h then F e else 0
  · refine sum_congr rfl fun e he => ?_
    --> e : ℕ;  he : e ∈ es (e_run k / 1024 % 2 ≠ 0)
    --> ⊢ tau R n 2 e * ∑ T ∈ range (e_legs (e_side t m) o j e), ∑ b ∈ range (e_nb t n h), w e T b * Dot R t m k h b o j T2 e T = …
    unfold Dot wit
    --> ⊢ (tau R n 2 e * ∑ T ∈ range (e_legs (e_side t m) o j e), ∑ b ∈ range (e_nb t n h), w e T b * ∑ i ∈ range (e_len (e_prog m / 32 % 8) (e_side t m) o j e), val R k (e_side t m) o j e T i * if 2 < e_prog m / 32 % 8 → e = h then ↑(witness' W t (jobOf t m h o) m h b o j T2 e T i) else 0) = …
    split
    --> h✝ : 2 < e_prog m / 32 % 8 → e = h
    --> ⊢ tau R n 2 e * ∑ x ∈ range (e_legs (e_side t m) o j e), ∑ x_1 ∈ range (e_nb t n h), w e x x_1 * ∑ x_2 ∈ …, val R k (e_side t m) o j e x x_2 * ↑(witness' W t (jobOf t m h o) m h x_1 o j T2 e x x_2) = F e
    · exact congrArg _ (sum_lt fun T hT => sum_lt fun b _ => by simp only [u, J, r, Leg.dot ⟨side_lt ht, ho, hj, hT⟩ hk he, hc.len, witness'])
    --> h✝ : ¬(2 < e_prog m / 32 % 8 → e = h)
    --> ⊢ tau R n 2 e * ∑ x ∈ range (e_legs (e_side t m) o j e), ∑ x_1 ∈ range (e_nb t n h), w e x x_1 * ∑ x_2 ∈ …, val R k (e_side t m) o j e x x_2 * 0 = 0
    · simp
  --> ⊢ (∑ e ∈ es (e_run k / 1024 % 2 ≠ 0), if 2 < e_prog m / 32 % 8 → e = h then F e else 0) = …
  clear_value F
  by_cases c : 2 < c% m
  --> c : 2 < e_prog m / 32 % 8
  · simp [es, c, hh c]
  --> c : ¬2 < e_prog m / 32 % 8
  · simp [es, c, apply_ite (Finset.sum · F)]

theorem row_cast (hm : m = e_from n r) (hn : n < 138) (hr : r < 3) (z : e_times n r ≠ 0) (nb : e_nb t n h ≠ 0) :
    row' q y W R t (jobOf t m h o) n r h o j T2 = weight' q R t n h * Main R t n r h o j T2 + if r = 0 ∧ (n = 1 ∨ n = 3) then
      Lin R t n m (kind n r) h o j T2 (extra R t n h o j T2 (uses R t (jobOf t m h o) n h o j T2)) else 0 := by
  subst hm
  --> ho : o < d_no (e_side t (e_from n r));  hj : j < t_ns (d_ty (e_side t (e_from n r)) o)
  --> ⊢ ↑(row' q y W R t (jobOf t (e_from n r) h o) n r h o j T2) = … + if r = 0 ∧ (n = 1 ∨ n = 3) then Lin R t n (e_from n r) (kind n r) h o j T2 (extra R t n h o j T2 (uses R t (jobOf t (e_from n r) h o) n h o j T2)) else 0
  casts [row', Main]
  by_cases a : op% n = 9
  --> a : e_prog n % 16 = 9  ⊢ (long)
  · rw [if_pos a, if_pos a, if_neg (by rintro ⟨-, rfl | rfl⟩ <;> exact absurd a (by decide)), add_zero]
  --> a : ¬e_prog n % 16 = 9  ⊢ (long)
  rw [if_neg a, if_neg a]
  by_cases b : r < 2 ∨ 1 < op% n
  swap; /-> b : ¬(r < 2 ∨ 1 < e_prog n % 16)  ⊢ (long) -/ · rw [if_neg b, if_neg b, if_neg (c := _ ∧ _) (by omega), base]; /-> ⊢ (↑(weight' q R t n h) * ↑(R 6 o) * ↑(R 7 j) * ↑(R 5 T2) * if e_prog n % 16 = 0 then ↑(gramrow' q R t n h o j T2) else ↑(first' q y R t n h o j T2)) = ↑(weight' q R t n h) * (↑(R 6 o) * ↑(R 7 j) * ↑(R 5 T2) * if e_prog n % 16 = 0 then ↑(gramrow' q R t n h o j T2) else ↑(first' q y R t n h o j T2)) + 0 -/ ring
  --> b : r < 2 ∨ 1 < e_prog n % 16  ⊢ (long)
  obtain ⟨k, c, f⟩ := (reads n hn r hr z).2 a b
  --> k : kind n r < 27;  c : Like (e_run (kind n r) / 32 % 8) (e_prog (e_from n r) / 32 % 8)
  --> f : 2 < e_prog (e_from n r) / 32 % 8 → e_prog n / 256 % 4 = 0 ∧ e_run (kind n r) / 1024 % 2 = 0
  --> ⊢ (long)
  rw [if_pos b, if_pos b, ← Lin_comb, Lin_eq ht ho hj k c fun c => (f c).imp_left fun _ => by have := nb_ne nb; /-> c : 2 < e_prog (e_from n r) / 32 % 8;  x✝ : e_prog n / 256 % 4 = 0;  this : e_on t (e_prog n / 274877906944 % 64) ≠ 0 ∧ (e_prog n / 256 % 4 < 2 ∧ h < 38 ∨ 1 < e_prog n / 256 % 4 ∧ 36 + e_prog n / 256 % 4 = h)  ⊢ h < 38 -/ omega]
  casts [linear', scaled_cast, wt, extra, uses, tau, base, pull, kind, Phi, mul_assoc, one_ne_zero.ite_ne_right_iff]
  rfl

end

theorem term_cast (hn : n < 138) (hr : r < 3) (nb : e_nb t n h ≠ 0) : ∑ J ∈ range 64, (term' q y W R t J n r h : 𝔽) = weight' q R t n h * Term R t n r h +
    if r = 0 ∧ (n = 1 ∨ n = 3) then Ext R t n h fun o => uses R t (jobOf t n h o) n h o else 0 := by
  have one : r = 0 ∧ (n = 1 ∨ n = 3) → e_times n r = 1 := by rintro ⟨rfl, rfl | rfl⟩ <;> rfl
  by_cases z : e_times n r = 0
  --> z : e_times n r = 0
  · rw [if_neg (by omega)]; /-> ⊢ ∑ J ∈ range 64, ↑(term' q y W R t J n r h) = ↑(weight' q R t n h) * Term R t n r h + 0 -/ simp [term', z, Term_0 z]
  --> z : ¬e_times n r = 0
  have (k u J) (f : ℕ → 𝔽) : (if k ≠ 0 ∨ e_job 0 0 h 0 = J then ∑ o ∈ range (d_no u), if e_job k u h o = J then f o else 0 else 0) =
      ∑ o ∈ range (d_no u), if e_job k u h o = J then f o else 0 := by simp +contextual [e_job]
  have lt (k u o) : e_job k u h o ∈ range 64 := mem_range.2 (Nat.mod_lt _ (by decide))
  casts [term', and_iff_right z, this, sum_comm (s := range 64), sum_ite_eq, lt, if_true, ← (reads n hn r hr z).1]
  --> ⊢ ∑ x ∈ range (d_no (e_side t (e_from n r))), ↑(coef' q t (e_times n r) x) * ∑ x_1 ∈ range (t_ns (d_ty (e_side t (e_from n r)) x)), ∑ x_2 ∈ range (e_legs (e_side t (e_from n r)) x x_1 h), ↑(row' q y W R t (e_job (e_prog (e_from n r) / 256 % 4) (e_side t (e_from n r)) h x) n r h x x_1 x_2) = …
  rw [sum_lt fun o ho => congrArg _ (sum_lt fun j hj => sum_lt fun _ _ => row_cast ht ho hj rfl hn hr z nb)]
  --> ⊢ ∑ i ∈ …, ↑(coef' q t (e_times n r) i) * ∑ i_1 ∈ range (t_ns (d_ty (e_side t (e_from n r)) i)), ∑ i_2 ∈ range (e_legs (e_side t (e_from n r)) i i_1 h), (↑(weight' q R t n h) * Main R t n r h i i_1 i_2 + if r = 0 ∧ (n = 1 ∨ n = 3) then Lin R t n (e_from n r) (kind n r) h i i_1 i_2 (extra R t n h i i_1 i_2 (uses R t (jobOf t (e_from n r) h i) n h i i_1 i_2)) else 0) = …
  simp only [sum_add_distrib, mul_add, ← mul_sum, mul_left_comm _ (weight' .. : 𝔽)]
  congr 1
  --> ⊢ (∑ x ∈ …, ↑(coef' q t (e_times n r) x) * ∑ x_1 ∈ range (t_ns (d_ty (e_side t (e_from n r)) x)), ∑ x_2 ∈ range (e_legs (e_side t (e_from n r)) x x_1 h), if r = 0 ∧ (n = 1 ∨ n = 3) then Lin R t n (e_from n r) (kind n r) h x x_1 x_2 (extra R t n h x x_1 x_2 (uses R t (jobOf t (e_from n r) h x) n h x x_1 x_2)) else 0) = …
  split_ifs with c
  --> c : r = 0 ∧ (n = 1 ∨ n = 3)  ⊢ ∑ x ∈ …, ↑(coef' q t (e_times n r) x) * ∑ x_1 ∈ …, ∑ x_2 ∈ …, … = …
  · rw [one c, c.1]; /-> ⊢ ∑ x ∈ range (d_no (e_side t (e_from n 0))), ↑(coef' q t 1 x) * ∑ x_1 ∈ range (t_ns (d_ty (e_side t (e_from n 0)) x)), ∑ x_2 ∈ range (e_legs (e_side t (e_from n 0)) x x_1 h), Lin R t n (e_from n 0) (kind n 0) h x x_1 x_2 (extra R t n h x x_1 x_2 (uses R t (jobOf t (e_from n 0) h x) n h x x_1 x_2)) = … -/ rfl
  --> c : ¬(r = 0 ∧ (n = 1 ∨ n = 3))  ⊢ ∑ x ∈ …, ↑(coef' q t (e_times n r) x) * ∑ x_1 ∈ …, ∑ x ∈ …, 0 = 0
  · simp

omit ht

theorem phases : (∑ i ∈ range 3, ∑ k ∈ range 7, if i * 7 + k < d_sides then (phase' q y Ws R (i * 7 + k) : 𝔽) else 0) =
    ∑ t ∈ range d_sides, ∑ J ∈ range 64, (job' q y W R t J : 𝔽) := by
  rw [← sum_pairs fun t => if t < d_sides then (phase' q y Ws R t : 𝔽) else 0, sum_cut E.sides]
  --> ⊢ ∑ i ∈ range d_sides, ↑(phase' q y Ws R i) = ∑ t ∈ range d_sides, ∑ J ∈ range 64, ↑(job' q y W R t J)
  casts [phase', slot', sum_comm (s := range 1000), ite_and, sum_ite_eq, mem_range, Nat.mod_lt _ (Nat.succ_pos 999), if_true]
  --> ⊢ (∑ x ∈ range d_sides, ∑ x_1 ∈ range d_sides, ∑ x_2 ∈ range 64, if e_phase x_1 x_2 % d_sides = x then ↑(job' q y (Ws x) R x_1 x_2) else 0) = …
  refine sum_comm_cycle.symm.trans (sum_lt fun t ht => sum_lt fun J _ => ?_)
  --> t : ℕ;  ht : t < d_sides;  J : ℕ;  x✝ : J < 64
  --> ⊢ (∑ z ∈ range d_sides, if e_phase t J % d_sides = z then ↑(job' q y (Ws z) R t J) else 0) = ↑(job' q y W R t J)
  rw [sum_ite_eq, if_pos (mem_range.2 (Nat.mod_lt _ ht.pos))]
  --> ⊢ ↑(job' q y (Ws (e_phase t J % d_sides)) R t J) = ↑(job' q y W R t J)
  exact congrArg _ rfl!

theorem round_cast : e_round' q y Ws R = (∑ t ∈ range d_sides, ∑ n ∈ range 138, ∑ h ∈ range 40, (weight' q R t n h * Eqn R t n h +
    if n = 1 ∨ n = 3 then Ext R t n h fun o => uses R t (jobOf t n h o) n h o else 0)) - ∑ k ∈ range 11, ∑ t ∈ range d_sides, mu' q R t k * claim q (12 * t + k) y := by
  casts [e_round', a_ev_cast (NeZero.pos q), neg_one_mul, ← sub_eq_add_neg, phases]
  --> ⊢ ∑ t ∈ range d_sides, ∑ J ∈ range 64, ↑(job' q y W R t J) - ∑ x ∈ range 11, ∑ x_1 ∈ range d_sides, ↑(mu' q R x_1 x) * claim q (12 * x_1 + x) ↑y = …
  refine congrArg (· - _) (sum_lt fun t ht => ?_)
  --> t : ℕ;  ht : t < d_sides  ⊢ ∑ J ∈ range 64, ↑(job' q y W R t J) = …
  casts [job', sum_comm (s := range 64), sum_ite_irrel, sum_const_zero, Eqn]
  --> ⊢ (∑ x ∈ range 138, ∑ x_1 ∈ range 40, if e_nb t x x_1 ≠ 0 then ∑ y ∈ range 3, ∑ x_2 ∈ range 64, ↑(term' q Eng.y W R t x_2 x y x_1) else 0) = ∑ n ∈ range 138, ∑ h ∈ range 40, ((↑(weight' q R t n h) * if e_nb t n h ≠ 0 then ∑ r ∈ range 3, Term R t n r h else 0) + …)
  refine sum_lt fun n hn => sum_lt fun h _ => ?_
  --> n : ℕ;  hn : n < 138;  h : ℕ;  x✝ : h < 40
  --> ⊢ (if e_nb t n h ≠ 0 then ∑ y ∈ range 3, ∑ x ∈ range 64, ↑(term' q Eng.y W R t x n y h) else 0) = … + …
  by_cases nb : e_nb t n h = 0
  --> nb : e_nb t n h = 0
  · simp [nb, Ext, Rows, Lin]
  --> nb : ¬e_nb t n h = 0
  · simp [nb, sum_lt fun r hr => term_cast ht hn hr nb, sum_add_distrib, mul_sum, ite_and]

end Eng
end
end

section -- Eng.Entry
/-! Each monomial of the round gives an equation between entries.  Owner: helper7. -/

noncomputable section

namespace Eng

open Numerics Finset Ma Blk

set_option synthInstance.maxSize 2000

def δ (v : List ℕ) (f i : ℕ) := if i = v.getD f 0 then 1 else 0

class Pass extends Env where zero (v) : (e_round' q y Ws (δ v) : ZMod q) = 0

/-- Entries of kind `c` belong to end `x`. -/
abbrev End (c x : ℕ) := (c ≠ 2 ∧ c ≠ 5 ∧ c ≠ 6 ∧ c % 3 = x) ∧ x < 2

theorem steps : ∀ n < 125, op% n ≠ 9 ∧ c% (in2% n) = c% n ∧ rop% (c% n) = 10 ∧ (rx% (c% n) = 0 ↔ c% n ≠ 2) ∧
    (op% n < 4 → c1% n = 2 ∧ c2% n = 0) ∧ (op% n ≠ 3 → far% (in1% n) = far% n ∧ far% (in2% n) = far% n) := by decide +kernel

theorem bonds : ∀ n < 125, op% n = 3 → (c% (in1% n) = 2 ∧ c% n ≠ 2 ∧ c% n ≠ 6 ∧ rop% (run% n) = (if sign% n = 0 then 3 else 6) ∧
    rp% (run% n) = x% n ∧ rx% (run% n) = 0) ∧ (c% n = 5 ∧ sign% n = 0 ∧ x% n = 1 ∧ mat% n = 2 ∧ far% n = 1 ∧ far% (in1% n) = 0 ∨
      End (c% n) (x% n) ∧ (mat% n < 2 → mat% n = x% n) ∧ (far% n = 0 ↔ (x% n = 0 ↔ far% (in1% n) ≠ 0))) := by decide +kernel

theorem users {m} (hm : m = 1 ∨ m = 3) : (∀ i < 6, op% (e_use (m / 2 * 6 + i)) = 2) ∧
    ∀ n < 126, #{i ∈ range 6 | e_use (m / 2 * 6 + i) = n} = if m = 2 * x% n + 1 ∧ op% n = 2 then 1 else 0 := by
  rcases hm with rfl | rfl <;> decide +kernel

theorem End.eq {c x} (h : End c x) (u) : c ≠ 2 ∧ e_m u c = d_m u x ∧ ∀ o j, e_len c u o j = d_m u x := by
  simp only [funext_iff, e_len, e_m, h.1, if_false, implies_true, and_self, ne_eq, not_false_iff]

theorem es_cases {p} [Decidable p] {u o j e T} (he : e ∈ es p) (hT : T < e_legs u o j e) : (p ↔ True) ∧ e = 40 ∧ T = 0 ∨ ¬p ∧ e < 38 := by
  by_cases c : p <;> simp only [es, c, ↓reduceIte, mem_singleton, mem_range] at he
  --> c : p;  he : e = 40
  · subst he; /-> hT : T < e_legs u o j 40  ⊢ (p ↔ True) ∧ 40 = 40 ∧ T = 0 ∨ ¬p ∧ 40 < 38 -/ exact .inl ⟨iff_true_intro c, rfl, Nat.lt_one_iff.1 hT⟩
  --> c : ¬p;  he : e < 38
  · exact .inr ⟨c, he⟩

theorem legs_40 {u o j} : e_legs u o j 40 = 1 := rfl

theorem parts {u s} (hs : s < p_size u) : p_part u 0 s < p_n u 0 ∧ p_part u 1 s < p_n u 1 ∧ p_part u 2 s < p_n u 2 := by
  have a := Nat.div_lt_of_lt_mul (hs.trans_eq (mul_comm ..))
  --> a : s / p_n u 1 < p_n u 2 * p_n u 0
  exact ⟨Nat.mod_lt _ (Nat.pos_of_lt_mul_left a), Nat.mod_lt _ (Nat.pos_of_lt_mul_left hs), Nat.div_lt_of_lt_mul (a.trans_eq (mul_comm ..))⟩

theorem parts_inj {u r s} : (p_part u 2 r = p_part u 2 s ∧ p_part u 1 r = p_part u 1 s ∧ p_part u 0 r = p_part u 0 s) ↔ r = s :=
  ⟨fun h => Nat.ext_div_mod (Nat.ext_div_mod h.1 h.2.2) h.2.1, fun h => h ▸ ⟨rfl, rfl, rfl⟩⟩

variable [E : Pass] {R : ℕ → ℕ → ℕ} {a b e T h T2 o j c t n k u : ℕ}

theorem δ_mul (x y : 𝔽) : (if a = b then x else 0) * y = if a = b then x * y else 0 := ite_zero_mul ..
theorem mul_δ (x y : 𝔽) : x * (if a = b then y else 0) = if a = b then x * y else 0 := mul_ite_zero ..
theorem ite_δ (x : 𝔽) : (if c < e then if a = b then x else 0 else 0) = if a = b then if c < e then x else 0 else 0 := by split <;> simp
theorem sum_δ (s) (f : ℕ → 𝔽) : (∑ i ∈ s, if a = b then f i else 0) = if a = b then ∑ i ∈ s, f i else 0 := by simp

open Lean.Parser.Tactic in
macro "deltas" "[" ls:simpLemma,* "]" l:(location)? : tactic => `(tactic| casts [δ, List.getD_cons_succ, List.getD_cons_zero, δ_mul, mul_δ, ite_δ, sum_δ, one_mul, mul_one,
  sum_ite_eq', mem_range, ↓reduceIte, Nat.reduceEqDiff, Nat.reduceLT, ne_eq, not_true, not_false_iff, true_and, $[$ls:simpLemma],*] $(l)?)

theorem wit_X (c : c% n = 2) (o j e T) : wit t n h b o j e T = wit t n h b o j 40 0 := by ext; /-> ⊢ wit t n h b o j e T x✝¹ x✝ = wit t n h b o j 40 0 x✝¹ x✝ -/ deltas [wit, witness', c, false_implies]

theorem J_bond {v d} (p) [Decidable p] (x w) (X : Ten 𝔽 v d) : (if p then 1 else J 𝔽 u x) * (bond 𝔽 u v w * X) =
    bond 𝔽 u v w * (scale 𝔽 v (fun _ e a => if p then 1 else dJ u x e a) * X) := by
  ext; /-> i✝ : Col u × Idx;  j✝ : Fin d  ⊢ ((if p then 1 else J 𝔽 u x) * (bond 𝔽 u v w * X)) i✝ j✝ = (bond 𝔽 u v w * …) i✝ j✝ -/ split <;> simp [J, scale, bond_mul_apply, mul_sum, mul_left_comm]

def NN (R t n) := let m := 2 * x% n + 1; ∑ h ∈ range 40, Ext R t m h fun o j T2 b => used' q W R t (jobOf t m h o) n o j h T2 b

/-- Step `n`, without its coefficients and second input. -/
def Img (t n h b o j e T a T2 : ℕ) := let R := δ [a, b, e, T, h, T2, o, j, 0, t, n, 11]; if op% n = 2 then NN R t n else Main R t n 2 h o j T2

variable (ht : t < d_sides)
include ht

theorem far_m {x} (he : e < 38) : d_m (p_far t x) x e = d_m t x e := by
  rcases x with _ | x
  --> ⊢ d_m (p_far t 0) 0 e = d_m t 0 e
  exacts [(E.side t ht).m_far e (ne38 ▸ he), rfl]

theorem far_J {x} (he : e < 38) (ha : a < d_m t x e) : dJ (p_far t x) x e a = dJ t x e a := by
  rcases x with _ | x
  --> ha : a < d_m t 0 e  ⊢ dJ (p_far t 0) 0 e a = dJ t 0 e a
  exacts [by rw [dJ, dJ, p_far, if_pos rfl, (E.side t ht).J_far e (ne38 ▸ he) a ha], rfl]

theorem round_δ (hn : n < 126) (hR : R = δ [a, b, e, T, h, T2, o, j, c, t, n, k]) : (∑ t ∈ range d_sides, ∑ n ∈ range 138, ∑ h ∈ range 40,
    weight' q R t n h * Eqn R t n h) + (if op% n = 2 then NN R t n else 0) = ∑ k ∈ range 11, ∑ t ∈ range d_sides, mu' q R t k * claim q (12 * t + k) y := by
  have key (u m h) : (if m = 1 ∨ m = 3 then Ext R u m h fun o => uses R u (jobOf u m h o) m h o else 0) =
      if u = t ∧ m = 2 * x% n + 1 ∧ op% n = 2 then Ext R u m h fun o j T2 b => used' q W R u (jobOf u m h o) n o j h T2 b else 0 := by
    by_cases hm : m = 1 ∨ m = 3
    swap; /-> hm : ¬(m = 1 ∨ m = 3) -/ · rw [if_neg hm, if_neg (by omega)]
    --> hm : m = 1 ∨ m = 3
    have U (J o) : uses R u J m h o = fun j T2 b => if u = t ∧ m = 2 * x% n + 1 ∧ op% n = 2 then (used' q W R u J n o j h T2 b : 𝔽) else 0 := by
      ext j T2 b
      --> hR : R = δ [a, b✝, e, T, h✝, T2✝, o✝, j✝, c, t, n, k]  ⊢ uses R u J m h o j T2 b = …
      trans ∑ i ∈ range 6, if e_use (m / 2 * 6 + i) = n then if u = t then used' q W R u J n o j h T2 b else 0 else 0
      --> ⊢ uses R u J m h o j T2 b = ∑ i ∈ range 6, if e_use (m / 2 * 6 + i) = n then if u = t then ↑(used' q W R u J n o j h T2 b) else 0 else 0
      · refine sum_lt fun i hi => ?_
        --> i : ℕ;  hi : i < 6  ⊢ ↑(used' q W R u J (e_use (m / 2 * 6 + i)) o j h T2 b) = …
        split_ifs with A B
        --> A : e_use (m / 2 * 6 + i) = n;  B : u = t
        --> ⊢ ↑(used' q W R u J (e_use (m / 2 * 6 + i)) o j h T2 b) = ↑(used' q W R u J n o j h T2 b)
        · rw [A]
        --> A : e_use (m / 2 * 6 + i) = n;  B : ¬u = t
        --> ⊢ ↑(used' q W R u J (e_use (m / 2 * 6 + i)) o j h T2 b) = 0
        all_goals deltas [used', weight', (users hm).1 i hi, hR, ‹¬_›, ite_self, zero_mul]
      --> ⊢ (∑ i ∈ range 6, if e_use (m / 2 * 6 + i) = n then if u = t then ↑(used' q W R u J n o j h T2 b) else 0 else 0) = …
      · rw [← sum_filter, sum_const, (users hm).2 n hn]; /-> ⊢ ((if … then 1 else 0) • if u = t then ↑(used' q W R u J n o j h T2 b) else 0) = if u = t ∧ m = 2 * (e_prog n / 1024 % 2) + 1 ∧ e_prog n % 16 = 2 then ↑(used' q W R u J n o j h T2 b) else 0 -/ simp only [ite_smul, one_smul, zero_smul, ← ite_and, and_comm (a := u = t)]
    simp only [if_pos hm, U]
    --> ⊢ (Ext R u m h fun o j T2 b => if … then … else 0) = if u = t ∧ m = 2 * (e_prog n / 1024 % 2) + 1 ∧ e_prog n % 16 = 2 then Ext R u m h fun o j T2 b => ↑(used' q W R u (jobOf u m h o) n o j h T2 b) else 0
    split <;> simp [Ext, Rows, Lin, extra]
  have := E.zero [a, b, e, T, h, T2, o, j, c, t, n, k]
  --> this : ↑(e_round' q y Ws (δ [a, b, e, T, h, T2, o, j, c, t, n, k])) = 0
  deltas [round_cast, sub_eq_zero] at this
  subst hR
  --> key : ∀ (u m h_1 : ℕ), (if m = 1 ∨ m = 3 then Ext (δ [a, b, e, T, h, T2, o, j, c, t, n, k]) u m h_1 fun o_1 => uses (δ [a, b, e, T, h, T2, o, j, c, t, n, k]) u (jobOf u m h_1 o_1) m h_1 o_1 else 0) = if … then Ext (δ [a, b, e, T, h, T2, o, j, c, t, n, k]) u m h_1 fun o_1 j_1 T2_1 b_1 => ↑(used' q W (δ [a, b, e, T, h, T2, o, j, c, t, n, k]) u (jobOf u m h_1 o_1) n o_1 j_1 h_1 T2_1 b_1) else 0
  --> ⊢ (∑ t_1 ∈ range d_sides, ∑ n_1 ∈ range 138, ∑ h_1 ∈ range 40, ↑(weight' q (δ [a, b, e, T, h, T2, o, j, c, t, n, k]) t_1 n_1 h_1) * Eqn (δ [a, b, e, T, h, T2, o, j, c, t, n, k]) t_1 n_1 h_1 + if e_prog n % 16 = 2 then NN (δ [a, b, e, T, h, T2, o, j, c, t, n, k]) t n else 0) = ∑ k_1 ∈ range 11, ∑ t_1 ∈ range d_sides, ↑(mu' q (δ [a, b, e, T, h, T2, o, j, c, t, n, k]) t_1 k_1) * claim q (12 * t_1 + k_1) ↑y
  deltas [key, sum_add_distrib, ite_and, ht, show 2 * x% n + 1 < 138 by omega] at this
  exact this

variable (hn : n < 125) (hb : b < e_nb t n h)
include hn hb

theorem step_eq (hR : R = δ [a, b, e, T, h, T2, o, j, c, t, n, 11]) : ∑ r ∈ range 3, Term R t n r h + (if op% n = 2 then NN R t n else 0) = 0 := by
  have mu (u k) : mu' q R u k = 0 := ite_eq_right_iff.2 fun h => by simp [hR, δ, h.1.ne]
  have w (u m g) : (weight' q R u m g : 𝔽) = R 9 u * R 10 m * R 4 g := by
    casts [weight', mu, ite_self, add_zero, mul_zero]
    --> ⊢ (if e_prog m % 16 ≠ 9 then ↑(R 9 u) * ↑(R 10 m) * ↑(R 4 g) else 0) = ↑(R 9 u) * ↑(R 10 m) * ↑(R 4 g)
    exact ite_eq_left_iff.2 fun z => by simp [hR, δ, show m ≠ n from fun e => z (e ▸ (steps n hn).1)]
  have := round_δ ht (hn.trans (by decide)) hR
  --> this : (∑ t ∈ range d_sides, ∑ n ∈ range 138, ∑ h ∈ range 40, ↑(weight' q R t n h) * Eqn R t n h + if e_prog n % 16 = 2 then NN R t n else 0) = ∑ k ∈ range 11, ∑ t ∈ range d_sides, ↑(mu' q R t k) * claim q (12 * t + k) ↑y
  simp only [w, mu] at this
  --> this : (∑ x ∈ range d_sides, ∑ x_1 ∈ range 138, ∑ x_2 ∈ range 40, ↑(R 9 x) * ↑(R 10 x_1) * ↑(R 4 x_2) * Eqn R x x_1 x_2 + …) = ∑ x ∈ range 11, ∑ x_1 ∈ range d_sides, ↑0 * claim q (12 * x_1 + x) ↑y
  subst hR
  --> mu : ∀ (u k : ℕ), mu' q (δ [a, b, e, T, h, T2, o, j, c, t, n, 11]) u k = 0
  --> w : ∀ (u m g : ℕ), ↑(weight' q (δ [a, b, e, T, h, T2, o, j, c, t, n, 11]) u m g) = ↑(δ [a, b, e, T, h, T2, o, j, c, t, n, 11] 9 u) * ↑(δ [a, b, e, T, h, T2, o, j, c, t, n, 11] 10 m) * ↑(δ [a, b, e, T, h, T2, o, j, c, t, n, 11] 4 g)
  --> this : (∑ x ∈ range d_sides, ∑ x_1 ∈ range 138, ∑ x_2 ∈ range 40, ↑(δ [a, b, e, T, h, T2, o, j, c, t, n, 11] 9 x) * ↑(δ [a, b, e, T, h, T2, o, j, c, t, n, 11] 10 x_1) * ↑(δ [a, b, e, T, h, T2, o, j, c, t, n, 11] 4 x_2) * Eqn (δ [a, b, e, T, h, T2, o, j, c, t, n, 11]) x x_1 x_2 + if e_prog n % 16 = 2 then NN (δ [a, b, e, T, h, T2, o, j, c, t, n, 11]) t n else 0) = …
  --> ⊢ (∑ r ∈ range 3, Term (δ [a, b, e, T, h, T2, o, j, c, t, n, 11]) t n r h + if e_prog n % 16 = 2 then NN (δ [a, b, e, T, h, T2, o, j, c, t, n, 11]) t n else 0) = 0
  deltas [zero_mul, sum_const_zero, ht, show n < 138 ∧ h < 40 by have := nb_ne hb.ne_bot; omega] at this
  --> this : (Eqn … t n h + …) = 0
  rwa [Eqn, if_pos hb.pos.ne'] at this

theorem entry (op : op% n ≠ 3) (hu : e_side t n = u) (l : Leg u o j h T2) (he : e ∈ es (c% n = 2)) (hT : T < e_legs u o j e) (ha : a < e_len (c% n) u o j e) :
    wit t n h b o j e T a T2 = coef' q t (c1% n) o * Img t n h b o j e T a T2 + coef' q t (c2% n) o * wit t (in2% n) h b o j e T a T2 := by
  obtain ⟨s1, s2, s3, s4, s5, s6⟩ := steps n hn
  --> s1 : e_prog n % 16 ≠ 9;  s2 : e_prog (e_prog n / 2097152 % 128) / 32 % 8 = e_prog n / 32 % 8
  --> s3 : e_run (e_prog n / 32 % 8) % 16 = 10
  --> s4 : e_run (e_prog n / 32 % 8) / 1024 % 2 = 0 ↔ e_prog n / 32 % 8 ≠ 2
  --> s5 : e_prog n % 16 < 4 → e_prog n / 268435456 % 32 = 2 ∧ e_prog n / 8589934592 % 32 = 0
  --> s6 : e_prog n % 16 ≠ 3 → e_prog (e_prog n / 16384 % 128) / 16 % 2 = e_prog n / 16 % 2 ∧ e_prog (e_prog n / 2097152 % 128) / 16 % 2 = e_prog n / 16 % 2
  have side (r) : e_side t (e_from n r) = u := by unfold e_from; /-> ⊢ e_side t (if r < 1 then n else if r < 2 then e_prog n / 2097152 % 128 else e_prog n / 16384 % 128) = u -/ split_ifs <;> simp only [← hu, e_side, s6 op]
  unfold Img
  --> ⊢ wit t n h b o j e T a T2 = (… * have R := δ [a, b, e, T, h, T2, o, j, 0, t, n, 11]; if e_prog n % 16 = 2 then NN R t n else Main R t n 2 h o j T2) + …
  extract_lets R
  --> R : ℕ → ℕ → ℕ  ⊢ wit t n h b o j e T a T2 = (… * …) + …
  have A (r) (hr : r < 3) : Term R t n r h = coef' q t (e_times n r) o * Main R t n r h o j T2 := by
    by_cases z : r < 2 ∨ 1 < op% n <;> deltas [Term, Rows, Main, Lin, wt, base, R, s1, op, side, z, l.2, l.3, l.4]
  have B (r) (hr : r < 2) : Main R t n r h o j T2 = wit t (e_from n r) h b o j e T a T2 := by
    have c : c% (e_from n r) = c% n := by rcases r with _ | _ | r; /-> hr : 0 < 2  ⊢ e_prog (e_from n 0) / 32 % 8 = e_prog n / 32 % 8 -/ exacts [rfl, s2, by omega]
    deltas [Main, Lin, wt, base, Dot, val, value', kind, tau, R, s1, op, hr, hr.ne, true_or, s3, s4, not_not, c, side, hb]
    --> ⊢ (∑ x ∈ es (e_prog n / 32 % 8 = 2), (if e_prog n / 32 % 8 = 2 then 1 else if x = e then 1 else 0) * ∑ x_1 ∈ range (e_legs u o j x), (if e_prog n / 32 % 8 = 2 then 1 else if x_1 = T then 1 else 0) * if a < e_len (e_prog n / 32 % 8) u o j x then wit t (e_from n r) h b o j x x_1 a T2 else 0) = wit t (e_from n r) h b o j e T a T2
    rcases es_cases he hT with ⟨c, rfl, rfl⟩ | c <;> deltas [c, es, sum_singleton, legs_40, sum_range_one, hT, ha]
  have Z := step_eq ht hn hb (R := R) rfl
  --> Z : (∑ r ∈ range 3, Term R t n r h + if e_prog n % 16 = 2 then NN R t n else 0) = 0
  rw [sum_lt A] at Z
  --> Z : (∑ i ∈ range 3, ↑(coef' q t (e_times n i) o) * Main R t n i h o j T2 + …) = 0
  deltas [sum_range_succ, sum_range_zero, B, e_times, e_from, s1, coef_1] at Z
  --> Z : (0 + -1 * wit t n h b o j e T a T2 + ↑(coef' q t (e_prog n / 8589934592 % 32) o) * wit t (e_prog n / 2097152 % 128) h b o j e T a T2 + ↑(coef' q t (if e_prog n % 16 = 2 then 0 else e_prog n / 268435456 % 32) o) * Main R t n 2 h o j T2 + …) = 0
  split_ifs at Z ⊢ with z
  --> z : e_prog n % 16 = 2;  Z : … + ↑(coef' q t 0 o) * Main R t n 2 h o j T2 + NN R t n = 0
  --> ⊢ wit t n h b o j e T a T2 = … * NN R t n + …
  · rw [coef_0] at Z; rw [(s5 (by omega)).1, coef_2]; /-> Z : … + ↑0 * Main R t n 2 h o j T2 + NN R t n = 0  ⊢ wit t n h b o j e T a T2 = 1 * NN R t n + … -/ linear_combination -Z
  --> z : ¬e_prog n % 16 = 2
  --> Z : … + ↑(coef' q t (e_prog n / 268435456 % 32) o) * Main R t n 2 h o j T2 + 0 = 0
  --> ⊢ wit t n h b o j e T a T2 = … * Main R t n 2 h o j T2 + …
  · linear_combination -Z

variable (op : op% n = 3) (hh : h < 38)
include op hh

theorem bond_term (N : (o j e T a T2 : ℕ) → 𝔽) (he : e < 38) (hT : T < t_dim e) (hT2 : T2 < t_dim h) (hR : R = δ [a, b, e, T, h, T2, o, j, c, t, n, 11])
    (r) (hu : e_side t (e_from n r) = u) (hx : rx% (kind n r) = 0) (need : e_need (pull n r) u e ≠ 0)
    (D : ∀ o j T T2, Leg u o j e T → Dot R t (e_from n r) (kind n r) h b o j T2 e T = N o j e T a T2) :
    Term R t n r h = ∑ o ∈ range (d_no u), coef' q t (e_times n r) o * ∑ c ∈ range (t_size (d_ty u o)),
      (if pull n r = 3 then mass' q R (e_side t n) else 1) * rho' q R (pull n r) u (d_col u o c) * atN u h N o c e a T T2 := by
  subst hu hR
  --> need : e_need (pull n r) (e_side t (e_from n r)) e ≠ 0
  --> D : ∀ (o_1 j_1 T_1 T2_1 : ℕ), Leg (e_side t (e_from n r)) o_1 j_1 e T_1 → Dot (δ [a, b, e, T, h, T2, o, j, c, t, n, 11]) t (e_from n r) (kind n r) h b o_1 j_1 T2_1 e T_1 = N o_1 j_1 e T_1 a T2_1
  --> ⊢ (long)
  refine sum_lt fun o ho => congrArg _ ?_
  --> D : ∀ (o j_1 T_1 T2_1 : ℕ), Leg (e_side t (e_from n r)) o j_1 e T_1 → Dot (δ [a, b, e, T, h, T2, o✝, j, c, t, n, 11]) t (e_from n r) (kind n r) h b o j_1 T2_1 e T_1 = N o j_1 e T_1 a T2_1
  --> ho : o < d_no (e_side t (e_from n r))  ⊢ (long)
  simp only [atN, mul_sum, sum_comm (s := range (t_size _)) (t := range (t_ns _)), sum_comm (s := range (t_size _)) (t := range (t_n ..))]
  deltas [Main, Lin, wt, tau, op, or_true, hx, es, (bonds n hn op).1, he, hb, legs_eq he, legs_eq hh]
  refine sum_lt fun j hj => sum_comm.trans (sum_lt fun U hU => sum_lt fun U2 hU2 => ?_)
  --> D : ∀ (o j T_1 T2_1 : ℕ), Leg (e_side t (e_from n r)) o j e T_1 → Dot (δ [a, b, e, T, h, T2, o✝, j✝, c, t, n, 11]) t (e_from n r) (kind n r) h b o j T2_1 e T_1 = N o j e T_1 a T2_1
  --> hj : j < t_ns (d_ty (e_side t (e_from n r)) o);  U : ℕ
  --> hU : U < t_n (d_ty (e_side t (e_from n r)) o) j e;  U2 : ℕ
  --> hU2 : U2 < t_n (d_ty (e_side t (e_from n r)) o) j h  ⊢ (long)
  have l {e T} (he : e < 38) (hT : T < t_n _ j e) : Leg _ o j e T := ⟨side_lt ht, ho, hj, (legs_eq he).symm ▸ hT⟩
  --> l : ∀ {e T : ℕ}, e < 38 → T < t_n (d_ty (e_side t (e_from n r)) o) j e → Leg (e_side t (e_from n r)) o j e T
  --> ⊢ (long)
  deltas [D _ _ _ _ (l he hU), (l he hU).phi (l hh hU2) he hh (by unfold pull; split <;> omega) need, hT, hT2]
  simp only [mul_sum, sum_mul]
  exact sum_lt fun _ _ => sum_lt fun _ _ => by ring

theorem bond_eq {v} (hu : e_side t n = u) (hv : e_side t (in1% n) = v) : (if sign% n = 0 then 1 else J 𝔽 u (x% n)) *
    (bond 𝔽 u v (if mat% n < 2 then p_bond v (x% n) else fun _ _ => 1) * (Lt 𝔽 v (x% n) * fullX v h (wit t (in1% n) h b · · 40 0))) = fullN u (e_m u (c% n)) h (wit t n h b) := by
  obtain ⟨f, g⟩ := bonds n hn op
  --> f : e_prog (e_prog n / 16384 % 128) / 32 % 8 = 2 ∧ e_prog n / 32 % 8 ≠ 2 ∧ e_prog n / 32 % 8 ≠ 6 ∧ (e_run (e_prog n / 17592186044416 % 32) % 16 = if e_prog n / 562949953421312 % 2 = 0 then 3 else 6) ∧ e_run (e_prog n / 17592186044416 % 32) / 2048 % 8 = e_prog n / 1024 % 2 ∧ e_run (e_prog n / 17592186044416 % 32) / 1024 % 2 = 0
  --> g : e_prog n / 32 % 8 = 5 ∧ e_prog n / 562949953421312 % 2 = 0 ∧ e_prog n / 1024 % 2 = 1 ∧ e_prog n / 2048 % 8 = 2 ∧ e_prog n / 16 % 2 = 1 ∧ e_prog (e_prog n / 16384 % 128) / 16 % 2 = 0 ∨ End (e_prog n / 32 % 8) (e_prog n / 1024 % 2) ∧ (e_prog n / 2048 % 8 < 2 → e_prog n / 2048 % 8 = e_prog n / 1024 % 2) ∧ (e_prog n / 16 % 2 = 0 ↔ (e_prog n / 1024 % 2 = 0 ↔ e_prog (e_prog n / 16384 % 128) / 16 % 2 ≠ 0))
  obtain ⟨-, -, s3, s4, s5, -⟩ := steps n hn
  --> s3 : e_run (e_prog n / 32 % 8) % 16 = 10
  --> s4 : e_run (e_prog n / 32 % 8) / 1024 % 2 = 0 ↔ e_prog n / 32 % 8 ≠ 2
  --> s5 : e_prog n % 16 < 4 → e_prog n / 268435456 % 32 = 2 ∧ e_prog n / 8589934592 % 32 = 0
  replace s4 := s4.2 f.2.1
  --> s4 : e_run (e_prog n / 32 % 8) / 1024 % 2 = 0
  replace s5 := s5 (Nat.lt_succ_of_le op.le)
  --> s5 : e_prog n / 268435456 % 32 = 2 ∧ e_prog n / 8589934592 % 32 = 0
  have U : u < d_sides := hu ▸ side_lt ht
  have V : v < d_sides := hv ▸ side_lt ht
  have oo := (E.side t ht).other_other
  --> oo : d_other (d_other t) = t
  obtain ⟨m, far, sign⟩ : (∀ e < t_ne, d_m v (x% n) e = e_m u (c% n) e) ∧ (mat% n < 2 → mat% n = x% n ∧ p_far v (x% n) = u) ∧ (sign% n ≠ 0 → p_far v (x% n) = u) := by
    rcases g with g | ⟨g, a, b⟩
    --> g : e_prog n / 32 % 8 = 5 ∧ e_prog n / 562949953421312 % 2 = 0 ∧ e_prog n / 1024 % 2 = 1 ∧ e_prog n / 2048 % 8 = 2 ∧ e_prog n / 16 % 2 = 1 ∧ e_prog (e_prog n / 16384 % 128) / 16 % 2 = 0
    · simp [← hu, ← hv, e_side, e_m, g, oo]
    --> hb : b✝ < e_nb t n h;  g : End (e_prog n / 32 % 8) (e_prog n / 1024 % 2)
    --> a : e_prog n / 2048 % 8 < 2 → e_prog n / 2048 % 8 = e_prog n / 1024 % 2
    --> b : e_prog n / 16 % 2 = 0 ↔ (e_prog n / 1024 % 2 = 0 ↔ e_prog (e_prog n / 16384 % 128) / 16 % 2 ≠ 0)
    have : p_far v (x% n) = u := by by_cases x : x% n = 0 <;> by_cases f : far% (in1% n) = 0 <;> deltas [← hu, ← hv, e_side, p_far, b, x, f, oo, iff_true, iff_false]
    exact ⟨fun e he => by rw [(g.eq u).2.1, ← this, far_m V (ne38 ▸ he)], fun h => ⟨a h, this⟩, fun _ => this⟩
  rw [J_bond, Lt_X V, scale_N, fullN_far m]
  --> ⊢ (… * fullN v (e_m u (e_prog n / 32 % 8)) h fun o j e T a T' => ↑(if e_prog n / 562949953421312 % 2 = 0 then 1 else dJ u (e_prog n / 1024 % 2) e a) * ∑ i ∈ range (d_chi v o j), ↑(dL v (e_prog n / 1024 % 2) o j i e T a) * wit t (e_prog n / 16384 % 128) h b o j 40 0 i T') = …
  refine bond_N fun o ho c hc T2 hT2 e he a ha T hT => ?_
  --> o : ℕ;  ho : o < d_no u;  c : ℕ;  hc : c < t_size (d_ty u o);  T2 : ℕ;  hT2 : T2 < t_dim h;  e : ℕ
  --> he : e < t_ne;  a : ℕ;  ha : a < e_m u (e_prog n / 32 % 8) e;  T : ℕ;  hT : T < t_dim e
  --> ⊢ ∑ o' ∈ range (d_no v), ∑ c' ∈ range (t_size (d_ty v o')), ↑(… (d_col v o' c') (d_col u o c)) * atN v h (fun o j e T a T' => …) o' c' e a T T2 = atN u h (wit t n h b) o c e a T T2
  have ha' := ha.trans_eq (m e he).symm
  --> ha' : a < d_m v (e_prog n / 1024 % 2) e
  rw [ne38] at he
  --> he : e < 38
  have col := (orbit U ho).col c hc
  --> col : d_col u o c < p_size u ∧ d_orb u (d_col u o c) = o ∧ d_pt u (d_col u o c) = c ∧ ∀ i < 3, d_col u o (t_move (d_ty u o) i c) = p_act u i (d_col u o c)
  obtain ⟨R, hR⟩ : ∃ R, R = δ [a, b, e, T, h, T2, p_part u 0 (d_col u o c), p_part u 1 (d_col u o c), p_part u 2 (d_col u o c), t, n, 11] := ⟨_, rfl⟩
  have need {u} (ha : a < d_m u (x% n) e) : e_need 0 u e ≠ 0 := by
    refine (Nat.add_pos_left (?_ : 0 < d_m u 0 e + d_m u 1 e) _).ne'
    --> ⊢ 0 < d_m u 0 e + d_m u 1 e
    rcases (e_prog n / 1024).mod_two_eq_zero_or_one with x | x <;> simp [(x ▸ ha).pos]
  have Z := step_eq ht hn hb hR
  --> Z : (∑ r ∈ range 3, Term R t n r h + if e_prog n % 16 = 2 then NN R t n else 0) = 0
  deltas [op, sum_range_succ, sum_range_zero, Term_0 (r := 1) s5.2, add_zero, zero_add] at Z
  --> Z : Term R t n 0 h + Term R t n 2 h = 0
  rw [bond_term ht hn hb op hh (wit t n h b) he hT hT2 hR 0 hu s4, bond_term ht hn hb op hh
    (fun o j e T a T2 => (if sign% n = 0 then 1 else dJ u (x% n) e a : ℤ) * ∑ i ∈ range (d_chi v o j), dL v (x% n) o j i e T a * wit t (in1% n) h b o j 40 0 i T2) he hT hT2 hR 2 hv f.2.2.2.2.2] at Z
  · deltas [e_times, op, s5, coef_1, coef_2, neg_one_mul, sum_neg_distrib, neg_add_eq_zero] at Z
    refine .trans (sum_lt fun o' ho' => sum_lt fun c' hc' => congrArg (· * _) ?_) (Z.symm.trans ?_)
    --> o' : ℕ;  ho' : o' < d_no v;  c' : ℕ;  hc' : c' < t_size (d_ty v o')
    --> ⊢ … = (if pull n 2 = 3 then ↑(mass' q R (e_side t n)) else 1) * ↑(rho' q R (pull n 2) v (d_col v o' c'))
    · by_cases p : mat% n < 2
      --> p : e_prog n / 2048 % 8 < 2
      · have x : x% n < 2 := Nat.mod_lt _ two_pos
        have key (f hf) := E.facts.2.2.1 v V _ x f hf _ ((orbit V ho').col c' hc').1
        --> key : ∀ f < 2, p_key v (e_prog n / 1024 % 2) f (d_col v o' c') < e_keys v (e_prog n / 1024 % 2) f
        deltas [pull, far p, x, min_eq_left x.le, x.ne, rho', Nat.add_sub_cancel, pulled', half', hR, key, parts col.1, p_bond, prod_range_succ, prod_range_zero]
      --> p : ¬e_prog n / 2048 % 8 < 2
      · deltas [pull, p, min_eq_right (not_lt.1 p), rho', mass', hR, hu, parts col.1]
    --> ⊢ ∑ x ∈ range (d_no u), ∑ x_1 ∈ range (t_size (d_ty u x)), (if pull n 0 = 3 then ↑(mass' q R (e_side t n)) else 1) * ↑(rho' q R (pull n 0) u (d_col u x x_1)) * atN u h (wit t n h b) x x_1 e a T T2 = atN u h (wit t n h b) o c e a T T2
    · have out (s) : rho' q R (pull n 0) u s = (if s = d_col u o c then 1 else 0 : 𝔽) := by deltas [pull, rho', hR, ← ite_and, parts_inj]
      deltas [out, show pull n 0 ≠ 3 from nofun]
      --> ⊢ (∑ x ∈ range (d_no u), ∑ x_1 ∈ range (t_size (d_ty u x)), if d_col u x x_1 = d_col u o c then … else 0) = atN u h (wit t n h b) o c e a T T2
      rw [sum_lt fun o' ho' => sum_lt fun c' hc' => if_congr (Q := o' = o ∧ c' = c) ⟨fun e => ?_, fun e => by rw [e.1, e.2]⟩ rfl rfl]
      --> ⊢ (∑ i ∈ range (d_no u), ∑ i_1 ∈ range (t_size (d_ty u i)), if i = o ∧ i_1 = c then atN u h (wit t n h b) i i_1 e a T T2 else 0) = atN u h (wit t n h b) o c e a T T2
      · deltas [ite_and, ho, hc]
      --> he : e✝ < 38;  ha : a < e_m u (e_prog n / 32 % 8) e✝;  hT : T < t_dim e✝
      --> ha' : a < d_m v (e_prog n / 1024 % 2) e✝
      --> hR : R = δ [a, b, e✝, T, h, T2, p_part u 0 (d_col u o c), p_part u 1 (d_col u o c), p_part u 2 (d_col u o c), t, n, 11]
      --> need : ∀ {u : ℕ}, a < d_m u (e_prog n / 1024 % 2) e✝ → e_need 0 u e✝ ≠ 0;  o' : ℕ;  ho' : o' < d_no u
      --> c' : ℕ;  hc' : c' < t_size (d_ty u o');  e : d_col u o' c' = d_col u o c  ⊢ o' = o ∧ c' = c
      · have := e ▸ (orbit U ho').col c' hc'
        --> this : d_col u o c < p_size u ∧ d_orb u (d_col u o c) = o' ∧ d_pt u (d_col u o c) = c' ∧ ∀ i < 3, d_col u o' (t_move (d_ty u o') i c') = p_act u i (d_col u o c)
        exact ⟨this.2.1.symm.trans col.2.1, this.2.2.1.symm.trans col.2.2.1⟩
  --> Z : ∑ o ∈ range (d_no u), ↑(coef' q t (e_times n 0) o) * ∑ c ∈ range (t_size (d_ty u o)), ↑(if pull n 0 = 3 then mass' q R (e_side t n) else 1) * ↑(rho' q R (pull n 0) u (d_col u o c)) * atN u h (wit t n h b) o c e a T T2 + Term R t n 2 h = 0
  --> ⊢ e_need (pull n 2) v e ≠ 0
  · by_cases p : mat% n < 2
    --> p : e_prog n / 2048 % 8 < 2
    · rw [pull, if_pos rfl, min_eq_left p.le, (far p).1, e_need, if_pos (by simpa only [Nat.reduceEqDiff] using Nat.mod_two_eq_zero_or_one _)]; /-> ⊢ d_m v (e_prog n / 1024 % 2 + 1 - 1) e ≠ 0 -/ exact ha'.ne_bot
    --> p : ¬e_prog n / 2048 % 8 < 2
    · rw [pull, min_eq_right (not_lt.1 p)]; /-> ⊢ e_need (if 2 = 2 then 2 + 1 else 0) v e ≠ 0 -/ exact need ha'
  --> Z : ∑ o ∈ range (d_no u), ↑(coef' q t (e_times n 0) o) * ∑ c ∈ range (t_size (d_ty u o)), ↑(if pull n 0 = 3 then mass' q R (e_side t n) else 1) * ↑(rho' q R (pull n 0) u (d_col u o c)) * atN u h (wit t n h b) o c e a T T2 + Term R t n 2 h = 0
  --> ⊢ ∀ (o j T T2 : ℕ), Leg v o j e T → Dot R t (e_from n 2) (kind n 2) h b o j T2 e T = … * ∑ i ∈ range (d_chi v o j), … * wit t (e_prog n / 16384 % 128) h b o j 40 0 i T2
  · intro o j T T2 l
    --> ho : o✝ < d_no u;  hc : c < t_size (d_ty u o✝);  hT2 : T2✝ < t_dim h;  hT : T✝ < t_dim e
    --> col : d_col u o✝ c < p_size u ∧ d_orb u (d_col u o✝ c) = o✝ ∧ d_pt u (d_col u o✝ c) = c ∧ ∀ i < 3, d_col u o✝ (t_move (d_ty u o✝) i c) = p_act u i (d_col u o✝ c)
    --> hR : R = δ [a, b, e, T✝, h, T2✝, p_part u 0 (d_col u o✝ c), p_part u 1 (d_col u o✝ c), p_part u 2 (d_col u o✝ c), t, n, 11]
    --> Z : ∑ o ∈ range (d_no u), ↑(coef' q t (e_times n 0) o) * ∑ c ∈ range (t_size (d_ty u o)), … * atN u h (wit t n h b) o c e a T✝ T2✝ + Term R t n 2 h = 0
    --> j : ℕ;  l : Leg v o j e T
    by_cases s : sign% n = 0 <;> deltas [Dot, val, value', e_from, kind, hv, f, s, e_len, rowsum', signsum', aJ', hR, ha', Int.cast_one, mul_sum]
    --> s : e_prog n / 562949953421312 % 2 = 0
    --> ⊢ ∑ x ∈ range (d_chi v o j), ↑(signed 31 (d0_val (e_Lat v (e_prog n / 1024 % 2) o j e T % 4294967296 + x * (e_Lat v (e_prog n / 1024 % 2) o j e T / 4294967296) + a))) * wit t (e_prog n / 16384 % 128) h b o j e T x T2 = …
    all_goals refine sum_lt fun i hi => ?_; rw [l.L he (Nat.mod_lt _ two_pos) hi ha', wit_X f.1]
    --> s : ¬e_prog n / 562949953421312 % 2 = 0;  i : ℕ;  hi : i < d_chi v o j
    --> ⊢ ↑(dJ v (e_prog n / 1024 % 2) e a) * … * … = ↑(dJ u (e_prog n / 1024 % 2) e a) * (↑(dL v (e_prog n / 1024 % 2) o j i e T a) * wit t (e_prog n / 16384 % 128) h b o j 40 0 i T2)
    rw [← sign s, far_J V he ha', mul_assoc]
  --> ⊢ e_need (pull n 0) u e ≠ 0
  · rcases g with g | g
    --> g : e_prog n / 32 % 8 = 5 ∧ e_prog n / 562949953421312 % 2 = 0 ∧ e_prog n / 1024 % 2 = 1 ∧ e_prog n / 2048 % 8 = 2 ∧ e_prog n / 16 % 2 = 1 ∧ e_prog (e_prog n / 16384 % 128) / 16 % 2 = 0
    · rw [g.1] at ha; /-> ha : a < e_m u 5 e -/ exact (Nat.add_pos_right _ ha.pos).ne'
    --> g : End (e_prog n / 32 % 8) (e_prog n / 1024 % 2) ∧ (e_prog n / 2048 % 8 < 2 → e_prog n / 2048 % 8 = e_prog n / 1024 % 2) ∧ (e_prog n / 16 % 2 = 0 ↔ (e_prog n / 1024 % 2 = 0 ↔ e_prog (e_prog n / 16384 % 128) / 16 % 2 ≠ 0))
    · exact need ((g.1.eq u).2.1 ▸ ha)
  --> ⊢ ∀ (o j T T2 : ℕ), Leg u o j e T → Dot R t (e_from n 0) (kind n 0) h b o j T2 e T = wit t n h b o j e T a T2
  · intro o j T T2 l
    --> ho : o✝ < d_no u;  hc : c < t_size (d_ty u o✝);  hT2 : T2✝ < t_dim h;  hT : T✝ < t_dim e
    --> col : d_col u o✝ c < p_size u ∧ d_orb u (d_col u o✝ c) = o✝ ∧ d_pt u (d_col u o✝ c) = c ∧ ∀ i < 3, d_col u o✝ (t_move (d_ty u o✝) i c) = p_act u i (d_col u o✝ c)
    --> hR : R = δ [a, b, e, T✝, h, T2✝, p_part u 0 (d_col u o✝ c), p_part u 1 (d_col u o✝ c), p_part u 2 (d_col u o✝ c), t, n, 11]
    --> j : ℕ;  l : Leg u o j e T
    deltas [Dot, val, value', e_from, kind, hu, f, s3, e_len, hR, ha]

end Eng
end
end

section -- Eng.Step
/-! Each step, as an equation between tensors.  Owner: helper7. -/

noncomputable section

namespace Eng

open Numerics Finset Ma Blk

set_option synthInstance.maxSize 2000

/-- A ring probe has a row for each leg of charge `h`.  A local probe is one row. -/
inductive Probe (u h : ℕ) : ℕ → Type
  | ring : h < 38 → Probe u h (t_dim h)
  | loc (o j T2) : Leg u o j h T2 → Probe u h (t_d (d_ty u o) j)

def sqr (p u o j i k : ℕ) : ℤ := let get i k := if p < 2 then dC u o j i k else if 1 < d_level u then dB u o j i k else 0
  if p % 2 ≠ 0 then get k i else get i k

abbrev Typed (op p c c' : ℕ) := op = 4 ∧ c = 2 ∧ c' = 2 ∨ op = 6 ∧ c' = 2 ∧ End c p ∨ op = 7 ∧ c = 2 ∧ End c' p ∨
  op = 5 ∧ (c = c' ∧ End c p ∨ ¬p < 2 ∧ End c (p % 2) ∧ (p < 4 ∧ End c' (1 - p % 2) ∨ p = 4 ∧ c' = 5))

theorem plain : ∀ n < 125, 3 < op% n → rop% (run% n) = op% n ∧ (rx% (run% n) = 0 ↔ op% n ≠ 4) ∧ Typed (op% n) (rp% (run% n)) (c% n) (c% (in1% n)) := by decide +kernel

theorem nns : ∀ n < 125, op% n = 2 → c% n = x% n ∧ c% (in1% n) = x% n ∧ hk% (in1% n) ≠ 0 ∧ ¬hk% n < 2 ∧
    cond% n &&& cond% (2 * x% n + 1) = cond% n := by decide +kernel

theorem tables : ∀ x < 2, let g := 2 * x; let m := g + 1; m < 125 ∧ op% m = 3 ∧ op% g = 0 ∧ End x x ∧ hk% g = 1 ∧ x% g = x ∧ cond% g = cond% m ∧ c% g = 2 ∧
    (far% g = 0 ↔ x ≠ 0) ∧ c1% g = 2 ∧ c2% g = 0 ∧ hk% m = 1 ∧ x% m = x ∧ c% m = x ∧ far% m = 0 ∧ mat% m = x ∧ in1% m = g ∧ sign% m = 0 ∧ rop% x = 10 ∧ rx% x = 0 := by decide +kernel

theorem on_of {t a b} (s : a &&& b = a) (h : e_on t a ≠ 0) : e_on t b ≠ 0 := by
  rw [← s, e_on, Nat.and_div_two_pow] at h
  --> h : (a / 2 ^ e_mode t &&& b / 2 ^ e_mode t) % 2 ≠ 0
  exact Nat.mod_two_ne_zero.2 (Nat.and_mod_two_eq_one.1 (Nat.mod_two_ne_zero.1 h)).2

variable [E : Pass] {t u n h b d c o j T2 : ℕ} {m m' : ℕ → ℕ} {A B : (o j i T2 : ℕ) → 𝔽} {F G : (o j e T a T2 : ℕ) → 𝔽} {Y : ∀ d, Probe u h d → Ten 𝔽 u d}

def Probe.X (A : (o j i T2 : ℕ) → 𝔽) (P : Probe u h d) : Ten 𝔽 u d := P.rec (fun _ => fullX u h A) fun o j T2 _ => fullV u o j (A o j · T2)
def Probe.N (m : ℕ → ℕ) (F : (o j e T a T2 : ℕ) → 𝔽) (P : Probe u h d) : Ten 𝔽 u d := P.rec (fun _ => fullN u m h F) fun o j T2 _ => fullW u m o j (F o j · · · T2)
def Probe.full (c) (F : (o j e T a T2 : ℕ) → 𝔽) (P : Probe u h d) := if c = 2 then P.X (F · · 40 0) else P.N (e_m u c) F

theorem toX (hu : u < d_sides) (r : ∀ hh, Y _ (.ring hh) = fullX u h A) (l : ∀ {o j T2} l, Y _ (.loc o j T2 l) = fullV u o j (A o j · T2))
    (e : ∀ {o j T2 i}, Leg u o j h T2 → i < d_chi u o j → A o j i T2 = B o j i T2) : ∀ d P, Y d P = P.X B := by
  rintro _ (hh | ⟨o, j, T2, L⟩)
  --> hh : h < 38  ⊢ Y (t_dim h) (Probe.ring hh) = Probe.X B (Probe.ring hh)
  · exact (r hh).trans (fullX_congr fun _ ho _ hj _ hi _ hT => e ⟨hu, ho, hj, (legs_eq hh).symm ▸ hT⟩ hi)
  --> o j T2 : ℕ;  L : Leg u o j h T2
  --> ⊢ Y (t_d (d_ty u o) j) (Probe.loc o j T2 L) = Probe.X B (Probe.loc o j T2 L)
  · exact (l L).trans (fullV_congr fun _ => e L)

theorem toN (hu : u < d_sides) (r : ∀ hh, Y _ (.ring hh) = fullN u m h F) (l : ∀ {o j T2} l, Y _ (.loc o j T2 l) = fullW u m o j (F o j · · · T2))
    (e : ∀ {o j T2 e T a}, Leg u o j h T2 → e < 38 → T < e_legs u o j e → a < m e → F o j e T a T2 = G o j e T a T2) : ∀ d P, Y d P = P.N m G := by
  have {o j T2} (L k) (hk : k < t_ne) (T) (hT : T < t_n (d_ty u o) j k) (a) := @e o j T2 k T a L (ne38 ▸ hk) (hT.trans_eq (legs_eq (ne38 ▸ hk)).symm)
  --> this : ∀ {o j T2 : ℕ}, Leg u o j h T2 → ∀ k < t_ne, ∀ T < t_n (d_ty u o) j k, ∀ a < m k, F o j k T a T2 = G o j k T a T2
  rintro _ (hh | ⟨o, j, T2, L⟩)
  --> hh : h < 38  ⊢ Y (t_dim h) (Probe.ring hh) = Probe.N m G (Probe.ring hh)
  · exact (r hh).trans (fullN_congr fun _ ho _ hj _ he _ hT _ ha _ h2 => this ⟨hu, ho, hj, (legs_eq hh).symm ▸ h2⟩ _ he _ hT _ ha)
  --> o j T2 : ℕ;  L : Leg u o j h T2
  --> ⊢ Y (t_d (d_ty u o) j) (Probe.loc o j T2 L) = Probe.N m G (Probe.loc o j T2 L)
  · exact (l L).trans (fullW_congr (this L))

def factor (t i : ℕ) (X : Ten 𝔽 u d) := if i < 10 then (scal t i : 𝔽) • X else
  if i < 13 then scale 𝔽 u (fun o _ _ => d_wt (if i = 11 then t else d_other t) (i - 10) o ^ 2) * X else if i = 13 then -X else (i - 14) • X

def Co (t c) (X : Ten 𝔽 u d) := factor t (e_coef c % 16) (factor t (e_coef c / 16 % 16) (factor t (e_coef c / 256) X))

theorem factor_cast (i) : e_factor q t o i = if i < 10 then (scal t i : 𝔽) else
    if i < 13 then (d_wt (if i = 11 then t else d_other t) (i - 10) o : 𝔽) ^ 2 else if i = 13 then -1 else (i - 14 : ℕ) := by
  casts [e_factor, scal, pow_cast, Nat.cast_pow]

theorem Co_apply (X : Ten 𝔽 u d) (i p) : Co t c X i p = coef' q t c i.1.1 * X i p := by
  have (k) (X : Ten 𝔽 u d) : factor t k X i p = e_factor q t i.1.1 k * X i p := by
    simp [factor, factor_cast, apply_ite fun X : Ten 𝔽 u d => X i p, scale]
  casts [Co, coef', this, mul_assoc]

theorem full_lin (P : Probe u h d) (a b : ℕ → 𝔽) (i p) : P.full c (fun o j e T i T2 => a o * F o j e T i T2 + b o * G o j e T i T2) i p =
    a i.1.1 * P.full c F i p + b i.1.1 * P.full c G i p := by
  unfold Probe.full
  --> ⊢ (if c = 2 then Probe.X (fun x1 x2 => … x1 x2 40 0) P else Probe.N (e_m u c) (fun o j e T i T2 => a o * F o j e T i T2 + b o * G o j e T i T2) P) i p = a ↑i.1.fst * (if c = 2 then Probe.X (fun x1 x2 => F x1 x2 40 0) P else Probe.N (e_m u c) F P) i p + b ↑i.1.fst * (if c = 2 then Probe.X (fun x1 x2 => G x1 x2 40 0) P else Probe.N (e_m u c) G P) i p
  split <;> cases P <;> simp +contextual only [Probe.X, Probe.N, fullX, fullN, fullV, fullW, tens, Matrix.of_apply, Space.vec, atN, add_mul, sum_add_distrib, mul_assoc,
    ← mul_sum, mul_ite_zero, ite_add_ite, add_zero]

def Sq (p u) := kron 𝔽 u (fibre u) (fibre u) (sqr p u)

theorem sq_cast (p i k) : (e_sq q p u o j i k : 𝔽) = sqr p u o j i k := by casts [e_sq, sqr, Int.cast_ite, Int.cast_zero, dC, dB]

def Mat (op p u : ℕ) := if op = 4 then Sq p u else if op = 6 then l 𝔽 u p else if op = 7 then L 𝔽 u p else
  if p < 2 then J 𝔽 u p else let s := if p < 4 then u else d_other u
  kron 𝔽 u (ends (d_m s (p % 2))) (ends (d_m s (1 - p % 2))) fun _ e a b => if 1 < d_level s then if p % 2 ≠ 0 then dM s e b a else dM s e a b else 0

theorem act (hu : u < d_sides) {op p c'} (ty : Typed op p c c') {v : (o j e T T2 : ℕ) → List ℕ}
    (eq : ∀ {o j e T a T2}, G o j e T a T2 = let D e' T' := ∑ i ∈ range (e_len c' u o j e'), value' q (δ (a :: v o j e T T2)) op p (d_ty u o) u o j e' T' i * F o j e' T' i T2
      if c = 2 then ∑ e ∈ es (op = 4), ∑ T ∈ range (e_legs u o j e), D e T else if e ∈ es (op = 4) then if T < e_legs u o j e then D e T else 0 else 0)
    (fix : c' = 2 → ∀ o j e T, F o j e T = F o j 40 0) : ∀ d (P : Probe u h d), Mat op p u * P.full c' F = P.full c G := by
  obtain ⟨rfl, rfl, rfl⟩ | ⟨rfl, rfl, x⟩ | ⟨rfl, rfl, x⟩ | ⟨rfl, ⟨rfl, x⟩ | ⟨k, x, z⟩⟩ := ty
  --> fix : 2 = 2 → ∀ (o j e T : ℕ), F o j e T = F o j 40 0
  --> eq : ∀ {o j e T a T2 : ℕ}, G o j e T a T2 = let D := fun e' T' => ∑ i ∈ range (e_len 2 u o j e'), ↑(value' q (δ (a :: v o j e T T2)) 4 p (d_ty u o) u o j e' T' i) * F o j e' T' i T2; if 2 = 2 then ∑ e ∈ es (4 = 4), ∑ T ∈ range (e_legs u o j e), D e T else if e ∈ es (4 = 4) then … else 0
  --> ⊢ ∀ (d : ℕ) (P : Probe u h d), Mat 4 p u * Probe.full 2 F P = Probe.full 2 G P
  · deltas [Mat, Probe.full]
    --> ⊢ ∀ (d : ℕ) (P : Probe u h d), Sq p u * Probe.X (fun x1 x2 => F x1 x2 40 0) P = Probe.X (fun x1 x2 => G x1 x2 40 0) P
    refine toX hu (fun _ => kron_X hu _) (fun _ => kron_V hu _) fun _ hi => ?_
    --> x✝ : Leg u o✝ j✝ h T2✝;  hi : i✝ < d_chi u o✝ j✝
    --> ⊢ ∑ k ∈ range (d_chi u o✝ j✝), ↑(sqr p u o✝ j✝ i✝ k) * F o✝ j✝ 40 0 k T2✝ = G o✝ j✝ 40 0 i✝ T2✝
    deltas [eq, es, sum_singleton, e_legs, sum_range_one, e_len, value', sq_cast, hi]
  --> x : End c p;  fix : 2 = 2 → ∀ (o j e T : ℕ), F o j e T = F o j 40 0
  --> eq : ∀ {o j e T a T2 : ℕ}, G o j e T a T2 = let D := fun e' T' => ∑ i ∈ range (e_len 2 u o j e'), ↑(value' q (δ (a :: v o j e T T2)) 6 p (d_ty u o) u o j e' T' i) * F o j e' T' i T2; if c = 2 then ∑ e ∈ es (6 = 4), ∑ T ∈ range (e_legs u o j e), D e T else if e ∈ es (6 = 4) then … else 0
  --> ⊢ ∀ (d : ℕ) (P : Probe u h d), Mat 6 p u * Probe.full 2 F P = Probe.full c G P
  · deltas [Mat, Probe.full, x.eq u, l, Matrix.mul_assoc]
    --> ⊢ ∀ (d : ℕ) (P : Probe u h d), J 𝔽 u p * (Lt 𝔽 u p * Probe.X (fun x1 x2 => F x1 x2 40 0) P) = Probe.N (d_m u p) G P
    refine toN hu (fun _ => (congrArg _ (Lt_X hu)).trans (scale_N _)) (fun l => (congrArg _ (Lt_V hu l.3)).trans (scale_W _)) fun {o j _ e T _} l he hT ha => ?_
    --> o j e T : ℕ;  l : Leg u o j h x✝¹;  he : e < 38;  hT : T < e_legs u o j e;  ha : x✝ < d_m u p e
    --> ⊢ ↑(dJ u p e x✝) * ∑ i ∈ range (d_chi u o j), ↑(dL u p o j i e T x✝) * F o j 40 0 i x✝¹ = G o j e T x✝ x✝¹
    deltas [eq, es, x.1.1, e_len, value', signsum', aJ', he, hT, ha, mul_sum, fix rfl o j e T]
    --> ⊢ ∑ i ∈ range (d_chi u o j), ↑(dJ u p e x✝) * (↑(dL u p o j i e T x✝) * F o j 40 0 i x✝¹) = ∑ x ∈ range (d_chi u o j), ↑(dJ u p e x✝) * ↑(signed 31 (d0_val (e_Lat u p o j e T % 4294967296 + x * (e_Lat u p o j e T / 4294967296) + x✝))) * F o j 40 0 x x✝¹
    exact sum_lt fun i hi => by rw [Leg.L ⟨hu, l.2, l.3, hT⟩ he x.2 hi ha, mul_assoc]
  --> x : End c' p
  --> eq : ∀ {o j e T a T2 : ℕ}, G o j e T a T2 = let D := fun e' T' => ∑ i ∈ range (e_len c' u o j e'), ↑(value' q (δ (a :: v o j e T T2)) 7 p (d_ty u o) u o j e' T' i) * F o j e' T' i T2; if 2 = 2 then ∑ e ∈ es (7 = 4), ∑ T ∈ range (e_legs u o j e), D e T else if e ∈ es (7 = 4) then … else 0
  --> ⊢ ∀ (d : ℕ) (P : Probe u h d), Mat 7 p u * Probe.full c' F P = Probe.full 2 G P
  · deltas [Mat, Probe.full, x.eq u]
    --> ⊢ ∀ (d : ℕ) (P : Probe u h d), L 𝔽 u p * Probe.N (d_m u p) F P = Probe.X (fun x1 x2 => G x1 x2 40 0) P
    refine toX hu (fun _ => L_N hu x.2) (fun l => L_W hu x.2 l.3) fun l hi => ?_
    --> l : Leg u o✝ j✝ h T2✝;  hi : i✝ < d_chi u o✝ j✝
    --> ⊢ ∑ e ∈ range t_ne, ∑ T ∈ range (t_n (d_ty u o✝) j✝ e), ∑ a ∈ range (d_m u p e), ↑(dL u p o✝ j✝ i✝ e T a) * (↑(t_g (d_ty u o✝) j✝ e T) * F o✝ j✝ e T a T2✝) = G o✝ j✝ 40 0 i✝ T2✝
    deltas [eq, es, x.eq u, value', colsum', hi, ne38]
    --> ⊢ ∑ x ∈ range 38, ∑ T ∈ range (t_n (d_ty u o✝) j✝ x), ∑ a ∈ range (d_m u p x), ↑(dL u p o✝ j✝ i✝ x T a) * (↑(t_g (d_ty u o✝) j✝ x T) * F o✝ j✝ x T a T2✝) = ∑ e ∈ range 38, ∑ x ∈ range (e_legs u o✝ j✝ e), ∑ x_1 ∈ range (d_m u p e), ↑(signed 31 (d0_val (e_Lat u p o✝ j✝ e x % 4294967296 + i✝ * (e_Lat u p o✝ j✝ e x / 4294967296) + x_1))) * ↑(t_g (d_ty u o✝) j✝ e x) * F o✝ j✝ e x x_1 T2✝
    refine sum_lt fun e he => sum_congr (by rw [legs_eq he]) fun T hT => sum_lt fun a ha => ?_
    --> e : ℕ;  he : e < 38;  T : ℕ;  hT : T ∈ range (e_legs u o✝ j✝ e);  a : ℕ;  ha : a < d_m u p e
    --> ⊢ ↑(dL u p o✝ j✝ i✝ e T a) * (↑(t_g (d_ty u o✝) j✝ e T) * F o✝ j✝ e T a T2✝) = ↑(signed 31 (d0_val (e_Lat u p o✝ j✝ e T % 4294967296 + i✝ * (e_Lat u p o✝ j✝ e T / 4294967296) + a))) * ↑(t_g (d_ty u o✝) j✝ e T) * F o✝ j✝ e T a T2✝
    simp only [Leg.L ⟨hu, l.2, l.3, mem_range.1 hT⟩ he x.2 hi ha, mul_assoc]
  --> x : End c p;  fix : c = 2 → ∀ (o j e T : ℕ), F o j e T = F o j 40 0
  --> eq : ∀ {o j e T a T2 : ℕ}, G o j e T a T2 = let D := fun e' T' => ∑ i ∈ range (e_len c u o j e'), ↑(value' q (δ (a :: v o j e T T2)) 5 p (d_ty u o) u o j e' T' i) * F o j e' T' i T2; if c = 2 then ∑ e ∈ es (5 = 4), ∑ T ∈ range (e_legs u o j e), D e T else if e ∈ es (5 = 4) then … else 0
  --> ⊢ ∀ (d : ℕ) (P : Probe u h d), Mat 5 p u * Probe.full c F P = Probe.full c G P
  · deltas [Mat, Probe.full, x.eq u, x.2]
    --> ⊢ ∀ (d : ℕ) (P : Probe u h d), J 𝔽 u p * Probe.N (d_m u p) F P = Probe.N (d_m u p) G P
    refine toN hu (fun _ => scale_N _) (fun _ => scale_W _) fun _ he hT ha => ?_
    --> x✝ : Leg u o✝ j✝ h T2✝;  he : e✝ < 38;  hT : T✝ < e_legs u o✝ j✝ e✝;  ha : a✝ < d_m u p e✝
    --> ⊢ ↑(dJ u p e✝ a✝) * F o✝ j✝ e✝ T✝ a✝ T2✝ = G o✝ j✝ e✝ T✝ a✝ T2✝
    deltas [eq, es, x.eq u, x.2, value', aJ', he, hT, ha]
  --> eq : ∀ {o j e T a T2 : ℕ}, G o j e T a T2 = let D := fun e' T' => ∑ i ∈ range (e_len c' u o j e'), ↑(value' q (δ (a :: v o j e T T2)) 5 p (d_ty u o) u o j e' T' i) * F o j e' T' i T2; if c = 2 then ∑ e ∈ es (5 = 4), ∑ T ∈ range (e_legs u o j e), D e T else if e ∈ es (5 = 4) then … else 0
  --> k : ¬p < 2;  x : End c (p % 2);  z : p < 4 ∧ End c' (1 - p % 2) ∨ p = 4 ∧ c' = 5
  --> ⊢ ∀ (d : ℕ) (P : Probe u h d), Mat 5 p u * Probe.full c' F P = Probe.full c G P
  generalize hs : (if p < 4 then u else d_other u) = s
  --> s : ℕ;  hs : (if p < 4 then u else d_other u) = s
  obtain ⟨S, m, z⟩ : s < d_sides ∧ (∀ e < t_ne, d_m s (p % 2) e = d_m u (p % 2) e) ∧ c' ≠ 2 ∧ e_m u c' = d_m s (1 - p % 2) ∧ ∀ o j, e_len c' u o j = d_m s (1 - p % 2) := by
    obtain ⟨a, z⟩ | ⟨rfl, rfl⟩ := z
    --> a : p < 4;  z : End c' (1 - p % 2)
    · rw [← hs, if_pos a]; /-> ⊢ u < d_sides ∧ (∀ e < t_ne, d_m u (p % 2) e = d_m u (p % 2) e) ∧ c' ≠ 2 ∧ e_m u c' = d_m u (1 - p % 2) ∧ ∀ (o j : ℕ), e_len c' u o j = d_m u (1 - p % 2) -/ exact ⟨hu, fun _ _ => rfl, z.eq u⟩
    --> k : ¬4 < 2;  x : End c (4 % 2);  hs : (if 4 < 4 then u else d_other u) = s
    --> fix : 5 = 2 → ∀ (o j e T : ℕ), F o j e T = F o j 40 0
    --> eq : ∀ {o j e T a T2 : ℕ}, G o j e T a T2 = let D := fun e' T' => ∑ i ∈ range (e_len 5 u o j e'), ↑(value' q (δ (a :: v o j e T T2)) 5 4 (d_ty u o) u o j e' T' i) * F o j e' T' i T2; …
    --> ⊢ s < d_sides ∧ (∀ e < t_ne, d_m s (4 % 2) e = d_m u (4 % 2) e) ∧ 5 ≠ 2 ∧ e_m u 5 = d_m s (1 - 4 % 2) ∧ ∀ (o j : ℕ), e_len 5 u o j = d_m s (1 - 4 % 2)
    · subst hs; /-> ⊢ (if 4 < 4 then u else d_other u) < d_sides ∧ (∀ e < t_ne, d_m (if 4 < 4 then u else d_other u) (4 % 2) e = d_m u (4 % 2) e) ∧ 5 ≠ 2 ∧ e_m u 5 = d_m (if 4 < 4 then u else d_other u) (1 - 4 % 2) ∧ ∀ (o j : ℕ), e_len 5 u o j = d_m (if 4 < 4 then u else d_other u) (1 - 4 % 2) -/ exact ⟨(E.side u hu).1, (E.side u hu).m_far, nofun, rfl, fun _ _ => rfl⟩
  deltas [Mat, Probe.full, x.eq u, k, z, hs]
  --> ⊢ ∀ (d : ℕ) (P : Probe u h d), (kron 𝔽 u (ends (d_m s (p % 2))) (ends (d_m s (1 - p % 2))) fun x e a b => if 1 < d_level s then if ¬p % 2 = 0 then dM s e b a else dM s e a b else 0) * Probe.N (d_m s (1 - p % 2)) F P = Probe.N (d_m u (p % 2)) G P
  refine toN hu (fun _ => (kron_N S (Nat.sub_lt_succ ..) _).trans (fullN_far m)) (fun _ => (kron_W S (Nat.sub_lt_succ ..) _).trans (fullW_far m)) fun _ he hT ha => ?_
  --> x✝ : Leg u o✝ j✝ h T2✝;  he : e✝ < 38;  hT : T✝ < e_legs u o✝ j✝ e✝;  ha : a✝ < d_m u (p % 2) e✝
  --> ⊢ ∑ b ∈ range (d_m s (1 - p % 2) e✝), ↑(if 1 < d_level s then if ¬p % 2 = 0 then dM s e✝ b a✝ else dM s e✝ a✝ b else 0) * F o✝ j✝ e✝ T✝ b T2✝ = G o✝ j✝ e✝ T✝ a✝ T2✝
  deltas [eq, es, x.eq u, k, z, hs, value', aM', he, hT, m _ (he.trans_eq ne38.symm), ha]
  --> ⊢ … = ∑ x ∈ range (d_m s (1 - p % 2) e✝), (if x < d_m s (1 - p % 2) e✝ ∧ 1 < d_level s then ↑(signed 47 (if ¬p % 2 = 0 then d_M s e✝ x a✝ else d_M s e✝ a✝ x)) else 0) * F o✝ j✝ e✝ T✝ x T2✝
  exact sum_lt fun b hb => by deltas [hb, true_and, Int.cast_ite, Int.cast_zero, dM, apply_ite (signed 47)]

def Val (P : Probe u h d) (t b n : ℕ) := P.full (c% n) (wit t n h b)
def Out (P : Probe u h d) (t b n : ℕ) := P.full (c% n) (Img t n h b)

structure Live (t u h b n : ℕ) : Prop where (ht : t < d_sides) (hn : n < 125) (hb : b < e_nb t n h) (side : e_side t n = u)

theorem coord_cast (n b z) : (coord' q y n b z : 𝔽) = coord n b (y : 𝔽) z := by casts [coord', cheb', a_D_cast (NeZero.pos q), coord]

theorem full_congr (hu : u < d_sides) (P : Probe u h d) (c6 : c ≠ 6)
    (e : ∀ {o j e T a T2}, Leg u o j h T2 → e ∈ es (c = 2) → T < e_legs u o j e → a < e_len c u o j e → F o j e T a T2 = G o j e T a T2) : P.full c F = P.full c G :=
  if_ctx_congr .rfl
    (fun c => toX (Y := fun _ P => P.X _) hu (fun _ => rfl) (fun _ => rfl) (fun l hi => by subst c; exact e l (mem_singleton_self _) one_pos hi) d P)
    fun c => toN (Y := fun _ P => P.N _ F) hu (fun _ => rfl) (fun _ => rfl) (fun l he hT ha => e l (by rwa [es, if_neg c, mem_range]) hT (by rwa [e_len, if_neg c, if_neg c6])) d P

namespace Live

variable (v : Live t u h b n) (P : Probe u h d)
include v

theorem hu : u < d_sides := v.side ▸ side_lt v.ht
theorem c6 : c% n ≠ 6 := fun c => absurd (c ▸ (steps n v.hn).2.2.1) (by decide)

theorem val (op : op% n ≠ 3) : Val P t b n = if c2% n = 0 then Co t (c1% n) (Out P t b n) else Co t (c1% n) (Out P t b n) + Co t (c2% n) (Val P t b (in2% n)) := by
  refine (full_congr v.hu P v.c6 (entry v.ht v.hn v.hb op v.side)).trans (Matrix.ext fun i p => (full_lin ..).trans ?_)
  --> i : Col u × Idx;  p : Fin d
  --> ⊢ ↑(coef' q t (e_prog n / 268435456 % 32) ↑i.1.fst) * Probe.full (e_prog n / 32 % 8) (Img t n h b) P i p + ↑(coef' q t (e_prog n / 8589934592 % 32) ↑i.1.fst) * Probe.full (e_prog n / 32 % 8) (wit t (e_prog n / 2097152 % 128) h b) P i p = (if e_prog n / 8589934592 % 32 = 0 then … else …) i p
  split_ifs with z
  --> z : e_prog n / 8589934592 % 32 = 0  ⊢ … = Co t (e_prog n / 268435456 % 32) (Out P t b n) i p
  · rw [z, coef_0, Nat.cast_zero, zero_mul, add_zero, Co_apply, Out]
  --> z : ¬e_prog n / 8589934592 % 32 = 0
  --> ⊢ ↑(coef' q t (e_prog n / 268435456 % 32) ↑i.1.fst) * Probe.full (e_prog n / 32 % 8) (Img t n h b) P i p + ↑(coef' q t (e_prog n / 8589934592 % 32) ↑i.1.fst) * Probe.full (e_prog n / 32 % 8) (wit t (e_prog n / 2097152 % 128) h b) P i p = (Co t (e_prog n / 268435456 % 32) (Out P t b n) + Co t (e_prog n / 8589934592 % 32) (Val P t b (e_prog n / 2097152 % 128))) i p
  · rw [Matrix.add_apply, Co_apply, Co_apply, Out, Val, (steps n v.hn).2.1]

theorem mat (op : 3 < op% n) : Out P t b n = Mat (op% n) (rp% (run% n)) u * Val P t b (in1% n) := by
  obtain ⟨a, x, ty⟩ := plain n v.hn op
  --> a : e_run (e_prog n / 17592186044416 % 32) % 16 = e_prog n % 16
  --> x : e_run (e_prog n / 17592186044416 % 32) / 1024 % 2 = 0 ↔ e_prog n % 16 ≠ 4
  --> ty : Typed (e_prog n % 16) (e_run (e_prog n / 17592186044416 % 32) / 2048 % 8) (e_prog n / 32 % 8) (e_prog (e_prog n / 16384 % 128) / 32 % 8)
  obtain ⟨s, -, -, -, -, f⟩ := steps n v.hn
  --> s : e_prog n % 16 ≠ 9
  --> f : e_prog n % 16 ≠ 3 → e_prog (e_prog n / 16384 % 128) / 16 % 2 = e_prog n / 16 % 2 ∧ e_prog (e_prog n / 2097152 % 128) / 16 % 2 = e_prog n / 16 % 2
  have side : e_side t (in1% n) = u := by rw [← v.side, e_side, (f op.ne').1]; /-> ⊢ (if e_prog n / 16 % 2 ≠ 0 then d_other t else t) = e_side t n -/ rfl
  refine (act v.hu ty (v := fun o j e T T2 => [b, e, T, h, T2, o, j, 0, t, n, 11]) (fun {_ _ _ _ _ _} => ?_) wit_X d P).symm
  deltas [Img, Main, show op% n ≠ 2 ∧ 1 < op% n by clear * - op; omega, s, or_true, Lin, wt, op.ne', base, e_from, kind, side, Dot, Eng.val, a, x, not_not, v.hb]
  by_cases c : c% n = 2 <;> deltas [tau, if_pos, c]

theorem bond (op : op% n = 3) (hh : h < 38) {s} (e : e_side t (in1% n) = s) : Val (u := u) (.ring hh) t b n = (if sign% n = 0 then 1 else J 𝔽 u (x% n)) *
    (bond 𝔽 u s (if mat% n < 2 then p_bond s (x% n) else fun _ _ => 1) * (Lt 𝔽 s (x% n) * Val (u := s) (.ring hh) t b (in1% n))) := by
  simp only [Val, Probe.full, (bonds n v.hn op).1, ↓reduceIte]
  --> ⊢ Probe.N (e_m u (e_prog n / 32 % 8)) (wit t n h b) (Probe.ring hh) = … * (… * (Lt 𝔽 s (e_prog n / 1024 % 2) * Probe.X (fun x1 x2 => wit t (e_prog n / 16384 % 128) h b x1 x2 40 0) (Probe.ring hh)))
  exact (bond_eq v.ht v.hn v.hb op hh v.side e).symm

theorem start (op : op% n = 1) (eq : u = t) : Out P t b n = P.full (c% n) fun o j e T a T2 =>
    if hk% n = 0 then (if mat% n = 2 then dual t o j h T2 else om t (mat% n) o j h T2) * coord (f_n t h) b (y : 𝔽) (posX t h o j a T2) else
    if hk% n = 2 then coord (f_nx t) T2 (y : 𝔽) a else coord (f_nz t) T2 (y : 𝔽) (posZ t (d_ty t o) j e T a) * if mat% n = 2 then (t_g (d_ty t o) j e T : 𝔽)⁻¹ else 1 := by
  refine full_congr v.hu P v.c6 fun {o j e T a T2} l he hT ha => ?_
  --> o j e T a T2 : ℕ;  l : Leg u o j h T2;  he : e ∈ es (e_prog n / 32 % 8 = 2);  hT : T < e_legs u o j e
  --> ha : a < e_len (e_prog n / 32 % 8) u o j e  ⊢ Img t n h b o j e T a T2 = …
  trans ↑(start' q y t n o j h T2 b e T a)
  --> ⊢ Img t n h b o j e T a T2 = ↑(start' q y t n o j h T2 b e T a)
  · deltas [Img, Main, op, base, or_self, first', v.side, v.hb]
    rcases es_cases he hT with ⟨c, rfl, rfl⟩ | c <;> deltas [c, legs_40, sum_range_one, hT, ha]
  --> ⊢ ↑(start' q y t n o j h T2 b e T a) = …
  have (v : ℕ) (x : 𝔽) : (if v = 0 then 0 else v * x) = x * v := by split <;> simp [*, mul_comm]
  casts [start', if_neg (eq ▸ ha).not_ge, this, inv']
  casts [coord_cast, dual, vol, om, posX, posZ, mul_assoc]

theorem gram (op : op% n = 0) (hh) (hb : b < d_m u (x% n) h) (c : c% n = 2) :
    Out (.ring hh) t b n = Sq (1 - x% n) u * (Sq (x% n) u * fullX u h fun o j i T2 => (dL u (x% n) o j i h T2 b : 𝔽)) := by
  simp only [Sq, kron_X v.hu, Out, Probe.full, if_pos c, swap]
  --> ⊢ Probe.X (fun x1 x2 => Img t n h b x1 x2 40 0) (Probe.ring hh) = fullX u h fun o j i T' => ∑ j_1 ∈ range (d_chi u o j), (∑ i_1 ∈ range (d_chi u o j), ↑(sqr (1 - e_prog n / 1024 % 2) u o j i i_1) * ↑(sqr (e_prog n / 1024 % 2) u o j i_1 j_1)) * ↑(dL u (e_prog n / 1024 % 2) o j j_1 h T' b)
  refine fullX_congr fun o ho j hj a ha T2 hT => ?_
  --> o : ℕ;  ho : o < d_no u;  j : ℕ;  hj : j < t_ns (d_ty u o);  a : ℕ;  ha : a < d_chi u o j;  T2 : ℕ
  --> hT : T2 < t_n (d_ty u o) j h
  --> ⊢ Img t n h b o j 40 0 a T2 = ∑ j_1 ∈ range (d_chi u o j), (∑ i ∈ range (d_chi u o j), ↑(sqr (1 - e_prog n / 1024 % 2) u o j a i) * ↑(sqr (e_prog n / 1024 % 2) u o j i j_1)) * ↑(dL u (e_prog n / 1024 % 2) o j j_1 h T2 b)
  deltas [Img, Main, op, base, or_self, gramrow', G2', G1', rowsum', v.side, E.facts.2.2.2.1 u v.hu o ho j hj, ha, hb, sq_cast]
  --> ⊢ ∑ x ∈ range (d_chi u o j), (if x < d_chi u o j then ∑ x_1 ∈ range (d_chi u o j), (if x_1 < d_chi u o j then ↑(sqr (1 - e_prog n / 1024 % 2) u o j a x_1) else 0) * ↑(sqr (e_prog n / 1024 % 2) u o j x_1 x) else 0) * ↑(signed 31 (d0_val (e_Lat u (e_prog n / 1024 % 2) o j h T2 % 4294967296 + x * (e_Lat u (e_prog n / 1024 % 2) o j h T2 / 4294967296) + b))) = …
  refine sum_lt fun i hi => ?_
  --> i : ℕ;  hi : i < d_chi u o j
  --> ⊢ (if i < d_chi u o j then ∑ x ∈ range (d_chi u o j), (if x < d_chi u o j then ↑(sqr (1 - e_prog n / 1024 % 2) u o j a x) else 0) * ↑(sqr (e_prog n / 1024 % 2) u o j x i) else 0) * ↑(signed 31 (d0_val (… + i * … + b))) = (∑ i_1 ∈ range (d_chi u o j), ↑(sqr (1 - e_prog n / 1024 % 2) u o j a i_1) * ↑(sqr (e_prog n / 1024 % 2) u o j i_1 i)) * ↑(dL u (e_prog n / 1024 % 2) o j i h T2 b)
  rw [if_pos hi, Leg.L ⟨v.hu, ho, hj, (legs_eq hh).symm ▸ hT⟩ hh (Nat.mod_lt _ two_pos) hi hb]
  --> ⊢ (∑ x ∈ range (d_chi u o j), …) * … = (∑ i_1 ∈ range (d_chi u o j), ↑(sqr (1 - e_prog n / 1024 % 2) u o j a i_1) * ↑(sqr (e_prog n / 1024 % 2) u o j i_1 i)) * ↑(dL u (e_prog n / 1024 % 2) o j i h T2 b)
  exact congrArg (· * _) (sum_lt fun k hk => by rw [if_pos hk])

end Live

theorem Co_2 (X : Ten 𝔽 u d) : Co t 2 X = X := by ext; /-> i✝ : Col u × Idx;  j✝ : Fin d  ⊢ Co t 2 X i✝ j✝ = X i✝ j✝ -/ rw [Co_apply, coef_2, one_mul]

def Tab (t x) := let s := p_far t x; table 𝔽 t s x (bond 𝔽 t s (p_bond s x) * Lt 𝔽 s x * Sq (1 - x) s * Sq x s)

theorem Live.nn (v : Live t t h b n) (op : op% n = 2) (l : Leg t o j h T2) : Out (.loc o j T2 l) t b n = Tab t (x% n) * Val (.loc o j T2 l) t b (in1% n) := by
  obtain ⟨c, c', k', k, sub⟩ := nns n v.hn op
  --> c : e_prog n / 32 % 8 = e_prog n / 1024 % 2
  --> c' : e_prog (e_prog n / 16384 % 128) / 32 % 8 = e_prog n / 1024 % 2
  --> k' : e_prog (e_prog n / 16384 % 128) / 256 % 4 ≠ 0;  k : ¬e_prog n / 256 % 4 < 2
  --> sub : e_prog n / 274877906944 % 64 &&& e_prog (2 * (e_prog n / 1024 % 2) + 1) / 274877906944 % 64 = e_prog n / 274877906944 % 64
  have on := on_of sub (nb_ne v.hb.ne_bot).1
  --> on : e_on t (e_prog (2 * (e_prog n / 1024 % 2) + 1) / 274877906944 % 64) ≠ 0
  obtain ⟨hm, om, og, X, f⟩ := tables (x% n) (Nat.mod_lt _ two_pos)
  --> hm : 2 * (e_prog n / 1024 % 2) + 1 < 125;  om : e_prog (2 * (e_prog n / 1024 % 2) + 1) % 16 = 3
  --> og : e_prog (2 * (e_prog n / 1024 % 2)) % 16 = 0;  X : End (e_prog n / 1024 % 2) (e_prog n / 1024 % 2)
  deltas [Out, Val, Probe.full, c, c', X.eq t, Probe.N, Img, op, NN]
  generalize x% n = x at *
  --> x : ℕ;  c : e_prog n / 32 % 8 = x;  c' : e_prog (e_prog n / 16384 % 128) / 32 % 8 = x
  --> sub : e_prog n / 274877906944 % 64 &&& e_prog (2 * x + 1) / 274877906944 % 64 = e_prog n / 274877906944 % 64
  --> on : e_on t (e_prog (2 * x + 1) / 274877906944 % 64) ≠ 0;  hm : 2 * x + 1 < 125
  --> om : e_prog (2 * x + 1) % 16 = 3;  og : e_prog (2 * x) % 16 = 0;  X : End x x
  --> ⊢ (fullW t (d_m t x) o j fun x1 x2 x3 => ∑ h_1 ∈ range 40, Ext (δ [x3, b, x1, x2, h, T2, o, j, 0, t, n, 11]) t (2 * x + 1) h_1 fun o_1 j_1 T2_1 b_1 => ↑(used' q W (δ [x3, b, x1, x2, h, T2, o, j, 0, t, n, 11]) t (jobOf t (2 * x + 1) h_1 o_1) n o_1 j_1 h_1 T2_1 b_1)) = Tab t x * fullW t (d_m t x) o j fun x1 x2 x3 => wit t (e_prog n / 16384 % 128) h b o j x1 x2 x3 T2
  have side : e_side t (2 * x + 1) = t ∧ e_side t (2 * x) = p_far t x := by deltas [e_side, f, not_not, p_far]
  rw [← fullW_far (w := (wit t _ h b o j · · · T2)) fun e he => far_m v.ht (ne38 ▸ he), Tab, table_W (side.2 ▸ side_lt v.ht) X.2 v.ht l.3 (m := d_m t x) (N := wit t (2 * x + 1))]
  --> ⊢ … = fullW t (d_m t x) o j fun e T a => ∑ h_1 ∈ range t_ne, ∑ T' ∈ range (t_n (d_ty t o) j h_1), ∑ b_1 ∈ range (d_m (p_far t x) x h_1), wit t (2 * x + 1) h_1 b_1 o j e T a T' * (↑(t_g (d_ty t o) j h_1 T') * wit t (e_prog n / 16384 % 128) h b o j h_1 T' b_1 T2)
  · refine fullW_congr fun e he T hT a ha => ?_
    --> e : ℕ;  he : e < t_ne;  T : ℕ;  hT : T < t_n (d_ty t o) j e;  a : ℕ;  ha : a < d_m t x e
    --> ⊢ (∑ h_1 ∈ range 40, Ext (δ [a, b, e, T, h, T2, o, j, 0, t, n, 11]) t (2 * x + 1) h_1 fun o_1 j_1 T2_1 b_1 => ↑(used' q W (δ [a, b, e, T, h, T2, o, j, 0, t, n, 11]) t (jobOf t (2 * x + 1) h_1 o_1) n o_1 j_1 h_1 T2_1 b_1)) = …
    rw [ne38] at he ⊢
    --> he : e < 38  ⊢ … = ∑ h_1 ∈ range 38, …
    rw [← sum_cut (m := 38) (n := 40) (by decide)]
    --> ⊢ … = ∑ i ∈ range 40, if i < 38 then ∑ T' ∈ range (t_n (d_ty t o) j i), ∑ b_1 ∈ range (d_m (p_far t x) x i), wit t (2 * x + 1) i b_1 o j e T a T' * (↑(t_g (d_ty t o) j i T') * wit t (e_prog n / 16384 % 128) h b o j i T' b_1 T2) else 0
    refine sum_lt fun g _ => ?_
    --> g : ℕ;  x✝ : g < 40
    --> ⊢ (Ext … t (2 * x + 1) g fun o_1 j_1 T2_1 b_1 => ↑(used' q W … t (jobOf t (2 * x + 1) g o_1) n o_1 j_1 g T2_1 b_1)) = if g < 38 then ∑ T' ∈ range (t_n (d_ty t o) j g), ∑ b_1 ∈ range (d_m (p_far t x) x g), wit t (2 * x + 1) g b_1 o j e T a T' * (↑(t_g (d_ty t o) j g T') * wit t (e_prog n / 16384 % 128) h b o j g T' b_1 T2) else 0
    deltas [Ext, Rows, Lin, extra, tau, side, f, X.eq t, es, Dot, Eng.val, value', used', weight', op, ((nb_ne v.hb.ne_bot).2.resolve_left (k ·.1)).2,
      v.hb, he, ha, l.2, l.3, l.4, legs_eq he, hT, coef_1]
    --> ⊢ -1 * ∑ x_1 ∈ range (e_legs t o j g), ∑ x_2 ∈ range (e_nb t (2 * x + 1) g), -1 * ↑(t_g (d_ty t o) j g x_1) * ↑(witness' W t (jobOf t (2 * x + 1) g o) (e_prog n / 16384 % 128) h b o j T2 g x_1 x_2) * wit t (2 * x + 1) g x_2 o j e T a x_1 = …
    by_cases hg : g < 38 <;> deltas [e_nb, f, on, ← not_lt, hg, sum_range_zero, sum_const_zero, mul_zero, legs_eq, mul_sum]
    --> hg : g < 38
    --> ⊢ ∑ x_1 ∈ range (t_n (d_ty t o) j g), ∑ i ∈ range (d_m (p_far t x) x g), -1 * (-1 * ↑(t_g (d_ty t o) j g x_1) * ↑(witness' W t (jobOf t (2 * x + 1) g o) (e_prog n / 16384 % 128) h b o j T2 g x_1 i) * wit t (2 * x + 1) g i o j e T a x_1) = …
    refine sum_lt fun _ _ => sum_lt fun _ _ => ?_
    --> x✝² : x✝³ < t_n (d_ty t o) j g;  x✝ : x✝¹ < d_m (p_far t x) x g
    --> ⊢ -1 * (-1 * ↑(t_g (d_ty t o) j g x✝³) * ↑(witness' W t (jobOf t (2 * x + 1) g o) (e_prog n / 16384 % 128) h b o j T2 g x✝³ x✝¹) * wit t (2 * x + 1) g x✝¹ o j e T a x✝³) = wit t (2 * x + 1) g x✝¹ o j e T a x✝³ * (↑(t_g (d_ty t o) j g x✝³) * wit t (e_prog n / 16384 % 128) h b o j g x✝³ x✝¹ T2)
    deltas [wit.eq_1 t (in1% n), c', X.2.not_gt, false_implies, jobOf, e_job, side, f, k', show e_side t (in1% n) = t by rw [e_side, ((steps n v.hn).2.2.2.2.2 (by simp [op])).1]; /-> ⊢ (if e_prog n / 16 % 2 ≠ 0 then d_other t else t) = t -/ exact v.side]
    --> ⊢ -1 * (-1 * ↑(t_g (d_ty t o) j g x✝³) * ↑(witness' W t (e_home t o % 64) (e_prog n / 16384 % 128) h b o j T2 g x✝³ x✝¹) * …) = … * (↑(t_g (d_ty t o) j g x✝³) * ↑(witness' W t (e_home t o % 64) (e_prog n / 16384 % 128) h b o j T2 g x✝³ x✝¹))
    ring
  --> ⊢ ∀ h < t_ne, ∀ b < d_m (p_far t x) x h, (Blk.bond 𝔽 t (p_far t x) (p_bond (p_far t x) x) * Lt 𝔽 (p_far t x) x * Sq (1 - x) (p_far t x) * Sq x (p_far t x) * fullX (p_far t x) h fun o j i T' => ↑(dL (p_far t x) x o j i h T' b)) = fullN t (d_m t x) h (wit t (2 * x + 1) h b)
  intro g hg b hb
  --> v : Live t t h b✝ n;  g : ℕ;  hg : g < t_ne;  hb : b < d_m (p_far t x) x g
  --> ⊢ (… * fullX (p_far t x) g fun o j i T' => ↑(dL (p_far t x) x o j i g T' b)) = fullN t (d_m t x) g (wit t (2 * x + 1) g b)
  rw [ne38] at hg
  --> hg : g < 38
  have M : Live t t g b _ := ⟨v.ht, hm, by deltas [e_nb, f, on, hg.not_ge, hb], side.1⟩
  --> M : Live t t g b (2 * x + 1)
  have G : Live t _ g b _ := ⟨v.ht, hm.le, by deltas [e_nb, f, on, hg.not_ge, hb], side.2⟩
  --> G : Live t (p_far t x) g b (2 * x)
  have := M.bond om hg (s := p_far t x) (by simp only [f, side])
  --> this : Val (Probe.ring hg) t b (2 * x + 1) = (if e_prog (2 * x + 1) / 562949953421312 % 2 = 0 then 1 else J 𝔽 t (e_prog (2 * x + 1) / 1024 % 2)) * (Blk.bond 𝔽 t (p_far t x) (if e_prog (2 * x + 1) / 2048 % 8 < 2 then p_bond (p_far t x) (e_prog (2 * x + 1) / 1024 % 2) else fun x x_1 => 1) * (Lt 𝔽 (p_far t x) (e_prog (2 * x + 1) / 1024 % 2) * Val (Probe.ring hg) t b (e_prog (2 * x + 1) / 16384 % 128)))
  deltas [f, X.2, G.val, G.gram, og, hb, Co_2, Matrix.one_mul] at this
  --> this : Val (Probe.ring hg) t b (2 * x + 1) = Blk.bond 𝔽 t (p_far t x) (p_bond (p_far t x) x) * (Lt 𝔽 (p_far t x) x * (Sq (1 - x) (p_far t x) * (Sq x (p_far t x) * fullX (p_far t x) g fun o j i T2 => ↑(dL (p_far t x) x o j i g T2 b))))
  deltas [Matrix.mul_assoc, ← this, Val, Probe.full, f, X.eq t, Probe.N]

end Eng
end
end

section -- Eng.Claim
/-! Each claim, as a sum of dot products of steps.  Owner: helper7. -/

noncomputable section

namespace Eng

open Numerics Finset Ma Blk

set_option synthInstance.maxSize 2000

variable {t u n m k h b : ℕ}

theorem on_used (U : Used t k) : e_on t (cond% (125 + k)) ≠ 0 := by
  have : ∀ k < 11, ∀ L < 3, ∀ p < 2, (if k < 4 ∨ k = 8 then 0 else 1) < L → (k = 3 ∨ k = 8 ∨ k = 9 → p = 1) → cond% (125 + k) / 2 ^ (L + 3 * p) % 2 ≠ 0 := by decide +kernel
  exact this k U.1 _ (Nat.lt_succ_of_le (min_le_right ..)) _ (by split <;> decide) (lt_min U.2.1 (by split <;> decide)) fun h => if_pos (U.2.2 h)

theorem live (ht : t < d_sides) (hb : b < e_nb t m h) (s : n < 125 ∧ cond% m &&& cond% n = cond% m ∧ hk% n = hk% m ∧ (hk% m = 0 ∨ 1 < hk% m))
    (side : e_side t n = u) : Live t u h b n := by
  have on := (nb_ne hb.ne_bot).1
  --> on : e_on t (e_prog m / 274877906944 % 64) ≠ 0
  refine ⟨ht, s.1, hb.trans_eq ?_, side⟩
  --> ⊢ e_nb t m h = e_nb t n h
  rcases s.2.2.2 with k | k <;> simp only [e_nb, on, on_of s.2.1 on, s.2.2.1, k, ↓reduceIte, ne_eq, not_true]

variable [E : Pass]

def Total (t n : ℕ) : 𝔽 := ∑ h ∈ range 40, (if h < 38 then (t_kap h : 𝔽) else 1) *
  if e_nb t n h ≠ 0 then Rows t (c1% n) (e_side t (in1% n)) h fun o j T2 => claim' q W t (jobOf t (in1% n) h o) n h o j T2 else 0

def Res (t) := Total t 136 + Total t 137

variable (ht : t < d_sides)
include ht

theorem claim_eq (U : Used t k) : claim q (12 * t + k) y = Total t (125 + k) + if k = 9 then Res t + if d_other t = t then 0 else Res (d_other t) else 0 := by
  obtain ⟨R, hR⟩ : ∃ R, R = δ [0, 0, 0, 0, 0, 0, 0, 0, 0, t, 125, k] := ⟨_, rfl⟩
  have mu (u i) : (mu' q R u i : 𝔽) = if u = t then if i = k then 1 else 0 else 0 := by
    by_cases a : u = t <;> by_cases b : i = k <;> deltas [mu', hR, a, b, ite_self, mul_zero]
    --> a : u = t;  b : i = k
    --> ⊢ (if k < 11 ∧ (if k < 4 ∨ k = 8 then 0 else 1) < d_level t ∧ (d_home t = t ∨ ¬k = 3 ∧ ¬k = 8 ∧ ¬k = 9) then 1 else 0) = 1
    exact if_pos ⟨U.1, U.2.1, or_iff_not_imp_left.2 fun h => by simpa only [not_or] using mt U.2.2 h⟩
  have f : ∀ i < 11, (op% (125 + i) = 9 ∧ c2% (125 + i) = 0) ∧ run% (125 + i) = i := by decide +kernel
  have A (u n) (f : op% n = 9 ∧ c2% n = 0) : ∑ h ∈ range 40, weight' q R u n h * Eqn R u n h =
      (if run% n < 11 then mu' q R u (run% n) else mu' q R u 9 + if d_other u = u then 0 else mu' q R (d_other u) 9 : ℕ) * Total u n := by
    refine .trans (sum_lt fun h _ => ?_) (mul_sum ..).symm
    --> h : ℕ;  x✝ : h < 40
    --> ⊢ ↑(weight' q R u n h) * Eqn R u n h = … * ((if h < 38 then ↑(t_kap h) else 1) * if e_nb u n h ≠ 0 then Rows u (e_prog n / 268435456 % 32) (e_side u (e_prog n / 16384 % 128)) h fun o j T2 => ↑(claim' q W u (jobOf u (e_prog n / 16384 % 128) h o) n h o j T2) else 0)
    deltas [Eqn, sum_range_succ, sum_range_zero, Term_0 (n := n) (r := 0) (if_neg (not_not.2 f.1)), Term_0 (r := 1) f.2, zero_add]
    --> ⊢ (↑(weight' q R u n h) * if ¬e_nb u n h = 0 then Term R u n 2 h else 0) = (if e_prog n / 17592186044416 % 32 < 11 then ↑(mu' q R u (e_prog n / 17592186044416 % 32)) else ↑(mu' q R u 9) + if d_other u = u then 0 else ↑(mu' q R (d_other u) 9)) * ((if h < 38 then ↑(t_kap h) else 1) * if ¬e_nb u n h = 0 then … else 0)
    deltas [weight', f, Term, e_times, e_from, Rows, Main]
    rw [mul_assoc, mul_left_comm]
  have B (u) (hu : u < d_sides) : ∑ n ∈ range (125 + 11 + 1 + 1), ∑ h ∈ range 40, weight' q R u n h * Eqn R u n h = (∑ i ∈ range 11, mu' q R u i * Total u (125 + i)) +
      (mu' q R u 9 + if u = d_other t then if u = t then 0 else mu' q R t 9 else 0 : ℕ) * Res u := by
    rw [sum_range_succ, sum_range_succ, sum_range_add, add_assoc, A u 136 (by decide), A u 137 (by decide), sum_eq_zero, zero_add]
    · refine congrArg₂ _ (sum_lt fun i hi => by rw [A u _ (f i hi).1, (f i hi).2, if_pos hi]) ?_
      --> ⊢ ↑(if e_prog 136 / 17592186044416 % 32 < 11 then mu' q R u (e_prog 136 / 17592186044416 % 32) else mu' q R u 9 + if d_other u = u then 0 else mu' q R (d_other u) 9) * Total u 136 + ↑(if e_prog 137 / 17592186044416 % 32 < 11 then mu' q R u (e_prog 137 / 17592186044416 % 32) else mu' q R u 9 + if d_other u = u then 0 else mu' q R (d_other u) 9) * Total u 137 = …
      rw [if_neg (by decide), if_neg (c := _ < _) (by decide), ← mul_add]
      --> ⊢ ↑(mu' q R u 9 + …) * (Total u 136 + Total u 137) = …
      refine congrArg (· * _) ?_
      --> ⊢ ↑(mu' q R u 9 + if d_other u = u then 0 else mu' q R (d_other u) 9) = ↑(mu' q R u 9 + if u = d_other t then if u = t then 0 else mu' q R t 9 else 0)
      by_cases a : u = d_other t
      --> a : u = d_other t
      · deltas [a, (E.side t ht).2, @eq_comm _ t]
      --> a : ¬u = d_other t
      · deltas [mu, a, show d_other u ≠ t from fun e => a (e ▸ (E.side u hu).2.symm), ite_self]
    --> ⊢ ∀ x ∈ range 125, ∑ h ∈ range 40, ↑(weight' q R u x h) * Eqn R u x h = 0
    · exact fun n hn => by deltas [weight', (steps n (mem_range.1 hn)).1, hR, (mem_range.1 hn).ne, zero_mul, ite_self, sum_const_zero]
  have Z := round_δ ht (by decide) hR
  --> Z : (∑ t ∈ range d_sides, ∑ n ∈ range 138, ∑ h ∈ range 40, ↑(weight' q R t n h) * Eqn R t n h + if e_prog 125 % 16 = 2 then NN R t 125 else 0) = ∑ k ∈ range 11, ∑ t ∈ range d_sides, ↑(mu' q R t k) * claim q (12 * t + k) ↑y
  rw [sum_lt B, if_neg (by decide), add_zero] at Z
  --> Z : ∑ i ∈ range d_sides, (∑ i_1 ∈ range 11, ↑(mu' q R i i_1) * Total i (125 + i_1) + ↑(mu' q R i 9 + if i = d_other t then if i = t then 0 else mu' q R t 9 else 0) * Res i) = …
  deltas [mu, add_mul, sum_add_distrib, ht, (E.side t ht).1, U.1, @eq_comm _ 9] at Z
  --> Z : Total t (125 + k) + ((if k = 9 then Res t else 0) + (if d_other t = t then 0 else if k = 9 then 1 else 0) * Res (d_other t)) = claim q (12 * t + k) ↑y
  rw [← Z]
  --> ⊢ Total t (125 + k) + ((if k = 9 then Res t else 0) + (if d_other t = t then 0 else if k = 9 then 1 else 0) * Res (d_other t)) = …
  split <;> simp

theorem Total_ring (on : e_on t (cond% n) ≠ 0) (f : hk% n = 0 ∧ c% n = 2 ∧ c% (in1% n) = 2 ∧ c% (in2% n) = 2 ∧ run% n ≠ 6 ∧ far% (in2% n) = far% (in1% n) ∧
      hk% (in2% n) = hk% (in1% n)) (hu : e_side t (in1% n) = u) {a : 𝔽} (w : ℕ → ℕ) (co : ∀ o, coef' q t (c1% n) o = a * w o) {F : ℕ → ℕ → 𝔽}
    (eq : ∀ h (hh : h < 38), ∀ b < e_nb t n h, dot (fibre u) (fun o _ => w o) (t_N h) (Val (.ring hh) t b (in1% n)) (scale 𝔽 u (fun o j i =>
      mask (mat% n) (groups t h) (f_n t h) b (f_pos t h o j + i * t_n (d_ty u o) j h) (t_n (d_ty u o) j h)) * Val (u := u) (.ring hh) t b (in2% n)) = F h b) :
    Total t n = a * ∑ h ∈ range t_ne, t_kap h * ∑ b ∈ range (groups t h), F h b := by
  rw [ne38, mul_sum, ← sum_cut (n := 40) (by decide)]
  --> ⊢ Total t n = ∑ i ∈ range 40, if i < 38 then a * (↑(t_kap i) * ∑ b ∈ range (groups t i), F i b) else 0
  refine sum_lt fun h _ => ?_
  --> h : ℕ;  x✝ : h < 40
  --> ⊢ ((if h < 38 then ↑(t_kap h) else 1) * if e_nb t n h ≠ 0 then Rows t (e_prog n / 268435456 % 32) (e_side t (e_prog n / 16384 % 128)) h fun o j T2 => ↑(claim' q W t (jobOf t (e_prog n / 16384 % 128) h o) n h o j T2) else 0) = if h < 38 then a * (↑(t_kap h) * ∑ b ∈ range (groups t h), F h b) else 0
  by_cases hh : h < 38
  swap; /-> hh : ¬h < 38 -/ · deltas [e_nb, on, f, hh, not_lt.1 hh, mul_zero]
  --> hh : h < 38
  have nb : e_nb t n h = groups t h := by deltas [e_nb, on, f, hh.not_ge, groups]
  rw [if_pos hh, if_pos hh, mul_left_comm, ← nb, ← sum_lt (eq h hh)]
  --> ⊢ (↑(t_kap h) * …) = ↑(t_kap h) * (a * ∑ i ∈ range (e_nb t n h), dot (fibre u) (fun o x => w o) (t_N h) (Val (Probe.ring hh) t i (e_prog n / 16384 % 128)) ((scale 𝔽 u fun o j i_1 => ↑(mask (e_prog n / 2048 % 8) (groups t h) (f_n t h) i (f_pos t h o j + i_1 * t_n (d_ty u o) j h) (t_n (d_ty u o) j h))) * Val (Probe.ring hh) t i (e_prog n / 2097152 % 128)))
  split_ifs with z
  swap; /-> z : ¬e_nb t n h ≠ 0  ⊢ ↑(t_kap h) * 0 = … -/ · simp [not_not.1 z]
  --> z : e_nb t n h ≠ 0  ⊢ (↑(t_kap h) * …) = …
  have M (k P n b z m) : (if k ≠ 0 then e_mask k P n b z m else 1) = mask k P n b z m := by cases k <;> rfl
  simp only [claim', M]
  deltas [Rows, co, f, hu, nb, legs_40, sum_range_one, e_norm, hh, legs_eq hh, e_len, Val, Probe.full, Probe.X, scale_X, dot_X (hu ▸ side_lt ht) (hh.trans_eq ne38.symm)]
  simp only [sum_const, card_range, nsmul_eq_mul, mul_sum, sum_mul, sum_comm (s := range (groups t h)), sum_comm (s := range (d_chi ..)) (t := range (t_n ..))]
  refine sum_lt fun _ _ => sum_lt fun _ _ => sum_lt fun _ _ => sum_lt fun _ _ => sum_lt fun _ _ => ?_
  --> x✝⁸ : x✝⁹ < d_no u;  x✝⁶ : x✝⁷ < t_ns (d_ty u x✝⁹);  x✝⁴ : x✝⁵ < t_n (d_ty u x✝⁹) x✝⁷ h
  --> x✝² : x✝³ < d_chi u x✝⁹ x✝⁷;  x✝ : x✝¹ < groups t h  ⊢ (long)
  deltas [wit, f, false_implies, Int.cast_natCast, jobOf, e_side]
  ring

theorem Total_loc (on : e_on t (cond% n) ≠ 0) (f : (1 < hk% n ∧ 36 + hk% n = h ∧ ¬h < 38 ∧ h < 40 ∧ c% (in1% n) = c% n ∧ c% (in2% n) = c% n ∧ far% (in1% n) = 0 ∧
      far% (in2% n) = 0 ∧ hk% (in2% n) = hk% (in1% n) ∧ mat% n = 0 ∧ c1% n = 2) ∧ (c% n = 2 ∨ End (c% n) (c% n))) (r) {F : (o j T2 : ℕ) → 𝔽}
    (eq : ∀ o j T2 (l : Leg t o j h T2), 0 < e_nb t n h → dot (if c% n = 2 then fibre t else ends (d_m t (c% n))) (fun o c => if run% n = 6 then
      if c = r % t_size (d_ty t o) then 1 else 0 else 1) (t_M (d_ty t o) j) (Val (.loc o j T2 l) t 0 (in1% n)) (Val (.loc o j T2 l) t 0 (in2% n)) = F o j T2) :
    Total t n = ∑ o ∈ range (d_no t), ∑ j ∈ range (t_ns (d_ty t o)), ∑ T2 ∈ range (e_legs t o j h), F o j T2 := by
  obtain ⟨f, c⟩ := f
  --> f : 1 < e_prog n / 256 % 4 ∧ …
  --> c : e_prog n / 32 % 8 = 2 ∨ End (e_prog n / 32 % 8) (e_prog n / 32 % 8)
  have nb (g) : e_nb t n g = if g = h then 1 else 0 := by deltas [e_nb, on, f]
  simp only [Total, nb, one_ne_zero.ite_ne_right_iff]
  --> ⊢ (∑ x ∈ range 40, (if x < 38 then ↑(t_kap x) else 1) * if x = h then Rows t (e_prog n / 268435456 % 32) (e_side t (e_prog n / 16384 % 128)) x fun o j T2 => ↑(claim' q W t (jobOf t (e_prog n / 16384 % 128) x o) n x o j T2) else 0) = …
  deltas [Rows, f, e_side, coef_2]
  --> ⊢ ∑ x ∈ range (d_no t), ∑ x_1 ∈ range (t_ns (d_ty t x)), ∑ x_2 ∈ range (e_legs t x x_1 h), ↑(claim' q W t (jobOf t (e_prog n / 16384 % 128) h x) n h x x_1 x_2) = …
  refine sum_lt fun o ho => sum_lt fun j hj => sum_lt fun T2 hT => .trans ?_ (eq o j T2 ⟨ht, ho, hj, hT⟩ (by simp [nb]))
  --> o : ℕ;  ho : o < d_no t;  j : ℕ;  hj : j < t_ns (d_ty t o);  T2 : ℕ;  hT : T2 < e_legs t o j h
  --> ⊢ ↑(claim' q W t (jobOf t (e_prog n / 16384 % 128) h o) n h o j T2) = dot (if e_prog n / 32 % 8 = 2 then fibre t else ends (d_m t (e_prog n / 32 % 8))) (fun o c => if e_prog n / 17592186044416 % 32 = 6 then if c = r % t_size (d_ty t o) then 1 else 0 else 1) (t_M (d_ty t o) j) (Val (Probe.loc o j T2 ⋯) t 0 (e_prog n / 16384 % 128)) (Val (Probe.loc o j T2 ⋯) t 0 (e_prog n / 2097152 % 128))
  have size : (∑ c ∈ range (t_size (d_ty t o)), if run% n = 6 then if c = r % t_size (d_ty t o) then 1 else 0 else 1) = if run% n = 6 then 1 else (t_size (d_ty t o) : 𝔽) := by
    simp [Nat.mod_lt _ (orbit ht ho).size.pos]
  deltas [claim', f, e_side, nb, legs_40, sum_range_one, Val, Probe.full]
  rcases c with c | c
  --> c : e_prog n / 32 % 8 = 2  ⊢ (long)
  · deltas [c, Probe.X, dot_V ht ho hj, size, wit, f, e_norm, e_len, false_implies, jobOf, e_side]
    ring
  --> c : End (e_prog n / 32 % 8) (e_prog n / 32 % 8)  ⊢ (long)
  deltas [c.eq t, Probe.N, dot_W ht c.2 ho hj, size, wit, f, c.2.not_gt, e_norm, false_implies, jobOf, e_side, ne38]
  rw [mul_comm, mul_assoc, mul_left_comm]
  refine congrArg _ (congrArg _ (sum_lt fun e he => ?_))
  --> e : ℕ;  he : e < 38  ⊢ (long)
  simp only [legs_eq he, if_pos he, mul_sum, mul_left_comm (t_g .. : 𝔽)]

end Eng
end
end

section -- Eng.Round
/-! For given `q` and `y`, a round evaluates a polynomial.  Owner: helper7. -/

noncomputable section

namespace Eng

open Numerics Finset Ma

partial def upToTape : Lean.Expr → Lean.Expr
  | .letE `entry _ v .. => v.getLambdaBody.letValue!.consumeMData.appFn!.lowerLooseBVars 2 2
  | .letE n t v b d => if n == `phase || n == `job then upToTape v else .letE n t v (upToTape b) d
  | .lam n t b i => .lam n t (upToTape b) i
  | .mdata _ e => upToTape e
  | e => e

open Lean in
run_meta
  let value := upToTape (← getConstInfo ``e_round).value!
  let type := [``Nat, ``Nat, ``Chance.Draw, ``Nat, ``Nat, ``Nat, ``Nat].foldr (fun n b => .forallE `x (mkConst n) b .default) (mkConst ``Nat)
  addDecl (.defnDecl { name := `Eng.tapes, levelParams := [], type, value, hints := .abbrev, safety := .safe })

theorem round_eq (q y) : ∃ W, ∀ d, e_round q y d = e_round' q y W fun f => a_R d q (f + 1) := ⟨tapes q y fun _ => 0, fun _ => rfl!⟩

variable [Env]

def nats (v : ℕ → ℕ → 𝔽) (f i : ℕ) := (v f i).val
theorem nats_cast (v f i) : (nats v f i : 𝔽) = v f i := ZMod.natCast_zmod_val _

macro "degree" "[" ls:Lean.Parser.Tactic.simpLemma,* "]" : tactic => `(tactic| (casts [nats_cast, $ls,*]; apply Deg.mono; (focus deg_step); decide))

theorem round_deg : Deg 20 fun v => (e_round' q y Ws (nats v) : 𝔽) := by
  have h (x i) : Deg 3 fun v => pad (nats v) x i := by degree [pad, padded', value', legsum', rho', pulled', half', aJ', aM', rowsum', signsum', colsum']
  have w (t n h) : Deg 3 fun v => (weight' q (nats v) t n h : 𝔽) := by degree [weight', mu']
  have p (x) : Deg 9 fun v => (phi' q (nats v) x : 𝔽) := by degree [phi_cast, cell_V, cell_V2]
  have l (t J n r h o j T) : Deg 20 fun v => (linear' q W (nats v) t J n r h o j T : 𝔽) := by degree [linear', scaled_cast, dotAt, mass', used']
  have r (t J n r h o j T) : Deg 20 fun v => (row' q y W (nats v) t J n r h o j T : 𝔽) := by degree [row', gramrow', G2', G1', rowsum', first']
  degree [e_round', phases, job', term', mu']

end Eng
end
end

section -- Eng.Main
/-! The program computes the claims.  Owner: helper7. -/

noncomputable section

namespace Eng

open Numerics Finset Ma Blk

set_option synthInstance.maxSize 2000

open Lean Meta in
simproc_decl fields ((_ : ℕ)) := fun e => do
  unless (e.isAppOf ``HMod.hMod || e.isAppOf ``HDiv.hDiv) && !e.hasFVar && !e.hasMVar do return .continue
  let .lit (.natVal n) ← ofExceptKernelException (Kernel.whnf (← getEnv) {} e) | return .continue
  return .done { expr := mkNatLit n, proof? := ← mkExpectedTypeHint (← mkEqRefl (mkNatLit n)) (← mkEq e (mkNatLit n)) }

section

variable [E : Pass] {t u k h b : ℕ}

theorem Sq_C : Sq 0 u = C 𝔽 u ∧ Sq 1 u = (C 𝔽 u).transpose := ⟨rfl, (kron_tr ..).symm⟩

theorem Tab_eq : Tab t 0 = Nu 𝔽 t (d_other t) ∧ Tab t 1 = Nz 𝔽 t := by
  rw [Tab, Tab, p_far, p_far, if_pos rfl, if_neg one_ne_zero]
  --> ⊢ table 𝔽 t (d_other t) 0 (bond 𝔽 t (d_other t) (p_bond (d_other t) 0) * Lt 𝔽 (d_other t) 0 * Sq (1 - 0) (d_other t) * Sq 0 (d_other t)) = Nu 𝔽 t (d_other t) ∧ table 𝔽 t t 1 (bond 𝔽 t t (p_bond t 1) * Lt 𝔽 t 1 * Sq (1 - 1) t * Sq 1 t) = Nz 𝔽 t
  simp only [Nu, Nz, Sq_C, Nat.reduceSub, and_self]

variable {d : ℕ} (X : Ten 𝔽 u d)

theorem B_mul (lv : 1 < d_level u) : (scal u 5 : 𝔽) • (Sq 2 u * X) = B 𝔽 u * X ∧ (scal u 5 : 𝔽) • (Sq 3 u * X) = (B 𝔽 u).transpose * X := by
  unfold Sq sqr
  deltas [lv, B, ↓fields, Matrix.transpose_smul, kron_tr, Matrix.smul_mul]

theorem M_mul : (scal t 4 : 𝔽) • (kron 𝔽 u (ends (d_m t 0)) (ends (d_m t 1)) (fun _ => dM t) * X) = M 𝔽 u t * X ∧
    (scal t 4 : 𝔽) • (kron 𝔽 u (ends (d_m t 1)) (ends (d_m t 0)) (fun _ e a b => dM t e b a) * X) = (M 𝔽 u t).transpose * X := by
  deltas [M, Matrix.transpose_smul, kron_tr, Matrix.smul_mul]

theorem scale_one : scale 𝔽 u (fun _ _ _ => 1) * X = X := by simp [scale]

set_option hygiene false in
open Lean.Parser.Tactic in
macro "chain" "[" ls:simpLemma,* "]" : tactic => `(tactic| (
  simp (disch := first | exact live ht hb (by decide) rfl | decide | exact id rfl | fail) only
    [↓fields, ↓reduceIte, Nat.reduceEqDiff, Nat.reduceLT, Live.val, Live.mat, Live.bond (s := t), Live.bond (s := d_other t), Live.start, Live.nn, Co_2]
  simp only [↓fields, ↓reduceIte, Nat.reduceEqDiff, Nat.reduceLT, Nat.reduceSub, ne_eq, not_true, not_false_iff, Co, factor, Mat, lT, one_smul, Sq_C, Tab_eq, Probe.full, Probe.X,
    Probe.N, Matrix.mul_assoc, Matrix.smul_mul, Matrix.one_mul, Matrix.add_mul, Matrix.sub_mul, smul_neg, M_mul, ← sub_eq_add_neg, neg_add_eq_sub, $[$ls:simpLemma],*]))

variable (ht : t < d_sides)
include ht

theorem locals (U : Used t k) (hk : k ≠ 8 ∧ k ≠ 9) (r) : Total t (125 + k) = poly t (d_other t) r (some (y : 𝔽)) k := by
  have on := on_used U
  --> on : e_on t (e_prog (125 + k) / 274877906944 % 64) ≠ 0
  obtain ⟨lt, lv, -⟩ := U
  --> lt : k < 11;  lv : (if k < 4 ∨ k = 8 then 0 else 1) < d_level t
  obtain rfl | k7 := eq_or_ne k 7
  --> hk : 7 ≠ 8 ∧ 7 ≠ 9;  on : e_on t (e_prog (125 + 7) / 274877906944 % 64) ≠ 0;  lt : 7 < 11
  --> lv : (if 7 < 4 ∨ 7 = 8 then 0 else 1) < d_level t
  --> ⊢ Total t (125 + 7) = poly t (d_other t) r (some ↑y) 7
  · refine (Total_loc (h := 39) ht on (by decide) r fun o j T2 l hb => ?_).trans (by rw [poly, localW, ne38]; rfl)
    --> o j T2 : ℕ;  l : Leg t o j 39 T2;  hb : 0 < e_nb t (125 + 7) 39  ⊢ (long)
    replace lv : 1 < d_level t := lv
    chain [lv, B_mul _ lv, Blk.W, WT, show e_m t 1 = d_m t 1 from rfl, mul_one, div_eq_mul_inv]
  --> k7 : k ≠ 7
  obtain rfl | rfl | rfl | rfl | rfl | rfl | rfl | rfl : k = 0 ∨ k = 1 ∨ k = 2 ∨ k = 3 ∨ k = 4 ∨ k = 5 ∨ k = 6 ∨ k = 10 := by clear on lv; revert hk k7; revert k; /-> ⊢ ∀ {k : ℕ}, k < 11 → k ≠ 8 ∧ k ≠ 9 → k ≠ 7 → k = 0 ∨ k = 1 ∨ k = 2 ∨ k = 3 ∨ k = 4 ∨ k = 5 ∨ k = 6 ∨ k = 10 -/ decide
  --> ⊢ Total t (125 + 0) = poly t (d_other t) r (some ↑y) 0
  all_goals refine Total_loc (h := 38) ht on (by decide) r fun o j T2 l hb => ?_
  --> o j T2 : ℕ;  l : Leg t o j 38 T2;  hb : 0 < e_nb t (125 + 0) 38  ⊢ (long)
  iterate 5 chain [Pu, Pz]
  --> hk : 5 ≠ 8 ∧ 5 ≠ 9;  on : e_on t (e_prog (125 + 5) / 274877906944 % 64) ≠ 0;  lt : 5 < 11
  --> lv : (if 5 < 4 ∨ 5 = 8 then 0 else 1) < d_level t;  k7 : 5 ≠ 7;  o j T2 : ℕ;  l : Leg t o j 38 T2
  --> hb : 0 < e_nb t (125 + 5) 38  ⊢ (long)
  all_goals replace lv : 1 < d_level t := lv; chain [lv, B_mul _ lv, Pu, Pz, Xi, Iso, Wb, Blk.W, WT]
  --> lv : 1 < d_level t  ⊢ (long)
  simp only [← (B_mul _ lv).1]
  exact congrArg₂ _ (by module) (congrArg _ (congrArg _ (congrArg _ (congrArg _ (by module)))))

theorem val_rhoU (hh : h < 38) (hb : b < e_nb t 91 h) : Val (.ring hh) t b 91 = rhoU 𝔽 t (d_other t) * start t h (om t 0) (coord (f_n t h) b (y : 𝔽)) := by
  chain [rhoU, Q, fh, hat, one, start]

theorem val_res (lv : 1 < d_level t) (hh : h < 38) (hb : b < e_nb t 136 h) :
    Val (.ring hh) t b 110 = rhoZ 𝔽 t (d_other t) * start t h (om t 1) (coord (f_n t h) b (y : 𝔽)) ∧
    Val (.ring hh) t b 124 = TT 𝔽 t (d_other t) * start t h (om t 1) (coord (f_n t h) b (y : 𝔽)) := by
  chain [rhoZ, TT, Q, fh, fhT, hat, one, start, (E.side t ht).2, lv, Matrix.mul_neg, ← Matrix.mul_sub, and_self]

theorem Res_eq (lv : 1 < d_level t) : Res t = resZ t (d_other t) (some (y : 𝔽)) := by
  have on := on_used (k := 4) ⟨by decide, lv, nofun⟩
  --> on : e_on t (e_prog (125 + 4) / 274877906944 % 64) ≠ 0
  refine congrArg₂ _ ?_ ?_ <;> refine Total_ring (u := t) ht (by exact on) (by decide) rfl (d_wt t 1 · ^ 2) (fun o => ?_) fun h hh b hb => ?_
  --> o : ℕ  ⊢ ↑(coef' q t (e_prog 136 / 268435456 % 32) o) = ↑(scal t 7) * ↑(d_wt t 1 o ^ 2)
  any_goals deltas [coef', ↓fields, factor_cast, Nat.reduceSub, Nat.cast_pow]; done
  --> h : ℕ;  hh : h < 38;  b : ℕ;  hb : b < e_nb t 136 h
  --> ⊢ dot (fibre t) (fun o x => d_wt t 1 o ^ 2) (t_N h) (Val (Probe.ring hh) t b (e_prog 136 / 16384 % 128)) ((scale 𝔽 t fun o j i => ↑(mask (e_prog 136 / 2048 % 8) (groups t h) (f_n t h) b (f_pos t h o j + i * t_n (d_ty t o) j h) (t_n (d_ty t o) j h))) * Val (Probe.ring hh) t b (e_prog 136 / 2097152 % 128)) = cropped t 1 h b (rhoZ 𝔽 t (d_other t) * start t h (om t 1) (coord (f_n t h) b ↑y))
  all_goals simp only [↓fields, val_res ht lv hh hb, cropped]

theorem checked_at : (∀ k, Used t k → ∀ r, poly t (d_other t) r (some (y : 𝔽)) k = claim q (12 * t + k) y) ∧
    (1 < d_level t → Keeps t (y : 𝔽) (rhoZ _ t (d_other t)) ∧ Keeps t (y : 𝔽) (TT _ t (d_other t))) := by
  refine ⟨fun k U r => ?_, fun lv => ?_⟩
  swap
  --> lv : 1 < d_level t  ⊢ Keeps t (↑y) (rhoZ 𝔽 t (d_other t)) ∧ Keeps t (↑y) (TT 𝔽 t (d_other t))
  · have V h (hh : h < t_ne) b (hb : b < groups t h) := val_res (b := b) ht lv (hh.trans_eq ne38) <| hb.trans_eq <|
      ((if_neg (on_used (k := 4) ⟨by decide, lv, nofun⟩)).trans ((if_neg (by decide)).trans (if_neg (hh.trans_eq ne38).not_ge))).symm
    --> V : ∀ (h : ℕ) (hh : h < t_ne), ∀ b < groups t h, Val (Probe.ring ⋯) t b 110 = rhoZ 𝔽 t (d_other t) * start t h (om t 1) (coord (f_n t h) b ↑y) ∧ Val (Probe.ring ⋯) t b 124 = TT 𝔽 t (d_other t) * start t h (om t 1) (coord (f_n t h) b ↑y)
    deltas [Val, Probe.full, ↓fields, Probe.X] at V
    --> V : ∀ h < t_ne, ∀ b < groups t h, (fullX t h fun x1 x2 => wit t 110 h b x1 x2 40 0) = … ∧ (fullX t h fun x1 x2 => wit t 124 h b x1 x2 40 0) = …
    exact ⟨fun h hh b hb => ⟨_, (V h hh b hb).1.symm⟩, fun h hh b hb => ⟨_, (V h hh b hb).2.symm⟩⟩
  --> k : ℕ;  U : Used t k;  r : ℕ  ⊢ poly t (d_other t) r (some ↑y) k = claim q (12 * t + k) ↑y
  rw [claim_eq ht U, eq_comm]
  --> ⊢ (Total t (125 + k) + if k = 9 then Res t + if d_other t = t then 0 else Res (d_other t) else 0) = poly t (d_other t) r (some ↑y) k
  obtain rfl | k9 := eq_or_ne k 9
  --> U : Used t 9  ⊢ (Total t (125 + 9) + if 9 = 9 then … else 0) = poly t (d_other t) r (some ↑y) 9
  · rw [if_pos rfl, Res_eq ht U.2.1, Res_eq (E.side t ht).1 (E.facts.1.2 t ht ▸ U.2.1), (E.side t ht).2, ← add_assoc]
    --> ⊢ (Total t (125 + 9) + resZ t (d_other t) (some ↑y) + if d_other t = t then 0 else resZ (d_other t) t (some ↑y)) = poly t (d_other t) r (some ↑y) 9
    refine congrArg (· + _ + _) (Total_ring (u := d_other t) ht (on_used U) (by decide) rfl (d_wt (d_other t) 0 · ^ 2) (fun o => ?_) fun h hh b hb => ?_)
    --> o : ℕ
    --> ⊢ ↑(coef' q t (e_prog (125 + 9) / 268435456 % 32) o) = ↑(scal t 6) * ↑(d_wt (d_other t) 0 o ^ 2)
    · deltas [coef', ↓fields, factor_cast, Nat.reduceSub, Nat.cast_pow]
    --> h : ℕ;  hh : h < 38;  b : ℕ;  hb : b < e_nb t (125 + 9) h  ⊢ (long)
    · deltas [↓fields, val_rhoU ht hh (live ht hb (by decide) rfl).hb, mask, scale_one]
  --> k9 : k ≠ 9
  rw [if_neg k9, add_zero]
  --> ⊢ Total t (125 + k) = poly t (d_other t) r (some ↑y) k
  obtain rfl | k8 := eq_or_ne k 8
  swap; /-> k8 : k ≠ 8 -/ · exact locals ht U ⟨k8, k9⟩ r
  --> U : Used t 8;  k9 : 8 ≠ 9  ⊢ Total t (125 + 8) = poly t (d_other t) r (some ↑y) 8
  refine (Total_ring (u := d_other t) ht (on_used U) (by decide) rfl (fun _ => 1) (fun o => coef_2.trans (by simp)) fun h hh b hb => ?_).trans (one_mul _)
  --> h : ℕ;  hh : h < 38;  b : ℕ;  hb : b < e_nb t (125 + 8) h  ⊢ (long)
  deltas [↓fields, val_rhoU ht hh (live ht hb (by decide) rfl).hb, mask, scale_one]
  --> ⊢ dot (fibre (d_other t)) (fun o x => 1) (t_N h) (Val (Probe.ring hh) t b 96) (rhoU 𝔽 t (d_other t) * start t h (om t 0) (coord (f_n t h) b ↑y)) = dot (fibre (d_other t)) (fun o x => 1) (t_N h) (fh 𝔽 t (d_other t) * Matrix.transpose (C 𝔽 t) * start t h (dual t) (coord (f_n t h) b ↑y)) (rhoU 𝔽 t (d_other t) * start t h (om t 0) (coord (f_n t h) b ↑y))
  chain [fh, hat, start]

end

theorem checked [Ok] (M : Facts_ma) (F : Facts_eng) (P : Likely Passes_eng) : Checked := by
  refine (many M (fun q d => e_test q d = 0) (likely_mono P fun _ h => h.1)).mono fun q big G => ?_
  --> q : ℕ;  big : Big q;  G : Good q fun d => e_test q d = 0
  --> ⊢ ∃ s, 2 * a_nmax < #s ∧ ∀ y ∈ s, ∀ t < d_sides, (∀ (k : ℕ), Used t k → ∀ (r : ℕ), poly t (d_other t) r (some y) k = claim q (12 * t + k) y) ∧ (1 < d_level t → Keeps t y (rhoZ 𝔽 t (d_other t)) ∧ Keeps t y (TT 𝔽 t (d_other t)))
  choose Ws eq using round_eq q
  --> Ws : ℕ → ℕ → ℕ → ℕ → ℕ → ℕ
  --> eq : ∀ (y : ℕ) (d : Chance.Draw), e_round q y d = e_round' q y (Ws y) fun f => a_R d q (f + 1)
  let E (y : ZMod q) : Env := ⟨q, y.val, Ws y.val, big, F⟩
  obtain ⟨s, hs, Z⟩ := G.fibres (fun y v => e_round' q y.val (Ws y.val) (@nats (E y) v)) (fun y => @round_deg (E y)) fun d h => by
    --> d : Chance.Draw;  h : e_test q d = 0
    --> ⊢ ↑(e_round' q (vars d q 0 0).val (Ws (vars d q 0 0).val) (nats fun k => vars d q (k + 1))) = 0
    have (k i : ℕ) : (vars d q k i).val = a_R d q k i := ZMod.val_cast_of_lt (a_R_lt (NeZero.pos q) ..)
    unfold nats
    --> ⊢ ↑(e_round' q (vars d q 0 0).val (Ws (vars d q 0 0).val) fun f i => ((fun k => vars d q (k + 1)) f i).val) = 0
    simp only [E, this, ← eq]
    --> ⊢ ↑(e_round q (a_R d q 0 0) d) = 0
    exact (congrArg _ h).trans Nat.cast_zero
  --> s : Finset 𝔽;  hs : 2 * a_nmax < #s
  --> Z : ∀ y ∈ s, ∀ (R : ℕ → ℕ → 𝔽), ↑(e_round' q y.val (Ws y.val) (nats R)) = 0
  refine ⟨s, hs, fun y hy t ht => ?_⟩
  --> y : 𝔽;  hy : y ∈ s;  t : ℕ;  ht : t < d_sides
  rw [← ZMod.natCast_zmod_val y]
  --> ⊢ (∀ (k : ℕ), Used t k → ∀ (r : ℕ), poly t (d_other t) r (some ↑y.val) k = claim q (12 * t + k) ↑y.val) ∧ (1 < d_level t → Keeps t (↑y.val) (rhoZ 𝔽 t (d_other t)) ∧ Keeps t (↑y.val) (TT 𝔽 t (d_other t)))
  refine @checked_at (@Pass.mk (E y) fun v => .trans (congrArg _ (congrArg _ ?_)) (Z y hy (δ v · ·))) t ht
  --> v : List ℕ  ⊢ δ v = nats fun x1 x2 => ↑(δ v x1 x2)
  ext f i
  --> f i : ℕ  ⊢ δ v f i = nats (fun x1 x2 => ↑(δ v x1 x2)) f i
  exact (ZMod.val_cast_of_lt (lt_of_le_of_lt (by unfold δ; split <;> decide) big.1.one_lt)).symm

end Eng
end
end

section -- Sym.Gam
/-! The symmetry group, and covariant families of matrices.  Owner: helper7. -/

namespace Gm

open Equiv Matrix Ctm

abbrev Gam := Perm (Fin 7) × Perm (Fin 2)

/-- The generators: a transposition, the shift, the flip. -/
def gam (i : ℕ) : Gam :=
  if i = 0 then (Equiv.swap 0 1, 1) else if i = 1 then (finRotate 7, 1) else (1, Equiv.swap 0 1)

theorem perm_induction {P : Gam → Prop} (one : P 1) (step : ∀ i < 2, ∀ x, P x → P (gam i * x))
    (σ : Perm (Fin 7)) : P (σ, 1) := by
  have h := Perm.closure_cycle_adjacent_swap (isCycle_finRotate (n := 5)) support_finRotate 0
  --> h : Subgroup.closure {finRotate (5 + 2), Equiv.swap 0 ((finRotate (5 + 2)) 0)} = ⊤
  have : σ ∈ Submonoid.closure {finRotate 7, Equiv.swap 0 (finRotate 7 0)} := by
    rw [← Subgroup.closure_toSubmonoid_of_finite, h]; /-> ⊢ σ ∈ ⊤.toSubmonoid -/ trivial
  induction this using Submonoid.closure_induction_left with
  --> ⊢ P (1, 1)
  | one => exact one
  | mul_left x hx y _ ih =>
    --> x : Perm (Fin 7);  hx : x ∈ {finRotate 7, Equiv.swap 0 ((finRotate 7) 0)};  y : Perm (Fin 7)
    --> hy✝ : y ∈ Submonoid.closure {finRotate 7, Equiv.swap 0 ((finRotate 7) 0)};  ih : P (y, 1)
    --> ⊢ P (x * y, 1)
    rcases hx with rfl | rfl
    --> ⊢ P (finRotate 7 * y, 1)
    exacts [step 1 (by decide) _ ih, step 0 (by decide) _ ih]

@[elab_as_elim]
theorem gam_induction {P : Gam → Prop} (one : P 1) (step : ∀ i < 3, ∀ x, P x → P (gam i * x))
    (x : Gam) : P x := by
  obtain ⟨σ, f⟩ := x
  --> σ : Perm (Fin 7);  f : Perm (Fin 2)  ⊢ P (σ, f)
  have h := perm_induction one (fun i hi => step i (by omega)) σ
  --> h : P (σ, 1)
  obtain rfl | rfl : f = 1 ∨ f = Equiv.swap 0 1 := by revert f; /-> ⊢ ∀ (f : Perm (Fin 2)), f = 1 ∨ f = Equiv.swap 0 1 -/ decide
  --> ⊢ P (σ, 1)
  exacts [h, step 2 (by decide) _ h]

variable {R S S' A B C : Type} [CommRing R] [MulAction Gam S] [MulAction Gam S']

theorem inv_of_gens {α : Type} {f : S → α} (h : ∀ i < 3, ∀ s, f (gam i • s) = f s) (g : Gam) (s : S) :
    f (g • s) = f s := by
  induction g using gam_induction with
  --> ⊢ f (1 • s) = f s
  | one => rw [one_smul]
  --> i : ℕ;  hi : i < 3;  x : Gam;  ih : f (x • s) = f s  ⊢ f ((gam i * x) • s) = f s
  | step i hi x ih => rw [mul_smul, h i hi, ih]

def Inv₂ {α : Type} (K : S' → S → α) : Prop := ∀ (g : Gam) t s, K (g • t) (g • s) = K t s

theorem Inv₂.of_gens {α : Type} {K : S' → S → α} (h : ∀ i < 3, ∀ t s, K (gam i • t) (gam i • s) = K t s) :
    Inv₂ K :=
  fun g t s => inv_of_gens (f := fun x : S' × S => K x.1 x.2) (fun i hi _ => h i hi _ _) g (t, s)

/-- How an index in a Gam-set moves when the column `s` moves by `g`. -/
def std [MulAction Gam A] (g : Gam) (_ : S) : Perm A := MulAction.toPerm g

def Cov (r : Gam → S → Perm A) (c : Gam → S → Perm B) (F : S → Matrix A B R) : Prop :=
  ∀ g s a b, F (g • s) (r g s a) (c g s b) = F s a b

namespace Cov

variable {r : Gam → S → Perm A} {c : Gam → S → Perm B} {e : Gam → S → Perm C} {F F' : S → Matrix A B R}

theorem t (h : Cov r c F) : Cov c r fun s => (F s)ᵀ := fun g s a b => h g s b a

theorem mul [Fintype B] {H : S → Matrix B C R} (h : Cov r c F) (h' : Cov c e H) :
    Cov r e fun s => F s * H s := fun g s a b => by
  --> ⊢ (fun s => F s * H s) (g • s) ((r g s) a) ((e g s) b) = (fun s => F s * H s) s a b
  exact (Fintype.sum_equiv (c g s) _ _ fun x => (congrArg₂ (· * ·) (h g s a x) (h' g s x b)).symm).symm

theorem add (h : Cov r c F) (h' : Cov r c F') : Cov r c fun s => F s + F' s :=
  fun g s a b => congrArg₂ (· + ·) (h g s a b) (h' g s a b)

theorem sub (h : Cov r c F) (h' : Cov r c F') : Cov r c fun s => F s - F' s :=
  fun g s a b => congrArg₂ (· - ·) (h g s a b) (h' g s a b)

theorem wt {w : S → R} (hw : ∀ (g : Gam) s, w (g • s) = w s) (h : Cov r c F) :
    Cov r c fun s => w s • F s := fun g s a b => congrArg₂ (· * ·) (hw g s) (h g s a b)

theorem smul (w : R) (h : Cov r c F) : Cov r c fun s => w • F s := h.wt (w := fun _ => w) fun _ _ => rfl

theorem diag [DecidableEq A] {w : S → A → R} (h : ∀ g s a, w (g • s) (r g s a) = w s a) :
    Cov r r fun s => diagonal (w s) := fun g s a b => by simp [diagonal_apply, h]

theorem one [DecidableEq A] : Cov r r fun _ => (1 : Matrix A A R) :=
  diag (w := fun _ _ => 1) fun _ _ _ => rfl

theorem hs [Fintype A] [Fintype B] (h : Cov r c F) (h' : Cov r c F') (g : Gam) (s : S) :
    hs (F (g • s)) (F' (g • s)) = hs (F s) (F' s) :=
  (Fintype.sum_equiv (r g s) _ _ fun a => Fintype.sum_equiv (c g s) _ _ fun b => by rw [h, h']).symm

variable [MulAction Gam A] [MulAction Gam B]

theorem const {M : Matrix A B R} (h : Inv₂ M) : Cov std std fun _ : S => M := fun g _ a b => h g a b

theorem sum [Fintype S] {K : S' → S → R} (hK : Inv₂ K) (h : Cov std std F) :
    Cov std std fun t => ∑ s, K t s • F s := fun g t a b => by
  --> ⊢ (fun t => ∑ s, K t s • F s) (g • t) ((std g t) a) ((std g t) b) = (fun t => ∑ s, K t s • F s) t a b
  simp only [Matrix.sum_apply]
  --> ⊢ ∑ c, (K (g • t) c • F c) ((std g t) a) ((std g t) b) = ∑ c, (K t c • F c) a b
  exact (Fintype.sum_equiv (MulAction.toPerm g) _ _ fun s =>
    (congrArg₂ (· * ·) (hK g t s) (h g s a b)).symm).symm

end Cov

end Gm
end

section -- Sym.Group
/-! The numbering of `Gam`, and its action on points.  Owner: helper7. -/

namespace Gm

open Equiv Numerics

class GroupOk : Prop where group : Facts_group

def nine : Gam →* Perm (Fin 9) :=
  (finSumFinEquiv (m := 7) (n := 2)).permCongrHom.toMonoidHom.comp (Perm.sumCongrHom _ _)

def IsNum (x : Gam) (g : ℕ) : Prop := g < 10080 ∧ ∀ c : Fin 9, s_perm g c = nine x c

@[irreducible] noncomputable def num (x : Gam) : ℕ := Classical.epsilon (IsNum x)

theorem IsNum.inj {x y : Gam} {g : ℕ} (h : IsNum x g) (h' : IsNum y g) : x = y :=
  Perm.sumCongrHom_injective <| (finSumFinEquiv (m := 7) (n := 2)).permCongrHom.injective <|
    Equiv.ext fun c => Fin.ext ((h.2 c).symm.trans (h'.2 c))

theorem of_ite {p : Prop} [Decidable p] (h : (if p then 0 else 1) = 0) : p := by
  by_contra n; simp [n] at h

theorem of_sum {n : ℕ} {f : ℕ → ℕ} (h : ∑ i ∈ Finset.range n, f i = 0) {i : ℕ} (hi : i < n) : f i = 0 :=
  Finset.sum_eq_zero_iff.1 h i (Finset.mem_range.2 hi)

theorem IsNum.mul {x y : Gam} {g h : ℕ} (hg : IsNum x g) (hh : IsNum y h) (b : s_bad g h = 0) :
    IsNum (x * y) (s_mul g h) := by
  obtain ⟨b1, b2⟩ := Nat.add_eq_zero_iff.1 b
  --> b1 : s_mul g h / 10080 = 0
  --> b2 : (∑ c ∈ Finset.range 9, if s_perm (s_mul g h) c = s_perm g (s_perm h c) then 0 else 1) = 0
  exact ⟨by omega, fun c => by rw [of_ite (of_sum b2 c.2), hh.2, hg.2, map_mul]; /-> c : Fin 9  ⊢ ↑((nine x) ((nine y) c)) = ↑((nine x * nine y) c) -/ rfl⟩

variable [H : GroupOk]

theorem isNum_one : IsNum 1 0 := ⟨by decide, fun c => by rw [(H.group.1 c c.2).1, map_one]; /-> ⊢ ↑c = ↑(1 c) -/ rfl⟩

theorem isNum_gam {i : ℕ} (hi : i < 3) : IsNum (gam i) (s_gam i) := by
  refine ⟨(H.group.2.1 0 (by decide) i hi).1, fun c => ?_⟩
  --> c : Fin 9  ⊢ s_perm (s_gam i) ↑c = ↑((nine (gam i)) c)
  obtain ⟨-, h0, h1, h2⟩ := H.group.1 c c.2
  --> h0 : s_perm (s_gam 0) ↑c = if ↑c < 2 then 1 - ↑c else ↑c
  --> h1 : s_perm (s_gam 1) ↑c = if ↑c < 7 then (↑c + 1) % 7 else ↑c
  --> h2 : s_perm (s_gam 2) ↑c = if ↑c < 7 then ↑c else 15 - ↑c
  interval_cases i <;> simp only [h0, h1, h2] <;> clear h0 h1 h2 <;> revert c <;> decide

theorem isNum_num (x : Gam) : IsNum x (num x) := by
  unfold num
  --> ⊢ IsNum x (Classical.epsilon (IsNum x))
  refine Classical.epsilon_spec (p := IsNum x) ?_
  --> ⊢ ∃ y, IsNum x y
  induction x using gam_induction with
  --> ⊢ ∃ y, IsNum 1 y
  | one => exact ⟨0, isNum_one⟩
  | step i hi x ih =>
    --> i : ℕ;  hi : i < 3;  ih : ∃ y, IsNum x y  ⊢ ∃ y, IsNum (gam i * x) y
    obtain ⟨g, h⟩ := ih
    --> g : ℕ;  h : IsNum x g
    exact ⟨_, (isNum_gam hi).mul h (H.group.2.1 g h.1 i hi).2⟩

theorem num_lt (x : Gam) : num x < 10080 := (isNum_num x).1

theorem num_inj : Function.Injective num := fun x y h => (isNum_num x).inj (h ▸ isNum_num y)

theorem exists_num {g : ℕ} (h : g < 10080) : ∃ x, num x = g := by
  obtain ⟨x, hx⟩ := ((Fintype.bijective_iff_injective_and_card fun x => (⟨num x, num_lt x⟩ : Fin 10080)).2
    ⟨fun x y h => num_inj (congrArg Fin.val h), by simp [Fintype.card_perm, Nat.factorial]⟩).2 ⟨g, h⟩
  --> x : Gam;  hx : (fun x => ⟨num x, ⋯⟩) x = ⟨g, h⟩
  exact ⟨x, congrArg Fin.val hx⟩

theorem IsNum.eq {x : Gam} {g : ℕ} (h : IsNum x g) : num x = g := by
  obtain ⟨y, rfl⟩ := exists_num h.1
  --> y : Gam;  h : IsNum x (num y)  ⊢ num x = num y
  rw [h.inj (isNum_num y)]

theorem num_one : num 1 = 0 := isNum_one.eq

theorem num_gam {i : ℕ} (hi : i < 3) : num (gam i) = s_gam i := (isNum_gam hi).eq

theorem num_mul {x y : Gam} (h : s_bad (num x) (num y) = 0) : num (x * y) = s_mul (num x) (num y) :=
  ((isNum_num x).mul (isNum_num y) h).eq

theorem num_inv (x : Gam) : num x⁻¹ = s_inv (num x) := by
  obtain ⟨h1, h2, h3⟩ := H.group.2.2.1 _ (num_lt x)
  --> h1 : s_inv (num x) < 10080;  h2 : s_bad (s_inv (num x)) (num x) = 0
  --> h3 : s_mul (s_inv (num x)) (num x) = 0
  obtain ⟨y, hy⟩ := exists_num h1
  --> y : Gam;  hy : num y = s_inv (num x)
  rw [← hy] at h2 h3 ⊢
  --> h3 : s_mul (num y) (num x) = 0;  h2 : s_bad (num y) (num x) = 0  ⊢ num x⁻¹ = num y
  rw [eq_inv_of_mul_eq_one_left (num_inj ((num_mul h2).trans (h3.trans num_one.symm)))]

theorem perm_num (x : Gam) (c : Fin 7) : s_perm (num x) c = x.1 c := by
  refine ((isNum_num x).2 (Fin.castAdd 2 c)).trans ?_
  --> ⊢ ↑((nine x) (Fin.castAdd 2 c)) = ↑(x.1 c)
  change (finSumFinEquiv (Sum.map x.1 x.2 (finSumFinEquiv.symm (Fin.castAdd 2 c)))).val = _
  --> ⊢ ↑(finSumFinEquiv (Sum.map (⇑x.1) (⇑x.2) (finSumFinEquiv.symm (Fin.castAdd 2 c)))) = ↑(x.1 c)
  rw [finSumFinEquiv_symm_apply_castAdd]; /-> ⊢ ↑(finSumFinEquiv (Sum.map (⇑x.1) (⇑x.2) (Sum.inl c))) = ↑(x.1 c) -/ rfl

theorem unflipped {x : Gam} (h : s_perm (num x) 7 = 7) : x = (x.1, 1) := by
  have : 7 = 7 + (x.2 0).val := h.symm.trans ((isNum_num x).2 7)
  exact Prod.ext rfl ((by decide : ∀ f : Perm (Fin 2), 7 = 7 + (f 0).val → f = 1) _ this)

variable {l : ℕ}

theorem pt_one (h : l < s_nT) : s_pt (num 1) l = l := by
  rw [num_one, (H.group.2.2.2.1 l h 0 (by decide)).1]

theorem pt_step (h : l < s_nT) {i : ℕ} (hi : i < 3) (x : Gam) :
    s_pt (num (gam i * x)) l = s_pt (s_gam i) (s_pt (num x) l) := by
  rw [((isNum_gam hi).mul (isNum_num x) (H.group.2.1 _ (num_lt x) i hi).2).eq]
  --> ⊢ s_pt (s_mul (s_gam i) (num x)) l = s_pt (s_gam i) (s_pt (num x) l)
  exact of_ite ((H.group.2.2.2.1 l h i hi).2.2 _ (num_lt x))

theorem pt_lt (h : l < s_nT) (x : Gam) : s_pt (num x) l < s_nT := by
  induction x using gam_induction with
  --> ⊢ s_pt (num 1) l < s_nT
  | one => rwa [pt_one h]
  --> i : ℕ;  hi : i < 3;  ih : s_pt (num x) l < s_nT  ⊢ s_pt (num (gam i * x)) l < s_nT
  | step i hi x ih => rw [pt_step h hi]; /-> ⊢ s_pt (s_gam i) (s_pt (num x) l) < s_nT -/ exact (H.group.2.2.2.1 _ ih i hi).2.1

theorem pt_mul (h : l < s_nT) (x y : Gam) : s_pt (num (x * y)) l = s_pt (num x) (s_pt (num y) l) := by
  induction x using gam_induction with
  --> ⊢ s_pt (num (1 * y)) l = s_pt (num 1) (s_pt (num y) l)
  | one => rw [one_mul, pt_one (pt_lt h y)]
  --> i : ℕ;  hi : i < 3;  ih : s_pt (num (x * y)) l = s_pt (num x) (s_pt (num y) l)
  --> ⊢ s_pt (num (gam i * x * y)) l = s_pt (num (gam i * x)) (s_pt (num y) l)
  | step i hi x ih => rw [mul_assoc, pt_step h hi, ih, pt_step (pt_lt h y) hi]

noncomputable def moved (loc : ℕ → ℕ) (g j : ℕ) : ℕ := j + s_pt g (loc j) - loc j

/-- The numbers below `n` are blocks that move as the points `loc j` do. -/
def Blocks (n : ℕ) (loc : ℕ → ℕ) : Prop := ∀ j < n, loc j < s_nT ∧ ∀ i < 3,
  loc j ≤ j + s_pt (s_gam i) (loc j) ∧ moved loc (s_gam i) j < n ∧ loc (moved loc (s_gam i) j) = s_pt (s_gam i) (loc j)

theorem Blocks.all {n j : ℕ} {loc : ℕ → ℕ} (h : Blocks n loc) (hj : j < n) (x : Gam) :
    loc j ≤ j + s_pt (num x) (loc j) ∧ moved loc (num x) j < n ∧ loc (moved loc (num x) j) = s_pt (num x) (loc j) := by
  induction x using gam_induction with
  --> ⊢ loc j ≤ j + s_pt (num 1) (loc j) ∧ moved loc (num 1) j < n ∧ loc (moved loc (num 1) j) = s_pt (num 1) (loc j)
  | one => simp [moved, pt_one (h j hj).1, hj]
  | step i hi x ih =>
    --> i : ℕ;  hi : i < 3
    --> ih : loc j ≤ j + s_pt (num x) (loc j) ∧ moved loc (num x) j < n ∧ loc (moved loc (num x) j) = s_pt (num x) (loc j)
    --> ⊢ loc j ≤ j + s_pt (num (gam i * x)) (loc j) ∧ moved loc (num (gam i * x)) j < n ∧ loc (moved loc (num (gam i * x)) j) = s_pt (num (gam i * x)) (loc j)
    obtain ⟨h1, h2, h3⟩ := (h _ ih.2.1).2 i hi
    --> h1 : loc (moved loc (num x) j) ≤ moved loc (num x) j + s_pt (s_gam i) (loc (moved loc (num x) j))
    --> h2 : moved loc (s_gam i) (moved loc (num x) j) < n
    --> h3 : loc (moved loc (s_gam i) (moved loc (num x) j)) = s_pt (s_gam i) (loc (moved loc (num x) j))
    rw [moved, ih.2.2] at h2 h3
    --> h2 : moved loc (num x) j + s_pt (s_gam i) (s_pt (num x) (loc j)) - s_pt (num x) (loc j) < n
    --> h3 : loc (moved loc (num x) j + s_pt (s_gam i) (s_pt (num x) (loc j)) - s_pt (num x) (loc j)) = s_pt (s_gam i) (s_pt (num x) (loc j))
    rw [ih.2.2] at h1
    --> h1 : s_pt (num x) (loc j) ≤ moved loc (num x) j + s_pt (s_gam i) (s_pt (num x) (loc j))
    rw [moved, pt_step (h j hj).1 hi]
    --> ⊢ loc j ≤ j + s_pt (s_gam i) (s_pt (num x) (loc j)) ∧ j + s_pt (s_gam i) (s_pt (num x) (loc j)) - loc j < n ∧ loc (j + s_pt (s_gam i) (s_pt (num x) (loc j)) - loc j) = s_pt (s_gam i) (s_pt (num x) (loc j))
    have e : moved loc (num x) j = j + s_pt (num x) (loc j) - loc j := rfl
    exact ⟨by omega, by omega, .trans (congrArg loc (by omega)) h3⟩

@[reducible] noncomputable def Blocks.action {n : ℕ} {loc : ℕ → ℕ} (h : Blocks n loc) : MulAction Gam (Fin n) where
  smul x j := ⟨moved loc (num x) j, (h.all j.2 x).2.1⟩
  one_smul j := Fin.ext (show moved loc (num 1) j = j by simp [moved, pt_one (h j j.2).1])
  mul_smul x y j := Fin.ext <| show moved loc _ j = moved loc _ (moved loc _ j) by
    obtain ⟨h1, -, h3⟩ := h.all j.2 y
    --> h1 : loc ↑j ≤ ↑j + s_pt (num y) (loc ↑j);  h3 : loc (moved loc (num y) ↑j) = s_pt (num y) (loc ↑j)
    rw [moved, moved, h3, moved, pt_mul (h j j.2).1]; /-> ⊢ ↑j + s_pt (num x) (s_pt (num y) (loc ↑j)) - loc ↑j = ↑j + s_pt (num y) (loc ↑j) - loc ↑j + s_pt (num x) (s_pt (num y) (loc ↑j)) - s_pt (num y) (loc ↑j) -/ omega

end Gm
end

section -- Sym.Peps
/-! The trial state.  Owner: helper7. -/

namespace Gm

open Equiv Numerics

class PepsOk : Prop extends GroupOk where peps : Facts_prelude

abbrev HA := Fin p_nA
abbrev HB := Fin p_nB

noncomputable def bnum (b : Fin 7 × HB) : ℕ := b.1 * p_nB + b.2

noncomputable def peps (R : Type) [CommSemiring R] : Peps R HA HB :=
  ⟨.of fun a b => p_K a (bnum b), .of fun a b => p_Va a b, .of fun a b => p_Vb (bnum a) (bnum b)⟩

theorem bnum_eq (b : Fin 7 × HB) : bnum b = finProdFinEquiv b := by simp [bnum]; /-> ⊢ ↑b.1 * p_nB + ↑b.2 = ↑b.2 + p_nB * ↑b.1 -/ ring

theorem bnum_lt (b : Fin 7 × HB) : bnum b < 7 * p_nB := bnum_eq b ▸ Fin.isLt _

theorem bnum_inj : Function.Injective bnum := fun a b h =>
  finProdFinEquiv.injective (Fin.ext (by rwa [← bnum_eq, ← bnum_eq]))

theorem bnum_div (b : Fin 7 × HB) : bnum b / p_nB = b.1 :=
  Nat.div_eq_of_lt_le (Nat.le_add_right _ _) (by simp [bnum, add_mul])

variable [H : PepsOk]

theorem peps_good : (peps ℝ).Good :=
  ⟨fun _ _ => Nat.cast_nonneg _, fun _ _ => Nat.cast_nonneg _, fun _ _ => Nat.cast_nonneg _,
    fun a b => congrArg Nat.cast (H.peps.2.2.2.2.1 0 (by decide) a a.2 b b.2).2,
    fun a b => congrArg Nat.cast (H.peps.2.2.2.2.2.1 0 (by decide) _ (bnum_lt a) _ (bnum_lt b)).2⟩

theorem blocksA : Blocks p_nA id := fun j hj => by
  --> ⊢ id j < s_nT ∧ ∀ i < 3, id j ≤ j + s_pt (s_gam i) (id j) ∧ moved id (s_gam i) j < p_nA ∧ id (moved id (s_gam i) j) = s_pt (s_gam i) (id j)
  have := H.peps.1.2.2
  --> this : p_nA + 7 * p_nB ≤ s_nT
  exact ⟨by simp; omega, fun i hi => by simpa [moved, p_actA] using H.peps.2.1 i hi j hj⟩

theorem blocksB : Blocks (7 * p_nB) (p_nA + ·) := fun j hj => by
  --> ⊢ (fun x => p_nA + x) j < s_nT ∧ ∀ i < 3, (fun x => p_nA + x) j ≤ j + s_pt (s_gam i) ((fun x => p_nA + x) j) ∧ moved (fun x => p_nA + x) (s_gam i) j < 7 * p_nB ∧ (fun x => p_nA + x) (moved (fun x => p_nA + x) (s_gam i) j) = s_pt (s_gam i) ((fun x => p_nA + x) j)
  have := H.peps.1.2.2
  --> this : p_nA + 7 * p_nB ≤ s_nT
  refine ⟨by simp; omega, fun i hi => ?_⟩
  --> i : ℕ;  hi : i < 3
  obtain ⟨h1, h2, -⟩ := H.peps.2.2.1 i hi j hj
  --> h1 : p_nA ≤ s_pt (s_gam i) (p_nA + j);  h2 : p_actB (s_gam i) j < 7 * p_nB
  simp only [moved, p_actB] at *; /-> h2 : s_pt (s_gam i) (p_nA + j) - p_nA < 7 * p_nB  ⊢ p_nA + j ≤ j + s_pt (s_gam i) (p_nA + j) ∧ j + s_pt (s_gam i) (p_nA + j) - (p_nA + j) < 7 * p_nB ∧ p_nA + (j + s_pt (s_gam i) (p_nA + j) - (p_nA + j)) = s_pt (s_gam i) (p_nA + j) -/ omega

noncomputable def actA : Gam →* Perm HA := @MulAction.toPermHom _ _ _ blocksA.action

noncomputable def actB : Gam →* Perm (Fin 7 × HB) :=
  finProdFinEquiv.symm.permCongrHom.toMonoidHom.comp (@MulAction.toPermHom _ _ _ blocksB.action)

theorem actA_val (x : Gam) (a : HA) : (actA x a).val = p_actA (num x) a := Nat.add_sub_cancel_left ..

theorem actB_val (x : Gam) (b : Fin 7 × HB) : bnum (actB x b) = p_actB (num x) (bnum b) := by
  have : bnum (actB x b) = moved (p_nA + ·) (num x) (bnum b) := by
    rw [bnum_eq, bnum_eq]; /-> ⊢ ↑(finProdFinEquiv ((actB x) b)) = moved (fun x => p_nA + x) (num x) ↑(finProdFinEquiv b) -/ exact congrArg Fin.val (finProdFinEquiv.apply_symm_apply _)
  simp only [this, moved, p_actB]; /-> ⊢ bnum b + s_pt (num x) (p_nA + bnum b) - (p_nA + bnum b) = s_pt (num x) (p_nA + bnum b) - p_nA -/ omega

theorem peps_inv (x : Gam) (a a' : HA) (b b' : Fin 7 × HB) : (actB x b).1 = x.1 b.1 ∧
    p_K (actA x a) (bnum (actB x b)) = p_K a (bnum b) ∧ p_Va (actA x a) (actA x a') = p_Va a a' ∧
    p_Vb (bnum (actB x b)) (bnum (actB x b')) = p_Vb (bnum b) (bnum b') := by
  induction x using gam_induction with
  --> ⊢ ((actB 1) b).1 = 1.1 b.1 ∧ p_K (↑((actA 1) a)) (bnum ((actB 1) b)) = p_K (↑a) (bnum b) ∧ p_Va ↑((actA 1) a) ↑((actA 1) a') = p_Va ↑a ↑a' ∧ p_Vb (bnum ((actB 1) b)) (bnum ((actB 1) b')) = p_Vb (bnum b) (bnum b')
  | one => simp
  | step i hi x ih =>
    --> i : ℕ;  hi : i < 3
    --> ih : ((actB x) b).1 = x.1 b.1 ∧ p_K (↑((actA x) a)) (bnum ((actB x) b)) = p_K (↑a) (bnum b) ∧ p_Va ↑((actA x) a) ↑((actA x) a') = p_Va ↑a ↑a' ∧ p_Vb (bnum ((actB x) b)) (bnum ((actB x) b')) = p_Vb (bnum b) (bnum b')
    --> ⊢ ((actB (gam i * x)) b).1 = (gam i * x).1 b.1 ∧ p_K (↑((actA (gam i * x)) a)) (bnum ((actB (gam i * x)) b)) = p_K (↑a) (bnum b) ∧ p_Va ↑((actA (gam i * x)) a) ↑((actA (gam i * x)) a') = p_Va ↑a ↑a' ∧ p_Vb (bnum ((actB (gam i * x)) b)) (bnum ((actB (gam i * x)) b')) = p_Vb (bnum b) (bnum b')
    obtain ⟨-, -, h1, h2, h3, h4, -⟩ := H.peps
    --> h1 : ∀ k < 3, ∀ b < 7 * p_nB, p_nA ≤ s_pt (s_gam k) (p_nA + b) ∧ p_actB (s_gam k) b < 7 * p_nB ∧ p_actB (s_gam k) b / p_nB = s_perm (s_gam k) (b / p_nB)
    --> h2 : ∀ k < 3, ∀ a < p_nA, ∀ b < 7 * p_nB, p_K (p_actA (s_gam k) a) (p_actB (s_gam k) b) = p_K a b
    --> h3 : ∀ k < 3, ∀ a < p_nA, ∀ b < p_nA, p_Va (p_actA (s_gam k) a) (p_actA (s_gam k) b) = p_Va a b ∧ p_Va a b = p_Va b a
    --> h4 : ∀ k < 3, ∀ a < 7 * p_nB, ∀ b < 7 * p_nB, p_Vb (p_actB (s_gam k) a) (p_actB (s_gam k) b) = p_Vb a b ∧ p_Vb a b = p_Vb b a
    simp only [map_mul, Perm.mul_apply, Prod.fst_mul, actA_val (gam i), actB_val (gam i), num_gam hi]
    --> ⊢ ((actB (gam i)) ((actB x) b)).1 = (gam i).1 (x.1 b.1) ∧ p_K (p_actA (s_gam i) ↑((actA x) a)) (p_actB (s_gam i) (bnum ((actB x) b))) = p_K (↑a) (bnum b) ∧ p_Va (p_actA (s_gam i) ↑((actA x) a)) (p_actA (s_gam i) ↑((actA x) a')) = p_Va ↑a ↑a' ∧ p_Vb (p_actB (s_gam i) (bnum ((actB x) b))) (p_actB (s_gam i) (bnum ((actB x) b'))) = p_Vb (bnum b) (bnum b')
    rw [h2 i hi _ (Fin.isLt _) _ (bnum_lt _), (h3 i hi _ (Fin.isLt _) _ (Fin.isLt _)).1, (h4 i hi _ (bnum_lt _) _ (bnum_lt _)).1]
    --> ⊢ … ∧ p_K (↑((actA x) a)) (bnum ((actB x) b)) = p_K (↑a) (bnum b) ∧ p_Va ↑((actA x) a) ↑((actA x) a') = p_Va ↑a ↑a' ∧ p_Vb (bnum ((actB x) b)) (bnum ((actB x) b')) = p_Vb (bnum b) (bnum b')
    refine ⟨Fin.ext ?_, ih.2⟩
    --> ⊢ ↑((actB (gam i)) ((actB x) b)).1 = ↑((gam i).1 (x.1 b.1))
    rw [← bnum_div, actB_val, ← perm_num, num_gam hi, (h1 i hi _ (bnum_lt _)).2.2, bnum_div, ih.1]

noncomputable def pepsSymm (R : Type) [CommSemiring R] : (peps R).Symm where
  actA := actA.comp (.inl _ _)
  actB := actB.comp (.inl _ _)
  spin g b := (peps_inv (g, 1) ⟨0, H.peps.1.1⟩ ⟨0, H.peps.1.1⟩ b b).1
  K g a b := congrArg Nat.cast (peps_inv (g, 1) a a b b).2.1
  Va g a b := congrArg Nat.cast (peps_inv (g, 1) a b (0, ⟨0, H.peps.1.2.1⟩) (0, ⟨0, H.peps.1.2.1⟩)).2.2.1
  Vb g a b := congrArg Nat.cast (peps_inv (g, 1) ⟨0, H.peps.1.1⟩ ⟨0, H.peps.1.1⟩ a b).2.2.2

variable (R : Type) [CommSemiring R]

theorem shiftA_val (a : HA) : ((pepsSymm R).actA (finRotate 7) a).val = p_actA (s_gam 1) a :=
  num_gam (i := 1) (by decide) ▸ actA_val (gam 1) a

theorem shiftB_val (b : Fin 7 × HB) : bnum ((pepsSymm R).actB (finRotate 7) b) = p_actB (s_gam 1) (bnum b) :=
  num_gam (i := 1) (by decide) ▸ actB_val (gam 1) b

end Gm
end

section -- Final.Copy
/-! The pairs are copies of the slabs and the periodic planes. -/

namespace Blk

open Numerics Finset Gm
open Model hiding shift

variable [H : Ok] {t u : ℕ} (ht : t < d_sides)
include ht

theorem view {α β γ : Type} {a b c} (ec : γ ≃ Fin c) (ea : α ≃ Fin a) (eb : β ≃ Fin b) (h : p_n t 2 = c ∧ p_n t 0 = a ∧ p_n t 1 = b) :
    ∃ e : Col t ≃ γ × α × β, ∀ s, p_part t 2 s.num = ec (e s).1 ∧ p_part t 0 s.num = ea (e s).2.1 ∧ p_part t 1 s.num = eb (e s).2.2 := by
  obtain ⟨rfl, rfl, rfl⟩ := h
  --> ec : γ ≃ Fin (p_n t 2);  ea : α ≃ Fin (p_n t 0);  eb : β ≃ Fin (p_n t 1)
  refine ⟨(Col.equiv ht).trans <| (finCongr (p_size.eq_1 t)).trans <| finProdFinEquiv.symm.trans <| (finProdFinEquiv.symm.prodCongr (.refl _)).trans <|
    (Equiv.prodAssoc ..).trans (ec.prodCongr (ea.prodCongr eb)).symm, fun s => ?_⟩
  --> s : Col t  ⊢ (long)
  simp [p_part, Col.equiv]

variable (F : Facts_link) (e : d_other t = u) (hu : u < d_sides) (r : d_model t 1 = 0)
include F

theorem ring_view {p g} (k : d_model t 0 = 3) (hp : d_model t 2 = p) (hg : d_model t 3 = g) (w) (hw : w < 2) :
    ∃ e : Col t ≃ (Fin p → Fin 7), ∀ s i, e (shift ht s) i = Model.shift 1 (e s i) ∧ e s i = p_spin t s.num (l_at p g w i) ∧
      Model.shift (tw g i) (e s (nx i)) = p_spin t s.num (l_at p g w (i + 1)) := by
  have R (s : Col t) (w hw) := of_ite ((column F ht (s.lt ht) w hw).1 k)
  rw [hp, hg] at R
  refine ⟨.ofBijective (fun s i => ⟨_, spin_lt t s.num (l_at p g w i)⟩) ((Fintype.bijective_iff_injective_and_card _).2
    ⟨fun s r e => (Col.bijective ht).1 (Fin.ext ?_), ?_⟩), fun s i => ⟨Fin.ext ?_, rfl, ?_⟩⟩
  --> s r : Col t
  --> e : (fun s i => ⟨p_spin t s.num (l_at p g w ↑i), ⋯⟩) s = (fun s i => ⟨p_spin t s.num (l_at p g w ↑i), ⋯⟩) r
  --> ⊢ ↑((fun s => ⟨s.num, ⋯⟩) s) = ↑((fun s => ⟨s.num, ⋯⟩) r)
  · simp only [funext_iff, Fin.ext_iff] at e
    --> e : ∀ (x : Fin p), p_spin t s.num (l_at p g w ↑x) = p_spin t r.num (l_at p g w ↑x)
    exact (R s w hw).2.2.1.trans (.trans (by simp only [sum_range, e]) (R r w hw).2.2.1.symm)
  --> ⊢ Fintype.card (Col t) = Fintype.card (Fin p → Fin 7)
  · simp [Fintype.card_congr (Col.equiv ht), p_size, p_n, k, hp, ← pow_add, show 3 + 2 * d_model t 1 ≠ 2 by omega]
    --> ⊢ p / 2 + (p + 1) / 2 = p
    omega
  --> s : Col t;  i : Fin p
  --> ⊢ ↑((Equiv.ofBijective (fun s i => ⟨p_spin t s.num (l_at p g w ↑i), ⋯⟩) ⋯) (shift ht s) i) = ↑((Model.shift 1) ((Equiv.ofBijective (fun s i => ⟨p_spin t s.num (l_at p g w ↑i), ⋯⟩) ⋯) s i))
  · simpa [move_num, l_perm, l_turn, p_perm, shift_val] using! (R s 1 one_lt_two).2.1 1 (by decide) (l_at p g w i) (by unfold l_at; have := i.2; /-> this : ↑i < p  ⊢ (if w ≤ g then ↑i else 7 * p - ↑i) < 9 * p * 1 -/ split <;> omega)
  --> s : Col t;  i : Fin p
  --> ⊢ ↑((Model.shift (tw (↑g) i)) ((Equiv.ofBijective (fun s i => ⟨p_spin t s.num (l_at p g w ↑i), ⋯⟩) ⋯) s (nx i))) = …
  simp only [shift_val, Equiv.ofBijective_apply, nx, tw]
  --> ⊢ (p_spin t s.num (l_at p g w ((↑i + 1) % p)) + (if ↑i + 1 = p then ↑g else 0).val) % 7 = …
  split_ifs with h
  --> h : ↑i + 1 = p
  --> ⊢ (p_spin t s.num (l_at p g w ((↑i + 1) % p)) + (↑g).val) % 7 = p_spin t s.num (l_at p g w (↑i + 1))
  · simp [h, (R s w hw).2.2.2]
  --> h : ¬↑i + 1 = p
  --> ⊢ (p_spin t s.num (l_at p g w ((↑i + 1) % p)) + ZMod.val 0) % 7 = p_spin t s.num (l_at p g w (↑i + 1))
  · rw [Nat.mod_eq_of_lt (by omega : i + 1 < p)]; /-> ⊢ (p_spin t s.num (l_at p g w (↑i + 1)) + ZMod.val 0) % 7 = p_spin t s.num (l_at p g w (↑i + 1)) -/ exact Nat.mod_mod ..

include e r

theorem ring_copy (k : d_model t 0 = 3) : ∃ ea eb, Copy (pair u t).slab (shift ht) (shift hu) (periodic (d_model t 2) (d_model t 3))
    (fun a i => Model.shift 1 (a i)) (fun a i => Model.shift 1 (a i)) ea eb := by
  have K := e ▸ Far.K F ht
  --> K : Far t u 0
  have k' := (K.model 0 (by decide) (by decide)).trans k
  --> k' : d_model u 0 = 3
  obtain ⟨ea, a⟩ := ring_view ht F k rfl rfl 0 two_pos
  --> ea : Col t ≃ (Fin (d_model t 2) → Fin 7)
  --> a : ∀ (s : Col t) (i : Fin (d_model t 2)), ea (shift ht s) i = (Model.shift 1) (ea s i) ∧ ↑(ea s i) = p_spin t s.num (l_at (d_model t 2) (d_model t 3) 0 ↑i) ∧ ↑((Model.shift (tw (↑(d_model t 3)) i)) (ea s (nx i))) = p_spin t s.num (l_at (d_model t 2) (d_model t 3) 0 (↑i + 1))
  obtain ⟨eb, b⟩ := ring_view hu F k' (K.model 2 (by decide) (by decide)) (K.model 3 (by decide) (by decide)) 1 one_lt_two
  --> eb : Col u ≃ (Fin (d_model t 2) → Fin 7)
  --> b : ∀ (s : Col u) (i : Fin (d_model t 2)), eb (shift hu s) i = (Model.shift 1) (eb s i) ∧ ↑(eb s i) = p_spin u s.num (l_at (d_model t 2) (d_model t 3) 1 ↑i) ∧ ↑((Model.shift (tw (↑(d_model t 3)) i)) (eb s (nx i))) = p_spin u s.num (l_at (d_model t 2) (d_model t 3) 1 (↑i + 1))
  have D (c d) : (Slab.differ c d : ℝ) = if c.1 ≠ d.1 then 1 else 0 := by simp [Slab.differ, Fin.ext_iff]
  have B {t u x} (K : Far t u x) (k v hv) (s : Col t) (r : Col u) := ring_bond F K (s.lt K.lt) (r.lt K.lu) k v hv
  --> B : ∀ {t u x : ℕ}, Far t u x → d_model t 0 = 3 → ∀ v < l_views t x, ∀ (s : Col t) (r : Col u), p_bond t x s.num r.num = if Free t u x v s.num r.num then 1 else 0
  refine ⟨ea, eb, ?_, ?_, ?_, fun s => funext fun i => (a s i).1, fun s => funext fun i => (b s i).1⟩
  --> ⊢ ∀ (x : Col t) (y : Col u), (pair u t).slab.K x y = (periodic (d_model t 2) ↑(d_model t 3)).K (ea x) (eb y)
  all_goals
    intro s s'
    simp only [Ctm.Pair.slab, pair, side, Kr, periodic, Matrix.of_apply, D, a, b, ite_zero_mul_ite_zero, mul_one, prod_boole, Nat.cast_ite, Nat.cast_one, Nat.cast_zero,
      B K k 4 (by simp [l_views, r]), B (.V ht) k 4 (by simp [l_views]), B (.V hu) k' 5 (by simp [l_views])]
    congr 1
    simp [Free, l_end, Fin.forall_iff, Nat.le_one_iff_eq_zero_or_eq_one, K.model]

variable [P : PepsOk]

omit H ht e r in
theorem peps_eq : (∀ a a' : HA, p_F a a' = p_Va a a') ∧ (∀ (a : HA) b, p_F a (p_nA + bnum b) = p_K a (bnum b) ∧ p_F (p_nA + bnum b) a = p_K a (bnum b)) ∧
    (∀ b b', p_F (p_nA + bnum b) (p_nA + bnum b') = p_Vb (bnum b) (bnum b')) ∧
    (∀ a : HA, p_move 1 a = shA (pepsSymm ℝ) 1 a) ∧ ∀ b, p_move 1 (p_nA + bnum b) = p_nA + bnum (shB (pepsSymm ℝ) 1 b) := by
  have A (a : HA) : a < l_n := Nat.lt_add_right _ a.2
  have B (b) : p_nA + bnum b < l_n := Nat.add_lt_add_left (bnum_lt b) _
  have f (a ha b hb) := (F.1 0 three_pos a ha b hb).2.2.2.2
  --> f : ∀ a < l_n, ∀ b < l_n, p_F a b = if a < p_nA then if b < p_nA then p_Va a b else p_K a (b - p_nA) else if b < p_nA then p_K b (a - p_nA) else p_Vb (a - p_nA) (b - p_nA)
  have m (a ha) := (F.1 1 (by decide) a ha a ha).1
  --> m : ∀ a < l_n, p_move 1 a = s_pt (s_gam 1) a
  simp [f, m, A, B, shA, shB, shift_one, shiftA_val, shiftB_val, p_actA, p_actB, (P.peps.2.2.1 1 (by decide) _ (bnum_lt _)).1]

theorem slab_copy :
    (d_model t 0 = 0 → d_model u 1 = 1 → ∃ ea eb, Copy (pair u t).slab (shift ht) (shift hu) (peps ℝ).slab0 (sh0a (pepsSymm ℝ) 1) (sh0b (pepsSymm ℝ) 1) ea eb) ∧
    (d_model t 0 = 1 → d_model u 1 = 0 → ∃ ea eb, Copy (pair u t).slab (shift ht) (shift hu) (peps ℝ).slab1 (sh1a (pepsSymm ℝ) 1) (sh1b (pepsSymm ℝ) 1) ea eb) ∧
    (d_model t 0 = 2 → d_model u 1 = 1 → ∃ ea eb, Copy (pair u t).slab (shift ht) (shift hu) (peps ℝ).slab2 (sh2a (pepsSymm ℝ) 1) (sh2b (pepsSymm ℝ) 1) ea eb) := by
  have K := e ▸ Far.K F ht
  --> K : Far t u 0
  have m := K.model 0 (by decide) (by decide)
  --> m : d_model u 0 = d_model t 0
  have B {t u x} (K : Far t u x) (s : Col t) (r : Col u) := slab_bond F K (s.lt K.lt) (r.lt K.lu)
  --> B : ∀ {t u x : ℕ}, Far t u x → ∀ (s : Col t) (r : Col u), d_model t 0 ≠ 3 → p_bond t x s.num r.num = ∏ f ∈ range 2, (if l_c t f s.num = l_c u f r.num ∧ l_c t f s.num < 7 then 0 else 1) * p_F (l_y t (if d_model t 0 = 1 ∧ x = 0 then 1 - f else f) s.num) (l_y u f r.num)
  have S {t} (ht) (s : Col t) (k) (f hf) := (of_ite ((column F ht (s.lt ht) f hf).2 k)).2.2.2.2 1 (by decide)
  --> S : ∀ {t : ℕ}, t < d_sides → ∀ (s : Col t), d_model t 0 ≠ 3 → ∀ f < 2, l_y t (if 1 = 2 ∧ d_model t 0 ≠ 1 then 1 - f else f) (p_act t 1 s.num) = p_move 1 (l_y t f s.num) ∧ l_c t (if 1 = 2 ∧ d_model t 0 ≠ 1 then 1 - f else f) (p_act t 1 s.num) = if l_c t f s.num < 7 then p_perm 1 (l_c t f s.num) else 8
  have N (c : Fin 7) (b : HB) : p_nA + c * p_nB + b = p_nA + bnum (c, b) := add_assoc ..
  let I {n} := Equiv.refl (Fin n)
  let J := @finProdFinEquiv 7 p_nB
  refine ⟨?_, ?_, ?_⟩ <;> intro k r'
  --> k : d_model t 0 = 0;  r' : d_model u 1 = 1
  --> ⊢ ∃ ea eb, Copy (pair u t).slab (shift ht) (shift hu) (Slab.slab0 (peps ℝ)) (sh0a (pepsSymm ℝ) 1) (sh0b (pepsSymm ℝ) 1) ea eb
  on_goal 1 =>
    obtain ⟨ea, a⟩ := view ht (@I 1) (@I p_nA) (@I p_nA) (by simp [p_n, p_kind, k, r])
    --> ea : Col t ≃ Fin 1 × Fin p_nA × Fin p_nA
    --> a : ∀ (s : Col t), p_part t 2 s.num = ↑(I (ea s).1) ∧ p_part t 0 s.num = ↑(I (ea s).2.1) ∧ p_part t 1 s.num = ↑(I (ea s).2.2)
    obtain ⟨eb, b⟩ := view hu (@I 7) (@I p_nB) (@I p_nB) (by simp [p_n, p_kind, m, k, r'])
    --> eb : Col u ≃ Fin 7 × Fin p_nB × Fin p_nB
    --> b : ∀ (s : Col u), p_part u 2 s.num = ↑(I (eb s).1) ∧ p_part u 0 s.num = ↑(I (eb s).2.1) ∧ p_part u 1 s.num = ↑(I (eb s).2.2)
    refine ⟨ea.trans (.uniqueProd ..), eb, ?_⟩
  on_goal 2 =>
    --> k : d_model t 0 = 1;  r' : d_model u 1 = 0
    --> ⊢ ∃ ea eb, Copy (pair u t).slab (shift ht) (shift hu) (Slab.slab1 (peps ℝ)) (sh1a (pepsSymm ℝ) 1) (sh1b (pepsSymm ℝ) 1) ea eb
    obtain ⟨ea, a⟩ := view ht (@I 1) (@I p_nA) J (by simp [p_n, p_kind, k, r])
    --> ea : Col t ≃ Fin 1 × Fin p_nA × Fin 7 × Fin p_nB
    --> a : ∀ (s : Col t), p_part t 2 s.num = ↑(I (ea s).1) ∧ p_part t 0 s.num = ↑(I (ea s).2.1) ∧ p_part t 1 s.num = ↑(J (ea s).2.2)
    obtain ⟨eb, b⟩ := view hu (@I 1) (@I p_nA) J (by simp [p_n, p_kind, m, k, r'])
    --> eb : Col u ≃ Fin 1 × Fin p_nA × Fin 7 × Fin p_nB
    --> b : ∀ (s : Col u), p_part u 2 s.num = ↑(I (eb s).1) ∧ p_part u 0 s.num = ↑(I (eb s).2.1) ∧ p_part u 1 s.num = ↑(J (eb s).2.2)
    refine ⟨ea.trans (.uniqueProd ..), eb.trans (.trans (.uniqueProd ..) (.prodComm ..)), ?_⟩
  on_goal 3 =>
    --> k : d_model t 0 = 2;  r' : d_model u 1 = 1
    --> ⊢ ∃ ea eb, Copy (pair u t).slab (shift ht) (shift hu) (Slab.slab2 (peps ℝ)) (sh2a (pepsSymm ℝ) 1) (sh2b (pepsSymm ℝ) 1) ea eb
    obtain ⟨ea, a⟩ := view ht (@I 7) (@I p_nA) (@I p_nA) (by simp [p_n, p_kind, k, r])
    --> ea : Col t ≃ Fin 7 × Fin p_nA × Fin p_nA
    --> a : ∀ (s : Col t), p_part t 2 s.num = ↑(I (ea s).1) ∧ p_part t 0 s.num = ↑(I (ea s).2.1) ∧ p_part t 1 s.num = ↑(I (ea s).2.2)
    obtain ⟨eb, b⟩ := view hu (@I 1) J J (by simp [p_n, p_kind, m, k, r'])
    --> eb : Col u ≃ Fin 1 × (Fin 7 × Fin p_nB) × Fin 7 × Fin p_nB
    --> b : ∀ (s : Col u), p_part u 2 s.num = ↑(I (eb s).1) ∧ p_part u 0 s.num = ↑(J (eb s).2.1) ∧ p_part u 1 s.num = ↑(J (eb s).2.2)
    refine ⟨ea, eb.trans (.uniqueProd ..), ?_⟩
  --> ⊢ Copy (pair u t).slab (shift ht) (shift hu) (Slab.slab0 (peps ℝ)) (sh0a (pepsSymm ℝ) 1) (sh0b (pepsSymm ℝ) 1) (ea.trans (Equiv.uniqueProd (Fin p_nA × Fin p_nA) (Fin 1))) eb
  all_goals
    simp only [I, J, ← bnum_eq, Equiv.refl_apply, Fin.val_eq_zero] at a b
    refine ⟨?_, ?_, ?_, fun s => (?_ : _ → _) (S ht s (by omega)), fun s => (?_ : _ → _) (S hu s (by omega))⟩
    iterate 3 focus
      intro s s'
      simp [Ctm.Pair.slab, pair, side, Kr, B K, B (.V ht), B (.V hu), m, k, r, r', prod_range_succ, l_c, l_y, p_first, p_n, p_kind, a, b, N, peps_eq F, bnum_div,
        Slab.slab0, Slab.slab1, Slab.slab2, peps, Slab.differ, Fin.val_inj, -mul_ite, -ite_mul, -mul_eq_mul_left_iff]
      try split_ifs <;> first | omega | ring
    all_goals
      simp only [Nat.forall_lt_succ_right, ← move_num ht (i := 1) (by decide), ← move_num hu (i := 1) (by decide)]
      simp [m, k, r, r', l_c, l_y, p_first, p_n, p_kind, a, b, N, peps_eq F, bnum_inj.eq_iff, p_perm]
      simp +contextual [sh0a, sh0b, sh1a, sh1b, sh2a, sh2b, Prod.ext_iff, Fin.ext_iff, shift_val, show (1 : ZMod 7).val = 1 from rfl]

end Blk
end

section -- Final.Flat
/-! The constants of the flat norms. -/

namespace Blk

open Numerics Finset

theorem top_le (t i w) : c_top t i w ≤ c_ratio t i * w := Nat.cast_div_le.trans_eq (by rw [c_ratio, Nat.cast_mul, div_mul_eq_mul_div])

variable [H : Ok] {t u x : ℕ} (F : c_flat t = 0) (K : Far t u x) (B : BondOk u t x)
include F K B

theorem flat (s r) : Kr u t x s r ≤ c_ratio t x * (d_wt u x s.1 * d_wt t x r.1) ^ 2 ∧
    (x = 0 → ∑ y, (Kr u t x s y * Kr t t 1 y r) ^ 2 ≤ (c_ratio t 2 / c_ratio t 3) ^ 2 * (d_wt u 2 s.1 * d_wt t 1 r.1) ^ 4) := by
  have V := (H.side t K.lt).V
  --> V : BondOk t t 1
  induction s using Col.induct K.lu generalizing r with
  | step i hi s ih =>
    --> i : ℕ;  hi : i < 3
    --> ih : ∀ (r : Col t), Kr u t x ((move ⋯ hi) s) r ≤ c_ratio t x * (↑(d_wt u x ↑((move ⋯ hi) s).fst) * ↑(d_wt t x ↑r.fst)) ^ 2 ∧ (x = 0 → ∑ y, (Kr u t x ((move ⋯ hi) s) y * Kr t t 1 y r) ^ 2 ≤ (c_ratio t 2 / c_ratio t 3) ^ 2 * (↑(d_wt u 2 ↑((move ⋯ hi) s).fst) * ↑(d_wt t 1 ↑r.fst)) ^ 4)
    have := ih (move K.lt hi r)
    --> this : Kr u t x ((move ⋯ hi) s) ((move ⋯ hi) r) ≤ c_ratio t x * (↑(d_wt u x ↑((move ⋯ hi) s).fst) * ↑(d_wt t x ↑((move ⋯ hi) r).fst)) ^ 2 ∧ (x = 0 → ∑ y, (Kr u t x ((move ⋯ hi) s) y * Kr t t 1 y ((move ⋯ hi) r)) ^ 2 ≤ (c_ratio t 2 / c_ratio t 3) ^ 2 * (↑(d_wt u 2 ↑((move ⋯ hi) s).fst) * ↑(d_wt t 1 ↑((move ⋯ hi) r).fst)) ^ 4)
    rw [← Equiv.sum_comp (move K.lt hi)] at this
    --> this : … ∧ (x = 0 → ∑ i_1, (Kr u t x ((move ⋯ hi) s) ((move ⋯ hi) i_1) * Kr t t 1 ((move ⋯ hi) i_1) ((move ⋯ hi) r)) ^ 2 ≤ …)
    simpa only [B.move K.lu hi K.lt, V.move K.lt hi K.lt, move_fst] using this
  | rep s e => ?_
  --> e : ↑s.snd = 0
  obtain ⟨pos, key, F⟩ := of_ite F
  --> pos : 0 < c_ratio t 3
  --> key : ∀ r < p_size t, ∀ f < 2, p_key t 1 f r = c_key t f ((fun f r => p_part t f r) 2 r) ((fun f r => p_part t f r) f r)
  have h := of_ite (Gm.of_sum (F x K.lx s.1 (K.there ▸ s.1.2)) (r.lt K.lt))
  obtain ⟨v, E⟩ := view K.lt (.refl _) (.refl _) (.refl _) ⟨rfl, rfl, rfl⟩
  --> v : Col t ≃ Fin (p_n t 2) × Fin (p_n t 0) × Fin (p_n t 1)
  --> E : ∀ (s : Col t), p_part t 2 s.num = ↑((Equiv.refl (Fin (p_n t 2))) (v s).1) ∧ p_part t 0 s.num = ↑((Equiv.refl (Fin (p_n t 0))) (v s).2.1) ∧ p_part t 1 s.num = ↑((Equiv.refl (Fin (p_n t 1))) (v s).2.2)
  have l (r : Col t) : p_part t 0 r.num < p_n t 0 ∧ p_part t 1 r.num < p_n t 1 := by simp [E]
  simp only [K.there, show d_col u s.1 0 = s.num by rw [Col.num, e], show d_orb t r.num = r.1 from ((orbit K.lt r.1.2).col _ r.2.2).2.1,
    ← key _ (r.lt K.lt) 0 two_pos, ← key _ (r.lt K.lt) 1 one_lt_two, l, sum_range, Fin.is_lt, if_true] at h
  rw [← V.tr K.lt K.lt]
  --> ⊢ … ∧ (x = 0 → ∑ y, (Kr u t x s y * (Kr t t 1).transpose y r) ^ 2 ≤ …)
  simp only [Kr, Matrix.transpose_apply, Matrix.of_apply, p_bond, prod_range_succ, prod_range_zero, one_mul, K.back, (Far.V K.lt).back]
  refine ⟨(Nat.cast_le.2 h.1).trans ((top_le ..).trans_eq (by push_cast; rfl)), fun e => ?_⟩
  --> e : x = 0
  --> ⊢ ∑ x_1, (↑(p_factor u x 0 (p_key u x 0 s.num) (p_part t 2 x_1.num) (p_part t 0 x_1.num) * p_factor u x 1 (p_key u x 1 s.num) (p_part t 2 x_1.num) (p_part t 1 x_1.num)) * ↑(p_factor t 1 0 (p_key t 1 0 r.num) (p_part t 2 x_1.num) (p_part t 0 x_1.num) * p_factor t 1 1 (p_key t 1 1 r.num) (p_part t 2 x_1.num) (p_part t 1 x_1.num))) ^ 2 ≤ …
  have T (w : ℕ) : c_ratio t 3 * w ≤ (c_top t 3 w + 1 : ℕ) := by
    rw [c_ratio, div_mul_eq_mul_div, ← Nat.cast_mul, c_top, ← Nat.floor_div_eq_div (K := ℝ), Nat.cast_succ]; /-> ⊢ ↑(c_num t 3 * w) / ↑(c_den t 3) ≤ ↑⌊↑(c_num t 3 * w) / ↑(c_den t 3)⌋₊ + 1 -/ exact (Nat.lt_floor_add_one _).le
  replace h := (Nat.cast_le (α := ℝ)).2 (h.2.resolve_left (by omega))
  --> h : ↑(∑ i, (c_top t 3 (∑ x_1, p_factor u x 0 (p_key u x 0 s.num) ↑i ↑x_1 ^ 2 * p_factor t 1 0 (p_key t 1 0 r.num) ↑i ↑x_1 ^ 2) + 1) * (c_top t 3 (∑ x_1, p_factor u x 1 (p_key u x 1 s.num) ↑i ↑x_1 ^ 2 * p_factor t 1 1 (p_key t 1 1 r.num) ↑i ↑x_1 ^ 2) + 1)) ≤ ↑(c_top t 2 ((d_wt u 2 ↑s.fst * d_wt t 1 ↑r.fst) ^ 2) ^ 2)
  rw [Nat.cast_sum, Nat.cast_pow] at h
  --> h : ∑ x_1, ↑((c_top t 3 (∑ x_2, p_factor u x 0 (p_key u x 0 s.num) ↑x_1 ↑x_2 ^ 2 * p_factor t 1 0 (p_key t 1 0 r.num) ↑x_1 ↑x_2 ^ 2) + 1) * (c_top t 3 (∑ x_2, p_factor u x 1 (p_key u x 1 s.num) ↑x_1 ↑x_2 ^ 2 * p_factor t 1 1 (p_key t 1 1 r.num) ↑x_1 ↑x_2 ^ 2) + 1)) ≤ ↑(c_top t 2 …) ^ 2
  simp only [Nat.cast_mul] at h
  --> h : ∑ x_1, ↑… * ↑… ≤ …
  replace h := (sum_le_sum fun _ _ => mul_le_mul (T _) (T _) (by positivity) (Nat.cast_nonneg _)).trans (h.trans (pow_le_pow_left₀ (Nat.cast_nonneg _) (top_le ..) 2))
  --> h : ∑ i, c_ratio t 3 * ↑(∑ x_1, p_factor u x 0 (p_key u x 0 s.num) ↑i ↑x_1 ^ 2 * p_factor t 1 0 (p_key t 1 0 r.num) ↑i ↑x_1 ^ 2) * (c_ratio t 3 * ↑(∑ x_1, p_factor u x 1 (p_key u x 1 s.num) ↑i ↑x_1 ^ 2 * p_factor t 1 1 (p_key t 1 1 r.num) ↑i ↑x_1 ^ 2)) ≤ (c_ratio t 2 * ↑…) ^ 2
  rw [div_pow, div_mul_eq_mul_div, le_div_iff₀' (by positivity), ← v.symm.sum_comp]
  refine .trans (le_of_eq ?_) (h.trans_eq (by push_cast; /-> ⊢ (c_ratio t 2 * … ^ 2) ^ 2 = c_ratio t 2 ^ 2 * (↑(d_wt u 2 ↑s.fst) * ↑(d_wt t 1 ↑r.fst)) ^ 4 -/ ring))
  simp only [E, Equiv.apply_symm_apply, Equiv.refl_apply, Fintype.sum_prod_type, mul_mul_mul_comm (c_ratio t 3), ← mul_sum, sq (c_ratio t 3)]
  push_cast [sum_mul_sum]
  exact congrArg _ (sum_congr rfl fun _ _ => sum_congr rfl fun _ _ => sum_congr rfl fun _ _ => by ring)

end Blk
end

section -- Final.Side
/-! The numbers of part `values` belong to trial vectors. -/

namespace Blk

open Numerics Ctm Strip
open Model hiding shift

theorem scal_eq (t i) : b_scal t i = scal t i := by rw [b_scal, scal]; push_cast; /-> ⊢ ↑(d_man t i) * 2 ^ d_exp t i = ↑(d_man t i) * 2 ^ d_exp t i -/ rfl

variable [H : Ok] {t u : ℕ} (F : Facts_values) (L : Facts_link) (E : Checked) (ht : t < d_sides) (hu : u < d_sides) (e : d_other t = u)
include ht

include F E in
theorem trial0 : Neutral (E0 (side t).V (side t).G) (Prod.map (shift ht) id) (c_v t 1 / c_v t 0) (c_v t 1 / c_v t 0) (c_v t 2 / c_v t 0 - (c_v t 1 / c_v t 0) ^ 2) := by
  obtain ⟨l, -, -, -, -, -, n, -⟩ := F.1 t ht
  --> l : 0 < d_level t;  n : 0 < c_v t 0
  revert n
  --> ⊢ 0 < c_v t 0 → …
  simpa [basic E ht l, c_v] using Side.trial0 (σ := shift ht) (side_valid ht) fun _ => rfl

include e

theorem pair_inv : (pair t u).Inv (shift ht) (shift hu) := by
  have S := H.side u hu
  --> S : SideOk u
  obtain rfl : d_other u = t := e ▸ (H.side t ht).other_other
  --> ⊢ (pair (d_other u) u).Inv (shift ht) (shift hu)
  refine ⟨fun _ => rfl, S.K.move hu _ ht, fun s r => ?_⟩
  --> s : Col u;  r : Col (d_other u)
  --> ⊢ (pair (d_other u) u).s.Yu (shift hu s) * (pair (d_other u) u).lu (shift ht r) = (pair (d_other u) u).s.Yu s * (pair (d_other u) u).lu r
  simp only [pair, side, Side.Yu, Pair.lu, Jr_far hu, Matrix.mul_assoc, move_fst]
  --> ⊢ (fibre u ↑s.fst).kron (fibre u ↑s.fst) (dC u ↑s.fst) * (Lr u 0 (shift hu s) * (Jr u 0 * (Lr (d_other u) 0 (shift ht r)).transpose)) = (fibre u ↑s.fst).kron (fibre u ↑s.fst) (dC u ↑s.fst) * (Lr u 0 s * (Jr u 0 * (Lr (d_other u) 0 r).transpose))
  refine congrArg _ (Matrix.ext fun _ _ => ?_)
  --> x✝¹ x✝ : Idx  ⊢ … x✝¹ x✝ = … x✝¹ x✝
  simpa only [Matrix.mul_assoc] using Lr_move hu _ ht two_pos S.m_far s r (.inl rfl)

include F

theorem swap_eq : (pair t u).swap = pair u t := e ▸ pair_swap ht (by simpa [scal_eq] using (F.1 t ht).2.2.2.2.1)

include E hu

theorem one_eq : (pair t u).n1 = c_v t 3 ∧ (pair t u).s1 * (pair t u).n1 + (pair t u).z = c_one t := by
  suffices (pair t u).n1 = a_val (12 * d_home t + 3) ∧ (pair t u).z = a_val (12 * d_home t + 8) by
    --> this : (pair t u).n1 = a_val (12 * d_home t + 3) ∧ (pair t u).z = a_val (12 * d_home t + 8)
    simp [this, c_one, c_v, scal_eq, show (pair t u).s1 = scal t 0 from rfl]
  obtain ⟨l, -, h | h, h', -⟩ := F.1 t ht <;> rw [h]
  --> l : 0 < d_level t;  h : d_home t = t;  h' : d_home (d_other t) = d_home t
  --> ⊢ (pair t u).n1 = a_val (12 * t + 3) ∧ (pair t u).z = a_val (12 * t + 8)
  · exact home E ht e l h
  --> l : 0 < d_level t;  h : d_home t = d_other t;  h' : d_home (d_other t) = d_home t
  --> ⊢ (pair t u).n1 = a_val (12 * d_other t + 3) ∧ (pair t u).z = a_val (12 * d_other t + 8)
  rw [e] at h h' ⊢
  --> h : d_home t = u;  h' : d_home u = d_home t
  --> ⊢ (pair t u).n1 = a_val (12 * u + 3) ∧ (pair t u).z = a_val (12 * u + 8)
  simp only [← swap_eq F hu (e ▸ (H.side t ht).other_other), Pair.swap_eq (pair_valid hu ht)]
  --> ⊢ (pair u t).n1 = a_val (12 * u + 3) ∧ (pair u t).z = a_val (12 * u + 8)
  exact home E hu (e ▸ (H.side t ht).other_other) (F.1 u hu).1 (h'.trans h)

theorem trial1 : Low (E1 (Kr u t 0) (side u).V (side t).V (side u).G (side t).G)
    (Prod.map (Prod.map (shift hu) id) (Prod.map (shift ht) id)) (c_one t / c_v t 3) := by
  obtain ⟨n, z⟩ := one_eq F E ht hu e
  --> n : (pair t u).n1 = c_v t 3;  z : (pair t u).s1 * (pair t u).n1 + (pair t u).z = c_one t
  rw [← n, ← z, add_comm]
  --> ⊢ Low … … (((pair t u).z + (pair t u).s1 * (pair t u).n1) / (pair t u).n1)
  exact Pair.trial1 (pair_valid ht hu) (pair_inv ht hu e) (n ▸ (F.1 t ht).2.2.2.2.2.2.2)

noncomputable def excess (t u : ℕ) := c_coef t 0 + c_coef t 1 * (pair t u).ru + (c_coef t 2 * (pair t u).rz + c_coef t 3 * (pair t u).t4)

variable (l : 1 < d_level t)
include l

include L in
theorem trial2 : ∃ h d, Neutral (E2 (Kr u t 0) (side u).V (side t).V (side u).G) (shift2 (shift ht) (shift hu)) (c_two t) h d ∧
    h / c_two t + c_at t 3 * d = excess t u := by
  obtain ⟨f, n, lo, p⟩ := (F.2.1 t ht).resolve_left l.not_ge
  --> f : c_flat t = 0;  n : 0 < c_v t 4;  lo : 0 < c_two t
  --> p : ∀ i < 4, 0 < c_at t i ∧ 0 < b_scal t (6 + i)
  have b : 0 < scal t 9 := by simpa [scal_eq] using (p 3 (by decide)).2
  have K := flat f (e ▸ Far.K L ht) (by simpa only [← e, (H.side t ht).other_other] using (H.side u hu).K)
  --> K : ∀ (s : Col u) (r : Col t), Kr u t 0 s r ≤ c_ratio t 0 * (↑(d_wt u 0 ↑s.fst) * ↑(d_wt t 0 ↑r.fst)) ^ 2 ∧ (0 = 0 → ∑ y, (Kr u t 0 s y * Kr t t 1 y r) ^ 2 ≤ (c_ratio t 2 / c_ratio t 3) ^ 2 * (↑(d_wt u 2 ↑s.fst) * ↑(d_wt t 1 ↑r.fst)) ^ 4)
  have w : (pair t u).n2 = c_v t 4 ∧ (pair t u).xi = c_v t 5 ∧ (pair t u).r4 = c_v t 7 ∧ (pair t u).wb = c_v t 10 ∧ (pair t u).r.o0 = c_v t 1 := by
    simpa [wide E ht e l b, c_v, scal_eq] using! (basic E ht l.le).2.1
  refine ⟨_, _, Pair.trial2 (iso := c_v t 6) (pair_valid ht hu) (pair_inv ht hu e) (w.1 ▸ n) (sq_nonneg _) (K · · |>.1) (flat f (.V ht) (H.side t ht).V · · |>.1)
    (K · · |>.2 rfl) (by positivity) A0_le (by simpa [c_v, scal_eq] using iso E ht e l b) (p 0 four_pos).1 (p 1 (by decide)).1 (p 2 (by decide)).1
    ⟨rfl, rfl, rfl, rfl, rfl, by simp only [(one_eq F E ht hu e).2, w, c_two, scal_eq]; rfl⟩, ?_⟩
  rw [add_div, div_self lo.ne']
  simp only [excess, c_coef, w, scal_eq, Nat.reduceEqDiff, reduceIte, Nat.reduceSub]
  generalize √√(c_v t 7) = w, c_at t 1 = s
  --> w s : ℝ  ⊢ (long)
  generalize s ^ 2 + _ + _ = a, w + 2 * s = b, w + s = c
  --> a b c : ℝ  ⊢ (long)
  ring

theorem excess_le (h : d_home t = t) : excess t u + excess u t ≤ c_sum t u := by
  obtain ⟨-, l', -, -, -, w, -⟩ := F.1 t ht
  --> l' : d_level (d_other t) = d_level t;  w : f_W (d_other t) = f_W t
  rw [e] at l' w
  --> l' : d_level u = d_level t;  w : f_W u = f_W t
  have p {t} (ht) (l : 1 < d_level t) (i hi) := (((F.2.1 t ht).resolve_left l.not_ge).2.2.2 i hi).2
  --> p : ∀ {t : ℕ}, t < d_sides → 1 < d_level t → ∀ i < 4, 0 < b_scal t (6 + i)
  have R {t u m c} (ht : t < d_sides) (l : 1 < d_level t) (h : c_rate t m ≤ c) : 0 ≤ c ∧
      m * (c_coef t 2 * (pair t u).rz + c_coef t 3 * (pair t u).t4) ≤ c * (b_scal t 7 * (pair t u).rz + b_scal t 8 * (pair t u).t4) := by
    rw [c_rate, max_le_iff, max_le_iff, div_le_iff₀ (p ht l 1 (by decide)), div_le_iff₀ (p ht l 2 (by decide))] at h
    --> h : 0 ≤ c ∧ ↑m * c_coef t 2 ≤ c * b_scal t (6 + 1) ∧ ↑m * c_coef t 3 ≤ c * b_scal t (6 + 2)
    simp only [mul_add, ← mul_assoc]
    --> ⊢ 0 ≤ c ∧ ↑m * c_coef t 2 * (pair t u).rz + ↑m * c_coef t 3 * (pair t u).t4 ≤ c * b_scal t 7 * (pair t u).rz + c * b_scal t 8 * (pair t u).t4
    exact ⟨h.1, add_le_add (mul_le_mul_of_nonneg_right h.2.1 (Alg.hsq_nonneg _)) (mul_le_mul_of_nonneg_right h.2.2 (Alg.hsq_nonneg _))⟩
  have ru : (pair u t).ru = (pair t u).ru := swap_eq F ht e ▸ (Pair.swap_eq (pair_valid ht hu)).2.2
  rw [c_sum, show c_v t 9 = a_val (12 * t + 9) by simp [c_v], excess, excess, ru]
  --> ⊢ c_coef t 0 + c_coef t 1 * (pair t u).ru + (c_coef t 2 * (pair t u).rz + c_coef t 3 * (pair t u).t4) + (c_coef u 0 + c_coef u 1 * (pair t u).ru + (c_coef u 2 * (pair u t).rz + c_coef u 3 * (pair u t).t4)) ≤ c_coef t 0 + c_coef u 0 + max ((c_coef t 1 + c_coef u 1) / b_scal t 6) (max (c_rate t (if u = t then 2 else 1)) (c_rate u 1)) * (a_val (12 * t + 9) / 2 ^ f_W t)
  generalize hc : max _ (max (c_rate ..) _) = c
  --> c : ℝ
  --> hc : max ((c_coef t 1 + c_coef u 1) / b_scal t 6) (max (c_rate t (if u = t then 2 else 1)) (c_rate u 1)) = c
  --> ⊢ … ≤ c_coef t 0 + c_coef u 0 + c * (a_val (12 * t + 9) / 2 ^ f_W t)
  obtain ⟨a, b⟩ := max_le_iff.1 hc.le
  --> a : (c_coef t 1 + c_coef u 1) / b_scal t 6 ≤ c
  --> b : max (c_rate t (if u = t then 2 else 1)) (c_rate u 1) ≤ c
  obtain ⟨c0, bt⟩ := R (u := u) ht l (max_le_iff.1 b).1
  --> c0 : 0 ≤ c
  --> bt : ↑(if u = t then 2 else 1) * (c_coef t 2 * (pair t u).rz + c_coef t 3 * (pair t u).t4) ≤ c * (b_scal t 7 * (pair t u).rz + b_scal t 8 * (pair t u).t4)
  have bu := (R (u := t) hu (l' ▸ l) (max_le_iff.1 b).2).2
  --> bu : ↑1 * (c_coef u 2 * (pair u t).rz + c_coef u 3 * (pair u t).t4) ≤ c * (b_scal u 7 * (pair u t).rz + b_scal u 8 * (pair u t).t4)
  replace a : _ * (pair t u).ru ≤ _ := mul_le_mul_of_nonneg_right ((div_le_iff₀ (p ht l 0 four_pos)).1 a) (Alg.hsq_nonneg _)
  --> a : (c_coef t 1 + c_coef u 1) * (pair t u).ru ≤ c * b_scal t (6 + 0) * (pair t u).ru
  grw [← res E ht e l h w, mul_div_cancel_left₀ _ (by positivity)]
  --> ⊢ … ≤ c_coef t 0 + c_coef u 0 + c * (↑(scal t 6) * (pair t u).ru + (↑(scal t 7) * (pair t u).rz + ↑(scal t 8) * (pair t u).t4) + if u = t then 0 else ↑(scal u 7) * (pair u t).rz + ↑(scal u 8) * (pair u t).t4)
  simp only [← scal_eq]
  --> ⊢ … ≤ c_coef t 0 + c_coef u 0 + c * (b_scal t 6 * (pair t u).ru + (b_scal t 7 * (pair t u).rz + b_scal t 8 * (pair t u).t4) + if u = t then 0 else b_scal u 7 * (pair u t).rz + b_scal u 8 * (pair u t).t4)
  clear * - a bt bu
  split_ifs at bt ⊢ with e <;> subst_vars <;> push_cast at * <;> linarith

end Blk
end

section -- Final.Planes
namespace Blk

open Numerics Strip Gm
open Model hiding shift

variable [H : Ok] (F : Facts_values) (L : Facts_link) (E : Checked)
  (X : ∀ {t} ht, 0 < d_level t → Crude (E0 (side t).V (side t).G) (Prod.map (shift ht) id) (x_b t) (x_X t))
include F L E X

noncomputable def numbers (k : ℕ) : Numbers := ⟨c_level k, c_lo0 k, c_hi0 k, c_d0 k, c_b k, c_X k, c_lo1 k, c_lo2 k, c_q k, c_H k⟩

theorem ready {k t u} {A B : Type} {M : Slab ℝ A B} {sa sb} (ht hu) (a : c_side k 0 = t) (b : c_side k 1 = u) (l : c_level k = d_level t)
    (e : d_other t = u) (h : ∃ ea eb, Copy (pair u t).slab (shift ht) (shift hu) M sa sb ea eb) : Ready M sa sb (numbers k) := by
  obtain ⟨ea, eb, h⟩ := h
  --> ea : Col t ≃ A;  eb : Col u ≃ B;  h : Copy (pair u t).slab (shift ht) (shift hu) M sa sb ea eb
  have e' : d_other u = t := e ▸ (H.side t ht).other_other
  have half {t j} (ht) (e : c_side k j = t) : Half (side t).V (side t).G (shift ht) (numbers k) j := by
    subst e
    --> a : c_side k 0 = t;  l : c_level k = d_level t;  e : d_other t = u;  ea : Col t ≃ A
    --> h : Copy (pair u t).slab (shift ht✝) (shift hu) M sa sb ea eb;  e' : d_other u = t
    --> ht : c_side k j < d_sides
    --> ⊢ Half (side (c_side k j)).V (side (c_side k j)).G (shift ht) (numbers k) j
    exact ⟨fun _ _ => (Ctm.Alg.G_symm (side_valid ht) ..).symm, fun s r => Matrix.ext fun _ _ => G_move ht _ s r (.inl rfl), trial0 F E ht, X ht (F.1 _ ht).1⟩
  refine .mk h (half ht a) (half hu b) (by simpa only [numbers, c_lo1, b] using! trial1 F E hu ht e') fun (l2 : 1 < c_level k) => ?_
  --> l2 : 1 < c_level k
  --> ⊢ ∃ ha da hb db, Neutral (E2 (pair u t).slab.K (pair u t).slab.Va (pair u t).slab.Vb (side t).G) (shift2 (shift hu) (shift ht)) ((numbers k).lo2 0) ha da ∧ Neutral (E2 (pair u t).slab.K.transpose (pair u t).slab.Vb (pair u t).slab.Va (side u).G) (shift2 (shift ht) (shift hu)) ((numbers k).lo2 1) hb db ∧ ha / (numbers k).lo2 0 + (numbers k).q 0 * da + (hb / (numbers k).lo2 1 + (numbers k).q 1 * db) ≤ (numbers k).H
  obtain ⟨-, lu, o, o', -⟩ := F.1 t ht
  --> lu : d_level (d_other t) = d_level t;  o : d_home t = t ∨ d_home t = d_other t
  --> o' : d_home (d_other t) = d_home t
  rw [e] at lu o o'
  --> lu : d_level u = d_level t;  o : d_home t = t ∨ d_home t = u;  o' : d_home u = d_home t
  obtain ⟨_, _, nt, et⟩ := trial2 F L E ht hu e (by omega)
  --> w✝¹ w✝ : ℝ
  --> nt : Neutral (E2 (Kr u t 0) (side u).V (side t).V (side u).G) (shift2 (shift ht) (shift hu)) (c_two t) w✝¹ w✝
  --> et : w✝¹ / c_two t + c_at t 3 * w✝ = excess t u
  obtain ⟨_, _, nu, eu⟩ := trial2 F L E hu ht e' (by omega)
  --> nt : Neutral (E2 (Kr u t 0) (side u).V (side t).V (side u).G) (shift2 (shift ht) (shift hu)) (c_two t) w✝³ w✝²
  --> et : w✝³ / c_two t + c_at t 3 * w✝² = excess t u
  --> nu : Neutral (E2 (Kr t u 0) (side t).V (side u).V (side t).G) (shift2 (shift hu) (shift ht)) (c_two u) w✝¹ w✝
  --> eu : w✝¹ / c_two u + c_at u 3 * w✝ = excess u t
  rw [← (e' ▸ (H.side u hu).K : BondOk u t 0).tr hu ht] at nt
  --> nt : Neutral (E2 (Kr t u 0).transpose (side u).V (side t).V (side u).G) (shift2 (shift ht) (shift hu)) (c_two t) w✝³ w✝²
  simp only [numbers, c_lo2, c_q, c_H, Nat.reduceSub, a, b, if_pos l2]
  --> ⊢ ∃ ha da hb db, Neutral … (shift2 (shift hu) (shift ht)) (c_two u) ha da ∧ Neutral … (shift2 (shift ht) (shift hu)) (c_two t) hb db ∧ ha / c_two u + c_at u 3 * da + (hb / c_two t + c_at t 3 * db) ≤ c_sum (d_home t) (d_other (d_home t))
  refine ⟨_, _, _, _, nu, nt, ?_⟩
  --> ⊢ w✝¹ / c_two u + c_at u 3 * w✝ + (w✝³ / c_two t + c_at t 3 * w✝²) ≤ c_sum (d_home t) (d_other (d_home t))
  rcases o with o | o <;> rw [et, eu, o]
  --> o : d_home t = t  ⊢ excess u t + excess t u ≤ c_sum t (d_other t)
  · rw [e, add_comm]; /-> ⊢ excess t u + excess u t ≤ c_sum t u -/ exact excess_le F E ht hu e (by omega) o
  --> o : d_home t = u  ⊢ excess u t + excess t u ≤ c_sum u (d_other u)
  · rw [e']; /-> ⊢ excess u t + excess t u ≤ c_sum u t -/ exact excess_le F E hu ht e' (by omega) (o'.trans o)

theorem planes [PepsOk] (P : Facts_planes) : Planes (pepsSymm ℝ) c_planes c_p c_tw numbers := by
  have h (k) (l : 0 < c_level k) : c_side k 0 < d_sides ∧ c_side k 1 < d_sides ∧ c_level k = d_level (c_side k 0) ∧ d_other (c_side k 0) = c_side k 1 := by
    have : c_first k < d_sides := (ite_ne_right_iff.1 l.ne').1
    simp [c_level, c_side, Nat.mod_eq_of_lt, this, (H.side _ this).other_lt]
  have p (k hk) (l : 0 < c_level k) := (P.1.2 k hk).resolve_left l.ne'
  --> p : ∀ k < c_planes, 0 < c_level k → d_model (c_side k 0) 0 = min k 3 ∧ d_model (c_side k 0) 1 = 0 ∧ (2 < k ∨ d_model (c_side k 1) 1 = (k + 1) % 2)
  have := P.1.1
  --> this : 2 < c_planes
  refine ⟨fun l => ?_, fun l => ?_, fun l => ?_, fun k hk k2 l => ?_⟩
  --> l : 0 < (numbers 0).level
  --> ⊢ Ready (Slab.slab0 (peps ℝ)) (sh0a (pepsSymm ℝ) 1) (sh0b (pepsSymm ℝ) 1) (numbers 0)
  all_goals
    obtain ⟨ht, hu, l', e⟩ := h _ l
    obtain ⟨m, r, r'⟩ := p _ (by omega) l
    refine ready F L E X ht hu rfl rfl l' e ?_
    have s := slab_copy ht L e hu r
  --> ht : c_side 0 0 < d_sides;  hu : c_side 0 1 < d_sides;  l' : c_level 0 = d_level (c_side 0 0)
  --> e : d_other (c_side 0 0) = c_side 0 1;  m : d_model (c_side 0 0) 0 = min 0 3
  --> r : d_model (c_side 0 0) 1 = 0;  r' : 2 < 0 ∨ d_model (c_side 0 1) 1 = (0 + 1) % 2
  --> ⊢ ∃ ea eb, Copy (pair (c_side 0 1) (c_side 0 0)).slab (shift ht) (shift hu) (Slab.slab0 (peps ℝ)) (sh0a (pepsSymm ℝ) 1) (sh0b (pepsSymm ℝ) 1) ea eb
  exacts [s.1 m (by omega), s.2.1 m (by omega), s.2.2 m (by omega), ring_copy ht L e hu r (by omega)]

end Blk
end

section -- Gap.Power
/-! Power sums, moments, and Temple's inequality. -/

namespace Gap

open Finset Real

noncomputable section

variable {ι : Type} [Fintype ι] {t t' : ℕ → ℝ} {y : ι → ℝ} {c n : ℕ} {r x C β σ m0a m0b m1 m2a m2b : ℝ}

structure Sums (t : ℕ → ℝ) (y : ι → ℝ) : Prop where
  nonneg : ∀ j, 0 ≤ y j
  eq : ∀ {c}, 0 < c → t c = ∑ j, y j ^ c

inductive Pos (t : ℕ → ℝ) : Prop
  | mk {ι : Type} [Fintype ι] (y : ι → ℝ) (h : Sums t y)

/-- The traces of `(KᵀK)^c`, with `|a|², |b|², ⟨a,Kb⟩, |Kᵀa|², |Kb|²`.  In an eigenbasis `α` is `Kᵀa`. -/
inductive Mom (t : ℕ → ℝ) (m0a m0b m1 m2a m2b : ℝ) : Prop
  | mk {ι : Type} [Fintype ι] (y : ι → ℝ) (h : Sums t y) (α b : ι → ℝ) (ha : ∀ u, 2 * (α ⬝ᵥ u) - u ⬝ᵥ (y * u) ≤ m0a)
    (e : m0b = b ⬝ᵥ b ∧ m1 = α ⬝ᵥ b ∧ m2a = α ⬝ᵥ α ∧ m2b = b ⬝ᵥ (y * b))

def top (t : ℕ → ℝ) : ℝ := sSup {x | ∀ c, 0 < c → x ^ c ≤ t c}

def Try (t : ℕ → ℝ) (lo hi d : ℝ) : Prop := ∃ ρ μ, Mom t 1 1 ρ μ μ ∧ lo ≤ ρ ∧ ρ ≤ hi ∧ μ - ρ ^ 2 ≤ d

def Tail (t : ℕ → ℝ) (b X : ℝ) : Prop := ∀ c, 0 < c → t c ≤ top t ^ c + X * b ^ (2 * (c - 1))

lemma Sums.le (h : Sums t y) (hc : 0 < c) (j) : y j ^ c ≤ t c :=
  h.eq hc ▸ single_le_sum (fun j _ => pow_nonneg (h.nonneg j) c) (mem_univ j)

lemma Pos.nonneg (h : Pos t) (hc : 0 < c) : 0 ≤ t c := by
  obtain ⟨y, h⟩ := h
  --> ι✝ : Type;  y : ι✝ → ℝ;  h : Sums t y
  exact h.eq hc ▸ sum_nonneg fun j _ => pow_nonneg (h.nonneg j) c

lemma Sums.max (h : Sums t y) : 0 ≤ top t ∧ (∀ j, y j ≤ top t) ∧ (top t = 0 ∨ ∃ j, y j = top t) ∧
    ∀ x C, (∀ c, 0 < c → x ^ c ≤ C * t c) → x ≤ top t := by
  obtain ⟨L, h0, h1, h2⟩ : ∃ L, 0 ≤ L ∧ (∀ j, y j ≤ L) ∧ (L = 0 ∨ ∃ j, y j = L) := by
    obtain ⟨p, hp⟩ := Finite.exists_max fun p : Option ι => p.elim 0 y
    --> p : Option ι;  hp : ∀ (x : Option ι), x.elim 0 y ≤ p.elim 0 y
    exact ⟨_, hp none, fun j => hp (some j), by cases p <;> simp⟩
  have h3 (x C) (hx : ∀ c, 0 < c → x ^ c ≤ C * t c) : x ≤ L := not_lt.1 fun hL => by
    --> x C : ℝ;  hx : ∀ (c : ℕ), 0 < c → x ^ c ≤ C * t c;  hL : L < x  ⊢ False
    have x0 := h0.trans_lt hL
    --> x0 : 0 < x
    have := tendsto_finsetSum univ fun j _ => tendsto_pow_atTop_nhds_zero_of_lt_one
      (div_nonneg (h.nonneg j) x0.le) ((div_lt_one x0).2 ((h1 _).trans_lt hL))
    --> this : Filter.Tendsto (fun b => ∑ c, (y c / x) ^ b) Filter.atTop (nhds (∑ c, 0))
    obtain ⟨c, h4, hc⟩ := (((this.const_mul C).eventually_lt_const (u := 1) (by simp)).and
      (Filter.eventually_gt_atTop 0)).exists
    --> c : ℕ;  h4 : C * ∑ c_1, (y c_1 / x) ^ c < 1;  hc : 0 < c
    simp only [div_pow, ← sum_div, ← h.eq hc, ← mul_div_assoc, div_lt_one (pow_pos x0 c)] at h4
    --> h4 : C * t c < x ^ c
    exact h4.not_ge (hx c hc)
  suffices top t = L from this ▸ ⟨h0, h1, h2, h3⟩
  refine IsGreatest.csSup_eq ⟨fun c hc => ?_, fun x hx => h3 x 1 fun c => (one_mul (t c)).symm ▸ hx c⟩
  --> c : ℕ;  hc : 0 < c  ⊢ L ^ c ≤ t c
  obtain rfl | ⟨j, rfl⟩ := h2
  --> h0 : 0 ≤ 0;  h1 : ∀ (j : ι), y j ≤ 0;  h3 : ∀ (x C : ℝ), (∀ (c : ℕ), 0 < c → x ^ c ≤ C * t c) → x ≤ 0
  --> ⊢ 0 ^ c ≤ t c
  exacts [(zero_pow hc.ne').trans_le (Pos.nonneg ⟨y, h⟩ hc), h.le hc j]

lemma Sums.rest (h : Sums t y) : ∃ x : ι → ℝ, Sums (fun c => t c - top t ^ c) x ∧ ∀ j, y j = top t ∨ y j = x j := by
  classical
  obtain e | ⟨i, e⟩ := h.max.2.2.1
  --> e : top t = 0
  · exact ⟨y, ⟨h.1, fun hc => by rw [e, zero_pow hc.ne', sub_zero, h.eq hc]⟩, fun _ => .inr rfl⟩
  --> i : ι;  e : y i = top t
  refine ⟨fun j => if j ≠ i then y j else 0, ⟨fun j => ite_nonneg (h.1 j) le_rfl, fun hc => ?_⟩, fun j => ?_⟩
  --> c✝ : ℕ;  hc : 0 < c✝  ⊢ t c✝ - top t ^ c✝ = ∑ j, (if j ≠ i then y j else 0) ^ c✝
  · simp only [ite_pow, zero_pow hc.ne', ← sum_filter, filter_ne', sum_erase_eq_sub (mem_univ _), h.eq hc, e]
  --> j : ι  ⊢ y j = top t ∨ y j = (fun j => if j ≠ i then y j else 0) j
  · by_cases h : j = i <;> simp [h, e]

lemma Sums.succ (h : Sums t y) : Sums (t · + 1) fun j : Option ι => j.elim 1 y :=
  ⟨fun j => j.rec zero_le_one h.1, fun hc => by simp [h.eq hc, add_comm]⟩

namespace Pos

variable (h : Pos t)
include h

lemma top_nonneg : 0 ≤ top t := by obtain ⟨_, h⟩ := h; /-> ι✝ : Type;  y✝ : ι✝ → ℝ;  h : Sums t y✝ -/ exact h.max.1

lemma rest : Pos fun c => t c - top t ^ c := by obtain ⟨_, h⟩ := h; exact h.rest.elim fun _ h => ⟨_, h.1⟩

lemma pow_le (hc : 0 < c) : top t ^ c ≤ t c := sub_nonneg.1 (h.rest.nonneg hc)

lemma le_top (H : ∀ c, 0 < c → x ^ c ≤ C * t c) : x ≤ top t := by obtain ⟨_, h⟩ := h; exact h.max.2.2.2 _ _ H

lemma top_mono (h' : Pos t') (H : ∀ c, 0 < c → t c ≤ C * t' c) : top t ≤ top t' :=
  h'.le_top fun c hc => (h.pow_le hc).trans (H c hc)

lemma top_le (hc : 0 < c) (r0 : 0 ≤ r) (H : t c ≤ r ^ c) : top t ≤ r :=
  le_of_pow_le_pow_left₀ hc.ne' r0 ((h.pow_le hc).trans H)

lemma decay (hc : 0 < c) (hn : c ≤ n) (H : top t ≤ r) : t n ≤ t c * r ^ (n - c) := by
  obtain ⟨y, h⟩ := h
  --> ι✝ : Type;  y : ι✝ → ℝ;  h : Sums t y
  rw [h.eq hc, h.eq (hc.trans_le hn), sum_mul]
  --> ⊢ ∑ j, y j ^ n ≤ ∑ i, y i ^ c * r ^ (n - c)
  refine sum_le_sum fun j _ => ?_
  --> j : ι✝;  x✝ : j ∈ univ  ⊢ y j ^ n ≤ y j ^ c * r ^ (n - c)
  have := h.nonneg j
  --> this : 0 ≤ y j
  grw [← (h.max.2.1 j).trans H, pow_mul_pow_sub _ hn]

lemma extend (hc : 0 < c) (hn : c ≤ n) (V : ℕ → ℝ) (H : t c ≤ exp (V c)) (hV : ∀ c, V c = c * V 1 := by intro; ring) :
    t n ≤ exp (V n) := by
  rw [hV, exp_nat_mul] at H ⊢
  --> H : t c ≤ rexp (V 1) ^ c  ⊢ t n ≤ rexp (V 1) ^ n
  grw [h.decay hc hn (h.top_le hc (exp_nonneg _) H), H, pow_mul_pow_sub _ hn]

lemma div (r0 : 0 ≤ r) : Pos fun c => t c / r ^ c := by
  obtain ⟨y, h⟩ := h
  --> ι✝ : Type;  y : ι✝ → ℝ;  h : Sums t y
  exact ⟨(y · / r), fun j => div_nonneg (h.1 j) r0, fun hc => by simp only [h.eq hc, sum_div, div_pow]⟩

lemma succ : Pos (t · + 1) := by obtain ⟨_, h⟩ := h; exact ⟨_, h.succ⟩

end Pos

namespace Mom

variable (h : Mom t m0a m0b m1 m2a m2b)
include h

lemma pos : Pos t := by obtain ⟨_, h⟩ := h; /-> ι✝ : Type;  y✝ : ι✝ → ℝ;  h : Sums t y✝;  α✝ b✝ : ι✝ → ℝ;  ha✝ : ∀ (u : ι✝ → ℝ), 2 * α✝ ⬝ᵥ u - u ⬝ᵥ (y✝ * u) ≤ m0a;  e✝ : m0b = b✝ ⬝ᵥ b✝ ∧ m1 = α✝ ⬝ᵥ b✝ ∧ m2a = α✝ ⬝ᵥ α✝ ∧ m2b = b✝ ⬝ᵥ (y✝ * b✝) -/ exact ⟨_, h⟩

lemma succ (r0 : 0 ≤ r) : Mom (t · + 1) (m0a + r) (m0b + r) (m1 + r) (m2a + r) (m2b + r) := by
  obtain ⟨y, h, α, b, ha, e⟩ := h
  --> ι✝ : Type;  y : ι✝ → ℝ;  h : Sums t y;  α b : ι✝ → ℝ
  --> ha : ∀ (u : ι✝ → ℝ), 2 * α ⬝ᵥ u - u ⬝ᵥ (y * u) ≤ m0a
  --> e : m0b = b ⬝ᵥ b ∧ m1 = α ⬝ᵥ b ∧ m2a = α ⬝ᵥ α ∧ m2b = b ⬝ᵥ (y * b)
  refine ⟨_, h.succ, (·.elim √r α), (·.elim √r b), fun u => ?_, by simp [e, dotProduct, r0, add_comm]⟩
  --> u : Option ι✝ → ℝ  ⊢ 2 * (fun x => x.elim (√r) α) ⬝ᵥ u - u ⬝ᵥ ((fun j => j.elim 1 y) * u) ≤ m0a + r
  have := ha (u ∘ some)
  --> this : 2 * α ⬝ᵥ u ∘ some - u ∘ some ⬝ᵥ (y * u ∘ some) ≤ m0a
  simp only [dotProduct, Fintype.sum_option, Pi.mul_apply, Option.elim, Function.comp] at this ⊢
  --> this : 2 * ∑ x, α x * u (some x) - ∑ x, u (some x) * (y x * u (some x)) ≤ m0a
  --> ⊢ 2 * (√r * u none + ∑ x, α x * u (some x)) - (u none * (1 * u none) + ∑ x, u (some x) * (y x * u (some x))) ≤ m0a + r
  linarith [sq_nonneg (√r - u none), sq_sqrt r0]

lemma nonneg : 0 ≤ m0a ∧ 0 ≤ m0b ∧ 0 ≤ m2a ∧ 0 ≤ m2b := by
  obtain ⟨y, h, α, b, ha, rfl, rfl, rfl, rfl⟩ := h
  --> ι✝ : Type;  y : ι✝ → ℝ;  h : Sums t y;  α b : ι✝ → ℝ
  --> ha : ∀ (u : ι✝ → ℝ), 2 * α ⬝ᵥ u - u ⬝ᵥ (y * u) ≤ m0a
  --> ⊢ 0 ≤ m0a ∧ 0 ≤ b ⬝ᵥ b ∧ 0 ≤ α ⬝ᵥ α ∧ 0 ≤ b ⬝ᵥ (y * b)
  exact ⟨by simpa using ha 0, dotProduct_self_star_nonneg b, dotProduct_self_star_nonneg α,
    sum_nonneg fun j _ => (mul_nonneg (h.1 j) (mul_self_nonneg (b j))).trans_eq (mul_left_comm ..)⟩

lemma ray : m2a ≤ top t * m0a ∧ m2b ≤ top t * m0b ∧ m1 ^ 2 ≤ m2a * m0b := by
  have ⟨p, _, q, _⟩ := h.nonneg
  --> p : 0 ≤ m0a;  left✝ : 0 ≤ m0b;  q : 0 ≤ m2a;  right✝ : 0 ≤ m2b
  have l0 := h.pos.top_nonneg
  --> l0 : 0 ≤ top t
  obtain ⟨y, h, α, b, ha, rfl, rfl, rfl, rfl⟩ := h
  --> ι✝ : Type;  y : ι✝ → ℝ;  h : Sums t y;  α b : ι✝ → ℝ
  --> ha : ∀ (u : ι✝ → ℝ), 2 * α ⬝ᵥ u - u ⬝ᵥ (y * u) ≤ m0a;  left✝ : 0 ≤ b ⬝ᵥ b;  q : 0 ≤ α ⬝ᵥ α
  --> right✝ : 0 ≤ b ⬝ᵥ (y * b)
  --> ⊢ α ⬝ᵥ α ≤ top t * m0a ∧ b ⬝ᵥ (y * b) ≤ top t * b ⬝ᵥ b ∧ (α ⬝ᵥ b) ^ 2 ≤ α ⬝ᵥ α * b ⬝ᵥ b
  have e (u) : u ⬝ᵥ (y * u) ≤ top t * (u ⬝ᵥ u) := by
    rw [dotProduct, dotProduct, mul_sum]
    --> ⊢ ∑ i, u i * (y * u) i ≤ ∑ i, top t * (u i * u i)
    exact sum_le_sum fun j _ => by grw [Pi.mul_apply, mul_left_comm, ← sq, h.max.2.1]
  refine ⟨?_, e b, by simpa only [dotProduct, sq] using sum_mul_sq_le_sq_mul_sq univ α b⟩
  --> ⊢ α ⬝ᵥ α ≤ top t * m0a
  have := discrim_le_zero (a := top t * (α ⬝ᵥ α)) (b := -2 * (α ⬝ᵥ α)) (c := m0a) fun x => by
    --> x : ℝ  ⊢ 0 ≤ top t * α ⬝ᵥ α * (x * x) + -2 * α ⬝ᵥ α * x + m0a
    have := ha (x • α)
    --> this : 2 * α ⬝ᵥ x • α - x • α ⬝ᵥ (y * x • α) ≤ m0a
    grw [e] at this
    --> this : 2 * α ⬝ᵥ x • α - top t * x • α ⬝ᵥ x • α ≤ m0a
    simp only [dotProduct_smul, smul_dotProduct, smul_eq_mul] at this
    --> this : 2 * (x * α ⬝ᵥ α) - top t * (x * (x * α ⬝ᵥ α)) ≤ m0a
    linarith
  --> this : discrim (top t * α ⬝ᵥ α) (-2 * α ⬝ᵥ α) m0a ≤ 0
  rw [discrim] at this
  --> this : (-2 * α ⬝ᵥ α) ^ 2 - 4 * (top t * α ⬝ᵥ α) * m0a ≤ 0
  obtain q | q := q.eq_or_lt
  --> q : 0 = α ⬝ᵥ α
  exacts [q ▸ mul_nonneg l0 p, le_of_mul_le_mul_left (by linarith) q]

lemma ray1 : m1 ^ 2 ≤ top t * (m0a * m0b) := by
  have := h.nonneg.2.1
  --> this : 0 ≤ m0b
  grw [h.ray.2.2, h.ray.1, mul_assoc]

lemma temple (hc : 0 < c) (β0 : 0 < β) (H : t c - top t ^ c ≤ (β ^ 2) ^ c) (h1 : β ≤ σ) (h2 : σ ^ 2 ≤ top t) (x : ℝ) :
    2 * (σ + β) * x * m1 ≤ σ * β * m0a + m2a + x ^ 2 * (σ * β * m0b + m2b) := by
  replace H := h.pos.rest.top_le hc (sq_nonneg _) H
  --> H : (top fun c => t c - top t ^ c) ≤ β ^ 2
  obtain ⟨y, h, α, b, ha, rfl, rfl, rfl, rfl⟩ := h
  --> ι✝ : Type;  y : ι✝ → ℝ;  h : Sums t y;  α b : ι✝ → ℝ
  --> ha : ∀ (u : ι✝ → ℝ), 2 * α ⬝ᵥ u - u ⬝ᵥ (y * u) ≤ m0a
  --> ⊢ 2 * (σ + β) * x * α ⬝ᵥ b ≤ σ * β * m0a + α ⬝ᵥ α + x ^ 2 * (σ * β * b ⬝ᵥ b + b ⬝ᵥ (y * b))
  have σ0 := β0.trans_le h1
  --> σ0 : 0 < σ
  replace h1 := pow_le_pow_left₀ β0.le h1 2
  --> h1 : β ^ 2 ≤ σ ^ 2
  obtain ⟨e, e0, e1⟩ := h.rest
  --> e : ι✝ → ℝ;  e0 : Sums (fun c => t c - top t ^ c) e;  e1 : ∀ (j : ι✝), y j = top t ∨ y j = e j
  have hy (j) : 0 ≤ (σ ^ 2 - y j) * (β ^ 2 - y j) := by
    have := e0.max.2.1 j
    --> this : e j ≤ top fun c => t c - top t ^ c
    obtain e1 | e1 := e1 j
    --> e1 : y j = top t
    · apply mul_nonneg_of_nonpos_of_nonpos <;> linarith
    --> e1 : y j = e j
    · apply mul_nonneg <;> linarith
  have ht (j) : ∃ t, (σ * β + y j) * t = x * b j :=
    have := h.nonneg j; ⟨_, mul_div_cancel₀ _ (by positivity)⟩
  choose t ht using ht
  --> h2 : σ ^ 2 ≤ top t✝;  H : (top fun c => t✝ c - top t✝ ^ c) ≤ β ^ 2;  h : Sums t✝ y
  --> e0 : Sums (fun c => t✝ c - top t✝ ^ c) e;  e1 : ∀ (j : ι✝), y j = top t✝ ∨ y j = e j;  t : ι✝ → ℝ
  --> ht : ∀ (j : ι✝), (σ * β + y j) * t j = x * b j
  grw [← ha fun j => (σ + β) * t j]
  --> ⊢ 2 * (σ + β) * x * α ⬝ᵥ b ≤ σ * β * ((2 * α ⬝ᵥ fun j => (σ + β) * t j) - (fun j => (σ + β) * t j) ⬝ᵥ (y * fun j => (σ + β) * t j)) + α ⬝ᵥ α + …
  simp only [dotProduct, mul_sum, ← sum_add_distrib, ← sum_sub_distrib, Pi.mul_apply]
  --> ⊢ ∑ i, 2 * (σ + β) * x * (α i * b i) ≤ ∑ x_1, (σ * β * (2 * (α x_1 * ((σ + β) * t x_1)) - (σ + β) * t x_1 * (y x_1 * ((σ + β) * t x_1))) + α x_1 * α x_1 + x ^ 2 * (σ * β * (b x_1 * b x_1) + b x_1 * (y x_1 * b x_1)))
  refine sum_le_sum fun j _ => ?_
  --> j : ι✝;  x✝ : j ∈ univ
  --> ⊢ 2 * (σ + β) * x * (α j * b j) ≤ σ * β * (2 * (α j * ((σ + β) * t j)) - (σ + β) * t j * (y j * ((σ + β) * t j))) + α j * α j + x ^ 2 * (σ * β * (b j * b j) + b j * (y j * b j))
  have := h.nonneg j
  --> this : 0 ≤ y j
  linear_combination sq_nonneg (α j - y j * (σ + β) * t j) + (σ * β + y j) * t j ^ 2 * hy j +
    ((σ * β + y j) * ((σ * β + y j) * t j + x * b j) - 2 * (σ + β) * α j) * ht j

end Mom

namespace Try

variable {lo hi d : ℝ} (h : Try t lo hi d)
include h

lemma pos : Pos t := have ⟨_, _, h, _⟩ := h; h.pos

lemma low : lo ≤ √(top t) ∧ lo ≤ hi ∧ 0 ≤ d :=
  have ⟨_, _, h, h1, h2, h3⟩ := h
  ⟨h1.trans (le_sqrt_of_sq_le (by simpa using h.ray1)), h1.trans h2, by linarith [h.ray.2.2]⟩

lemma high (hc : 0 < c) (β0 : 0 < β) (H : t c - top t ^ c ≤ (β ^ 2) ^ c) (hβ : β < lo) :
    √(top t) ≤ hi + d / (lo - β) := by
  have ⟨l, _, d0⟩ := h.low
  --> l : lo ≤ √(top t);  left✝ : lo ≤ hi;  d0 : 0 ≤ d
  obtain ⟨ρ, μ, h, h1, h2, h3⟩ := h
  --> ρ μ : ℝ;  h : Mom t 1 1 ρ μ μ;  h1 : lo ≤ ρ;  h2 : ρ ≤ hi;  h3 : μ - ρ ^ 2 ≤ d
  have := h.temple hc β0 H (hβ.le.trans l) (sq_sqrt h.pos.top_nonneg).le 1
  --> this : 2 * (√(top t) + β) * 1 * ρ ≤ √(top t) * β * 1 + μ + 1 ^ 2 * (√(top t) * β * 1 + μ)
  have h4 : ρ ≤ √(top t) := le_sqrt_of_sq_le (by simpa using h.ray1)
  grw [← h2, ← sub_le_iff_le_add', le_div_iff₀ (sub_pos.2 hβ)]
  --> ⊢ (√(top t) - ρ) * (lo - β) ≤ d
  linarith [mul_nonneg (sub_nonneg.2 h4) (sub_nonneg.2 h1)]

end Try

end

end Gap
end

section -- Gap.Spectrum
/-! The spectral form of a transfer matrix with a symmetry. -/

namespace Gap

open Matrix Finset

noncomputable section

structure IsAct {G A : Type} [AddCommGroup G] (s : G → A → A) : Prop where
  zero : ∀ a, s 0 a = a
  add : ∀ g h a, s (g + h) a = s g (s h a)

variable {𝕜 G A B : Type} [RCLike 𝕜] [AddCommGroup G] [Fintype G] [Fintype A] [Fintype B] [DecidableEq B]

lemma diagonalise {T : Matrix B B 𝕜} (h : T.IsHermitian) : ∃ U : Matrix B B 𝕜, Uᴴ * U = 1 ∧
    U * Uᴴ = 1 ∧ T * U = U * diagonal fun j => (h.eigenvalues j : 𝕜) := by
  refine ⟨h.eigenvectorUnitary, h.eigenvectorUnitary.2.1, h.eigenvectorUnitary.2.2, ?_⟩
  --> ⊢ T * ↑h.eigenvectorUnitary = ↑h.eigenvectorUnitary * diagonal fun j => ↑(h.eigenvalues j)
  refine (congrArg (· * _) h.spectral_theorem).trans ?_
  --> ⊢ ((Unitary.conjStarAlgAut 𝕜 (Matrix B B 𝕜)) h.eigenvectorUnitary) (diagonal (RCLike.ofReal ∘ h.eigenvalues)) * ↑h.eigenvectorUnitary = …
  simp [mul_assoc, Function.comp_def]

lemma trace_pow {T : Matrix B B 𝕜} (h : T.IsHermitian) (c : ℕ) :
    (T ^ c).trace = ((∑ j, h.eigenvalues j ^ c : ℝ) : 𝕜) := by
  obtain ⟨U, h1, h2, h3⟩ := diagonalise h
  --> U : Matrix B B 𝕜;  h1 : Uᴴ * U = 1;  h2 : U * Uᴴ = 1
  --> h3 : T * U = U * diagonal fun j => ↑(h.eigenvalues j)
  rw [← mul_one (T ^ c), ← h2, ← mul_assoc, ← (SemiconjBy.pow_right h3.symm c).eq,
    trace_mul_cycle, h1]
  --> ⊢ (1 * (diagonal fun j => ↑(h.eigenvalues j)) ^ c).trace = ↑(∑ j, h.eigenvalues j ^ c)
  simp [diagonal_pow]

/-- An orthonormal eigenbasis. -/
lemma basis {T : Matrix B B ℝ} (h : T.IsHermitian) : ∃ U : Matrix B B ℝ, (∀ x, ∃ y, x = U *ᵥ y) ∧
    (∀ x y, U *ᵥ x ⬝ᵥ U *ᵥ y = x ⬝ᵥ y) ∧ ∀ x, T *ᵥ U *ᵥ x = U *ᵥ (h.eigenvalues * x) := by
  obtain ⟨U, h1, h2, h3⟩ := diagonalise h
  --> U : Matrix B B ℝ;  h1 : Uᴴ * U = 1;  h2 : U * Uᴴ = 1
  --> h3 : T * U = U * diagonal fun j => ↑(h.eigenvalues j)
  rw [conjTranspose_eq_transpose_of_trivial] at h1 h2
  --> h1 : Uᵀ * U = 1;  h2 : U * Uᵀ = 1
  refine ⟨U, fun x => ⟨Uᵀ *ᵥ x, by simp [h2]⟩, fun x y => ?_, fun x => ?_⟩
  --> x y : B → ℝ  ⊢ U *ᵥ x ⬝ᵥ U *ᵥ y = x ⬝ᵥ y
  · rw [dotProduct_mulVec, ← mulVec_transpose, mulVec_mulVec, h1, one_mulVec]
  --> x : B → ℝ
  · rw [mulVec_mulVec, h3, ← mulVec_mulVec]
    --> ⊢ U *ᵥ (diagonal fun j => ↑(h.eigenvalues j)) *ᵥ x = U *ᵥ (h.eigenvalues * x)
    exact congrArg _ (funext (mulVec_diagonal _ _))

def pm (𝕜 : Type) [RCLike 𝕜] (f : B → B) : Matrix B B 𝕜 := of fun x y => if x = f y then 1 else 0

lemma mul_pm (M : Matrix A B 𝕜) (f : B → B) (x y) : (M * pm 𝕜 f) x y = M x (f y) := by
  simp [pm, mul_apply]

def proj (χ : AddChar G 𝕜) (s : G → B → B) : Matrix B B 𝕜 :=
  ∑ g, (χ g / Fintype.card G) • pm 𝕜 (s g)

section Projector

variable {sa : G → A → A} {s : G → B → B} (χ : AddChar G 𝕜)

lemma IsAct.pm_star (h : IsAct s) (g) : (pm 𝕜 (s g))ᴴ = pm 𝕜 (s (-g)) := by
  ext x y
  --> x y : B  ⊢ (pm 𝕜 (s g))ᴴ x y = pm 𝕜 (s (-g)) x y
  have : y = s g x ↔ x = s (-g) y := by constructor <;> rintro rfl <;> simp [← h.add, h.zero]
  simp [pm, this]

lemma IsAct.proj_star (h : IsAct s) : (proj χ s)ᴴ = proj χ s := by
  rw [proj, conjTranspose_sum]
  --> ⊢ ∑ i, ((χ i / ↑(Fintype.card G)) • pm 𝕜 (s i))ᴴ = ∑ g, (χ g / ↑(Fintype.card G)) • pm 𝕜 (s g)
  exact Fintype.sum_equiv (Equiv.neg _) _ _ fun g => by simp [h.pm_star, χ.map_neg_eq_conj]

lemma IsAct.proj_idem (h : IsAct s) : IsIdempotentElem (proj χ s) := by
  have this (g) : (χ g / Fintype.card G) • pm 𝕜 (s g) * proj χ s = (Fintype.card G : 𝕜)⁻¹ • proj χ s := by
    rw [proj, Finset.mul_sum, smul_sum]
    --> ⊢ ∑ i, … * (χ i / ↑(Fintype.card G)) • pm 𝕜 (s i) = ∑ x, (↑(Fintype.card G))⁻¹ • (χ x / ↑(Fintype.card G)) • pm 𝕜 (s x)
    refine Fintype.sum_equiv (Equiv.addLeft g) _ _ fun k => ?_
    --> k : G
    --> ⊢ … * (χ k / ↑(Fintype.card G)) • pm 𝕜 (s k) = (↑(Fintype.card G))⁻¹ • (χ ((Equiv.addLeft g) k) / ↑(Fintype.card G)) • pm 𝕜 (s ((Equiv.addLeft g) k))
    rw [smul_mul_smul_comm]
    --> ⊢ (χ g / ↑(Fintype.card G) * (χ k / ↑(Fintype.card G))) • (pm 𝕜 (s g) * pm 𝕜 (s k)) = …
    ext x y
    --> x y : B  ⊢ (… • (pm 𝕜 (s g) * pm 𝕜 (s k))) x y = ((↑(Fintype.card G))⁻¹ • …) x y
    simp only [Matrix.smul_apply, mul_pm]
    --> ⊢ … • pm 𝕜 (s g) x (s k y) = (↑(Fintype.card G))⁻¹ • … • pm 𝕜 (s ((Equiv.addLeft g) k)) x y
    simp only [pm, of_apply, Equiv.coe_addLeft, h.add, χ.map_add_eq_mul, smul_eq_mul]
    --> ⊢ (χ g / ↑(Fintype.card G) * (χ k / ↑(Fintype.card G)) * if x = s g (s k y) then 1 else 0) = (↑(Fintype.card G))⁻¹ * (χ g * χ k / ↑(Fintype.card G) * if x = s g (s k y) then 1 else 0)
    ring
  refine (Finset.sum_mul ..).trans ?_
  --> ⊢ ∑ i, (χ i / ↑(Fintype.card G)) • pm 𝕜 (s i) * proj χ s = proj χ s
  simp [this, ← Nat.cast_smul_eq_nsmul 𝕜, -nsmul_eq_mul]

lemma IsAct.proj_one (h : IsAct s) {b : B → ℝ} (hb : ∀ g y, b (s g y) = b y) :
    b ᵥ* proj 1 s = b ∧ proj 1 s *ᵥ b = b := by
  have : b ᵥ* proj 1 s = b := by
    rw [proj, vecMul_sum]
    --> ⊢ ∑ i, b ᵥ* ((1 i / ↑(Fintype.card G)) • pm ℝ (s i)) = b
    ext y
    --> y : B  ⊢ (∑ i, b ᵥ* ((1 i / ↑(Fintype.card G)) • pm ℝ (s i))) y = b y
    simp [vecMul, dotProduct, pm, hb]
    --> ⊢ ↑(Fintype.card G) * (b y * (↑(Fintype.card G))⁻¹) = b y
    field
  exact ⟨this, by rwa [← h.proj_star, conjTranspose_eq_transpose_of_trivial, mulVec_transpose]⟩

variable (ha : IsAct sa) (h : IsAct s) {K : Matrix A B 𝕜} (hK : ∀ g x y, K (sa g x) (s g y) = K x y)
include ha hK

lemma mul_proj [DecidableEq A] : K * proj χ s = proj χ sa * K := by
  have this (g) : K * pm 𝕜 (s g) = pm 𝕜 (sa g) * K := by
    ext x y
    --> x : A;  y : B  ⊢ (K * pm 𝕜 (s g)) x y = (pm 𝕜 (sa g) * K) x y
    rw [mul_pm, ← neg_neg g, ← ha.pm_star]
    --> ⊢ K x (s (- -g) y) = ((pm 𝕜 (sa (-g)))ᴴ * K) x y
    simp [pm, mul_apply, ← hK g (sa _ x), ← ha.add, ha.zero]
  simp only [proj, Matrix.mul_sum, Matrix.sum_mul, Matrix.mul_smul, Matrix.smul_mul, this]

include h in
lemma trace_proj {c : ℕ} (hc : 0 < c) (σ : B → B) : ∑ y, (((K * proj χ s)ᴴ * (K * proj χ s)) ^ c) y (σ y) =
    (∑ g, χ g * ∑ y, ((Kᴴ * K) ^ c) y (s g (σ y))) / Fintype.card G := by
  classical
  have h1 := mul_proj χ ha hK
  --> h1 : K * proj χ s = proj χ sa * K
  have h2 := congrArg conjTranspose h1
  --> h2 : (K * proj χ s)ᴴ = (proj χ sa * K)ᴴ
  simp only [conjTranspose_mul, h.proj_star, ha.proj_star] at h2 ⊢
  --> h2 : proj χ s * Kᴴ = Kᴴ * proj χ sa  ⊢ ∑ x, ((proj χ s * Kᴴ * (K * proj χ s)) ^ c) x (σ x) = …
  have h3 : Commute (Kᴴ * K) (proj χ s) := by
    change _ = _
    --> ⊢ Kᴴ * K * proj χ s = proj χ s * (Kᴴ * K)
    rw [← Matrix.mul_assoc, h2, Matrix.mul_assoc, h1, Matrix.mul_assoc]
  rw [← Matrix.mul_assoc, Matrix.mul_assoc _ _ K, ← h3.eq, mul_assoc, (h.proj_idem χ).eq, h3.mul_pow,
    (h.proj_idem χ).pow_eq hc.ne', proj, Finset.mul_sum]
  --> ⊢ ∑ x, (∑ i, (Kᴴ * K) ^ c * (χ i / ↑(Fintype.card G)) • pm 𝕜 (s i)) x (σ x) = …
  simp only [Matrix.mul_smul, Matrix.sum_apply, Matrix.smul_apply, mul_pm, smul_eq_mul, div_mul_eq_mul_div,
    Finset.mul_sum, sum_div]
  --> ⊢ ∑ x, ∑ x_1, χ x_1 * ((Kᴴ * K) ^ c) x (s x_1 (σ x)) / ↑(Fintype.card G) = ∑ x, ∑ i, χ x * ((Kᴴ * K) ^ c) i (s x (σ i)) / ↑(Fintype.card G)
  exact sum_comm

end Projector

abbrev Z7 := ZMod 7

abbrev Seq := ℕ → Z7 → ℝ

scoped instance seven : Fact (Nat.Prime 7) := ⟨by norm_num⟩

def co (a : Z7) : ℝ := (ZMod.stdAddChar a).re

@[simp] lemma co_zero : co 0 = 1 := by simp [co]

lemma co_neg (a) : co (-a) = co a := by simp [co, AddChar.map_neg_eq_conj]

lemma abs_co (a) : |co a| ≤ 1 := (Complex.abs_re_le_norm _).trans (by simp)

lemma sum_char (k : Z7) : ∑ g, ZMod.stdAddChar (g * k) = if k = 0 then 7 else 0 := by
  simpa using AddChar.sum_mulShift k (ZMod.isPrimitive_stdAddChar 7)

def mean (f : Z7 → ℝ) : ℝ := (∑ g, f g) / 7

lemma mean_const (x : ℝ) : (mean fun _ => x) = x := by simp [mean]

@[gcongr] lemma mean_le {f f' : Z7 → ℝ} (h : ∀ g, f g ≤ f' g) : mean f ≤ mean f' := by
  unfold mean; gcongr; /-> g : Z7;  a✝ : g ∈ univ  ⊢ f g ≤ f' g -/ apply h

lemma mean_comp {e : Z7 → Z7} (h : e.Injective) (f : Z7 → ℝ) : (mean fun g => f (e g)) = mean f :=
  congrArg (· / 7) (h.bijective_of_finite.sum_comp f)

lemma mean_unit {u : Z7} (h : u ≠ 0) (f : Z7 → ℝ) : (mean fun g => f (u * g)) = mean f :=
  mean_comp (mul_right_injective₀ h) f

abbrev avg (z : Seq) (c : ℕ) : ℝ := mean (z c)

/-- The trace in the sector of charge `1 / k`. -/
def sec (z : Seq) (k : Z7) (c : ℕ) : ℝ := mean fun g => co (g / k) * z c g

lemma sec_zero (z) : sec z 0 = avg z := by ext; /-> x✝ : ℕ  ⊢ sec z 0 x✝ = avg z x✝ -/ simp [sec]

structure Spec (z : Seq) : Prop where
  pos : ∀ k, Pos (sec z k)
  eq : ∀ {c}, 0 < c → ∀ g, z c g = ∑ k, co (g / k) * sec z k c

variable {z : Seq} {c : ℕ}

lemma Spec.neutral (h : Spec z) : Pos (avg z) := sec_zero z ▸ h.pos 0

lemma Spec.near (h : Spec z) (hc : 0 < c) (g) : |z c g - avg z c| ≤ z c 0 - avg z c := by
  simp only [h.eq hc g, h.eq hc 0, Fintype.sum_eq_add_sum_compl (0 : Z7), div_zero, zero_div, co_zero, one_mul,
    sec_zero, add_sub_cancel_left]
  --> ⊢ |∑ k ∈ {0}ᶜ, co (g / k) * sec z k c| ≤ ∑ i ∈ {0}ᶜ, sec z i c
  refine (abs_sum_le_sum_abs ..).trans (sum_le_sum fun k _ => ?_)
  --> k : Z7;  x✝ : k ∈ {0}ᶜ  ⊢ |co (g / k) * sec z k c| ≤ sec z k c
  grw [abs_mul, abs_co, one_mul, abs_of_nonneg ((h.pos k).nonneg hc)]

lemma Spec.avg_le (h : Spec z) (hc : 0 < c) : avg z c ≤ z c 0 := sub_nonneg.1 ((abs_nonneg _).trans (h.near hc 0))

lemma Spec.le_zero (h : Spec z) (hc : 0 < c) (g) : z c g ≤ z c 0 := by linarith [le_of_abs_le (h.near hc g)]

def tr (K : Matrix A B ℝ) (c : ℕ) (σ : B → B) : ℝ := ∑ y, ((Kᵀ * K) ^ c) y (σ y)

structure Rep (sa : G → A → A) (sb : G → B → B) (K : Matrix A B ℝ) : Prop where
  a : IsAct sa
  b : IsAct sb
  K : ∀ g x y, K (sa g x) (sb g y) = K x y

variable {K : Matrix A B ℝ} {t : ℕ → ℝ}

theorem Rep.spec {sa : Z7 → A → A} {sb} (h : Rep sa sb K) (hz : ∀ c g, 0 < c → z c g = tr K c (sb g)) : Spec z := by
  have hC (k : Z7) : ∃ y : B → ℝ, (∀ j, 0 ≤ y j) ∧ ∀ c, 0 < c →
      sec z k c = ∑ j, y j ^ c ∧ (∑ g, ZMod.stdAddChar (k⁻¹ * g) * z c g) / 7 = sec z k c := by
    let M := K.map Complex.ofRealHom * proj (ZMod.stdAddChar.mulShift k⁻¹) sb
    have hM := isHermitian_conjTranspose_mul_self M
    --> hM : (Mᴴ * M).IsHermitian
    refine ⟨hM.eigenvalues, eigenvalues_conjTranspose_mul_self_nonneg M, fun c hc => ?_⟩
    --> c : ℕ;  hc : 0 < c
    --> ⊢ sec z k c = ∑ j, hM.eigenvalues j ^ c ∧ (∑ g, ZMod.stdAddChar (k⁻¹ * g) * ↑(z c g)) / 7 = ↑(sec z k c)
    have h1 := trace_pow hM c
    --> h1 : ((Mᴴ * M) ^ c).trace = ↑(∑ j, hM.eigenvalues j ^ c)
    generalize ∑ j, hM.eigenvalues j ^ c = r at h1 ⊢
    --> r : ℝ;  h1 : ((Mᴴ * M) ^ c).trace = ↑r
    --> ⊢ sec z k c = r ∧ (∑ g, ZMod.stdAddChar (k⁻¹ * g) * ↑(z c g)) / 7 = ↑(sec z k c)
    have h2 : (K.map Complex.ofRealHom)ᴴ = Kᵀ.map Complex.ofRealHom := by ext; /-> i✝ : B;  j✝ : A  ⊢ (K.map ⇑Complex.ofRealHom)ᴴ i✝ j✝ = Kᵀ.map (⇑Complex.ofRealHom) i✝ j✝ -/ simp
    replace h1 := (trace_proj _ h.a h.b (by simp [h.K]) hc id).symm.trans h1
    --> h1 : (∑ g, (ZMod.stdAddChar.mulShift k⁻¹) g * ∑ y, (((K.map ⇑Complex.ofRealHom)ᴴ * K.map ⇑Complex.ofRealHom) ^ c) y (sb g (id y))) / ↑(Fintype.card Z7) = ↑r
    rw [h2, ← Matrix.map_mul, ← Matrix.map_pow] at h1
    --> h1 : (∑ g, (ZMod.stdAddChar.mulShift k⁻¹) g * ∑ y, ((Kᵀ * K) ^ c).map (⇑Complex.ofRealHom) y (sb g (id y))) / ↑(Fintype.card Z7) = ↑r
    unfold tr at hz
    --> hz : ∀ (c : ℕ) (g : Z7), 0 < c → z c g = ∑ y, ((Kᵀ * K) ^ c) y (sb g y)
    simp only [map_apply, ← map_sum, id, ← hz _ _ hc] at h1
    --> h1 : (∑ x, (ZMod.stdAddChar.mulShift k⁻¹) x * Complex.ofRealHom (z c x)) / ↑(Fintype.card Z7) = ↑r
    have : sec z k c = r := by simpa [sec, mean, co, inv_mul_eq_div] using congrArg Complex.re h1
    exact ⟨this, this ▸ h1⟩
  choose y y0 y1 y2 using hC
  --> y : Z7 → B → ℝ;  y0 : ∀ (k : Z7) (j : B), 0 ≤ y k j
  --> y1 : ∀ (k : Z7) (c : ℕ), 0 < c → sec z k c = ∑ j, y k j ^ c
  --> y2 : ∀ (k : Z7) (c : ℕ), 0 < c → (∑ g, ZMod.stdAddChar (k⁻¹ * g) * ↑(z c g)) / 7 = ↑(sec z k c)
  refine ⟨fun k => ⟨_, y0 k, y1 k _⟩, fun {c} hc g => ?_⟩
  --> c : ℕ;  hc : 0 < c;  g : Z7  ⊢ z c g = ∑ k, co (g / k) * sec z k c
  have : ∑ k, ZMod.stdAddChar (k⁻¹ * -g) * sec z k c = z c g := by
    simp only [← y2 _ c hc, ← mul_div_assoc, Finset.mul_sum, ← sum_div, ← mul_assoc,
      ← AddChar.map_add_eq_mul, ← mul_add]
    --> ⊢ (∑ i, ∑ x, ZMod.stdAddChar (i⁻¹ * (-g + x)) * ↑(z c x)) / 7 = ↑(z c g)
    rw [← inv_bijective.sum_comp, sum_comm]
    --> ⊢ (∑ y, ∑ x, ZMod.stdAddChar (x⁻¹⁻¹ * (-g + y)) * ↑(z c y)) / 7 = ↑(z c g)
    simp [← Finset.sum_mul, sum_char, neg_add_eq_zero]
  simpa [co, AddChar.map_neg_eq_conj, inv_mul_eq_div] using congrArg Complex.re this.symm

section

variable {sa : G → A → A} {sb : G → B → B} (h : Rep sa sb K)
include h

/-- Twisting by a permutation can only decrease a trace. -/
theorem Rep.drop (hc : 0 < c) {σ : B → B} (hσ : σ.Injective) : ∑ g, tr K c (sb g ∘ σ) ≤ ∑ g, tr K c (sb g) := by
  have e := trace_proj (1 : AddChar G ℝ) h.a h.b h.K hc
  --> e : ∀ (σ : B → B), ∑ y, (((K * proj 1 sb)ᴴ * (K * proj 1 sb)) ^ c) y (σ y) = (∑ g, 1 g * ∑ y, ((Kᴴ * K) ^ c) y (sb g (σ y))) / ↑(Fintype.card G)
  have p := (posSemidef_conjTranspose_mul_self (K * proj (1 : AddChar G ℝ) sb)).pow c
  --> p : (((K * proj 1 sb)ᴴ * (K * proj 1 sb)) ^ c).PosSemidef
  generalize K * proj (1 : AddChar G ℝ) sb = N at e p
  --> N : Matrix A B ℝ;  e : ∀ (σ : B → B), ∑ y, ((Nᴴ * N) ^ c) y (σ y) = …;  p : ((Nᴴ * N) ^ c).PosSemidef
  generalize (Nᴴ * N) ^ c = M at e p
  --> M : Matrix B B ℝ
  --> e : ∀ (σ : B → B), ∑ y, M y (σ y) = (∑ g, 1 g * ∑ y, ((Kᴴ * K) ^ c) y (sb g (σ y))) / ↑(Fintype.card G)
  --> p : M.PosSemidef
  have := sum_nonneg (s := univ) fun y _ => p.dotProduct_mulVec_nonneg (Pi.single y 1 - Pi.single (σ y) 1)
  --> this : 0 ≤ ∑ i, star (Pi.single i 1 - Pi.single (σ i) 1) ⬝ᵥ M *ᵥ (Pi.single i 1 - Pi.single (σ i) 1)
  have s (y) : M (σ y) y = M y (σ y) := p.1.apply y (σ y)
  simp [mulVec_sub, s, hσ.bijective_of_finite.sum_comp fun y => M y y] at this
  --> this : ∑ x, M x (σ x) ≤ ∑ x, M x x - ∑ x, M x (σ x) + ∑ x, M x x
  have : ∑ y, M y (σ y) ≤ ∑ y, M y y := by linarith
  rw [e, e, div_le_div_iff_of_pos_right (by positivity)] at this
  --> this : ∑ g, 1 g * ∑ y, ((Kᴴ * K) ^ c) y (sb g (σ y)) ≤ ∑ g, 1 g * ∑ y, ((Kᴴ * K) ^ c) y (sb g y)
  simpa [tr] using this

variable (ht : ∀ c, 0 < c → t c = (∑ g, tr K c (sb g)) / Fintype.card G)
include ht

lemma Rep.sums {M : Matrix A B ℝ} (e : M = K * proj (1 : AddChar G ℝ) sb) : ∃ (y : B → ℝ) (U : Matrix B B ℝ), Sums t y ∧
    (∀ x, ∃ y, x = U *ᵥ y) ∧ (∀ x y, U *ᵥ x ⬝ᵥ U *ᵥ y = x ⬝ᵥ y) ∧ ∀ u, M *ᵥ U *ᵥ u ⬝ᵥ M *ᵥ U *ᵥ u = u ⬝ᵥ (y * u) := by
  have hM := isHermitian_conjTranspose_mul_self M
  --> hM : (Mᴴ * M).IsHermitian
  obtain ⟨U, h1, h2, h3⟩ := basis hM
  --> U : Matrix B B ℝ;  h1 : ∀ (x : B → ℝ), ∃ y, x = U *ᵥ y
  --> h2 : ∀ (x y : B → ℝ), U *ᵥ x ⬝ᵥ U *ᵥ y = x ⬝ᵥ y
  --> h3 : ∀ (x : B → ℝ), (Mᴴ * M) *ᵥ U *ᵥ x = U *ᵥ (hM.eigenvalues * x)
  refine ⟨_, U, ⟨eigenvalues_conjTranspose_mul_self_nonneg M, fun {c} hc => .trans ?_ (trace_pow hM c)⟩, h1, h2, fun u => ?_⟩
  --> c : ℕ;  hc : 0 < c  ⊢ t c = ((Mᴴ * M) ^ c).trace
  · subst e
    --> hM : ((K * proj 1 sb)ᴴ * (K * proj 1 sb)).IsHermitian
    --> h3 : ∀ (x : B → ℝ), ((K * proj 1 sb)ᴴ * (K * proj 1 sb)) *ᵥ U *ᵥ x = U *ᵥ (hM.eigenvalues * x)
    --> ⊢ t c = (((K * proj 1 sb)ᴴ * (K * proj 1 sb)) ^ c).trace
    exact .trans (by simp [ht _ hc, tr]) (trace_proj _ h.a h.b h.K hc id).symm
  --> u : B → ℝ  ⊢ M *ᵥ U *ᵥ u ⬝ᵥ M *ᵥ U *ᵥ u = u ⬝ᵥ (⋯.eigenvalues * u)
  · rw [← h2 u, ← h3, ← mulVec_mulVec _ Mᴴ, dotProduct_mulVec _ Mᴴ,
      conjTranspose_eq_transpose_of_trivial, vecMul_transpose]

theorem Rep.mom {a : A → ℝ} {b : B → ℝ} (ha : ∀ g x, a (sa g x) = a x) (hb : ∀ g y, b (sb g y) = b y) :
    Mom t (a ⬝ᵥ a) (b ⬝ᵥ b) (a ⬝ᵥ K *ᵥ b) (Kᵀ *ᵥ a ⬝ᵥ Kᵀ *ᵥ a) (K *ᵥ b ⬝ᵥ K *ᵥ b) := by
  classical
  obtain ⟨M, eM⟩ := exists_eq (a' := K * proj (1 : AddChar G ℝ) sb)
  --> M : Matrix A B ℝ;  eM : M = K * proj 1 sb
  obtain ⟨y, U, hy, h1, h2, e⟩ := h.sums ht eM
  --> y : B → ℝ;  U : Matrix B B ℝ;  hy : Sums t y;  h1 : ∀ (x : B → ℝ), ∃ y, x = U *ᵥ y
  --> h2 : ∀ (x y : B → ℝ), U *ᵥ x ⬝ᵥ U *ᵥ y = x ⬝ᵥ y
  --> e : ∀ (u : B → ℝ), M *ᵥ U *ᵥ u ⬝ᵥ M *ᵥ U *ᵥ u = u ⬝ᵥ (y * u)
  have eb : K *ᵥ b = M *ᵥ b := by rw [eM, ← mulVec_mulVec, (h.b.proj_one hb).2]
  have ea : a ᵥ* K = a ᵥ* M := by rw [eM, mul_proj 1 h.a h.K, ← vecMul_vecMul, (h.a.proj_one ha).1]
  obtain ⟨α, hα⟩ := h1 (a ᵥ* M)
  --> α : B → ℝ;  hα : a ᵥ* M = U *ᵥ α
  obtain ⟨β, rfl⟩ := h1 b
  --> β : B → ℝ;  hb : ∀ (g : G) (y : B), (U *ᵥ β) (sb g y) = (U *ᵥ β) y;  eb : K *ᵥ U *ᵥ β = M *ᵥ U *ᵥ β
  --> ⊢ Mom t (a ⬝ᵥ a) (U *ᵥ β ⬝ᵥ U *ᵥ β) (a ⬝ᵥ K *ᵥ U *ᵥ β) (Kᵀ *ᵥ a ⬝ᵥ Kᵀ *ᵥ a) (K *ᵥ U *ᵥ β ⬝ᵥ K *ᵥ U *ᵥ β)
  refine ⟨y, hy, α, β, fun u => ?_, h2 _ _, ?_, ?_, eb ▸ e β⟩
  --> u : B → ℝ  ⊢ 2 * α ⬝ᵥ u - u ⬝ᵥ (y * u) ≤ a ⬝ᵥ a
  · have := dotProduct_self_star_nonneg (a - M *ᵥ U *ᵥ u)
    --> this : 0 ≤ (a - M *ᵥ U *ᵥ u) ⬝ᵥ star (a - M *ᵥ U *ᵥ u)
    rw [star_trivial, sub_dotProduct, dotProduct_sub, dotProduct_sub, e, dotProduct_comm (M *ᵥ _),
      dotProduct_mulVec, hα, h2] at this
    --> this : 0 ≤ a ⬝ᵥ a - α ⬝ᵥ u - (α ⬝ᵥ u - u ⬝ᵥ (y * u))
    linarith
  --> ⊢ a ⬝ᵥ K *ᵥ U *ᵥ β = α ⬝ᵥ β
  · rw [dotProduct_mulVec, ea, hα, h2]
  --> ⊢ Kᵀ *ᵥ a ⬝ᵥ Kᵀ *ᵥ a = α ⬝ᵥ α
  · rw [mulVec_transpose, ea, hα, h2]

end

/-! Channels. -/

variable {s : Z7 → B → B} {E : Matrix B B ℝ} {lo hi d b X : ℝ}

lemma IsAct.all {B α : Type} {s : Z7 → B → B} (h : IsAct s) {f : B → α} (H : ∀ x, f (s 1 x) = f x) (g x) :
    f (s g x) = f x := by
  obtain ⟨k, rfl⟩ := ZMod.natCast_zmod_surjective g
  --> k : ℕ  ⊢ f (s (↑k) x) = f x
  induction k with
  --> ⊢ f (s (↑0) x) = f x
  | zero => rw [Nat.cast_zero, h.zero]
  --> ih : f (s (↑k) x) = f x  ⊢ f (s (↑(k + 1)) x) = f x
  | succ k ih => rw [Nat.cast_succ, add_comm, h.add, H, ih]

variable (h : Rep s s E) (hz : ∀ c g, 0 < c → z c g = tr E c (s g))
include h hz

theorem Rep.trial (hE : Eᵀ = E) (H : Model.Neutral E (s 1) lo hi d) : Try (avg z) lo hi d := by
  obtain ⟨v, hv, h1, H⟩ := H
  --> v : B → ℝ;  hv : ∀ (i : B), v (s 1 i) = v i;  h1 : v ⬝ᵥ v = 1
  --> H : lo ≤ v ⬝ᵥ E *ᵥ v ∧ v ⬝ᵥ E *ᵥ v ≤ hi ∧ E *ᵥ v ⬝ᵥ E *ᵥ v - (v ⬝ᵥ E *ᵥ v) ^ 2 ≤ d
  have := h.mom (t := avg z) (fun c hc => by simp [mean, hz _ _ hc]) (h.a.all hv) (h.a.all hv)
  --> this : Mom (avg z) (v ⬝ᵥ v) (v ⬝ᵥ v) (v ⬝ᵥ E *ᵥ v) (Eᵀ *ᵥ v ⬝ᵥ Eᵀ *ᵥ v) (E *ᵥ v ⬝ᵥ E *ᵥ v)
  rw [hE, h1] at this
  --> this : Mom (avg z) 1 1 (v ⬝ᵥ E *ᵥ v) (E *ᵥ v ⬝ᵥ E *ᵥ v) (E *ᵥ v ⬝ᵥ E *ᵥ v)
  exact ⟨_, _, this, H⟩

theorem Rep.tail (H : Model.Second E (s 1) b) (hX : ∑ i, ∑ j, E i j ^ 2 ≤ X) : Tail (avg z) b X := by
  obtain ⟨y, U, hy, h1, h2, e⟩ := h.sums (t := avg z) (fun c hc => by simp [mean, hz _ _ hc]) rfl
  --> y : B → ℝ;  U : Matrix B B ℝ;  hy : Sums (avg z) y;  h1 : ∀ (x : B → ℝ), ∃ y, x = U *ᵥ y
  --> h2 : ∀ (x y : B → ℝ), U *ᵥ x ⬝ᵥ U *ᵥ y = x ⬝ᵥ y
  --> e : ∀ (u : B → ℝ), (E * proj 1 s) *ᵥ U *ᵥ u ⬝ᵥ (E * proj 1 s) *ᵥ U *ᵥ u = u ⬝ᵥ (y * u)
  obtain ⟨u, hu⟩ := H
  --> u : B → ℝ
  --> hu : ∀ (x y : B → ℝ), (∀ (i : B), x (s 1 i) = x i) → (∀ (i : B), y (s 1 i) = y i) → u ⬝ᵥ x = 0 → 2 * y ⬝ᵥ E *ᵥ x ≤ b * y ⬝ᵥ y + b * x ⬝ᵥ x
  replace hX : ∑ j, y j ^ 1 ≤ X := by
    grw [← hy.eq one_pos, (h.spec hz).avg_le one_pos, hz _ _ one_pos, ← hX, sum_comm]
    --> ⊢ tr E 1 (s 0) ≤ ∑ y, ∑ x, E x y ^ 2
    simp [tr, h.a.zero, mul_apply, sq]
  have inv (x : B → ℝ) (i) : (proj 1 s *ᵥ x) (s 1 i) = (proj 1 s *ᵥ x) i := by
    rw [← h.a.proj_star, conjTranspose_eq_transpose_of_trivial, mulVec_transpose, proj, vecMul_sum]
    --> ⊢ (∑ i, x ᵥ* ((1 i / ↑(Fintype.card Z7)) • pm ℝ (s i))) (s 1 i) = (∑ i, x ᵥ* ((1 i / ↑(Fintype.card Z7)) • pm ℝ (s i))) i
    simpa [vecMul, dotProduct, pm, ← h.a.add] using Equiv.sum_comp (.addRight (1 : Z7)) fun g => x (s g i) * 7⁻¹
  have idem := (h.a.proj_idem (1 : AddChar Z7 ℝ)).eq
  --> idem : proj 1 s * proj 1 s = proj 1 s
  have comm := mul_proj (1 : AddChar Z7 ℝ) h.a h.K
  --> comm : E * proj 1 s = proj 1 s * E
  have symm : (proj (1 : AddChar Z7 ℝ) s)ᵀ = _ := h.a.proj_star (1 : AddChar Z7 ℝ)
  --> symm : (proj 1 s)ᵀ = proj 1 s
  generalize proj (1 : AddChar Z7 ℝ) s = P at e inv idem comm symm
  --> P : Matrix B B ℝ;  e : ∀ (u : B → ℝ), (E * P) *ᵥ U *ᵥ u ⬝ᵥ (E * P) *ᵥ U *ᵥ u = u ⬝ᵥ (y * u)
  --> inv : ∀ (x : B → ℝ) (i : B), (P *ᵥ x) (s 1 i) = (P *ᵥ x) i;  idem : P * P = P;  comm : E * P = P * E
  --> symm : Pᵀ = P
  obtain ⟨v, hv⟩ := h1 (u ᵥ* P)
  --> v : B → ℝ;  hv : u ᵥ* P = U *ᵥ v
  have key (x) (hx : v ⬝ᵥ x = 0) : x ⬝ᵥ (y * x) ≤ b ^ 2 * (x ⬝ᵥ x) := by
    rw [← h2, ← hv, ← dotProduct_mulVec] at hx
    --> hx : u ⬝ᵥ P *ᵥ U *ᵥ x = 0
    rw [← e, ← h2 x x]
    --> ⊢ (E * P) *ᵥ U *ᵥ x ⬝ᵥ (E * P) *ᵥ U *ᵥ x ≤ b ^ 2 * U *ᵥ x ⬝ᵥ U *ᵥ x
    generalize U *ᵥ x = x at hx
    --> hx : u ⬝ᵥ P *ᵥ x = 0  ⊢ (E * P) *ᵥ x ⬝ᵥ (E * P) *ᵥ x ≤ b ^ 2 * x ⬝ᵥ x
    have h3 := fun t : ℝ => hu (P *ᵥ x) (t • (E * P) *ᵥ x) (inv x) (by simp [comm, ← mulVec_mulVec, inv]) hx
    --> h3 : ∀ (t : ℝ), 2 * t • (E * P) *ᵥ x ⬝ᵥ E *ᵥ P *ᵥ x ≤ b * t • (E * P) *ᵥ x ⬝ᵥ t • (E * P) *ᵥ x + b * P *ᵥ x ⬝ᵥ P *ᵥ x
    rw [mulVec_mulVec] at h3
    --> h3 : ∀ (t : ℝ), 2 * t • (E * P) *ᵥ x ⬝ᵥ (E * P) *ᵥ x ≤ …
    generalize (E * P) *ᵥ x = w at h3
    --> w : B → ℝ;  h3 : ∀ (t : ℝ), 2 * t • w ⬝ᵥ w ≤ b * t • w ⬝ᵥ t • w + b * P *ᵥ x ⬝ᵥ P *ᵥ x
    --> ⊢ w ⬝ᵥ w ≤ b ^ 2 * x ⬝ᵥ x
    have h4 := dotProduct_self_star_nonneg (x - P *ᵥ x)
    --> h4 : 0 ≤ (x - P *ᵥ x) ⬝ᵥ star (x - P *ᵥ x)
    have h5 : P *ᵥ x ⬝ᵥ P *ᵥ x = P *ᵥ x ⬝ᵥ x := by
      rw [dotProduct_mulVec, ← mulVec_transpose, symm, mulVec_mulVec, idem]
    simp only [star_trivial, sub_dotProduct, dotProduct_sub, h5, dotProduct_comm x (P *ᵥ x), dotProduct_smul,
      smul_dotProduct, smul_eq_mul] at h3 h4
    --> h3 : ∀ (t : ℝ), 2 * (t * w ⬝ᵥ w) ≤ b * (t * (t * w ⬝ᵥ w)) + b * P *ᵥ x ⬝ᵥ x
    --> h4 : 0 ≤ x ⬝ᵥ x - P *ᵥ x ⬝ᵥ x - (P *ᵥ x ⬝ᵥ x - P *ᵥ x ⬝ᵥ x)
    have := discrim_le_zero (a := b * (w ⬝ᵥ w)) (b := -2 * (w ⬝ᵥ w)) (c := b * (P *ᵥ x ⬝ᵥ x)) fun t => by linarith [h3 t]
    --> this : discrim (b * w ⬝ᵥ w) (-2 * w ⬝ᵥ w) (b * P *ᵥ x ⬝ᵥ x) ≤ 0
    rw [discrim] at this
    --> this : (-2 * w ⬝ᵥ w) ^ 2 - 4 * (b * w ⬝ᵥ w) * (b * P *ᵥ x ⬝ᵥ x) ≤ 0
    obtain q | q := le_or_gt (w ⬝ᵥ w) 0
    --> q : w ⬝ᵥ w ≤ 0
    · exact q.trans (mul_nonneg (sq_nonneg b) (dotProduct_self_star_nonneg x))
    --> q : 0 < w ⬝ᵥ w
    exact le_of_mul_le_mul_left (by linear_combination this / 4 + b ^ 2 * (w ⬝ᵥ w) * h4) q
  rintro (_ | c) hc
  --> hc : 0 < 0  ⊢ avg z 0 ≤ top (avg z) ^ 0 + X * b ^ (2 * (0 - 1))
  · omega
  --> c : ℕ;  hc : 0 < c + 1  ⊢ avg z (c + 1) ≤ top (avg z) ^ (c + 1) + X * b ^ (2 * (c + 1 - 1))
  grw [hy.eq hc, pow_mul, ← hX, Finset.sum_mul, Nat.add_sub_cancel]
  --> ⊢ ∑ j, y j ^ (c + 1) ≤ top (avg z) ^ (c + 1) + ∑ i, y i ^ 1 * (b ^ 2) ^ c
  have p (j) : 0 ≤ y j ^ 1 * (b ^ 2) ^ c := by have := hy.1 j; /-> this : 0 ≤ y j -/ positivity
  obtain ⟨-, m, e | ⟨i, e⟩, -⟩ := hy.max
  --> m : ∀ (j : B), y j ≤ top (avg z);  e : top (avg z) = 0
  · simp [e, fun j => (e ▸ m j).antisymm (hy.1 j)]
  --> m : ∀ (j : B), y j ≤ top (avg z);  i : B;  e : y i = top (avg z)
  rw [← e] at m ⊢
  --> m : ∀ (j : B), y j ≤ y i  ⊢ ∑ j, y j ^ (c + 1) ≤ y i ^ (c + 1) + ∑ i, y i ^ 1 * (b ^ 2) ^ c
  rw [← add_sum_erase _ _ (mem_univ i), add_le_add_iff_left]
  --> ⊢ ∑ x ∈ univ.erase i, y x ^ (c + 1) ≤ ∑ i, y i ^ 1 * (b ^ 2) ^ c
  refine (sum_le_sum fun j hj => ?_).trans (sum_le_univ_sum_of_nonneg p)
  --> j : B;  hj : j ∈ univ.erase i  ⊢ y j ^ (c + 1) ≤ y j ^ 1 * (b ^ 2) ^ c
  have := hy.1 j
  --> this : 0 ≤ y j
  suffices h : y j ≤ b ^ 2 by grw [← h, ← pow_add, add_comm]
  replace hj := ne_of_mem_erase hj
  --> hj : j ≠ i
  by_cases h0 : v i = 0
  --> h0 : v i = 0
  · exact (m j).trans (by simpa [h0] using key (Pi.single i 1))
  --> h0 : ¬v i = 0
  have := key (Pi.single i (v j) - Pi.single j (v i))
  --> this : v ⬝ᵥ (Pi.single i (v j) - Pi.single j (v i)) = 0 → (Pi.single i (v j) - Pi.single j (v i)) ⬝ᵥ (y * (Pi.single i (v j) - Pi.single j (v i))) ≤ b ^ 2 * (Pi.single i (v j) - Pi.single j (v i)) ⬝ᵥ (Pi.single i (v j) - Pi.single j (v i))
  simp [hj, hj.symm, mul_comm (v i)] at this
  --> this : v j * (y i * v j) + y j * v i * v i ≤ b ^ 2 * (v j * v j + v i * v i)
  by_contra! h5
  --> h5 : b ^ 2 < y j  ⊢ False
  linarith [mul_pos (sub_pos.2 h5) (sq_pos_iff.2 h0), mul_nonneg (sub_nonneg.2 (h5.le.trans (m j))) (sq_nonneg (v j))]

end

end Gap
end

section -- Gap.Tower
/-! Everything that the gap theory assumes of the model.  Arguments are pairs (periods, twist), with z first and u last. -/

namespace Gap

noncomputable section

abbrev Fam := ℕ → Z7 → Seq

structure Line (z : Seq) : Prop extends Spec z where
  nonneg : ∀ c g, 0 ≤ z c g

structure Sys (Z : ℕ → Z7 → Fam) : Prop where
  last : ∀ a x b y, Line (Z a x b y)
  first : ∀ b y l z, Line (Z · · b y l z)
  mid : ∀ a x {b} y l z, 0 < b → Z a x b y l z ≤ Z a x b 0 l z
  conj : ∀ {u}, u ≠ 0 → ∀ a x b y l z, Z a (u * x) b (u * y) l (u * z) = Z a x b y l z

/-- `s` is the trace with an involution inserted. -/
structure Split (z s : Seq) : Prop where
  even : Spec fun c g => (z c g + s c g) / 2
  odd : Spec fun c g => (z c g - s c g) / 2
  nonneg : ∀ c g, 0 ≤ s c g

/-- `S a _ l _` is the torus with periods `(±a, l)`. -/
def Sheared (P : Seq → Seq → Prop) (Z S : Fam) (symm : Prop) : Prop :=
  (∀ n g, 0 < n → P (Z (2 * n) (2 * g)) (S n g) ∧ P (Z · · (2 * n) (2 * g)) (S · · n g)) ∧
    (symm → ∀ u ≠ 0, ∀ a x l z, S a (u * x) l (u * z) = S a x l z)

/-- The traces of `E0` and `E2` with the MPS of type `j`. -/
structure Half (N : Model.Numbers) (j : ℕ) (m0 m2 : Seq) : Prop where
  l0 : Line m0
  l2 : Line m2
  trial : Try (avg m0) (N.lo0 j) (N.hi0 j) (N.d0 j)
  neutral : Tail (avg m0) (N.b j 0) (N.X j)
  all : Tail (m0 · 0) (N.b j 1) (N.X j)

/-- `t` is the trace over states that are invariant under translation by a third. -/
structure Plane (Z : Fam) (N : Model.Numbers) (m0a m0b m1 m2a m2b : Seq) : Prop where
  a : Half N 0 m0a m2a
  b : Half N 1 m0b m2b
  l1 : Spec m1
  low : N.lo1 ≤ √(top (avg m1))
  two : 1 < N.level → ∃ ha da hb db, Try (avg m2a) (N.lo2 0) ha da ∧ Try (avg m2b) (N.lo2 1) hb db ∧
    ha / N.lo2 0 + N.q 0 * da + (hb / N.lo2 1 + N.q 1 * db) ≤ N.H
  mom : ∀ {c} g, 0 < c → Mom (avg (Z c g)) (m0a c g) (m0b c g) (m1 c g) (m2a c g) (m2b c g)
  shear : ∀ {a c} g, 0 < a → c = 3 * a → ∃ t, Mom t (m0a c g) (m0b c g) (m1 c g) (m2a c g) (m2b c g) ∧
    ∀ l, 0 < l → avg (Z c g) l ≤ 3 * t l ∧ 3 * t l ≤ avg (Z c g) l + 2 * avg (Z a 0) (3 * l)

def Known (Z : Fam) (N : Model.Numbers) : Prop := 0 < N.level → ∃ m0a m0b m1 m2a m2b, Plane Z N m0a m0b m1 m2a m2b

def bar (Z : ℕ → Z7 → Fam) (a b l : ℕ) : ℝ := mean fun x => mean fun y => mean (Z a x b y l)

abbrev Mom3 (W : ℕ → ℕ → Z7 → Fam) (t : ℕ → ℝ) (a : ℕ) (x : Z7) (b : ℕ) (y : Z7) : Prop :=
  Mom t (W 1 a x 1 0 b y) (W 1 a x 1 0 b y) (W 2 a x 1 0 b y) (W 3 a x 1 0 b y) (W 3 a x 1 0 b y)

/-- `W 0` is the physical model.  `W (k + 1)` is slab `k`, and ignores its middle arguments. -/
structure Tower (W : ℕ → ℕ → Z7 → Fam) (n : ℕ) (p t : ℕ → ℕ) (N : ℕ → Model.Numbers) : Prop where
  sys : ∀ k, Sys (W k)
  swap : ∀ a x b y l z, W 0 a x b y l z = W 0 a x l z b y
  mom : ∀ a x b y, Mom3 W (avg (W 0 a x b y)) a x b y
  shear : ∀ {a b}, 0 < a → 0 < b → ∃ t : Z7 → Z7 → ℕ → ℝ, (∀ x y, Mom3 W (t x y) (3 * a) x (3 * b) y) ∧
    ∀ l, 0 < l → (∀ x y, avg (W 0 (3 * a) x (3 * b) y) l ≤ 9 * t x y l) ∧
      9 * (mean fun x => mean (t x · l)) ≤
        bar (W 0) (3 * a) (3 * b) l + 2 * bar (W 0) a (3 * b) (3 * l) + 6 * bar (W 0) (3 * a) (3 * l) b
  half : ∀ k b y, ∃ S, Sheared Split (W k · · b y) S (k ≠ 0)
  slab : ∀ k < 3, ∀ b y, Known (W (k + 1) · · b y) (N k)
  rest : ∀ k < n, 2 < k → Known (W 0 · · (p k) (t k)) (N k)
  lim : Filter.Tendsto (fun n : ℕ => Real.log (W 0 n 0 n 0 n 0) / (4 * (n : ℝ) ^ 3)) Filter.atTop (nhds value)

open Finset

variable {f f' : Z7 → ℝ} {c : ℝ}

lemma mean_add : (mean fun g => f g + f' g) = mean f + mean f' := by simp only [mean, sum_add_distrib, add_div]
lemma mean_sub : (mean fun g => f g - f' g) = mean f - mean f' := by simp only [mean, sum_sub_distrib, sub_div]
lemma mean_mul : (mean fun g => c * f g) = c * mean f := by simp only [mean, ← mul_sum, mul_div_assoc]

lemma mean_comm (F : Z7 → Z7 → ℝ) : (mean fun a => mean (F a)) = mean fun b => mean (F · b) := by
  simp only [mean, ← sum_div]
  --> ⊢ (∑ i, ∑ g, F i g) / 7 / 7 = (∑ i, ∑ x, F x i) / 7 / 7
  rw [sum_comm]

end

end Gap
end

section -- Gap.Seeds
/-! What the gap theory needs from Monte Carlo.  Owner: helper5. -/

namespace Gap

open Numerics

def Levels (U : ℕ → ℝ) : Prop := (∀ g < 8, 0 ≤ U g) ∧ ∀ w < g_ways, ∑ g ∈ Finset.range 8, g_way w g * U g ≤ g_far w

/-- For `Z = Model.Z3 (2 * g_size m 0) (g_size m 1) (g_size m 2)`. -/
def Seed3 (U : ℕ → ℝ) (m : ℕ) (Z : ZMod 7 → ZMod 7 → ZMod 7 → ℝ) : Prop := 0 < g_size m 0 → ∀ j < 192, ∀ e : ℕ, U (g_group m j) ≤ e → 0 < g_top m j e →
  ∑ a, ∑ b, ∑ c, g_kap m j a.val b.val c.val * Z a b c ^ g_pow j ≤ g_top m j e

/-- For `Z = Model.Z2 P.slab0 (sh0a Y) (sh0b Y) (2 * g_size m 0) (g_size m 1)`. -/
def Seed2 (U : ℕ → ℝ) (m : ℕ) (Z : ZMod 7 → ZMod 7 → ℝ) : Prop := 0 < g_size m 0 → ∀ j < 16, ∀ e : ℕ, U (g_group m j) ≤ e → 0 < g_top m j e →
  ∑ a, ∑ b, g_kap m j a.val b.val 0 * Z a b ^ g_pow j ≤ g_top m j e

end Gap
end

section -- Gap.Mean
/-! Twist symbols: 0 is no twist, 1 any nonzero twist, 2 the mean, 3 any twist. -/

namespace Gap

open Finset Numerics

noncomputable section

def pt (x : ℕ) (u : Z7) : Z7 := if x % 2 = 0 then 0 else if x = 1 ∧ u = 0 then 1 else u

def av (x : ℕ) (u : Z7) (f : Z7 → ℝ) : ℝ := if x = 2 then mean f else f (pt x u)

variable {x y : ℕ} {u v : Z7} {f f' : Z7 → ℝ} {c : ℝ}

lemma pt_zero : pt 0 u = 0 := rfl
lemma pt_one (h : u ≠ 0) : pt 1 u = u := by simp [pt, h]
lemma pt_ne (u) : pt 1 u ≠ 0 := by revert u; /-> ⊢ ∀ (u : Z7), pt 1 u ≠ 0 -/ decide
lemma av_zero : av 0 u f = f 0 := rfl
lemma av_one : av 1 u f = f (pt 1 u) := rfl
lemma av_two : av 2 u f = mean f := rfl
lemma av_three : av 3 u f = f u := rfl
lemma av_pt (h : x ≠ 2) : av x u f = f (pt x u) := if_neg h
lemma av_hull : av (g_hull x) u f = f (pt (g_hull x) u) := av_pt (by grind [g_hull])

lemma av_eq : av x u f = mean fun g => f (if x = 2 then g else pt x u) := by
  by_cases h : x = 2 <;> simp [av, h, mean_const]

lemma av_add : (av x u fun g => f g + f' g) = av x u f + av x u f' := by simp only [av_eq, mean_add]
lemma av_sub : (av x u fun g => f g - f' g) = av x u f - av x u f' := by simp only [av_eq, mean_sub]
lemma av_mul : (av x u fun g => c * f g) = c * av x u f := by simp only [av_eq, mean_mul]
lemma av_const : (av x u fun _ => c) = c := by simp only [av_eq, mean_const]

lemma av_comm (x y u v) (F : Z7 → Z7 → ℝ) : (av x u fun a => av y v (F a)) = av y v fun b => av x u (F · b) := by
  simp only [av_eq]
  --> ⊢ (mean fun g => mean fun g_1 => F (if x = 2 then g else pt x u) (if y = 2 then g_1 else pt y v)) = mean fun g => mean fun g_1 => F (if x = 2 then g_1 else pt x u) (if y = 2 then g else pt y v)
  exact mean_comm _

lemma av_mono (h : ∀ g, f (pt (g_hull x) g) ≤ f' (pt (g_hull x) g)) : av x u f ≤ av x u f' := by
  obtain rfl | e := eq_or_ne x 2
  --> h : ∀ (g : Z7), f (pt (g_hull 2) g) ≤ f' (pt (g_hull 2) g)  ⊢ av 2 u f ≤ av 2 u f'
  · exact mean_le h
  --> e : x ≠ 2
  · simpa only [av_pt e, g_hull, if_neg e] using h u

lemma av_le (h : ∀ g, f g ≤ f' g) : av x u f ≤ av x u f' := av_mono fun _ => h _

lemma av_unit {k : Z7} (hk : k ≠ 0) (hx : x % 2 = 0 ∨ k * pt x v = pt x u) (h : ∀ g, f (k * g) = f' g) :
    av x u f = av x v f' := by
  simp only [av, ← funext h, mean_unit hk, hx.elim (by simp [pt, ·]) id]

lemma of_av_one (h : ∀ u v, av 1 u f = av 1 v f) (g) (hg : g ≠ 0) : f g = f 1 := pt_one hg ▸ h g 1

lemma mean_split (f) : 7 * mean f = f 0 + ∑ g ∈ {0}ᶜ, f g := by
  rw [mean, Fintype.sum_eq_add_sum_compl 0, mul_div_cancel₀ _ (by positivity)]

lemma six (c : ℝ) : ∑ _ ∈ ({0}ᶜ : Finset Z7), c = 6 * c := (sum_const c).trans (nsmul_eq_mul 6 c)

lemma mean_le_six (h : ∀ g ≠ 0, f g ≤ c) : 7 * mean f ≤ f 0 + 6 * c := by
  grw [mean_split, ← six, sum_le_sum fun g hg => h g (by simpa using hg)]

lemma mean_six (h : ∀ g ≠ 0, f g = f 1) (u) : 7 * mean f = f 0 + 6 * f (pt 1 u) := by
  rw [mean_split, h _ (pt_ne u), ← six, sum_congr rfl fun g hg => h g (by simpa using hg)]

lemma symbol {n e : ℕ} {x1 x2 : ℝ} (n4 : n < 4) (hn : n = 1 → ∀ u v, av 1 u f = av 1 v f)
    (h1 : ∀ u, (-1) ^ e * av (if n < 2 then 2 else 0) u f ≤ x1)
    (h2 : ∀ u, (-1) ^ (if n < 2 then e + 1 else e) * av (if n = 1 then 0 else 1) u f ≤ x2) : (-1) ^ e * av n u f ≤
      if n = 0 then 7 * x1 + 6 * x2 else if n = 1 then (7 * x1 + x2) / 6 else
      if n = 2 then (x1 + 6 * x2) / 7 else max x1 x2 := by
  have k {c : ℝ} (h : ∀ u, c * f (pt 1 u) ≤ x2) : 7 * (c * mean f) ≤ c * f 0 + 6 * x2 :=
    mean_mul ▸ mean_le_six fun g hg => pt_one hg ▸ h g
  replace h1 := h1 0
  --> h1 : (-1) ^ e * av (if n < 2 then 2 else 0) 0 f ≤ x1
  interval_cases n <;>
    simp only [↓reduceIte, Nat.reduceLT, Nat.reduceEqDiff, av_zero, av_one, av_two, av_three, pow_succ] at h1 h2 ⊢
  --> n4 : 0 < 4;  hn : 0 = 1 → ∀ (u v : Z7), av 1 u f = av 1 v f;  h1 : (-1) ^ e * mean f ≤ x1
  --> h2 : ∀ (u : Z7), (-1) ^ e * -1 * f (pt 1 u) ≤ x2  ⊢ (-1) ^ e * f 0 ≤ 7 * x1 + 6 * x2
  · linarith [k h2]
  --> n4 : 1 < 4;  hn : 1 = 1 → ∀ (u v : Z7), av 1 u f = av 1 v f;  h1 : (-1) ^ e * mean f ≤ x1
  --> h2 : ∀ (u : Z7), (-1) ^ e * -1 * f 0 ≤ x2  ⊢ (-1) ^ e * f (pt 1 u) ≤ (7 * x1 + x2) / 6
  · linear_combination (7 * h1 + h2 0 - (-1) ^ e * mean_six (of_av_one (hn rfl)) u) / 6
  --> n4 : 2 < 4;  hn : 2 = 1 → ∀ (u v : Z7), av 1 u f = av 1 v f;  h1 : (-1) ^ e * f 0 ≤ x1
  --> h2 : ∀ (u : Z7), (-1) ^ e * f (pt 1 u) ≤ x2  ⊢ (-1) ^ e * mean f ≤ (x1 + 6 * x2) / 7
  · linarith [k h2]
  --> n4 : 3 < 4;  hn : 3 = 1 → ∀ (u v : Z7), av 1 u f = av 1 v f;  h1 : (-1) ^ e * f 0 ≤ x1
  --> h2 : ∀ (u : Z7), (-1) ^ e * f (pt 1 u) ≤ x2  ⊢ (-1) ^ e * f u ≤ max x1 x2
  obtain rfl | h := eq_or_ne u 0
  --> ⊢ (-1) ^ e * f 0 ≤ max x1 x2
  exacts [le_max_of_le_left h1, le_max_of_le_right (pt_one h ▸ h2 u)]

lemma co_nat (g : ℕ) : co g = g_cos g := by
  rw [co, ← Int.cast_natCast, ZMod.stdAddChar_coe]
  --> ⊢ (Complex.exp (2 * ↑Real.pi * Complex.I * ↑↑g / ↑7)).re = g_cos g
  simp [g_cos, Complex.exp_re]

lemma mean_co (hu : u ≠ 0) : (mean fun g => co (g / u)) = 0 := by
  simp [mean, co, ← Complex.re_sum, div_eq_mul_inv, sum_char, hu]

lemma dual {φ : Z7 → Z7} (hφ : φ.Injective) (φ0 : φ 0 = 0) {U hi lo : ℝ} (hc : c ≤ 1) (h0 : f 0 ≤ U)
    (h : ∀ g, f (pt 1 g) ≤ hi ∧ -f (pt 1 g) ≤ lo) :
    7 * (mean fun g => co (φ g) * f g) ≤ g_dual c U hi lo + 7 * c * mean f := by
  let B (t : ℝ) := max (t - c) 0 * hi + max (c - t) 0 * lo
  have h1 := mean_le_six (f := fun g => co (φ g) * f g - c * f g - B (co (φ g))) (c := 0) fun g hg => by
    --> g : Z7;  hg : g ≠ 0  ⊢ co (φ g) * f g - c * f g - B (co (φ g)) ≤ 0
    have ⟨h1, h2⟩ := pt_one hg ▸ h g
    --> h1 : f g ≤ hi;  h2 : -f g ≤ lo
    simp only [B]
    --> ⊢ co (φ g) * f g - c * f g - (max (co (φ g) - c) 0 * hi + max (c - co (φ g)) 0 * lo) ≤ 0
    grw [← h1, ← h2]
    --> ⊢ co (φ g) * f g - c * f g - (max (co (φ g) - c) 0 * f g + max (c - co (φ g)) 0 * -f g) ≤ 0
    obtain k | k := le_total c (co (φ g)) <;> simp [k] <;> linarith
  --> h1 : (7 * mean fun g => co (φ g) * f g - c * f g - B (co (φ g))) ≤ co (φ 0) * f 0 - c * f 0 - B (co (φ 0)) + 6 * 0
  have h2 : 7 * (mean fun g => B (co g)) = ∑ g ∈ range 6, B (g_cos (g + 1)) + B (g_cos 0) := by
    rw [← sum_range_succ' fun g => B (g_cos g), mean, mul_div_cancel₀ _ (by positivity), sum_range]
    --> ⊢ ∑ g, B (co g) = ∑ i, B (g_cos ↑i)
    exact sum_congr rfl fun (g : Z7) _ => congrArg B ((congrArg co (ZMod.natCast_zmod_val g)).symm.trans (co_nat _))
  rw [mean_sub, mean_sub, mean_mul, mean_comp hφ fun g => B (co g), φ0] at h1
  --> h1 : 7 * ((mean fun g => co (φ g) * f g) - c * mean f - mean fun g => B (co g)) ≤ co 0 * f 0 - c * f 0 - B (co 0) + 6 * 0
  rw [← co_nat 0, Nat.cast_zero] at h2
  --> h2 : (7 * mean fun g => B (co g)) = ∑ g ∈ range 6, B (g_cos (g + 1)) + B (co 0)
  rw [co_zero] at h1 h2
  --> h1 : 7 * ((mean fun g => co (φ g) * f g) - c * mean f - mean fun g => B (co g)) ≤ 1 * f 0 - c * f 0 - B 1 + 6 * 0
  --> h2 : (7 * mean fun g => B (co g)) = ∑ g ∈ range 6, B (g_cos (g + 1)) + B 1
  change _ ≤ _ + ∑ g ∈ _, B _ + _
  --> ⊢ (7 * mean fun g => co (φ g) * f g) ≤ (1 - c) * U + ∑ g ∈ range 6, B (g_cos (g + 1)) + 7 * c * mean f
  linarith [mul_le_mul_of_nonneg_left h0 (sub_nonneg.2 hc)]

end

end Gap
end

section -- Tools.Sinh
/-- Mathlib's `sinh_le_self_iff` brings calculus into the replay. -/
theorem Real.sinh_le_self {x : ℝ} (h : x ≤ 0) : sinh x ≤ x := by
  rw [sinh_eq]
  --> ⊢ (rexp x - rexp (-x)) / 2 ≤ x
  obtain k | k := le_total |x| 1
  --> k : |x| ≤ 1
  · have a := (abs_le.1 (exp_bound (n := 4) k four_pos)).2
    --> a : rexp x - ∑ m ∈ Finset.range 4, x ^ m / ↑m.factorial ≤ |x| ^ 4 * (↑(Nat.succ 4) / (↑(Nat.factorial 4) * ↑4))
    have b := (abs_le.1 (exp_bound (n := 4) ((abs_neg x).trans_le k) four_pos)).1
    --> b : -(|(-x)| ^ 4 * (↑(Nat.succ 4) / (↑(Nat.factorial 4) * ↑4))) ≤ rexp (-x) - ∑ m ∈ Finset.range 4, (-x) ^ m / ↑m.factorial
    norm_num [Finset.sum_range_succ, Nat.factorial, abs_of_nonpos h] at a b k
    --> a : rexp x ≤ x ^ 4 * (5 / 96) + (1 + x + x ^ 2 / 2 + x ^ 3 / 6)
    --> b : 1 + -x + x ^ 2 / 2 + (-x) ^ 3 / 6 ≤ rexp (-x) + x ^ 4 * (5 / 96);  k : -x ≤ 1
    linarith [mul_nonneg (pow_nonneg (neg_nonneg.2 h) 3) (sub_nonneg.2 k), sq_nonneg (x ^ 2)]
  --> k : 1 ≤ |x|
  · have a := quadratic_le_exp_of_nonneg (neg_nonneg.2 h)
    --> a : 1 + -x + (-x) ^ 2 / 2 ≤ rexp (-x)
    have b : exp x ≤ 2⁻¹ := le_inv_of_le_inv₀ two_pos (by linarith [exp_neg x, abs_of_nonpos h, sq_nonneg x])
    linarith [sq_nonneg (x + 1)]
end

section -- Gap.Line
/-! The rules for a single line. -/

namespace Gap

open Finset Real Numerics

noncomputable section

variable {z z' : Seq} {c l m : ℕ} {x y r : ℝ} {g k u : Z7}

lemma le_root (hc : 0 < c) (x) : x ≤ g_root x c ^ c := by
  rw [g_root, ← exp_nat_mul, mul_div_cancel₀ _ (by positivity)]
  --> ⊢ x ≤ rexp (log x)
  exact le_exp_log x

lemma root_pos (x c) : 0 < g_root x c := exp_pos _

def qq (x : ℝ) : ℝ := x - log (1 + x)

lemma qq_le_p (h : 0 < 1 + x) : qq x ≤ g_p x := by
  rw [qq, g_p]
  --> ⊢ x - log (1 + x) ≤ x ^ 2 / min (2 + x) (2 + 2 * x)
  obtain k | k := le_total 0 x
  --> k : 0 ≤ x
  · grw [min_eq_left (by linarith), ← le_log_one_add_of_nonneg k]
    --> ⊢ x - 2 * x / (x + 2) ≤ x ^ 2 / (2 + x)
    exact le_of_eq (by field)
  --> k : x ≤ 0
  · grw [min_eq_right (by linarith), ← sinh_le_self (log_nonpos h.le (by linarith)), sinh_log h]
    --> ⊢ x - (1 + x - (1 + x)⁻¹) / 2 ≤ x ^ 2 / (2 + 2 * x)
    exact le_of_eq (by field)

lemma qq_root {f : ℝ → ℝ} (H : ∀ {x}, 0 < 1 + x → qq x ≤ f x) (h : 0 < 1 + x) :
    qq x ≤ (√√(1 + x) ^ 2 - 1) ^ 2 + 2 * (√√(1 + x) - 1) ^ 2 + 4 * f (√√(1 + x) - 1) := by
  have h1 := H (x := √√(1 + x) - 1) (by simpa using h)
  --> h1 : qq (√√(1 + x) - 1) ≤ f (√√(1 + x) - 1)
  have h2 := sq_sqrt h.le
  --> h2 : √(1 + x) ^ 2 = 1 + x
  rw [← sq_sqrt (sqrt_nonneg (1 + x))] at h2
  --> h2 : (√√(1 + x) ^ 2) ^ 2 = 1 + x
  simp only [qq, add_sub_cancel, log_sqrt, sqrt_nonneg, h.le] at h1 ⊢
  --> h1 : √√(1 + x) - 1 - log (1 + x) / 2 / 2 ≤ f (√√(1 + x) - 1)
  --> ⊢ x - log (1 + x) ≤ (√√(1 + x) ^ 2 - 1) ^ 2 + 2 * (√√(1 + x) - 1) ^ 2 + 4 * f (√√(1 + x) - 1)
  linarith

lemma qq_le (h : 0 < 1 + x) : qq x ≤ g_q x := qq_root (f := g_q0) (qq_root qq_le_p) h

lemma qq_mono (hx : 0 < 1 + x) (hy : 0 < 1 + y) (h : 0 ≤ x * (y - x)) : qq x ≤ g_q y := by
  have h1 := log_le_sub_one_of_pos (div_pos hy hx)
  --> h1 : log ((1 + y) / (1 + x)) ≤ (1 + y) / (1 + x) - 1
  have h2 : (1 + y) / (1 + x) ≤ 1 + y - x := (div_le_iff₀ hx).2 (by linarith)
  grw [← qq_le hy, qq, qq]
  --> ⊢ x - log (1 + x) ≤ y - log (1 + y)
  linarith [log_div hy.ne' hx.ne']

lemma majorise {U T : ℝ} (hm : m < 2) (y0 : 0 < y) (h1 : y ≤ x) (h2 : log x ≤ U) (h3 : log x + 6 * log y ≤ 7 * T) :
    (1 + m * 0.901) * (x - 1) + (6 - m * 1.594) * (y - 1) ≤ 7 * g_major m U T := by
  have q (t) : exp t - 1 - t ≤ g_q (exp t - 1) := by simpa [qq] using qq_le (x := exp t - 1) (by simp [exp_pos])
  have e {x} (t) (h : 0 < x) : x * (t - log x + 1) ≤ exp t := by
    grw [add_one_le_exp, exp_sub, exp_log h, mul_div_cancel₀ _ h.ne']
  rw [g_major]
  --> ⊢ … ≤ 7 * ((↑m * U + (6 - ↑m * 1.594) * T) / 6 + ((1 + ↑m * 0.901) * g_q (rexp U - 1) + (6 - ↑m * 1.594) * g_q (rexp ((7 * T - U) / 6) - 1)) / 7)
  interval_cases m <;> push_cast <;> linarith [e U (y0.trans_le h1), e ((7 * T - U) / 6) y0, q U,
    q ((7 * T - U) / 6), mul_nonneg (sub_nonneg.2 h1) (sub_nonneg.2 h2), le_exp_of_log_le h2,
    mul_le_mul_of_nonneg_left h3 y0.le]

lemma parseval {f F : Z7 → ℝ} (h1 : ∀ g, f g = ∑ k, co (g / k) * F k) (h2 : ∀ k, F k = mean fun g => co (g / k) * f g) :
    (mean fun g => f g ^ 2) = ∑ k, F k ^ 2 := by
  conv_lhs => enter [1, g]; rw [sq]; arg 1; rw [h1]
  --> ⊢ (mean fun g => (∑ k, co (g / k) * F k) * f g) = ∑ k, F k ^ 2
  conv_rhs => enter [2, k]; rw [sq]; arg 1; rw [h2]
  --> ⊢ (mean fun g => (∑ k, co (g / k) * F k) * f g) = ∑ k, (mean fun g => co (g / k) * f g) * F k
  simp only [mean, sum_mul, sum_div]
  --> ⊢ ∑ x, ∑ i, co (x / i) * F i * f x / 7 = ∑ x, ∑ i, co (i / x) * f i / 7 * F x
  exact sum_comm.trans (sum_congr rfl fun _ _ => sum_congr rfl fun _ _ => by ring)

lemma Spec.double (h : Spec z) (hc : 0 < c) : z (2 * c) 0 ≤ mean fun g => z c g ^ 2 := by
  rw [parseval (h.eq hc) fun _ => rfl, h.eq (by omega)]
  --> ⊢ ∑ k, co (0 / k) * sec z k (2 * c) ≤ ∑ k, sec z k c ^ 2
  refine sum_le_sum fun k _ => ?_
  --> k : Z7;  x✝ : k ∈ univ  ⊢ co (0 / k) * sec z k (2 * c) ≤ sec z k c ^ 2
  obtain ⟨y, h⟩ := h.pos k
  --> ι✝ : Type;  y : ι✝ → ℝ;  h : Sums (sec z k) y
  simp only [zero_div, co_zero, one_mul, h.eq hc, h.eq (Nat.mul_pos two_pos hc), pow_mul']
  --> ⊢ ∑ x, (y x ^ c) ^ 2 ≤ (∑ j, y j ^ c) ^ 2
  exact sum_sq_le_sq_sum_of_nonneg fun j _ => pow_nonneg (h.1 j) c

lemma Spec.all (h : Spec z) : Pos (z · 0) := by
  have this (k) : ∃ (ι : Type) (_ : Fintype ι) (y : ι → ℝ), Sums (sec z k) y := by
    obtain ⟨y, h⟩ := h.pos k
    --> ι✝ : Type;  y : ι✝ → ℝ;  h : Sums (sec z k) y
    exact ⟨_, _, y, h⟩
  --> this : ∀ (k : Z7), ∃ ι x y, Sums (sec z k) y
  choose ι _ y hy using this
  --> ι : Z7 → Type;  x✝ : (k : Z7) → Fintype (ι k);  y : (k : Z7) → ι k → ℝ
  --> hy : ∀ (k : Z7), Sums (sec z k) (y k)
  exact ⟨fun p : Sigma ι => y p.1 p.2, fun _ => (hy _).1 _,
    fun hc => by simp [h.eq hc, fun k => (hy k).eq hc, Fintype.sum_sigma]⟩

abbrev lam (z : Seq) : ℝ := top (avg z)

lemma Line.top_all (h : Line z) : top (z · 0) = lam z :=
  (h.all.top_mono h.neutral fun c _ => (le_add_of_nonneg_right (sum_nonneg fun _ _ => h.nonneg ..)).trans
    (mean_split _).ge).antisymm (h.neutral.top_mono h.all fun _ hc => (h.avg_le hc).trans (one_mul _).ge)

structure Good (z : Seq) : Prop extends Spec z where
  z0 : ∀ c g, 0 < z c g
  l0 : 0 < lam z

lemma mean_co_mul (k x) : (mean fun g => co (g / k) * x) = if k = 0 then x else 0 := by
  split_ifs with h
  --> h : k = 0  ⊢ (mean fun g => co (g / k) * x) = x
  · simp [h, mean_const]
  --> h : ¬k = 0  ⊢ (mean fun g => co (g / k) * x) = 0
  · simp only [mul_comm _ x, mean_mul, mean_co h, mul_zero]

/-- Adding 1 makes all logarithms meaningful. -/
lemma Line.succ (h : Line z) : Good (z · · + 1) := by
  have e (k) : sec (z · · + 1) k = fun c => sec z k c + if k = 0 then 1 else 0 := by
    ext; /-> x✝ : ℕ  ⊢ sec (fun x1 x2 => z x1 x2 + 1) k x✝ = sec z k x✝ + if k = 0 then 1 else 0 -/ simp only [sec, mul_add, mean_add, mean_co_mul]
  have s : Spec (z · · + 1) := by
    refine ⟨fun k => ?_, fun hc g => by simp [e, mul_add, sum_add_distrib, ← h.eq hc]⟩
    --> k : Z7  ⊢ Pos (sec (fun x1 x2 => z x1 x2 + 1) k)
    rw [e]
    --> ⊢ Pos fun c => sec z k c + if k = 0 then 1 else 0
    split_ifs
    --> h✝ : k = 0  ⊢ Pos fun c => sec z k c + 1
    exacts [(h.pos k).succ, by simpa using h.pos k]
  refine ⟨s, fun c g => by linarith [h.nonneg c g], one_pos.trans_le (s.neutral.le_top (C := 1) fun c hc => ?_)⟩
  --> c : ℕ;  hc : 0 < c  ⊢ 1 ^ c ≤ 1 * avg (fun x1 x2 => z x1 x2 + 1) c
  simpa [avg, mean_add, mean_const] using h.neutral.nonneg hc

def lg (z : Seq) (l : ℕ) (g : Z7) : ℝ := if l = 0 then log (lam z) else log (z l g) / l

def exc (z : Seq) (l : ℕ) (g : Z7) : ℝ := z l g / lam z ^ l - 1

/-- The weight of the excited states in a sector. -/
def wt (z : Seq) (l : ℕ) (k : Z7) : ℝ := mean fun g => co (g / k) * exc z l g

lemma wt_zero : wt z l 0 = mean (exc z l) := by simp [wt]

lemma wt_neg : wt z l (-k) = wt z l k := by simp only [wt, div_neg, co_neg]

lemma rescale (hu : u ≠ 0) (h : ∀ l g, z' l (u * g) = z l g) (l g) :
    lg z' l (u * g) = lg z l g ∧ exc z' l (u * g) = exc z l g ∧ wt z' l (u * g) = wt z l g := by
  have e : lam z' = lam z := congrArg top (funext fun l => by rw [avg, ← mean_unit hu]; /-> ⊢ (mean fun g => z' l (u * g)) = avg z l -/ simp only [h])
  rw [wt, ← mean_unit hu]
  --> ⊢ lg z' l (u * g) = lg z l g ∧ exc z' l (u * g) = exc z l g ∧ (mean fun g_1 => co (u * g_1 / (u * g)) * exc z' l (u * g_1)) = wt z l g
  simp only [lg, exc, wt, e, h, mul_div_mul_left _ _ hu, and_self]

namespace Good

variable (h : Good z)
include h

lemma exc_pos (l g) : 0 < 1 + exc z l g := by
  rw [exc, add_sub_cancel]
  --> ⊢ 0 < z l g / lam z ^ l
  exact div_pos (h.z0 ..) (pow_pos h.l0 _)

lemma log_div (x0 : 0 < x) (hl : 0 < l) : log (x / lam z ^ l) = l * (log x / l - lg z 0 0) := by
  rw [Real.log_div x0.ne' (pow_pos h.l0 _).ne', log_pow, lg, if_pos rfl]
  --> ⊢ log x - ↑l * log (lam z) = ↑l * (log x / ↑l - log (lam z))
  field

lemma log_exc (hl : 0 < l) (g) : log (1 + exc z l g) = l * (lg z l g - lg z 0 0) := by
  rw [exc, add_sub_cancel, h.log_div (h.z0 ..) hl, lg.eq_1 z l, if_neg hl.ne']

lemma wt_eq (l k) : wt z l k = (sec z k l - if k = 0 then lam z ^ l else 0) / lam z ^ l := by
  have := h.l0
  --> this : 0 < lam z
  rw [← mean_co_mul, sec, ← mean_sub, div_eq_inv_mul, ← mean_mul]
  --> ⊢ wt z l k = mean fun g => (lam z ^ l)⁻¹ * (co (g / k) * z l g - co (g / k) * lam z ^ l)
  exact congrArg mean (funext fun g => by rw [exc]; /-> g : Z7  ⊢ co (g / k) * (z l g / lam z ^ l - 1) = (lam z ^ l)⁻¹ * (co (g / k) * z l g - co (g / k) * lam z ^ l) -/ field)

lemma wt_pos (k) : Pos (wt z · k) := by
  simp only [h.wt_eq]
  --> ⊢ Pos fun x => (sec z k x - if k = 0 then lam z ^ x else 0) / lam z ^ x
  refine .div ?_ h.l0.le
  --> ⊢ Pos fun x => sec z k x - if k = 0 then lam z ^ x else 0
  split_ifs with e
  --> e : k = 0  ⊢ Pos fun x => sec z k x - lam z ^ x
  exacts [e ▸ sec_zero z ▸ h.neutral.rest, by simpa using h.pos k]

lemma wt_nonneg (hl : 0 < l) (k) : 0 ≤ wt z l k := (h.wt_pos k).nonneg hl

lemma qq_nonneg (l g) : 0 ≤ qq (exc z l g) := by
  grw [qq, log_le_sub_one_of_pos (h.exc_pos l g), add_sub_cancel_left, sub_self]

lemma exc_eq (hl : 0 < l) (g) : exc z l g = ∑ k, co (g / k) * wt z l k := by
  simp only [h.wt_eq, ← mul_div_assoc, ← sum_div]
  --> ⊢ exc z l g = (∑ i, co (g / i) * (sec z i l - if i = 0 then lam z ^ l else 0)) / lam z ^ l
  simp [exc, mul_sub, ← h.eq hl, sub_div, h.l0.ne']

lemma exc_mean (hl : 0 < l) (g) : exc z l g = 7 * mean fun k => co (g / k) * wt z l k := by
  rw [h.exc_eq hl, mean, mul_div_cancel₀ _ (by positivity)]

lemma exc_le (hm : 0 < m) (hl : m ≤ l) (g) : exc z l g ≤ exc z m 0 := by
  rw [h.exc_eq hm, h.exc_eq (hm.trans_le hl)]
  --> ⊢ ∑ k, co (g / k) * wt z l k ≤ ∑ k, co (0 / k) * wt z m k
  refine sum_le_sum fun k _ => ?_
  --> k : Z7;  x✝ : k ∈ univ  ⊢ co (g / k) * wt z l k ≤ co (0 / k) * wt z m k
  have := h.wt_nonneg (hm.trans_le hl) k
  --> this : 0 ≤ wt z l k
  have l0 := h.l0
  --> l0 : 0 < lam z
  have e : top (wt z · k) ≤ 1 := by
    have p : Pos fun _ => 1 := ⟨fun _ : Unit => 1, by simp, by simp⟩
    --> p : Pos fun x => 1
    refine ((h.wt_pos k).top_mono (C := avg z 1 / lam z) p fun c hc => ?_).trans (p.top_le one_pos zero_le_one (by simp))
    --> c : ℕ;  hc : 0 < c  ⊢ wt z c k ≤ avg z 1 / lam z * 1
    have : sec z k c ≤ avg z c := mean_le fun g => mul_le_of_le_one_left (h.z0 ..).le (le_of_abs_le (abs_co _))
    grw [h.wt_eq, sub_le_self _ (by positivity), this, h.neutral.decay one_pos hc le_rfl, ← pow_sub_one_mul hc.ne']
    --> ⊢ avg z 1 * top (avg z) ^ (c - 1) / (lam z ^ (c - 1) * lam z) ≤ avg z 1 / lam z * 1
    exact le_of_eq (by field)
  grw [le_of_abs_le (abs_co _), (h.wt_pos k).decay hm hl e]
  --> ⊢ 1 * (wt z m k * 1 ^ (l - m)) ≤ co (0 / k) * wt z m k
  simp

lemma conv (hm : 0 < m) (hl : m ≤ l) (g) : l * (lg z l g - lg z 0 0) ≤ m * (lg z m 0 - lg z 0 0) := by
  have := h.exc_pos l g
  --> this : 0 < 1 + exc z l g
  grw [← h.log_exc hm, ← h.log_exc (hm.trans_le hl), h.exc_le hm hl]

lemma mono (hm : 0 < m) (hl : l = 0 ∨ m ≤ l) (g) : lg z l g ≤ lg z m 0 := by
  have e : 0 ≤ lg z m 0 - lg z 0 0 := nonneg_of_mul_nonneg_right (h.log_exc hm 0 ▸ log_nonneg (by
    --> ⊢ 1 ≤ 1 + exc z m 0
    simpa [h.exc_eq hm] using sum_nonneg fun k _ => h.wt_nonneg hm k)) (by positivity)
  obtain rfl | hl := hl
  --> ⊢ lg z 0 g ≤ lg z m 0
  · exact sub_nonneg.1 e
  --> hl : m ≤ l
  have := hm.trans_le hl
  --> this : 0 < l
  refine (sub_le_sub_iff_right _).1 (le_of_mul_le_mul_left ((h.conv hm hl g).trans ?_) (by positivity))
  --> ⊢ ↑m * (lg z m 0 - lg z 0 0) ≤ ↑l * (lg z m 0 - lg z 0 0)
  gcongr

lemma decay (hm : 0 < m) (hl : m ≤ l) (H : wt z m k ≤ x) : wt z l k ≤ g_root x m ^ (l - m) * wt z m k :=
  ((h.wt_pos k).decay hm hl ((h.wt_pos k).top_le hm (root_pos ..).le (H.trans (le_root hm x)))).trans_eq (mul_comm ..)

lemma mean_qq {S W B : ℝ} (hl : 0 < l) (h1 : wt z l 0 ≤ S) (h2 : ∀ k, wt z l (pt 1 k) ≤ W) (h3 : mean (wt z l) ≤ B)
    (h4 : ∀ g, -exc z l (pt 1 g) ≤ x) (x1 : x < 1) :
    (mean fun g => qq (exc z l g)) ≤ (S ^ 2 + min (7 * B) (6 * W) * W) / (2 * min 1 (1 - x)) := by
  have w0 := h.wt_nonneg hl
  --> w0 : ∀ (k : Z7), 0 ≤ wt z l k
  have := sub_pos.2 x1
  --> this : 0 < 1 - x
  have e (g) : qq (exc z l g) ≤ (2 * min 1 (1 - x))⁻¹ * exc z l g ^ 2 := by
    have : 0 ≤ exc z l g ∨ -exc z l g ≤ x := (eq_or_ne g 0).imp
      (fun e => by simpa [e, h.exc_eq hl] using sum_nonneg fun k _ => w0 k) fun e : g ≠ 0 => pt_one e ▸ h4 g
    grw [qq_le_p (h.exc_pos ..), g_p, inv_mul_eq_div]
    --> ⊢ exc z l g ^ 2 / min (2 + exc z l g) (2 + 2 * exc z l g) ≤ exc z l g ^ 2 / (2 * min 1 (1 - x))
    gcongr
    --> ⊢ 2 * min 1 (1 - x) ≤ min (2 + exc z l g) (2 + 2 * exc z l g)
    grind
  grw [mean_le e, mean_mul, parseval (h.exc_eq hl) fun _ => rfl, inv_mul_eq_div, Fintype.sum_eq_add_sum_compl 0]
  --> ⊢ (wt z l 0 ^ 2 + ∑ i ∈ {0}ᶜ, wt z l i ^ 2) / (2 * min 1 (1 - x)) ≤ …
  have := w0 0
  --> this : 0 ≤ wt z l 0
  have := (w0 _).trans (h2 0)
  --> this : 0 ≤ W
  replace h2 (k) (hk : k ≠ 0) : wt z l k ≤ W := pt_one hk ▸ h2 k
  gcongr
  --> ⊢ ∑ i ∈ {0}ᶜ, wt z l i ^ 2 ≤ min (7 * B) (6 * W) * W
  trans (∑ k ∈ {0}ᶜ, wt z l k) * W
  --> ⊢ ∑ i ∈ {0}ᶜ, wt z l i ^ 2 ≤ (∑ k ∈ {0}ᶜ, wt z l k) * W
  · rw [sum_mul]
    --> ⊢ ∑ i ∈ {0}ᶜ, wt z l i ^ 2 ≤ ∑ i ∈ {0}ᶜ, wt z l i * W
    exact sum_le_sum fun k hk => (sq _).trans_le (mul_le_mul_of_nonneg_left (h2 k (by simpa using hk)) (w0 k))
  --> ⊢ (∑ k ∈ {0}ᶜ, wt z l k) * W ≤ min (7 * B) (6 * W) * W
  gcongr
  --> ⊢ ∑ k ∈ {0}ᶜ, wt z l k ≤ min (7 * B) (6 * W)
  apply le_min <;> linarith [mean_le_six h2, mean_split (wt z l)]

lemma major {U T : ℝ} (cos : ∀ g < 7, -0.901 ≤ g_cos g) (hl : 0 < l) (hm : m < 2) (h' : Good z') (dom : ∀ g, z l g ≤ z' l g)
    (e : ∀ g ≠ 0, z' l g = z' l 1) (hU : l * (lg z' l 0 - lg z 0 0) ≤ U) (hT : l * (mean (lg z' l) - lg z 0 0) ≤ T) :
    wt z l (pt m k) ≤ g_major m U T := by
  have l0 := pow_pos h.l0 l
  --> l0 : 0 < lam z ^ l
  have L (g) : log (z' l g / lam z ^ l) = l * (lg z' l g - lg z 0 0) := by
    rw [h.log_div (h'.z0 ..) hl, lg.eq_1 z', if_neg hl.ne']
  have s : _ = _ + 6 * lg z' l 1 := mean_six (f := lg z' l) (fun g hg => by rw [lg, e g hg, lg]) 1
  --> s : 7 * mean (lg z' l) = lg z' l 0 + 6 * lg z' l 1
  have maj := majorise (T := T) hm (div_pos (h'.z0 l 1) l0) (by grw [h'.le_zero hl]) ((L 0).trans_le hU)
    (by rw [L, L]; /-> ⊢ ↑l * (lg z' l 0 - lg z 0 0) + 6 * (↑l * (lg z' l 1 - lg z 0 0)) ≤ 7 * T -/ linear_combination 7 * hT - l * s)
  --> maj : (1 + ↑m * 0.901) * (z' l 0 / lam z ^ l - 1) + (6 - ↑m * 1.594) * (z' l 1 / lam z ^ l - 1) ≤ 7 * g_major m U T
  have key (k) (γ : ℝ) (H : ∀ g, 0 ≤ co (g / k) + γ) : 7 * (wt z l k + γ * wt z l 0) ≤
      (1 + γ) * (z' l 0 - z' l 1) / lam z ^ l + 7 * ((if k = 0 then 1 else 0) + γ) * (z' l 1 / lam z ^ l - 1) := by
    have := mean_le_six (c := 0) (f := fun g => co (g / k) * exc z l g + γ * exc z l g -
        (z' l 1 / lam z ^ l - 1) * (co (g / k) * 1 + γ)) fun g hg => by
      --> g : Z7;  hg : g ≠ 0
      --> ⊢ co (g / k) * exc z l g + γ * exc z l g - (z' l 1 / lam z ^ l - 1) * (co (g / k) * 1 + γ) ≤ 0
      rw [← e g hg, exc]
      --> ⊢ co (g / k) * (z l g / lam z ^ l - 1) + γ * (z l g / lam z ^ l - 1) - (z' l g / lam z ^ l - 1) * (co (g / k) * 1 + γ) ≤ 0
      linear_combination mul_le_mul_of_nonneg_left (dom g) (H g) / lam z ^ l
    --> this : (7 * mean fun g => co (g / k) * exc z l g + γ * exc z l g - (z' l 1 / lam z ^ l - 1) * (co (g / k) * 1 + γ)) ≤ co (0 / k) * exc z l 0 + γ * exc z l 0 - (z' l 1 / lam z ^ l - 1) * (co (0 / k) * 1 + γ) + 6 * 0
    rw [mean_sub, mean_add, mean_mul, mean_mul, mean_add, mean_co_mul, mean_const, ← wt, ← wt_zero, exc] at this
    --> this : 7 * (wt z l k + γ * wt z l 0 - (z' l 1 / lam z ^ l - 1) * ((if k = 0 then 1 else 0) + γ)) ≤ co (0 / k) * (z l 0 / lam z ^ l - 1) + γ * (z l 0 / lam z ^ l - 1) - … + 6 * 0
    have h1 := mul_le_mul_of_nonneg_left (dom 0) (H 0)
    --> h1 : (co (0 / k) + γ) * z l 0 ≤ (co (0 / k) + γ) * z' l 0
    rw [zero_div, co_zero] at this h1
    --> this : … ≤ 1 * (z l 0 / lam z ^ l - 1) + γ * (z l 0 / lam z ^ l - 1) - (z' l 1 / lam z ^ l - 1) * (1 * 1 + γ) + 6 * 0
    --> h1 : (1 + γ) * z l 0 ≤ (1 + γ) * z' l 0
    linear_combination this + h1 / lam z ^ l
  interval_cases m
  --> hm : 0 < 2
  --> maj : (1 + ↑0 * 0.901) * (z' l 0 / lam z ^ l - 1) + (6 - ↑0 * 1.594) * (z' l 1 / lam z ^ l - 1) ≤ 7 * g_major 0 U T
  --> ⊢ wt z l (pt 0 k) ≤ g_major 0 U T
  · have := key 0 0 (by simp)
    --> this : 7 * (wt z l 0 + 0 * wt z l 0) ≤ (1 + 0) * (z' l 0 - z' l 1) / lam z ^ l + 7 * ((if 0 = 0 then 1 else 0) + 0) * (z' l 1 / lam z ^ l - 1)
    rw [if_pos rfl] at this
    --> this : 7 * (wt z l 0 + 0 * wt z l 0) ≤ … + 7 * (1 + 0) * (z' l 1 / lam z ^ l - 1)
    rw [pt_zero]
    --> ⊢ wt z l 0 ≤ g_major 0 U T
    linear_combination (this + maj) / 7
  --> hm : 1 < 2
  --> maj : (1 + ↑1 * 0.901) * (z' l 0 / lam z ^ l - 1) + (6 - ↑1 * 1.594) * (z' l 1 / lam z ^ l - 1) ≤ 7 * g_major 1 U T
  --> ⊢ wt z l (pt 1 k) ≤ g_major 1 U T
  · have := key (pt 1 k) 0.901 fun g => by
      --> g : Z7  ⊢ 0 ≤ co (g / pt 1 k) + 0.901
      rw [← ZMod.natCast_zmod_val (g / _), co_nat]
      --> ⊢ 0 ≤ g_cos (g / pt 1 k).val + 0.901
      exact neg_le_iff_add_nonneg.1 (cos _ (ZMod.val_lt _))
    --> this : 7 * (wt z l (pt 1 k) + 0.901 * wt z l 0) ≤ (1 + 0.901) * (z' l 0 - z' l 1) / lam z ^ l + 7 * ((if pt 1 k = 0 then 1 else 0) + 0.901) * (z' l 1 / lam z ^ l - 1)
    rw [if_neg (pt_ne k)] at this
    --> this : … ≤ … + 7 * (0 + 0.901) * (z' l 1 / lam z ^ l - 1)
    linear_combination (this + maj) / 7 + 0.901 * h.wt_nonneg hl 0

end Good

end

end Gap
end

section -- Gap.Grid
namespace Gap

/-- Consequences of the cubic symmetry.  `t` is the trace over the states of the layer (18, 36) that are invariant under 18 translations. -/
structure Grid (W : ℕ → ℕ → Z7 → Fam) : Prop where
  cubic : ∀ a < 20, 0 < a → bar (W 0) a (2 * a) (2 * a) ≤ bar (W 0) (2 * a) (2 * a) a
  grid : ∀ {a b}, a = 18 → b = 36 → ∃ t : Z7 → Z7 → ℕ → ℝ,
    (∀ x y, Mom3 W (t x y) a x b y ∧ ∀ l, avg (W 0 a x b y) l ≤ 18 * t x y l) ∧ 18 * (mean fun x => mean (t x · 6)) ≤
      bar (W 0) 18 36 6 + 2 * bar (W 0) 36 9 12 + 4 * bar (W 0) 18 9 24 + 2 * bar (W 0) 12 9 36 + 9 * bar (W 0) 18 12 18

end Gap
end

section -- Gap.Quantity
/-! The quantities that the rows of a derivation bound. -/

namespace Gap

open Finset Real Numerics

noncomputable section

set_option maxHeartbeats 100000

abbrev numbers (k : ℕ) : Model.Numbers :=
  ⟨c_level k, c_lo0 k, c_hi0 k, c_d0 k, c_b k, c_X k, c_lo1 k, c_lo2 k, c_q k, c_H k⟩

class Ctx where
  W : ℕ → ℕ → Z7 → Fam
  T : Tower W c_planes c_p c_tw numbers
  mirror : Grid W
  F : Facts_gap
  lev : ℕ → ℝ
  levels : Levels lev
  s2 (m) : 0 < m → m < 3 → Seed2 lev m fun a b => W 1 (g_size m 0) a (g_size m 2) 0 (g_size m 1) b
  s3 (m) : m < 4 → m % 3 = 0 → Seed3 lev m fun a b c => W 0 (g_size m 0) a (g_size m 2) c (g_size m 1) b

open Ctx

abbrev Tw := Z7 × Z7 × Z7

def qty (A ρ : ℝ) (z : Seq) (l : ℕ) : ℕ → Z7 → ℝ
  | 1 => fun g => A⁻¹ * lg z l g
  | 2 => fun g => A⁻¹ * lg z l g - ρ
  | 3 => z l
  | 4 => exc z l
  | 5 => wt z l
  | 6 => fun g => qq (exc z l g)
  | 7 => fun _ => ρ
  | _ => fun _ => 0

lemma guard {a b v x : ℝ} (h : -1000 < g_if a b v) (H : a < b → -1000 < v → x ≤ v) : x ≤ g_if a b v := by
  unfold g_if at *
  --> h : -1000 < if a < b then v else -1000  ⊢ x ≤ if a < b then v else -1000
  split_ifs at h ⊢ with e
  --> e : a < b;  h : -1000 < v  ⊢ x ≤ v
  exacts [H e h, (h.ne rfl).elim]

variable [Ctx] {d s a x b y l z : ℕ} {h : Tw} {f f' : Seq → ℝ} {c : ℝ}

def raw (s : ℕ) : ℕ → Z7 → Fam := if s % 2 = 0 then W (s / 2) else fun a x b y l z => W (s / 2) l z b y a x

lemma sys (s) : Sys (raw s) := by
  have h := T.sys (s / 2)
  --> h : Sys (W (s / 2))
  unfold raw
  --> ⊢ Sys (if s % 2 = 0 then W (s / 2) else fun a x b y l z => W (s / 2) l z b y a x)
  split_ifs
  --> h✝ : s % 2 = 0  ⊢ Sys (W (s / 2))
  exacts [h, ⟨fun _ _ _ _ => h.first .., fun _ _ _ _ => h.last .., fun _ _ _ _ _ _ => h.mid _ _ _ _ _,
    fun e _ _ _ _ _ _ => h.conj e ..⟩]

def ln (s a : ℕ) (g : Z7) (b : ℕ) (k : Z7) : Seq := (raw s a g b k · · + 1)

lemma good (s a g b k) : Good (ln s a g b k) := ((sys s).last ..).succ

def ref (k : ℕ) : ℝ :=
  (g_omega * g_mid (2 * k) : ℝ)⁻¹ * (log (W k g_omega 0 (g_mid (2 * k)) 0 g_omega 0 + 1) / g_omega)

def ov (s a x b y : ℕ) (u v : Z7) (f : Seq → ℝ) : ℝ := av x u fun g => av y v fun k => f (ln s a g b k)

def Q (d s a x b y l z : ℕ) (h : Tw) : ℝ :=
  ov s a x b y h.1 h.2.1 fun Z => av z h.2.2 (qty (a * b) (ref (s / 2)) Z l d)

variable {u v : Z7}

local notation "OV" => ov s a x b y u v

lemma ov_add : (OV fun Z => f Z + f' Z) = OV f + OV f' := by simp only [ov, av_add]
lemma ov_sub : (OV fun Z => f Z - f' Z) = OV f - OV f' := by simp only [ov, av_sub]
lemma ov_mul : (OV fun Z => c * f Z) = c * OV f := by simp only [ov, av_mul]
lemma ov_const : (OV fun _ => c) = c := by simp only [ov, av_const]

lemma ov_av {w} {f : Seq → Z7 → ℝ} : (OV fun Z => av z w (f Z)) = av z w fun g => OV (f · g) := by
  simp only [ov, av_comm y z v w, av_comm x z u w]

lemma ov_mono (H : ∀ u v Z, Good Z → (∀ f, ov s a (g_hull x) b (g_hull y) u v f = f Z) → f Z ≤ f' Z) : OV f ≤ OV f' :=
  av_mono fun u => av_mono fun v => H u v _ (good ..) fun _ => by rw [ov, av_hull, av_hull]

lemma ov_le (H : ∀ Z, Good Z → f Z ≤ f' Z) : OV f ≤ OV f' := ov_mono fun _ _ Z h _ => H Z h

lemma ov_eq (H : ∀ Z, Good Z → f Z = f' Z) : OV f = OV f' := by simp only [ov, H _ (good ..)]

lemma ov_pt (hx : x ≠ 2) (hy : y ≠ 2) : OV f = f (ln s a (pt x u) b (pt y v)) := by rw [ov, av_pt hx, av_pt hy]

lemma Q_ref : Q 7 s a x b y l z h = ref (s / 2) := by simp only [Q, qty, av_const, ov_const]

lemma Q_const (e : (x % 2 = 0 ∨ x = 1) ∧ (y % 2 = 0 ∨ y = 1) ∧ (z % 2 = 0 ∨ z = 1) ∧ x % 2 + y % 2 + z % 2 < 2) (h h') :
    Q d s a x b y l z h = Q d s a x b y l z h' := by
  have key (u v) (hx : x = 1 → u = h.1 ∧ v = h'.1) (hy : y = 1 → u = h.2.1 ∧ v = h'.2.1)
      (hz : z = 1 → u = h.2.2 ∧ v = h'.2.2) : Q d s a x b y l z h = Q d s a x b y l z h' := by
    have k := div_ne_zero (pt_ne u) (pt_ne v)
    --> k : pt 1 u / pt 1 v ≠ 0
    have r {x u' v'} (e : x % 2 = 0 ∨ x = 1) (h : x = 1 → u = u' ∧ v = v') :
        x % 2 = 0 ∨ pt 1 u / pt 1 v * pt x v' = pt x u' :=
      e.imp_right fun e => by rw [e, (h e).1, (h e).2, div_mul_cancel₀ _ (pt_ne _)]
    simp only [Q, ov]
    --> ⊢ (av x h.1 fun g => av y h.2.1 fun k => av z h.2.2 (qty (↑a * ↑b) (ref (s / 2)) (ln s a g b k) l d)) = av x h'.1 fun g => av y h'.2.1 fun k => av z h'.2.2 (qty (↑a * ↑b) (ref (s / 2)) (ln s a g b k) l d)
    refine av_unit k (r e.1 hx) fun g => av_unit k (r e.2.1 hy) fun g' => av_unit k (r e.2.2.1 hz) fun _ => ?_
    --> g g' : Z7
    --> ⊢ qty (↑a * ↑b) (ref (s / 2)) (ln s a (pt 1 u / pt 1 v * g) b (pt 1 u / pt 1 v * g')) l d (pt 1 u / pt 1 v * x✝) = qty (↑a * ↑b) (ref (s / 2)) (ln s a g b g') l d x✝
    have := rescale (z' := ln s a _ b _) (z := ln s a g b g') k fun _ _ => congrArg (· + 1) ((sys s).conj k ..)
    --> this : ∀ (l : ℕ) (g_1 : Z7), lg (ln s a (pt 1 u / pt 1 v * g) b (pt 1 u / pt 1 v * g')) l (pt 1 u / pt 1 v * g_1) = lg (ln s a g b g') l g_1 ∧ exc (ln s a (pt 1 u / pt 1 v * g) b (pt 1 u / pt 1 v * g')) l (pt 1 u / pt 1 v * g_1) = exc (ln s a g b g') l g_1 ∧ wt (ln s a (pt 1 u / pt 1 v * g) b (pt 1 u / pt 1 v * g')) l (pt 1 u / pt 1 v * g_1) = wt (ln s a g b g') l g_1
    unfold qty
    split <;> try simp only [this]
    --> ⊢ ln s a (pt 1 u / pt 1 v * g) b (pt 1 u / pt 1 v * g') l (pt 1 u / pt 1 v * x✝¹) = ln s a g b g' l x✝¹
    exact congrArg (· + 1) ((sys s).conj k ..)
  by_cases x = 1
  --> h✝ : x = 1
  · exact key _ _ (fun _ => ⟨rfl, rfl⟩) (by omega) (by omega)
  --> h✝ : ¬x = 1
  by_cases y = 1
  --> h✝ : y = 1
  · exact key _ _ (by omega) (fun _ => ⟨rfl, rfl⟩) (by omega)
  --> h✝ : ¬y = 1
  · exact key _ _ (by omega) (by omega) fun _ => ⟨rfl, rfl⟩

lemma av_congr {f f' : Z7 → ℝ} (h : ∀ g, f g = f' g) : av x u f = av x u f' := congrArg _ (funext h)

lemma av_swap {F G : Z7 → Z7 → ℝ} (h : ∀ a b, F a b = G b a) : (av x u fun a => av y v (F a)) = av y v fun b => av x u (G b) := by
  rw [av_comm]; /-> ⊢ (av y v fun b => av x u fun x => F x b) = av y v fun b => av x u (G b) -/ simp only [h]

lemma qty_congr {A A' ρ : ℝ} {Z Z' : Seq} {l' g g'} (hd : d < 4) (hl : 0 < l) (hl' : 0 < l') (e : A * l = A' * (l' : ℕ))
    (h : Z l g = Z' l' g') : qty A ρ Z l d g = qty A' ρ Z' l' d g' := by
  interval_cases d <;> simp only [qty, lg, hl.ne', hl'.ne', if_false, inv_mul_eq_div, div_div, mul_comm _ A, mul_comm _ A', e, h]

lemma Q_flip (hd : d < 4) (ha : 0 < a) (hl : 0 < l) (hs : ¬s % 2 = 0) :
    Q d (s - 1) l z b y a x h = Q d s a x b y l z (h.2.2, h.2.1, h.1) := by
  have e : (s - 1) / 2 = s / 2 ∧ (s - 1) % 2 = 0 := by omega
  rw [Q, ov_av, e.1]
  --> ⊢ (av x h.2.2 fun g => ov (s - 1) l z b y h.1 h.2.1 fun x => qty (↑l * ↑b) (ref (s / 2)) x a d g) = …
  simp only [Q, ov]
  --> ⊢ (av x h.2.2 fun g => av z h.1 fun g_1 => av y h.2.1 fun k => qty (↑l * ↑b) (ref (s / 2)) (ln (s - 1) l g_1 b k) a d g) = av x h.2.2 fun g => av y h.2.1 fun k => av z h.1 (qty (↑a * ↑b) (ref (s / 2)) (ln s a g b k) l d)
  refine av_congr fun _ => av_swap fun _ _ => qty_congr hd ha hl (by ring) ?_
  --> x✝² x✝¹ x✝ : Z7  ⊢ ln (s - 1) l x✝¹ b x✝ a x✝² = ln s a x✝² b x✝ l x✝¹
  simp only [ln, raw, e, hs, if_true, if_false]

lemma Q_swap (hd : d < 4) (hb : 0 < b) (hl : 0 < l) : Q d 0 a x l z b y h = Q d 0 a x b y l z (h.1, h.2.2, h.2.1) := by
  simp only [Q, ov]
  --> ⊢ (av x h.1 fun g => av z h.2.1 fun k => av y h.2.2 (qty (↑a * ↑l) (ref (0 / 2)) (ln 0 a g l k) b d)) = av x h.1 fun g => av y h.2.2 fun k => av z h.2.1 (qty (↑a * ↑b) (ref (0 / 2)) (ln 0 a g b k) l d)
  exact av_congr fun _ => av_swap fun _ _ => qty_congr hd hb hl (by ring) (congrArg (· + 1) (T.swap ..))

lemma ln_le (ha : 0 < a) (g k l w) : ln s a g b k l w ≤ ln s a 0 b k l w :=
  add_le_add (((sys s).first ..).le_zero ha g) le_rfl

end

end Gap
end

section -- Gap.Seed
/-! From Monte Carlo to bounds on mean logarithms, by doubling and Jensen. -/

namespace Gap

open Finset Real Numerics Ctx

noncomputable section

set_option maxHeartbeats 100000

def ws (d t : ℕ) (f : Z7 → ℝ) : ℝ := ∑ g, g_wt d t g.val * f g

def mask (d : ℕ) (g : Z7) : Z7 := if d = 3 then 0 else g

variable {d t n : ℕ} {f f' : Z7 → ℝ} {c : ℝ}

lemma ws_le (h : ∀ g, f g ≤ f' g) : ws d t f ≤ ws d t f' :=
  sum_le_sum fun g _ => mul_le_mul_of_nonneg_left (h g) (by rw [g_wt, fuzz_eq]; /-> ⊢ 0 ≤ if d < 2 then ↑(if ZMod.val g = d * t % 7 then 1 else 0) else 1 / 7 -/ positivity)

lemma ws_comm (d t d' t') (F : Z7 → Z7 → ℝ) : (ws d t fun a => ws d' t' (F a)) = ws d' t' fun b => ws d t (F · b) := by
  simp only [ws, mul_sum]
  --> ⊢ ∑ g, ∑ i, g_wt d t (ZMod.val g) * (g_wt d' t' (ZMod.val i) * F g i) = ∑ x, ∑ i, g_wt d' t' (ZMod.val x) * (g_wt d t (ZMod.val i) * F i x)
  exact sum_comm.trans (sum_congr rfl fun _ _ => sum_congr rfl fun _ _ => mul_left_comm ..)

lemma av_ws (x u) (F : Z7 → Z7 → ℝ) : (av x u fun a => ws d t (F a)) = ws d t fun b => av x u (F · b) := by
  simp only [av_eq, ws, mean, ← mul_div_assoc, ← sum_div, mul_sum]
  --> ⊢ (∑ x_1, ∑ g, g_wt d t (ZMod.val g) * F (if x = 2 then x_1 else pt x u) g) / 7 = (∑ i, ∑ i_1, g_wt d t (ZMod.val i) * F (if x = 2 then i_1 else pt x u) i) / 7
  rw [sum_comm]

lemma ws_eq : ws d t f = if d < 2 then f (d * t : ℕ) else mean f := by
  by_cases h : d < 2 <;> simp only [ws, g_wt, h, ↓reduceIte, ← ZMod.val_natCast, (ZMod.val_injective 7).eq_iff, fuzz_eq]
  --> h : d < 2  ⊢ ∑ x, ↑(if x = ↑(d * t) then 1 else 0) * f x = f ↑(d * t)
  · simp
  --> h : ¬d < 2  ⊢ ∑ x, 1 / 7 * f x = mean f
  · rw [← mul_sum, one_div_mul_eq_div, mean]

lemma ws_av (hd : d < 4) (ht : (t : Z7) ≠ 0) : av (d % 3) t f = ws d t fun g => f (mask d g) := by
  rw [ws_eq]
  --> ⊢ av (d % 3) (↑t) f = if d < 2 then f (mask d ↑(d * t)) else mean fun g => f (mask d g)
  interval_cases d <;> simp [av, pt, mask, ht, mean_const]

lemma ws_double {z : Seq} (h : d = 3 → Line z) (hd : d < 4) (hn : 0 < n) (y : Z7 → ℝ) (p : ℕ) :
    (ws d t fun g => z (2 ^ (d / 3) * n) (mask d g) ^ p / exp (y (mask d g))) ≤
      ws d t fun g => z n g ^ (2 ^ (d / 3) * p) / exp (y (mask d g)) := by
  obtain e | rfl := ne_or_eq d 3
  --> e : d ≠ 3
  · simp [mask, e, show d / 3 = 0 by omega]
  --> h : 3 = 3 → Line z;  hd : 3 < 4
  --> ⊢ (ws 3 t fun g => z (2 ^ (3 / 3) * n) (mask 3 g) ^ p / rexp (y (mask 3 g))) ≤ ws 3 t fun g => z n g ^ (2 ^ (3 / 3) * p) / rexp (y (mask 3 g))
  replace h := h rfl
  --> h : Line z
  have := h.nonneg (2 * n) 0
  --> this : 0 ≤ z (2 * n) 0
  simp only [ws_eq, mask, Nat.reduceLT, ↓reduceIte, Nat.reduceDiv, pow_one, div_eq_inv_mul _ (exp _), mean_mul,
    mean_const, pow_mul]
  --> ⊢ (rexp (y 0))⁻¹ * z (2 * n) 0 ^ p ≤ (rexp (y 0))⁻¹ * mean fun g => (z n g ^ 2) ^ p
  grw [h.double hn]
  --> ⊢ (rexp (y 0))⁻¹ * (mean fun g => z n g ^ 2) ^ p ≤ (rexp (y 0))⁻¹ * mean fun g => (z n g ^ 2) ^ p
  gcongr
  --> ⊢ (mean fun g => z n g ^ 2) ^ p ≤ mean fun g => (z n g ^ 2) ^ p
  simpa only [mean, div_eq_inv_mul, mul_sum] using pow_arith_mean_le_arith_mean_pow univ (fun _ => 7⁻¹) (z n · ^ 2)
    (by simp) (by simp) (fun _ _ => sq_nonneg _) p

lemma range7 (f : ℕ → ℝ) : ∑ g ∈ range 7, f g = ∑ g : Z7, f g.val := sum_range f

variable [Ctx] {k m a x b y l z : ℕ}

theorem seed (hm : k < 4 ∧ k % 3 = 0 ∧ m < 192 ∨ 0 < k ∧ k < 3 ∧ m < 16) (m5 : m ≠ 5) (hn : lev (g_group k m) ≤ n) (t0 : 0 < g_top k m n)
    (h0 : 0 < g_size k 0 ∧ a = 2 ^ (m % 4 / 3) * g_size k 0 ∧ x = m % 4 % 3)
    (h2 : 0 < g_size k 2 ∧ b = 2 ^ (m / 16 % 4 / 3) * g_size k 2 ∧ y = m / 16 % 4 % 3)
    (h1 : 0 < g_size k 1 ∧ l = 2 ^ (m / 4 % 4 / 3) * g_size k 1 ∧ z = m / 4 % 4 % 3)
    (H : c ≤ av x (g_tw m 0) fun u => av y (g_tw m 2) fun v => av z (g_tw m 1) fun w => log (W (min (k % 3) 1) a u b v l w + 1)) : c ≤ g_seed k m n := by
  have d (m) : m % 4 < 4 := Nat.mod_lt _ four_pos
  let S (F : Z7 → Z7 → Z7 → ℝ) := ws (m % 4) (g_tw m 0) fun u => ws (m / 4 % 4) (g_tw m 1) fun w => ws (m / 16 % 4) (g_tw m 2) (F u w)
  let M (F : Z7 → Z7 → Z7 → ℝ) (u w v) := F (mask (m % 4) u) (mask (m / 4 % 4) w) (mask (m / 16 % 4) v)
  let Y (u w v : Z7) := g_y k m u.val w.val v.val
  have eS (F) : S F = ∑ u, ∑ w, ∑ v, g_wt (m % 4) (g_tw m 0) u.val * g_wt (m / 4 % 4) (g_tw m 1) w.val * g_wt (m / 16 % 4) (g_tw m 2) v.val * F u w v := by
    simp only [S, ws, mul_sum, mul_assoc]
  have eM (d) (g : Z7) : g_mask d g.val = (mask d g).val := (apply_ite ZMod.val _ 0 g).symm
  have top : S (fun u w v => W (min (k % 3) 1) (g_size k 0) u (g_size k 2) v (g_size k 1) w ^ g_pow m / exp (M Y u w v)) ≤ g_top k m n := by
    simp only [eS, M, Y, ← eM, mul_div_assoc', mul_div_right_comm _ (_ ^ _)]
    --> ⊢ ∑ x, ∑ x_1, ∑ x_2, g_wt (m % 4) (g_tw m 0) (ZMod.val x) * g_wt (m / 4 % 4) (g_tw m 1) (ZMod.val x_1) * g_wt (m / 16 % 4) (g_tw m 2) (ZMod.val x_2) / rexp (g_y k m (g_mask (m % 4) (ZMod.val x)) (g_mask (m / 4 % 4) (ZMod.val x_1)) (g_mask (m / 16 % 4) (ZMod.val x_2))) * W (min (k % 3) 1) (g_size k 0) x (g_size k 2) x_2 (g_size k 1) x_1 ^ g_pow m ≤ g_top k m n
    obtain ⟨k4, e, h⟩ | ⟨k0, k3, h⟩ := hm
    --> k4 : k < 4;  e : k % 3 = 0;  h : m < 192
    · simpa only [g_kap, g_wts, if_neg m5, e, Nat.zero_min] using s3 k k4 e h0.1 m h n hn t0
    --> k0 : 0 < k;  k3 : k < 3;  h : m < 16
    refine le_trans (sum_le_sum fun u _ => sum_le_sum fun w _ => ?_) (s2 k k0 k3 h0.1 m h n hn t0)
    --> u : Z7;  x✝¹ : u ∈ univ;  w : Z7;  x✝ : w ∈ univ  ⊢ (long)
    rw [g_kap, g_wts, if_neg m5, Nat.mod_eq_of_lt k3, Nat.min_eq_right k0]
    exact le_of_eq <| Fintype.sum_eq_single 0 fun v hv => by simp [Nat.div_eq_of_lt h, g_wt.eq_1 0, hv]
  replace top : S (M fun u w v => W (min (k % 3) 1) a u b v l w ^ 1 / exp (Y u w v)) ≤ g_top k m n := by
    rw [h0.2.1, h1.2.1, h2.2.1]
    --> ⊢ S (M fun u w v => W (min (k % 3) 1) (2 ^ (m % 4 / 3) * g_size k 0) u (2 ^ (m / 16 % 4 / 3) * g_size k 2) v (2 ^ (m / 4 % 4 / 3) * g_size k 1) w ^ 1 / rexp (Y u w v)) ≤ g_top k m n
    refine (ws_le fun u => ws_le fun w => ws_double (z := (W (min (k % 3) 1) _ _ · · _ _)) (fun e => ?_) (d _) h2.1 (Y _ _) 1).trans ?_
    --> u w : Z7;  e : m / 16 % 4 = 3
    --> ⊢ Line fun x1 x2 => W (min (k % 3) 1) (2 ^ (m % 4 / 3) * g_size k 0) (mask (m % 4) u) x1 x2 (2 ^ (m / 4 % 4 / 3) * g_size k 1) (mask (m / 4 % 4) w)
    · rw [show min (k % 3) 1 = 0 by omega]
      --> ⊢ Line fun x1 x2 => W 0 (2 ^ (m % 4 / 3) * g_size k 0) (mask (m % 4) u) x1 x2 (2 ^ (m / 4 % 4 / 3) * g_size k 1) (mask (m / 4 % 4) w)
      exact funext₂ (T.swap _ _ _ _) ▸ (T.sys 0).last ..
    --> ⊢ (ws (m % 4) (g_tw m 0) fun u => ws (m / 4 % 4) (g_tw m 1) fun w => ws (m / 16 % 4) (g_tw m 2) fun g => W (min (k % 3) 1) (2 ^ (m % 4 / 3) * g_size k 0) (mask (m % 4) u) (g_size k 2) g (2 ^ (m / 4 % 4 / 3) * g_size k 1) (mask (m / 4 % 4) w) ^ (2 ^ (m / 16 % 4 / 3) * 1) / rexp (Y (mask (m % 4) u) (mask (m / 4 % 4) w) (mask (m / 16 % 4) g))) ≤ g_top k m n
    refine (ws_le fun u => (ws_comm ..).trans_le <| ws_le fun v =>
      ws_double (fun _ => (T.sys _).last ..) (d _) h1.1 (Y _ · _) _).trans ?_
    --> ⊢ (ws (m % 4) (g_tw m 0) fun u => ws (m / 16 % 4) (g_tw m 2) fun v => ws (m / 4 % 4) (g_tw m 1) fun g => W (min (k % 3) 1) (2 ^ (m % 4 / 3) * g_size k 0) (mask (m % 4) u) (g_size k 2) v (g_size k 1) g ^ (2 ^ (m / 4 % 4 / 3) * (2 ^ (m / 16 % 4 / 3) * 1)) / rexp (Y (mask (m % 4) u) (mask (m / 4 % 4) g) (mask (m / 16 % 4) v))) ≤ g_top k m n
    refine (ws_comm ..).trans_le <| (ws_le fun v => (ws_comm ..).trans_le <| ws_le fun w =>
      ws_double (fun _ => (T.sys _).first ..) (d _) h0.1 (Y · _ _) _).trans (le_trans (le_of_eq ?_) top)
    --> ⊢ (ws (m / 16 % 4) (g_tw m 2) fun v => ws (m / 4 % 4) (g_tw m 1) fun w => ws (m % 4) (g_tw m 0) fun g => W (min (k % 3) 1) (g_size k 0) g (g_size k 2) v (g_size k 1) w ^ (2 ^ (m % 4 / 3) * …) / rexp (Y (mask (m % 4) g) (mask (m / 4 % 4) w) (mask (m / 16 % 4) v))) = S fun u w v => W (min (k % 3) 1) (g_size k 0) u (g_size k 2) v (g_size k 1) w ^ g_pow m / rexp (M Y u w v)
    rw [g_pow, mul_one, mul_assoc]
    --> ⊢ (ws (m / 16 % 4) (g_tw m 2) fun v => ws (m / 4 % 4) (g_tw m 1) fun w => ws (m % 4) (g_tw m 0) fun g => … ^ (2 ^ (m % 4 / 3) * (2 ^ (m / 4 % 4 / 3) * 2 ^ (m / 16 % 4 / 3))) / …) = S fun u w v => … ^ (2 ^ (m % 4 / 3) * (2 ^ (m / 4 % 4 / 3) * 2 ^ (m / 16 % 4 / 3))) / rexp (M Y u w v)
    exact (ws_comm ..).trans ((congrArg _ (funext fun _ => ws_comm ..)).trans (ws_comm ..))
  replace H : c ≤ S (M fun u w v => log (W (min (k % 3) 1) a u b v l w + 1)) := by
    have t (i) (hi : i < 3 := by decide) : (g_tw m i : Z7) ≠ 0 := (by decide : ∀ k < 3, ∀ i < 3, (((k + 1) ^ i : ℕ) : Z7) ≠ 0) _ (by omega) i hi
    simp only [av_comm y z] at H
    --> H : c ≤ av x ↑(g_tw m 0) fun u => av z ↑(g_tw m 1) fun b_1 => av y ↑(g_tw m 2) fun x => log (W (min (k % 3) 1) a u b x l b_1 + 1)
    simpa only [h0.2.2, h1.2.2, h2.2.2, ws_av (d _) (t 0), ws_av (d _) (t 1), ws_av (d _) (t 2)] using H
  have one : (S fun _ _ _ => log (g_top k m n) - 1) = log (g_top k m n) - 1 := by
    have e (d t c) : (ws d t fun _ => c) = c := by rw [ws_eq, mean_const]; /-> ⊢ (if d < 2 then c else c) = c -/ exact ite_self _
    --> e : ∀ (d t : ℕ) (c : ℝ), (ws d t fun x => c) = c
    simp only [S, e]
  --> one : (S fun x x_1 x_2 => log (g_top k m n) - 1) = log (g_top k m n) - 1
  rw [← div_le_one t0] at top
  --> top : S (M fun u w v => W (min (k % 3) 1) a u b v l w ^ 1 / rexp (Y u w v)) / g_top k m n ≤ 1
  have on : g_group k m / 2 = k := by_contra fun h => t0.ne' (if_neg h)
  grw [H, g_seed, g_sum, g_sum, if_pos on, if_pos on, ← sub_add_cancel (log (g_top k m n)) 1, ← one]
  refine le_trans ?_ (add_le_add le_rfl (add_le_add le_rfl top))
  simp only [eS, range7, sum_div, ← sum_add_distrib, g_kap, g_wts, if_neg m5, eM, if_true, if_neg Nat.one_ne_zero]
  refine sum_le_sum fun u _ => sum_le_sum fun w _ => sum_le_sum fun v _ => ?_
  --> u : Z7;  x✝² : u ∈ univ;  w : Z7;  x✝¹ : w ∈ univ;  v : Z7;  x✝ : v ∈ univ  ⊢ (long)
  have p (d t g) : 0 ≤ g_wt d t g := by rw [g_wt, fuzz_eq]; /-> ⊢ 0 ≤ if d < 2 then ↑(if g = d * t % 7 then 1 else 0) else 1 / 7 -/ positivity
  have key {w Z t : ℝ} (y) (w0 : 0 ≤ w) (Z0 : 0 ≤ Z) (t0 : 0 < t) :
      w * log (Z + 1) ≤ w * y + w / exp y / t + (w * (log t - 1) + w * (Z ^ 1 / exp y) / t) := by
    have := log_le_sub_one_of_pos (x := (Z + 1) / exp y / t) (by positivity)
    --> this : log ((Z + 1) / rexp y / t) ≤ (Z + 1) / rexp y / t - 1
    rw [log_div (by positivity) t0.ne', log_div (by positivity) (exp_ne_zero y), log_exp] at this
    --> this : log (Z + 1) - y - log t ≤ (Z + 1) / rexp y / t - 1
    linear_combination w * this
  exact key _ (mul_nonneg (mul_nonneg (p ..) (p ..)) (p ..)) (((T.sys _).last ..).nonneg ..) t0

end

end Gap
end

section -- Gap.Split
/-! Translation by half of the ring splits each sector in two, with nearly equal weights, so the weight decays faster. -/

namespace Gap

open Real Numerics

set_option maxHeartbeats 100000

variable {z s : Seq} {Z S : Fam} {f f' : Z7 → ℝ} {a l m n : ℕ} {k δ : Z7} {W τ U L lo hi x4 x5 : ℝ} {P : Prop}

lemma spread {u v A B p : ℝ} (hp : 1 ≤ p) (u0 : 0 ≤ u) (v0 : 0 ≤ v) (B0 : 0 ≤ B) (hu : u ≤ A) (hv : v ≤ A) (h : u + v ≤ A + B) :
    u ^ p + v ^ p ≤ A ^ p + B ^ p := by
  obtain k | k := le_or_gt v B
  --> k : v ≤ B
  · gcongr
  --> k : B < v
  obtain k' | k' := le_or_gt u B
  --> k' : u ≤ B
  · rw [add_comm]; /-> ⊢ v ^ p + u ^ p ≤ A ^ p + B ^ p -/ gcongr
  --> k' : B < u
  have s {x} := (convexOn_rpow hp).secant_mono_aux1 (y := x) B0 (u0.trans hu)
  --> s : ∀ {x : ℝ}, B < x → x < A → (A - B) * x ^ p ≤ (A - x) * B ^ p + (x - B) * A ^ p
  have : B ^ p ≤ A ^ p := by grw [k, hv]
  refine le_of_mul_le_mul_left ?_ (sub_pos.2 (k.trans_le hv))
  --> ⊢ (A - B) * (u ^ p + v ^ p) ≤ (A - B) * (A ^ p + B ^ p)
  linear_combination s k (by linarith) + s k' (by linarith) + mul_le_mul_of_nonneg_left h (sub_nonneg.2 this)

lemma Pos.le_rpow {t} (h : Pos t) (hm : 0 < m) (hl : m ≤ l) : t l ≤ t m ^ ((m : ℝ)⁻¹ * l) := by
  have p := h.nonneg hm
  --> p : 0 ≤ t m
  have e := rpow_inv_natCast_pow p hm.ne'
  --> e : (t m ^ (↑m)⁻¹) ^ m = t m
  rw [rpow_mul_natCast p, ← pow_mul_pow_sub _ hl, e]
  --> ⊢ t l ≤ t m * (t m ^ (↑m)⁻¹) ^ (l - m)
  exact h.decay hm hl (h.top_le hm (by positivity) e.ge)

lemma abs_mean (h : ∀ g, |f g| ≤ f' g) : |mean f| ≤ mean f' := by
  grw [← mean_le h, mean, abs_div, Finset.abs_sum_le_sum_abs, Nat.abs_ofNat, mean]

lemma exp_mean : exp (mean f) ≤ mean fun g => exp (f g) := by
  refine le_of_eq_of_le ?_ (mean_le (f := fun g => exp (mean f) * (f g - mean f + 1)) fun g => by grw [add_one_le_exp, ← exp_add, add_sub_cancel])
  --> ⊢ rexp (mean f) = mean fun g => rexp (mean f) * (f g - mean f + 1)
  simp [mean_mul, mean_add, mean_sub, mean_const]

def Halves (z s : Seq) : Prop := Good z ∧ ∃ p q, Good p ∧ Spec q ∧ lam z = lam p ∧ z = p + q ∧ s = p - q

lemma sec_add : sec (z + s) k l = sec z k l + sec s k l := by simp only [sec, Pi.add_apply, mul_add, mean_add]
lemma sec_sub : sec (z - s) k l = sec z k l - sec s k l := by simp only [sec, Pi.sub_apply, mul_sub, mean_sub]

lemma Split.succ (h : Split z s) (L : Line z) : Halves (z · · + 1) (s · · + 1) := by
  have p := Line.succ ⟨h.even, fun c g => by linarith [h.3 c g, L.2 c g]⟩
  --> p : Good fun x1 x2 => (z x1 x2 + s x1 x2) / 2 + 1
  refine ⟨L.succ, _, _, p, h.odd, (L.succ.neutral.top_mono (C := 2) p.neutral fun c _ => ?_).antisymm
    (p.neutral.top_mono (C := 1) L.succ.neutral fun c hc => ?_), ?_, ?_⟩
  --> c : ℕ;  x✝ : 0 < c
  --> ⊢ avg (fun x1 x2 => z x1 x2 + 1) c ≤ 2 * avg (fun x1 x2 => (z x1 x2 + s x1 x2) / 2 + 1) c
  · exact (mean_le fun g => by linarith [h.3 c g]).trans_eq mean_mul
  --> c : ℕ;  hc : 0 < c
  --> ⊢ avg (fun x1 x2 => (z x1 x2 + s x1 x2) / 2 + 1) c ≤ 1 * avg (fun x1 x2 => z x1 x2 + 1) c
  · rw [one_mul, ← sub_nonneg, ← mean_sub]
    --> ⊢ 0 ≤ mean fun g => (fun x1 x2 => z x1 x2 + 1) c g - (fun x1 x2 => (z x1 x2 + s x1 x2) / 2 + 1) c g
    exact (h.odd.neutral.nonneg hc).trans (mean_le fun _ => by linarith)
  --> ⊢ (fun x1 x2 => z x1 x2 + 1) = (fun x1 x2 => (z x1 x2 + s x1 x2) / 2 + 1) + fun c g => (z c g - s c g) / 2
  all_goals ext; simp only [Pi.add_apply, Pi.sub_apply]; ring

lemma Halves.near (h : Halves z s) (ha : 0 < a) (g) : |avg s a - lam z ^ a| ≤ avg z a - lam z ^ a ∧ |s a g - avg s a| ≤ z a 0 - avg z a := by
  obtain ⟨-, p, q, hp, hq, e, rfl, rfl⟩ := h
  --> p q : Seq;  hp : Good p;  hq : Spec q;  e : lam (p + q) = lam p
  --> ⊢ |avg (p - q) a - lam (p + q) ^ a| ≤ avg (p + q) a - lam (p + q) ^ a ∧ |(p - q) a g - avg (p - q) a| ≤ (p + q) a 0 - avg (p + q) a
  have ⟨_, _⟩ := abs_le.1 (hp.near ha g)
  --> left✝ : -(p a 0 - avg p a) ≤ p a g - avg p a;  right✝ : p a g - avg p a ≤ p a 0 - avg p a
  have ⟨_, _⟩ := abs_le.1 (hq.near ha g)
  --> left✝ : -(q a 0 - avg q a) ≤ q a g - avg q a;  right✝ : q a g - avg q a ≤ q a 0 - avg q a
  simp only [e, show avg (p + q) a = _ from mean_add, show avg (p - q) a = _ from mean_sub, Pi.add_apply, Pi.sub_apply, abs_le]
  --> ⊢ (-(mean (p a) + mean (q a) - lam p ^ a) ≤ mean (p a) - mean (q a) - lam p ^ a ∧ mean (p a) - mean (q a) - lam p ^ a ≤ mean (p a) + mean (q a) - lam p ^ a) ∧ -(p a 0 + q a 0 - (mean (p a) + mean (q a))) ≤ p a g - q a g - (mean (p a) - mean (q a)) ∧ p a g - q a g - (mean (p a) - mean (q a)) ≤ p a 0 + q a 0 - (mean (p a) + mean (q a))
  refine ⟨⟨?_, ?_⟩, ?_, ?_⟩ <;> linarith [hp.neutral.pow_le ha, hq.neutral.nonneg ha]

lemma Halves.decay (h : Halves z s) (hm : 0 < m) (hl : m ≤ l) (h1 : wt z m k ≤ W)
    (h2 : |(sec s k m - if k = 0 then lam z ^ m else 0) / lam z ^ m| ≤ τ) : wt z l k ≤ g_split W τ m l := by
  obtain ⟨H, p, q, hp, hq, e, rfl, rfl⟩ := h
  --> p q : Seq;  hp : Good p;  hq : Spec q;  h1 : wt (p + q) m k ≤ W;  H : Good (p + q)
  --> e : lam (p + q) = lam p
  --> h2 : |(sec (p - q) k m - if k = 0 then lam (p + q) ^ m else 0) / lam (p + q) ^ m| ≤ τ
  --> ⊢ wt (p + q) l k ≤ g_split W τ m l
  have E (c) : wt (p + q) c k = wt p c k + sec q k c / lam p ^ c := by rw [H.wt_eq, hp.wt_eq, e, sec_add]; /-> ⊢ (sec p k c + sec q k c - if k = 0 then lam p ^ c else 0) / lam p ^ c = (sec p k c - if k = 0 then lam p ^ c else 0) / lam p ^ c + sec q k c / lam p ^ c -/ ring
  have R {x : ℝ} (h : 0 ≤ x) : x ^ ((m : ℝ)⁻¹ * l) ≤ g_root x m ^ l := by
    grw [rpow_mul_natCast h, le_of_abs_le (abs_rpow_le_exp_log_mul ..)]; /-> ⊢ rexp (log x * (↑m)⁻¹) ^ l ≤ g_root x m ^ l -/ rfl
  rw [e, sec_sub, sub_right_comm, sub_div, ← hp.wt_eq, abs_le] at h2
  --> h2 : -τ ≤ wt p m k - sec q k m / lam p ^ m ∧ wt p m k - sec q k m / lam p ^ m ≤ τ
  replace hq := (hq.pos k).div hp.l0.le
  --> hq : Pos fun c => sec q k c / lam p ^ c
  have u := hp.wt_nonneg hm k
  --> u : 0 ≤ wt p m k
  have v := hq.nonneg hm
  --> v : 0 ≤ sec q k m / lam p ^ m
  rw [E] at h1 ⊢
  --> h1 : wt p m k + sec q k m / lam p ^ m ≤ W  ⊢ wt p l k + sec q k l / lam p ^ l ≤ g_split W τ m l
  grw [(hp.wt_pos k).le_rpow hm hl, hq.le_rpow hm hl, g_split, ← R, ← R]
  --> ⊢ wt p m k ^ ((↑m)⁻¹ * ↑l) + (sec q k m / lam p ^ m) ^ ((↑m)⁻¹ * ↑l) ≤ min W ((W + τ) / 2) ^ ((↑m)⁻¹ * ↑l) + (W + W / 1024 - min W ((W + τ) / 2)) ^ ((↑m)⁻¹ * ↑l)
  apply spread (by grw [← hl, inv_mul_cancel₀ (by positivity)]) u v
  all_goals try apply le_min
  --> ⊢ 0 ≤ W + W / 1024 - min W ((W + τ) / 2)
  all_goals linarith only [h1, h2.1, h2.2, u, v, min_le_left W ((W + τ) / 2)]

lemma le_tau {x y : ℝ} [Decidable P] (h : |x - if P then exp L else 0| ≤ U - exp L) (h1 : lo ≤ y) (h2 : y ≤ hi) :
    |(x - if P then exp y else 0) / exp y| ≤ g_tau U L lo hi := by
  have := (exp_nonneg L).trans (sub_nonneg.1 ((abs_nonneg _).trans h))
  --> this : 0 ≤ U
  grw [g_tau, h1, ← h2, abs_div, abs_exp, div_le_iff₀ (exp_pos y), add_mul, max_mul_of_nonneg _ _ (exp_nonneg y), exp_sub]
  --> ⊢ |x - if P then rexp y else 0| ≤ (U / rexp y - 1) * rexp y + max (0 * rexp y) ((2 - 2 * (rexp L / rexp y)) * rexp y)
  simp only [sub_mul, mul_assoc, div_mul_cancel₀ _ (exp_ne_zero y), abs_le] at h ⊢
  --> h : (-(U - rexp L) ≤ x - if P then rexp L else 0) ∧ (x - if P then rexp L else 0) ≤ U - rexp L
  --> ⊢ (-(U - 1 * rexp y + max (0 * rexp y) (2 * rexp y - 2 * rexp L)) ≤ x - if P then rexp y else 0) ∧ (x - if P then rexp y else 0) ≤ U - 1 * rexp y + max (0 * rexp y) (2 * rexp y - 2 * rexp L)
  generalize e : max (_ : ℝ) _ = M
  --> M : ℝ;  e : max (0 * rexp y) (2 * rexp y - 2 * rexp L) = M
  --> ⊢ (-(U - 1 * rexp y + M) ≤ x - if P then rexp y else 0) ∧ (x - if P then rexp y else 0) ≤ U - 1 * rexp y + M
  replace e := max_le_iff.1 e.le
  --> e : 0 * rexp y ≤ M ∧ 2 * rexp y - 2 * rexp L ≤ M
  split_ifs at h ⊢ <;> constructor <;> linarith only [e.1, e.2, h.1, h.2]

lemma Good.exp_lg (h : Good z) : exp (a * lg z 0 0) = lam z ^ a := by rw [exp_nat_mul, lg, if_pos rfl, exp_log h.l0]

lemma Sheared.near (H : Sheared Halves Z S P) (ha : 0 < a) (hm : 0 < m) (hn : n < 2) (h4 : avg (Z a 0) (2 * m) ≤ x4)
    (h5 : avg (Z a 0) (2 * m) ≤ x5 ∨ n = 0 ∧ δ ≠ 0 ∧ P ∧ (mean fun g => avg (Z a g) (2 * m)) ≤ x5)
    (h6 : ∀ u, L ≤ a * av (2 + n) u fun g => lg (Z · · (2 * m) g) 0 0) :
    |sec (S a δ) (pt n k) m - if pt n k = 0 then exp L else 0| ≤ (x4 + 5 * x5) / 6 - exp L := by
  have N (g) := (H.1 m g hm).2.near ha
  --> N : ∀ (g g_1 : Z7), |avg (fun x1 x2 => S x1 x2 m g) a - (lam fun x1 x2 => Z x1 x2 (2 * m) (2 * g)) ^ a| ≤ avg (fun x1 x2 => Z x1 x2 (2 * m) (2 * g)) a - (lam fun x1 x2 => Z x1 x2 (2 * m) (2 * g)) ^ a ∧ |S a g_1 m g - avg (fun x1 x2 => S x1 x2 m g) a| ≤ Z a 0 (2 * m) (2 * g) - avg (fun x1 x2 => Z x1 x2 (2 * m) (2 * g)) a
  have E (g) := (H.1 m g hm).2.1.exp_lg (a := a)
  --> E : ∀ (g : Z7), rexp (↑a * lg (fun x1 x2 => Z x1 x2 (2 * m) (2 * g)) 0 0) = (lam fun x1 x2 => Z x1 x2 (2 * m) (2 * g)) ^ a
  have two := mean_unit (u := 2) (by decide)
  --> two : ∀ (f : Z7 → ℝ), (mean fun g => f (2 * g)) = mean f
  simp only [← av_mul, ← exp_le_exp (x := L)] at h6
  --> h6 : ∀ (u : Z7), rexp L ≤ rexp (av (2 + n) u fun g => ↑a * lg (fun x1 x2 => Z x1 x2 (2 * m) g) 0 0)
  rw [avg, ← two] at h4 h5
  --> h4 : (mean fun g => Z a 0 (2 * m) (2 * g)) ≤ x4
  --> h5 : (mean fun g => Z a 0 (2 * m) (2 * g)) ≤ x5 ∨ n = 0 ∧ δ ≠ 0 ∧ P ∧ (mean fun g => avg (Z a g) (2 * m)) ≤ x5
  interval_cases n
  --> hn : 0 < 2
  --> h5 : (mean fun g => Z a 0 (2 * m) (2 * g)) ≤ x5 ∨ 0 = 0 ∧ δ ≠ 0 ∧ P ∧ (mean fun g => avg (Z a g) (2 * m)) ≤ x5
  --> h6 : ∀ (u : Z7), rexp L ≤ rexp (av (2 + 0) u fun g => ↑a * lg (fun x1 x2 => Z x1 x2 (2 * m) g) 0 0)
  --> ⊢ |sec (S a δ) (pt 0 k) m - if pt 0 k = 0 then rexp L else 0| ≤ (x4 + 5 * x5) / 6 - rexp L
  · replace h6 := (h6 0).trans exp_mean
    --> h6 : rexp L ≤ mean fun g => rexp (↑a * lg (fun x1 x2 => Z x1 x2 (2 * m) g) 0 0)
    rw [← two, funext E] at h6
    --> h6 : rexp L ≤ mean fun x => (lam fun x1 x2 => Z x1 x2 (2 * m) (2 * x)) ^ a
    have h1 := abs_mean fun g => (N g 0).1
    --> h1 : |mean fun g => avg (fun x1 x2 => S x1 x2 m g) a - (lam fun x1 x2 => Z x1 x2 (2 * m) (2 * g)) ^ a| ≤ mean fun g => avg (fun x1 x2 => Z x1 x2 (2 * m) (2 * g)) a - (lam fun x1 x2 => Z x1 x2 (2 * m) (2 * g)) ^ a
    have h2 (δ) := abs_mean fun g => (N g δ).2
    --> h2 : ∀ (δ : Z7), |mean fun g => S a δ m g - avg (fun x1 x2 => S x1 x2 m g) a| ≤ mean fun g => Z a 0 (2 * m) (2 * g) - avg (fun x1 x2 => Z x1 x2 (2 * m) (2 * g)) a
    rw [mean_comm, ← two fun _ => mean fun _ => Z ..] at h5
    --> h5 : … ∨ 0 = 0 ∧ δ ≠ 0 ∧ P ∧ (mean fun g => mean fun x => Z a x (2 * m) (2 * g)) ≤ x5
    simp only [pt_zero, sec_zero, if_true, mean_sub, abs_le, avg, ← mean_comm (S a · m)] at h1 h2 ⊢
    --> h1 : (-((mean fun g => mean fun x2 => Z a x2 (2 * m) (2 * g)) - mean fun g => …) ≤ (mean fun a_1 => mean (S a a_1 m)) - mean fun g => …) ∧ ((mean fun a_1 => mean (S a a_1 m)) - mean fun g => (lam fun x1 x2 => Z x1 x2 (2 * m) (2 * g)) ^ a) ≤ (mean fun g => mean fun x2 => Z a x2 (2 * m) (2 * g)) - mean fun g => (lam fun x1 x2 => Z x1 x2 (2 * m) (2 * g)) ^ a
    --> h2 : ∀ (δ : Z7), (-((mean fun g => Z a 0 (2 * m) (2 * g)) - mean fun g => mean fun x2 => Z a x2 (2 * m) (2 * g)) ≤ mean (S a δ m) - mean fun a_1 => mean (S a a_1 m)) ∧ (mean (S a δ m) - mean fun a_1 => mean (S a a_1 m)) ≤ (mean fun g => Z a 0 (2 * m) (2 * g)) - mean fun g => mean fun x2 => Z a x2 (2 * m) (2 * g)
    --> ⊢ -((x4 + 5 * x5) / 6 - rexp L) ≤ mean (S a δ m) - rexp L ∧ mean (S a δ m) - rexp L ≤ (x4 + 5 * x5) / 6 - rexp L
    obtain h5 | ⟨-, d, p, h5⟩ := h5
    --> h5 : (mean fun g => Z a 0 (2 * m) (2 * g)) ≤ x5
    · constructor <;> linarith only [h1.1, h1.2, (h2 δ).1, (h2 δ).2, h4, h5, h6]
    --> d : δ ≠ 0;  p : P;  h5 : (mean fun g => mean fun x => Z a x (2 * m) (2 * g)) ≤ x5
    have := mean_six (f := fun g => mean (S a g m)) (fun g hg => (mean_unit hg _).symm.trans (congrArg _ (funext (by simpa using H.2 p g hg a 1 m)))) δ
    --> this : (7 * mean fun g => mean (S a g m)) = mean (S a 0 m) + 6 * mean (S a (pt 1 δ) m)
    rw [pt_one d] at this
    --> this : (7 * mean fun g => mean (S a g m)) = mean (S a 0 m) + 6 * mean (S a δ m)
    constructor <;> linarith only [h1.1, h1.2, (h2 0).1, (h2 0).2, h4, h5, h6, this]
  --> hn : 1 < 2
  --> h5 : (mean fun g => Z a 0 (2 * m) (2 * g)) ≤ x5 ∨ 1 = 0 ∧ δ ≠ 0 ∧ P ∧ (mean fun g => avg (Z a g) (2 * m)) ≤ x5
  --> h6 : ∀ (u : Z7), rexp L ≤ rexp (av (2 + 1) u fun g => ↑a * lg (fun x1 x2 => Z x1 x2 (2 * m) g) 0 0)
  --> ⊢ |sec (S a δ) (pt 1 k) m - if pt 1 k = 0 then rexp L else 0| ≤ (x4 + 5 * x5) / 6 - rexp L
  rw [← mean_co_mul, sec, ← mean_sub]
  --> ⊢ |mean fun g => co (g / pt 1 k) * S a δ m g - co (g / pt 1 k) * rexp L| ≤ (x4 + 5 * x5) / 6 - rexp L
  refine (abs_mean (f' := fun g => Z a 0 (2 * m) (2 * g) - exp L) fun g => ?_).trans ?_
  --> g : Z7  ⊢ |co (g / pt 1 k) * S a δ m g - co (g / pt 1 k) * rexp L| ≤ Z a 0 (2 * m) (2 * g) - rexp L
  · have := (h6 (2 * g)).trans_eq (E g)
    --> this : rexp L ≤ (lam fun x1 x2 => Z x1 x2 (2 * m) (2 * g)) ^ a
    obtain ⟨⟨_, _⟩, _, _⟩ := (N g δ).imp abs_le.1 abs_le.1
    --> left✝¹ : -(avg (fun x1 x2 => Z x1 x2 (2 * m) (2 * g)) a - (lam fun x1 x2 => Z x1 x2 (2 * m) (2 * g)) ^ a) ≤ avg (fun x1 x2 => S x1 x2 m g) a - (lam fun x1 x2 => Z x1 x2 (2 * m) (2 * g)) ^ a
    --> right✝¹ : avg (fun x1 x2 => S x1 x2 m g) a - (lam fun x1 x2 => Z x1 x2 (2 * m) (2 * g)) ^ a ≤ avg (fun x1 x2 => Z x1 x2 (2 * m) (2 * g)) a - (lam fun x1 x2 => Z x1 x2 (2 * m) (2 * g)) ^ a
    --> left✝ : -(Z a 0 (2 * m) (2 * g) - avg (fun x1 x2 => Z x1 x2 (2 * m) (2 * g)) a) ≤ S a δ m g - avg (fun x1 x2 => S x1 x2 m g) a
    --> right✝ : S a δ m g - avg (fun x1 x2 => S x1 x2 m g) a ≤ Z a 0 (2 * m) (2 * g) - avg (fun x1 x2 => Z x1 x2 (2 * m) (2 * g)) a
    grw [← mul_sub, abs_mul, abs_co, one_mul, abs_le]
    --> ⊢ -(Z a 0 (2 * m) (2 * g) - rexp L) ≤ S a δ m g - rexp L ∧ S a δ m g - rexp L ≤ Z a 0 (2 * m) (2 * g) - rexp L
    constructor <;> linarith
  --> ⊢ (mean fun g => Z a 0 (2 * m) (2 * g) - rexp L) ≤ (x4 + 5 * x5) / 6 - rexp L
  rw [mean_sub, mean_const]
  --> ⊢ (mean fun g => Z a 0 (2 * m) (2 * g)) - rexp L ≤ (x4 + 5 * x5) / 6 - rexp L
  linarith only [h4, h5.resolve_right (nomatch ·.1)]

end Gap
end

section -- Gap.Temple
/-! The three levels of Temple's inequality. -/

namespace Gap

open Finset Real Numerics Ctx

noncomputable section

set_option maxHeartbeats 100000

variable {k j a b c e l m x : ℕ} {u : Z7} {z m0 m2 m0a m0b m1 m2a m2b : Seq} {t : ℕ → ℝ} {Z : Fam}
  {lo hi d r U U' M L β σ ρ μ x1 x2 x3 x4 : ℝ}

lemma pow_of_sqrt (h0 : 0 < lo) (h : lo ≤ √r) (c) : lo ^ (2 * c) ≤ r ^ c := by
  grw [pow_mul, (le_sqrt' h0).1 h]

lemma second (hc : 0 < c) (h0 : 0 < lo) (h : lo ≤ √(top t)) (H : t c ≤ r) : t c - top t ^ c ≤ (g_second r lo c ^ 2) ^ c := by
  grw [← pow_mul, g_second, ← le_root (by omega), H, pow_of_sqrt h0 h]

lemma closed (ok : -1000 < g_temple a r β ρ μ) (H : β ≤ exp (L / 2) → (exp (L / 2) + β) * ρ ≤ exp (L / 2) * β + μ) :
    L / a + r ≤ g_temple a r β ρ μ := guard ok fun h _ => by
  --> ⊢ L / ↑a + r ≤ 2 * log (max β (ρ + (μ - ρ ^ 2) / (ρ - β))) / ↑a + r
  suffices h : exp (L / 2) ≤ max β (ρ + (μ - ρ ^ 2) / (ρ - β)) by grw [← h, log_exp, mul_div_cancel₀ _ two_ne_zero]
  refine le_max_iff.2 ((le_total _ _).imp_right fun e => ?_)
  --> e : β ≤ rexp (L / 2)  ⊢ rexp (L / 2) ≤ ρ + (μ - ρ ^ 2) / (ρ - β)
  rw [← sub_le_iff_le_add', le_div_iff₀ (sub_pos.2 h)]
  --> ⊢ (rexp (L / 2) - ρ) * (ρ - β) ≤ μ - ρ ^ 2
  linarith [H e]

lemma le_mu {A B p q : ℝ} (A0 : 0 ≤ A) (p0 : 0 ≤ p) (q0 : 0 ≤ q) (h : p + q ≤ r) :
    A * exp p + B * exp q ≤ 2 * g_mu A B r := by
  have M0 := A0.trans (le_max_left A B)
  --> M0 : 0 ≤ max A B
  replace p0 := sub_nonneg.2 (one_le_exp p0)
  --> p0 : 0 ≤ rexp p - 1
  replace q0 := sub_nonneg.2 (one_le_exp q0)
  --> q0 : 0 ≤ rexp q - 1
  grw [g_mu, ← h, exp_add]
  --> ⊢ A * rexp p + B * rexp q ≤ 2 * ((A + B + max A B * (rexp p * rexp q - 1)) / 2)
  linarith [mul_nonneg M0 (mul_nonneg p0 q0), mul_le_mul_of_nonneg_left (le_max_left A B) p0,
    mul_le_mul_of_nonneg_left (le_max_right A B) q0]

lemma Spec.le_av (h : Spec z) (hx : x = 0 ∨ x = 2) (hc : 0 < c) (h0 : 0 < lo) (H : lo ≤ √(lam z)) :
    lo ^ (2 * c) ≤ av x 0 (z c) := by
  grw [pow_of_sqrt h0 H, h.neutral.pow_le hc]
  --> ⊢ avg z c ≤ av x 0 (z c)
  obtain rfl | rfl := hx
  --> ⊢ avg z c ≤ av 0 0 (z c)
  exacts [h.avg_le hc, le_rfl]

lemma Line.av (h : Line z) (hx : x = 0 ∨ x = 2) : Pos (av x 0 <| z ·) ∧ top (av x 0 <| z ·) = lam z := by
  obtain rfl | rfl := hx
  --> ⊢ (Pos fun x => Gap.av 0 0 (z x)) ∧ (top fun x => Gap.av 0 0 (z x)) = lam z
  exacts [⟨h.all, h.top_all⟩, ⟨h.neutral, rfl⟩]

/-- The logarithm of the top eigenvalue. -/
abbrev lt (z : Seq) : ℝ := lg (z · · + 1) 0 0

lemma Line.exp_lt (h : Line z) : exp (lt z) = top (avg z · + 1) :=
  (exp_log h.succ.l0).trans (congrArg top (funext fun _ => by rw [avg, mean_add, mean_const]))

lemma Line.sheared (h : Line z) (p : Pos t) (r1 : 1 ≤ r) (H : ∀ l, 0 < l → avg z l ≤ r * t l) :
    exp (lt z / 2) ≤ √(top (t · + 1)) := by
  grw [exp_half, h.exp_lt, h.neutral.succ.top_mono (C := r) p.succ fun l hl => by linarith [H l hl]]

lemma Plane.ray {N} (h : Plane Z N m0a m0b m1 m2a m2b) (hZ : ∀ c g, Line (Z c g)) (hc : 0 < c) (g) :
    m2a c g ≤ exp (lt (Z c g)) * m0a c g ∧ m2b c g ≤ exp (lt (Z c g)) * m0b c g := by
  have := ((h.mom g hc).succ le_rfl).ray
  --> this : m2a c g + 0 ≤ (top fun x => avg (Z c g) x + 1) * (m0a c g + 0) ∧ m2b c g + 0 ≤ (top fun x => avg (Z c g) x + 1) * (m0b c g + 0) ∧ (m1 c g + 0) ^ 2 ≤ (m2a c g + 0) * (m0b c g + 0)
  simp only [add_zero, (hZ ..).exp_lt] at this ⊢
  --> this : m2a c g ≤ (top fun x => avg (Z c g) x + 1) * m0a c g ∧ m2b c g ≤ (top fun x => avg (Z c g) x + 1) * m0b c g ∧ m1 c g ^ 2 ≤ m2a c g * m0b c g
  --> ⊢ m2a c g ≤ (top fun x => avg (Z c g) x + 1) * m0a c g ∧ m2b c g ≤ (top fun x => avg (Z c g) x + 1) * m0b c g
  exact ⟨this.1, this.2.1⟩

variable [Ctx]

abbrev Used (k n : ℕ) : Prop := k < c_planes ∧ n < c_level k

lemma Used.ok (h : Used k 0) : 0 < c_lo1 k ∧ ∀ j < 2, g_beta k j < c_lo0 k j ∧ (c_level k = 1 ∨ 0 < c_lo2 k j ∧ 0 < c_q k j) :=
  (F.2.1 k h.1).resolve_left h.2.ne'

namespace Half

variable (h : Half (numbers k) j m0 m2) (hk : Used k 0) (hj : j < 2)
include h hk hj

lemma av0 (hx : x = 0 ∨ x = 2) (hc : 0 < c) :
    c_lo0 k j ^ (2 * c) ≤ av x 0 (m0 c) ∧ av x 0 (m0 c) ≤ g_m0 k j (1 - x) c ∧ 0 < g_m0 k j (1 - x) c := by
  have b := (hk.ok.2 j hj).1
  --> b : g_beta k j < c_lo0 k j
  have l0 := (root_pos ..).trans b
  --> l0 : 0 < c_lo0 k j
  have h1 := h.l0.le_av hx hc l0 h.trial.low.1
  --> h1 : c_lo0 k j ^ (2 * c) ≤ av x 0 (m0 c)
  refine (fun h => ⟨h1, h, (pow_pos l0 _).trans_le (h1.trans h)⟩) ?_
  --> ⊢ av x 0 (m0 c) ≤ g_m0 k j (1 - x) c
  have o := F.1.1
  --> o : 0 < g_omega
  have e (n c) : g_excess k j n c = c_X k j * c_b k j n ^ (2 * (c - 1)) := by rw [g_excess, fuzz_eq, mul_one]
  have s := h.trial.high (β := g_beta k j) o (root_pos ..) (by
    --> ⊢ avg m0 g_omega - top (avg m0) ^ g_omega ≤ (g_beta k j ^ 2) ^ g_omega
    grw [← pow_mul, g_beta, ← le_root (by omega), e]
    --> ⊢ avg m0 g_omega - top (avg m0) ^ g_omega ≤ c_X k j * c_b k j 0 ^ (2 * (g_omega - 1))
    exact sub_le_iff_le_add'.2 (h.neutral _ o)) b
  --> s : √(top (avg m0)) ≤ (numbers k).hi0 j + (numbers k).d0 j / ((numbers k).lo0 j - g_beta k j)
  grw [g_m0, g_sigma, if_pos hk.2, fuzz_eq, mul_one, ← s, pow_mul, sq_sqrt h.l0.neutral.top_nonneg, e]
  --> ⊢ av x 0 (m0 c) ≤ top (avg m0) ^ c + c_X k j * c_b k j (1 - x) ^ (2 * (c - 1))
  obtain rfl | rfl := hx
  --> h1 : c_lo0 k j ^ (2 * c) ≤ av 0 0 (m0 c)
  --> ⊢ av 0 0 (m0 c) ≤ top (avg m0) ^ c + c_X k j * c_b k j (1 - 0) ^ (2 * (c - 1))
  exacts [(h.all c hc).trans_eq (by rw [h.l0.top_all]), h.neutral c hc]

lemma room (k2 : 1 < c_level k) (hc : 0 < c) (hT : Try (avg m2) (c_lo2 k j) hi d) {Λ : Z7 → ℝ}
    (H : ∀ g, m2 c g ≤ exp (Λ g) * m0 c g) (h1 : ∀ g, Λ g ≤ U) (h2 : mean Λ ≤ M) (h3 : ∀ g, -Λ g ≤ L)
    (r0 : 0 < r) (r1 : r ≤ 1) (r2 : r ≤ g_room k j c U M L) :
    0 ≤ √(lam m2) / c_lo2 k j - 1 ∧ √(lam m2) / c_lo2 k j - 1 ≤ (hi / c_lo2 k j + c_q k j * d - 1) / r := by
  have ⟨l0, q0⟩ := (hk.ok.2 j hj).2.resolve_left k2.ne'
  --> l0 : 0 < c_lo2 k j;  q0 : 0 < c_q k j
  have ⟨(a1 : _ ≤ avg m0 c), (a2 : mean (m0 c) ≤ g_m0 k j 0 c), _⟩ := h.av0 hk hj (.inr rfl) hc
  --> a1 : c_lo0 k j ^ (2 * c) ≤ avg m0 c;  a2 : mean (m0 c) ≤ g_m0 k j 0 c
  --> right✝ : 0 < g_m0 k j (1 - 2) c
  have a3 : m0 c 0 ≤ g_m0 k j 1 c := (h.av0 hk hj (.inl rfl) hc).2.1
  rw [g_room] at r2
  --> r2 : r ≤ c_q k j * c_lo2 k j * (c_lo2 k j - g_second (rexp U * g_m0 k j 0 c - rexp (-L) * max 0 (2 * c_lo0 k j ^ (2 * c) - g_m0 k j 1 c) * (U - M)) (c_lo2 k j) c)
  set w := max 0 (2 * c_lo0 k j ^ (2 * c) - g_m0 k j 1 c)
  have w0 : 0 ≤ w := le_max_left ..
  have e (g) : m2 c g ≤ exp U * m0 c g - exp (-L) * w * (U - Λ g) := by
    have w1 : w ≤ m0 c g := max_le (h.l0.nonneg ..) (by linarith [neg_le_of_abs_le (h.l0.near hc g)])
    have := w0.trans w1
    --> this : 0 ≤ m0 c g
    have := sub_nonneg.2 (h1 g)
    --> this : 0 ≤ U - Λ g
    grw [H, neg_le.1 (h3 g), w1, ← sub_add_cancel U (Λ g), exp_add, ← add_one_le_exp (U - _)]
    --> ⊢ rexp (Λ g) * m0 c g ≤ (U - Λ g + 1) * rexp (Λ g) * m0 c g - rexp (Λ g) * m0 c g * (U - Λ g + Λ g - Λ g)
    linarith
  replace e := mean_le e
  --> e : mean (m2 c) ≤ mean fun g => rexp U * m0 c g - rexp (-L) * w * (U - Λ g)
  grw [mean_sub, mean_mul, mean_mul, mean_sub, mean_const, a2, h2] at e
  --> e : mean (m2 c) ≤ rexp U * g_m0 k j 0 c - rexp (-L) * w * (U - M)
  have ⟨t1, t2, t3⟩ := hT.low
  --> t1 : c_lo2 k j ≤ √(top (avg m2));  t2 : c_lo2 k j ≤ hi;  t3 : 0 ≤ d
  have β0 := pos_of_mul_pos_right (r0.trans_le r2) (by positivity)
  --> β0 : 0 < c_lo2 k j - g_second (rexp U * g_m0 k j 0 c - rexp (-L) * w * (U - M)) (c_lo2 k j) c
  refine ⟨sub_nonneg.2 ((one_le_div l0).2 t1), ?_⟩
  --> ⊢ √(lam m2) / c_lo2 k j - 1 ≤ (hi / c_lo2 k j + c_q k j * d - 1) / r
  rw [← div_le_iff₀' (by positivity)] at r2
  --> r2 : r / (c_q k j * c_lo2 k j) ≤ c_lo2 k j - …
  grw [hT.high hc (β := g_second ..) (root_pos ..) (second hc l0 t1 e) (sub_pos.1 β0), ← r2, add_sub_right_comm,
    add_div _ _ r, ← le_div_self (sub_nonneg.2 ((one_le_div l0).2 t2)) r0 r1]
  --> ⊢ (hi + d / (r / (c_q k j * c_lo2 k j))) / c_lo2 k j - 1 ≤ hi / c_lo2 k j - 1 + c_q k j * d / r
  exact le_of_eq (by field)

lemma av2 (k2 : 1 < c_level k) (hx : x = 0 ∨ x = 2) (hc : 0 < c) (ha : c ≤ a) (hT : Try (avg m2) (c_lo2 k j) hi d)
    {Λ : Z7 → ℝ} (H : ∀ g, m2 c g ≤ exp (Λ g) * m0 c g) (h1 : ∀ g, Λ g ≤ U) :
    av x 0 (m2 a) ≤ g_m0 k j (1 - x) a * (g_m2 k j (1 - x) a c U * exp ((2 * a : ℕ) * (√(lam m2) / c_lo2 k j - 1))) := by
  have ⟨l0, _⟩ := (hk.ok.2 j hj).2.resolve_left k2.ne'
  --> l0 : 0 < c_lo2 k j;  right✝ : 0 < c_q k j
  have ⟨p, e⟩ := h.l2.av hx
  --> p : Pos fun x_1 => av x 0 (m2 x_1);  e : (top fun x_1 => av x 0 (m2 x_1)) = lam m2
  have t1 : _ ≤ √(lam m2) := hT.low.1
  --> t1 : c_lo2 k j ≤ √(lam m2)
  have h2 : av x 0 (m2 c) ≤ exp U * g_m0 k j (1 - x) c := by
    grw [← (h.av0 hk hj hx hc).2.1, ← av_mul]
    --> ⊢ av x 0 (m2 c) ≤ av x 0 fun g => rexp U * m0 c g
    exact av_le fun g => by have := h.l0.nonneg c g; /-> g : Z7;  this : 0 ≤ m0 c g  ⊢ m2 c g ≤ rexp U * m0 c g -/ grw [H, h1]
  replace h2 := second (t := (av x 0 <| m2 ·)) hc l0 (e ▸ t1) h2
  --> h2 : av x 0 (m2 c) - (top fun x_1 => av x 0 (m2 x_1)) ^ c ≤ (g_second (rexp U * g_m0 k j (1 - x) c) (c_lo2 k j) c ^ 2) ^ c
  have h3 := p.rest.decay hc ha (p.rest.top_le hc (sq_nonneg _) h2)
  --> h3 : av x 0 (m2 a) - (top fun x_1 => av x 0 (m2 x_1)) ^ a ≤ (av x 0 (m2 c) - (top fun x_1 => av x 0 (m2 x_1)) ^ c) * (g_second (rexp U * g_m0 k j (1 - x) c) (c_lo2 k j) c ^ 2) ^ (a - c)
  grw [h2, pow_mul_pow_sub _ ha, sub_le_iff_le_add', e] at h3
  --> h3 : av x 0 (m2 a) ≤ lam m2 ^ a + (g_second (rexp U * g_m0 k j (1 - x) c) (c_lo2 k j) c ^ 2) ^ a
  grw [h3, g_m2, ← mul_assoc, mul_div_cancel₀ _ (h.av0 hk hj hx (hc.trans_le ha)).2.2.ne', add_mul, pow_mul (g_second ..)]
  --> ⊢ lam m2 ^ a + (g_second (rexp U * g_m0 k j (1 - x) c) (c_lo2 k j) c ^ 2) ^ a ≤ c_lo2 k j ^ (2 * a) * … + (g_second (rexp U * g_m0 k j (1 - x) c) (c_lo2 k j) c ^ 2) ^ a * rexp (↑(2 * a) * (√(lam m2) / c_lo2 k j - 1))
  have := sub_nonneg.2 ((one_le_div l0).2 t1)
  --> this : 0 ≤ √(lam m2) / c_lo2 k j - 1
  refine add_le_add ?_ (le_mul_of_one_le_right (by positivity) (one_le_exp (by positivity)))
  --> ⊢ lam m2 ^ a ≤ c_lo2 k j ^ (2 * a) * rexp (↑(2 * a) * (√(lam m2) / c_lo2 k j - 1))
  have := add_one_le_exp (√(lam m2) / c_lo2 k j - 1)
  --> this : √(lam m2) / c_lo2 k j - 1 + 1 ≤ rexp (√(lam m2) / c_lo2 k j - 1)
  rw [sub_add_cancel] at this
  --> this : √(lam m2) / c_lo2 k j ≤ rexp (√(lam m2) / c_lo2 k j - 1)
  grw [exp_nat_mul, ← this, ← mul_pow, mul_div_cancel₀ _ l0.ne', pow_mul, sq_sqrt hT.pos.top_nonneg]

end Half

section

variable (K : Known Z (numbers k)) (hZ : ∀ c g, Line (Z c g))
include K

theorem Known.ray (hk : Used k 0) (hc : 0 < c) (ha : c ≤ a) : exp (a * (2 * log (g_rho k 1 c) / c)) ≤ lam (Z a 0) := by
  obtain ⟨m0a, m0b, m1, m2a, m2b, h⟩ := K hk.2
  --> m0a m0b m1 m2a m2b : Seq;  h : Plane Z (numbers k) m0a m0b m1 m2a m2b
  have a0 := hc.trans_le ha
  --> a0 : 0 < a
  have l0 := hk.ok.1
  --> l0 : 0 < c_lo1 k
  have e {j m0 m2} (h : Half (numbers k) j m0 m2) (hj : j < 2) : m0 a 0 ≤ exp (a * (log (g_m0 k j 1 c) / c)) :=
    h.l0.all.extend hc ha (· * _) <| (h.av0 hk hj (.inl rfl) hc).2.1.trans <| by
      --> j : ℕ;  m0 m2 : Seq;  h : Half (numbers k) j m0 m2;  hj : j < 2
      --> ⊢ g_m0 k j (1 - 0) c ≤ rexp (↑c * (log (g_m0 k j 1 c) / ↑c))
      rw [mul_div_cancel₀ _ (by positivity)]; /-> ⊢ g_m0 k j (1 - 0) c ≤ rexp (log (g_m0 k j 1 c)) -/ exact le_exp_log _
  have p : 0 < g_m0 k 0 1 c := (h.a.av0 hk two_pos (.inl rfl) hc).2.2
  have q : 0 < g_m0 k 1 1 c := (h.b.av0 hk one_lt_two (.inl rfl) hc).2.2
  have h1 : _ ≤ m1 a 0 := h.l1.le_av (.inl rfl) a0 l0 h.low
  --> h1 : c_lo1 k ^ (2 * a) ≤ m1 a 0
  have := (h.mom 0 a0).pos.top_nonneg
  --> this : 0 ≤ top (avg (Z a 0))
  have := h.b.l0.nonneg a 0
  --> this : 0 ≤ m0b a 0
  have H := (h.mom 0 a0).ray1
  --> H : m1 a 0 ^ 2 ≤ top (avg (Z a 0)) * (m0a a 0 * m0b a 0)
  grw [← h1, e h.a two_pos, e h.b one_lt_two, ← div_le_iff₀ (by positivity), ← exp_log l0, ← exp_nat_mul, ← exp_nat_mul,
    ← exp_add, ← exp_sub] at H
  --> H : rexp (↑2 * (↑(2 * a) * log (c_lo1 k)) - (↑a * (log (g_m0 k 0 1 c) / ↑c) + ↑a * (log (g_m0 k 1 1 c) / ↑c))) ≤ top (avg (Z a 0))
  refine (congrArg exp ?_).trans_le H
  --> ⊢ ↑a * (2 * log (g_rho k 1 c) / ↑c) = ↑2 * (↑(2 * a) * log (c_lo1 k)) - (↑a * (log (g_m0 k 0 1 c) / ↑c) + ↑a * (log (g_m0 k 1 1 c) / ↑c))
  rw [g_rho, log_div (by positivity) (by positivity), log_pow, log_sqrt (by positivity), log_mul p.ne' q.ne']
  --> ⊢ ↑a * (2 * (↑(2 * c) * log (c_lo1 k) - (log (g_m0 k 0 1 c) + log (g_m0 k 1 1 c)) / 2) / ↑c) = …
  push_cast
  --> ⊢ ↑a * (2 * (2 * ↑c * log (c_lo1 k) - …) / ↑c) = 2 * (2 * ↑a * log (c_lo1 k)) - …
  field

include hZ

theorem Known.ray' (hk : Used k 0) (ha : 0 < a) : 2 * log (g_rho k 1 a) ≤ lt (Z a 0) := by
  have := K.ray hk ha le_rfl
  --> this : rexp (↑a * (2 * log (g_rho k 1 a) / ↑a)) ≤ lam (Z a 0)
  rw [mul_div_cancel₀ _ (by positivity)] at this
  --> this : rexp (2 * log (g_rho k 1 a)) ≤ lam (Z a 0)
  grw [← exp_le_exp, this, (hZ ..).exp_lt]
  --> ⊢ lam (Z a 0) ≤ top fun x => avg (Z a 0) x + 1
  exact (hZ ..).neutral.top_mono (C := 1) (hZ ..).neutral.succ (by simp)

theorem Known.temple (k2 : Used k 1) (hx : x = 0 ∨ x = 2) (ha : 0 < a) (hl : 0 < l) (hm : 0 < m) (he : 0 < e) (ea : e ≤ 3 * a)
    (h0 : ∀ g, lt (Z (3 * a) u) ≤ lt (Z (3 * a) (pt (g_hull x) g))) (h1 : ∀ g, -lt (Z (3 * a) (pt (g_hull x) g)) ≤ x1)
    (h2 : ∀ g, avg (Z (3 * a) (pt (g_hull x) g)) l + 1 ≤ x2) (h3 : avg (Z a 0) (3 * l) + 1 ≤ x3)
    (h4 : ∀ g, lt (Z m g) ≤ U) (h5 : mean (lt <| Z m ·) ≤ M) (h6 : ∀ g, -lt (Z m g) ≤ L) (h7 : ∀ g, lt (Z e g) ≤ U')
    (ok : -1000 < g_level2 k (1 - x) (3 * a) b e U' r β) (hr : r ≤ min 1 (min (g_room k 0 m U M L) (g_room k 1 m U M L)))
    (eβ : g_second ((x2 + 2 * x3) / 3) (exp (-x1 / 2)) l = β) :
    lt (Z (3 * a) u) / (3 * a * b : ℕ) + 0 ≤ g_level2 k (1 - x) (3 * a) b e U' r β := by
  refine guard ok fun r0 ok => closed ok fun hβ => ?_
  --> r0 : 0 < r
  --> ok : -1000 < g_temple (3 * a * b) 0 β (g_rho k (1 - x) (3 * a)) (g_mu (g_m2 k 0 (1 - x) (3 * a) e U') (g_m2 k 1 (1 - x) (3 * a) e U') (↑(2 * (3 * a)) * ((c_H k - 2) / r)))
  --> hβ : β ≤ rexp (lt (Z (3 * a) u) / 2)
  --> ⊢ (rexp (lt (Z (3 * a) u) / 2) + β) * g_rho k (1 - x) (3 * a) ≤ rexp (lt (Z (3 * a) u) / 2) * β + g_mu (g_m2 k 0 (1 - x) (3 * a) e U') (g_m2 k 1 (1 - x) (3 * a) e U') (↑(2 * (3 * a)) * ((c_H k - 2) / r))
  have hk : Used k 0 := ⟨k2.1, k2.2.le⟩
  have c0 : 0 < 3 * a := by omega
  have β0 : 0 < β := eβ ▸ root_pos ..
  obtain ⟨m0a, m0b, m1, m2a, m2b, h⟩ := K hk.2
  --> m0a m0b m1 m2a m2b : Seq;  h : Plane Z (numbers k) m0a m0b m1 m2a m2b
  obtain ⟨_, _, _, _, ta, tb, H⟩ := h.two k2.2
  --> ta : Try (avg m2a) ((numbers k).lo2 0) w✝³ w✝²;  tb : Try (avg m2b) ((numbers k).lo2 1) w✝¹ w✝
  --> H : w✝³ / (numbers k).lo2 0 + (numbers k).q 0 * w✝² + (w✝¹ / (numbers k).lo2 1 + (numbers k).q 1 * w✝) ≤ (numbers k).H
  simp only [le_min_iff] at hr
  --> hr : r ≤ 1 ∧ r ≤ g_room k 0 m U M L ∧ r ≤ g_room k 1 m U M L
  have ⟨a1, a2⟩ := h.a.room hk two_pos k2.2 hm ta (h.ray hZ hm · |>.1) h4 h5 h6 r0 hr.1 hr.2.1
  --> a1 : 0 ≤ √(lam m2a) / c_lo2 k 0 - 1
  --> a2 : √(lam m2a) / c_lo2 k 0 - 1 ≤ (w✝³ / c_lo2 k 0 + c_q k 0 * w✝² - 1) / r
  have ⟨b1, b2⟩ := h.b.room hk one_lt_two k2.2 hm tb (h.ray hZ hm · |>.2) h4 h5 h6 r0 hr.1 hr.2.2
  --> b1 : 0 ≤ √(lam m2b) / c_lo2 k 1 - 1
  --> b2 : √(lam m2b) / c_lo2 k 1 - 1 ≤ (w✝¹ / c_lo2 k 1 + c_q k 1 * w✝ - 1) / r
  have ⟨_, a3, a4⟩ := h.a.av0 hk two_pos hx c0
  --> left✝ : c_lo0 k 0 ^ (2 * (3 * a)) ≤ av x 0 (m0a (3 * a))
  --> a3 : av x 0 (m0a (3 * a)) ≤ g_m0 k 0 (1 - x) (3 * a);  a4 : 0 < g_m0 k 0 (1 - x) (3 * a)
  have ⟨_, b3, b4⟩ := h.b.av0 hk one_lt_two hx c0
  --> left✝ : c_lo0 k 1 ^ (2 * (3 * a)) ≤ av x 0 (m0b (3 * a))
  --> b3 : av x 0 (m0b (3 * a)) ≤ g_m0 k 1 (1 - x) (3 * a);  b4 : 0 < g_m0 k 1 (1 - x) (3 * a)
  set σ := exp (lt (Z (3 * a) u) / 2) with eσ
  --> ⊢ (σ + β) * g_rho k (1 - x) (3 * a) ≤ σ * β + …
  have key (y) : (av x 0 fun g => 2 * (σ + β) * y * m1 (3 * a) g) ≤
      av x 0 fun g => σ * β * m0a (3 * a) g + m2a (3 * a) g + y ^ 2 * (σ * β * m0b (3 * a) g + m2b (3 * a) g) := by
    refine av_mono fun g => ?_
    --> g : Z7
    --> ⊢ 2 * (σ + β) * y * m1 (3 * a) (pt (g_hull x) g) ≤ σ * β * m0a (3 * a) (pt (g_hull x) g) + m2a (3 * a) (pt (g_hull x) g) + y ^ 2 * (σ * β * m0b (3 * a) (pt (g_hull x) g) + m2b (3 * a) (pt (g_hull x) g))
    obtain ⟨t, ht, e⟩ := h.shear (pt (g_hull x) g) ha rfl
    --> he : 0 < e✝;  ea : e✝ ≤ 3 * a;  h7 : ∀ (g : Z7), lt (Z e✝ g) ≤ U'
    --> ok✝ : -1000 < g_level2 k (1 - x) (3 * a) b e✝ U' r β
    --> ok : -1000 < g_temple (3 * a * b) 0 β (g_rho k (1 - x) (3 * a)) (g_mu (g_m2 k 0 (1 - x) (3 * a) e✝ U') (g_m2 k 1 (1 - x) (3 * a) e✝ U') …)
    --> t : ℕ → ℝ
    --> ht : Mom t (m0a (3 * a) (pt (g_hull x) g)) (m0b (3 * a) (pt (g_hull x) g)) (m1 (3 * a) (pt (g_hull x) g)) (m2a (3 * a) (pt (g_hull x) g)) (m2b (3 * a) (pt (g_hull x) g))
    --> e : ∀ (l : ℕ), 0 < l → avg (Z (3 * a) (pt (g_hull x) g)) l ≤ 3 * t l ∧ 3 * t l ≤ avg (Z (3 * a) (pt (g_hull x) g)) l + 2 * avg (Z a 0) (3 * l)
    have s := (hZ ..).sheared ht.pos (by simp) fun l hl => (e l hl).1
    --> s : rexp (lt (Z (3 * a) (pt (g_hull x) g)) / 2) ≤ √(top fun x => t x + 1)
    simpa only [add_zero] using (ht.succ le_rfl).temple hl β0 (eβ ▸ second (t := (t · + 1)) hl (exp_pos _)
      (by grw [← s, neg_le.1 (h1 g)]) (by linarith [h2 g, (e l hl).2])) hβ ((le_sqrt' (exp_pos _)).1 (by grw [← s, h0 g])) y
  replace key := key (√(g_m0 k 0 (1 - x) (3 * a)) / √(g_m0 k 1 (1 - x) (3 * a)))
  --> key : (av x 0 fun g => 2 * (σ + β) * (√(g_m0 k 0 (1 - x) (3 * a)) / √(g_m0 k 1 (1 - x) (3 * a))) * m1 (3 * a) g) ≤ av x 0 fun g => … + (√(g_m0 k 0 (1 - x) (3 * a)) / √(g_m0 k 1 (1 - x) (3 * a))) ^ 2 * …
  simp only [av_add, av_mul] at key
  --> key : … * av x 0 (m1 (3 * a)) ≤ σ * β * av x 0 (m0a (3 * a)) + av x 0 (m2a (3 * a)) + … * (σ * β * av x 0 (m0b (3 * a)) + av x 0 (m2b (3 * a)))
  grw [a3, b3, ← h.l1.le_av hx c0 hk.ok.1 h.low, h.a.av2 hk two_pos k2.2 hx he ea ta (h.ray hZ he · |>.1) h7,
    h.b.av2 hk one_lt_two k2.2 hx he ea tb (h.ray hZ he · |>.2) h7, div_pow, sq_sqrt a4.le, sq_sqrt b4.le] at key
  --> key : … * c_lo1 k ^ (2 * (3 * a)) ≤ σ * β * g_m0 k 0 (1 - x) (3 * a) + g_m0 k 0 (1 - x) (3 * a) * (g_m2 k 0 (1 - x) (3 * a) e U' * rexp (↑(2 * (3 * a)) * (√(lam m2a) / c_lo2 k 0 - 1))) + g_m0 k 0 (1 - x) (3 * a) / g_m0 k 1 (1 - x) (3 * a) * (σ * β * g_m0 k 1 (1 - x) (3 * a) + g_m0 k 1 (1 - x) (3 * a) * (g_m2 k 1 (1 - x) (3 * a) e U' * rexp (↑(2 * (3 * a)) * (√(lam m2b) / c_lo2 k 1 - 1))))
  have n0 := (2 * (3 * a)).cast_nonneg (α := ℝ)
  --> n0 : 0 ≤ ↑(2 * (3 * a))
  grw [← mul_div_cancel_left₀ (g_mu ..) two_ne_zero, ← le_mu (A := g_m2 k 0 (1 - x) (3 * a) e U') (by rw [g_m2, pow_mul _ 2, pow_mul _ 2]; /-> ⊢ 0 ≤ ((c_lo2 k 0 ^ 2) ^ (3 * a) + (g_second (rexp U' * g_m0 k 0 (1 - x) e) (c_lo2 k 0) e ^ 2) ^ (3 * a)) / g_m0 k 0 (1 - x) (3 * a) -/ positivity)
    (mul_nonneg n0 a1) (mul_nonneg n0 b1) (by linear_combination ((2 * (3 * a) : ℕ) : ℝ) * (a2 + b2 + H / r)), g_rho, sqrt_mul a4.le]
  --> ⊢ (σ + β) * (c_lo1 k ^ (2 * (3 * a)) / (√(g_m0 k 0 (1 - x) (3 * a)) * √(g_m0 k 1 (1 - x) (3 * a)))) ≤ σ * β + (g_m2 k 0 (1 - x) (3 * a) e U' * rexp (↑(2 * (3 * a)) * (√(lam m2a) / c_lo2 k 0 - 1)) + g_m2 k 1 (1 - x) (3 * a) e U' * rexp (↑(2 * (3 * a)) * (√(lam m2b) / c_lo2 k 1 - 1))) / 2
  refine le_of_mul_le_mul_left (le_of_eq_of_le ?_ (key.trans_eq (by field))) (mul_pos two_pos a4)
  --> ⊢ 2 * g_m0 k 0 (1 - x) (3 * a) * ((σ + β) * …) = 2 * (σ + β) * (√(g_m0 k 0 (1 - x) (3 * a)) / √(g_m0 k 1 (1 - x) (3 * a))) * c_lo1 k ^ (2 * (3 * a))
  nth_rw 1 [← sq_sqrt a4.le]
  --> ⊢ 2 * √(g_m0 k 0 (1 - x) (3 * a)) ^ 2 * … = …
  field

end

lemma exists_le_mean (f : Z7 → ℝ) : ∃ g, f g ≤ mean f :=
  (Finite.exists_min f).imp fun _ h => (mean_const _).ge.trans (mean_le h)

theorem level3 {A : ℕ} (ha : 0 < a) (hb : 0 < b) (hl : 0 < l)
    (h1 : ∀ u v, log (W 1 (3 * a) u 1 0 (3 * b) v + 1) ≤ A * x1) (h2 : ∀ u v, -log (W 2 (3 * a) u 1 0 (3 * b) v + 1) ≤ A * x2)
    (h3 : ∀ u v, log (W 3 (3 * a) u 1 0 (3 * b) v + 1) ≤ A * x3) (h4 : ∀ u v, L ≤ lt (W 0 (3 * a) u (3 * b) v) / A + x4)
    (h5 : bar (W 0) (3 * a) (3 * b) l + 2 * bar (W 0) a (3 * b) (3 * l) + 6 * bar (W 0) (3 * a) (3 * l) b + 9 ≤ 9 * r)
    (ok : -1000 < g_level3 A l x1 x2 x3 x4 r) : L ≤ g_level3 A l x1 x2 x3 x4 r := by
  obtain ⟨t, ht, e⟩ := T.shear ha hb
  --> t : Z7 → Z7 → ℕ → ℝ;  ht : ∀ (x y : Z7), Mom3 W (t x y) (3 * a) x (3 * b) y
  --> e : ∀ (l : ℕ), 0 < l → (∀ (x y : Z7), avg (W 0 (3 * a) x (3 * b) y) l ≤ 9 * t x y l) ∧ (9 * mean fun x => mean fun x_1 => t x x_1 l) ≤ bar (W 0) (3 * a) (3 * b) l + 2 * bar (W 0) a (3 * b) (3 * l) + 6 * bar (W 0) (3 * a) (3 * l) b
  obtain ⟨u, hu⟩ := exists_le_mean fun x => mean (t x · l)
  --> u : Z7;  hu : (mean fun x => t u x l) ≤ mean fun x => mean fun x_1 => t x x_1 l
  obtain ⟨v, hv⟩ := exists_le_mean (t u · l)
  --> v : Z7;  hv : t u v l ≤ mean fun x => t u x l
  refine (h4 u v).trans (closed ok fun hβ => ?_)
  --> hβ : g_second r (rexp (-(↑A * x2) - ↑A * x1)) l ≤ rexp (lt (W 0 (3 * a) u (3 * b) v) / 2)
  --> ⊢ (rexp (lt (W 0 (3 * a) u (3 * b) v) / 2) + g_second r (rexp (-(↑A * x2) - ↑A * x1)) l) * rexp (-(↑A * x2) - ↑A * x1) ≤ rexp (lt (W 0 (3 * a) u (3 * b) v) / 2) * g_second r (rexp (-(↑A * x2) - ↑A * x1)) l + rexp (↑A * x3 - ↑A * x1)
  have s := ((T.sys 0).last ..).sheared (ht u v).pos (by simp) fun l hl => (e l hl).1 u v
  --> s : rexp (lt (W 0 (3 * a) u (3 * b) v) / 2) ≤ √(top fun x => t u v x + 1)
  replace ht := (ht u v).succ zero_le_one
  --> ht : Mom (fun x => t u v x + 1) (W 1 (3 * a) u 1 0 (3 * b) v + 1) (W 1 (3 * a) u 1 0 (3 * b) v + 1) (W 2 (3 * a) u 1 0 (3 * b) v + 1) (W 3 (3 * a) u 1 0 (3 * b) v + 1) (W 3 (3 * a) u 1 0 (3 * b) v + 1)
  have p (k) : 0 < W k (3 * a) u 1 0 (3 * b) v + 1 := ((T.sys k).last ..).succ.z0 ..
  replace h1 := le_exp_of_log_le (h1 u v)
  --> h1 : W 1 (3 * a) u 1 0 (3 * b) v + 1 ≤ rexp (↑A * x1)
  replace h2 := (le_log_iff_exp_le (p 2)).1 (neg_le.1 (h2 u v))
  --> h2 : rexp (-(↑A * x2)) ≤ W 2 (3 * a) u 1 0 (3 * b) v + 1
  have h6 : exp (-(A * x2) - A * x1) ≤ √(top (t u v · + 1)) := by
    have := p 1
    --> this : 0 < W 1 (3 * a) u 1 0 (3 * b) v + 1
    have := ht.pos.top_nonneg
    --> this : 0 ≤ top fun x => t u v x + 1
    grw [le_sqrt' (exp_pos _), exp_sub, div_pow, div_le_iff₀ (by positivity), h2, ht.ray1, ← sq, h1]
  have β0 : 0 < g_second r (exp (-(A * x2) - A * x1)) l := root_pos ..
  have := ht.temple hl β0 (second (t := (t u v · + 1)) hl (exp_pos _) h6 (by linarith [(e l hl).2])) hβ
    ((le_sqrt' (exp_pos _)).1 s) 1
  generalize g_second _ _ _ = β at β0 this
  --> β : ℝ;  β0 : 0 < β
  --> this : 2 * (rexp (lt (W 0 (3 * a) u (3 * b) v) / 2) + β) * 1 * (W 2 (3 * a) u 1 0 (3 * b) v + 1) ≤ rexp (lt (W 0 (3 * a) u (3 * b) v) / 2) * β * (W 1 (3 * a) u 1 0 (3 * b) v + 1) + (W 3 (3 * a) u 1 0 (3 * b) v + 1) + 1 ^ 2 * (rexp (lt (W 0 (3 * a) u (3 * b) v) / 2) * β * (W 1 (3 * a) u 1 0 (3 * b) v + 1) + (W 3 (3 * a) u 1 0 (3 * b) v + 1))
  --> ⊢ (… + β) * rexp (-(↑A * x2) - ↑A * x1) ≤ … * β + rexp (↑A * x3 - ↑A * x1)
  grw [h1, ← h2, le_exp_of_log_le (h3 u v)] at this
  --> this : … * rexp (-(↑A * x2)) ≤ … * rexp (↑A * x1) + rexp (↑A * x3) + 1 ^ 2 * (… * rexp (↑A * x1) + rexp (↑A * x3))
  rw [exp_sub, exp_sub]
  --> ⊢ … * (rexp (-(↑A * x2)) / rexp (↑A * x1)) ≤ … + rexp (↑A * x3) / rexp (↑A * x1)
  linear_combination this / 2 / exp (A * x1) + exp (lt (W 0 (3 * a) u (3 * b) v) / 2) * β * div_self (exp_ne_zero (A * x1))

end

end Gap
end

section -- Gap.Rules
/-! The rules, in terms of `Q`. -/

namespace Gap

open Finset Real Numerics Ctx

noncomputable section

set_option maxHeartbeats 100000

lemma Pos.third {t c x} (h : Pos t) (hc : 0 < c) (H : top t ≤ x) (r) : t (c + 3) ≤ x * r ^ 2 * t c - (2 * x + r) * r * t (c + 1) + (x + 2 * r) * t (c + 2) := by
  obtain ⟨y, h⟩ := h
  --> ι✝ : Type;  y : ι✝ → ℝ;  h : Sums t y
  simp only [h.eq hc, fun n => h.eq (Nat.add_pos_left hc n), mul_sum, ← sum_sub_distrib, ← sum_add_distrib]
  --> ⊢ ∑ j, y j ^ (c + 3) ≤ ∑ x_1, (x * r ^ 2 * y x_1 ^ c - (2 * x + r) * r * y x_1 ^ (c + 1) + (x + 2 * r) * y x_1 ^ (c + 2))
  refine sum_le_sum fun j _ => ?_
  --> j : ι✝;  x✝ : j ∈ univ
  --> ⊢ y j ^ (c + 3) ≤ x * r ^ 2 * y j ^ c - (2 * x + r) * r * y j ^ (c + 1) + (x + 2 * r) * y j ^ (c + 2)
  have := h.nonneg j
  --> this : 0 ≤ y j
  linear_combination y j ^ c * (y j - r) ^ 2 * (h.max.2.1 j).trans H

variable [Ctx] {d e s a x b y l z m k : ℕ} {h : Tw} {x1 x2 x3 x4 x5 x6 x7 : ℝ}

local notation:max "q" d:max => Q d s a x b y

lemma Q_abs : q 1 l z h = q 2 l z h + ref (s / 2) := by simp only [Q, qty, av_sub, ov_sub, av_const, ov_const, sub_add_cancel]

lemma Q_origin : Q 2 s g_omega 0 (g_mid s) 0 g_omega 0 h = 0 := by
  have : g_mid (2 * (s / 2)) = g_mid s := if_congr (by omega) rfl rfl
  simp only [Q, ov, av_zero, qty, ref, this, lg, F.1.1.ne', if_false, ln, raw]
  --> ⊢ (↑g_omega * ↑(g_mid s))⁻¹ * (log ((if s % 2 = 0 then W (s / 2) else fun a x b y l z => W (s / 2) l z b y a x) g_omega 0 (g_mid s) 0 g_omega 0 + 1) / ↑g_omega) - (↑g_omega * ↑(g_mid s))⁻¹ * (log (W (s / 2) g_omega 0 (g_mid s) 0 g_omega 0 + 1) / ↑g_omega) = 0
  split_ifs <;> apply sub_self

lemma Q_mono (hm : 0 < m) (hl : l = 0 ∨ m ≤ l) : q 2 l z h ≤ q 2 m 0 h :=
  ov_le fun _ H => (av_le fun g => by simp only [qty, av_zero]; grw [H.mono hm hl]).trans_eq av_const

lemma Q_conv (hm : 0 < m) (hl : m ≤ l) : l * (q 2 l z h - q 2 0 0 h) ≤ m * (q 2 m 0 h - q 2 0 0 h) := by
  simp only [Q, ← ov_sub, ← ov_mul]
  --> ⊢ (ov s a x b y h.1 h.2.1 fun Z => ↑l * (av z h.2.2 (qty (↑a * ↑b) (ref (s / 2)) Z l 2) - av 0 h.2.2 (qty (↑a * ↑b) (ref (s / 2)) Z 0 2))) ≤ ov s a x b y h.1 h.2.1 fun Z => ↑m * (av 0 h.2.2 (qty (↑a * ↑b) (ref (s / 2)) Z m 2) - av 0 h.2.2 (qty (↑a * ↑b) (ref (s / 2)) Z 0 2))
  refine ov_le fun Z H => ?_
  --> Z : Seq;  H : Good Z
  --> ⊢ ↑l * (av z h.2.2 (qty (↑a * ↑b) (ref (s / 2)) Z l 2) - av 0 h.2.2 (qty (↑a * ↑b) (ref (s / 2)) Z 0 2)) ≤ ↑m * (av 0 h.2.2 (qty (↑a * ↑b) (ref (s / 2)) Z m 2) - av 0 h.2.2 (qty (↑a * ↑b) (ref (s / 2)) Z 0 2))
  have := av_le (x := z) (u := h.2.2) (H.conv hm hl)
  --> this : (av z h.2.2 fun g => ↑l * (lg Z l g - lg Z 0 0)) ≤ av z h.2.2 fun g => ↑m * (lg Z m 0 - lg Z 0 0)
  simp only [qty, av_mul, av_sub, av_const, av_zero] at this ⊢
  --> this : ↑l * (av z h.2.2 (lg Z l) - lg Z 0 0) ≤ ↑m * (lg Z m 0 - lg Z 0 0)
  --> ⊢ ↑l * ((↑a * ↑b)⁻¹ * av z h.2.2 (lg Z l) - ref (s / 2) - ((↑a * ↑b)⁻¹ * lg Z 0 0 - ref (s / 2))) ≤ ↑m * ((↑a * ↑b)⁻¹ * lg Z m 0 - ref (s / 2) - ((↑a * ↑b)⁻¹ * lg Z 0 0 - ref (s / 2)))
  linear_combination this / (a * b)

lemma Q_U (hl : 0 < l) : q 4 l 0 h = 7 * q 5 l 2 h :=
  (ov_eq fun _ H => by simp [qty, av, pt, H.exc_mean hl]).trans ov_mul

lemma Q_T : q 5 l 0 h = q 4 l 2 h := ov_eq fun _ _ => wt_zero

lemma Q_last : q d l z h = av z h.2.2 fun g => q d l 3 (h.1, h.2.1, g) := ov_av

lemma Q_mid : q d l z h = av y h.2.1 fun g => Q d s a x b 3 l z (h.1, g, h.2.2) := by
  simp only [Q, ov, av_three]; /-> ⊢ (av x h.1 fun g => av y h.2.1 fun k => av z h.2.2 (qty (↑a * ↑b) (ref (s / 2)) (ln s a g b k) l d)) = av y h.2.1 fun g => av x h.1 fun g_1 => av z h.2.2 (qty (↑a * ↑b) (ref (s / 2)) (ln s a g_1 b g) l d) -/ exact av_comm ..

lemma Q_six (hx : x % 2 = 0) (hy : y % 2 = 0) (d) : q d l 1 h = (7 * q d l 2 h - q d l 0 h) / 6 := by
  rw [Q_last (z := 2), av_two, mean_six (of_av_one fun u v => ?_) h.2.2, Q_last (z := 1), Q_last (z := 0), av_zero, av_one]
  --> ⊢ q d l 3 (h.1, h.2.1, pt 1 h.2.2) = (q d l 3 (h.1, h.2.1, 0) + 6 * q d l 3 (h.1, h.2.1, pt 1 h.2.2) - q d l 3 (h.1, h.2.1, 0)) / 6
  · rw [add_sub_cancel_left, mul_div_cancel_left₀ _ (by norm_num)]
  --> u v : Z7  ⊢ (av 1 u fun g => q d l 3 (h.1, h.2.1, g)) = av 1 v fun g => q d l 3 (h.1, h.2.1, g)
  simpa only [Q_last (z := 1)] using @Q_const _ d s a x b y l 1 (by omega) (h.1, h.2.1, u) (h.1, h.2.1, v)

lemma Q_nonneg (hl : 0 < l) (hd : d = 5 ∨ d = 6) : 0 ≤ q d l z h := by
  refine ov_const.ge.trans (ov_le fun _ H => av_const.ge.trans (av_le ?_))
  --> x✝ : Seq;  H : Good x✝  ⊢ ∀ (g : Z7), 0 ≤ qty (↑a * ↑b) (ref (s / 2)) x✝ l d g
  obtain rfl | rfl := hd
  --> ⊢ ∀ (g : Z7), 0 ≤ qty (↑a * ↑b) (ref (s / 2)) x✝ l 5 g
  exacts [H.wt_nonneg hl, H.qq_nonneg l]

lemma Q_half (hl : 0 < l) (hd : d = 5 ∨ d = 6) : q d l 0 h + 2 * q d l 1 h ≤ 7 * q d l 2 h := by
  have p := pt_ne h.2.2
  --> p : pt 1 h.2.2 ≠ 0
  grw [Q_last (z := 2), av_two, mean_split, two_mul, ← add_le_sum (fun _ _ => Q_nonneg hl hd) (by simpa using p)
    (by simpa using p) ((by decide : ∀ k : Z7, k ≠ 0 → k ≠ -k) _ p)]
  --> ⊢ q d l 0 h + (q d l 1 h + q d l 1 h) ≤ q d l 3 (h.1, h.2.1, 0) + (q d l 3 (h.1, h.2.1, pt 1 h.2.2) + q d l 3 (h.1, h.2.1, -pt 1 h.2.2))
  refine add_le_add le_rfl (add_le_add le_rfl (ov_le fun _ H => ?_))
  --> x✝ : Seq;  H : Good x✝
  --> ⊢ av 1 h.2.2 (qty (↑a * ↑b) (ref (s / 2)) x✝ l d) ≤ av 3 (h.1, h.2.1, -pt 1 h.2.2).2.2 (qty (↑a * ↑b) (ref (s / 2)) x✝ l d)
  obtain rfl | rfl := hd <;> simp only [qty, av_one, av_three, wt_neg, H.exc_eq hl, neg_div, co_neg, le_rfl]

lemma Q_top : Q 1 s a x b y 0 0 h = (a * b : ℝ)⁻¹ * av x h.1 fun u => av y h.2.1 fun v => lt (raw s a u b v) := by
  simp only [← av_mul]; /-> ⊢ q 1 0 0 h = av x h.1 fun g => av y h.2.1 fun g_1 => (↑a * ↑b)⁻¹ * lt (raw s a g b g_1) -/ rfl

lemma Q_log (hl : 0 < l) : Q 1 (2 * k) a x b y l z h =
    (a * b * l : ℝ)⁻¹ * av x h.1 fun u => av y h.2.1 fun v => av z h.2.2 fun w => log (W k a u b v l w + 1) := by
  simp [← av_mul, Q, ov, qty, lg, hl.ne', ln, raw, div_eq_inv_mul, mul_assoc, mul_left_comm (l : ℝ)⁻¹]

lemma Q_slab (hb : 0 < b) : Q 1 (2 + 2 * k) a x 1 0 b y h =
    (a * b : ℝ)⁻¹ * av x h.1 fun u => av y h.2.2 fun v => log (W (k + 1) a u 1 0 b v + 1) := by
  rw [add_comm, ← mul_add_one, Q_log hb, Nat.cast_one, mul_one]; /-> ⊢ ((↑a * ↑b)⁻¹ * av x h.1 fun u => av 0 h.2.1 fun v => av y h.2.2 fun w => log (W (k + 1) a u 1 v b w + 1)) = … -/ rfl

lemma Q_bar : Q 3 0 a 2 b 2 l 2 h = bar (W 0) a b l + 1 := by
  simp only [Q, ov, qty, av_two, ln.eq_unfold, mean_add, mean_const]; /-> ⊢ (mean fun g => mean fun g_1 => mean (raw 0 a g b g_1 l)) + 1 = bar (W 0) a b l + 1 -/ rfl

lemma transfer {t} (M : ℕ → ℝ) (H : Mom t (M 1) (M 1) (M 2) (M 3) (M 3)) (hm : m < 3) : M (m + 1) ^ 2 ≤ top t ^ m * M 1 ^ 2 := by
  have := H.nonneg.2.2.1
  --> this : 0 ≤ M 3
  interval_cases m
  --> hm : 0 < 3  ⊢ M (0 + 1) ^ 2 ≤ top t ^ 0 * M 1 ^ 2
  · simp
  --> hm : 1 < 3  ⊢ M (1 + 1) ^ 2 ≤ top t ^ 1 * M 1 ^ 2
  · linarith [H.ray1]
  --> hm : 2 < 3  ⊢ M (2 + 1) ^ 2 ≤ top t ^ 2 * M 1 ^ 2
  · grw [H.ray.1, mul_pow]

lemma Q_transfer (hb : 0 < b) (hm : m < 3) : 2 * Q 1 (2 + 2 * m) a x 1 0 b y (h.1, h.2.2, h.2.1) ≤
    m * Q 1 0 a x b y 0 0 h + 2 * Q 1 (2 + 2 * 0) a x 1 0 b y (h.1, h.2.2, h.2.1) := by
  simp only [Q_slab hb, Q_top, mul_left_comm _ (_⁻¹), ← mul_add]
  --> ⊢ (↑a * ↑b)⁻¹ * (2 * av x h.1 fun u => av y h.2.1 fun v => log (W (m + 1) a u 1 0 b v + 1)) ≤ (↑a * ↑b)⁻¹ * ((↑m * av x h.1 fun u => av y h.2.1 fun v => lt (raw 0 a u b v)) + 2 * av x h.1 fun u => av y h.2.1 fun v => log (W (0 + 1) a u 1 0 b v + 1))
  gcongr
  --> ⊢ (2 * av x h.1 fun u => av y h.2.1 fun v => log (W (m + 1) a u 1 0 b v + 1)) ≤ (↑m * av x h.1 fun u => av y h.2.1 fun v => lt (raw 0 a u b v)) + 2 * av x h.1 fun u => av y h.2.1 fun v => log (W (0 + 1) a u 1 0 b v + 1)
  simp only [← av_mul, ← av_add]
  --> ⊢ (av x h.1 fun g => av y h.2.1 fun g_1 => 2 * log (W (m + 1) a g 1 0 b g_1 + 1)) ≤ av x h.1 fun g => av y h.2.1 fun g_1 => ↑m * lt (raw 0 a g b g_1) + 2 * log (W (0 + 1) a g 1 0 b g_1 + 1)
  refine av_le fun u => av_le fun v => ?_
  --> u v : Z7
  --> ⊢ 2 * log (W (m + 1) a u 1 0 b v + 1) ≤ ↑m * lt (raw 0 a u b v) + 2 * log (W (0 + 1) a u 1 0 b v + 1)
  have := transfer (W · a u 1 0 b v + 1) ((T.mom ..).succ zero_le_one) hm
  --> this : (W (m + 1) a u 1 0 b v + 1) ^ 2 ≤ (top fun x => avg (W 0 a u b v) x + 1) ^ m * (W 1 a u 1 0 b v + 1) ^ 2
  have p (k) : 0 < W k a u 1 0 b v + 1 := ((T.sys k).last ..).succ.z0 ..
  rw [← ((T.sys 0).last ..).exp_lt] at this
  --> this : (W (m + 1) a u 1 0 b v + 1) ^ 2 ≤ rexp (lt (W 0 a u b v)) ^ m * (W 1 a u 1 0 b v + 1) ^ 2
  simpa [log_mul, (p _).ne', raw] using log_le_log (pow_pos (p _) 2) this

lemma Q_dual {c : ℝ} (hl : 0 < l) (hd : d = 4 ∨ d = 5) (c0 : 0 ≤ c) (c1 : c ≤ 1) (h1 : ∀ h, (-1) ^ e * q (9 - d) l 0 h ≤ x1)
    (h2 : ∀ h, (-1) ^ (e + m) * q (9 - d) l 2 h ≤ x2) (h3 : ∀ h, (-1) ^ e * q (9 - d) l 1 h ≤ x3)
    (h4 : ∀ h, (-1) ^ (e + 1) * q (9 - d) l 1 h ≤ x4) :
    (-1) ^ e * q d l 1 h ≤ (g_dual ((-1) ^ m * c) x1 x3 x4 + 7 * c * x2) / (6 * d - 23 : ℕ) := by
  have key {φ} (i z) := dual (φ := φ) (f := fun g => (-1) ^ e * q (9 - d) l 3 (h.1, h.2.1, g)) (c := (-1) ^ m * c) i z
    (le_of_abs_le (by simpa [abs_of_nonneg c0])) (h1 h) fun g =>
      ⟨h3 (h.1, h.2.1, g), le_of_eq_of_le (by rw [pow_succ, mul_neg_one, neg_mul]; rfl) (h4 (h.1, h.2.1, g))⟩
  --> key : ∀ {φ : Z7 → Z7}, Function.Injective φ → φ 0 = 0 → (7 * mean fun g => co (φ g) * ((-1) ^ e * q(9 - d) l 3 (h.1, h.2.1, g))) ≤ g_dual ((-1) ^ m * c) x1 x3 x4 + 7 * ((-1) ^ m * c) * mean fun g => (-1) ^ e * q(9 - d) l 3 (h.1, h.2.1, g)
  grw [← h2 h, Q_last (z := 2), av_two, le_div_iff₀' (by norm_cast; omega), mul_left_comm]
  --> ⊢ (-1) ^ e * (↑(6 * d - 23) * q d l 1 h) ≤ g_dual ((-1) ^ m * c) x1 x3 x4 + 7 * c * ((-1) ^ (e + m) * mean fun g => q(9 - d) l 3 (h.1, h.2.1, g))
  simp only [mul_left_comm (co _), mean_mul] at key
  --> key : ∀ {φ : Z7 → Z7}, Function.Injective φ → φ 0 = 0 → 7 * ((-1) ^ e * mean fun g => co (φ g) * q(9 - d) l 3 (h.1, h.2.1, g)) ≤ g_dual ((-1) ^ m * c) x1 x3 x4 + 7 * ((-1) ^ m * c) * ((-1) ^ e * mean fun g => q(9 - d) l 3 (h.1, h.2.1, g))
  have E (φ : Z7 → Z7) (d) : (mean fun g => co (φ g) * q d l 3 (h.1, h.2.1, g)) =
      ov s a x b y h.1 h.2.1 fun Z => mean fun g => co (φ g) * qty (a * b) (ref (s / 2)) Z l d g := by
    simp only [Q, ← ov_mul]
    --> ⊢ (mean fun g => ov s a x b y h.1 h.2.1 fun Z => co (φ g) * av 3 g (qty (↑a * ↑b) (ref (s / 2)) Z l d)) = …
    exact (ov_av (z := 2) (w := 0)).symm
  have p := pt_ne h.2.2
  --> p : pt 1 h.2.2 ≠ 0
  obtain rfl | rfl := hd
  --> h1 : ∀ (h : Tw), (-1) ^ e * q(9 - 4) l 0 h ≤ x1
  --> h2 : ∀ (h : Tw), (-1) ^ (e + m) * q(9 - 4) l 2 h ≤ x2
  --> h3 : ∀ (h : Tw), (-1) ^ e * q(9 - 4) l 1 h ≤ x3
  --> h4 : ∀ (h : Tw), (-1) ^ (e + 1) * q(9 - 4) l 1 h ≤ x4
  --> key : ∀ {φ : Z7 → Z7}, Function.Injective φ → φ 0 = 0 → 7 * ((-1) ^ e * mean fun g => co (φ g) * q(9 - 4) l 3 (h.1, h.2.1, g)) ≤ g_dual ((-1) ^ m * c) x1 x3 x4 + 7 * ((-1) ^ m * c) * ((-1) ^ e * mean fun g => q(9 - 4) l 3 (h.1, h.2.1, g))
  --> ⊢ (-1) ^ e * (↑(6 * 4 - 23) * q 4 l 1 h) ≤ g_dual ((-1) ^ m * c) x1 x3 x4 + 7 * c * ((-1) ^ (e + m) * mean fun g => q(9 - 4) l 3 (h.1, h.2.1, g))
  · have e1 : q 4 l 1 h = _ := (ov_eq fun _ H => H.exc_mean hl _).trans (ov_mul.trans (congrArg _ (E _ 5).symm))
    --> e1 : q 4 l 1 h = 7 * mean fun g => co (pt 1 h.2.2 / g) * q 5 l 3 (h.1, h.2.1, g)
    have := key (φ := (pt 1 h.2.2 / ·)) ((mul_right_injective₀ p).comp inv_injective) (div_zero _)
    --> this : 7 * ((-1) ^ e * mean fun g => co (pt 1 h.2.2 / g) * q(9 - 4) l 3 (h.1, h.2.1, g)) ≤ g_dual ((-1) ^ m * c) x1 x3 x4 + 7 * ((-1) ^ m * c) * ((-1) ^ e * mean fun g => q(9 - 4) l 3 (h.1, h.2.1, g))
    rw [e1]
    --> ⊢ (-1) ^ e * (↑(6 * 4 - 23) * (7 * mean fun g => co (pt 1 h.2.2 / g) * q 5 l 3 (h.1, h.2.1, g))) ≤ …
    linear_combination this
  --> h1 : ∀ (h : Tw), (-1) ^ e * q(9 - 5) l 0 h ≤ x1
  --> h2 : ∀ (h : Tw), (-1) ^ (e + m) * q(9 - 5) l 2 h ≤ x2
  --> h3 : ∀ (h : Tw), (-1) ^ e * q(9 - 5) l 1 h ≤ x3
  --> h4 : ∀ (h : Tw), (-1) ^ (e + 1) * q(9 - 5) l 1 h ≤ x4
  --> key : ∀ {φ : Z7 → Z7}, Function.Injective φ → φ 0 = 0 → 7 * ((-1) ^ e * mean fun g => co (φ g) * q(9 - 5) l 3 (h.1, h.2.1, g)) ≤ g_dual ((-1) ^ m * c) x1 x3 x4 + 7 * ((-1) ^ m * c) * ((-1) ^ e * mean fun g => q(9 - 5) l 3 (h.1, h.2.1, g))
  --> ⊢ (-1) ^ e * (↑(6 * 5 - 23) * q 5 l 1 h) ≤ g_dual ((-1) ^ m * c) x1 x3 x4 + 7 * c * ((-1) ^ (e + m) * mean fun g => q(9 - 5) l 3 (h.1, h.2.1, g))
  · have e1 : q 5 l 1 h = _ := (E (· / pt 1 h.2.2) 4).symm
    --> e1 : q 5 l 1 h = mean fun g => co (g / pt 1 h.2.2) * q 4 l 3 (h.1, h.2.1, g)
    have := key (φ := (· / pt 1 h.2.2)) (fun _ _ => (div_left_inj' p).1) (zero_div _)
    --> this : 7 * ((-1) ^ e * mean fun g => co (g / pt 1 h.2.2) * q(9 - 5) l 3 (h.1, h.2.1, g)) ≤ g_dual ((-1) ^ m * c) x1 x3 x4 + 7 * ((-1) ^ m * c) * ((-1) ^ e * mean fun g => q(9 - 5) l 3 (h.1, h.2.1, g))
    rw [e1]
    --> ⊢ (-1) ^ e * (↑(6 * 5 - 23) * mean fun g => co (g / pt 1 h.2.2) * q 4 l 3 (h.1, h.2.1, g)) ≤ …
    linear_combination this

lemma Q_decay (hm : 0 < m) (hl : m ≤ l) (h1 : q 5 m z h ≤ x1) (h2 : ∀ h, Q 5 s a (g_hull x) b (g_hull y) m (g_hull z) h ≤ x2) :
    q 5 l z h ≤ x1 * g_root x2 m ^ (l - m) := by
  have := root_pos x2 m
  --> this : 0 < g_root x2 m
  grw [← h1, mul_comm]
  --> ⊢ q 5 l z h ≤ g_root x2 m ^ (l - m) * q 5 m z h
  simp only [Q, ← ov_mul, ← av_mul]
  --> ⊢ (ov s a x b y h.1 h.2.1 fun Z => av z h.2.2 (qty (↑a * ↑b) (ref (s / 2)) Z l 5)) ≤ ov s a x b y h.1 h.2.1 fun Z => av z h.2.2 fun g => g_root x2 m ^ (l - m) * qty (↑a * ↑b) (ref (s / 2)) Z m 5 g
  exact ov_mono fun u v Z H e => av_mono fun w => H.decay hm hl (by simpa only [Q, e, av_hull, qty] using h2 (u, v, w))

lemma Q_third {r} (hm : 0 < m) (r0 : 0 ≤ r) (h1 : q 5 m z h ≤ x1) (h2 : -q 5 (m + 1) z h ≤ x2) (h3 : q 5 (m + 2) z h ≤ x3)
    (h4 : ∀ h, Q 5 s a (g_hull x) b (g_hull y) (m + 2) (g_hull z) h ≤ x4) : q 5 (m + 3) z h ≤ g_third (g_root x4 (m + 2)) r x1 x2 x3 := by
  have p := root_pos x4 (m + 2)
  --> p : 0 < g_root x4 (m + 2)
  grw [g_third, ← h1, ← h2, ← h3, mul_neg, ← sub_eq_add_neg]
  --> ⊢ q 5 (m + 3) z h ≤ g_root x4 (m + 2) * r ^ 2 * q 5 m z h - (2 * g_root x4 (m + 2) + r) * r * q 5 (m + 1) z h + (g_root x4 (m + 2) + 2 * r) * q 5 (m + 2) z h
  simp only [Q, ← ov_mul, ← av_mul, ← ov_sub, ← av_sub, ← ov_add, ← av_add]
  --> ⊢ (ov s a x b y h.1 h.2.1 fun Z => av z h.2.2 (qty (↑a * ↑b) (ref (s / 2)) Z (m + 3) 5)) ≤ ov s a x b y h.1 h.2.1 fun Z => av z h.2.2 fun g => g_root x4 (m + 2) * r ^ 2 * qty (↑a * ↑b) (ref (s / 2)) Z m 5 g - (2 * g_root x4 (m + 2) + r) * r * qty (↑a * ↑b) (ref (s / 2)) Z (m + 1) 5 g + (g_root x4 (m + 2) + 2 * r) * qty (↑a * ↑b) (ref (s / 2)) Z (m + 2) 5 g
  refine ov_mono fun u v Z H e => av_mono fun w => (H.wt_pos _).third hm ((H.wt_pos _).top_le (c := m + 2) (by omega) p.le ?_) r
  --> u v : Z7;  Z : Seq;  H : Good Z;  e : ∀ (f : Seq → ℝ), ov s a (g_hull x) b (g_hull y) u v f = f Z
  --> w : Z7  ⊢ wt Z (m + 2) (pt (g_hull z) w) ≤ g_root x4 (m + 2) ^ (m + 2)
  grw [← le_root (by omega)]
  --> ⊢ wt Z (m + 2) (pt (g_hull z) w) ≤ x4
  simpa only [Q, e, av_hull, qty] using h4 (u, v, w)

lemma ends {k lo : ℝ} (hm : 0 < m) (hl : m ≤ l) (k0 : 0 ≤ k) (l0 : 0 ≤ lo) (hi) : ∃ w, (w = lo ∨ w = hi) ∧
    ∀ {Z g}, Good Z → lo ≤ wt Z m g → wt Z m g ≤ hi → wt Z l g - k * wt Z m g ≤ g_up w m l - k * w := by
  have up {w} (w0 : 0 ≤ w) : w ^ ((m : ℝ)⁻¹ * l) ≤ g_up w m l := by
    rw [g_up, fuzz_eq, g_root, div_eq_mul_inv, ← rpow_def_of_pos (by positivity), rpow_mul_natCast w0]
    --> ⊢ (w ^ (↑m)⁻¹) ^ l ≤ ((w + 1e-22 * 1) ^ (↑m)⁻¹) ^ l
    gcongr
    --> ⊢ w ≤ w + 1e-22 * 1
    exact le_add_of_nonneg_right (by positivity)
  obtain ⟨w, e, H⟩ := exists_max_image {lo, hi} (fun w => g_up w m l - k * w) (by simp)
  --> w : ℝ;  e : w ∈ {lo, hi};  H : ∀ x' ∈ {lo, hi}, g_up x' m l - k * x' ≤ g_up w m l - k * w
  simp only [mem_insert, mem_singleton, forall_eq_or_imp, forall_eq] at e H
  --> e : w = lo ∨ w = hi
  --> H : g_up lo m l - k * lo ≤ g_up w m l - k * w ∧ g_up hi m l - k * hi ≤ g_up w m l - k * w
  refine ⟨w, e, fun G h1 h2 => ?_⟩
  --> Z✝ : Seq;  g✝ : Z7;  G : Good Z✝;  h1 : lo ≤ wt Z✝ m g✝;  h2 : wt Z✝ m g✝ ≤ hi
  --> ⊢ wt Z✝ l g✝ - k * wt Z✝ m g✝ ≤ g_up w m l - k * w
  have h0 := l0.trans (h1.trans h2)
  --> h0 : 0 ≤ hi
  grw [(G.wt_pos _).le_rpow hm hl, ← max_le H.1 H.2, ← up l0, ← up h0]
  --> ⊢ wt Z✝ m g✝ ^ ((↑m)⁻¹ * ↑l) - k * wt Z✝ m g✝ ≤ max (lo ^ ((↑m)⁻¹ * ↑l) - k * lo) (hi ^ ((↑m)⁻¹ * ↑l) - k * hi)
  exact ((convexOn_rpow ((one_le_inv_mul₀ (by positivity)).2 (by gcongr))).sub
    ((concaveOn_id (convex_Ici _)).smul k0)).le_max_of_mem_Icc l0 h0 ⟨h1, h2⟩

lemma Q_chord {k : ℝ} (hm : 0 < m) (hl : m ≤ l) (hz : z ≠ 2) (k0 : 0 ≤ k) (h1 : Q 5 s a x b 2 m z h ≤ x1)
    (h2 : ∀ h, Q 5 s a (g_hull x) b 0 m z h ≤ x2) (h3 : ∀ h, Q 5 s a (g_hull x) b 1 m z h ≤ x3)
    (h4 : ∀ h, -Q 5 s a (g_hull x) b 1 m z h ≤ x4) : Q 5 s a x b 2 l z h ≤ g_chord k x1 x2 x3 (max 0 (-x4)) m l := by
  obtain ⟨u, eu, U⟩ := ends hm hl k0 le_rfl x2
  --> u : ℝ;  eu : u = 0 ∨ u = x2
  --> U : ∀ {Z : Seq} {g : Z7}, Good Z → 0 ≤ wt Z m g → wt Z m g ≤ x2 → wt Z l g - k * wt Z m g ≤ g_up u m l - k * u
  obtain ⟨w, ew, V⟩ := ends hm hl k0 (le_max_left 0 (-x4)) x3
  --> w : ℝ;  ew : w = max 0 (-x4) ∨ w = x3
  --> V : ∀ {Z : Seq} {g : Z7}, Good Z → max 0 (-x4) ≤ wt Z m g → wt Z m g ≤ x3 → wt Z l g - k * wt Z m g ≤ g_up w m l - k * w
  trans k * (x1 - (u + 6 * w) / 7) + (g_up u m l + 6 * g_up w m l) / 7
  swap
  --> ⊢ k * (x1 - (u + 6 * w) / 7) + (g_up u m l + 6 * g_up w m l) / 7 ≤ g_chord k x1 x2 x3 (max 0 (-x4)) m l
  · obtain rfl | rfl := eu <;> obtain rfl | rfl := ew <;> simp [g_chord]
  --> ⊢ Q 5 s a x b 2 l z h ≤ k * (x1 - (u + 6 * w) / 7) + (g_up u m l + 6 * g_up w m l) / 7
  simp only [Q, ov, av_hull, av_pt hz, av_zero, av_one, av_two, qty] at h1 h2 h3 h4 ⊢
  --> h1 : (av x h.1 fun g => mean fun k => wt (ln s a g b k) m (pt z h.2.2)) ≤ x1
  --> h2 : ∀ (h : Tw), wt (ln s a (pt (g_hull x) h.1) b 0) m (pt z h.2.2) ≤ x2
  --> h3 : ∀ (h : Tw), wt (ln s a (pt (g_hull x) h.1) b (pt 1 h.2.1)) m (pt z h.2.2) ≤ x3
  --> h4 : ∀ (h : Tw), -wt (ln s a (pt (g_hull x) h.1) b (pt 1 h.2.1)) m (pt z h.2.2) ≤ x4
  --> ⊢ (av x h.1 fun g => mean fun k => wt (ln s a g b k) l (pt z h.2.2)) ≤ …
  trans av x h.1 fun g => k * ((mean fun v => wt (ln s a g b v) m (pt z h.2.2)) - (u + 6 * w) / 7) + (g_up u m l + 6 * g_up w m l) / 7
  swap
  --> ⊢ (av x h.1 fun g => k * ((mean fun v => wt (ln s a g b v) m (pt z h.2.2)) - (u + 6 * w) / 7) + (g_up u m l + 6 * g_up w m l) / 7) ≤ …
  · grw [av_add, av_mul, av_sub, av_const, av_const, h1]
  --> ⊢ … ≤ av x h.1 fun g => k * ((mean fun v => wt (ln s a g b v) m (pt z h.2.2)) - (u + 6 * w) / 7) + (g_up u m l + 6 * g_up w m l) / 7
  refine av_mono fun g => ?_
  --> g : Z7
  --> ⊢ (mean fun k => wt (ln s a (pt (g_hull x) g) b k) l (pt z h.2.2)) ≤ k * ((mean fun v => wt (ln s a (pt (g_hull x) g) b v) m (pt z h.2.2)) - (u + 6 * w) / 7) + (g_up u m l + 6 * g_up w m l) / 7
  have G := good s a (pt (g_hull x) g) b
  --> G : ∀ (k : Z7), Good (ln s a (pt (g_hull x) g) b k)
  have := mean_le_six fun v hv => V (G v) (max_le ((G v).wt_nonneg hm _) (neg_le.1 (pt_one hv ▸ h4 (g, v, h.2.2)))) (pt_one hv ▸ h3 (g, v, h.2.2))
    (g := pt z h.2.2)
  --> this : (7 * mean fun v => wt (ln s a (pt (g_hull x) g) b v) l (pt z h.2.2) - k * wt (ln s a (pt (g_hull x) g) b v) m (pt z h.2.2)) ≤ wt (ln s a (pt (g_hull x) g) b 0) l (pt z h.2.2) - k * wt (ln s a (pt (g_hull x) g) b 0) m (pt z h.2.2) + 6 * (g_up w m l - k * w)
  linear_combination (this + U (G 0) ((G 0).wt_nonneg hm _) (h2 (g, h.2))) / 7 - (mean_sub.trans (congrArg _ mean_mul) :
    (mean fun v => wt (ln s a (pt (g_hull x) g) b v) l (pt z h.2.2) - k * wt (ln s a (pt (g_hull x) g) b v) m (pt z h.2.2)) = _)

lemma Q_cubic (ha : 0 < a) (p : a < 20) (h1 : Q 3 0 (2 * a) 2 (2 * a) 2 a 2 h ≤ x1) :
    Q 1 (2 * 0) a 2 (2 * a) 2 (2 * a) 2 h ≤ log x1 / (a * (2 * a) * (2 * a) : ℕ) := by
  rw [Q_log (by omega), ← Nat.cast_mul, ← Nat.cast_mul, inv_mul_eq_div, ← log_exp (av ..)]
  --> ⊢ log (rexp (av 2 h.1 fun u => av 2 h.2.1 fun v => av 2 h.2.2 fun w => log (W 0 a u (2 * a) v (2 * a) w + 1))) / ↑(a * (2 * a) * (2 * a)) ≤ log x1 / ↑(a * (2 * a) * (2 * a))
  gcongr
  --> ⊢ rexp (av 2 h.1 fun u => av 2 h.2.1 fun v => av 2 h.2.2 fun w => log (W 0 a u (2 * a) v (2 * a) w + 1)) ≤ x1
  grw [← h1, Q_bar, ← mirror.cubic a p ha]
  --> ⊢ … ≤ bar (W 0) a (2 * a) (2 * a) + 1
  refine (exp_mean.trans <| mean_le fun _ => exp_mean.trans <| mean_le fun _ => exp_mean).trans_eq ?_
  --> ⊢ (mean fun x => mean fun x_1 => mean fun g => rexp (log (W 0 a x (2 * a) x_1 (2 * a) g + 1))) = bar (W 0) a (2 * a) (2 * a) + 1
  simp only [exp_log (((T.sys 0).last ..).succ.z0 ..), mean_add, mean_const, bar]

lemma Q_qq (hx : x ≠ 2) (hy : y ≠ 2) (hz : z ≠ 2) (h1 : q 4 l z h ≤ x1) (h2 : -q 4 l z h ≤ x2) (h3 : x2 < 1) :
    q 6 l z h ≤ max (g_q x1) (g_q (-x2)) := by
  simp only [Q, ov_pt hx hy, av_pt hz, qty] at *
  --> h1 : exc (ln s a (pt x h.1) b (pt y h.2.1)) l (pt z h.2.2) ≤ x1
  --> h2 : -exc (ln s a (pt x h.1) b (pt y h.2.1)) l (pt z h.2.2) ≤ x2
  --> ⊢ qq (exc (ln s a (pt x h.1) b (pt y h.2.1)) l (pt z h.2.2)) ≤ max (g_q x1) (g_q (-x2))
  have p := (good s a (pt x h.1) b (pt y h.2.1)).exc_pos l (pt z h.2.2)
  --> p : 0 < 1 + exc (ln s a (pt x h.1) b (pt y h.2.1)) l (pt z h.2.2)
  exact le_max_iff.2 ((le_total 0 _).imp (fun k => qq_mono p (by linarith) (mul_nonneg k (by linarith)))
    fun k => qq_mono p (by linarith) (mul_nonneg_of_nonpos_of_nonpos k (by linarith)))

lemma Q_parseval (hl : 0 < l) (hx : x ≠ 2) (hy : y ≠ 2) (h1 : q 5 l 0 h ≤ x1) (h2 : ∀ h, q 5 l 1 h ≤ x2) (h3 : q 5 l 2 h ≤ x3)
    (h4 : ∀ h, -q 4 l 1 h ≤ x4) : x4 < 1 → q 6 l 2 h ≤ (x1 ^ 2 + min (7 * x3) (6 * x2) * x2) / (2 * min 1 (1 - x4)) := by
  simp only [Q, ov_pt hx hy] at *
  --> h1 : av 0 h.2.2 (qty (↑a * ↑b) (ref (s / 2)) (ln s a (pt x h.1) b (pt y h.2.1)) l 5) ≤ x1
  --> h2 : ∀ (h : Tw), av 1 h.2.2 (qty (↑a * ↑b) (ref (s / 2)) (ln s a (pt x h.1) b (pt y h.2.1)) l 5) ≤ x2
  --> h3 : av 2 h.2.2 (qty (↑a * ↑b) (ref (s / 2)) (ln s a (pt x h.1) b (pt y h.2.1)) l 5) ≤ x3
  --> h4 : ∀ (h : Tw), -av 1 h.2.2 (qty (↑a * ↑b) (ref (s / 2)) (ln s a (pt x h.1) b (pt y h.2.1)) l 4) ≤ x4
  --> ⊢ x4 < 1 → av 2 h.2.2 (qty (↑a * ↑b) (ref (s / 2)) (ln s a (pt x h.1) b (pt y h.2.1)) l 6) ≤ …
  exact (good ..).mean_qq hl h1 (h2 ⟨h.1, h.2.1, ·⟩) h3 (h4 ⟨h.1, h.2.1, ·⟩)

lemma yes {P : Prop} {_ : Decidable P} (h : (if P then 1 else 0) = 1) : P := by simpa using h

lemma plane (H : g_plane k m s b y = 1) : Used k m ∧ y < 2 ∧ Known (raw s · · b (pt y 1)) (numbers k) := by
  obtain ⟨h1, h2, hy, H⟩ := yes H
  --> h1 : k < c_planes;  h2 : m < c_level k;  hy : y < 2
  --> H : k < 3 ∧ s = 2 + 2 * k ∨ 2 < k ∧ s = 0 ∧ b = c_p k ∧ y = c_tw k
  refine ⟨⟨h1, h2⟩, hy, ?_⟩
  --> ⊢ Known (fun x1 x2 => raw s x1 x2 b (pt y 1)) (numbers k)
  obtain ⟨h, rfl⟩ | ⟨h, rfl, rfl, e⟩ := H
  --> h : k < 3;  H : g_plane k m (2 + 2 * k) b y = 1
  --> ⊢ Known (fun x1 x2 => raw (2 + 2 * k) x1 x2 b (pt y 1)) (numbers k)
  · simpa [raw, ← mul_one_add, add_comm 1] using T.slab k h b _
  --> h : 2 < k;  e : y = c_tw k;  H : g_plane k m 0 (c_p k) y = 1
  --> ⊢ Known (fun x1 x2 => raw 0 x1 x2 (c_p k) (pt y 1)) (numbers k)
  rw [show pt y 1 = y by interval_cases y <;> rfl, e]
  --> ⊢ Known (fun x1 x2 => raw 0 x1 x2 (c_p k) ↑(c_tw k)) (numbers k)
  exact T.rest k h1 h

lemma halves (s b y) : ∃ S, Sheared Halves (ln s · · b y) S (s / 2 ≠ 0) := by
  have ⟨S, h, e⟩ := T.half (s / 2) b y
  --> S : Fam
  --> h : ∀ (n : ℕ) (g : Z7), 0 < n → Split ((fun x1 x2 => W (s / 2) x1 x2 b y) (2 * n) (2 * g)) (S n g) ∧ Split (fun x1 x2 => (fun x1 x2 => W (s / 2) x1 x2 b y) x1 x2 (2 * n) (2 * g)) fun x1 x2 => S x1 x2 n g
  --> e : s / 2 ≠ 0 → ∀ (u : Z7), u ≠ 0 → ∀ (a : ℕ) (x : Z7) (l : ℕ) (z : Z7), S a (u * x) l (u * z) = S a x l z
  obtain ⟨S, h, e⟩ : ∃ S, Sheared Split (raw s · · b y) S (s / 2 ≠ 0) := by
    unfold raw
    --> ⊢ ∃ S, Sheared Split (fun x1 x2 => (if s % 2 = 0 then W (s / 2) else fun a x b y l z => W (s / 2) l z b y a x) x1 x2 b y) S (s / 2 ≠ 0)
    split_ifs
    --> h✝ : s % 2 = 0  ⊢ ∃ S, Sheared Split (fun x1 x2 => W (s / 2) x1 x2 b y) S (s / 2 ≠ 0)
    exacts [⟨S, h, e⟩, ⟨fun a x l z => S l z a x, fun n g p => (h n g p).symm, fun p u hu _ _ _ _ => e p u hu ..⟩]
  exact ⟨(S · · · · + 1), fun n g p => (h n g p).imp (·.succ ((sys s).last ..)) (·.succ ((sys s).first ..)),
    fun p u hu _ _ _ _ => congrArg (· + 1) (e p u hu ..)⟩

lemma raw_flip (u v) : raw (s + 1 - s % 2 * 2) a u b v = (raw s · · b v a u) := by
  rw [raw, raw, show (s + 1 - s % 2 * 2) / 2 = s / 2 by omega]
  --> ⊢ (if (s + 1 - s % 2 * 2) % 2 = 0 then W (s / 2) else fun a x b y l z => W (s / 2) l z b y a x) a u b v = fun x1 x2 => (if s % 2 = 0 then W (s / 2) else fun a x b y l z => W (s / 2) l z b y a x) x1 x2 b v a u
  split_ifs <;> first | omega | rfl

variable (ha : 0 < a) (hb : 0 < b)
include ha hb

lemma Q_line (hl : 0 < l) : q 4 l z h - q 6 l z h = a * b * l * (q 2 l z h - q 2 0 0 h) := by
  simp only [Q, ← ov_sub, ← ov_mul]
  --> ⊢ (ov s a x b y h.1 h.2.1 fun Z => av z h.2.2 (qty (↑a * ↑b) (ref (s / 2)) Z l 4) - av z h.2.2 (qty (↑a * ↑b) (ref (s / 2)) Z l 6)) = ov s a x b y h.1 h.2.1 fun Z => ↑a * ↑b * ↑l * (av z h.2.2 (qty (↑a * ↑b) (ref (s / 2)) Z l 2) - av 0 h.2.2 (qty (↑a * ↑b) (ref (s / 2)) Z 0 2))
  refine ov_eq fun Z H => ?_
  --> Z : Seq;  H : Good Z
  --> ⊢ av z h.2.2 (qty (↑a * ↑b) (ref (s / 2)) Z l 4) - av z h.2.2 (qty (↑a * ↑b) (ref (s / 2)) Z l 6) = ↑a * ↑b * ↑l * (av z h.2.2 (qty (↑a * ↑b) (ref (s / 2)) Z l 2) - av 0 h.2.2 (qty (↑a * ↑b) (ref (s / 2)) Z 0 2))
  simp only [qty, qq, H.log_exc hl, av_mul, av_sub, av_const, av_zero]
  --> ⊢ av z h.2.2 (exc Z l) - (av z h.2.2 (exc Z l) - ↑l * (av z h.2.2 (lg Z l) - lg Z 0 0)) = ↑a * ↑b * ↑l * ((↑a * ↑b)⁻¹ * av z h.2.2 (lg Z l) - ref (s / 2) - ((↑a * ↑b)⁻¹ * lg Z 0 0 - ref (s / 2)))
  field

lemma Q_exp (hl : 0 < l) (hx : x ≠ 2) (hy : y ≠ 2) (hz : z ≠ 2) (h1 : (-1) ^ e * q 2 l z h ≤ x1)
    (h2 : (-1) ^ (e + 1) * q 2 0 0 h ≤ x2) :
    (-1) ^ e * q 4 l z h ≤ (-1) ^ e * (exp ((-1) ^ e * ((a * b * l : ℕ) * (x1 + x2))) - 1) := by
  have : q 4 l z h = exp (q 4 l z h - q 6 l z h) - 1 := by
    simp [Q, ov_pt hx hy, av_pt hz, qty, qq, exp_log ((good ..).exc_pos ..)]
  rw [this, Q_line ha hb hl, mul_left_comm, ← Nat.cast_mul, ← Nat.cast_mul]
  --> ⊢ (-1) ^ e * (rexp (↑(a * b * l) * (q 2 l z h - q 2 0 0 h)) - 1) ≤ (-1) ^ e * (rexp (↑(a * b * l) * ((-1) ^ e * (x1 + x2))) - 1)
  rw [pow_succ] at h2
  --> h2 : (-1) ^ e * -1 * q 2 0 0 h ≤ x2
  obtain e | e := neg_one_pow_eq_or ℝ e <;> simp only [e, neg_mul, one_mul] at h1 h2 ⊢ <;> gcongr <;> linarith

lemma Q_major (hl : 0 < l) (hx : x ≠ 2) (hy : y ≠ 2) (hz : z < 2) (h1 : Q 2 s a 0 b 0 l 0 h ≤ x1) (h2 : Q 2 s a 0 b 0 l 2 h ≤ x2)
    (h3 : -q 2 0 0 h ≤ x3) : q 5 l z h ≤ g_major z ((a * b * l : ℕ) * (x1 + x3)) ((a * b * l : ℕ) * (x2 + x3)) := by
  simp only [Q, ov, av_pt hx, av_pt hy, av_pt hz.ne, qty, av_zero, av_two, mean_sub, mean_mul, mean_const] at *
  --> h1 : (↑a * ↑b)⁻¹ * lg (ln s a 0 b 0) l 0 - ref (s / 2) ≤ x1
  --> h2 : (↑a * ↑b)⁻¹ * mean (lg (ln s a 0 b 0) l) - ref (s / 2) ≤ x2
  --> h3 : -((↑a * ↑b)⁻¹ * lg (ln s a (pt x h.1) b (pt y h.2.1)) 0 0 - ref (s / 2)) ≤ x3
  --> ⊢ wt (ln s a (pt x h.1) b (pt y h.2.1)) l (pt z h.2.2) ≤ …
  refine (good ..).major F.1.2 hl hz (good s a 0 b 0) (fun g => (ln_le ha ..).trans (add_le_add ((sys s).mid _ _ _ _ _ hb) le_rfl))
    (fun g hg => by simpa [ln] using (sys s).conj hg a 0 b 0 l 1) ?_ ?_
  --> ⊢ ↑l * (lg (ln s a 0 b 0) l 0 - lg (ln s a (pt x h.1) b (pt y h.2.1)) 0 0) ≤ ↑(a * b * l) * (x1 + x3)
  on_goal 1 => grw [← h1]
  on_goal 2 => grw [← h2]
  --> ⊢ … ≤ ↑(a * b * l) * ((↑a * ↑b)⁻¹ * lg (ln s a 0 b 0) l 0 - ref (s / 2) + x3)
  all_goals grw [← h3]; push_cast; exact le_of_eq (by field)

lemma Q_total (h1 : q 4 l z h ≤ x1) (h2 : ∀ h, Q 1 s a (g_hull x) b (g_hull y) 0 0 h ≤ x2) :
    q 3 l z h ≤ (1 + x1) * exp ((a * b * l : ℕ) * x2) := by
  grw [← h1, mul_comm]
  --> ⊢ q 3 l z h ≤ rexp (↑(a * b * l) * x2) * (1 + q 4 l z h)
  trans ov s a x b y h.1 h.2.1 fun Z => av z h.2.2 fun g => exp ((a * b * l : ℕ) * x2) * (1 + exc Z l g)
  --> ⊢ q 3 l z h ≤ ov s a x b y h.1 h.2.1 fun Z => av z h.2.2 fun g => rexp (↑(a * b * l) * x2) * (1 + exc Z l g)
  · refine ov_mono fun u v Z H e => av_le fun g => ?_
    --> u v : Z7;  Z : Seq;  H : Good Z;  e : ∀ (f : Seq → ℝ), ov s a (g_hull x) b (g_hull y) u v f = f Z
    --> g : Z7  ⊢ qty (↑a * ↑b) (ref (s / 2)) Z l 3 g ≤ rexp (↑(a * b * l) * x2) * (1 + exc Z l g)
    have := H.exc_pos l g
    --> this : 0 < 1 + exc Z l g
    have l0 := H.l0
    --> l0 : 0 < lam Z
    grw [← h2 (u, v, 0), Q, e, show _ * av _ _ _ = l * log (lam Z) by simp [qty, av, lg]; field, exp_nat_mul, exp_log l0, qty, exc]
    --> ⊢ Z l g ≤ lam Z ^ l * (1 + (Z l g / lam Z ^ l - 1))
    exact le_of_eq (by field)
  --> ⊢ (ov s a x b y h.1 h.2.1 fun Z => av z h.2.2 fun g => rexp (↑(a * b * l) * x2) * (1 + exc Z l g)) ≤ …
  simp only [av_mul, av_add, av_const, ov_mul, ov_add, ov_const, Q, qty, le_rfl]

lemma Q_like {c : Z7} {t : Tw} (hl : 0 < l) (H : x < 3 ∧ y < 3 ∧ z < 3) (c0 : c ≠ 0) (hx : x = 1 → (pt 1 h.1 / pt 1 t.1) ^ 2 = c ^ 2)
    (hy : y = 1 → (pt 1 h.2.1 / pt 1 t.2.1) ^ 2 = c ^ 2) (hz : z = 1 → (pt 1 h.2.2 / pt 1 t.2.2) ^ 2 = c ^ 2) :
    Q 1 (2 * k) a x b y l z h = Q 1 (2 * k) a x b y l z t := by
  have R {x u v} (l : x < 3) (e : x = 1 → (pt 1 u / pt 1 v) ^ 2 = c ^ 2) : ∃ p, p ^ 2 = c ^ 2 ∧ (x % 2 = 0 ∨ p * pt x v = pt x u) := by
    obtain rfl | n := eq_or_ne x 1
    --> H : x < 3 ∧ y < 3 ∧ z < 3;  hx : x = 1 → (pt 1 h.1 / pt 1 t.1) ^ 2 = c ^ 2;  l : 1 < 3
    --> e : 1 = 1 → (pt 1 u / pt 1 v) ^ 2 = c ^ 2  ⊢ ∃ p, p ^ 2 = c ^ 2 ∧ (1 % 2 = 0 ∨ p * pt 1 v = pt 1 u)
    exacts [⟨_, e rfl, .inr (div_mul_cancel₀ _ (pt_ne _))⟩, ⟨c, rfl, .inl (by omega)⟩]
  have ⟨⟨p, hp, ep⟩, ⟨o, ho, eo⟩, r, hr, er⟩ := And.intro (R H.1 hx) (And.intro (R H.2.1 hy) (R H.2.2 hz))
  --> p : Z7;  hp : p ^ 2 = c ^ 2;  ep : x % 2 = 0 ∨ p * pt x t.1 = pt x h.1;  o : Z7;  ho : o ^ 2 = c ^ 2
  --> eo : y % 2 = 0 ∨ o * pt y t.2.1 = pt y h.2.1;  r : Z7;  hr : r ^ 2 = c ^ 2
  --> er : z % 2 = 0 ∨ r * pt z t.2.2 = pt z h.2.2
  have n {p} (e : p ^ 2 = c ^ 2) : p ≠ 0 := ne_zero_pow two_ne_zero (e ▸ pow_ne_zero 2 c0)
  have even {z : Seq} (L : Line z) {n p} (n0 : 0 < n) (e : p ^ 2 = c ^ 2) (g) : z n (p * g) = z n (o * g) := by
    obtain rfl | rfl := sq_eq_sq_iff_eq_or_eq_neg.1 (e.trans ho.symm) <;> simp only [L.eq n0, neg_mul, neg_div, co_neg]
  rw [Q_log hl, Q_log hl]
  --> ⊢ ((↑a * ↑b * ↑l)⁻¹ * av x h.1 fun u => av y h.2.1 fun v => av z h.2.2 fun w => log (W k a u b v l w + 1)) = (↑a * ↑b * ↑l)⁻¹ * av x t.1 fun u => av y t.2.1 fun v => av z t.2.2 fun w => log (W k a u b v l w + 1)
  exact congrArg _ <| av_unit (n hp) ep fun u => av_unit (n ho) eo fun v => av_unit (n hr) er fun w => congrArg (fun x => log (x + 1)) <|
    (even ((T.sys k).last ..) hl hr w).trans <| (even ((T.sys k).first ..) ha hp u).trans ((T.sys k).conj (n ho) ..)

lemma Q_class (hl : 0 < l) (H : x < 3 ∧ y < 3 ∧ z < 3) (hm : m < 2) (e : x % 2 + y % 2 + z % 2 < 2 + m) : ∃ i < 3,
    Q 1 (2 * k) a x b y l z h = Q 1 (2 * k) a x b y l z (((m * i + 1) ^ 0 : ℕ), ((m * i + 1) ^ 2 : ℕ), ((m * i + 1) ^ 1 : ℕ)) := by
  interval_cases m
  --> hm : 0 < 2;  e : x % 2 + y % 2 + z % 2 < 2 + 0
  --> ⊢ ∃ i < 3, Q 1 (2 * k) a x b y l z h = Q 1 (2 * k) a x b y l z (↑((0 * i + 1) ^ 0), ↑((0 * i + 1) ^ 2), ↑((0 * i + 1) ^ 1))
  · exact ⟨0, three_pos, Q_const (by omega) ..⟩
  --> hm : 1 < 2;  e : x % 2 + y % 2 + z % 2 < 2 + 1
  --> ⊢ ∃ i < 3, Q 1 (2 * k) a x b y l z h = Q 1 (2 * k) a x b y l z (↑((1 * i + 1) ^ 0), ↑((1 * i + 1) ^ 2), ↑((1 * i + 1) ^ 1))
  have n {u v} := div_ne_zero (pt_ne u) (pt_ne v)
  --> n : ∀ {u v : Z7}, pt 1 u / pt 1 v ≠ 0
  have R (u v p r) (o : r < 3 ∧ p < r := by decide) : ∃ i < 3, (pt 1 v / pt 1 ((1 * i + 1) ^ r : ℕ)) ^ 2 = (pt 1 u / pt 1 ((1 * i + 1) ^ p : ℕ)) ^ 2 := by
    obtain ⟨i, hi, e⟩ := (by decide : ∀ r < 3, ∀ p < r, ∀ c : Z7, c ≠ 0 → ∃ i < 3, pt 1 ((1 * i + 1) ^ r : ℕ) ^ 2 = (c * pt 1 ((1 * i + 1) ^ p : ℕ)) ^ 2) r o.1 p o.2 _ (@n v u)
    --> i : ℕ;  hi : i < 3;  e : pt 1 ↑((1 * i + 1) ^ r) ^ 2 = (pt 1 v / pt 1 u * pt 1 ↑((1 * i + 1) ^ p)) ^ 2
    exact ⟨i, hi, by rw [div_pow, e, ← div_pow, ← div_div, div_div_cancel₀ (pt_ne v)]⟩
  obtain o | o | o : x ≠ 1 ∨ y ≠ 1 ∨ z ≠ 1 := by omega
  · exact (R h.2.2 h.2.1 1 2).imp fun _ => And.imp_right fun e => Q_like ha hb hl H n (absurd · o) (fun _ => e) fun _ => rfl
  · exact (R h.1 h.2.2 0 1).imp fun _ => And.imp_right fun e => Q_like ha hb hl H n (fun _ => rfl) (absurd · o) fun _ => e
  · exact (R h.1 h.2.1 0 2).imp fun _ => And.imp_right fun e => Q_like ha hb hl H n (fun _ => rfl) (fun _ => e) (absurd · o)

lemma Q_seed (hm : s = 2 * min (d % 3) 1 ∧ (d < 4 ∧ d % 3 = 0 ∧ m < 128 ∧ m ≠ 69 ∨ 0 < d ∧ d < 3 ∧ m < 16)) (H : x % 2 + y % 2 + z % 2 < 2 + m / 64 ∧ g_digit (g_size d 0) (m % 4) a x = 1 ∧
    g_digit (g_size d 2) (m / 16 % 4) b y = 1 ∧ g_digit (g_size d 1) (m / 4 % 4) l z = 1) (he : ∀ i < 3, lev (g_group d (g_slot m i)) ≤ e)
    (t : ∀ i < 3, 0 < g_top d (g_slot m i) e ∧ g_seed d (g_slot m i) e ≤ x1) : q 1 l z h ≤ x1 / (a * b * l : ℕ) := by
  have ⟨h0, h1, h2⟩ := H.2.imp yes (And.imp yes yes)
  --> h0 : 0 < g_size d 0 ∧ a = 2 ^ (m % 4 / 3) * g_size d 0 ∧ x = m % 4 % 3
  --> h1 : 0 < g_size d 2 ∧ b = 2 ^ (m / 16 % 4 / 3) * g_size d 2 ∧ y = m / 16 % 4 % 3
  --> h2 : 0 < g_size d 1 ∧ l = 2 ^ (m / 4 % 4 / 3) * g_size d 1 ∧ z = m / 4 % 4 % 3
  have hl : 0 < l := h2.2.1 ▸ Nat.mul_pos (by positivity) h2.1
  obtain ⟨i, hi, E⟩ := Q_class (h := h) (k := min (d % 3) 1) ha hb hl (by omega) (by omega) H.1
  --> i : ℕ;  hi : i < 3
  --> E : Q 1 (2 * min (d % 3) 1) a x b y l z h = Q 1 (2 * min (d % 3) 1) a x b y l z (↑((m / 64 * i + 1) ^ 0), ↑((m / 64 * i + 1) ^ 2), ↑((m / 64 * i + 1) ^ 1))
  have o : m / 64 * i < 3 ∧ (m < 64 → m / 64 * i = 0) := by
    obtain e | e : m / 64 = 0 ∨ m / 64 = 1 := by omega
    all_goals rw [e]; omega
  have D (m k : ℕ) : letI j := m % 64 + 64 * k; j % 4 = m % 4 ∧ j / 16 % 4 = m / 16 % 4 ∧ j / 4 % 4 = m / 4 % 4 ∧ j / 64 = k := by clear * -; omega
  have ⟨d0, d1, d2, d3⟩ := D m (m / 64 * i)
  --> d0 : (m % 64 + 64 * (m / 64 * i)) % 4 = m % 4
  --> d1 : (m % 64 + 64 * (m / 64 * i)) / 16 % 4 = m / 16 % 4
  --> d2 : (m % 64 + 64 * (m / 64 * i)) / 4 % 4 = m / 4 % 4
  --> d3 : (m % 64 + 64 * (m / 64 * i)) / 64 = m / 64 * i
  refine (le_div_iff₀' (by positivity)).2 <| le_trans (seed (m := m % 64 + 64 * (m / 64 * i)) (by omega) (by omega) (he i hi) (t i hi).1
    (d0.symm ▸ h0) (d1.symm ▸ h1) (d2.symm ▸ h2) ?_) (t i hi).2
  --> ⊢ ↑(a * b * l) * q 1 l z h ≤ av x ↑(g_tw (m % 64 + 64 * (m / 64 * i)) 0) fun u => av y ↑(g_tw (m % 64 + 64 * (m / 64 * i)) 2) fun v => av z ↑(g_tw (m % 64 + 64 * (m / 64 * i)) 1) fun w => log (W (min (d % 3) 1) a u b v l w + 1)
  rw [hm.1, E, Q_log hl, ← Nat.cast_mul, ← Nat.cast_mul, mul_inv_cancel_left₀ (by positivity)]
  simp only [g_tw, d3, le_rfl]

lemma Q_ray (H : g_plane k 0 s b y = 1) : -Q 1 s a 0 b y 0 0 h ≤ -(2 * log (g_rho k 1 a)) / (a * b : ℕ) := by
  have ⟨hk, hy, K⟩ := plane H
  --> hk : Used k 0;  hy : y < 2;  K : Known (fun x1 x2 => raw s x1 x2 b (pt y 1)) (numbers k)
  grw [Q_const (by omega) h (0, 1, 0), Q_top, av_zero, av_pt hy.ne, K.ray' (fun _ _ => (sys s).last ..) hk ha]
  --> ⊢ -((↑a * ↑b)⁻¹ * lt (raw s a 0 b (pt y (0, 1, 0).2.1))) ≤ -lt (raw s a 0 b (pt y 1)) / ↑(a * b)
  simp only [neg_div, Nat.cast_mul, inv_mul_eq_div, le_rfl]

lemma Q_temple (H : g_plane k 1 s b y = 1) (hx : x = 0 ∨ x = 2 ∧ y = 0) (p : 0 < l ∧ 0 < m ∧ 0 < e ∧ e ≤ 3 * a)
    (h1 : ∀ h, -Q 1 s (3 * a) (g_hull x) b y 0 0 h ≤ x1) (h2 : ∀ h, Q 3 s (3 * a) (g_hull x) b y l 2 h ≤ x2)
    (h3 : ∀ h, Q 3 s a 0 b y (3 * l) 2 h ≤ x3) (h4 : ∀ h, Q 1 s m 0 b y 0 0 h ≤ x4) (h5 : ∀ h, Q 1 s m 2 b y 0 0 h ≤ x5)
    (h6 : ∀ h, -Q 1 s m 3 b y 0 0 h ≤ x6) (h7 : ∀ h, Q 1 s e 0 b y 0 0 h ≤ x7)
    (ok : -1000 < g_value 20 m k e s a x b l z x1 x2 x3 x4 x5 x6 x7) :
    Q 1 s (3 * a) (x / 2) b y 0 0 h ≤ g_value 20 m k e s a x b l z x1 x2 x3 x4 x5 x6 x7 := by
  have ⟨hk, hy, K⟩ := plane H
  --> hk : Used k 1;  hy : y < 2;  K : Known (fun x1 x2 => raw s x1 x2 b (pt y 1)) (numbers k)
  have ⟨hl, hm, he, ea⟩ := p
  --> hl : 0 < l;  hm : 0 < m;  he : 0 < e;  ea : e ≤ 3 * a
  have L (c g) := (sys s).last c g b (pt y 1)
  --> L : ∀ (c : ℕ) (g : Z7), Line (raw s c g b (pt y 1))
  have mono {c} (hc : 0 < c) (g) : lt (raw s c g b (pt y 1)) ≤ lt (raw s c 0 b (pt y 1)) :=
    log_le_log (good ..).l0 <| (good ..).neutral.top_mono (good ..).neutral fun _ _ =>
      (mean_le (ln_le hc _ _ _)).trans (one_mul _).ge
  have E {c x r} (hc : 0 < c) (H : ∀ h, Q 1 s c x b y 0 0 h ≤ r) (u) : av x u (lt <| raw s c · b (pt y 1)) ≤ (c * b : ℕ) * r := by
    simpa only [Q_top, av_pt hy.ne, ← Nat.cast_mul, inv_mul_le_iff₀ ((Nat.cast_pos (α := ℝ)).2 (mul_pos hc hb))] using H (u, 1, 0)
  have E' {c x r} (hc : 0 < c) (H : ∀ h, -Q 1 s c x b y 0 0 h ≤ r) (u) : -av x u (lt <| raw s c · b (pt y 1)) ≤ (c * b : ℕ) * r := by
    grw [← H (u, 1, 0)]
    --> ⊢ (-av x u fun x => lt (raw s c x b (pt y 1))) ≤ ↑(c * b) * -Q 1 s c x b y 0 0 (u, 1, 0)
    simp only [Q_top, av_pt hy.ne, Nat.cast_mul]
    --> ⊢ … ≤ ↑c * ↑b * -((↑c * ↑b)⁻¹ * av x u fun x => lt (raw s c x b (pt y 1)))
    exact le_of_eq (by field)
  have E3 {c x l r} (H : ∀ h, Q 3 s c (g_hull x) b y l 2 h ≤ r) (u) : avg (raw s c (pt (g_hull x) u) b (pt y 1)) l + 1 ≤ r := by
    simpa only [Q, ov, qty, av_hull, av_pt hy.ne, av_two, ln.eq_unfold, mean_add, mean_const] using H (u, 1, 0)
  refine le_of_eq_of_le ?_ (K.temple (u := pt (x / 2) 1) L hk (by omega) ha hl hm he ea (fun g => ?_)
    (by simpa only [av_hull] using E' (by omega) h1) (E3 h2) (E3 (x := 0) h3 0) (fun g => (mono hm g).trans (E hm h4 0))
    (E hm h5 0) (E' hm h6) (fun g => (mono he g).trans (E he h7 0)) ok le_rfl rfl)
  --> ⊢ Q 1 s (3 * a) (x / 2) b y 0 0 h = lt (raw s (3 * a) (pt (x / 2) 1) b (pt y 1)) / ↑(3 * a * b) + 0
  · rw [Q_const (by omega) h (1, 1, 0), Q_top, av_pt (by omega), av_pt hy.ne, add_zero, inv_mul_eq_div, ← Nat.cast_mul]
  --> g : Z7
  --> ⊢ lt (raw s (3 * a) (pt (x / 2) 1) b (pt y 1)) ≤ lt (raw s (3 * a) (pt (g_hull x) g) b (pt y 1))
  obtain rfl | ⟨rfl, rfl⟩ := hx
  --> h1 : ∀ (h : Tw), -Q 1 s (3 * a) (g_hull 0) b y 0 0 h ≤ x1
  --> h2 : ∀ (h : Tw), Q 3 s (3 * a) (g_hull 0) b y l 2 h ≤ x2
  --> ok : -1000 < g_value 20 m k e s a 0 b l z x1 x2 x3 x4 x5 x6 x7
  --> ⊢ lt (raw s (3 * a) (pt (0 / 2) 1) b (pt y 1)) ≤ lt (raw s (3 * a) (pt (g_hull 0) g) b (pt y 1))
  · rfl
  --> ok : -1000 < g_value 20 m k e s a 2 b l z x1 x2 x3 x4 x5 x6 x7;  H : g_plane k 1 s b 0 = 1
  --> h3 : ∀ (h : Tw), Q 3 s a 0 b 0 (3 * l) 2 h ≤ x3;  h4 : ∀ (h : Tw), Q 1 s m 0 b 0 0 0 h ≤ x4
  --> h5 : ∀ (h : Tw), Q 1 s m 2 b 0 0 0 h ≤ x5;  h6 : ∀ (h : Tw), -Q 1 s m 3 b 0 0 0 h ≤ x6
  --> h7 : ∀ (h : Tw), Q 1 s e 0 b 0 0 0 h ≤ x7;  hy : 0 < 2
  --> K : Known (fun x1 x2 => raw s x1 x2 b (pt 0 1)) (numbers k)
  --> L : ∀ (c : ℕ) (g : Z7), Line (raw s c g b (pt 0 1))
  --> mono : ∀ {c : ℕ}, 0 < c → ∀ (g : Z7), lt (raw s c g b (pt 0 1)) ≤ lt (raw s c 0 b (pt 0 1))
  --> E : ∀ {c x : ℕ} {r : ℝ}, 0 < c → (∀ (h : Tw), Q 1 s c x b 0 0 0 h ≤ r) → ∀ (u : Z7), (av x u fun x => lt (raw s c x b (pt 0 1))) ≤ ↑(c * b) * r
  --> E' : ∀ {c x : ℕ} {r : ℝ}, 0 < c → (∀ (h : Tw), -Q 1 s c x b 0 0 0 h ≤ r) → ∀ (u : Z7), (-av x u fun x => lt (raw s c x b (pt 0 1))) ≤ ↑(c * b) * r
  --> E3 : ∀ {c x l : ℕ} {r : ℝ}, (∀ (h : Tw), Q 3 s c (g_hull x) b 0 l 2 h ≤ r) → ∀ (u : Z7), avg (raw s c (pt (g_hull x) u) b (pt 0 1)) l + 1 ≤ r
  --> h1 : ∀ (h : Tw), -Q 1 s (3 * a) (g_hull 2) b 0 0 0 h ≤ x1
  --> h2 : ∀ (h : Tw), Q 3 s (3 * a) (g_hull 2) b 0 l 2 h ≤ x2
  --> ⊢ lt (raw s (3 * a) (pt (2 / 2) 1) b (pt 0 1)) ≤ lt (raw s (3 * a) (pt (g_hull 2) g) b (pt 0 1))
  obtain rfl | hg := eq_or_ne g 0
  --> ⊢ lt (raw s (3 * a) (pt (2 / 2) 1) b (pt 0 1)) ≤ lt (raw s (3 * a) (pt (g_hull 2) 0) b (pt 0 1))
  · exact mono (by omega) _
  --> hg : g ≠ 0
  exact (rescale (z' := ln s (3 * a) g b 0) (z := ln s (3 * a) 1 b 0) hg
    (by simpa [ln] using (sys s).conj hg _ 1 b 0) 0 0).1.ge

lemma Q_shear (hl : 0 < l) (h1 : ∀ h, Q 1 (2 + 2 * 0) (3 * a) 3 1 0 (3 * b) 3 h ≤ x1)
    (h2 : ∀ h, -Q 1 (2 + 2 * 1) (3 * a) 3 1 0 (3 * b) 3 h ≤ x2) (h3 : ∀ h, Q 1 (2 + 2 * 2) (3 * a) 3 1 0 (3 * b) 3 h ≤ x3)
    (h4 : ∀ h, -Q 2 0 (3 * a) 3 (3 * b) 3 0 0 h ≤ x4) (h5 : ∀ h, Q 3 0 (3 * a) 2 (3 * b) 2 l 2 h ≤ x5)
    (h6 : ∀ h, Q 3 0 a 2 (3 * b) 2 (3 * l) 2 h ≤ x6) (h7 : ∀ h, Q 3 0 (3 * a) 2 (3 * l) 2 b 2 h ≤ x7) :
    -1000 < g_value 21 m k e s a x b l z x1 x2 x3 x4 x5 x6 x7 → ref 0 ≤ g_value 21 m k e s a x b l z x1 x2 x3 x4 x5 x6 x7 := by
  have A0 : (0 : ℝ) < (3 * a * (3 * b) : ℕ) := by positivity
  simp only [Q_slab (Nat.mul_pos three_pos hb), ← mul_neg, ← Nat.cast_mul, inv_mul_le_iff₀ A0] at h1 h2 h3
  --> h1 : ∀ (h : Tw), (av 3 h.1 fun u => av 3 h.2.2 fun v => log (W (0 + 1) (3 * a) u 1 0 (3 * b) v + 1)) ≤ ↑(3 * a * (3 * b)) * x1
  --> h2 : ∀ (h : Tw), (-av 3 h.1 fun u => av 3 h.2.2 fun v => log (W (1 + 1) (3 * a) u 1 0 (3 * b) v + 1)) ≤ ↑(3 * a * (3 * b)) * x2
  --> h3 : ∀ (h : Tw), (av 3 h.1 fun u => av 3 h.2.2 fun v => log (W (2 + 1) (3 * a) u 1 0 (3 * b) v + 1)) ≤ ↑(3 * a * (3 * b)) * x3
  refine level3 ha hb hl (h1 ⟨·, 0, ·⟩) (h2 ⟨·, 0, ·⟩) (h3 ⟨·, 0, ·⟩) (fun u v => ?_) ?_
  --> u v : Z7  ⊢ ref 0 ≤ lt (W 0 (3 * a) u (3 * b) v) / ↑(3 * a * (3 * b)) + x4
  · grw [← h4 (u, v, 0), ← sub_eq_add_neg, le_sub_iff_add_le', ← Q_abs (s := 0), Q_top, inv_mul_eq_div, ← Nat.cast_mul]
    --> ⊢ (av 3 (u, v, 0).1 fun u_1 => av 3 (u, v, 0).2.1 fun v => lt (raw 0 (3 * a) u_1 (3 * b) v)) / ↑(3 * a * (3 * b)) ≤ …
    rfl
  --> ⊢ bar (W 0) (3 * a) (3 * b) l + 2 * bar (W 0) a (3 * b) (3 * l) + 6 * bar (W 0) (3 * a) (3 * l) b + 9 ≤ 9 * ((x5 + 2 * x6 + 6 * x7) / 9)
  linarith [Q_bar.ge.trans (h5 0), Q_bar.ge.trans (h6 0), Q_bar.ge.trans (h7 0)]

lemma Q_split (p : 0 < m ∧ m ≤ l ∧ x ≠ 2 ∧ y ≠ 2 ∧ z < 2) (h1 : Q 5 s (2 * a) x b y m z h ≤ x1) (h2 : -Q 1 s (2 * a) x b y 0 0 h ≤ x2)
    (h3 : Q 1 s (2 * a) x b y 0 0 h ≤ x3) (h4 : Q 3 s a 0 b y (2 * m) 2 h ≤ x4)
    (h5 : Q 3 s a (if z = 0 ∧ x = 1 ∧ 1 < s then 2 else 0) b y (2 * m) 2 h ≤ x5) (h6 : ∀ h, -Q 1 (s + 1 - s % 2 * 2) (2 * m) (2 + z) b y 0 0 h ≤ x6) :
    Q 5 s (2 * a) x b y l z h ≤ g_value 22 m k e s a x b l z x1 x2 x3 x4 x5 x6 x7 := by
  have ⟨hm, hl, hx, hy, hz⟩ := p
  --> hm : 0 < m;  hl : m ≤ l;  hx : x ≠ 2;  hy : y ≠ 2;  hz : z < 2
  obtain ⟨S, H⟩ := halves s b (pt y h.2.1)
  --> S : Fam;  H : Sheared Halves (fun x1 x2 => ln s x1 x2 b (pt y h.2.1)) S (s / 2 ≠ 0)
  obtain ⟨δ, e⟩ := (by decide : ∀ x : Z7, ∃ δ, x = 2 * δ) (pt x h.1)
  --> δ : Z7;  e : pt x h.1 = 2 * δ
  --> ⊢ Q 5 s (2 * a) x b y l z h ≤ g_value 22 m k e✝ s a x b l z x1 x2 x3 x4 x5 x6 x7
  have K := (H.1 a δ ha).1
  --> K : Halves ((fun x1 x2 => ln s x1 x2 b (pt y h.2.1)) (2 * a) (2 * δ)) (S a δ)
  rw [neg_le] at h2
  --> h2 : -x2 ≤ Q 1 s (2 * a) x b y 0 0 h
  simp only [Q, ov, av_pt hx, av_pt hy, av_pt hz.ne, av_zero, av_two, qty, e] at h1 h2 h3 h4 h5 ⊢
  --> h1 : wt (ln s (2 * a) (2 * δ) b (pt y h.2.1)) m (pt z h.2.2) ≤ x1
  --> h2 : -x2 ≤ (↑(2 * a) * ↑b)⁻¹ * lg (ln s (2 * a) (2 * δ) b (pt y h.2.1)) 0 0
  --> h3 : (↑(2 * a) * ↑b)⁻¹ * lg (ln s (2 * a) (2 * δ) b (pt y h.2.1)) 0 0 ≤ x3
  --> h4 : mean (ln s a 0 b (pt y h.2.1) (2 * m)) ≤ x4
  --> h5 : (av (if z = 0 ∧ x = 1 ∧ 1 < s then 2 else 0) h.1 fun g => mean (ln s a g b (pt y h.2.1) (2 * m))) ≤ x5
  --> ⊢ wt (ln s (2 * a) (2 * δ) b (pt y h.2.1)) l (pt z h.2.2) ≤ g_value 22 m k e✝ s a x b l z x1 x2 x3 x4 x5 x6 x7
  refine K.decay hm hl h1 (K.1.exp_lg ▸ le_tau (H.near ha hm hz h4 ?_ fun u => ?_) ?_ ?_)
  --> ⊢ avg (ln s a 0 b (pt y h.2.1)) (2 * m) ≤ x5 ∨ z = 0 ∧ δ ≠ 0 ∧ s / 2 ≠ 0 ∧ (mean fun g => avg (ln s a g b (pt y h.2.1)) (2 * m)) ≤ x5
  · split_ifs at h5 with c
    --> c : z = 0 ∧ x = 1 ∧ 1 < s;  h5 : (av 2 h.1 fun g => mean (ln s a g b (pt y h.2.1) (2 * m))) ≤ x5
    exacts [.inr ⟨c.1, right_ne_zero_of_mul (e ▸ c.2.1 ▸ pt_ne h.1), by omega, h5⟩, .inl h5]
  --> u : Z7
  --> ⊢ -(↑(2 * a * b * m) * x6) ≤ ↑a * av (2 + z) u fun g => lg (fun x1 x2 => ln s x1 x2 b (pt y h.2.1) (2 * m) g) 0 0
  on_goal 1 => grw [← h6 (u, h.2), Q_top]; simp only [av_pt hy, raw_flip, lt, ln]
  on_goal 2 => grw [← mul_neg, h2]
  on_goal 3 => grw [← h3]
  --> ⊢ -(↑(2 * a * b * m) * -((↑(2 * m) * ↑b)⁻¹ * av (2 + z) u fun u => lg (fun x1 x2 => raw s x1 x2 b (pt y h.2.1) (2 * m) u + 1) 0 0)) ≤ ↑a * av (2 + z) u fun u => lg (fun x1 x2 => raw s x1 x2 b (pt y h.2.1) (2 * m) u + 1) 0 0
  all_goals push_cast; exact le_of_eq (by field)

lemma Q_plain (p : 0 < d ∧ d < 3 ∧ 0 < l ∧ a = g_size d 0 ∧ b = g_size d 2 ∧ l = g_size d 1) (he : lev (g_group d 5) ≤ e) (t0 : 0 < g_top d 5 e) :
    Q 1 2 a 2 b 0 0 0 h ≤ log (g_top d 5 e * exp (g_logz d 0 * fuzz) + 1) / (a * b * l : ℕ) := by
  have ⟨d0, d3, hl, e1, e2, e3⟩ := p
  --> d0 : 0 < d;  d3 : d < 3;  hl : 0 < l;  e1 : a = g_size d 0;  e2 : b = g_size d 2;  e3 : l = g_size d 1
  have H := exp_mean.trans (mean_le fun g => (good 2 a g b 0).exp_lg.trans_le ((good ..).neutral.pow_le hl))
  --> H : rexp (mean fun g => ↑l * lg (ln 2 a g b 0) 0 0) ≤ mean fun g => avg (ln 2 a g b 0) l
  grw [← s2 d d0 d3 (e1 ▸ ha) 5 (by decide) e he t0 |> fun h => (H.trans (le_of_eq_of_le ?_ (add_le_add_left (mul_le_mul_of_nonneg_right h (exp_nonneg (g_logz d 0 * fuzz))) 1))),
    log_exp, mean_mul]
  --> ⊢ Q 1 2 a 2 b 0 0 0 h ≤ (↑l * mean fun g => lg (ln 2 a g b 0) 0 0) / ↑(a * b * l)
  · simp only [Q, ov, qty, av_zero, av_two, mean_mul, Nat.cast_mul]
    --> ⊢ ((↑a * ↑b)⁻¹ * mean fun g => lg (ln 2 a g b 0) 0 0) ≤ … / (↑a * ↑b * ↑l)
    exact le_of_eq (by field)
  --> h : ∑ a, ∑ b, g_kap d 5 a.val b.val 0 * (fun a b => W 1 (g_size d 0) a (g_size d 2) 0 (g_size d 1) b) a b ^ g_pow 5 ≤ g_top d 5 e
  --> ⊢ (mean fun g => avg (ln 2 a g b 0) l) = (∑ a, ∑ b, g_kap d 5 a.val b.val 0 * (fun a b => W 1 (g_size d 0) a (g_size d 2) 0 (g_size d 1) b) a b ^ g_pow 5) * rexp (g_logz d 0 * fuzz) + 1
  simp only [avg, ln.eq_unfold, mean_add, mean_const]
  --> ⊢ (mean fun g => mean (raw 2 a g b 0 l)) + 1 = (∑ x, ∑ x_1, g_kap d 5 x.val x_1.val 0 * W 1 (g_size d 0) x (g_size d 2) 0 (g_size d 1) x_1 ^ g_pow 5) * rexp (g_logz d 0 * fuzz) + 1
  simp [g_kap, g_pow, ← e1, ← e2, ← e3, mean, ← sum_div, ← mul_sum, raw]
  --> ⊢ (∑ i, ∑ g, W 1 a i b 0 l g) / 7 / 7 = (49⁻¹ / rexp (g_logz d 0) * ∑ i, ∑ i_1, W 1 a i b 0 l i_1) * rexp (g_logz d 0)
  field

end

end Gap
end

section -- Gap.Replay
/-! Soundness of parts/gap.py. -/

namespace Gap

open Real Numerics Ctx

noncomputable section

set_option maxHeartbeats 100000

variable [Ctx] {r m c d e s a x b y l z c0 c1 c2 c3 c4 c5 c6 c7 : ℕ} {k k0 k1 k2 k3 k4 k5 k6 k7 : ℕ → ℕ}
  {f f0 f1 f2 f3 f4 f5 f6 f7 : Tw → ℝ} {v : ℝ} {X : ℕ → ℝ}

def val (k : ℕ → ℕ) (h : Tw) : ℝ := (-1) ^ k 1 * Q (k 2) (k 3) (k 4) (k 5) (k 6) (k 7) (k 8) (k 9) h

/-- The term `k` has coefficient `c` and takes the same values as `f`. -/
def Is (k : ℕ → ℕ) (c : ℕ) (f : Tw → ℝ) : Prop := k 0 = c ∧ ∀ P : ℝ → Prop, (∀ h, P (val k h)) ↔ ∀ h, P (f h)

lemma Is.perm (H : Is k c f) (p : Tw → Tw) (hp : p.Involutive) (e : ∀ h, f (p h) = f0 h) : Is k c f0 :=
  ⟨H.1, fun P => by simpa only [e] using (H.2 P).trans hp.surjective.forall⟩

lemma Is.swap (H : Is k c f) : Is k c fun h => f (h.1, h.2.2, h.2.1) :=
  H.perm (fun h => (h.1, h.2.2, h.2.1)) (fun _ => rfl) fun _ => rfl

lemma val_zero (h : k 2 = 0) (g) : val k g = 0 := by simp only [val, Q, h, qty, av_const, ov_const, mul_zero]

lemma Is.O : Is (fun _ => 0) 0 fun _ => 0 := ⟨rfl, by simp [val_zero]⟩

lemma Is.K : Is (g_mk · c d e s a x b y l z) c fun h => (-1) ^ e * Q d s a x b y l z h := by
  have H {s a x l z} (hd : d < 4) (hl : 0 < l) : Is (g_sorted · c d e s a x b y l z) c fun h => (-1) ^ e * Q d s a x b y l z h := by
    unfold g_sorted
    --> ⊢ Is (fun x_1 => if s = 0 ∧ 0 < b ∧ 4 * l + z < 4 * b + y then g_field x_1 c d e s a x l z b y else g_field x_1 c d e s a x b y l z) c …
    split_ifs with h
    --> h : s = 0 ∧ 0 < b ∧ 4 * l + z < 4 * b + y
    --> ⊢ Is (fun x_1 => g_field x_1 c d e s a x l z b y) c fun h => (-1) ^ e * Q d s a x b y l z h
    · exact .perm ⟨rfl, fun _ => .rfl⟩ (fun h => (h.1, h.2.2, h.2.1)) (fun _ => rfl) fun _ =>
        h.1 ▸ congrArg _ (Q_swap hd h.2.1 hl)
    --> h : ¬(s = 0 ∧ 0 < b ∧ 4 * l + z < 4 * b + y)
    --> ⊢ Is (fun x_1 => g_field x_1 c d e s a x b y l z) c fun h => (-1) ^ e * Q d s a x b y l z h
    · exact ⟨rfl, fun _ => .rfl⟩
  unfold g_mk
  --> ⊢ Is (fun x_1 => if d < 4 ∧ 0 < a ∧ 0 < l then if s % 2 = 0 then g_sorted x_1 c d e s a x b y l z else g_sorted x_1 c d e (s - 1) l z b y a x else g_field x_1 c d e s a x b y l z) c …
  split_ifs with h hs
  --> h : d < 4 ∧ 0 < a ∧ 0 < l;  hs : s % 2 = 0
  --> ⊢ Is (fun x_1 => g_sorted x_1 c d e s a x b y l z) c fun h => (-1) ^ e * Q d s a x b y l z h
  exacts [H h.1 h.2.2, (H h.1 h.2.1).perm (fun h => (h.2.2, h.2.1, h.1)) (fun _ => rfl) fun _ =>
    congrArg _ (Q_flip h.1 h.2.1 h.2.2 hs), ⟨rfl, fun _ => .rfl⟩]

lemma Is.P : Is (g_mk · c d 0 s a x b y l z) c (Q d s a x b y l z) := K.perm id (fun _ => rfl) (by simp)
lemma Is.N : Is (g_mk · c d 1 s a x b y l z) c (-Q d s a x b y l z ·) := K.perm id (fun _ => rfl) (by simp)
lemma Is.S : Is (g_mk · c d (e + 1) s a x b y l z) c fun h => -((-1) ^ e * Q d s a x b y l z h) :=
  K.perm id (fun _ => rfl) (by simp [pow_succ])

def result (r : ℕ) (v : ℝ) (X : ℕ → ℝ) (K : ℕ → ℕ → ℕ) (i : ℕ) : ℝ :=
  if r < 10 then (K 0 0 * X 0 + K 1 0 * X 1 + K 2 0 * X 2 + K 3 0 * X 3) / K i 0 else v

structure Sound (r : ℕ) (v : ℝ) (X : ℕ → ℝ) (K : ℕ → ℕ → ℕ) : Prop where
  out : ∀ i < (if r < 10 then 4 else 1), 0 < K i 0 → X i = 0 → (∀ j < 8, j ≠ i → ∀ h, val (K j) h ≤ X j) →
    -1000 < result r v X K i → ∀ h, -val (K i) h ≤ result r v X K i

lemma Sound.ite {P : Prop} {_ : Decidable P} {K K'} (h : P → Sound r v X K) (h' : Sound r v X K') :
    Sound r v X fun j f => if P then K j f else K' j f := by
  split_ifs with p
  --> p : P  ⊢ Sound r v X fun j f => K j f
  exacts [h p, h']

lemma Sound.lin (i0 : Is k0 c0 f0) (i1 : Is k1 c1 f1) (i2 : Is k2 c2 f2) (i3 : Is k3 c3 f3)
    (H : ∀ h, 0 ≤ c0 * f0 h + c1 * f1 h + c2 * f2 h + c3 * f3 h) (hr : r < 10 := by decide) :
    Sound r v X fun j f => g_sel j (k0 f) (k1 f) (k2 f) (k3 f) 0 := by
  refine ⟨fun i hi p X0 h _ => ?_⟩
  --> i : ℕ;  hi : i < if r < 10 then 4 else 1;  p : 0 < g_sel i (k0 0) (k1 0) (k2 0) (k3 0) 0
  --> X0 : X i = 0
  --> h : ∀ j < 8, j ≠ i → ∀ (h : Tw), val (fun f => g_sel j (k0 f) (k1 f) (k2 f) (k3 f) 0) h ≤ X j
  --> x✝ : -1000 < result r v X (fun j f => g_sel j (k0 f) (k1 f) (k2 f) (k3 f) 0) i
  --> ⊢ ∀ (h : Tw), -val (fun f => g_sel i (k0 f) (k1 f) (k2 f) (k3 f) 0) h ≤ result r v X (fun j f => …) i
  simp only [result, if_pos hr, le_div_iff₀ ((Nat.cast_pos (α := ℝ)).2 p)] at hi ⊢
  --> hi : i < 4
  --> ⊢ ∀ (h : Tw), … * ↑(g_sel i (k0 0) (k1 0) (k2 0) (k3 0) 0) ≤ ↑(g_sel 0 (k0 0) (k1 0) (k2 0) (k3 0) 0) * X 0 + ↑(g_sel 1 (k0 0) (k1 0) (k2 0) (k3 0) 0) * X 1 + ↑(g_sel 2 (k0 0) (k1 0) (k2 0) (k3 0) 0) * X 2 + ↑(g_sel 3 (k0 0) (k1 0) (k2 0) (k3 0) 0) * X 3
  have e {c f} (j) (H : Is (fun f => g_sel j (k0 f) (k1 f) (k2 f) (k3 f) 0) c f) (g) (hj : j < 8 := by decide) :
      c * f g ≤ if j = i then c * f g else c * X j := by
    split_ifs with e
    --> e : j = i  ⊢ ↑c * f g ≤ ↑c * f g
    exacts [le_rfl, by grw [(H.2 (· ≤ _)).1 (h j hj e)]]
  replace H := fun g => (H g).trans (add_le_add (add_le_add_three (e 0 i0 g) (e 1 i1 g) (e 2 i2 g)) (e 3 i3 g))
  --> H : ∀ (g : Tw), 0 ≤ (((if 0 = i then ↑c0 * f0 g else ↑c0 * X 0) + if 1 = i then ↑c1 * f1 g else ↑c1 * X 1) + if 2 = i then ↑c2 * f2 g else ↑c2 * X 2) + if 3 = i then ↑c3 * f3 g else ↑c3 * X 3
  interval_cases i <;> simp only [g_sel, ↓reduceIte, Nat.reduceEqDiff, X0, i0.1, i1.1, i2.1, i3.1] at H ⊢
  --> p : 0 < g_sel 0 (k0 0) (k1 0) (k2 0) (k3 0) 0;  X0 : X 0 = 0
  --> h : ∀ j < 8, j ≠ 0 → ∀ (h : Tw), val (fun f => g_sel j (k0 f) (k1 f) (k2 f) (k3 f) 0) h ≤ X j
  --> x✝ : -1000 < result r v X (fun j f => g_sel j (k0 f) (k1 f) (k2 f) (k3 f) 0) 0;  hi : 0 < 4
  --> e : ∀ {c : ℕ} {f : Tw → ℝ} (j : ℕ), … → ∀ (g : Tw), autoParam (j < 8) lin._auto_1_2 → ↑c * f g ≤ if j = 0 then ↑c * f g else ↑c * X j
  --> H : ∀ (g : Tw), 0 ≤ ↑c0 * f0 g + ↑c1 * X 1 + ↑c2 * X 2 + ↑c3 * X 3
  --> ⊢ ∀ (h : Tw), -val (fun f => k0 f) h * ↑c0 ≤ ↑c0 * 0 + ↑c1 * X 1 + ↑c2 * X 2 + ↑c3 * X 3
  exacts [(i0.2 (-· * _ ≤ _)).2 fun g => by linarith [H g], (i1.2 (-· * _ ≤ _)).2 fun g => by linarith [H g],
    (i2.2 (-· * _ ≤ _)).2 fun g => by linarith [H g], (i3.2 (-· * _ ≤ _)).2 fun g => by linarith [H g]]

lemma Sound.seven (i0 : Is k0 c0 (-f0 ·)) (i1 : Is k1 c1 f1) (i2 : Is k2 c2 f2) (i3 : Is k3 c3 f3) (i4 : Is k4 c4 f4)
    (i5 : Is k5 c5 f5) (i6 : Is k6 c6 f6) (i7 : Is k7 c7 f7)
    (H : ∀ h, (∀ h, f1 h ≤ X 1) → (∀ h, f2 h ≤ X 2) → (∀ h, f3 h ≤ X 3) → (∀ h, f4 h ≤ X 4) → (∀ h, f5 h ≤ X 5) →
      (∀ h, f6 h ≤ X 6) → (∀ h, f7 h ≤ X 7) → -1000 < v → f0 h ≤ v) (hr : ¬r < 10 := by decide) :
    Sound r v X fun j f => g_sel j (k0 f) (k1 f) (k2 f) (k3 f) (g_sel (j - 4) (k4 f) (k5 f) (k6 f) (k7 f) 0) := by
  constructor
  simp only [result, if_neg hr, Nat.lt_one_iff]
  --> ⊢ ∀ (i : ℕ), i = 0 → 0 < g_sel i (k0 0) (k1 0) (k2 0) (k3 0) (g_sel (i - 4) (k4 0) (k5 0) (k6 0) (k7 0) 0) → X i = 0 → (∀ j < 8, j ≠ i → ∀ (h : Tw), val (fun f => …) h ≤ X j) → -1000 < v → ∀ (h : Tw), -val (fun f => g_sel i (k0 f) (k1 f) (k2 f) (k3 f) (g_sel (i - 4) (k4 f) (k5 f) (k6 f) (k7 f) 0)) h ≤ v
  rintro _ rfl - - h ok
  --> h : ∀ j < 8, j ≠ 0 → ∀ (h : Tw), val (fun f => g_sel j (k0 f) (k1 f) (k2 f) (k3 f) (g_sel (j - 4) (k4 f) (k5 f) (k6 f) (k7 f) 0)) h ≤ X j
  --> ok : -1000 < v
  --> ⊢ ∀ (h : Tw), -val (fun f => g_sel 0 (k0 f) (k1 f) (k2 f) (k3 f) (g_sel (0 - 4) (k4 f) (k5 f) (k6 f) (k7 f) 0)) h ≤ v
  refine (i0.2 (-· ≤ _)).2 fun g => (neg_neg _).trans_le ?_
  --> g : Tw  ⊢ f0 g ≤ v
  replace h := fun j (hj : j < 7) => h (j + 1) (by omega) (by omega)
  --> h : ∀ j < 7, ∀ (h : Tw), val (fun f => g_sel (j + 1) (k0 f) (k1 f) (k2 f) (k3 f) (g_sel (j + 1 - 4) (k4 f) (k5 f) (k6 f) (k7 f) 0)) h ≤ X (j + 1)
  have e {k c f x} (H : Is k c f) := (H.2 (· ≤ x)).1
  --> e : ∀ {k : ℕ → ℕ} {c : ℕ} {f : Tw → ℝ} {x : ℝ}, Is k c f → (∀ (h : Tw), val k h ≤ x) → ∀ (h : Tw), f h ≤ x
  apply H g (e i1 (h 0 _)) (e i2 (h 1 _)) (e i3 (h 2 _)) (e i4 (h 3 _)) (e i5 (h 4 _)) (e i6 (h 5 _)) (e i7 (h 6 _)) ok <;> decide

lemma Sound.three (i0 : Is k0 c0 (-f0 ·)) (i1 : Is k1 c1 f1) (i2 : Is k2 c2 f2) (i3 : Is k3 c3 f3)
    (H : ∀ h, (∀ h, f1 h ≤ X 1) → (∀ h, f2 h ≤ X 2) → (∀ h, f3 h ≤ X 3) → -1000 < v → f0 h ≤ v) (hr : ¬r < 10 := by decide) :
    Sound r v X fun j f => g_sel j (k0 f) (k1 f) (k2 f) (k3 f) 0 := by
  simpa only [g_sel.eq_1 (_ - 4), ite_self] using seven i0 i1 i2 i3 .O .O .O .O (fun h a b c _ _ _ _ => H h a b c) hr

lemma symbol' {x1 x2 : ℝ} {u} (G : ℕ → Z7 → ℝ) (E : ∀ x u, G x u = av x u (G 3)) : letI n := m % 4
    (n = 1 → ∀ u v, G 1 u = G 1 v) → (∀ u, (-1) ^ e * G (if n < 2 then 2 else 0) u ≤ x1) →
    (∀ u, (-1) ^ (if n < 2 then e + 1 else e) * G (if n = 1 then 0 else 1) u ≤ x2) → (-1) ^ e * G n u ≤
      if n = 0 then 7 * x1 + 6 * x2 else if n = 1 then (7 * x1 + x2) / 6 else if n = 2 then (x1 + 6 * x2) / 7 else max x1 x2 := by
  rw [funext₂ E]
  --> ⊢ (m % 4 = 1 → ∀ (u v : Z7), (fun a b => av a b (G 3)) 1 u = (fun a b => av a b (G 3)) 1 v) → (∀ (u : Z7), (-1) ^ e * (fun a b => av a b (G 3)) (if m % 4 < 2 then 2 else 0) u ≤ x1) → (∀ (u : Z7), … * (fun a b => av a b (G 3)) (if m % 4 = 1 then 0 else 1) u ≤ x2) → (-1) ^ e * (fun a b => av a b (G 3)) (m % 4) u ≤ …
  exact symbol (m.mod_lt four_pos)

theorem sound (ha : 0 < a) (hb : 0 < b) (e18 : r = 18 → ∀ i < 3, lev (g_group d (g_slot m i)) ≤ e) (e23 : r = 23 → lev (g_group d 5) ≤ e) :
    Sound r (g_value r m d e s a x b l z (X 1) (X 2) (X 3) (X 4) (X 5) (X 6) (X 7)) X (g_terms · · r m d e s a x b y l z) := by
  dsimp only [g_terms]
  repeat' with_reducible refine .ite ?_ ?_
  --> ⊢ r = 0 ∧ 0 < l → Sound r … X fun x1 x2 => g_sel x1 (g_mk x2 (a * b * l) 2 e s a x b y l z) (g_mk x2 (a * b * l) 2 (e + 1) s a x b y 0 0) (g_mk x2 1 4 (e + 1) s a x b y l z) (g_mk x2 1 6 e s a x b y l z) 0
  iterate 26 (first | rintro rfl | rintro ⟨rfl, p⟩); rotate_left
  --> ⊢ Sound r (g_value r m d e s a x b l z (X 1) (X 2) (X 3) (X 4) (X 5) (X 6) (X 7)) X fun x1 x2 => 0
  · exact ⟨fun _ _ h => nomatch h⟩
  --> p : 0 < l;  e18 : 0 = 18 → ∀ i < 3, lev (g_group d (g_slot m i)) ≤ ↑e
  --> e23 : 0 = 23 → lev (g_group d 5) ≤ ↑e
  --> ⊢ Sound 0 (g_value 0 m d e s a x b l z (X 1) (X 2) (X 3) (X 4) (X 5) (X 6) (X 7)) X …
  · refine .lin .K .S .S .K fun h => ?_
    --> h : Tw
    --> ⊢ 0 ≤ ↑(a * b * l) * ((-1) ^ e * Q 2 s a x b y l z h) + ↑(a * b * l) * -((-1) ^ e * Q 2 s a x b y 0 0 h) + ↑1 * -((-1) ^ e * Q 4 s a x b y l z h) + ↑1 * ((-1) ^ e * Q 6 s a x b y l z h)
    rw [sub_eq_iff_eq_add.1 (Q_line ha hb p)]
    --> ⊢ 0 ≤ … + ↑1 * -((-1) ^ e * (↑a * ↑b * ↑l * (Q 2 s a x b y l z h - Q 2 s a x b y 0 0 h) + Q 6 s a x b y l z h)) + …
    push_cast
    --> ⊢ 0 ≤ ↑a * ↑b * ↑l * ((-1) ^ e * Q 2 s a x b y l z h) + ↑a * ↑b * ↑l * -((-1) ^ e * Q 2 s a x b y 0 0 h) + 1 * … + 1 * ((-1) ^ e * Q 6 s a x b y l z h)
    linarith
  --> e18 : 1 = 18 → ∀ i < 3, lev (g_group d (g_slot m i)) ≤ ↑e;  e23 : 1 = 23 → lev (g_group d 5) ≤ ↑e
  --> ⊢ Sound 1 (g_value 1 m d e s a x b l z (X 1) (X 2) (X 3) (X 4) (X 5) (X 6) (X 7)) X fun x1 x2 => g_sel x1 (g_mk x2 1 1 (e + 1) s a x b y l z) (g_mk x2 1 2 e s a x b y l z) (g_mk x2 1 7 e (s / 2 * 2) 0 0 0 0 0 0) 0 0
  · refine .lin .S .K .K .O fun h => ?_
    --> h : Tw
    --> ⊢ 0 ≤ ↑1 * -((-1) ^ e * Q 1 s a x b y l z h) + ↑1 * ((-1) ^ e * Q 2 s a x b y l z h) + ↑1 * ((-1) ^ e * Q 7 (s / 2 * 2) 0 0 0 0 0 0 h) + ↑0 * 0
    rw [Q_abs, Q_ref, Nat.mul_div_cancel _ two_pos]
    --> ⊢ 0 ≤ ↑1 * -((-1) ^ e * (Q 2 s a x b y l z h + ref (s / 2))) + … + ↑1 * ((-1) ^ e * ref (s / 2)) + ↑0 * 0
    linarith
  --> e18 : 2 = 18 → ∀ i < 3, lev (g_group d (g_slot m i)) ≤ ↑e;  e23 : 2 = 23 → lev (g_group d 5) ≤ ↑e
  --> ⊢ Sound 2 (g_value 2 m d e s a x b l z (X 1) (X 2) (X 3) (X 4) (X 5) (X 6) (X 7)) X fun x1 x2 => g_sel x1 (g_mk x2 1 2 e s g_omega 0 (g_mid s) 0 g_omega 0) 0 0 0 0
  · exact .lin .K .O .O .O (by simp [Q_origin])
  --> p : 0 < m ∧ (l = 0 ∨ m ≤ l);  e18 : 3 = 18 → ∀ i < 3, lev (g_group d (g_slot m i)) ≤ ↑e
  --> e23 : 3 = 23 → lev (g_group d 5) ≤ ↑e
  --> ⊢ Sound 3 (g_value 3 m d e s a x b l z (X 1) (X 2) (X 3) (X 4) (X 5) (X 6) (X 7)) X fun x1 x2 => g_sel x1 (g_mk x2 1 2 1 s a x b y l z) (g_mk x2 1 2 0 s a x b y m 0) 0 0 0
  · exact .lin .N .P .O .O (by simp [Q_mono p.1 p.2])
  --> p : 0 < m ∧ m ≤ l;  e18 : 4 = 18 → ∀ i < 3, lev (g_group d (g_slot m i)) ≤ ↑e
  --> e23 : 4 = 23 → lev (g_group d 5) ≤ ↑e
  --> ⊢ Sound 4 (g_value 4 m d e s a x b l z (X 1) (X 2) (X 3) (X 4) (X 5) (X 6) (X 7)) X fun x1 x2 => g_sel x1 (g_mk x2 l 2 1 s a x b y l z) (g_mk x2 m 2 0 s a x b y m 0) (g_mk x2 (l - m) 2 0 s a x b y 0 0) 0 0
  · refine .lin .N .P .P .O fun h => (sub_nonneg.2 (@Q_conv _ s a x b y l z m h p.1 p.2)).trans_eq ?_
    --> h : Tw
    --> ⊢ ↑m * (Q 2 s a x b y m 0 h - Q 2 s a x b y 0 0 h) - ↑l * (Q 2 s a x b y l z h - Q 2 s a x b y 0 0 h) = ↑l * -Q 2 s a x b y l z h + ↑m * Q 2 s a x b y m 0 h + ↑(l - m) * Q 2 s a x b y 0 0 h + ↑0 * 0
    rw [Nat.cast_sub p.2]
    --> ⊢ … = … + (↑l - ↑m) * Q 2 s a x b y 0 0 h + ↑0 * 0
    ring
  --> p : 0 < l ∧ (z = 0 ∨ z = 2);  e18 : 5 = 18 → ∀ i < 3, lev (g_group d (g_slot m i)) ≤ ↑e
  --> e23 : 5 = 23 → lev (g_group d 5) ≤ ↑e
  --> ⊢ Sound 5 (g_value 5 m d e s a x b l z (X 1) (X 2) (X 3) (X 4) (X 5) (X 6) (X 7)) X fun x1 x2 => g_sel x1 (g_mk x2 1 4 e s a x b y l z) (g_mk x2 (7 - 3 * z) 5 (e + 1) s a x b y l (2 - z)) 0 0 0
  · refine .lin .K .S .O .O fun h => ?_
    --> h : Tw
    --> ⊢ 0 ≤ ↑1 * ((-1) ^ e * Q 4 s a x b y l z h) + ↑(7 - 3 * z) * -((-1) ^ e * Q 5 s a x b y l (2 - z) h) + ↑0 * 0 + ↑0 * 0
    obtain rfl | rfl := p.2 <;> simp [Q_U p.1, Q_T, mul_left_comm]
  --> p : 0 < l ∧ (d = 4 ∨ d = 5) ∧ x % 2 = 0 ∧ y % 2 = 0
  --> e18 : 6 = 18 → ∀ i < 3, lev (g_group d (g_slot m i)) ≤ ↑e;  e23 : 6 = 23 → lev (g_group d 5) ≤ ↑e
  --> ⊢ Sound 6 (g_value 6 m d e s a x b l z (X 1) (X 2) (X 3) (X 4) (X 5) (X 6) (X 7)) X fun x1 x2 => g_sel x1 (g_mk x2 (6 * d - 23) d e s a x b y l 1) (g_mk x2 1 (9 - d) (e + 1) s a x b y l 0) (g_mk x2 1 (9 - d) e s a x b y l 1) 0 0
  · refine .lin .K .S .K .O fun h => ?_
    --> h : Tw
    --> ⊢ 0 ≤ ↑(6 * d - 23) * ((-1) ^ e * Q d s a x b y l 1 h) + ↑1 * -((-1) ^ e * Q (9 - d) s a x b y l 0 h) + ↑1 * ((-1) ^ e * Q (9 - d) s a x b y l 1 h) + ↑0 * 0
    obtain rfl | rfl := p.2.1 <;> push_cast [Q_six p.2.2.1 p.2.2.2, Q_U p.1, Q_T] <;> linarith
  --> p : 0 < l ∧ (d = 5 ∨ d = 6);  e18 : 7 = 18 → ∀ i < 3, lev (g_group d (g_slot m i)) ≤ ↑e
  --> e23 : 7 = 23 → lev (g_group d 5) ≤ ↑e
  --> ⊢ Sound 7 (g_value 7 m d e s a x b l z (X 1) (X 2) (X 3) (X 4) (X 5) (X 6) (X 7)) X fun x1 x2 => g_sel x1 (g_mk x2 2 d 1 s a x b y l 1) (g_mk x2 1 d 1 s a x b y l 0) (g_mk x2 7 d 0 s a x b y l 2) 0 0
  · refine .lin .N .N .P .O fun h => ?_
    --> h : Tw
    --> ⊢ 0 ≤ ↑2 * -Q d s a x b y l 1 h + ↑1 * -Q d s a x b y l 0 h + ↑7 * Q d s a x b y l 2 h + ↑0 * 0
    push_cast
    --> ⊢ 0 ≤ 2 * -Q d s a x b y l 1 h + 1 * -Q d s a x b y l 0 h + 7 * Q d s a x b y l 2 h + 0 * 0
    grw [← Q_half p.1 p.2]
    --> ⊢ 0 ≤ … + (Q d s a x b y l 0 h + 2 * Q d s a x b y l 1 h) + 0 * 0
    linarith
  --> p : s = 0 ∧ m < 3;  e18 : 8 = 18 → ∀ i < 3, lev (g_group d (g_slot m i)) ≤ ↑e
  --> e23 : 8 = 23 → lev (g_group d 5) ≤ ↑e
  --> ⊢ Sound 8 (g_value 8 m d e s a x b l z (X 1) (X 2) (X 3) (X 4) (X 5) (X 6) (X 7)) X fun x1 x2 => g_sel x1 (g_mk x2 m 1 0 s a x b y 0 0) (g_mk x2 2 1 0 (2 + 2 * 0) a x 1 0 b y) (g_mk x2 2 1 1 (2 + 2 * m) a x 1 0 b y) 0 0
  · refine .lin .P (.swap .P) (.swap .N) .O fun h => ?_
    --> h : Tw
    --> ⊢ 0 ≤ ↑m * Q 1 s a x b y 0 0 h + ↑2 * Q 1 (2 + 2 * 0) a x 1 0 b y (h.1, h.2.2, h.2.1) + ↑2 * -Q 1 (2 + 2 * m) a x 1 0 b y (h.1, h.2.2, h.2.1) + ↑0 * 0
    push_cast [mul_neg, p.1]
    --> ⊢ 0 ≤ ↑m * Q 1 0 a x b y 0 0 h + 2 * Q 1 2 a x 1 0 b y (h.1, h.2.2, h.2.1) + -(2 * …) + 0 * 0
    grw [Q_transfer hb p.2]
    --> ⊢ 0 ≤ … + -(↑m * Q 1 0 a x b y 0 0 h + 2 * Q 1 (2 + 2 * 0) a x 1 0 b y (h.1, h.2.2, h.2.1)) + 0 * 0
    linarith
  --> p : m < 12 ∧ (m % 4 ≠ 1 ∨ x % 2 = 0 ∧ y % 2 = 0 ∧ z % 2 = 0)
  --> e18 : 10 = 18 → ∀ i < 3, lev (g_group d (g_slot m i)) ≤ ↑e;  e23 : 10 = 23 → lev (g_group d 5) ≤ ↑e
  --> ⊢ (long)
  · refine .three .S .K .K .O fun ⟨u, v, w⟩ h1 h2 _ _ => ?_
    --> x✝² : Tw
    --> h1 : ∀ (h : Tw), (-1) ^ e * Q d s a (if m / 4 = 0 then if m % 4 < 2 then 2 else 0 else x) b (if m / 4 = 1 then if m % 4 < 2 then 2 else 0 else y) l (if m / 4 = 2 then if m % 4 < 2 then 2 else 0 else z) h ≤ X 1
    --> h2 : ∀ (h : Tw), ((-1) ^ if m % 4 < 2 then e + 1 else e) * Q d s a (if m / 4 = 0 then if m % 4 = 1 then 0 else 1 else x) b (if m / 4 = 1 then if m % 4 = 1 then 0 else 1 else y) l (if m / 4 = 2 then if m % 4 = 1 then 0 else 1 else z) h ≤ X 2
    --> x✝¹ : ∀ (h : Tw), 0 ≤ X 3
    --> x✝ : -1000 < g_value 10 m d e s a x b l z (X 1) (X 2) (X 3) (X 4) (X 5) (X 6) (X 7);  u v w : Z7
    --> ⊢ (-1) ^ e * Q d s a (if m / 4 = 0 then m % 4 else x) b (if m / 4 = 1 then m % 4 else y) l (if m / 4 = 2 then m % 4 else z) (u, v, w) ≤ g_value 10 m d e s a x b l z (X 1) (X 2) (X 3) (X 4) (X 5) (X 6) (X 7)
    obtain e | e | e : m / 4 = 0 ∨ m / 4 = 1 ∨ m / 4 = 2 := by omega
    --> ⊢ (-1) ^ e✝ * … ≤ g_value 10 m d e✝ s a x b l z (X 1) (X 2) (X 3) (X 4) (X 5) (X 6) (X 7)
    all_goals simp only [g_value, e, ↓reduceIte, Nat.reduceEqDiff] at h1 h2 ⊢
    --> h1 : ∀ (h : Tw), (-1) ^ e✝ * Q d s a (if m % 4 < 2 then 2 else 0) b y l z h ≤ X 1
    --> h2 : ∀ (h : Tw), ((-1) ^ if m % 4 < 2 then e✝ + 1 else e✝) * Q d s a (if m % 4 = 1 then 0 else 1) b y l z h ≤ X 2
    --> ⊢ (-1) ^ e✝ * Q d s a (m % 4) b y l z (u, v, w) ≤ if m % 4 = 0 then 7 * X 1 + 6 * X 2 else if m % 4 = 1 then (7 * X 1 + X 2) / 6 else if m % 4 = 2 then (X 1 + 6 * X 2) / 7 else max (X 1) (X 2)
    · exact symbol' (fun x g => Q d s a x b y l z (g, v, w)) (by simp only [Q, ov, av_three, implies_true]) (fun _ _ _ => Q_const (by omega) ..) (h1 ⟨·, v, w⟩) (h2 ⟨·, v, w⟩)
    --> e : m / 4 = 1;  h1 : ∀ (h : Tw), (-1) ^ e✝ * Q d s a x b (if m % 4 < 2 then 2 else 0) l z h ≤ X 1
    --> h2 : ∀ (h : Tw), ((-1) ^ if m % 4 < 2 then e✝ + 1 else e✝) * Q d s a x b (if m % 4 = 1 then 0 else 1) l z h ≤ X 2
    --> ⊢ (-1) ^ e✝ * Q d s a x b (m % 4) l z (u, v, w) ≤ if m % 4 = 0 then 7 * X 1 + 6 * X 2 else if m % 4 = 1 then (7 * X 1 + X 2) / 6 else if m % 4 = 2 then (X 1 + 6 * X 2) / 7 else max (X 1) (X 2)
    · exact symbol' (fun y g => Q d s a x b y l z (u, g, w)) (fun _ _ => Q_mid) (fun _ _ _ => Q_const (by omega) ..) (h1 ⟨u, ·, w⟩) (h2 ⟨u, ·, w⟩)
    --> e : m / 4 = 2;  h1 : ∀ (h : Tw), (-1) ^ e✝ * Q d s a x b y l (if m % 4 < 2 then 2 else 0) h ≤ X 1
    --> h2 : ∀ (h : Tw), ((-1) ^ if m % 4 < 2 then e✝ + 1 else e✝) * Q d s a x b y l (if m % 4 = 1 then 0 else 1) h ≤ X 2
    --> ⊢ (-1) ^ e✝ * Q d s a x b y l (m % 4) (u, v, w) ≤ if m % 4 = 0 then 7 * X 1 + 6 * X 2 else if m % 4 = 1 then (7 * X 1 + X 2) / 6 else if m % 4 = 2 then (X 1 + 6 * X 2) / 7 else max (X 1) (X 2)
    · exact symbol' (fun z g => Q d s a x b y l z (u, v, g)) (fun _ _ => Q_last) (fun _ _ _ => Q_const (by omega) ..) (h1 ⟨u, v, ·⟩) (h2 ⟨u, v, ·⟩)
  --> p : 0 < l ∧ x ≠ 2 ∧ y ≠ 2 ∧ z ≠ 2;  e18 : 11 = 18 → ∀ i < 3, lev (g_group d (g_slot m i)) ≤ ↑e
  --> e23 : 11 = 23 → lev (g_group d 5) ≤ ↑e
  --> ⊢ Sound 11 (g_value 11 m d e s a x b l z (X 1) (X 2) (X 3) (X 4) (X 5) (X 6) (X 7)) X fun x1 x2 => g_sel x1 (g_mk x2 1 4 (e + 1) s a x b y l z) (g_mk x2 1 2 e s a x b y l z) (g_mk x2 1 2 (e + 1) s a x b y 0 0) 0 0
  · exact .three .S .K .K .O fun h h1 h2 _ _ => Q_exp ha hb p.1 p.2.1 p.2.2.1 p.2.2.2 (h1 h) (h2 h)
  --> p : x ≠ 2 ∧ y ≠ 2 ∧ z ≠ 2;  e18 : 12 = 18 → ∀ i < 3, lev (g_group d (g_slot m i)) ≤ ↑e
  --> e23 : 12 = 23 → lev (g_group d 5) ≤ ↑e
  --> ⊢ Sound 12 (g_value 12 m d e s a x b l z (X 1) (X 2) (X 3) (X 4) (X 5) (X 6) (X 7)) X fun x1 x2 => g_sel x1 (g_mk x2 1 6 1 s a x b y l z) (g_mk x2 1 4 0 s a x b y l z) (g_mk x2 1 4 1 s a x b y l z) 0 0
  · exact .three .N .P .N .O fun h h1 h2 _ ok => guard ok fun g _ => Q_qq p.1 p.2.1 p.2.2 (h1 h) (h2 h) g
  --> p : 0 < l ∧ x ≠ 2 ∧ y ≠ 2;  e18 : 13 = 18 → ∀ i < 3, lev (g_group d (g_slot m i)) ≤ ↑e
  --> e23 : 13 = 23 → lev (g_group d 5) ≤ ↑e
  --> ⊢ Sound 13 (g_value 13 m d e s a x b l z (X 1) (X 2) (X 3) (X 4) (X 5) (X 6) (X 7)) X fun x1 x2 => g_sel x1 (g_mk x2 1 6 1 s a x b y l 2) (g_mk x2 1 5 0 s a x b y l 0) (g_mk x2 1 5 0 s a x b y l 1) (g_mk x2 1 5 0 s a x b y l 2) (g_sel (x1 - 4) (g_mk x2 1 4 1 s a x b y l 1) 0 0 0 0)
  · exact .seven .N .P .P .P .N .O .O .O fun h h1 h2 h3 h4 _ _ _ ok => guard ok fun g _ =>
      Q_parseval p.1 p.2.1 p.2.2 (h1 h) h2 (h3 h) h4 g
  --> p : 0 < l ∧ (d = 4 ∨ d = 5) ∧ m / 2 ≤ 1000
  --> e18 : 14 = 18 → ∀ i < 3, lev (g_group d (g_slot m i)) ≤ ↑e;  e23 : 14 = 23 → lev (g_group d 5) ≤ ↑e
  --> ⊢ Sound 14 (g_value 14 m d e s a x b l z (X 1) (X 2) (X 3) (X 4) (X 5) (X 6) (X 7)) X fun x1 x2 => g_sel x1 (g_mk x2 1 d (e + 1) s a x b y l 1) (g_mk x2 1 (9 - d) e s a x b y l 0) (g_mk x2 1 (9 - d) (e + m) s a x b y l 2) (g_mk x2 1 (9 - d) e s a x b y l 1) (g_sel (x1 - 4) (g_mk x2 1 (9 - d) (e + 1) s a x b y l 1) 0 0 0 0)
  · exact .seven .S .K .K .K .K .O .O .O fun h h1 h2 h3 h4 _ _ _ _ =>
      Q_dual p.1 p.2.1 (by positivity) (by grw [p.2.2]; simp) h1 h2 h3 h4
  --> p : 0 < l ∧ x ≠ 2 ∧ y ≠ 2 ∧ z < 2;  e18 : 15 = 18 → ∀ i < 3, lev (g_group d (g_slot m i)) ≤ ↑e
  --> e23 : 15 = 23 → lev (g_group d 5) ≤ ↑e
  --> ⊢ Sound 15 (g_value 15 m d e s a x b l z (X 1) (X 2) (X 3) (X 4) (X 5) (X 6) (X 7)) X fun x1 x2 => g_sel x1 (g_mk x2 1 5 1 s a x b y l z) (g_mk x2 1 2 0 s a 0 b 0 l 0) (g_mk x2 1 2 0 s a 0 b 0 l 2) (g_mk x2 1 2 1 s a x b y 0 0) 0
  · exact .three .N .P .P .N fun h h1 h2 h3 _ => Q_major ha hb p.1 p.2.1 p.2.2.1 p.2.2.2 (h1 h) (h2 h) (h3 h)
  --> p : 0 < m ∧ m ≤ l;  e18 : 16 = 18 → ∀ i < 3, lev (g_group d (g_slot m i)) ≤ ↑e
  --> e23 : 16 = 23 → lev (g_group d 5) ≤ ↑e
  --> ⊢ Sound 16 (g_value 16 m d e s a x b l z (X 1) (X 2) (X 3) (X 4) (X 5) (X 6) (X 7)) X fun x1 x2 => g_sel x1 (g_mk x2 1 5 1 s a x b y l z) (g_mk x2 1 5 0 s a x b y m z) (g_mk x2 1 5 0 s a (g_hull x) b (g_hull y) m (g_hull z)) 0 0
  · exact .three .N .P .P .O fun h h1 h2 _ _ => Q_decay p.1 p.2 (h1 h) h2
  --> e18 : 17 = 18 → ∀ i < 3, lev (g_group d (g_slot m i)) ≤ ↑e;  e23 : 17 = 23 → lev (g_group d 5) ≤ ↑e
  --> ⊢ Sound 17 (g_value 17 m d e s a x b l z (X 1) (X 2) (X 3) (X 4) (X 5) (X 6) (X 7)) X fun x1 x2 => g_sel x1 (g_mk x2 1 3 1 s a x b y l z) (g_mk x2 1 4 0 s a x b y l z) (g_mk x2 1 1 0 s a (g_hull x) b (g_hull y) 0 0) 0 0
  · exact .three .N .P .P .O fun h h1 h2 _ _ => Q_total ha hb (h1 h) h2
  --> p : (s = 2 * min (d % 3) 1 ∧ (d < 4 ∧ d % 3 = 0 ∧ m < 128 ∧ m ≠ 69 ∨ 0 < d ∧ d < 3 ∧ m < 16)) ∧ x % 2 + y % 2 + z % 2 < 2 + m / 64 ∧ g_digit (g_size d 0) (m % 4) a x = 1 ∧ g_digit (g_size d 2) (m / 16 % 4) b y = 1 ∧ g_digit (g_size d 1) (m / 4 % 4) l z = 1
  --> e18 : 18 = 18 → ∀ i < 3, lev (g_group d (g_slot m i)) ≤ ↑e;  e23 : 18 = 23 → lev (g_group d 5) ≤ ↑e
  --> ⊢ Sound 18 (g_value 18 m d e s a x b l z (X 1) (X 2) (X 3) (X 4) (X 5) (X 6) (X 7)) X fun x1 x2 => g_sel x1 (g_mk x2 1 1 1 s a x b y l z) 0 0 0 0
  · exact .three .N .O .O .O fun h _ _ _ ok => guard ok fun g _ => Q_seed ha hb p.1 p.2 (e18 rfl) fun i hi => by
      --> h : Tw;  x✝³ : ∀ (h : Tw), 0 ≤ X 1;  x✝² : ∀ (h : Tw), 0 ≤ X 2;  x✝¹ : ∀ (h : Tw), 0 ≤ X 3
      --> ok : -1000 < g_value 18 m d e s a x b l z (X 1) (X 2) (X 3) (X 4) (X 5) (X 6) (X 7)
      --> g : 0 < min (g_top d (g_slot m 0) e) (min (g_top d (g_slot m 1) e) (g_top d (g_slot m 2) e))
      --> x✝ : -1000 < max (g_seed d (g_slot m 0) e) (max (g_seed d (g_slot m 1) e) (g_seed d (g_slot m 2) e)) / ↑(a * b * l)
      --> i : ℕ;  hi : i < 3
      --> ⊢ 0 < g_top d (g_slot m i) e ∧ g_seed d (g_slot m i) e ≤ max (g_seed d (g_slot m 0) e) (max (g_seed d (g_slot m 1) e) (g_seed d (g_slot m 2) e))
      simp only [lt_min_iff, le_max_iff] at g ⊢
      --> g : 0 < g_top d (g_slot m 0) e ∧ 0 < g_top d (g_slot m 1) e ∧ 0 < g_top d (g_slot m 2) e
      --> ⊢ 0 < g_top d (g_slot m i) e ∧ (g_seed d (g_slot m i) e ≤ g_seed d (g_slot m 0) e ∨ g_seed d (g_slot m i) e ≤ g_seed d (g_slot m 1) e ∨ g_seed d (g_slot m i) e ≤ g_seed d (g_slot m 2) e)
      interval_cases i <;> simp only [g, le_rfl, true_or, or_true, and_self]
  --> p : g_plane d 0 s b y = 1;  e18 : 19 = 18 → ∀ i < 3, lev (g_group d (g_slot m i)) ≤ ↑e
  --> e23 : 19 = 23 → lev (g_group d 5) ≤ ↑e
  --> ⊢ Sound 19 (g_value 19 m d e s a x b l z (X 1) (X 2) (X 3) (X 4) (X 5) (X 6) (X 7)) X fun x1 x2 => g_sel x1 (g_mk x2 1 1 0 s a 0 b y 0 0) 0 0 0 0
  · exact .three (Is.P.perm id (fun _ => rfl) fun _ => (neg_neg _).symm) .O .O .O fun h _ _ _ _ => Q_ray ha hb p
  --> p : g_plane d 1 s b y = 1 ∧ (x = 0 ∨ x = 2 ∧ y = 0) ∧ 0 < l ∧ 0 < m ∧ 0 < e ∧ e ≤ 3 * a
  --> e18 : 20 = 18 → ∀ i < 3, lev (g_group d (g_slot m i)) ≤ ↑e;  e23 : 20 = 23 → lev (g_group d 5) ≤ ↑e
  --> ⊢ Sound 20 (g_value 20 m d e s a x b l z (X 1) (X 2) (X 3) (X 4) (X 5) (X 6) (X 7)) X fun x1 x2 => g_sel x1 (g_mk x2 1 1 1 s (3 * a) (x / 2) b y 0 0) (g_mk x2 1 1 1 s (3 * a) (g_hull x) b y 0 0) (g_mk x2 1 3 0 s (3 * a) (g_hull x) b y l 2) (g_mk x2 1 3 0 s a 0 b y (3 * l) 2) (g_sel (x1 - 4) (g_mk x2 1 1 0 s m 0 b y 0 0) (g_mk x2 1 1 0 s m 2 b y 0 0) (g_mk x2 1 1 1 s m 3 b y 0 0) (g_mk x2 1 1 0 s e 0 b y 0 0) 0)
  · exact .seven .N .N .P .P .P .P .N .P fun h => Q_temple ha hb p.1 p.2.1 p.2.2
  --> p : s = 0 ∧ x = 3 ∧ y = 3 ∧ 0 < l;  e18 : 21 = 18 → ∀ i < 3, lev (g_group d (g_slot m i)) ≤ ↑e
  --> e23 : 21 = 23 → lev (g_group d 5) ≤ ↑e  ⊢ (long)
  · obtain ⟨rfl, rfl, rfl, p⟩ := p
    --> p : 0 < l  ⊢ (long)
    exact .seven .N .P .N .P .N .P .P .P fun h => by rw [Q_ref]; /-> h : Tw  ⊢ (long) -/ exact Q_shear ha hb p
  --> p : 0 < m ∧ m ≤ l ∧ x ≠ 2 ∧ y ≠ 2 ∧ z < 2;  e18 : 22 = 18 → ∀ i < 3, lev (g_group d (g_slot m i)) ≤ ↑e
  --> e23 : 22 = 23 → lev (g_group d 5) ≤ ↑e  ⊢ (long)
  · exact .seven .N .P .N .P .P .P .N .O fun h h1 h2 h3 h4 h5 h6 _ _ => Q_split ha hb p (h1 h) (h2 h) (h3 h) (h4 h) (h5 h) h6
  --> p : s = 2 ∧ y = 0 ∧ 0 < d ∧ d < 3 ∧ 0 < l ∧ a = g_size d 0 ∧ b = g_size d 2 ∧ l = g_size d 1
  --> e18 : 23 = 18 → ∀ i < 3, lev (g_group d (g_slot m i)) ≤ ↑e;  e23 : 23 = 23 → lev (g_group d 5) ≤ ↑e
  --> ⊢ Sound 23 (g_value 23 m d e s a x b l z (X 1) (X 2) (X 3) (X 4) (X 5) (X 6) (X 7)) X fun x1 x2 => g_sel x1 (g_mk x2 1 1 1 s a 2 b y 0 0) 0 0 0 0
  · obtain ⟨rfl, rfl, p⟩ := p
    --> p : 0 < d ∧ d < 3 ∧ 0 < l ∧ a = g_size d 0 ∧ b = g_size d 2 ∧ l = g_size d 1
    --> ⊢ Sound 23 (g_value 23 m d e 2 a x b l z (X 1) (X 2) (X 3) (X 4) (X 5) (X 6) (X 7)) X fun x1 x2 => g_sel x1 (g_mk x2 1 1 1 2 a 2 b 0 0 0) 0 0 0 0
    exact .three .N .O .O .O fun h _ _ _ ok => guard ok fun g _ => Q_plain ha hb p (e23 rfl) g
  --> p : y = 2 ∧ 0 < m ∧ m ≤ l ∧ z ≠ 2;  e18 : 24 = 18 → ∀ i < 3, lev (g_group d (g_slot m i)) ≤ ↑e
  --> e23 : 24 = 23 → lev (g_group d 5) ≤ ↑e
  --> ⊢ Sound 24 (g_value 24 m d e s a x b l z (X 1) (X 2) (X 3) (X 4) (X 5) (X 6) (X 7)) X fun x1 x2 => g_sel x1 (g_mk x2 1 5 1 s a x b y l z) (g_mk x2 1 5 0 s a x b y m z) (g_mk x2 1 5 0 s a (g_hull x) b 0 m z) (g_mk x2 1 5 0 s a (g_hull x) b 1 m z) (g_sel (x1 - 4) (g_mk x2 1 5 1 s a (g_hull x) b 1 m z) 0 0 0 0)
  · obtain ⟨rfl, hm, hl, hz⟩ := p
    --> hm : 0 < m;  hl : m ≤ l;  hz : z ≠ 2
    --> ⊢ Sound 24 … X fun x1 x2 => g_sel x1 (g_mk x2 1 5 1 s a x b 2 l z) (g_mk x2 1 5 0 s a x b 2 m z) … … …
    exact .seven .N .P .P .P .N .O .O .O fun h h1 h2 h3 h4 _ _ _ _ => Q_chord hm hl hz (abs_nonneg _) (h1 h) h2 h3 h4
  --> p : b = 2 * a ∧ l = 2 * a ∧ a < 20;  e18 : 25 = 18 → ∀ i < 3, lev (g_group d (g_slot m i)) ≤ ↑e
  --> e23 : 25 = 23 → lev (g_group d 5) ≤ ↑e
  --> ⊢ Sound 25 (g_value 25 m d e s a x b l z (X 1) (X 2) (X 3) (X 4) (X 5) (X 6) (X 7)) X fun x1 x2 => g_sel x1 (g_mk x2 1 1 1 0 a 2 b 2 l 2) (g_mk x2 1 3 0 0 b 2 l 2 a 2) 0 0 0
  · obtain ⟨rfl, rfl, p⟩ := p
    --> hb : 0 < 2 * a;  p : a < 20
    --> ⊢ Sound 25 (g_value 25 m d e s a x (2 * a) (2 * a) z (X 1) (X 2) (X 3) (X 4) (X 5) (X 6) (X 7)) X fun x1 x2 => g_sel x1 (g_mk x2 1 1 1 0 a 2 (2 * a) 2 (2 * a) 2) (g_mk x2 1 3 0 0 (2 * a) 2 (2 * a) 2 a 2) 0 0 0
    exact .three .N .P .O .O fun h h1 _ _ _ => Q_cubic ha p (h1 h)
  --> p : 0 < m ∧ l = m + 3;  e18 : 26 = 18 → ∀ i < 3, lev (g_group d (g_slot m i)) ≤ ↑e
  --> e23 : 26 = 23 → lev (g_group d 5) ≤ ↑e
  --> ⊢ Sound 26 (g_value 26 m d e s a x b l z (X 1) (X 2) (X 3) (X 4) (X 5) (X 6) (X 7)) X fun x1 x2 => g_sel x1 (g_mk x2 1 5 1 s a x b y l z) (g_mk x2 1 5 0 s a x b y m z) (g_mk x2 1 5 1 s a x b y (m + 1) z) (g_mk x2 1 5 0 s a x b y (m + 2) z) (g_sel (x1 - 4) (g_mk x2 1 5 0 s a (g_hull x) b (g_hull y) (m + 2) (g_hull z)) 0 0 0 0)
  · obtain ⟨hm, rfl⟩ := p
    --> hm : 0 < m
    --> ⊢ Sound 26 (g_value 26 m d e s a x b (m + 3) z (X 1) (X 2) (X 3) (X 4) (X 5) (X 6) (X 7)) X fun x1 x2 => g_sel x1 (g_mk x2 1 5 1 s a x b y (m + 3) z) (g_mk x2 1 5 0 s a x b y m z) (g_mk x2 1 5 1 s a x b y (m + 1) z) (g_mk x2 1 5 0 s a x b y (m + 2) z) …
    exact .seven .N .P .N .P .P .O .O .O fun h h1 h2 h3 h4 _ _ _ _ => Q_third hm (by rw [fuzz_eq]; positivity) (h1 h) (h2 h) (h3 h) h4

lemma val_neg (e : (k 1 + k0 1) % 2 = 1) (H : ∀ f < 8, k (f + 2) = k0 (f + 2)) (h) : val k h = -val k0 h := by
  simp (disch := decide) only [val, H, ← neg_mul]
  --> ⊢ (-1) ^ k 1 * Q (k0 (0 + 2)) (k0 (1 + 2)) (k0 (2 + 2)) (k0 (3 + 2)) (k0 (4 + 2)) (k0 (5 + 2)) (k0 (6 + 2)) (k0 (7 + 2)) h = -(-1) ^ k0 1 * Q (k0 2) (k0 3) (k0 4) (k0 5) (k0 6) (k0 7) (k0 8) (k0 9) h
  rw [neg_one_pow_congr (n := k0 1 + 1) (by grind), pow_succ, mul_neg_one]

def Under (k : ℕ → ℕ) : Prop := ∀ g < 8, lev g ≤ k g

lemma Under.mono (h : Under k) (H : ∀ g < 8, k g ≤ k0 g) : Under k0 := fun g hg => (h g hg).trans (Nat.cast_le.2 (H g hg))

lemma under : Under fun _ => 32 := fun g hg => by
  --> ⊢ lev g ≤ ↑((fun x => 32) g)
  have ⟨_, w, h⟩ := F.2.2.2.2.1
  --> left✝ : g_end < g_last + 1;  w : 8 < g_ways
  --> h : ∀ g < 8, 32 ≤ g_tag g_end g ∧ 0 < g_way g g ∧ g_far g ≤ g_way g g * 32 ∧ ∀ w < g_ways, 0 ≤ g_way w g
  have H := (Finset.single_le_sum (fun i hi => ?_) (Finset.mem_range.2 hg)).trans (levels.2 g (hg.trans w))
  --> H : g_way g g * lev g ≤ g_far g
  · exact le_of_mul_le_mul_left (H.trans (h g hg).2.2.1) (h g hg).2.1
  --> i : ℕ;  hi : i ∈ Finset.range 8  ⊢ 0 ≤ g_way g i * lev i
  rw [Finset.mem_range] at hi
  --> hi : i < 8
  exact mul_nonneg ((h i hi).2.2.2 g (hg.trans w)) (levels.1 i hi)

theorem row (t) (ht : t < g_last + 1) (t0 : t ≠ 0) (U : Under (g_tag t)) : ∀ h, -val (g_term t (g_row t 1)) h ≤ g_x t := by
  induction t using Nat.strong_induction_on with | _ t ih
  --> ih : ∀ m < t, m < g_last + 1 → m ≠ 0 → Under (g_tag m) → ∀ (h : Tw), -val (g_term m (g_row m 1)) h ≤ g_x m
  obtain ⟨ha, hb, hi, c0, ok, H, e18, e23⟩ := (F.2.2.1 t ht).resolve_left t0
  --> ha : 0 < g_row t 6;  hb : 0 < g_row t 8;  hi : g_row t 1 < if g_row t 0 < 10 then 4 else 1
  --> c0 : 0 < g_term t (g_row t 1) 0;  ok : g_eps - 999 < g_x t
  --> H : ∀ j < 8, g_match t j (t - 1 - g_back t j) = 1
  --> e18 : g_row t 0 ≠ 18 ∨ ∀ i < 3, g_level t (g_group (g_row t 3) (g_slot (g_row t 2) i)) = 1
  --> e23 : g_row t 0 ≠ 23 ∨ g_level t (g_group (g_row t 3) 5) = 1
  have L {g} (h : g_level t g = 1) : lev g ≤ g_row t 4 :=
    have ⟨a, b⟩ := yes h
    (U g a).trans (Nat.cast_le.2 b)
  have x0 : g_x 0 = 0 := by simp [g_x]
  have e0 : 0 ≤ g_eps := by rw [g_eps, fuzz_eq]; /-> ⊢ 0 ≤ 1e-24 * 1 -/ positivity
  rw [g_x, if_neg t0, g_step, fuzz_eq, mul_one, mul_one] at ok ⊢
  simp only [if_neg t0] at ok ⊢
  refine fun h => le_add_of_le_of_nonneg ((sound (X := fun j => g_x (t - 1 - g_back t j)) ha hb
    (fun e i h => L (e18.neg_resolve_left e i h)) (L ∘ e23.neg_resolve_left)).out _ hi c0 ?_
    (fun j hj e h => ?_) (lt_of_add_lt_add_right (lt_trans (by linarith) ok)) h) e0
  --> h : Tw  ⊢ g_x (t - 1 - g_back t (g_row t 1)) = 0
  · exact ((yes (H _ (by split_ifs at hi <;> omega))).resolve_right (·.2.1 rfl)).1 ▸ x0
  --> h✝ : Tw;  j : ℕ;  hj : j < 8;  e : j ≠ g_row t 1;  h : Tw
  --> ⊢ val (fun x2 => g_terms j x2 (g_row t 0) (g_row t 2) (g_row t 3) (g_row t 4) (g_row t 5) (g_row t 6) (g_row t 7) (g_row t 8) (g_row t 9) (g_row t 10) (g_row t 11)) h ≤ g_x (t - 1 - g_back t j)
  change val (g_term t j) h ≤ _
  --> ⊢ val (g_term t j) h ≤ g_x (t - 1 - g_back t j)
  obtain ⟨p, k | k | k⟩ | ⟨p, -, k⟩ := yes (H j hj)
  --> p : t - 1 - g_back t j = 0;  k : j = g_row t 1
  · contradiction
  --> p : t - 1 - g_back t j = 0;  k : g_term t j 2 = 0
  · rw [p, x0, val_zero k]
  --> p : t - 1 - g_back t j = 0
  --> k : (g_term t j 2 = 5 ∨ g_term t j 2 = 6) ∧ g_term t j 1 % 2 = 1 ∧ 0 < g_term t j 8
  · rw [p, x0, val, (Nat.odd_iff.2 k.2.1).neg_one_pow, neg_one_mul, neg_nonpos]
    --> ⊢ 0 ≤ Q (g_term t j 2) (g_term t j 3) (g_term t j 4) (g_term t j 5) (g_term t j 6) (g_term t j 7) (g_term t j 8) (g_term t j 9) h
    exact Q_nonneg k.2.2 k.1
  --> p : t - 1 - g_back t j ≠ 0
  --> k : (g_term t j 1 + g_term (t - 1 - g_back t j) (g_row (t - 1 - g_back t j) 1) 1) % 2 = 1 ∧ (∀ f < 8, g_term t j (f + 2) = g_term (t - 1 - g_back t j) (g_row (t - 1 - g_back t j) 1) (f + 2)) ∧ ∀ g < 8, g_tag t g ≤ g_tag (t - 1 - g_back t j) g
  · exact (val_neg k.1 k.2.1 h).trans_le (ih _ (by omega) (by omega) p (U.mono k.2.2) h)

theorem goal : ref ((if g_upper = 0 then 2 else 0) / 2) ≤ g_x g_end := by
  have ⟨t0, e, d, s, _⟩ := F.2.2.2.1
  --> t0 : 0 < g_end;  e : g_goal 1 % 2 = 1;  d : g_goal 2 = 7;  s : g_goal 3 = if g_upper = 0 then 2 else 0
  --> right✝ : 0 < g_slab ∧ g_slab < 3 ∧ g_slab < c_planes ∧ 0 < c_level g_slab ∧ 0 ≤ g_bound
  have ⟨t, _, u⟩ := F.2.2.2.2.1
  --> t : g_end < g_last + 1;  left✝ : 8 < g_ways
  --> u : ∀ g < 8, 32 ≤ g_tag g_end g ∧ 0 < g_way g g ∧ g_far g ≤ g_way g g * 32 ∧ ∀ w < g_ways, 0 ≤ g_way w g
  have h := row _ t t0.ne' (under.mono fun g h => (u g h).1) 0
  --> h : -val (g_term g_end (g_row g_end 1)) 0 ≤ g_x g_end
  unfold g_goal at e d s
  --> e : g_term g_end (g_row g_end 1) 1 % 2 = 1;  d : g_term g_end (g_row g_end 1) 2 = 7
  --> s : g_term g_end (g_row g_end 1) 3 = if g_upper = 0 then 2 else 0
  rwa [val, (Nat.odd_iff.2 e).neg_one_pow, d, s, Q_ref, neg_one_mul, neg_neg] at h

lemma le_ref {k n} (h : ref k ≤ v) (hn : g_omega ≤ n) : W k n 0 (g_mid (2 * k)) 0 n 0 ≤ exp (n * g_mid (2 * k) * v * n) := by
  have o := F.1.1
  --> o : 0 < g_omega
  have : 0 < g_mid (2 * k) := by grind [g_mid]
  rw [ref, inv_mul_le_iff₀ (by positivity), div_le_iff₀ (by positivity)] at h
  --> h : log (W k g_omega 0 (g_mid (2 * k)) 0 g_omega 0 + 1) ≤ ↑g_omega * ↑(g_mid (2 * k)) * v * ↑g_omega
  exact ((T.sys k).last ..).all.extend o hn (_ * ·) <| ((T.sys k).first ..).all.extend o hn (· * _ * v * _) <|
    (lt_add_one _).le.trans (le_exp_of_log_le h)

theorem upper (h : ref 0 ≤ v) (v0 : 0 ≤ v / 4) : value ≤ v / 4 := by
  refine le_of_tendsto T.lim ((Filter.eventually_ge_atTop g_omega).mono fun n hn => ?_)
  --> n : ℕ;  hn : g_omega ≤ n  ⊢ log (W 0 n 0 n 0 n 0) / (4 * ↑n ^ 3) ≤ v / 4
  have n0 := F.1.1.trans_le hn
  --> n0 : 0 < n
  have L := (T.sys 0).last n 0 n 0
  --> L : Line (W 0 n 0 n 0)
  replace h := L.all.extend F.1.1 hn (n * · * v * n) ((T.swap ..).trans_le (le_ref h hn))
  --> h : W 0 n 0 n 0 n 0 ≤ rexp (↑n * ↑n * v * ↑n)
  obtain e | e := (L.nonneg n 0).eq_or_lt
  --> e : 0 = W 0 n 0 n 0 n 0
  · rwa [← e, log_zero, zero_div]
  --> e : 0 < W 0 n 0 n 0 n 0
  grw [h, log_exp]
  --> ⊢ ↑n * ↑n * v * ↑n / (4 * ↑n ^ 3) ≤ v / 4
  exact le_of_eq (by field)

theorem lower (h : ref 1 ≤ v) (m0 : 0 < m) (hm : m < 3) (hk : Used m 0) :
    (2 * log (g_rho m 1 g_omega) / g_omega - v) / (2 * m : ℕ) ≤ value := by
  refine ge_of_tendsto T.lim ((Filter.eventually_ge_atTop g_omega).mono fun n hn => ?_)
  --> n : ℕ;  hn : g_omega ≤ n
  --> ⊢ (2 * log (g_rho m 1 g_omega) / ↑g_omega - v) / ↑(2 * m) ≤ log (W 0 n 0 n 0 n 0) / (4 * ↑n ^ 3)
  have n0 := F.1.1.trans_le hn
  --> n0 : 0 < n
  have h1 : _ ≤ top _ := (T.slab m hm 1 0).ray hk F.1.1 hn
  --> h1 : rexp (↑n * (2 * log (g_rho m 1 g_omega) / ↑g_omega)) ≤ top (avg (W (m + 1) n 0 1 0))
  generalize 2 * log _ / _ = R at h1 ⊢
  --> R : ℝ;  h1 : rexp (↑n * R) ≤ top (avg (W (m + 1) n 0 1 0))
  --> ⊢ (R - v) / ↑(2 * m) ≤ log (W 0 n 0 n 0 n 0) / (4 * ↑n ^ 3)
  have L (k b) := (T.sys k).last n 0 b 0
  --> L : ∀ (k b : ℕ), Line (W k n 0 b 0)
  have p (k b) := ((L k b).neutral.pow_le n0).trans ((L k b).avg_le n0)
  --> p : ∀ (k b : ℕ), top (avg (W k n 0 b 0)) ^ n ≤ W k n 0 b 0 n 0
  have H := transfer (W · n 0 1 0 n 0) (T.mom ..) hm
  --> H : W (m + 1) n 0 1 0 n 0 ^ 2 ≤ top (avg (W 0 n 0 n 0)) ^ m * W 1 n 0 1 0 n 0 ^ 2
  have l0 := (L 0 n).neutral.top_nonneg
  --> l0 : 0 ≤ top (avg (W 0 n 0 n 0))
  have := (L 1 1).nonneg n 0
  --> this : 0 ≤ W 1 n 0 1 0 n 0
  have := (L (m + 1) 1).neutral.top_nonneg
  --> this : 0 ≤ top (avg (W (m + 1) n 0 1 0))
  grw [← p, ← h1, show W 1 n 0 1 0 n 0 ≤ exp (n * (1 : ℕ) * v * n) from le_ref h hn, ← div_le_iff₀ (by positivity)] at H
  --> H : (rexp (↑n * R) ^ n) ^ 2 / rexp (↑n * ↑1 * v * ↑n) ^ 2 ≤ top (avg (W 0 n 0 n 0)) ^ m
  have e : exp (2 * n * n * (R - v) / m) ≤ _ := le_of_pow_le_pow_left₀ m0.ne' l0 <| le_of_eq_of_le (by
    --> ⊢ rexp (2 * ↑n * ↑n * (R - v) / ↑m) ^ m = (rexp (↑n * R) ^ n) ^ 2 / rexp (↑n * ↑1 * v * ↑n) ^ 2
    simp only [← exp_nat_mul, ← exp_sub]; congr 1; field) H
  --> e : rexp (2 * ↑n * ↑n * (R - v) / ↑m) ≤ top (avg (W 0 n 0 n 0))
  grw [← (pow_le_pow_left₀ (exp_nonneg _) e n).trans (p ..), log_pow, log_exp]
  --> ⊢ (R - v) / ↑(2 * m) ≤ ↑n * (2 * ↑n * ↑n * (R - v) / ↑m) / (4 * ↑n ^ 3)
  push_cast
  --> ⊢ (R - v) / (2 * ↑m) ≤ ↑n * (2 * ↑n * ↑n * (R - v) / ↑m) / (4 * ↑n ^ 3)
  exact le_of_eq (by field)

theorem bound : (g_upper = 0 → g_bound ≤ value) ∧ (g_upper ≠ 0 → value ≤ g_bound) := by
  have ⟨_, _, _, _, m0, hm, k1, k2, v0⟩ := F.2.2.2.1
  --> left✝³ : 0 < g_end;  left✝² : g_goal 1 % 2 = 1;  left✝¹ : g_goal 2 = 7
  --> left✝ : g_goal 3 = if g_upper = 0 then 2 else 0;  m0 : 0 < g_slab;  hm : g_slab < 3
  --> k1 : g_slab < c_planes;  k2 : 0 < c_level g_slab;  v0 : 0 ≤ g_bound
  have h := goal
  --> h : ref ((if g_upper = 0 then 2 else 0) / 2) ≤ g_x g_end
  constructor <;> intro u <;> simp only [g_bound, u, ↓reduceIte] at h v0 ⊢
  --> u : g_upper = 0;  h : ref (2 / 2) ≤ g_x g_end
  --> v0 : 0 ≤ (2 * log (g_rho g_slab 1 g_omega) / ↑g_omega - g_x g_end) / ↑(2 * g_slab)
  --> ⊢ (2 * log (g_rho g_slab 1 g_omega) / ↑g_omega - g_x g_end) / ↑(2 * g_slab) ≤ value
  exacts [lower h m0 hm ⟨k1, k2⟩, upper h v0]

end

end Gap
end

section -- Gap.Refine
/-! Soundness of parts/refine.py.  Temple's inequality is linearised, so that it can be averaged over the twists of the layer. -/

namespace Gap

open Real Numerics Ctx

set_option maxHeartbeats 200000

variable {t : ℕ → ℝ} {s L0 L1 L2 D M N B ρ R : ℝ}

lemma Mom.deficit (h : Mom t (exp L0) (exp L0) (exp L1) (exp L2) (exp L2)) (hs : exp s ≤ √(top t)) (D0 : 0 ≤ D) (e : s - L1 + L0 = D)
    (B0 : 0 < B) (H : t 6 - top t ^ 6 ≤ (B ^ 2) ^ 6) : (s - L2 + L1) * exp s ≤ B * D * exp (2 * D) := by
  generalize e' : s - L2 + L1 = E
  --> E : ℝ;  e' : s - L2 + L1 = E  ⊢ E * rexp s ≤ B * D * rexp (2 * D)
  have h1 := h.ray.2.2
  --> h1 : rexp L1 ^ 2 ≤ rexp L2 * rexp L0
  rw [sq, ← exp_add, ← exp_add, exp_le_exp] at h1
  --> h1 : L1 + L1 ≤ L2 + L0
  replace h1 : E ≤ D := by linarith
  obtain k | k := le_total (exp s) B
  --> k : rexp s ≤ B
  · grw [h1, k, ← one_le_exp (by positivity), mul_one, mul_comm]
  --> k : B ≤ rexp s
  have h2 := h.temple (by decide) B0 H k ((le_sqrt' (exp_pos _)).1 hs) 1
  --> h2 : 2 * (rexp s + B) * 1 * rexp L1 ≤ rexp s * B * rexp L0 + rexp L2 + 1 ^ 2 * (rexp s * B * rexp L0 + rexp L2)
  obtain rfl : L0 = D + L1 - s := by linarith
  obtain rfl : L1 = E + L2 - s := by linarith
  have h3 := add_one_le_exp (-D)
  --> h3 : -D + 1 ≤ rexp (-D)
  nth_grw 1 [two_mul, exp_add, ← exp_le_exp.2 h1]
  --> ⊢ E * rexp s ≤ B * D * (rexp E * rexp D)
  simp only [exp_sub, exp_add, exp_neg] at h2 h3
  --> h2 : 2 * (rexp s + B) * 1 * (rexp E * rexp L2 / rexp s) ≤ rexp s * B * (rexp D * (rexp E * rexp L2 / rexp s) / rexp s) + rexp L2 + 1 ^ 2 * (rexp s * B * (rexp D * (rexp E * rexp L2 / rexp s) / rexp s) + rexp L2)
  --> h3 : -D + 1 ≤ (rexp D)⁻¹
  field_simp at h2 h3
  --> h2 : 2 * (rexp s + B) * rexp E ≤ (B * rexp E * rexp D + rexp s) * (1 + 1);  h3 : rexp D * (-D + 1) ≤ 1
  linear_combination h2 / 2 + exp s * add_one_le_exp E + B * exp E * h3

lemma young {u : ℝ} (u0 : 0 ≤ u) (D0 : 0 ≤ D) : 12 * (u * D) ≤ u ^ (2 * 6) + 10 * D + D ^ 2 := by
  linear_combination 2 * D * one_add_mul_sub_le_pow (neg_one_lt_zero.le.trans u0) 6 + sq_nonneg (u ^ 6 - D)

lemma Mom.linear (h : Mom t (exp L0) (exp L0) (exp L1) (exp L2) (exp L2)) (hs : exp s ≤ √(top t)) (e : s - L1 + L0 = D) (D0 : 0 ≤ D)
    (hM : D ≤ M) (ρ0 : 0 < ρ) (hρ : ρ ≤ exp s) (B0 : 0 < B) (N0 : 0 < N) (hR : D * (D / N - 1) ≤ R) :
    s - L2 + L1 ≤ B / ρ * exp (2 * M) / 12 * (N / B ^ (2 * 6) * (t 6 + 1 - ρ ^ (2 * 6)) + 11 * D + R) := by
  have l := hρ.trans hs
  --> l : ρ ≤ √(top t)
  have β0 : 0 < g_second (t 6 + 1) ρ 6 := root_pos ..
  have E : g_second (t 6 + 1) ρ 6 ^ (2 * 6) = t 6 + 1 - ρ ^ (2 * 6) := by
    rw [g_second, g_root, ← exp_nat_mul, mul_div_cancel₀ _ (by positivity), exp_log]
    --> ⊢ 0 < t 6 + 1 - ρ ^ (2 * 6)
    linarith [pow_of_sqrt ρ0 l 6, h.pos.pow_le (c := 6) (by decide)]
  have H := h.deficit hs D0 e β0 (second (by decide) ρ0 l (lt_add_one _).le)
  --> H : (s - L2 + L1) * rexp s ≤ g_second (t 6 + 1) ρ 6 * D * rexp (2 * D)
  generalize g_second _ _ _ = β at β0 E H
  --> β : ℝ;  β0 : 0 < β;  E : β ^ (2 * 6) = t 6 + 1 - ρ ^ (2 * 6)
  --> H : (s - L2 + L1) * rexp s ≤ β * D * rexp (2 * D)
  nth_grw 2 [hM] at H
  --> H : (s - L2 + L1) * rexp s ≤ β * D * rexp (2 * M)
  grw [(le_div_iff₀ (exp_pos s)).2 H, ← hρ, ← E, ← hR]
  --> ⊢ β * D * rexp (2 * M) / ρ ≤ B / ρ * rexp (2 * M) / 12 * (N / B ^ (2 * 6) * β ^ (2 * 6) + 11 * D + D * (D / N - 1))
  have := mul_le_mul_of_nonneg_left (young (div_pos β0 B0).le (div_nonneg D0 N0.le)) (a := B / ρ * exp (2 * M) / 12 * N) (by positivity)
  --> this : B / ρ * rexp (2 * M) / 12 * N * (12 * (β / B * (D / N))) ≤ B / ρ * rexp (2 * M) / 12 * N * ((β / B) ^ (2 * 6) + 10 * (D / N) + (D / N) ^ 2)
  exact le_of_eq_of_le (by field) (this.trans_eq (by rw [div_pow]; /-> ⊢ B / ρ * rexp (2 * M) / 12 * N * (β ^ (2 * 6) / B ^ (2 * 6) + 10 * (D / N) + (D / N) ^ 2) = … -/ field))

variable [Ctx] {n a b x j c : ℕ} {f : Tw → ℝ}

theorem refined (hb : 0 < b) (A : (a * b : ℝ) = 648) {t : Z7 → Z7 → ℕ → ℝ}
    (ht : ∀ x y, Mom3 W (t x y) a x b y ∧ ∀ l, avg (W 0 a x b y) l ≤ 18 * t x y l) (hr : (mean fun x => mean (t x · 6)) + 1 ≤ g_trace n)
    (h0 : ∀ x < 3, ∀ h, Q 1 (2 + 2 * 0) a x 1 0 b (3 - x / 2) h ≤ g_v n x 0) (h1 : ∀ x < 3, ∀ h, -Q 1 (2 + 2 * 1) a x 1 0 b (3 - x / 2) h ≤ g_v n x 1)
    (h2 : ∀ x < 3, ∀ h, (-1) ^ (x / 2) * Q 2 0 a x b (3 - x / 2) 0 0 h ≤ g_v n x 2) (h3 : Q 1 (2 + 2 * 2) a 2 1 0 b 2 0 ≤ g_v n 2 3)
    (R) (hR : ref 0 ≤ R) : ref 0 ≤ g_refine n R := by
  simp only [g_refine, g_solve]
  split_ifs with p
  swap; /-> p : ¬(0 < g_most n 1 R ∧ 11 * (g_second (g_trace n + 1) (g_least n) 6 / g_least n * rexp (2 * max (g_most n 0 R) (g_most n 1 R)) / 12) < 1)  ⊢ ref 0 ≤ R -/ · exact hR
  --> p : 0 < g_most n 1 R ∧ 11 * (g_second (g_trace n + 1) (g_least n) 6 / g_least n * rexp (2 * max (g_most n 0 R) (g_most n 1 R)) / 12) < 1
  --> ⊢ (long)
  obtain ⟨N0, p⟩ := p
  --> N0 : 0 < g_most n 1 R
  --> p : 11 * (g_second (g_trace n + 1) (g_least n) 6 / g_least n * rexp (2 * max (g_most n 0 R) (g_most n 1 R)) / 12) < 1
  --> ⊢ (long)
  simp only [Q_slab hb, eq_sub_of_add_eq Q_abs.symm, Q_top, A, Nat.zero_div] at h0 h1 h2 h3
  --> h0 : ∀ x < 3, ∀ (h : Tw), (648⁻¹ * av x h.1 fun u => av (3 - x / 2) h.2.2 fun v => log (W (0 + 1) a u 1 0 b v + 1)) ≤ g_v n x 0
  --> h1 : ∀ x < 3, ∀ (h : Tw), -(648⁻¹ * av x h.1 fun u => av (3 - x / 2) h.2.2 fun v => log (W (1 + 1) a u 1 0 b v + 1)) ≤ g_v n x 1
  --> h2 : ∀ x < 3, ∀ (h : Tw), (-1) ^ (x / 2) * ((648⁻¹ * av x h.1 fun u => av (3 - x / 2) h.2.1 fun v => lt (raw 0 a u b v)) - ref 0) ≤ g_v n x 2
  --> h3 : (648⁻¹ * av 2 0.1 fun u => av 2 0.2.2 fun v => log (W (2 + 1) a u 1 0 b v + 1)) ≤ g_v n 2 3
  --> ⊢ (long)
  have M0 := le_max_left (g_most n 0 R) (g_most n 1 R)
  --> M0 : g_most n 0 R ≤ max (g_most n 0 R) (g_most n 1 R)  ⊢ (long)
  have M1 := le_max_right (g_most n 0 R) (g_most n 1 R)
  --> M1 : g_most n 1 R ≤ max (g_most n 0 R) (g_most n 1 R)  ⊢ (long)
  generalize max (g_most n 0 R) _ = M at *
  --> M : ℝ;  p : 11 * (g_second (g_trace n + 1) (g_least n) 6 / g_least n * rexp (2 * M) / 12) < 1
  --> M0 : g_most n 0 R ≤ M;  M1 : g_most n 1 R ≤ M
  --> ⊢ ref 0 ≤ g_v n 2 2 + 2 * (g_v n 2 3 + g_v n 2 1) + 2 * (g_second (g_trace n + 1) (g_least n) 6 / g_least n * rexp (2 * M) / 12) * (11 * (g_v n 2 3 + 2 * g_v n 2 1 + g_v n 2 0) + (g_most n 1 R + M * (M / g_most n 1 R - 1) / 7) / 648) / (1 - 11 * (g_second (g_trace n + 1) (g_least n) 6 / g_least n * rexp (2 * M) / 12))
  have ρ0 : 0 < g_least n := exp_pos _
  have B0 : 0 < g_second (g_trace n + 1) (g_least n) 6 := root_pos ..
  have B1 : _ ≤ g_second (g_trace n + 1) (g_least n) 6 ^ _ := le_root (by decide) _
  --> B1 : g_trace n + 1 - g_least n ^ (2 * 6) ≤ g_second (g_trace n + 1) (g_least n) 6 ^ (2 * 6)
  generalize g_second _ _ _ = B at *
  --> B : ℝ;  p : 11 * (B / g_least n * rexp (2 * M) / 12) < 1;  B0 : 0 < B
  --> B1 : g_trace n + 1 - g_least n ^ (2 * 6) ≤ B ^ (2 * 6)
  --> ⊢ ref 0 ≤ … + 2 * (B / g_least n * rexp (2 * M) / 12) * … / (1 - 11 * (B / g_least n * rexp (2 * M) / 12))
  let L (k u v) := log (W k a u 1 0 b v + 1)
  let s (u v) := 2⁻¹ * lt (raw 0 a u b v)
  have key (u v) : s u v - L 3 u v + L 2 u v ≤ B / g_least n * exp (2 * M) / 12 * (g_most n 1 R / B ^ (2 * 6) * (t u v 6 + 1 + 1 - g_least n ^ (2 * 6)) +
      11 * (s u v - L 2 u v + L 1 u v) + if u = 0 then M * (M / g_most n 1 R - 1) else 0) := by
    have e (k) : W k a u 1 0 b v + 1 = exp (L k u v) := (exp_log (((T.sys k).last ..).succ.z0 ..)).symm
    have l : Line (raw 0 a u b v) := (T.sys 0).last ..
    have m := (ht u v).1.succ zero_le_one
    --> m : Mom (fun x => t u v x + 1) (W 1 a u 1 0 b v + 1) (W 1 a u 1 0 b v + 1) (W 2 a u 1 0 b v + 1) (W 3 a u 1 0 b v + 1) (W 3 a u 1 0 b v + 1)
    have D0 := ((T.mom a u b v).succ zero_le_one).ray1.trans_eq (congrArg (· * _) l.exp_lt.symm)
    --> D0 : (W 2 a u 1 0 b v + 1) ^ 2 ≤ rexp (lt (raw 0 a u b v)) * ((W 1 a u 1 0 b v + 1) * (W 1 a u 1 0 b v + 1))
    simp only [e, sq, ← exp_add, exp_le_exp] at m D0
    --> m : Mom (fun x => t u v x + 1) (rexp (L 1 u v)) (rexp (L 1 u v)) (rexp (L 2 u v)) (rexp (L 3 u v)) (rexp (L 3 u v))
    --> D0 : L 2 u v + L 2 u v ≤ lt (raw 0 a u b v) + (L 1 u v + L 1 u v)
    replace D0 : 0 ≤ s u v - L 2 u v + L 1 u v := by linear_combination D0 / 2
    obtain ⟨x, hx, ex⟩ := (by decide : ∀ u, ∃ x < 2, pt x u = u) u
    --> x : ℕ;  hx : x < 2;  ex : pt x u = u
    replace h0 := h0 x (by omega) (u, 0, v)
    --> h0 : (648⁻¹ * av x (u, 0, v).1 fun u_1 => av (3 - x / 2) (u, 0, v).2.2 fun v => log (W (0 + 1) a u_1 1 0 b v + 1)) ≤ g_v n x 0
    replace h1 := h1 x (by omega) (u, 0, v)
    --> h1 : -(648⁻¹ * av x (u, 0, v).1 fun u_1 => av (3 - x / 2) (u, 0, v).2.2 fun v => log (W (1 + 1) a u_1 1 0 b v + 1)) ≤ g_v n x 1
    replace h2 := h2 x (by omega) (u, v, 0)
    --> h2 : (-1) ^ (x / 2) * ((648⁻¹ * av x (u, v, 0).1 fun u_1 => av (3 - x / 2) (u, v, 0).2.1 fun v => lt (raw 0 a u_1 b v)) - ref 0) ≤ g_v n x 2
    simp only [Nat.div_eq_of_lt hx, av_pt hx.ne, ex, Nat.sub_zero, av_three] at h0 h1 h2
    --> h0 : 648⁻¹ * log (W (0 + 1) a u 1 0 b v + 1) ≤ g_v n x 0
    --> h1 : -(648⁻¹ * log (W (1 + 1) a u 1 0 b v + 1)) ≤ g_v n x 1
    --> h2 : (-1) ^ 0 * (648⁻¹ * lt (raw 0 a u b v) - ref 0) ≤ g_v n x 2
    have D1 : s u v - L 2 u v + L 1 u v ≤ g_most n x R := by rw [g_most]; /-> ⊢ s u v - L 2 u v + L 1 u v ≤ 648 * ((R + g_v n x 2) / 2 + g_v n x 0 + g_v n x 1) -/ linear_combination 648 * (h0 + h1 + (h2 + hR) / 2)
    refine m.linear (le_of_eq_of_le (congrArg _ (inv_mul_eq_div ..)) (l.sheared (ht u v).1.pos (by simp) fun l _ => (ht u v).2 l))
      rfl D0 (D1.trans (by interval_cases x <;> assumption)) ρ0 (exp_le_exp.2 ?_) B0 N0 ?_
    --> ⊢ -(648 * max (g_v n 0 0 + g_v n 0 1) (g_v n 1 0 + g_v n 1 1)) ≤ s u v
    · grw [← show g_v n x 0 + g_v n x 1 ≤ max (g_v n 0 0 + g_v n 0 1) (g_v n 1 0 + g_v n 1 1) by interval_cases x <;> simp]
      --> ⊢ -(648 * (g_v n x 0 + g_v n x 1)) ≤ s u v
      linear_combination 648 * (h0 + h1) + D0
    --> ⊢ (s u v - L 2 u v + L 1 u v) * ((s u v - L 2 u v + L 1 u v) / g_most n 1 R - 1) ≤ …
    generalize s u v - _ + _ = D at D0 D1
    --> D : ℝ;  D0 : 0 ≤ D;  D1 : D ≤ g_most n x R
    --> ⊢ D * (D / g_most n 1 R - 1) ≤ if u = 0 then M * (M / g_most n 1 R - 1) else 0
    rw [← ex]
    --> ⊢ D * (D / g_most n 1 R - 1) ≤ if pt x u = 0 then M * (M / g_most n 1 R - 1) else 0
    interval_cases x
    --> hx : 0 < 2;  ex : pt 0 u = u;  h0 : 648⁻¹ * log (W (0 + 1) a u 1 0 b v + 1) ≤ g_v n 0 0
    --> h1 : -(648⁻¹ * log (W (1 + 1) a u 1 0 b v + 1)) ≤ g_v n 0 1
    --> h2 : (-1) ^ 0 * (648⁻¹ * lt (raw 0 a u b v) - ref 0) ≤ g_v n 0 2;  D1 : D ≤ g_most n 0 R
    --> ⊢ D * (D / g_most n 1 R - 1) ≤ if pt 0 u = 0 then M * (M / g_most n 1 R - 1) else 0
    · have := sub_nonneg.2 ((one_le_div N0).2 M1)
      --> this : 0 ≤ M / g_most n 1 R - 1
      exact (mul_le_mul_of_nonneg_left (by grw [D1, M0]) D0).trans (mul_le_mul_of_nonneg_right (D1.trans M0) this)
    --> hx : 1 < 2;  ex : pt 1 u = u;  h0 : 648⁻¹ * log (W (0 + 1) a u 1 0 b v + 1) ≤ g_v n 1 0
    --> h1 : -(648⁻¹ * log (W (1 + 1) a u 1 0 b v + 1)) ≤ g_v n 1 1
    --> h2 : (-1) ^ 0 * (648⁻¹ * lt (raw 0 a u b v) - ref 0) ≤ g_v n 1 2;  D1 : D ≤ g_most n 1 R
    --> ⊢ D * (D / g_most n 1 R - 1) ≤ if pt 1 u = 0 then M * (M / g_most n 1 R - 1) else 0
    · rw [if_neg (pt_ne _)]
      --> ⊢ D * (D / g_most n 1 R - 1) ≤ 0
      exact mul_nonpos_of_nonneg_of_nonpos D0 (sub_nonpos.2 ((div_le_one N0).2 D1))
  replace key := mean_le fun u => mean_le (key u)
  --> key : (mean fun u => mean fun g => s u g - L 3 u g + L 2 u g) ≤ mean fun u => mean fun g => B / g_least n * rexp (2 * M) / 12 * (g_most n 1 R / B ^ (2 * 6) * (t u g 6 + 1 + 1 - g_least n ^ (2 * 6)) + 11 * (s u g - L 2 u g + L 1 u g) + …)
  have e (c : ℝ) : (mean fun u => if u = 0 then c else 0) = c / 7 := by simp [mean]
  simp only [mean_add, mean_sub, mean_mul, mean_const, e, s, L] at key
  grw [hr, B1, div_mul_cancel₀ _ (by positivity)] at key
  have k0 : 0 ≤ B / g_least n * exp (2 * M) / 12 := by positivity
  generalize B / g_least n * _ / 12 = k at *
  --> k : ℝ;  p : 11 * k < 1;  k0 : 0 ≤ k  ⊢ ref 0 ≤ … + 2 * k * … / (1 - 11 * k)
  replace h0 := h0 2 (by decide) 0
  --> h0 : (648⁻¹ * av 2 0.1 fun u => av (3 - 2 / 2) 0.2.2 fun v => log (W (0 + 1) a u 1 0 b v + 1)) ≤ g_v n 2 0
  replace h1 := h1 2 (by decide) 0
  --> h1 : -(648⁻¹ * av 2 0.1 fun u => av (3 - 2 / 2) 0.2.2 fun v => log (W (1 + 1) a u 1 0 b v + 1)) ≤ g_v n 2 1
  replace h2 := h2 2 (by decide) 0
  --> h2 : (-1) ^ (2 / 2) * ((648⁻¹ * av 2 0.1 fun u => av (3 - 2 / 2) 0.2.1 fun v => lt (raw 0 a u b v)) - ref 0) ≤ g_v n 2 2
  simp only [Nat.reduceDiv, Nat.reduceSub, av_two] at h0 h1 h2 h3
  --> h3 : (648⁻¹ * mean fun u => mean fun v => log (W (2 + 1) a u 1 0 b v + 1)) ≤ g_v n 2 3
  --> h0 : (648⁻¹ * mean fun u => mean fun v => log (W (0 + 1) a u 1 0 b v + 1)) ≤ g_v n 2 0
  --> h1 : -(648⁻¹ * mean fun u => mean fun v => log (W (1 + 1) a u 1 0 b v + 1)) ≤ g_v n 2 1
  --> h2 : (-1) ^ 1 * ((648⁻¹ * mean fun u => mean fun v => lt (raw 0 a u b v)) - ref 0) ≤ g_v n 2 2
  replace p := sub_pos.2 p
  --> p : 0 < 1 - 11 * k
  rw [← sub_le_iff_le_add', le_div_iff₀ p]
  --> ⊢ (ref 0 - (g_v n 2 2 + 2 * (g_v n 2 3 + g_v n 2 1))) * (1 - 11 * k) ≤ …
  linear_combination key / 324 + (1 - 11 * k) * h2 + 2 * (h3 + (1 + 11 * k) * h1 + 11 * k * h0)

abbrev Leaf (n : ℕ) : Prop := ∀ x < 4, ∀ j < max 3 (x + 2), g_picked n x j (g_pick n x j) = 1

lemma picked (G : Leaf n) (U : Under fun g => g_box n (8 + g)) (x j) (H : Is (g_want x j) c f) (hx : x < 4 := by omega) (hj : j < max 3 (x + 2) := by omega) :
    ∀ h, f h ≤ g_v n x j :=
  have ⟨p, t, k, l, u⟩ := yes (G x hx j hj)
  (H.2 (· ≤ _)).1 fun h => (val_neg k l h).trans_le (row _ t p.ne' (U.mono u) h)

theorem leaf (G : Leaf n) (U : Under fun g => g_box n (8 + g)) (h : ref 0 ≤ R) : ref 0 ≤ g_refine n R := by
  obtain ⟨t, ht, hr⟩ := mirror.grid rfl rfl
  --> t : Z7 → Z7 → ℕ → ℝ
  --> ht : ∀ (x y : Z7), Mom3 W (t x y) 18 x 36 y ∧ ∀ (l : ℕ), avg (W 0 18 x 36 y) l ≤ 18 * t x y l
  --> hr : (18 * mean fun x => mean fun x_1 => t x x_1 6) ≤ bar (W 0) 18 36 6 + 2 * bar (W 0) 36 9 12 + 4 * bar (W 0) 18 9 24 + 2 * bar (W 0) 12 9 36 + 9 * bar (W 0) 18 12 18
  have e {a b l x} (h : Q 3 0 a 2 b 2 l 2 0 ≤ x) : bar (W 0) a b l + 1 ≤ x := Q_bar.ge.trans h
  replace e (j) (hj : j < 5) := e (picked G U 3 j .P (by decide) hj 0)
  --> e : ∀ j < 5, bar (W 0) (g_sel j 18 36 18 12 18) (g_sel j 36 9 9 9 12) (g_sel j 6 12 24 36 18) + 1 ≤ g_v n 3 j
  simp only [Nat.forall_lt_succ_right, g_sel, Nat.reduceEqDiff, ↓reduceIte] at e
  have r := refined (by decide) (by norm_num) ht (by rw [g_trace]; /-> ⊢ (mean fun x => mean fun x_1 => t x x_1 6) + 1 ≤ (g_v n 3 0 + 2 * g_v n 3 1 + 4 * g_v n 3 2 + 2 * g_v n 3 3 + 9 * g_v n 3 4) / 18 -/ linear_combination (hr + e.1.1.1.1.2 + 2 * e.1.1.1.2 + 4 * e.1.1.2 + 2 * e.1.2 + 9 * e.2) / 18)
    (fun x k => picked (c := 1) G U x 0 ?_) (fun x k => picked (c := 1) G U x 1 ?_) (fun x k => picked (c := 1) G U x 2 ?_) (picked (c := 1) G U 2 3 ?_ (h := 0))
  --> r : ∀ (R : ℝ), ref 0 ≤ R → ref 0 ≤ g_refine n R
  · exact r _ h
  --> x : ℕ;  k : x < 3  ⊢ Is (g_want x 0) 1 (Q 1 (2 + 2 * 0) 18 x 1 0 36 (3 - x / 2))
  all_goals simp (disch := omega) only [g_want.eq_unfold, if_neg, if_true]
  --> ⊢ Is (fun f => g_mk f 1 1 (0 % 3) (2 + 2 * min 0 2) 18 x 1 0 36 (3 - x / 2)) 1 …
  exacts [.P, .N, .K, .P]

theorem cover (G : Facts_refine) (u : g_upper ≠ 0) (n) (hn : n < g_boxes) (L : ∀ g < 8, g_box n g ≤ lev g) (U : Under fun g => g_box n (8 + g)) :
    ∃ n < g_boxes, (g_box n 16 = 8 ∧ Leaf n) ∧ Under fun g => g_box n (8 + g) := by
  induction e : g_boxes - n using Nat.strong_induction_on generalizing n with | _ k ih
  --> k : ℕ
  --> ih : ∀ m < k, ∀ n < g_boxes, (∀ g < 8, ↑(g_box n g) ≤ lev g) → (Under fun g => g_box n (8 + g)) → g_boxes - n = m → ∃ n < g_boxes, (g_box n 16 = 8 ∧ Leaf n) ∧ Under fun g => g_box n (8 + g)
  --> e : g_boxes - n = k
  obtain h | h | ⟨w, h⟩ := (G.1.resolve_left u).2.2 n hn
  --> h : g_box n 16 = 8 ∧ ∀ x < 4, ∀ j < max 3 (x + 2), g_picked n x j (g_pick n x j) = 1
  · exact ⟨n, hn, h, U⟩
  --> h : g_halves n (n + 1 + g_box n 17) (g_box n 16) = 1
  · obtain ⟨-, a, mid, h⟩ := yes h
    --> a : n + 1 + g_box n 17 + 1 < g_boxes
    --> mid : g_box (n + 1 + g_box n 17 + 1) (g_box n 16) ≤ g_box (n + 1 + g_box n 17) (8 + g_box n 16)
    --> h : ∀ g < 8, g_box (n + 1 + g_box n 17) g ≤ g_box n g ∧ g_box n (8 + g) ≤ g_box (n + 1 + g_box n 17 + 1) (8 + g) ∧ (g = g_box n 16 ∨ g_box (n + 1 + g_box n 17 + 1) g ≤ g_box n g ∧ g_box n (8 + g) ≤ g_box (n + 1 + g_box n 17) (8 + g))
    have c {a b : ℕ} := (Nat.cast_le (α := ℝ) (m := a) (n := b)).2
    --> c : ∀ {a b : ℕ}, a ≤ b → ↑a ≤ ↑b
    obtain l | l := le_total (lev (g_box n 16)) (g_box (n + 1 + g_box n 17) (8 + g_box n 16))
    --> l : lev (g_box n 16) ≤ ↑(g_box (n + 1 + g_box n 17) (8 + g_box n 16))
    · refine ih _ (by omega) _ (Nat.lt_of_succ_lt a) (fun g hg => (c (h g hg).1).trans (L g hg)) (fun g hg => ?_) rfl
      --> g : ℕ;  hg : g < 8  ⊢ lev g ≤ ↑((fun g => g_box (n + 1 + g_box n 17) (8 + g)) g)
      obtain rfl | h := (h g hg).2.2
      --> hg : g_box n 16 < 8
      --> ⊢ lev (g_box n 16) ≤ ↑((fun g => g_box (n + 1 + g_box n 17) (8 + g)) (g_box n 16))
      exacts [l, (U g hg).trans (c h.2)]
    --> l : ↑(g_box (n + 1 + g_box n 17) (8 + g_box n 16)) ≤ lev (g_box n 16)
    refine ih _ (by omega) _ a (fun g hg => ?_) (U.mono fun g hg => (h g hg).2.1) rfl
    --> g : ℕ;  hg : g < 8  ⊢ ↑(g_box (n + 1 + g_box n 17 + 1) g) ≤ lev g
    obtain rfl | h := (h g hg).2.2
    --> hg : g_box n 16 < 8  ⊢ ↑(g_box (n + 1 + g_box n 17 + 1) (g_box n 16)) ≤ lev (g_box n 16)
    exacts [(c mid).trans l, (c h.1).trans (L g hg)]
  --> w : g_box n 17 < g_ways
  --> h : g_far (g_box n 17) < ∑ g ∈ Finset.range 8, g_way (g_box n 17) g * ↑(g_box n g)
  refine (h.not_ge (le_trans (Finset.sum_le_sum fun g hg => ?_) (levels.2 _ w))).elim
  --> g : ℕ;  hg : g ∈ Finset.range 8  ⊢ g_way (g_box n 17) g * ↑(g_box n g) ≤ g_way (g_box n 17) g * lev g
  rw [Finset.mem_range] at hg
  --> hg : g < 8
  exact mul_le_mul_of_nonneg_left (L g hg) ((F.2.2.2.2.1.2.2 g hg).2.2.2 _ w)

theorem best (G : Facts_refine) : (g_upper = 0 → g_best ≤ value) ∧ (g_upper ≠ 0 → value ≤ g_best) := by
  have v0 := G.2.1
  --> v0 : 0 ≤ g_best
  constructor <;> intro u <;> simp only [g_best, u, ↓reduceIte] at v0 ⊢
  --> u : g_upper = 0;  v0 : 0 ≤ g_bound  ⊢ g_bound ≤ value
  · exact bound.1 u
  --> u : g_upper ≠ 0
  --> v0 : 0 ≤ (g_x g_end + log (∑ n ∈ Finset.range g_boxes, g_case n (g_x g_end)) / 10000000000000000000) / 4
  --> ⊢ value ≤ (g_x g_end + log (∑ n ∈ Finset.range g_boxes, g_case n (g_x g_end)) / 10000000000000000000) / 4
  have ⟨n0, root, _⟩ := G.1.resolve_left u
  --> n0 : 0 < g_boxes;  root : ∀ g < 8, g_box 0 g = 0 ∧ 32 ≤ g_box 0 (8 + g)
  --> right✝ : ∀ n < g_boxes, (g_box n 16 = 8 ∧ ∀ x < 4, ∀ j < max 3 (x + 2), g_picked n x j (g_pick n x j) = 1) ∨ g_halves n (n + 1 + g_box n 17) (g_box n 16) = 1 ∨ g_box n 17 < g_ways ∧ g_far (g_box n 17) < ∑ g ∈ Finset.range 8, g_way (g_box n 17) g * ↑(g_box n g)
  have ⟨n, hn, ⟨e, L⟩, U⟩ := cover G u 0 n0 (fun g h => by simpa [(root g h).1] using levels.1 g h) (under.mono fun g h => (root g h).2)
  --> n : ℕ;  hn : n < g_boxes;  e : g_box n 16 = 8;  L : Leaf n;  U : Under fun g => g_box n (8 + g)
  have h := goal
  --> h : ref ((if g_upper = 0 then 2 else 0) / 2) ≤ g_x g_end
  rw [if_neg u] at h
  --> h : ref (0 / 2) ≤ g_x g_end
  have H := Finset.single_le_sum (f := (g_case · (g_x g_end))) (fun _ _ => ite_nonneg (exp_nonneg _) le_rfl) (Finset.mem_range.2 hn)
  --> H : g_case n (g_x g_end) ≤ ∑ x ∈ Finset.range g_boxes, g_case x (g_x g_end)
  refine upper ?_ v0
  --> ⊢ ref 0 ≤ g_x g_end + log (∑ n ∈ Finset.range g_boxes, g_case n (g_x g_end)) / 10000000000000000000
  rw [g_case, if_pos e] at H
  --> H : rexp (10000000000000000000 * (g_refine n (g_refine n (g_refine n (g_x g_end))) - g_x g_end)) ≤ …
  linear_combination leaf L U (leaf L U (leaf L U h)) + (le_log_iff_exp_le ((exp_pos _).trans_le H)).2 H / 1e19

end Gap
end

section -- Model.Ring
/-! Basic facts about rings of sites. -/

namespace Model

open Matrix

abbrev S7 := Equiv.Perm (Fin 7)

variable {A B : Type} [Fintype A] [Fintype B] {n : ℕ}

theorem eq_nx (i j : Fin n) : j = nx i ↔ j.val = i.val + 1 ∨ j.val + n = i.val + 1 := by
  rw [Fin.ext_iff, nx]
  --> ⊢ ↑j = ↑⟨(↑i + 1) % n, ⋯⟩ ↔ ↑j = ↑i + 1 ∨ ↑j + n = ↑i + 1
  by_cases h : i.val + 1 = n
  --> h : ↑i + 1 = n
  · simp only [h, Nat.mod_self]; /-> ⊢ ↑j = 0 ↔ ↑j = n ∨ ↑j + n = n -/ omega
  --> h : ¬↑i + 1 = n
  · simp only [Nat.mod_eq_of_lt (show i.val + 1 < n by omega)]; /-> ⊢ ↑j = ↑i + 1 ↔ ↑j = ↑i + 1 ∨ ↑j + n = ↑i + 1 -/ omega

theorem nx_bij : Function.Bijective (nx : Fin n → Fin n) :=
  Finite.injective_iff_bijective.1 fun i j h => by
    --> ⊢ i = j
    have h1 := (eq_nx _ _).1 h
    --> h1 : ↑(nx i) = ↑j + 1 ∨ ↑(nx i) + n = ↑j + 1
    have h2 := (eq_nx i _).1 rfl
    --> h2 : ↑(nx i) = ↑i + 1 ∨ ↑(nx i) + n = ↑i + 1
    omega

theorem tw_zero (i : Fin n) : tw 0 i = 0 := ite_self _

theorem tw_mul (a g : ZMod 7) (i : Fin n) : tw (a * g) i = a * tw g i := by
  simp only [tw, mul_ite, mul_zero]

theorem exists_conj {a : ZMod 7} (h : a ≠ 0) : ∃ m : S7, ∀ g, shift (a * g) * m = m * shift g := by
  have h1 : Function.Bijective fun c : Fin 7 => ⟨a.val, a.val_lt⟩ * c := by revert a; /-> ⊢ ∀ {a : ZMod 7}, a ≠ 0 → Function.Bijective fun c => ⟨a.val, ⋯⟩ * c -/ decide
  refine ⟨.ofBijective _ h1, fun g => Equiv.ext fun c => ?_⟩
  --> g : ZMod 7;  c : Fin 7
  --> ⊢ (shift (a * g) * Equiv.ofBijective (fun c => ⟨a.val, ⋯⟩ * c) h1) c = (Equiv.ofBijective (fun c => ⟨a.val, ⋯⟩ * c) h1 * shift g) c
  exact (mul_add a c g).symm

theorem path_sum [DecidableEq A] (E : Matrix A A ℝ) (n : ℕ) (F : A → A → ℝ) :
    ∑ a : Fin (n + 1) → A, (∏ i : Fin n, E (a i.castSucc) (a i.succ)) * F (a 0) (a (Fin.last n)) =
      ∑ x, ∑ y, (E ^ n) x y * F x y := by
  induction n generalizing F with
  | zero =>
    --> ⊢ ∑ a, (∏ i, E (a i.castSucc) (a i.succ)) * F (a 0) (a (Fin.last 0)) = ∑ x, ∑ y, (E ^ 0) x y * F x y
    rw [← (Fin.consEquiv _).sum_comp, Fintype.sum_prod_type]
    --> ⊢ ∑ x, ∑ y, (∏ i, E ((Fin.consEquiv fun i => A) (x, y) i.castSucc) ((Fin.consEquiv fun i => A) (x, y) i.succ)) * F ((Fin.consEquiv fun i => A) (x, y) 0) ((Fin.consEquiv fun i => A) (x, y) (Fin.last 0)) = ∑ x, ∑ y, (E ^ 0) x y * F x y
    simp [Matrix.one_apply]
  | succ n ih =>
    --> ih : ∀ (F : A → A → ℝ), ∑ a, (∏ i, E (a i.castSucc) (a i.succ)) * F (a 0) (a (Fin.last n)) = ∑ x, ∑ y, (E ^ n) x y * F x y
    --> ⊢ ∑ a, (∏ i, E (a i.castSucc) (a i.succ)) * F (a 0) (a (Fin.last (n + 1))) = ∑ x, ∑ y, (E ^ (n + 1)) x y * F x y
    rw [← (Fin.consEquiv _).sum_comp, Fintype.sum_prod_type]
    --> ⊢ ∑ x, ∑ y, (∏ i, E ((Fin.consEquiv fun i => A) (x, y) i.castSucc) ((Fin.consEquiv fun i => A) (x, y) i.succ)) * F ((Fin.consEquiv fun i => A) (x, y) 0) ((Fin.consEquiv fun i => A) (x, y) (Fin.last (n + 1))) = ∑ x, ∑ y, (E ^ (n + 1)) x y * F x y
    refine Finset.sum_congr rfl fun x _ => Eq.trans ?_ ((ih fun y z => E x y * F x z).trans ?_)
    --> x : A;  x✝ : x ∈ Finset.univ
    --> ⊢ … = ∑ a, (∏ i, E (a i.castSucc) (a i.succ)) * (E x (a 0) * F x (a (Fin.last n)))
    · refine Finset.sum_congr rfl fun a _ => ?_
      --> a : Fin (n + 1) → A;  x✝ : a ∈ Finset.univ
      --> ⊢ (∏ i, E ((Fin.consEquiv fun i => A) (x, a) i.castSucc) ((Fin.consEquiv fun i => A) (x, a) i.succ)) * F ((Fin.consEquiv fun i => A) (x, a) 0) ((Fin.consEquiv fun i => A) (x, a) (Fin.last (n + 1))) = …
      simp only [Fin.prod_univ_succ, Fin.consEquiv_apply, Fin.cons_succ, Fin.castSucc_zero,
        Fin.cons_zero, ← Fin.succ_castSucc, Fin.cons_last]
      --> ⊢ (E x (a 0) * ∏ x, E (a x.castSucc) (a x.succ)) * F x (a (Fin.last n)) = (∏ x, E (a x.castSucc) (a x.succ)) * (E x (a 0) * F x (a (Fin.last n)))
      ring
    --> x : A;  x✝ : x ∈ Finset.univ
    --> ⊢ ∑ x_1, ∑ y, (E ^ n) x_1 y * (E x x_1 * F x y) = ∑ y, (E ^ (n + 1)) x y * F x y
    · rw [Finset.sum_comm]
      --> ⊢ ∑ y, ∑ x_1, (E ^ n) x_1 y * (E x x_1 * F x y) = ∑ y, (E ^ (n + 1)) x y * F x y
      simp only [pow_succ', Matrix.mul_apply, Finset.sum_mul]
      --> ⊢ ∑ y, ∑ x_1, (E ^ n) x_1 y * (E x x_1 * F x y) = ∑ x_1, ∑ i, E x i * (E ^ n) i x_1 * F x x_1
      exact Finset.sum_congr rfl fun _ _ => Finset.sum_congr rfl fun _ _ => by ring

end Model
end

section -- Model.Shear
/-! Translations of a twisted ring.  A torus that is sheared by a third can be cut the other way. -/

namespace Torus

open Model Gap Finset

set_option maxHeartbeats 100000

variable {G H A B : Type} [AddCommGroup G] [AddCommGroup H] {n a l k m : ℕ} {s : G → A → A} {sb : G → B → B}
  {x δ γ : G} {p q : ℤ × G}

def rot (σ : A → A) (f : Fin n → A) (i : Fin n) : A := if i.val + 1 = n then σ (f (nx i)) else f (nx i)

def up (σ : A → A) (f : Fin n → A) (i : Fin n) : A := σ (f i)

def pr (s : G → A → A) (sb : G → B → B) (g : G) (x : A × B) : A × B := (s g x.1, sb g x.2)

lemma exists_md (hn : 0 < n) (m : ℤ) : ∃ i : Fin n, i + n * (m / n) = m :=
  ⟨⟨m.natMod n, Int.natMod_lt hn.ne'⟩, by simp [Int.natMod, Int.emod_nonneg, hn.ne', Int.emod_add_mul_ediv]⟩

noncomputable section

def md (k : ℤ) (i : Fin n) : Fin n := (exists_md i.pos (i + k)).choose

lemma md_spec (k : ℤ) (i : Fin n) : md k i + n * ((i + k) / n) = i + k := (exists_md i.pos _).choose_spec

lemma md_unique {i j : Fin n} {t u : ℤ} (h : i + n * t = j + n * u) : t = u ∧ i = j := by
  have := i.2
  --> this : ↑i < n
  have := j.2
  --> this : ↑j < n
  obtain rfl : t = u := by nlinarith
  --> ⊢ t = t ∧ i = j
  omega

def mv (s : G → A → A) (n : ℕ) (x : G) (p : ℤ × G) (f : Fin n → A) (i : Fin n) : A :=
  s (p.2 + ((i + p.1) / n) • x) (f (md p.1 i))

lemma mv_eq {i : Fin n} (j : Fin n) (t : ℤ) (h : j + n * t = i + p.1) (f) : mv s n x p f i = s (p.2 + t • x) (f j) := by
  obtain ⟨rfl, rfl⟩ := md_unique (h.trans (md_spec ..).symm)
  --> h : ↑↑(md p.1 i) + ↑n * ((↑↑i + p.1) / ↑n) = ↑↑i + p.1
  --> ⊢ mv s n x p f i = s (p.2 + ((↑↑i + p.1) / ↑n) • x) (f (md p.1 i))
  rfl

lemma mv_zero (g) : mv s n x (0, g) = up (s g) := funext₂ fun f i => by rw [mv_eq i 0 rfl, zero_smul, add_zero, up]

lemma mv_full (t : ℤ) (h1 : p.1 = q.1 + n * t) (h2 : p.2 + t • x = q.2) : mv s n x p = mv s n x q := funext₂ fun f i => by
  --> ⊢ mv s n x p f i = mv s n x q f i
  rw [mv_eq (md q.1 i) (t + (i + q.1) / n) (by linarith [md_spec q.1 i]), add_smul, ← add_assoc, h2, mv]

def third (a : ℕ) (δ : G) (k : ℕ) (γ : G) : ℤ × G := (k * a, γ - k • δ)

lemma third_zero : third a δ 0 γ = (0, γ) := by simp [third]

def Per (s : G → A → A) (n : ℕ) (x : G) (c : ℤ → A) : Prop := ∀ t i : ℤ, c (i + n * t) = s (t • x) (c i)

variable {c c' : ℤ → A}

lemma Per.ext (h : Per s n x c) (h' : Per s n x c') (hn : 0 < n) (e : ∀ i : Fin n, c i = c' i) : c = c' := funext fun m => by
  --> ⊢ c m = c' m
  obtain ⟨i, k⟩ := exists_md hn m
  --> i : Fin n;  k : ↑↑i + ↑n * (m / ↑n) = m
  rw [← k, h, h', e]

def tl (s : G → A → A) (p : ℤ × G) (c : ℤ → A) (i : ℤ) : A := s p.2 (c (i + p.1))

def par (K : A → B → ℝ) (a : Fin n → A) (b : Fin n → B) : ℝ := ∏ i, K (a i) (b i)

def cyc (V : A → A → ℝ) (σ : A → A) (a : Fin n → A) : ℝ := par V a (rot σ a)

def ch [Fintype A] (V : A → A → ℝ) (n : ℕ) (σ : A → A) : ℝ := ∑ a : Fin n → A, cyc V σ a

def plaq (w : A → A → A → A → ℝ) (σ : A → A) (f f' : Fin n → A) : ℝ := ∏ i, w (f i) (rot σ f i) (f' i) (rot σ f' i)

def tor [Fintype A] (s : G → A → A) (w : A → A → A → A → ℝ) (n : ℕ) (x : G) (l : ℕ) (p : ℤ × G) : ℝ :=
  ch (plaq w (s x)) l (mv s n x p)

lemma par_mv {K : A → B → ℝ} (h : ∀ g a b, K (s g a) (sb g b) = K a b) (p a b) :
    par K (mv s n x p a) (mv sb n x p b) = par K a b :=
  Fintype.prod_bijective (md p.1) (Finite.injective_iff_bijective.1 fun i j e =>
    (md_unique (t := (j + p.1) / n) (u := (i + p.1) / n) (by linarith [e ▸ md_spec p.1 i, md_spec p.1 j])).2) _ _ fun _ => h ..

def Drop (z : G → ℝ) : Prop := ∀ (ι : Z7 →+ G) h, (mean fun g => z (ι g + h)) ≤ mean fun g => z (ι g)

lemma prod_parts (f : ℤ → ℝ) : ∏ i : Fin (m * a), f i = ∏ i : Fin a, ∏ t : Fin m, f (i + a * t) := by
  rw [← finProdFinEquiv.prod_comp, Fintype.prod_prod_type_right]
  --> ⊢ ∏ y, ∏ x, f ↑↑(finProdFinEquiv (x, y)) = ∏ i, ∏ t, f (↑↑i + ↑a * ↑↑t)
  rfl

variable (h : IsAct s)
include h

lemma act_comm (g k a) : s g (s k a) = s k (s g a) := by rw [← h.add, add_comm, h.add]

lemma act_inj (g) : (s g).Injective := Function.LeftInverse.injective (g := s (-g)) fun _ => by rw [← h.add, neg_add_cancel, h.zero]

lemma act_pr (h' : IsAct sb) : IsAct (pr s sb) :=
  ⟨fun _ => Prod.ext (h.zero _) (h'.zero _), fun _ _ _ => Prod.ext (h.add ..) (h'.add ..)⟩

lemma act_comp (ι : H →+ G) : IsAct (s ∘ ι) := ⟨by simp [h.zero], by simp [h.add]⟩

lemma act_mv (n x) : IsAct (mv s n x) := by
  refine ⟨fun f => (congrFun (mv_zero 0) f).trans (funext fun _ => h.zero _), fun p q f => funext fun i => ?_⟩
  --> p q : ℤ × G;  f : Fin n → A;  i : Fin n  ⊢ mv s n x (p + q) f i = mv s n x p (mv s n x q f) i
  rw [mv_eq (md q.1 (md p.1 i)) ((i + p.1) / n + (md p.1 i + q.1) / n)
    (by linarith [p.fst_add q, md_spec p.1 i, md_spec q.1 (md p.1 i)]), add_smul, Prod.snd_add, add_add_add_comm]
  --> ⊢ s (p.2 + ((↑↑i + p.1) / ↑n) • x + (q.2 + ((↑↑(md p.1 i) + q.1) / ↑n) • x)) (f (md q.1 (md p.1 i))) = mv s n x p (mv s n x q f) i
  exact h.add ..

lemma rot_eq : rot (s x) = mv s n x (1, 0) := funext₂ fun f i => by
  --> ⊢ rot (s x) f i = mv s n x (1, 0) f i
  have := (eq_nx i _).1 rfl
  --> this : ↑(nx i) = ↑i + 1 ∨ ↑(nx i) + n = ↑i + 1
  rw [rot]
  --> ⊢ (if ↑i + 1 = n then s x (f (nx i)) else f (nx i)) = mv s n x (1, 0) f i
  split_ifs
  --> h✝ : ↑i + 1 = n  ⊢ s x (f (nx i)) = mv s n x (1, 0) f i
  · rw [mv_eq (nx i) 1 (by omega), one_smul, zero_add]
  --> h✝ : ¬↑i + 1 = n  ⊢ f (nx i) = mv s n x (1, 0) f i
  · rw [mv_eq (nx i) 0 (by omega), zero_smul, zero_add, h.zero]

lemma act_third {ι : H → G} (hι : IsAct fun g => s (ι g)) (hn : n = 3 * a) (hx : x = 3 • δ) :
    IsAct fun p : Fin 3 × H => mv s n x (third a δ p.1 (ι p.2)) := by
  refine ⟨fun f => ?_, fun ⟨k, g⟩ ⟨k', g'⟩ f => ?_⟩
  --> f : Fin n → A  ⊢ mv s n x (third a δ (↑0.1) (ι 0.2)) f = f
  · rw [Prod.fst_zero, Fin.val_zero, third_zero, mv_zero]
    --> ⊢ up (s (ι 0.2)) f = f
    exact funext fun _ => hι.zero _
  --> x✝¹ x✝ : Fin 3 × H;  f : Fin n → A;  k : Fin 3;  g : H;  k' : Fin 3;  g' : H
  --> ⊢ mv s n x (third a δ (↑((k, g) + (k', g')).1) (ι ((k, g) + (k', g')).2)) f = mv s n x (third a δ (↑(k, g).1) (ι (k, g).2)) (mv s n x (third a δ (↑(k', g').1) (ι (k', g').2)) f)
  obtain ⟨t, e⟩ : ∃ t : ℤ, (k.val : ℤ) = (k + k').val + 3 * t - k'.val := ⟨(k.val + k'.val) / 3, by omega⟩
  rw [← (act_mv h n x).add, mv_full (p := _ + _) (q := third a δ (k + k').val (ι g + ι g')) t]
  --> ⊢ … = mv s n x (third a δ (↑(k + k')) (ι g + ι g')) f
  · ext
    --> x✝ : Fin n  ⊢ mv s n x … f x✝ = mv s n x … f x✝
    simp only [mv, third, sub_eq_add_neg, Prod.mk_add_mk, h.add, hι.add]
  --> ⊢ (third a δ (↑(k, g).1) (ι (k, g).2) + third a δ (↑(k', g').1) (ι (k', g').2)).1 = (third a δ (↑(k + k')) (ι g + ι g')).1 + ↑n * t
  all_goals push_cast [third, Prod.mk_add_mk, hn, hx, ← natCast_zsmul, e]
  --> ⊢ (↑↑(k + k') + 3 * t - ↑↑k') * ↑a + ↑↑k' * ↑a = ↑↑(k + k') * ↑a + 3 * ↑a * t
  exacts [by ring, by module]

lemma cyc_mv {V : A → A → ℝ} (e : ∀ g a b, V (s g a) (s g b) = V a b) (p a) : cyc V (s x) (mv s n x p a) = cyc V (s x) a := by
  rw [cyc, cyc, rot_eq h, act_comm (act_mv h n x), par_mv e]

lemma mv_res (e : Per s n x c) : mv s n x p (c ·) = fun i : Fin n => tl s p c i :=
  funext fun i => by rw [mv, h.add, ← e, md_spec, tl]

lemma rot_res (e : Per s n x c) (i : Fin n) : rot (s x) (c ·) i = c (i + 1) := by
  rw [rot_eq h, mv_res h e]
  --> ⊢ (fun i => tl s (1, 0) c ↑↑i) i = c (↑↑i + 1)
  exact h.zero _

lemma exists_per (hn : 0 < n) (x) (f : Fin n → A) : ∃ c, Per s n x c ∧ f = fun i : Fin n => c i := by
  refine ⟨fun m => mv s n x (m, 0) f ⟨0, hn⟩, fun t i => ?_, funext fun i => ?_⟩ <;> dsimp only
  --> t i : ℤ  ⊢ mv s n x (i + ↑n * t, 0) f ⟨0, hn⟩ = s (t • x) (mv s n x (i, 0) f ⟨0, hn⟩)
  · rw [mv_full (q := (0, t • x) + (i, 0)) t (by simp) (add_comm ..), (act_mv h n x).add, mv_zero, up]
  --> i : Fin n  ⊢ f i = mv s n x (↑↑i, 0) f ⟨0, hn⟩
  · rw [mv_eq i 0 (by simp), zero_smul, add_zero, h.zero]

variable {w : A → A → A → A → ℝ}

lemma exists_per2 (hn : 0 < n) (hl : 0 < l) (x p) (f : Fin l → Fin n → A) :
    ∃ c, Per (tl s) l p c ∧ (∀ j, Per s n x (c j)) ∧ f = fun (j : Fin l) (i : Fin n) => c j i := by
  obtain ⟨C, e, rfl⟩ := exists_per (act_mv h n x) hl p f
  --> C : ℤ → Fin n → A;  e : Per (mv s n x) l p C
  --> ⊢ ∃ c, Per (tl s) l p c ∧ (∀ (j : ℤ), Per s n x (c j)) ∧ (fun i => C ↑↑i) = fun j i => c ↑↑j ↑↑i
  choose c e1 e2 using fun j => exists_per h hn x (C j)
  --> c : ℤ → ℤ → A;  e1 : ∀ (j : ℤ), Per s n x (c j);  e2 : ∀ (j : ℤ), C j = fun i => c j ↑↑i
  refine ⟨c, fun t j => (e1 _).ext (fun u i => ?_) hn (congrFun ?_), e1, funext fun _ => e2 _⟩
  --> t j u i : ℤ  ⊢ tl s (t • p) (c j) (i + ↑n * u) = s (u • x) (tl s (t • p) (c j) i)
  · rw [tl, add_right_comm, e1, act_comm h, tl]
  --> t j : ℤ  ⊢ (fun i => c (j + ↑l * t) ↑↑i) = fun i => tl s (t • p) (c j) ↑↑i
  · rw [← e2, e, e2, mv_res h (e1 j)]

lemma weight {c} (e : Per (tl s) l p c) (e1 : ∀ j, Per s n x (c j)) : cyc (plaq w (s x)) (mv s n x p) (fun (j : Fin l) i => c j i) =
    ∏ j : Fin l, ∏ i : Fin n, w (c j i) (c j (i + 1)) (c (j + 1) i) (c (j + 1) (i + 1)) := by
  have : Per (mv s n x) l p fun j i => c j i := fun t j => by simp only [e t, mv_res h (e1 j)]
  simp only [cyc, par, plaq, rot_res (act_mv h n x) this, rot_res h (e1 _)]

variable [Fintype A] (hw : ∀ g a b c d, w (s g a) (s g b) (s g c) (s g d) = w a b c d) (w0 : ∀ a b c d, 0 ≤ w a b c d)
  (ha : 0 < a) (hl : 0 < l)
include hw w0 ha hl

theorem recut (hk : 0 < m ∧ k = 1 ∨ m = 3 ∧ k = 2) :
    tor s w (m * a) (m • δ) l (third a δ k γ) ≤ tor s (fun a b c => w a c b) (m * l) (m • γ) a (third l γ k δ) := by
  have m0 : 0 < m := by omega
  choose c e1 e2 e using exists_per2 h (Nat.mul_pos m0 ha) hl (m • δ) (third a δ k γ)
  --> c : (Fin l → Fin (m * a) → A) → ℤ → ℤ → A
  --> e1 : ∀ (f : Fin l → Fin (m * a) → A), Per (tl s) l (third a δ k γ) (c f)
  --> e2 : ∀ (f : Fin l → Fin (m * a) → A) (j : ℤ), Per s (m * a) (m • δ) (c f j)
  --> e : ∀ (f : Fin l → Fin (m * a) → A), f = fun j i => c f ↑↑j ↑↑i
  have E (f) (t u : ℤ) {j i j' i' g} (hj : j' = j + l * t) (hi : i' + t * (k * a) = i + (m * a : ℕ) * u)
      (hg : g = t • (γ - k • δ) + u • m • δ) : c f j' i' = s g (c f j i) := by
    rw [hj, e1, hg, h.add, ← e2, ← hi]
    --> ⊢ tl s (t • third a δ k γ) (c f j) i' = s (t • (γ - k • δ)) (c f j (i' + t * (↑k * ↑a)))
    rfl
  have e3 (f) : Per (tl s) a (third l γ k δ) fun i j => c f j i := fun t i => funext fun j => by
    --> f : Fin l → Fin (m * a) → A;  t i j : ℤ
    --> ⊢ (fun i j => c f j i) (i + ↑a * t) j = tl s (t • third l γ k δ) ((fun i j => c f j i) i) j
    apply E f (-t * k) (t - t * k) <;> obtain ⟨-, rfl⟩ | ⟨rfl, rfl⟩ := hk <;> push_cast [third, Prod.smul_mk, smul_eq_mul] <;>
      first | ring1 | module
  have e4 (f i) : Per s (m * l) (m • γ) (c f · i) := fun t j => E f (m * t) (t * k) (by push_cast; ring) (by push_cast; ring) (by module)
  rw [tor, tor, ch, ch, ← tsum_fintype (L := .unconditional _), ← tsum_fintype (L := .unconditional _)]
  --> ⊢ ∑' (b : Fin l → Fin (m * a) → A), cyc (plaq w (s (m • δ))) (mv s (m * a) (m • δ) (third a δ k γ)) b ≤ ∑' (b : Fin a → Fin (m * l) → A), cyc (plaq (fun a b c => w a c b) (s (m • γ))) (mv s (m * l) (m • γ) (third l γ k δ)) b
  refine Summable.tsum_le_tsum_of_inj (fun f i j => c f j i) (fun f f' H => ?_)
    (fun _ _ => by unfold cyc par plaq; exact prod_nonneg fun _ _ => prod_nonneg fun _ _ => w0 ..) (fun f => le_of_eq ?_) .of_finite .of_finite
  --> f f' : Fin l → Fin (m * a) → A;  H : (fun f i j => c f ↑↑j ↑↑i) f = (fun f i j => c f ↑↑j ↑↑i) f'
  --> ⊢ f = f'
  · have := (e3 f).ext (e3 f') ha fun i => (e4 f i).ext (e4 f' i) (by positivity) (congrFun₂ H i)
    --> this : (fun i j => c f j i) = fun i j => c f' j i
    exact (e f).trans (.trans (funext₂ fun j i => congrFun₂ this i j) (e f').symm)
  --> f : Fin l → Fin (m * a) → A  ⊢ cyc (plaq w (s (m • δ))) … f = cyc … … fun i j => c f ↑↑j ↑↑i
  rw [weight h (e3 f) (e4 f), (congrArg _ (e f)).trans (weight h (e1 f) (e2 f))]
  --> ⊢ ∏ j, ∏ i, w (c f ↑↑j ↑↑i) (c f (↑↑j) (↑↑i + 1)) (c f (↑↑j + 1) ↑↑i) (c f (↑↑j + 1) (↑↑i + 1)) = ∏ j, ∏ i, w (c f ↑↑i ↑↑j) (c f (↑↑i) (↑↑j + 1)) (c f (↑↑i + 1) ↑↑j) (c f (↑↑i + 1) (↑↑j + 1))
  let F (j i) := w (c f j i) (c f j (i + 1)) (c f (j + 1) i) (c f (j + 1) (i + 1))
  have P (t u : ℤ) {j i j' i'} (hj : j' = j + l * t) (hi : i' + t * (k * a) = i + (m * a : ℕ) * u) : F j' i' = F j i := by
    have hj' := (congrArg (· + 1) hj).trans (add_right_comm ..)
    --> hj' : j' + 1 = j + 1 + ↑l * t
    have hi' : i' + 1 + t * (k * a) = i + 1 + (m * a : ℕ) * u := by omega
    simp only [F, E f t u hj hi rfl, E f t u hj' hi rfl, E f t u hj hi' rfl, E f t u hj' hi' rfl, hw]
  refine (prod_congr rfl fun j _ => prod_parts (F j.val)).trans (prod_comm.trans (prod_congr rfl fun i _ =>
    .trans (prod_congr rfl fun j _ => ?_) (prod_parts (F · i)).symm))
  --> i : Fin a;  x✝¹ : i ∈ univ;  j : Fin l;  x✝ : j ∈ univ
  --> ⊢ ∏ t, F (↑↑j) (↑↑i + ↑a * ↑↑t) = ∏ t, F (↑↑j + ↑l * ↑↑t) ↑↑i
  clear * - P hk
  obtain ⟨-, rfl⟩ | ⟨rfl, rfl⟩ := hk
  --> P : ∀ (t u : ℤ) {j i j' i' : ℤ}, j' = j + ↑l * t → i' + t * (↑1 * ↑a) = i + ↑(m * a) * u → F j' i' = F j i
  · exact prod_congr rfl fun t _ => P (-t) 0 (by ring) (by ring)
  --> c : (Fin l → Fin (3 * a) → A) → ℤ → ℤ → A;  f : Fin l → Fin (3 * a) → A
  --> P : ∀ (t u : ℤ) {j i j' i' : ℤ}, j' = j + ↑l * t → i' + t * (↑2 * ↑a) = i + ↑(3 * a) * u → F j' i' = F j i
  · rw [Fin.prod_univ_three, Fin.prod_univ_three, mul_right_comm]
    --> ⊢ F (↑↑j) (↑↑i + ↑a * ↑↑0) * F (↑↑j) (↑↑i + ↑a * ↑↑2) * F (↑↑j) (↑↑i + ↑a * ↑↑1) = F (↑↑j + ↑l * ↑↑0) ↑↑i * F (↑↑j + ↑l * ↑↑1) ↑↑i * F (↑↑j + ↑l * ↑↑2) ↑↑i
    exact congr (congrArg₂ (· * · * ·) (P 0 0 (by simp) (by simp)) (P (-1) 0 (by simp) (by simp; omega))) (P (-2) (-1) (by simp) (by simp; /-> ⊢ ↑↑i + ↑a + -(2 * (2 * ↑a)) = ↑↑i + -(3 * ↑a) -/ omega))

theorem shear (hk : k = 1 ∨ k = 2) (hn : n = 3 * a) (D : Drop (tor s (fun a b c => w a c b) (3 * l) (3 • γ) a)) (ι : Z7 →+ G) {x δ : Z7 → G}
    (e : ∀ g, x g = 3 • δ g ∧ δ g = ι g + δ 0) :
    (mean fun g => tor s w n (x g) l (third a (δ g) k γ)) ≤ mean fun g => tor s (fun a b c => w a c b) (3 * l) (3 • γ) a (0, ι g) := by
  refine (mean_le fun g => ?_).trans (D (.prod 0 ι) (third l γ k (δ 0)))
  --> g : Z7
  --> ⊢ … ≤ tor s (fun a b c => w a c b) (3 * l) (3 • γ) a ((AddMonoidHom.prod 0 ι) g + third l γ k (δ 0))
  grw [hn, (e g).1, recut h hw w0 ha hl (by omega), (e g).2]
  --> ⊢ tor s (fun a b c => w a c b) (3 * l) (3 • γ) a (third l γ k (ι g + δ 0)) ≤ …
  exact (congrArg _ (by simp [third, add_sub_assoc])).le

end

end Torus
end

section -- Model.Chain
/-! Rings of weights are traces of transfer matrices. -/

namespace Torus

open Model Gap Finset Matrix

noncomputable section

set_option maxHeartbeats 100000

variable {G A B : Type} [AddCommGroup G] [Fintype A] [Fintype B] {n : ℕ} {sa : G → A → A} {sb : G → B → B}
  {wa : A → ℝ} {wb : B → ℝ} {k : A → B → ℝ} {V : A → A → ℝ}

inductive Tr (sa : G → A → A) (sb : G → B → B) (z : ℕ → G → ℝ) : Prop
  | mk [DecidableEq B] {K} (h : Gap.Rep sa sb K)
    (e : ∀ c g, 0 < c → z c g = tr K c (sb g)) (p : ∀ c g, 0 ≤ z c g)

lemma rep_comp {K} (h : Gap.Rep sa sb K) (ι : Z7 →+ G) : Gap.Rep (sa ∘ ι) (sb ∘ ι) K :=
  ⟨act_comp h.a ι, act_comp h.b ι, fun _ => h.K _⟩

lemma Tr.line {sa : _ → A → A} {sb : _ → B → B} {z : ℕ → ℤ × Z7 → ℝ} {z' : Seq} (h : Tr sa sb z) (H : ∀ c g, z c (0, g) = z' c g) : Line z' := by
  obtain ⟨h, e, p⟩ := h
  --> K✝ : Matrix A B ℝ;  h : Gap.Rep sa sb K✝;  e : ∀ (c : ℕ) (g : ℤ × Z7), 0 < c → z c g = tr K✝ c (sb g)
  --> p : ∀ (c : ℕ) (g : ℤ × Z7), 0 ≤ z c g
  rw [← funext₂ H]
  --> ⊢ Line fun a b => z a (0, b)
  exact ⟨(rep_comp h (.inr ..)).spec fun _ _ => e _ _, fun _ _ => p ..⟩

lemma act_half {δ} (h : IsAct (mv sa (2 * n) (2 • δ))) : IsAct fun k : Fin 2 => mv sa (2 * n) (2 • δ) (third n δ k 0) := by
  refine ⟨by simpa only [Fin.val_zero, third_zero] using! h.zero, fun k k' f => ?_⟩
  --> k k' : Fin 2;  f : Fin (2 * n) → A
  --> ⊢ mv sa (2 * n) (2 • δ) (third n δ (↑(k + k')) 0) f = mv sa (2 * n) (2 • δ) (third n δ (↑k) 0) (mv sa (2 * n) (2 • δ) (third n δ (↑k') 0) f)
  rw [← h.add, mv_full (p := _ + _) (q := third n δ (k + k').val 0) (k * k')]
  --> ⊢ (third n δ (↑k) 0 + third n δ (↑k') 0).1 = (third n δ (↑(k + k')) 0).1 + ↑(2 * n) * (↑↑k * ↑↑k')
  all_goals revert k k'; simp [Fin.forall_fin_two, third, two_mul, two_nsmul]

lemma Tr.split {sa : Z7 → A → A} {sb : Z7 → B → B} {z δ} {z' s : Seq} (h : Tr (mv sa (2 * n) (2 • δ)) (mv sb (2 * n) (2 • δ)) z)
    (H : ∀ c g, z c (0, g) = z' c g) (s0 : ∀ c g, 0 ≤ s c g) (hs : ∀ c g, 0 < c → s c g = z c (third n δ 1 g)) : Split z' s := by
  obtain @⟨_, K, h, E, -⟩ := h
  --> K : Matrix (Fin (2 * n) → A) (Fin (2 * n) → B) ℝ
  --> h : Gap.Rep (mv sa (2 * n) (2 • δ)) (mv sb (2 * n) (2 • δ)) K
  --> E : ∀ (c : ℕ) (g : ℤ × Z7), 0 < c → z c g = tr K c (mv sb (2 * n) (2 • δ) g)
  suffices h : ∀ e : ℝ, e * e = 1 → Spec fun c g => (z' c g + e * s c g) / 2 from ⟨by simpa using h 1, by simpa [sub_eq_add_neg] using h (-1), s0⟩
  intro e he
  --> e : ℝ;  he : e * e = 1
  let χ : AddChar (Fin 2) ℝ := ⟨(e ^ ·.val), pow_zero e, by simp [Fin.forall_fin_two, he]⟩
  have R := rep_comp h (.inr ..)
  --> R : Gap.Rep (mv sa (2 * n) (2 • δ) ∘ ⇑(AddMonoidHom.inr ℤ Z7)) (mv sb (2 * n) (2 • δ) ∘ ⇑(AddMonoidHom.inr ℤ Z7)) K
  refine Gap.Rep.spec (K := (K * proj χ fun k => mv sb (2 * n) (2 • δ) (third n δ k 0) :)) ⟨R.a, R.b, fun g x y => ?_⟩ fun c g hc => ?_
  --> g : Z7;  x : Fin (2 * n) → A;  y : Fin (2 * n) → B
  --> ⊢ (K * proj χ fun k => mv sb (2 * n) (2 • δ) (third n δ (↑k) 0)) ((mv sa (2 * n) (2 • δ) ∘ ⇑(AddMonoidHom.inr ℤ Z7)) g x) ((mv sb (2 * n) (2 • δ) ∘ ⇑(AddMonoidHom.inr ℤ Z7)) g y) = (K * proj χ fun k => mv sb (2 * n) (2 • δ) (third n δ (↑k) 0)) x y
  · simp only [proj, Matrix.mul_sum, Matrix.sum_apply, Matrix.mul_smul, Matrix.smul_apply, mul_pm, Function.comp_apply, act_comm h.b (third ..), h.K]
  --> c : ℕ;  g : Z7;  hc : 0 < c
  --> ⊢ (z' c g + e * s c g) / 2 = tr (K * proj χ fun k => mv sb (2 * n) (2 • δ) (third n δ (↑k) 0)) c ((mv sb (2 * n) (2 • δ) ∘ ⇑(AddMonoidHom.inr ℤ Z7)) g)
  rw [tr, ← conjTranspose_eq_transpose_of_trivial, trace_proj χ (act_half h.a) (act_half h.b) (fun _ => h.K _) hc]
  --> ⊢ (z' c g + e * s c g) / 2 = (∑ g_1, χ g_1 * ∑ y, ((Kᴴ * K) ^ c) y (mv sb (2 * n) (2 • δ) (third n δ (↑g_1) 0) (… g y))) / ↑(Fintype.card (Fin 2))
  simp [← H, hs _ _ hc, E _ _ hc, tr, ← h.b.add, third, χ, sub_eq_neg_add, -nsmul_eq_mul]

lemma Tr.drop {z : ℕ → G → ℝ} (h : Tr sa sb z) (hn : 0 < n) : Drop (z n) := fun ι k => by
  --> ⊢ (mean fun g => z n (ι g + k)) ≤ mean fun g => z n (ι g)
  obtain ⟨h, e, -⟩ := h
  --> K✝ : Matrix A B ℝ;  h : Gap.Rep sa sb K✝;  e : ∀ (c : ℕ) (g : G), 0 < c → z c g = tr K✝ c (sb g)
  simp only [e _ _ hn, funext (h.b.add _ _)]
  --> ⊢ (mean fun g => tr K✝ n fun x => sb (ι g) (sb k x)) ≤ mean fun g => tr K✝ n (sb (ι g))
  exact div_le_div_of_nonneg_right ((rep_comp h ι).drop hn (act_inj h.b k)) (by simp)

lemma ch_eq [DecidableEq A] (E : Matrix A A ℝ) (hn : 0 < n) (σ) : ch (E · ·) n σ = ∑ y, (E ^ n) y (σ y) := by
  obtain ⟨n, rfl⟩ := Nat.exists_eq_add_one.2 hn
  --> hn : 0 < n + 1  ⊢ ch (fun x1 x2 => E x1 x2) (n + 1) σ = ∑ y, (E ^ (n + 1)) y (σ y)
  simp only [pow_succ, Matrix.mul_apply]
  --> ⊢ ch (fun x1 x2 => E x1 x2) (n + 1) σ = ∑ y, ∑ j, (E ^ n) y j * E j (σ y)
  rw [← path_sum E n fun x y => E y (σ x)]
  --> ⊢ ch (fun x1 x2 => E x1 x2) (n + 1) σ = ∑ a, (∏ i, E (a i.castSucc) (a i.succ)) * E (a (Fin.last n)) (σ (a 0))
  have h1 (i : Fin n) : nx i.castSucc = i.succ := ((eq_nx _ _).2 (.inl rfl)).symm
  have h2 : nx (Fin.last n) = 0 := ((eq_nx _ _).2 (.inr (zero_add _))).symm
  simp [ch, cyc, par, rot, Fin.prod_univ_castSucc, h1, h2, (Fin.is_lt _).ne]

lemma ch_tr [DecidableEq A] {E : Matrix A A ℝ} (h : Eᵀ = E) (σ) (hn : 0 < n) : ch (E · ·) (2 * n) σ = tr E n σ := by
  rw [tr, h, ← sq, ← pow_mul, ch_eq _ (by omega)]

lemma prod_rot {σ} (w : A → ℝ) (h : ∀ y, w (σ y) = w y) (f : Fin n → A) : ∏ j, w (rot σ f j) = ∏ j, w (f j) :=
  Fintype.prod_bijective nx nx_bij _ _ fun j => by rw [rot, apply_ite w, h, ite_self]

lemma prod_sqrt {σ} (w : A → ℝ) (p : ∀ y, 0 ≤ w y) (h : ∀ y, w (σ y) = w y) (f : Fin n → A) :
    ∏ j, w (f j) = (∏ j, √(w (f j))) * ∏ j, √(w (rot σ f j)) := by
  rw [prod_rot (fun y => √(w y)) (by simp only [h, implies_true]), ← prod_mul_distrib]
  --> ⊢ ∏ j, w (f j) = ∏ x, √(w (f x)) * √(w (f x))
  simp only [Real.mul_self_sqrt (p _)]

def lad (K : A → B → ℝ) (σ : B → B) (a : Fin n → A) (b : Fin n → B) : ℝ := par K a b * par K a (rot σ b)

def all (w : A → ℝ) (a : Fin n → A) : ℝ := ∏ j, w (a j)

def WR (wa : A → ℝ) (wb : B → ℝ) (k : A → B → ℝ) (σ : B → B) (a : Fin n → A) (b : Fin n → B) : ℝ := all wa a * all wb b * lad k σ a b

def ZR (wa : A → ℝ) (wb : B → ℝ) (k : A → B → ℝ) (n : ℕ) (σ : B → B) : ℝ := ∑ a : Fin n → A, ∑ b, WR wa wb k σ a b

structure Ker (sa : G → A → A) (sb : G → B → B) (K : A → B → ℝ) : Prop where
  a : IsAct sa
  b : IsAct sb
  pos : ∀ a b, 0 ≤ K a b
  inv : ∀ g a b, K (sa g a) (sb g b) = K a b

structure Wt (s : G → A → A) (w : A → ℝ) : Prop where
  pos : ∀ a, 0 ≤ w a
  inv : ∀ g a, w (s g a) = w a

lemma par_nonneg (h : ∀ a b, 0 ≤ k a b) (a : Fin n → A) (b) : 0 ≤ par k a b := prod_nonneg fun _ _ => h ..

lemma Ker.par (h : Ker sa sb k) (n x) : Ker (mv sa n x) (mv sb n x) (par k) :=
  ⟨act_mv h.a .., act_mv h.b .., fun _ _ => prod_nonneg fun _ _ => h.pos .., par_mv h.inv⟩

lemma Ker.cyc (h : Ker sa sa V) (n x) : Wt (mv sa n x) (cyc V (sa x)) := ⟨fun _ => (h.par n x).pos .., cyc_mv h.a h.inv⟩

lemma Ker.lad (h : Ker sa sb k) (n x) : Ker (mv sa n x) (mv sb n x) (lad k (sb x)) :=
  have e := h.par n x
  ⟨e.a, e.b, fun _ _ => mul_nonneg (e.pos ..) (e.pos ..), fun g _ _ => by simp only [Torus.lad, rot_eq h.b, act_comm e.b _ g, e.inv]⟩

lemma Wt.all (h : Wt sa wa) (n x) : Wt (mv sa n x) (all wa) :=
  ⟨fun _ => prod_nonneg fun _ _ => h.pos _, fun p a => par_mv (sb := sa) (K := fun a _ => wa a) (fun _ _ _ => h.inv ..) p a a⟩

structure IsRing (sa : G → A → A) (sb : G → B → B) (wa : A → ℝ) (wb : B → ℝ) (k : A → B → ℝ) : Prop where
  a : Wt sa wa
  b : Wt sb wb
  k : Ker sa sb k

def Moms (sa : G → A → A) (sb : G → B → B) (z : ℕ → G → ℝ) (m0a m0b m1 m2a m2b : ℝ) : Prop :=
  ∀ {H : Type} [AddCommGroup H] [Fintype H] {ι : H → G} {t : ℕ → ℝ}, (IsAct fun g => sa (ι g)) → (IsAct fun g => sb (ι g)) →
    (∀ c, t c = (∑ g, z c (ι g)) / Fintype.card H) → Mom t m0a m0b m1 m2a m2b

namespace IsRing

variable (h : IsRing sa sb wa wb k)
include h

lemma ker (n x) : Ker (mv sa n x) (mv sb n x) (WR wa wb k (sb x)) :=
  have e := h.k.lad n x
  ⟨e.a, e.b, fun _ _ => mul_nonneg (mul_nonneg ((h.a.all n x).pos _) ((h.b.all n x).pos _)) (e.pos ..),
    fun _ _ _ => by rw [WR, e.inv, (h.a.all n x).inv, (h.b.all n x).inv, WR]⟩

lemma pos (n g) : 0 ≤ ZR wa wb k n (sb g) := sum_nonneg fun _ _ => sum_nonneg fun _ _ => (h.ker n g).pos ..

lemma rep : Gap.Rep sa sb (of fun x y => √(wa x) * k x y * √(wb y)) := ⟨h.k.a, h.k.b, by simp [h.a.inv, h.b.inv, h.k.inv]⟩

lemma eq [DecidableEq B] (n g) (hn : 0 < n) : ZR wa wb k n (sb g) = tr (of fun x y => √(wa x) * k x y * √(wb y)) n (sb g) := by
  rw [tr, ← ch_eq _ hn, ZR, sum_comm]
  --> ⊢ ∑ y, ∑ x, WR wa wb k (sb g) x y = ch (fun x1 x2 => (…ᵀ * of fun x y => √(wa x) * k x y * √(wb y)) x1 x2) n (sb g)
  simp only [ch, cyc, par, Matrix.mul_apply, Fintype.prod_sum, transpose_apply, of_apply]
  --> ⊢ ∑ y, ∑ x, WR wa wb k (sb g) x y = ∑ a, ∑ x, ∏ i, √(wa (x i)) * k (x i) (a i) * √(wb (a i)) * (√(wa (x i)) * k (x i) (rot (sb g) a i) * √(wb (rot (sb g) a i)))
  refine sum_congr rfl fun y _ => sum_congr rfl fun x _ => ?_
  --> y : Fin n → B;  x✝¹ : y ∈ univ;  x : Fin n → A;  x✝ : x ∈ univ
  --> ⊢ WR wa wb k (sb g) x y = ∏ i, √(wa (x i)) * k (x i) (y i) * √(wb (y i)) * (√(wa (x i)) * k (x i) (rot (sb g) y i) * √(wb (rot (sb g) y i)))
  rw [WR, all, all, prod_sqrt wb h.b.pos (h.b.inv g), ← prod_congr rfl fun j _ => Real.mul_self_sqrt (h.a.pos (x j))]
  --> ⊢ (∏ j, √(wa (x j)) * √(wa (x j))) * ((∏ j, √(wb (y j))) * ∏ j, √(wb (rot (sb g) y j))) * lad k (sb g) x y = …
  simp only [lad, par, prod_mul_distrib]
  --> ⊢ ((∏ x_1, √(wa (x x_1))) * ∏ x_1, √(wa (x x_1))) * … * ((∏ i, k (x i) (y i)) * ∏ i, k (x i) (rot (sb g) y i)) = (((∏ x_1, √(wa (x x_1))) * ∏ i, k (x i) (y i)) * ∏ j, √(wb (y j))) * (((∏ x_1, √(wa (x x_1))) * ∏ i, k (x i) (rot (sb g) y i)) * ∏ j, √(wb (rot (sb g) y j)))
  ring

lemma tr : Tr sa sb fun n g => ZR wa wb k n (sb g) := by classical exact ⟨h.rep, h.eq, h.pos⟩

/-- Translation by half a period. -/
lemma swap (n g) : ZR wb wa (fun y x => k x y) n (sa g) = ZR wa wb k n (sb g) := by
  rw [ZR, sum_comm]
  --> ⊢ ∑ y, ∑ x, WR wb wa (fun y x => k x y) (sa g) x y = ZR wa wb k n (sb g)
  refine Fintype.sum_bijective _ (act_inj (h.ker n g).a (1, 0)).bijective_of_finite _ _ fun a => sum_congr rfl fun b _ => ?_
  --> a : Fin n → A;  b : Fin n → B;  x✝ : b ∈ univ
  --> ⊢ WR wb wa (fun y x => k x y) (sa g) b a = WR wa wb k (sb g) (mv sa n g (1, 0) a) b
  simp only [WR, lad, rot_eq h.k.a, rot_eq h.k.b, (h.a.all n g).inv, par_mv h.k.inv]
  --> ⊢ all wb b * all wa a * (par (fun y x => k x y) b a * par (fun y x => k x y) b (mv sa n g (1, 0) a)) = all wa a * all wb b * (par k (mv sa n g (1, 0) a) b * par k a b)
  exact congrArg₂ _ (mul_comm ..) (mul_comm ..)

theorem moms {a : A → ℝ} {b : B → ℝ} (ha : ∀ g x, a (sa g x) = a x) (hb : ∀ g y, b (sb g y) = b y) {m0a m0b m1 m2a m2b : ℝ}
    (h0a : m0a = ∑ x, wa x * a x ^ 2) (h0b : m0b = ∑ y, wb y * b y ^ 2)
    (h1 : m1 = ∑ x, ∑ y, k x y * (wa x * a x * (wb y * b y)))
    (h2a : m2a = ∑ y, wb y * (∑ x, k x y * (wa x * a x)) ^ 2)
    (h2b : m2b = ∑ x, wa x * (∑ y, k x y * (wb y * b y)) ^ 2) :
    Moms sa sb (fun n g => ZR wa wb k n (sb g)) m0a m0b m1 m2a m2b := by
  classical
  intro H _ _ ι t ia ib ht
  --> H : Type;  ι : H → G;  t : ℕ → ℝ;  ia : IsAct fun g => sa (ι g);  ib : IsAct fun g => sb (ι g)
  --> ht : ∀ (c : ℕ), t c = (∑ g, (fun n g => ZR wa wb k n (sb g)) c (ι g)) / ↑(Fintype.card H)
  --> ⊢ Mom t m0a m0b m1 m2a m2b
  have := Gap.Rep.mom (t := t) ⟨ia, ib, fun _ => h.rep.K _⟩ (fun c hc => by simp only [ht, h.eq _ _ hc])
    (a := fun x => √(wa x) * a x) (b := fun y => √(wb y) * b y) (by simp [h.a.inv, ha]) (by simp [h.b.inv, hb])
  obtain ⟨ra, ea, rfl⟩ : ∃ r : A → ℝ, (∀ x, √(wa x) = r x) ∧ (r · ^ 2) = wa := ⟨_, fun _ => rfl, funext (Real.sq_sqrt <| h.a.pos ·)⟩
  obtain ⟨rb, eb, rfl⟩ : ∃ r : B → ℝ, (∀ x, √(wb x) = r x) ∧ (r · ^ 2) = wb := ⟨_, fun _ => rfl, funext (Real.sq_sqrt <| h.b.pos ·)⟩
  simp only [ea, eb, dotProduct, mulVec, of_apply, transpose_apply, ← sq, Finset.mul_sum] at this
  --> this : Mom t (∑ x, (ra x * a x) ^ 2) (∑ x, (rb x * b x) ^ 2) (∑ x, ∑ i, ra x * a x * (ra x * k x i * rb i * (rb i * b i))) (∑ x, (∑ x_1, ra x_1 * k x_1 x * rb x * (ra x_1 * a x_1)) ^ 2) (∑ x, (∑ x_1, ra x * k x x_1 * rb x_1 * (rb x_1 * b x_1)) ^ 2)
  simp only [h0a, h0b, h1, h2a, h2b, ← mul_pow, Finset.mul_sum]
  --> ⊢ Mom t (∑ x, (ra x * a x) ^ 2) (∑ x, (rb x * b x) ^ 2) (∑ x, ∑ x_1, k x x_1 * (ra x ^ 2 * a x * (rb x_1 ^ 2 * b x_1))) (∑ x, (∑ i, rb x * (k i x * (ra i ^ 2 * a i))) ^ 2) (∑ x, (∑ i, ra x * (k x i * (rb i ^ 2 * b i))) ^ 2)
  convert this using 3
  --> x✝¹ : A;  a✝¹ : x✝¹ ∈ univ;  x✝ : B;  a✝ : x✝ ∈ univ
  --> ⊢ k x✝¹ x✝ * (ra x✝¹ ^ 2 * a x✝¹ * (rb x✝ ^ 2 * b x✝)) = ra x✝¹ * a x✝¹ * (ra x✝¹ * k x✝¹ x✝ * rb x✝ * (rb x✝ * b x✝))
  · ring
  --> x✝ : B;  a✝ : x✝ ∈ univ
  --> ⊢ ∑ i, rb x✝ * (k i x✝ * (ra i ^ 2 * a i)) = ∑ x, ra x * k x x✝ * rb x✝ * (ra x * a x)
  all_goals exact sum_congr rfl fun _ _ => by ring

end IsRing

theorem Ker.tr (h : Ker sa sa V) (hw : Wt sa wa) (hs : ∀ x y, V x y = V y x) :
    Tr sa sa fun c g => ch (fun x y => V x y * wa x) (2 * c) (sa g) := by
  classical
  refine .mk (K := of fun x y => V x y * (√(wa x) * √(wa y))) ⟨h.a, h.a, by simp [hw.inv, h.inv]⟩ (fun c g hc => ?_)
    fun _ _ => sum_nonneg fun _ _ => par_nonneg (fun _ _ => mul_nonneg (h.pos ..) (hw.pos _)) ..
  --> c : ℕ;  g : G;  hc : 0 < c
  --> ⊢ ch (fun x y => V x y * wa x) (2 * c) (sa g) = Gap.tr (of fun x y => V x y * (√(wa x) * √(wa y))) c (sa g)
  rw [← ch_tr (by ext x y; exact congrArg₂ (· * ·) (hs ..) (mul_comm ..)) _ hc]
  --> ⊢ … = ch (fun x1 x2 => of (fun x y => V x y * (√(wa x) * √(wa y))) x1 x2) (2 * c) (sa g)
  simp only [ch, Torus.cyc, Torus.par, of_apply, prod_mul_distrib, prod_sqrt wa hw.pos (hw.inv g)]

def unzip {I A B A' B' : Type} (e : (I → A) ≃ A') (f : (I → B) ≃ B') : (I → A × B) ≃ A' × B' :=
  (Equiv.arrowProdEquivProdArrow I (fun _ => A) fun _ => B).trans (e.prodCongr f)

def un2 {I J A B A' B' : Type} (e : (J → I → A) ≃ A') (f : (J → I → B) ≃ B') : (J → I → A × B) ≃ A' × B' :=
  (Equiv.piCongrRight fun _ => unzip (.refl _) (.refl _)).trans (unzip e f)

lemma ZR_tor {wa wb k w x} (h : ∀ (a a' : Fin n → A) (b b' : Fin n → B), plaq w (pr sa sb x) (fun i => (a i, b i)) (fun i => (a' i, b' i)) =
    wa a * wb b * (k a b * k a b')) (l p) : ZR wa wb k l (mv sb n x p) = tor (pr sa sb) w n x l p := by
  rw [ZR, ← Fintype.sum_prod_type', ← (un2 (.refl _) (.refl _)).sum_comp]
  --> ⊢ ∑ i, WR wa wb k (mv sb n x p) ((un2 (Equiv.refl (Fin l → Fin n → A)) (Equiv.refl (Fin l → Fin n → B))) i).1 ((un2 (Equiv.refl (Fin l → Fin n → A)) (Equiv.refl (Fin l → Fin n → B))) i).2 = tor (pr sa sb) w n x l p
  simp only [WR, all, lad, par, ← prod_mul_distrib]
  refine sum_congr rfl fun f _ => prod_congr rfl fun j _ => .trans ?_
    (h (f j · |>.1) (rot _ f j · |>.1) (f j · |>.2) (rot _ f j · |>.2)).symm
  --> f : Fin l → Fin n → A × B;  x✝¹ : f ∈ univ;  j : Fin l;  x✝ : j ∈ univ  ⊢ (long)
  unfold rot
  split_ifs <;> rfl

lemma rot_pr (x) (a : Fin n → A) (b : Fin n → B) (i) : rot (pr sa sb x) (fun i => (a i, b i)) i = (rot (sa x) a i, rot (sb x) b i) :=
  (apply_ite₂ Prod.mk ..).symm

/-! Moments of vectors that are sums over hidden variables, as single sums. -/
section
variable {A B H H' T : Type} [Fintype A] [Fintype B] [Fintype H] [Fintype H'] [Fintype T]
  {wa : A → ℝ} {wb : B → ℝ} {k : A → B → ℝ} {a : A → H' → ℝ} {b : B → H → ℝ} {F : T → ℝ}

theorem mom0 (e : T ≃ B × H × H)
    (h : ∀ t, F t = wb (e t).1 * (b (e t).1 (e t).2.1 * b (e t).1 (e t).2.2)) :
    ∑ t, F t = ∑ y, wb y * (∑ i, b y i) ^ 2 := by
  rw [Fintype.sum_equiv e F (fun s => wb s.1 * (b s.1 s.2.1 * b s.1 s.2.2)) h]
  --> ⊢ ∑ x, wb x.1 * (b x.1 x.2.1 * b x.1 x.2.2) = ∑ y, wb y * (∑ i, b y i) ^ 2
  simp only [Fintype.sum_prod_type, ← Finset.mul_sum, ← Finset.sum_mul, sq]

theorem mom1 (e : T ≃ A × B × H' × H) (h : ∀ t, F t = k (e t).1 (e t).2.1 *
      (wa (e t).1 * a (e t).1 (e t).2.2.1 * (wb (e t).2.1 * b (e t).2.1 (e t).2.2.2))) :
    ∑ t, F t = ∑ x, ∑ y, k x y * (wa x * (∑ i, a x i) * (wb y * ∑ i, b y i)) := by
  rw [Fintype.sum_equiv e F
    (fun s => k s.1 s.2.1 * (wa s.1 * a s.1 s.2.2.1 * (wb s.2.1 * b s.2.1 s.2.2.2))) h]
  --> ⊢ ∑ x, k x.1 x.2.1 * (wa x.1 * a x.1 x.2.2.1 * (wb x.2.1 * b x.2.1 x.2.2.2)) = …
  simp only [Fintype.sum_prod_type, ← Finset.mul_sum, ← Finset.sum_mul]

theorem mom2 (e : T ≃ A × (B × H) × B × H) (h : ∀ t, F t = wa (e t).1 *
      (k (e t).1 (e t).2.1.1 * (wb (e t).2.1.1 * b (e t).2.1.1 (e t).2.1.2) *
      (k (e t).1 (e t).2.2.1 * (wb (e t).2.2.1 * b (e t).2.2.1 (e t).2.2.2)))) :
    ∑ t, F t = ∑ x, wa x * (∑ y, k x y * (wb y * ∑ i, b y i)) ^ 2 := by
  rw [mom0 (wb := wa) (b := fun x s => k x s.1 * (wb s.1 * b s.1 s.2)) e h]
  --> ⊢ ∑ y, wa y * (∑ i, k y i.1 * (wb i.1 * b i.1 i.2)) ^ 2 = ∑ x, wa x * (∑ y, k x y * (wb y * ∑ i, b y i)) ^ 2
  simp only [Fintype.sum_prod_type, ← Finset.mul_sum]

end

end

end Torus
end

section -- Model.Plane
/-! A slab with two MPS tensors is a `Gap.Plane`. -/

namespace Torus

open Model Gap Finset Matrix Strip

noncomputable section

set_option maxHeartbeats 100000

variable {A B A' B' Xa Xb : Type} [Fintype A] [Fintype B] [Fintype A'] [Fintype B'] [Fintype Xa] [Fintype Xb]
  {n a l k : ℕ} {M : Slab ℝ A B}

theorem Z2_congr {M' : Slab ℝ A' B'} {sa sb sa' sb' c q gz gu gz' gu'} (ea : A ≃ A') (eb : B ≃ B')
    (hK : ∀ a b, M.K a b = M'.K (ea a) (eb b)) (hVa : ∀ a b, M.Va a b = M'.Va (ea a) (ea b))
    (hVb : ∀ a b, M.Vb a b = M'.Vb (eb a) (eb b)) (m : ZMod 7)
    (ha : ∀ g a, sa' (m * g) (ea a) = ea (sa g a)) (hb : ∀ g b, sb' (m * g) (eb b) = eb (sb g b))
    (hz : m * gz = gz') (hu : m * gu = gu') : Z2 M sa sb c q gz gu = Z2 M' sa' sb' c q gz' gu' := by
  subst hz hu
  --> ⊢ Z2 M sa sb c q gz gu = Z2 M' sa' sb' c q (m * gz) (m * gu)
  refine Fintype.sum_bijective _ ea.bijective.comp_left.comp_left _ _ fun a =>
    Fintype.sum_bijective _ eb.bijective.comp_left.comp_left _ _ fun b => ?_
  --> a : Fin q → Fin c → A;  b : Fin q → Fin c → B  ⊢ (long)
  simp only [Function.comp_apply, tw_mul, ha, hb, hK, hVa, hVb]

variable [MulAction S7 A] [MulAction S7 B]

def sh (A : Type) [MulAction S7 A] (g : ZMod 7) (a : A) : A := shift g • a

theorem sh_zero (a : A) : sh A 0 a = a := by rw [sh, shift_zero, one_smul]

theorem isAct : Gap.IsAct (sh A) := ⟨sh_zero, fun g h a => by simp only [sh, shift_add, mul_smul]⟩

theorem sh_comm (g h : ZMod 7) (a : A) : sh A g (sh A h a) = sh A h (sh A g a) := by
  rw [← isAct.add, add_comm, isAct.add]

theorem sh_apply {I : Type} (g) (a : I → A) (i) : sh (I → A) g a i = sh A g (a i) := rfl

lemma sh_prod (g) (x : A × B) : sh (A × B) g x = (sh A g x.1, sh B g x.2) := rfl

lemma up_sh (g) : up (sh A g) = sh (Fin n → A) g := rfl

lemma rot_sh (g) (f : Fin n → A) (i) : rot (sh A g) f i = sh A (tw g i) (f (nx i)) := by
  rw [tw, apply_ite (sh A · _), sh_zero, rot]

structure Fair (M : Slab ℝ A B) : Prop where
  good : M.Good
  K : ∀ g a b, M.K (sh A g a) (sh B g b) = M.K a b
  Va : ∀ g a b, M.Va (sh A g a) (sh A g b) = M.Va a b
  Vb : ∀ g a b, M.Vb (sh B g a) (sh B g b) = M.Vb a b

def fam (M : Slab ℝ A B) : Fam := fun a x l z => Z2 M (sh A) (sh B) (2 * a) l x z

def ZU (M : Slab ℝ A B) (c : ℕ) (x : Z7) (l : ℕ) (p : ℤ × Z7) : ℝ :=
  ZR (cyc (M.Va · ·) (sh A x)) (cyc (M.Vb · ·) (sh B x)) (par (M.K · ·)) l (mv (sh B) c x p)

def W2 (M : Slab ℝ A B) (x z : Z7) (a : Fin l → Fin n → A) (b : Fin l → Fin n → B) : ℝ :=
  ∏ j, ∏ i, M.Va (a j i) (sh A (tw x i) (a j (nx i))) * M.Vb (b j i) (sh B (tw x i) (b j (nx i))) *
    (M.K (a j i) (b j i) * M.K (a j i) (sh B (tw z j) (b (nx j) i)))

lemma W2_eq (x z) (a : Fin l → Fin n → A) (b) :
    WR (cyc (M.Va · ·) (sh A x)) (cyc (M.Vb · ·) (sh B x)) (par (M.K · ·)) (mv (sh B) n x (0, z)) a b = W2 M x z a b := by
  simp only [W2, WR, all, lad, cyc, par, ← prod_mul_distrib, mv_zero, up_sh, rot_sh, sh_apply]

lemma ZU_eq (x l z) : ZU M n x l (0, z) = Z2 M (sh A) (sh B) n l x z := sum_congr rfl fun _ _ => sum_congr rfl fun _ _ => W2_eq ..

def w2 (M : Slab ℝ A B) (x y u _ : A × B) : ℝ := M.Va x.1 y.1 * M.Vb x.2 y.2 * (M.K x.1 x.2 * M.K x.1 u.2)

lemma ZU_tor (x p) : ZU M n x l p = tor (sh _) (w2 M) n x l p :=
  ZR_tor (sa := sh A) (fun _ _ _ _ => by simp only [plaq, w2, rot_pr, cyc, par, prod_mul_distrib]) ..

lemma Z2_flip (z n x) : tor (sh _) (fun a b c => w2 M a c b) l z n (0, x) = Z2 M (sh A) (sh B) n l x z := by
  rw [← ZU_eq, ZU_tor]
  --> ⊢ tor (sh (A × B)) (fun a b c => w2 M a c b) l z n (0, x) = tor (sh (A × B)) (w2 M) n x l (0, z)
  refine Fintype.sum_equiv (.piComm _) _ _ fun f => ?_
  --> f : Fin n → Fin l → A × B
  --> ⊢ cyc (plaq (fun a b c => w2 M a c b) (sh (A × B) z)) (mv (sh (A × B)) l z (0, x)) f = cyc (plaq (w2 M) (sh (A × B) x)) (mv (sh (A × B)) n x (0, z)) ((Equiv.piComm fun a a_1 => A × B) f)
  simp only [cyc, par, plaq, mv_zero, up_sh, rot_sh]
  exact prod_comm

/-- A fibre, on which the colours do not act. -/
def Fib (X : Type) := X

instance fibFinite : Fintype (Fib Xa) := ‹Fintype Xa›

instance fibAct : MulAction S7 (Fib Xa) := { smul _ x := x, one_smul _ := rfl, mul_smul _ _ _ := rfl }

lemma sh_fib (g x) : sh (Fib Xa) g x = x := rfl

variable {Ga : A → A → Matrix (Fib Xa) (Fib Xa) ℝ} {Gb : B → B → Matrix (Fib Xb) (Fib Xb) ℝ} {E : Matrix A A ℝ} {N : Numbers}

def mps (G : A → A → Matrix (Fib Xa) (Fib Xa) ℝ) (g : Z7) (a : Fin n → A) : ℝ :=
  ∑ x : Fin n → Fib Xa, cyc (fun i j => G i.1 j.1 i.2 j.2) (sh _ g) fun i => (a i, x i)

lemma inv_mps (H : Model.Half E Ga (sh A 1) N k) (g s t) : Ga (sh A g s) (sh A g t) = Ga s t :=
  isAct.all (f := fun p : A × A => Ga p.1 p.2) (fun _ => H.inv ..) g (s, t)

lemma mps_mv (H : Model.Half E Ga (sh A 1) N k) {x} (p a) : mps Ga x (mv (sh A) n x p a) = mps Ga x a :=
  .symm <| Fintype.sum_bijective _ (act_inj (act_mv isAct n x) p).bijective_of_finite _ _ fun y =>
    .symm <| cyc_mv isAct (fun g i j => congrFun₂ (inv_mps H g i.1 j.1) _ _) p fun i => (a i, y i)

theorem unzip_apply {I A B A' B' : Type} (e : (I → A) ≃ A') (f : (I → B) ≃ B') (x) :
    unzip e f x = (e fun i => (x i).1, f fun i => (x i).2) := rfl

lemma trace_E0 (n g) : ch (E0 E Ga · ·) n (sh _ g) = ∑ a : Fin n → A, cyc (E · ·) (sh A g) a * mps Ga g a ^ 2 := by
  refine mom0 (unzip (.refl _) (unzip (.refl _) (.refl _))) fun t => ?_
  --> t : Fin n → A × Fib Xa × Fib Xa  ⊢ (long)
  simp only [unzip_apply, Equiv.refl_apply, E0, of_apply, cyc, par, rot_sh, sh_prod, prod_mul_distrib]

def chan (E : Matrix A A ℝ) : Seq := fun c g => ch (E · ·) (2 * c) (sh A g)

structure Channel (E : Matrix A A ℝ) : Prop where
  spec : Spec (chan E)
  trial : ∀ {lo hi d}, Neutral E (sh A 1) lo hi d → Try (avg (chan E)) lo hi d
  tail : ∀ {b X}, Crude E (sh A 1) b X → Tail (avg (chan E)) (b 0) X ∧ Tail (chan E · 0) (b 1) X

lemma channel (h : ∀ x y, E y x = E x y) (e : ∀ g x y, E (sh A g x) (sh A g y) = E x y) : Channel E := by
  classical
  have R : Gap.Rep _ _ E := ⟨isAct, isAct, e⟩
  --> R : Gap.Rep (sh A) (sh A) E
  have z (c g) : 0 < c → chan E c g = tr E c (sh A g) := ch_tr (Matrix.ext h) _
  refine ⟨R.spec z, R.trial z (Matrix.ext h), fun H => ⟨R.tail z H.1 H.2.2, ?_⟩⟩
  --> b✝ : ℕ → ℝ;  X✝ : ℝ;  H : Crude E (sh A 1) b✝ X✝  ⊢ Tail (fun x => chan E x 0) (b✝ 1) X✝
  have i := act_comp (isAct (A := A)) (0 : Z7 →+ Z7)
  --> i : IsAct (sh A ∘ ⇑0)
  simpa only [avg.eq_unfold, mean_const] using Gap.Rep.tail (z := fun c _ => chan E c 0) (rep_comp R 0) (fun c _ => z c 0)
    ((funext sh_zero : sh A 0 = id) ▸ H.2.1 : Second E (sh A 0) _) H.2.2

namespace Fair

variable (h : Fair M)
include h

lemma kK : Ker (sh A) (sh B) (M.K · ·) := ⟨isAct, isAct, h.1.1, h.K⟩
lemma kA : Ker (sh A) (sh A) (M.Va · ·) := ⟨isAct, isAct, h.1.2, h.Va⟩
lemma swap : Fair M.swap := ⟨⟨fun _ _ => h.1.1 _ _, h.1.3, h.1.2, h.1.5, h.1.4⟩, fun _ _ _ => h.K .., h.Vb, h.Va⟩

lemma ring (c x) : IsRing (mv (sh A) c x) (mv (sh B) c x) (cyc (M.Va · ·) (sh A x)) (cyc (M.Vb · ·) (sh B x)) (par (M.K · ·)) :=
  ⟨h.kA.cyc .., h.swap.kA.cyc .., h.kK.par ..⟩

lemma Z2_swap (c q x z) : Z2 M.swap (sh B) (sh A) c q x z = Z2 M (sh A) (sh B) c q x z := by
  rw [← ZU_eq, ← ZU_eq]
  --> ⊢ ZU M.swap c x q (0, z) = ZU M c x q (0, z)
  exact (h.ring c x).swap ..

lemma tr (l z) : Tr (mv (sh (A × B)) l z) (mv (sh (A × B)) l z) fun c => tor (sh _) (fun a b c => w2 M a c b) l z (2 * c) := by
  have V : Ker (sh _) (sh _) fun x y : A × B => M.Va x.1 y.1 * M.Vb x.2 y.2 :=
    ⟨isAct, isAct, fun _ _ => mul_nonneg (h.1.2 ..) (h.1.3 ..), fun _ _ _ => congrArg₂ _ (h.Va ..) (h.Vb ..)⟩
  --> V : Ker (sh (A × B)) (sh (A × B)) fun x y => M.Va x.1 y.1 * M.Vb x.2 y.2
  have K : Ker (sh _) (sh _) fun x y : A × B => M.K x.1 x.2 * M.K x.1 y.2 :=
    ⟨isAct, isAct, fun _ _ => mul_nonneg (h.1.1 ..) (h.1.1 ..), fun _ _ _ => congrArg₂ _ (h.K ..) (h.K ..)⟩
  --> K : Ker (sh (A × B)) (sh (A × B)) fun x y => M.K x.1 x.2 * M.K x.1 y.2
  convert (V.par l z).tr (K.cyc l z) fun _ _ => prod_congr rfl fun _ _ => congrArg₂ _ (h.1.4 ..) (h.1.5 ..) using 3
  --> x✝ : ℤ × ZMod 7
  --> ⊢ tor (sh (A × B)) (fun a b c => w2 M a c b) l z (2 * x✝¹) x✝ = ch (fun x y => par (fun x y => M.Va x.1 y.1 * M.Vb x.2 y.2) x y * cyc (fun x y => M.K x.1 x.2 * M.K x.1 y.2) (sh (A × B) z) x) (2 * x✝¹) (mv (sh (A × B)) l z x✝)
  exact congrArg (ch · _ _) (funext₂ fun _ _ => prod_mul_distrib)

lemma first (l z) : Line (fam M · · l z) := (h.tr l z).line fun _ => Z2_flip z _

lemma last (a x) : Line (fam M a x) := (h.ring _ x).tr.line (ZU_eq x)

lemma w2_sh (g a b c d) : w2 M (sh _ g a) (sh _ g b) (sh _ g c) (sh _ g d) = w2 M a b c d := by simp only [w2, sh_prod, h.K, h.Va, h.Vb]

lemma w2_nonneg (a b c d) : 0 ≤ w2 M a b c d := mul_nonneg (mul_nonneg (h.1.2 ..) (h.1.3 ..)) (mul_nonneg (h.1.1 ..) (h.1.1 ..))

lemma sheared {P} (H : P → ∀ u ≠ 0, ∀ n x l k z, ZU M n (u * x) l (k, u * z) = ZU M n x l (k, z)) : ∃ S, Sheared Split (fam M) S P := by
  refine ⟨fun a δ l γ => ZU M (2 * (2 * a)) (2 • δ) l (third (2 * a) δ 1 γ), fun n g hn => ?_, fun p u hu _ _ _ _ => ?_⟩
  swap; /-> p : P;  u : Z7;  hu : u ≠ 0;  x✝³ : ℕ;  x✝² : Z7;  x✝¹ : ℕ;  x✝ : Z7  ⊢ (fun a δ l γ => ZU M (2 * (2 * a)) (2 • δ) l (third (2 * a) δ 1 γ)) x✝³ (u * x✝²) x✝¹ (u * x✝) = (fun a δ l γ => ZU M (2 * (2 * a)) (2 • δ) l (third (2 * a) δ 1 γ)) x✝³ x✝² x✝¹ x✝ -/ · simp only [third, ← mul_smul_comm, ← mul_sub, H p u hu]
  --> n : ℕ;  g : Z7;  hn : 0 < n
  --> ⊢ Split (fam M (2 * n) (2 * g)) ((fun a δ l γ => ZU M (2 * (2 * a)) (2 • δ) l (third (2 * a) δ 1 γ)) n g) ∧ Split (fun x1 x2 => fam M x1 x2 (2 * n) (2 * g)) fun x1 x2 => (fun a δ l γ => ZU M (2 * (2 * a)) (2 • δ) l (third (2 * a) δ 1 γ)) x1 x2 n g
  rw [two_mul g, ← two_nsmul g]
  --> ⊢ Split (fam M (2 * n) (2 • g)) … ∧ Split (fun x1 x2 => fam M x1 x2 (2 * n) (2 • g)) …
  refine ⟨(h.ring ..).tr.split (ZU_eq _) (fun _ _ => (h.ring ..).pos ..) fun _ _ _ => rfl,
    (h.tr ..).split (fun _ => Z2_flip _ _) (fun _ _ => (h.ring ..).pos ..) fun c _ hc => (ZU_tor ..).trans ?_⟩
  --> c : ℕ;  hc : 0 < c
  --> ⊢ tor (sh (A × B)) (w2 M) (2 * (2 * c)) (2 • x✝) n (third (2 * c) x✝ 1 g) = tor (sh (A × B)) (fun a b c => w2 M a c b) (2 * n) (2 • g) (2 * c) (third n g 1 x✝)
  exact (recut isAct h.w2_sh h.w2_nonneg (by omega) hn (by decide)).antisymm
    (recut isAct (fun _ _ _ _ _ => h.w2_sh ..) (fun _ _ _ _ => h.w2_nonneg ..) hn (by omega) (by decide))

lemma shear (ha : 0 < a) (hl : 0 < l) (x : Z7 → Z7) (u) (e : ∀ g, 5 * x g = u * g + 5 * x 0) (hk : k = 1 ∨ k = 2) :
    (mean fun g => mean fun γ => ZU M (2 * (3 * a)) (x g) l (third (2 * a) (5 * x g) k γ)) ≤
      mean fun g => avg (fam M a (u * g)) (3 * l) := by
  rw [mean_comm, mean_comm (fun g => fam M a _ _), ← mean_unit (u := 3) (by decide) fun _ => mean fun _ => fam ..]
  --> ⊢ (mean fun b => mean fun x_1 => ZU M (2 * (3 * a)) (x x_1) l (third (2 * a) (5 * x x_1) k b)) ≤ mean fun g => mean fun x => fam M a (u * x) (3 * l) (3 * g)
  refine mean_le fun γ => ?_
  --> γ : Z7
  --> ⊢ (mean fun x_1 => ZU M (2 * (3 * a)) (x x_1) l (third (2 * a) (5 * x x_1) k γ)) ≤ mean fun x => fam M a (u * x) (3 * l) (3 * γ)
  simp only [ZU_tor, fam, ← Z2_flip, ← Nat.cast_three (R := Z7), ← nsmul_eq_mul]
  --> ⊢ (mean fun x_1 => tor (sh (A × B)) (w2 M) (2 * (3 * a)) (x x_1) l (third (2 * a) (5 * x x_1) k γ)) ≤ mean fun x => tor (sh (A × B)) (fun a b c => w2 M a c b) (3 * l) (3 • γ) (2 * a) (0, u * x)
  refine Torus.shear isAct h.w2_sh h.w2_nonneg (by omega) hl hk
    (by omega) ((h.tr ..).drop ha) (.mulLeft u) (δ := (5 * x ·)) fun g => ⟨(by decide : ∀ x : Z7, x = 3 • (5 * x)) _, e g⟩

lemma prod_K (a : Fin n → A) (b : Fin n → B) :
    ∏ i, M.K (a i) (b i) = (∏ i, √(M.K (a i) (b i))) * ∏ i, √(M.K (a (nx i)) (b (nx i))) := by
  simpa only [rot, id, ite_self] using prod_sqrt (σ := id) (fun i => M.K (a i) (b i)) (fun _ => h.1.1 ..) (fun _ => rfl) id

lemma trace_E1 (n g) : ch (E1 M.K M.Va M.Vb Ga Gb · ·) n (sh _ g) = ∑ a : Fin n → A, ∑ b,
    par (M.K · ·) a b * (cyc (M.Va · ·) (sh A g) a * mps Ga g a * (cyc (M.Vb · ·) (sh B g) b * mps Gb g b)) := by
  refine mom1 ⟨fun t => (fun i => (t i).1.1, fun i => (t i).2.1, fun i => (t i).1.2, fun i => (t i).2.2),
    fun s i => ((s.1 i, s.2.2.1 i), s.2.1 i, s.2.2.2 i), fun _ => rfl, fun _ => rfl⟩ fun t => ?_
  --> t : Fin n → (A × Fib Xa) × B × Fib Xb  ⊢ (long)
  simp only [Equiv.coe_fn_mk, E1, hat, of_apply, cyc, par, rot_sh, sh_prod, h.K, prod_mul_distrib, h.prod_K]
  ring

lemma trace_E2 (n g) : ch (E2 M.K M.Va M.Vb Ga · ·) n (sh _ g) = ∑ b : Fin n → B,
    cyc (M.Vb · ·) (sh B g) b * (∑ a, par (M.K · ·) a b * (cyc (M.Va · ·) (sh A g) a * mps Ga g a)) ^ 2 := by
  refine mom2 (unzip (.refl _) (unzip (unzip (.refl _) (.refl _)) (unzip (.refl _) (.refl _)))) fun t => ?_
  --> t : Fin n → B × (A × Fib Xa) × A × Fib Xa  ⊢ (long)
  simp only [unzip_apply, Equiv.refl_apply, E2, hat, of_apply, cyc, par, rot_sh, sh_prod, h.K, prod_mul_distrib, h.prod_K]
  ring

lemma half (H : Model.Half M.Va Ga (sh A 1) N k) :
    Gap.Half N k (chan (E0 M.Va Ga)) (chan (E2 M.K M.Va M.Vb Ga)) ∧ Channel (E2 M.K M.Va M.Vb Ga) := by
  have c0 : Channel (E0 M.Va Ga) := channel (fun i j => by simp only [E0, of_apply, h.1.4 j.1 i.1, ← H.symm j.1 i.1, transpose_apply])
    fun _ _ _ => by simp only [E0, of_apply, sh_prod, sh_fib, h.Va, inv_mps H]
  have c2 : Channel (E2 M.K M.Va M.Vb Ga) := by
    refine channel (fun i j => ?_) fun _ _ _ => by simp only [E2, hat, of_apply, sh_prod, sh_fib, h.Va, h.Vb, h.K, inv_mps H]
    --> i j : B × (A × Fib Xa) × A × Fib Xa  ⊢ E2 M.K M.Va M.Vb Ga j i = E2 M.K M.Va M.Vb Ga i j
    simp only [E2, hat, transpose_apply, of_apply, h.1.4 j.2.1.1 i.2.1.1, ← H.symm j.2.1.1 i.2.1.1,
      h.1.4 j.2.2.1 i.2.2.1, ← H.symm j.2.2.1 i.2.2.1, h.1.5 j.1 i.1]
    ring
  exact ⟨⟨⟨c0.spec, fun _ _ => (trace_E0 ..).ge.trans' (sum_nonneg fun _ _ => mul_nonneg ((h.ring ..).a.pos _) (sq_nonneg _))⟩,
    ⟨c2.spec, fun _ _ => (h.trace_E2 ..).ge.trans' (sum_nonneg fun _ _ => mul_nonneg ((h.ring ..).b.pos _) (sq_nonneg _))⟩,
    c0.trial H.trial, (c0.tail H.crude).1, (c0.tail H.crude).2⟩, c2⟩

theorem known (ha : Model.Half M.Va Ga (sh A 1) N 0) (hb : Model.Half M.Vb Gb (sh B 1) N 1)
    (one : Low (E1 M.K M.Va M.Vb Ga Gb) (sh _ 1) N.lo1) (two : 1 < N.level → ∃ ha da hb db,
      Neutral (E2 M.K M.Va M.Vb Ga) (sh _ 1) (N.lo2 0) ha da ∧ Neutral (E2 M.Kᵀ M.Vb M.Va Gb) (sh _ 1) (N.lo2 1) hb db ∧
      ha / N.lo2 0 + N.q 0 * da + (hb / N.lo2 1 + N.q 1 * db) ≤ N.H) : Known (fam M) N := fun _ => by
  --> ⊢ ∃ m0a m0b m1 m2a m2b, Plane (fam M) N m0a m0b m1 m2a m2b
  have ⟨a1, a2⟩ := h.half ha
  --> a1 : Gap.Half N 0 (chan (E0 M.Va Ga)) (chan (E2 M.K M.Va M.Vb Ga))
  --> a2 : Channel (E2 M.K M.Va M.Vb Ga)
  have ⟨b1, b2⟩ := h.swap.half hb
  --> b1 : Gap.Half N 1 (chan (E0 M.swap.Va Gb)) (chan (E2 M.swap.K M.swap.Va M.swap.Vb Gb))
  --> b2 : Channel (E2 M.swap.K M.swap.Va M.swap.Vb Gb)
  have c1 : Channel (E1 M.K M.Va M.Vb Ga Gb) := by
    refine channel (fun i j => ?_) fun _ _ _ => by simp only [E1, hat, of_apply, sh_prod, sh_fib, h.Va, h.Vb, h.K, inv_mps ha, inv_mps hb]
    --> i j : (A × Fib Xa) × B × Fib Xb  ⊢ E1 M.K M.Va M.Vb Ga Gb j i = E1 M.K M.Va M.Vb Ga Gb i j
    simp only [E1, hat, transpose_apply, of_apply, h.1.4 j.1.1 i.1.1, ← ha.symm j.1.1 i.1.1, h.1.5 j.2.1 i.2.1, ← hb.symm j.2.1 i.2.1]
    --> ⊢ √(M.K j.1.1 j.2.1) * (M.Va i.1.1 j.1.1 * Ga j.1.1 i.1.1 j.1.2 i.1.2 * (M.Vb i.2.1 j.2.1 * Gb j.2.1 i.2.1 j.2.2 i.2.2)) * √(M.K i.1.1 i.2.1) = √(M.K i.1.1 i.2.1) * (M.Va i.1.1 j.1.1 * Ga j.1.1 i.1.1 j.1.2 i.1.2 * (M.Vb i.2.1 j.2.1 * Gb j.2.1 i.2.1 j.2.2 i.2.2)) * √(M.K j.1.1 j.2.1)
    ring
  have m (c g) : Moms _ _ (ZU M (2 * c) g) .. := (h.ring (2 * c) g).moms (mps_mv ha) (mps_mv hb) (trace_E0 (2 * c) g) (trace_E0 (2 * c) g)
    (h.trace_E1 (2 * c) g) (h.trace_E2 (2 * c) g) (h.swap.trace_E2 (2 * c) g)
  refine ⟨_, _, _, _, _, a1, b1, c1.spec, ?_, fun k => ?_, fun g _ => ?_, fun {a c} g a0 e => ?_⟩
  --> ⊢ N.lo1 ≤ √(top (avg (chan (E1 M.K M.Va M.Vb Ga Gb))))
  · have ⟨v, a, b, c⟩ := one
    --> v : (A × Fib Xa) × B × Fib Xb → ℝ
    --> a : ∀ (i : (A × Fib Xa) × B × Fib Xb), v (sh ((A × Fib Xa) × B × Fib Xb) 1 i) = v i;  b : v ⬝ᵥ v = 1
    --> c : N.lo1 ≤ v ⬝ᵥ E1 M.K M.Va M.Vb Ga Gb *ᵥ v
    exact (c1.trial ⟨v, a, b, c, le_rfl, le_rfl⟩).low.1
  --> k : 1 < N.level
  --> ⊢ ∃ ha da hb db, Try (avg (chan (E2 M.K M.Va M.Vb Ga))) (N.lo2 0) ha da ∧ Try (avg (chan (E2 M.swap.K M.swap.Va M.swap.Vb Gb))) (N.lo2 1) hb db ∧ ha / N.lo2 0 + N.q 0 * da + (hb / N.lo2 1 + N.q 1 * db) ≤ N.H
  · have ⟨_, _, _, _, a, b, c⟩ := two k
    --> w✝³ w✝² w✝¹ w✝ : ℝ
    --> a : Neutral (E2 M.K M.Va M.Vb Ga) (sh (B × (A × Fib Xa) × A × Fib Xa) 1) (N.lo2 0) w✝³ w✝²
    --> b : Neutral (E2 M.Kᵀ M.Vb M.Va Gb) (sh (A × (B × Fib Xb) × B × Fib Xb) 1) (N.lo2 1) w✝¹ w✝
    --> c : w✝³ / N.lo2 0 + N.q 0 * w✝² + (w✝¹ / N.lo2 1 + N.q 1 * w✝) ≤ N.H
    exact ⟨_, _, _, _, a2.trial a, b2.trial b, c⟩
  --> c✝ : ℕ;  g : Z7;  x✝ : 0 < c✝
  --> ⊢ Mom (avg (fam M c✝ g)) (chan (E0 M.Va Ga) c✝ g) (chan (E0 M.swap.Va Gb) c✝ g) (chan (E1 M.K M.Va M.Vb Ga Gb) c✝ g) (chan (E2 M.K M.Va M.Vb Ga) c✝ g) (chan (E2 M.swap.K M.swap.Va M.swap.Vb Gb) c✝ g)
  · exact m _ g (act_comp (act_mv isAct ..) (.inr ..)) (act_comp (act_mv isAct ..) _) fun _ => by simp [ZU_eq, mean, fam]
  --> a c : ℕ;  g : Z7;  a0 : 0 < a;  e : c = 3 * a
  --> ⊢ ∃ t, Mom t (chan (E0 M.Va Ga) c g) (chan (E0 M.swap.Va Gb) c g) (chan (E1 M.K M.Va M.Vb Ga Gb) c g) (chan (E2 M.K M.Va M.Vb Ga) c g) (chan (E2 M.swap.K M.swap.Va M.swap.Vb Gb) c g) ∧ ∀ (l : ℕ), 0 < l → avg (fam M c g) l ≤ 3 * t l ∧ 3 * t l ≤ avg (fam M c g) l + 2 * avg (fam M a 0) (3 * l)
  subst e
  --> ⊢ ∃ t, Mom t (chan (E0 M.Va Ga) (3 * a) g) (chan (E0 M.swap.Va Gb) (3 * a) g) (chan (E1 M.K M.Va M.Vb Ga Gb) (3 * a) g) (chan (E2 M.K M.Va M.Vb Ga) (3 * a) g) (chan … (3 * a) g) ∧ ∀ (l : ℕ), 0 < l → avg (fam M (3 * a) g) l ≤ 3 * t l ∧ 3 * t l ≤ avg (fam M (3 * a) g) l + 2 * avg (fam M a 0) (3 * l)
  have i (A : Type) [MulAction S7 A] [Fintype A] := act_third (ι := id) (isAct (A := A)) isAct (mul_left_comm 2 3 a)
    ((by decide : ∀ x : Z7, x = 3 • (5 * x)) g)
  --> i : ∀ (A : Type) [inst : MulAction S7 A] [Fintype A], IsAct fun p => mv (sh A) (2 * (3 * a)) g (third (2 * a) (5 * g) (↑p.1) (id p.2))
  let B (k l) := mean fun γ => ZU M (2 * (3 * a)) g l (third (2 * a) (5 * g) k γ)
  refine ⟨fun l => (B 0 l + B 1 l + B 2 l) / 3, m _ g (i _) (i _) fun l => ?_, fun l hl => ?_⟩
  --> l : ℕ
  --> ⊢ (B 0 l + B 1 l + B 2 l) / 3 = (∑ g_1, ZU M (2 * (3 * a)) g l (third (2 * a) (5 * g) (↑g_1.1) (id g_1.2))) / ↑(Fintype.card (Fin 3 × ZMod 7))
  · simp [B, mean, Fintype.sum_prod_type, Fin.sum_univ_three]
    --> ⊢ ((∑ x, ZU M (2 * (3 * a)) g l (third (2 * a) (5 * g) 0 x)) / 7 + (∑ x, ZU M (2 * (3 * a)) g l (third (2 * a) (5 * g) 1 x)) / 7 + (∑ x, ZU M (2 * (3 * a)) g l (third (2 * a) (5 * g) 2 x)) / 7) / 3 = (∑ x, ZU M (2 * (3 * a)) g l (third (2 * a) (5 * g) 0 x) + ∑ x, ZU M (2 * (3 * a)) g l (third (2 * a) (5 * g) 1 x) + ∑ x, ZU M (2 * (3 * a)) g l (third (2 * a) (5 * g) 2 x)) / 21
    ring
  --> l : ℕ;  hl : 0 < l
  --> ⊢ avg (fam M (3 * a) g) l ≤ 3 * (fun l => (B 0 l + B 1 l + B 2 l) / 3) l ∧ 3 * (fun l => (B 0 l + B 1 l + B 2 l) / 3) l ≤ …
  have p (k) : 0 ≤ B k l := (mean_const 0).ge.trans (mean_le fun _ => (h.ring ..).pos ..)
  have e : B 0 l = avg (fam M (3 * a) g) l := by simp only [B, third_zero, ZU_eq]; /-> ⊢ (mean fun γ => Z2 M (sh A) (sh B✝) (2 * (3 * a)) l g γ) = avg (fam M (3 * a) g) l -/ rfl
  have s {k} (hk : k = 1 ∨ k = 2) : B k l ≤ avg (fam M a 0) (3 * l) := by
    simpa only [zero_mul, mean_const] using h.shear a0 hl (fun _ => g) 0 (by simp) hk
  constructor <;> linarith [p 1, p 2, s (.inl rfl), s (.inr rfl)]

theorem ready {sa sb} (H : 0 < N.level → Ready M sa sb N) (ha : sa = sh A 1) (hb : sb = sh B 1) : Known (fam M) N := fun k => by
  --> ⊢ ∃ m0a m0b m1 m2a m2b, Plane (fam M) N m0a m0b m1 m2a m2b
  subst ha hb
  --> H : 0 < N.level → Ready M (sh A 1) (sh B 1) N
  obtain @⟨A', B', Xa, Xb, _, _, _, _, M', sa, sb, ea, eb, c, _, _, h0, h1, h2, h3⟩ := H k
  --> A' B' Xa Xb : Type;  M' : Slab ℝ A' B';  sa : A' → A';  sb : B' → B';  ea : A' ≃ A;  eb : B' ≃ B
  --> c : Copy M' sa sb M (sh A 1) (sh B 1) ea eb;  Ga✝ : A' → A' → Matrix Xa Xa ℝ
  --> Gb✝ : B' → B' → Matrix Xb Xb ℝ;  h0 : Model.Half M'.Va Ga✝ sa N 0;  h1 : Model.Half M'.Vb Gb✝ sb N 1
  --> h2 : Low (E1 M'.K M'.Va M'.Vb Ga✝ Gb✝) (Prod.map (Prod.map sa id) (Prod.map sb id)) N.lo1
  --> h3 : 1 < N.level → ∃ ha da hb db, Neutral (E2 M'.K M'.Va M'.Vb Ga✝) (shift2 sb sa) (N.lo2 0) ha da ∧ Neutral (E2 M'.Kᵀ M'.Vb M'.Va Gb✝) (shift2 sa sb) (N.lo2 1) hb db ∧ ha / N.lo2 0 + N.q 0 * da + (hb / N.lo2 1 + N.q 1 * db) ≤ N.H
  let _ := ea.mulAction S7
  let _ := eb.mulAction S7
  have ha (g x) : ea (sh _ g x) = sh _ g (ea x) := ea.apply_symm_apply _
  --> ha : ∀ (g : ZMod 7) (x : A'), ea (sh A' g x) = sh A g (ea x)
  have hb (g x) : eb (sh _ g x) = sh _ g (eb x) := eb.apply_symm_apply _
  --> hb : ∀ (g : ZMod 7) (x : B'), eb (sh B' g x) = sh B g (eb x)
  obtain rfl : sa = sh _ 1 := funext fun _ => ea.injective (by rw [c.a, ha])
  --> c : Copy M' (sh A' 1) sb M (sh A 1) (sh B 1) ea eb;  h0 : Model.Half M'.Va Ga✝ (sh A' 1) N 0
  --> h2 : Low (E1 M'.K M'.Va M'.Vb Ga✝ Gb✝) (Prod.map (Prod.map (sh A' 1) id) (Prod.map sb id)) N.lo1
  --> h3 : 1 < N.level → ∃ ha da hb db, Neutral (E2 M'.K M'.Va M'.Vb Ga✝) (shift2 sb (sh A' 1)) (N.lo2 0) ha da ∧ Neutral (E2 M'.Kᵀ M'.Vb M'.Va Gb✝) (shift2 (sh A' 1) sb) (N.lo2 1) hb db ∧ …
  obtain rfl : sb = sh _ 1 := funext fun _ => eb.injective (by rw [c.b, hb])
  --> h1 : Model.Half M'.Vb Gb✝ (sh B' 1) N 1;  c : Copy M' (sh A' 1) (sh B' 1) M (sh A 1) (sh B 1) ea eb
  --> h2 : Low (E1 M'.K M'.Va M'.Vb Ga✝ Gb✝) (Prod.map (Prod.map (sh A' 1) id) (Prod.map (sh B' 1) id)) N.lo1
  --> h3 : 1 < N.level → ∃ ha da hb db, Neutral (E2 M'.K M'.Va M'.Vb Ga✝) (shift2 (sh B' 1) (sh A' 1)) (N.lo2 0) ha da ∧ Neutral (E2 M'.Kᵀ M'.Vb M'.Va Gb✝) (shift2 (sh A' 1) (sh B' 1)) (N.lo2 1) hb db ∧ …
  have f : Fair M' := by
    refine ⟨⟨?_, ?_, ?_, ?_, ?_⟩, ?_, ?_, ?_⟩ <;>
      simp only [c.K, c.Va, c.Vb, ha, hb, h.K, h.Va, h.Vb, h.1.1, h.1.2, h.1.3, h.1.4, h.1.5, implies_true]
  convert f.known (Xa := Xa) (Xb := Xb) h0 h1 h2 h3 k
  --> x✝⁴ x✝³ x✝² x✝¹ x✝ : Gap.Seq  ⊢ fam M = fam M'
  ext
  --> x✝³ : ℕ;  x✝² : Z7;  x✝¹ : ℕ;  x✝ : Z7  ⊢ fam M x✝³ x✝² x✝¹ x✝ = fam M' x✝³ x✝² x✝¹ x✝
  refine (Z2_congr ea eb c.K c.Va c.Vb 1 ?_ ?_ (one_mul _) (one_mul _)).symm <;> simp only [one_mul, ha, hb, implies_true]

end Fair

end

end Torus
end

section -- Model.Phys
/-! The physical torus, as a slab in (z, w) and as a plaquette model in (u, w). -/

namespace Torus

open Model Gap Finset Matrix Slab

noncomputable section

set_option maxHeartbeats 100000

variable {a b c q l k : ℕ}

theorem differ_smul (g : S7) (a b : Fin 7) : (differ (g • a) (g • b) : ℝ) = differ a b := by
  simp [differ]

theorem differ_comm (a b : Fin 7) : (differ a b : ℝ) = differ b a := by simp only [differ, eq_comm]

lemma kD : Ker (sh _) (sh _) differ := ⟨isAct, isAct, fun _ _ => by unfold differ; positivity, fun _ => differ_smul _⟩

lemma shift_eq (g a) : shift g a = sh (Fin 7) g a := rfl

theorem Z3_swap (c q p gz gu gw) : Z3 c q p gz gu gw = Z3 c p q gz gw gu := by
  refine Fintype.sum_equiv (.piComm _) _ _ fun o => Fintype.sum_equiv (.piComm _) _ _ fun e => ?_
  --> o e : Fin p → Fin q → Fin c → Fin 7  ⊢ (long)
  rw [Finset.prod_comm]
  refine Finset.prod_congr rfl fun j _ => Finset.prod_congr rfl fun k _ =>
    Finset.prod_congr rfl fun i _ => ?_
  --> j : Fin q;  x✝² : j ∈ univ;  k : Fin p;  x✝¹ : k ∈ univ;  i : Fin c;  x✝ : i ∈ univ  ⊢ (long)
  simp only [Equiv.piComm_apply, Function.swap, shift_eq, sh_comm (tw gu j) (tw gw k)]
  ring

theorem conj3 {a : Z7} (ha : a ≠ 0) (c q p x y z) : Z3 c q p (a * x) (a * y) (a * z) = Z3 c q p x y z := by
  obtain ⟨m, hm⟩ := exists_conj ha
  --> m : S7;  hm : ∀ (g : ZMod 7), shift (a * g) * m = m * shift g
  have h1 (g x) : shift (a * g) (m x) = m (shift g x) := Equiv.congr_fun (hm g) x
  have h2 (x y) : (differ (m x) (m y) : ℝ) = differ x y := differ_smul m x y
  have e := MulAction.bijective (β := Fin p → Fin q → Fin c → Fin 7) m
  --> e : Function.Bijective fun x => m • x
  refine (Fintype.sum_bijective _ e _ _ fun a => Fintype.sum_bijective _ e _ _ fun b => ?_).symm
  --> ha : a✝ ≠ 0;  hm : ∀ (g : ZMod 7), shift (a✝ * g) * m = m * shift g
  --> h1 : ∀ (g : ZMod 7) (x : Fin 7), (shift (a✝ * g)) (m x) = m ((shift g) x)
  --> a b : Fin p → Fin q → Fin c → Fin 7  ⊢ (long)
  simp only [Pi.smul_apply, Equiv.Perm.smul_def, tw_mul, h1, h2]

lemma fair_periodic (p y) : Fair (periodic p y) := by
  have s (a b : Fin p → Fin 7) : par differ a b = par differ b a := prod_congr rfl fun _ _ => differ_comm ..
  refine ⟨⟨fun _ _ => (of_apply ..).ge.trans' (prod_nonneg fun _ _ => mul_nonneg (kD.pos ..) (kD.pos ..)), par_nonneg kD.pos, par_nonneg kD.pos, s, s⟩,
    ?_, ?_, ?_⟩ <;> intro g <;> simp only [periodic, of_apply, shift_eq, sh_apply, sh_comm _ g, kD.inv, implies_true]

abbrev mv2 (A : Type) [MulAction S7 A] (c x q y) := mv (mv (sh A) c x) q y

def ZW (c x q y l p) :=
  ZR (all (cyc differ (sh _ x))) (all (cyc differ (sh _ x))) (lad (par differ) (mv (sh _) c x y)) l (mv2 (Fin 7) c x q y p)

lemma ring3 (c x q y) : IsRing (mv2 _ c x q y) (mv2 _ c x q y) (all (cyc differ (sh _ x))) (all (cyc differ (sh _ x)))
    (lad (par differ) (mv (sh _) c x y)) := ⟨(kD.cyc ..).all .., (kD.cyc ..).all .., (kD.par ..).lad ..⟩

lemma ZW_eq (x y l z) : ZW c x q (0, y) l (0, 0, z) = Z3 c q l x y z := by
  simp only [ZW, Z3, ZR, WR, all, cyc, lad, par, ← prod_mul_distrib, mv2, mv_zero, up_sh, rot_sh, sh_apply, shift_eq]

lemma ZW_ZU (x y l p) : ZW c x q (0, y) l (0, p) = ZU (periodic q y) c x l p := by
  refine Fintype.sum_bijective _ Function.swap_bijective.comp_left _ _ fun o =>
    Fintype.sum_bijective _ Function.swap_bijective.comp_left _ _ fun e => ?_
  --> o e : Fin l → Fin q → Fin c → Fin 7
  --> ⊢ WR (all (cyc differ (sh (Fin 7) x))) (all (cyc differ (sh (Fin 7) x))) (lad (par differ) (mv (sh (Fin 7)) c x (0, y))) (mv2 (Fin 7) c x q (0, y) (0, p)) o e = WR (cyc (fun x1 x2 => (periodic q y).Va x1 x2) (sh (Fin q → Fin 7) x)) (cyc (fun x1 x2 => (periodic q y).Vb x1 x2) (sh (Fin q → Fin 7) x)) (par fun x1 x2 => (periodic q y).K x1 x2) (mv (sh (Fin q → Fin 7)) c x p) (Function.swap ∘ o) (Function.swap ∘ e)
  simp only [WR, all, cyc, lad, par, periodic, of_apply, ← prod_mul_distrib, mv2, mv_zero, up_sh, rot_sh]
  refine prod_congr rfl fun k _ => prod_comm.trans ?_
  --> k : Fin l;  x✝ : k ∈ univ  ⊢ (long)
  unfold rot
  split_ifs <;> rfl

def phys (a x b y l z) := Z3 (2 * a) b l x y z

lemma phys_eq (a x b y) : phys a x b y = fam (periodic b y) a x := funext₂ fun _ _ => by rw [phys, ← ZW_eq, ZW_ZU, ZU_eq, fam]

def w3 (x : Z7) (a b d e : (Fin c → Fin 7) × (Fin c → Fin 7)) : ℝ :=
  cyc differ (sh _ x) a.1 * cyc differ (sh _ x) a.2 * (par differ a.1 a.2 * par differ a.1 b.2 * (par differ a.1 d.2 * par differ a.1 e.2))

lemma ZW_tor (x y) : ZW c x q y = tor (pr (mv (sh _) c x) (mv (sh _) c x)) (w3 x) q y :=
  funext₂ (ZR_tor fun _ _ _ _ => by simp only [plaq, w3, rot_pr, all, lad, par, prod_mul_distrib])

def ZS (a b l k k' : ℕ) (x y g : Z7) : ℝ := ZW (2 * (3 * a)) x (3 * b) (0, y) l (third b (0, 5 * y) k (third (2 * a) (5 * x) k' g))

lemma fifteen : ∀ x : Z7, x = 3 • (5 * x) := by decide

lemma shear_z (ha : 0 < a) (hl : 0 < l) (hk : k = 1 ∨ k = 2) :
    (mean fun x => mean fun y => mean (ZS a b l 0 k x y)) ≤ bar phys a (3 * b) (3 * l) := by
  rw [mean_comm, bar, ← mean_unit (u := 5) (by decide) fun x => mean fun _ => mean (phys _ _ _ _ _), mean_comm fun x _ => mean (phys _ _ _ _ _)]
  --> ⊢ (mean fun b_1 => mean fun x => mean (ZS a b l 0 k x b_1)) ≤ mean fun b_1 => mean fun x => mean (phys a (5 * x) (3 * b) b_1 (3 * l))
  simp only [ZS.eq_unfold, third_zero, ZW_ZU, phys_eq]
  --> ⊢ (mean fun b_1 => mean fun x => mean fun g => ZU (periodic (3 * b) b_1) (2 * (3 * a)) x l (third (2 * a) (5 * x) k g)) ≤ mean fun b_1 => mean fun x => mean (fam (periodic (3 * b) b_1) a (5 * x) (3 * l))
  exact mean_le fun y => (fair_periodic ..).shear ha hl id 5 (by simp) hk

lemma shear_u (hb : 0 < b) (hl : 0 < l) (hk : k = 1 ∨ k = 2) (k') :
    (mean fun x => mean fun y => mean (ZS a b l k k' x y)) ≤ bar phys (3 * a) (3 * l) b := by
  refine mean_le fun x => (mean_comm _).trans_le ((mean_le fun g => ?_).trans (mean_unit (u := 3) (by decide) _).le)
  --> x g : Z7  ⊢ (mean fun x_1 => ZS a b l k k' x x_1 g) ≤ mean (phys (3 * a) x (3 * l) (3 * g) b)
  have e : (fun u v w => w3 (c := 2 * (3 * a)) x u w v) = w3 x := by ext; simp only [w3]; /-> x✝³ x✝² x✝¹ x✝ : (Fin (2 * (3 * a)) → Fin 7) × (Fin (2 * (3 * a)) → Fin 7)  ⊢ cyc differ (sh (Fin 7) x) x✝³.1 * cyc differ (sh (Fin 7) x) x✝³.2 * (par differ x✝³.1 x✝³.2 * par differ x✝³.1 x✝¹.2 * (par differ x✝³.1 x✝².2 * par differ x✝³.1 x✝.2)) = cyc differ (sh (Fin 7) x) x✝³.1 * cyc differ (sh (Fin 7) x) x✝³.2 * (par differ x✝³.1 x✝³.2 * par differ x✝³.1 x✝².2 * (par differ x✝³.1 x✝¹.2 * par differ x✝³.1 x✝.2)) -/ ring
  have K := kD.par (2 * (3 * a)) x
  --> K : Ker (mv (sh (Fin 7)) (2 * (3 * a)) x) (mv (sh (Fin 7)) (2 * (3 * a)) x) (par differ)
  have V := kD.cyc (2 * (3 * a)) x
  --> V : Wt (mv (sh (Fin 7)) (2 * (3 * a)) x) (cyc differ (sh (Fin 7) x))
  simp only [ZS, ZW_tor]
  --> ⊢ (mean fun x_1 => tor (pr (mv (sh (Fin 7)) (2 * (3 * a)) x) (mv (sh (Fin 7)) (2 * (3 * a)) x)) (w3 x) (3 * b) (0, x_1) l (third b (0, 5 * x_1) k (third (2 * a) (5 * x) k' g))) ≤ …
  refine (shear (act_pr K.a K.a) (fun _ _ _ _ _ => by simp only [w3, pr, K.inv, V.inv]) (fun _ _ _ _ => ?_) hb hl hk rfl ?_
    (.prod 0 (.mulLeft 5)) (x := (0, ·)) (δ := (0, 5 * ·)) (by decide)).trans ((mean_le fun y => ?_).trans (mean_unit (u := 5) (by decide) _).le)
  --> x✝³ x✝² x✝¹ x✝ : (Fin (2 * (3 * a)) → Fin 7) × (Fin (2 * (3 * a)) → Fin 7)  ⊢ 0 ≤ w3 x x✝³ x✝² x✝¹ x✝
  · exact mul_nonneg (mul_nonneg (V.pos _) (V.pos _)) (mul_nonneg (mul_nonneg (K.pos ..) (K.pos ..)) (mul_nonneg (K.pos ..) (K.pos ..)))
  --> ⊢ Drop (tor … (fun a_1 b c => w3 x a_1 c b) (3 * l) (3 • third (2 * a) (5 * x) k' g) b)
  · rw [e, ← ZW_tor]
    --> ⊢ Drop (ZW (2 * (3 * a)) x (3 * l) (3 • third (2 * a) (5 * x) k' g) b)
    exact (ring3 ..).tr.drop hb
  --> y : Z7
  --> ⊢ tor … (fun a_1 b c => w3 x a_1 c b) (3 * l) (3 • third (2 * a) (5 * x) k' g) b (0, (AddMonoidHom.prod 0 (AddMonoidHom.mulLeft 5)) y) ≤ phys (3 * a) x (3 * l) (3 * g) b (5 * y)
  have E : mv (sh (Fin 7)) (2 * (3 * a)) x (3 • third (2 * a) (5 * x) k' g) = mv (sh _) _ x (0, 3 * g) :=
    mv_full k' (by simp [third]; ring) (by simp only [third, Prod.smul_mk, natCast_zsmul]; /-> ⊢ 3 • (g - k' • (5 * x)) + k' • x = 3 * g -/ grind)
  --> E : mv (sh (Fin 7)) (2 * (3 * a)) x (3 • third (2 * a) (5 * x) k' g) = mv (sh (Fin 7)) (2 * (3 * a)) x (0, 3 * g)
  rw [e, ← ZW_tor, phys, ← ZW_eq]
  --> ⊢ ZW (2 * (3 * a)) x (3 * l) (3 • third (2 * a) (5 * x) k' g) b … ≤ ZW (2 * (3 * a)) x (3 * l) (0, 3 * g) b (0, 0, 5 * y)
  simp only [ZW, mv2, AddMonoidHom.prod_apply, AddMonoidHom.zero_apply, mv_zero, E]
  --> ⊢ ZR (all (cyc differ (sh (Fin 7) x))) (all (cyc differ (sh (Fin 7) x))) (lad (par differ) (up (sh (Fin 7) (3 * g)))) b (up (up (sh (Fin 7) ((AddMonoidHom.mulLeft 5) y)))) ≤ ZR (all (cyc differ (sh (Fin 7) x))) (all (cyc differ (sh (Fin 7) x))) (lad (par differ) (up (sh (Fin 7) (3 * g)))) b (up (up (sh (Fin 7) (5 * y))))
  rfl

end

end Torus
end

section -- Model.Moments
/-! The three slabs are the moments of the trial state. -/

namespace Torus

open Model Gap Finset Matrix Slab

noncomputable section

set_option maxHeartbeats 200000

variable {A B : Type} [Fintype A] [Fintype B] [MulAction S7 A] {c q : ℕ}

abbrev up2 {A B : Type} (e : A ≃ B) : (Fin q → Fin c → A) ≃ (Fin q → Fin c → B) :=
  .piCongrRight fun _ => .piCongrRight fun _ => e

theorem up2_apply {A B : Type} (e : A ≃ B) (x : Fin q → Fin c → A) : up2 e x = fun j i => e (x j i) := rfl

theorem un2_apply {A B A' B' : Type} (e : (Fin q → Fin c → A) ≃ A') (f : (Fin q → Fin c → B) ≃ B') (x) :
    un2 e f x = (e fun j i => (x j i).1, f fun j i => (x j i).2) := rfl

section
variable [MulAction S7 B] {M : Slab ℝ A B}

/-- A reflection-positive slab that is invariant under permutations of the colours. -/
structure Nice (M : Slab ℝ A B) : Prop where
  good : M.Good
  K : ∀ (g : S7) a b, M.K (g • a) (g • b) = M.K a b
  Va : ∀ (g : S7) a b, M.Va (g • a) (g • b) = M.Va a b
  Vb : ∀ (g : S7) a b, M.Vb (g • a) (g • b) = M.Vb a b

lemma Nice.fair (h : Nice M) : Fair M := ⟨h.1, fun _ => h.K _, fun _ => h.Va _, fun _ => h.Vb _⟩

lemma Nice.sys (h : Nice M) : Sys fun a x _ _ => fam M a x := by
  refine ⟨fun _ _ _ _ => h.fair.last .., fun _ _ => h.fair.first, fun _ _ _ _ _ _ _ => le_rfl, fun {u} hu _ _ _ _ _ _ => ?_⟩
  --> u : Z7;  hu : u ≠ 0;  x✝⁵ : ℕ;  x✝⁴ : Z7;  x✝³ : ℕ;  x✝² : Z7;  x✝¹ : ℕ;  x✝ : Z7
  --> ⊢ fam M x✝⁵ (u * x✝⁴) x✝¹ (u * x✝) = fam M x✝⁵ x✝⁴ x✝¹ x✝
  obtain ⟨m, hm⟩ := exists_conj hu
  --> m : S7;  hm : ∀ (g : ZMod 7), shift (u * g) * m = m * shift g
  refine (Z2_congr (MulAction.toPerm m) (MulAction.toPerm m) ?_ ?_ ?_ u ?_ ?_ rfl rfl).symm <;>
    simp only [MulAction.toPerm_apply, h.K, h.Va, h.Vb, sh, smul_smul, hm, implies_true]

lemma Nice.sheared (h : Nice M) {P} : ∃ S, Sheared Split (fam M) S P := h.fair.sheared fun _ u hu n x l k z => by
  --> ⊢ ZU M n (u * x) l (k, u * z) = ZU M n x l (k, z)
  obtain ⟨m, hm⟩ := exists_conj hu
  --> m : S7;  hm : ∀ (g : ZMod 7), shift (u * g) * m = m * shift g
  have R {A : Type} [MulAction S7 A] {σ σ' n} (h : ∀ a, σ' (m • a) = m • σ a) (f : Fin n → A) : rot σ' (m • f) = m • rot σ f :=
    funext fun _ => by simp only [rot, Pi.smul_apply, h, smul_ite]
  have e (g) (a : A × B) : sh _ (u * g) (m • a) = m • sh _ g a := by simp only [sh, smul_smul, hm]
  --> e : ∀ (g : ZMod 7) (a : A × B), sh (A × B) (u * g) (m • a) = m • sh (A × B) g a
  have E (f : _ → A × B) : mv (sh _) n (u * x) (k, u * z) (m • f) = m • mv (sh _) n x (k, z) f :=
    funext fun _ => by simp only [mv, Pi.smul_apply, ← e, mul_add, mul_smul_comm]
  --> E : ∀ (f : Fin n → A × B), mv (sh (A × B)) n (u * x) (k, u * z) (m • f) = m • mv (sh (A × B)) n x (k, z) f
  rw [ZU_tor, ZU_tor]
  --> ⊢ tor (sh (A × B)) (w2 M) n (u * x) l (k, u * z) = tor (sh (A × B)) (w2 M) n x l (k, z)
  refine (Fintype.sum_bijective _ (MulAction.bijective m) _ _ fun f => ?_).symm
  --> f : Fin l → Fin n → A × B
  --> ⊢ cyc (plaq (w2 M) (sh (A × B) x)) (mv (sh (A × B)) n x (k, z)) f = cyc (plaq (w2 M) (sh (A × B) (u * x))) (mv (sh (A × B)) n (u * x) (k, u * z)) (m • f)
  simp only [cyc, par, plaq, R E, R (e x), Pi.smul_apply, w2, Prod.smul_fst, Prod.smul_snd, h.K, h.Va, h.Vb]

theorem Z2_W2 (M : Slab ℝ A B) (gz gu) : Z2 M (sh A) (sh B) c q gz gu =
    ∑ t : Fin q → Fin c → A × B, W2 M gz gu (fun j i => (t j i).1) fun j i => (t j i).2 := by
  rw [Z2, ← Fintype.sum_prod_type']
  --> ⊢ ∑ x, ∏ j, ∏ i, M.Va (x.1 j i) (sh A (tw gz i) (x.1 j (nx i))) * M.Vb (x.2 j i) (sh B (tw gz i) (x.2 j (nx i))) * (M.K (x.1 j i) (x.2 j i) * M.K (x.1 j i) (sh B (tw gu j) (x.2 (nx j) i))) = …
  exact ((un2 (.refl _) (.refl _)).sum_comp _).symm

lemma Fair.W2_mv (h : Fair M) {x y} (p a b) : W2 M x y (mv2 A c x q (0, y) p a) (mv2 B c x q (0, y) p b) = W2 M x y a b := by
  simpa only [W2_eq] using ((h.ring c x).ker q (0, y)).inv p a b

end

/-- An action on `Fin 7 × B` that covers the natural one on `Fin 7`. -/
class Hid (B : Type) where
  act : S7 → Fin 7 → B → B
  one : ∀ c b, act 1 c b = b
  mul : ∀ g h c b, act (g * h) c b = act g (h c) (act h c b)

variable [Hid B]

scoped instance hidAct : MulAction S7 (Fin 7 × B) where
  smul g b := (g • b.1, Hid.act g b.1 b.2)
  one_smul _ := Prod.ext rfl (Hid.one _ _)
  mul_smul _ _ _ := Prod.ext rfl (Hid.mul _ _ _ _)

scoped instance hidProd : Hid (B × B) where
  act g c b := (Hid.act g c b.1, Hid.act g c b.2)
  one _ _ := Prod.ext (Hid.one _ _) (Hid.one _ _)
  mul _ _ _ _ := Prod.ext (Hid.mul _ _ _ _) (Hid.mul _ _ _ _)

theorem sh_hid (g) (b : Fin 7 × B) : sh _ g b = (sh _ g b.1, Hid.act (shift g) b.1 b.2) := rfl

theorem act_prod (g c) (b : B × B) : Hid.act g c b = (Hid.act g c b.1, Hid.act g c b.2) := rfl

def psi (F : (Fin q → Fin c → A) → (Fin q → Fin c → Fin 7 × B) → ℝ) (e : Fin q → Fin c → Fin 7) : ℝ :=
  ∑ h : Fin q → Fin c → A × B, F (fun j i => (h j i).1) fun j i => (e j i, (h j i).2)

theorem psi_mv {F x y} (h : ∀ p a b, F (mv2 A c x q y p a) (mv2 (Fin 7 × B) c x q y p b) = F a b) (p e) :
    psi F (mv2 _ c x q y p e) = psi F e := by
  refine (Fintype.sum_bijective (fun h j i => (mv2 A c x q y p (h · · |>.1) j i, (mv2 (Fin 7 × B) c x q y p (fun j i => (e j i, (h j i).2)) j i).2))
    (Finite.injective_iff_bijective.1 fun h h' E => ?_) _ _ fun _ => (h p _ _).symm).symm
  --> h h' : Fin q → Fin c → A × B
  --> E : (fun j i => (mv2 A c x q y p (fun x1 x2 => (h x1 x2).1) j i, (mv2 (Fin 7 × B) c x q y p (fun j i => (e j i, (h j i).2)) j i).2)) = fun j i => (mv2 A c x q y p (fun x1 x2 => (h' x1 x2).1) j i, (mv2 (Fin 7 × B) c x q y p (fun j i => (e j i, (h' j i).2)) j i).2)
  --> ⊢ h = h'
  have I (A : Type) [Fintype A] [MulAction S7 A] := act_inj (act_mv (act_mv (isAct (A := A)) c x) q y) p
  --> I : ∀ (A : Type) [Fintype A] [inst : MulAction S7 A], Function.Injective (mv (mv (sh A) c x) q y p)
  have h1 := @I A _ _ (h · · |>.1) (h' · · |>.1) (congrArg (· · · |>.1) E)
  --> h1 : (fun x1 x2 => (h x1 x2).1) = fun x1 x2 => (h' x1 x2).1
  have h2 := @I (Fin 7 × B) _ _ (fun j i => (e j i, (h j i).2)) (fun j i => (e j i, (h' j i).2))
    (congrArg (fun h j i => (mv2 _ c x q y p e j i, (h j i).2)) E)
  --> h2 : (fun j i => (e j i, (h j i).2)) = fun j i => (e j i, (h' j i).2)
  exact funext₂ fun j i => Prod.ext (congrFun₂ h1 j i) (Prod.mk.inj (congrFun₂ h2 j i)).2

variable {P : Peps ℝ A B}

theorem Nice.slabs (h : Nice P) : Nice P.slab0 ∧ Nice P.slab1 ∧ Nice P.slab2 := by
  have e1 (g : S7) (b : Fin 7 × B) : (g • b).1 = g • b.1 := rfl
  have e2 (g : S7) (b : Fin 7 × B × B) : (g • b).1 = g • b.1 := rfl
  have e3 (g : S7) (b : Fin 7 × B × B) : (g • b.1, (g • b).2.1) = g • (b.1, b.2.1) := rfl
  have e4 (g : S7) (b : Fin 7 × B × B) : (g • b.1, (g • b).2.2) = g • (b.1, b.2.2) := rfl
  refine ⟨?_, ?_, ?_⟩
  --> ⊢ Nice (slab0 P)
  all_goals
    refine ⟨⟨?_, ?_, ?_, ?_, ?_⟩, ?_, ?_, ?_⟩ <;> intros <;> simp only [slab0, slab1, slab2, of_apply]
    iterate 3 with_reducible apply_rules [mul_nonneg, kD.pos, h.1.1, h.1.2, h.1.3]
    iterate 2 simp only [h.1.Va_symm, h.1.Vb_symm, differ_comm]
    iterate 3 simp only [Prod.smul_fst, Prod.smul_snd, e1, e2, e3, e4, h.K, h.Va, h.Vb, differ_smul]

theorem Nice.moms (h : Nice P) (c x q y) : Moms (mv2 (Fin 7) c x q (0, y)) (mv2 (Fin 7) c x q (0, y)) (ZW c x q (0, y))
    (Z2 P.slab0 (sh _) (sh _) c q x y) (Z2 P.slab0 (sh _) (sh _) c q x y) (Z2 P.slab1 (sh _) (sh _) c q x y)
    (Z2 P.slab2 (sh _) (sh _) c q x y) (Z2 P.slab2 (sh _) (sh _) c q x y) := by
  apply (ring3 ..).moms (psi_mv (F := fun a b => W2 P.swap x y b a) fun _ _ _ => h.fair.swap.W2_mv ..) (psi_mv h.fair.W2_mv)
  --> ⊢ Z2 (slab0 P) (sh (A × A)) (sh (Fin 7 × B × B)) c q x y = ∑ x_1, all (cyc differ (sh (Fin 7) x)) x_1 * psi (fun a b => W2 (Slab.swap P) x y b a) x_1 ^ 2
  on_goal 1 => rw [← h.slabs.1.fair.Z2_swap]
  on_goal 4 => rw [← h.slabs.2.2.fair.Z2_swap]
  --> ⊢ Z2 (slab0 P).swap (sh (Fin 7 × B × B)) (sh (A × A)) c q x y = …
  all_goals rw [Z2_W2]
  --> ⊢ (∑ t, W2 (slab0 P).swap x y (fun j i => (t j i).1) fun j i => (t j i).2) = …
  on_goal 1 =>
    refine mom0 (.trans (up2 ⟨fun t => (t.1.1, (t.2.1, t.1.2.1), t.2.2, t.1.2.2),
      fun s => ((s.1, s.2.1.2, s.2.2.2), s.2.1.1, s.2.2.1), fun _ => rfl, fun _ => rfl⟩)
      (un2 (.refl _) (un2 (.refl _) (.refl _)))) fun t => ?_
  on_goal 2 =>
    --> ⊢ (∑ t, W2 (slab0 P) x y (fun j i => (t j i).1) fun j i => (t j i).2) = ∑ y_1, all (cyc differ (sh (Fin 7) x)) y_1 * psi (W2 P x y) y_1 ^ 2
    refine mom0 (.trans (up2 ⟨fun t => (t.2.1, (t.1.1, t.2.2.1), t.1.2, t.2.2.2),
      fun s => ((s.2.1.1, s.2.2.1), s.1, s.2.1.2, s.2.2.2), fun _ => rfl, fun _ => rfl⟩)
      (un2 (.refl _) (un2 (.refl _) (.refl _)))) fun t => ?_
  on_goal 3 =>
    --> ⊢ (∑ t, W2 (slab1 P) x y (fun j i => (t j i).1) fun j i => (t j i).2) = ∑ x_1, ∑ y_1, lad (par differ) (mv (sh (Fin 7)) c x (0, y)) x_1 y_1 * (all (cyc differ (sh (Fin 7) x)) x_1 * … * (all (cyc differ (sh (Fin 7) x)) y_1 * psi (W2 P x y) y_1))
    refine mom1 (.trans (up2 ⟨fun t => (t.1.2.1, t.2.1.1, (t.2.2, t.1.2.2), t.1.1, t.2.1.2),
      fun s => ((s.2.2.2.1, s.1, s.2.2.1.2), (s.2.1, s.2.2.2.2), s.2.2.1.1), fun _ => rfl, fun _ => rfl⟩)
      (un2 (.refl _) (un2 (.refl _) (un2 (.refl _) (.refl _))))) fun t => ?_
  on_goal 4 =>
    --> ⊢ (∑ t, W2 (slab2 P).swap x y (fun j i => (t j i).1) fun j i => (t j i).2) = ∑ y_1, all (cyc differ (sh (Fin 7) x)) y_1 * (∑ x_1, lad (par differ) (mv (sh (Fin 7)) c x (0, y)) x_1 y_1 * (all (cyc differ (sh (Fin 7) x)) x_1 * …)) ^ 2
    refine mom2 (k := fun b a => lad (par differ) _ a b)
      (.trans (up2 ⟨fun t => (t.2.1, (t.1.1.1, t.2.2.1, t.1.1.2), t.1.2.1, t.2.2.2, t.1.2.2),
      fun s => (((s.2.1.1, s.2.1.2.2), s.2.2.1, s.2.2.2.2), s.1, s.2.1.2.1, s.2.2.2.1),
      fun _ => rfl, fun _ => rfl⟩)
      (un2 (.refl _) (un2 (un2 (.refl _) (.refl _)) (un2 (.refl _) (.refl _))))) fun t => ?_
  on_goal 5 =>
    --> ⊢ (∑ t, W2 (slab2 P) x y (fun j i => (t j i).1) fun j i => (t j i).2) = ∑ x_1, all (cyc differ (sh (Fin 7) x)) x_1 * (∑ y_1, lad (par differ) (mv (sh (Fin 7)) c x (0, y)) x_1 y_1 * (all (cyc differ (sh (Fin 7) x)) y_1 * psi (W2 P x y) y_1)) ^ 2
    refine mom2 (.trans (up2 ⟨fun t => (t.1.1, (t.2.1.1, t.1.2.1, t.2.1.2), t.2.2.1, t.1.2.2, t.2.2.2),
      fun s => ((s.1, s.2.1.2.1, s.2.2.2.1), (s.2.1.1, s.2.1.2.2), s.2.2.1, s.2.2.2.2),
      fun _ => rfl, fun _ => rfl⟩)
      (un2 (.refl _) (un2 (un2 (.refl _) (.refl _)) (un2 (.refl _) (.refl _))))) fun t => ?_
  --> t : Fin q → Fin c → (Fin 7 × B × B) × A × A  ⊢ (long)
  all_goals
    simp only [Equiv.trans_apply, up2_apply, un2_apply, Equiv.refl_apply, Equiv.coe_fn_mk, W2, all, cyc,
      lad, par, mv_zero, up_sh, rot_sh, ← Finset.prod_mul_distrib]
    refine Finset.prod_congr rfl fun j _ => Finset.prod_congr rfl fun i _ => ?_
    simp only [Slab.swap, slab0, slab1, slab2, of_apply, transpose_apply, sh_apply, sh_prod, sh_hid,
      act_prod, Prod.mk.eta, differ_comm]
    ring

end

end Torus
end

section -- Model.Drop
/-! Colourings with any lattice of periods, up to colour shifts.  Removing a shear along a mirror can only increase their number. -/

namespace Torus

open Model Gap Finset

set_option maxHeartbeats 100000

lemma fibres {α S : Type} [DecidableEq S] (R E : Finset α) (f g : α → S) :
    ∑ x ∈ R, (#{z ∈ E | g z = f x} / #{y ∈ R | f y = f x} : ℝ) ≤ #E := by
  trans ∑ z ∈ E, (#{x ∈ R | f x = g z} / #{y ∈ R | f y = g z} : ℝ)
  --> ⊢ … ≤ ∑ z ∈ E, ↑(#({x ∈ R | f x = g z})) / ↑(#({x ∈ R | f x = g z}))
  · simp only [div_eq_mul_inv, ← nsmul_eq_mul, ← sum_const, sum_filter]
    --> ⊢ (∑ x ∈ R, ∑ a ∈ E, if g a = f x then (↑(#({y ∈ R | f y = f x})))⁻¹ else 0) ≤ ∑ x ∈ E, ∑ a ∈ R, if f a = g x then (↑(#({x_1 ∈ R | f x_1 = g x})))⁻¹ else 0
    refine sum_comm.trans_le (sum_le_sum fun z _ => sum_le_sum fun x _ => ?_)
    --> z : α;  x✝¹ : z ∈ E;  x : α;  x✝ : x ∈ R
    --> ⊢ (if g z = f x then (↑(#({y ∈ R | f y = f x})))⁻¹ else 0) ≤ if f x = g z then (↑(#({x ∈ R | f x = g z})))⁻¹ else 0
    exact (if_ctx_congr eq_comm (fun h => by rw [h]) fun _ => rfl).le
  --> ⊢ ∑ z ∈ E, ↑(#({x ∈ R | f x = g z})) / ↑(#({x ∈ R | f x = g z})) ≤ ↑(#E)
  grw [div_self_le_one, cast_card]

/-- Cauchy-Schwarz. -/
lemma pairs {S : Type} {R E : Set (S × S)} (h1 : ∀ x ∈ R, ∀ y ∈ R, x.2 = y.2 → (x.1, y.1) ∈ E)
    (h2 : ∀ x ∈ R, ∀ y ∈ R, x.1 = y.1 → (x.2, y.2) ∈ E) : R.encard ≤ E.encard := by
  classical
  obtain h | h := E.finite_or_infinite.symm
  --> h : E.Infinite
  · exact h.encard_eq ▸ le_top
  --> h : E.Finite
  lift R to Finset (S × S) using ((h.image (·.1)).prod (h.image (·.1))).subset fun x k => ⟨⟨_, h1 x k x k rfl, rfl⟩, _, h2 x k x k rfl, rfl⟩
  --> R : Finset (S × S);  h1 : ∀ x ∈ ↑R, ∀ y ∈ ↑R, x.2 = y.2 → (x.1, y.1) ∈ E
  --> h2 : ∀ x ∈ ↑R, ∀ y ∈ ↑R, x.1 = y.1 → (x.2, y.2) ∈ E  ⊢ (↑R).encard ≤ E.encard
  lift E to Finset (S × S) using h
  --> E : Finset (S × S);  h1 : ∀ x ∈ ↑R, ∀ y ∈ ↑R, x.2 = y.2 → (x.1, y.1) ∈ ↑E
  --> h2 : ∀ x ∈ ↑R, ∀ y ∈ ↑R, x.1 = y.1 → (x.2, y.2) ∈ ↑E  ⊢ (↑R).encard ≤ (↑E).encard
  simp only [Set.encard_coe_eq_coe_finsetCard, Nat.cast_le]
  --> ⊢ #R ≤ #E
  have key (f g : S × S → S) (i : ∀ x y, f x = f y → g x = g y → x = y) (h : ∀ x ∈ R, ∀ y ∈ R, g x = g y → (f x, f y) ∈ E) :
      ∑ x ∈ R, (#{y ∈ R | g y = g x} / #{y ∈ R | f y = f x} : ℝ) ≤ #E := by
    grw [← fibres R E f (·.1)]
    --> ⊢ … ≤ ∑ x ∈ R, ↑(#({z ∈ E | z.1 = f x})) / ↑(#({y ∈ R | f y = f x}))
    gcongr 3 with x hx
    --> x : S × S;  hx : x ∈ R  ⊢ #({y ∈ R | g y = g x}) ≤ #({z ∈ E | z.1 = f x})
    exact card_le_card_of_injOn (f x, f ·) (fun y k => mem_filter.2 ⟨h x hx y (mem_filter.1 k).1 (mem_filter.1 k).2.symm, rfl⟩)
      fun y k z l e => i y z (congrArg (·.2) e) ((mem_filter.1 k).2.trans (mem_filter.1 l).2.symm)
  have := add_le_add (key _ _ (fun _ _ => Prod.ext) h1) (key _ _ (fun _ _ => flip Prod.ext) h2)
  --> this : ∑ x ∈ R, ↑(#({y ∈ R | y.2 = x.2})) / ↑(#({y ∈ R | y.1 = x.1})) + ∑ x ∈ R, ↑(#({y ∈ R | y.1 = x.1})) / ↑(#({y ∈ R | y.2 = x.2})) ≤ ↑(#E) + ↑(#E)
  rw [← sum_add_distrib, ← mul_two] at this
  --> this : ∑ x ∈ R, (… + …) ≤ ↑(#E) * 2
  refine Nat.cast_le.1 (le_of_mul_le_mul_right (((nsmul_eq_mul ..).ge.trans (card_nsmul_le_sum _ _ _ fun x hx => ?_)).trans this) two_pos)
  --> x : S × S;  hx : x ∈ R
  --> ⊢ 2 ≤ ↑(#({y ∈ R | y.2 = x.2})) / ↑(#({y ∈ R | y.1 = x.1})) + ↑(#({y ∈ R | y.1 = x.1})) / ↑(#({y ∈ R | y.2 = x.2}))
  have p (f : S × S → S) : (0 : ℝ) < #{y ∈ R | f y = f x} := Nat.cast_pos.2 (card_pos.2 ⟨x, mem_filter.2 ⟨hx, rfl⟩⟩)
  grw [div_add_div _ _ (p _).ne' (p _).ne', le_div_iff₀ (mul_pos (p _) (p _)), ← mul_assoc, two_mul_le_add_sq, add_comm, sq, sq]

abbrev V3 := ℤ × ℤ × ℤ

abbrev Lat := V3 × V3 × V3

variable {G A : Type} [AddCommGroup G] {s : G → A → A} {C : V3 → A} {x g : G} {a b u v w m : V3} {c c' : V3 → Fin 7} {ht : V3 →+ ℤ} {n : ℤ}

def Sh (s : G → A → A) (C : V3 → A) (v : V3) (g : G) : Prop := ∀ p, C (p + v) = s g (C p)

lemma Sh.smul (H : Sh s C v g) (h : IsAct s) (k : ℤ) : Sh s C (k • v) (k • g) := fun p => by
  --> ⊢ C (p + k • v) = s (k • g) (C p)
  have := Function.Periodic.int_mul_eq (c := 1) (f := fun k : ℤ => s (-(k • g)) (C (p + k • v)))
    (fun k => by simp [add_smul, ← add_assoc, H _, ← h.add, -neg_add_rev, neg_add, -zsmul_eq_mul]) k
  --> this : s (-((↑k * 1) • g)) (C (p + (↑k * 1) • v)) = s (-(0 • g)) (C (p + 0 • v))
  simpa [← h.add, h.zero, -zsmul_eq_mul] using congrArg (s (k • g)) this

def Has (c : V3 → Fin 7) (v : V3) : Prop := ∃ g, Sh (sh _) c v g

lemma Has.smul (h : Has c v) (k : ℤ) : Has c (k • v) := h.elim fun _ h => ⟨_, h.smul isAct k⟩

lemma Has.add : Has c u → Has c v → Has c (u + v) := fun ⟨g, h⟩ ⟨k, l⟩ => ⟨k + g, fun p => by rw [← add_assoc, l, h, isAct.add]⟩

lemma sh_free : ∀ {g k : Z7} {a : Fin 7}, sh _ g a = sh _ k a → g = k := by decide

def steps : List V3 := [(1, 0, 0), (0, 1, 0), (0, 0, 1), (-1, 0, 0), (0, -1, 0), (0, 0, -1)]

def Proper (c : V3 → Fin 7) : Prop := ∀ e ∈ steps, ∀ p, c p ≠ c (p + e)

def Col (L : Lat) : Set (V3 → Fin 7) := {c | Proper c ∧ Has c L.1 ∧ Has c L.2.1 ∧ Has c L.2.2}

noncomputable def cnt (L : Lat) : ℕ∞ := (Col L).encard

lemma everywhere {P : V3 → Prop} (hw : 0 < ht w) (l : ℤ) (h : ∀ p, P (p + w) ↔ P p)
    (H : ∀ p, l ≤ ht p ∧ ht p < l + ht w → P p) (p) : P p :=
  have ⟨k, e, _⟩ := existsUnique_sub_zsmul_mem_Ico hw (ht p) l
  (Function.Periodic.sub_zsmul_eq (f := P) (propext <| h ·) k).mp (H _ (by rwa [map_sub, map_zsmul]))

lemma glue {δ} (hn : 0 < n) (hw : ht w = 2 * n) (ha : ht a = 0) (hb : ht b = 0) (hs : ∀ e ∈ steps, (ht e).natAbs ≤ 1)
    (h : c ∈ Col (a, b, u)) (h' : c' ∈ Col (a, b, v)) (h0 : ∀ p, ht p = 0 → c p = c' p) (h1 : ∀ p, ht p = -n → c (p + w) = sh _ δ (c' p)) :
    ∃ d ∈ Col (a, b, w), (∀ p, 0 ≤ ht p ∧ ht p ≤ n → d p = c p) ∧ ∀ p, -n ≤ ht p ∧ ht p ≤ 0 → d p = c' p := by
  have w0 : 0 < ht w := by omega
  obtain ⟨d, e, E⟩ := (fun f => ⟨fun p => letI k := toIcoDiv w0 (-n) (ht p); sh _ (k • δ) (f (p - k • w)),
    fun p => by simp only [map_add, toIcoDiv_add_right, add_smul, one_smul, add_sub_add_right_eq_sub, isAct.add, sh_comm δ],
    fun p h => by simp [toIcoDiv_eq_of_sub_zsmul_mem_Ico w0 (a := -n) (b := ht p) (n := 0) (by simp; omega), sh_zero]⟩ :
    ∀ f : V3 → Fin 7, ∃ d, Sh (sh _) d w δ ∧ ∀ p, -n ≤ ht p ∧ ht p < n → d p = f p) fun p => if 0 < ht p then c p else c' p
  --> d : V3 → Fin 7;  e : Sh (sh (Fin 7)) d w δ
  --> E : ∀ (p : V3), -n ≤ ht p ∧ ht p < n → d p = if 0 < ht p then c p else c' p
  have dn (p) (h : -n ≤ ht p ∧ ht p ≤ 0) : d p = c' p := (E p (by omega)).trans (if_neg h.2.not_gt)
  have up (p) (h : 0 ≤ ht p ∧ ht p ≤ n) : d p = c p := by
    obtain k | k | k : ht p = 0 ∨ ht p = n ∨ 0 < ht p ∧ ht p < n := by omega
    · rw [dn p (by omega), h0 p k]
    · have := map_sub ht p w
      --> this : ht (p - w) = ht p - ht w
      rw [← sub_add_cancel p w, e, h1, dn] <;> omega
    · exact (E p (by omega)).trans (if_pos k.1)
  have key (v) (hv : (ht v).natAbs ≤ 1) (Q : Fin 7 → Fin 7 → Prop) (i : ∀ a b, Q (sh _ δ a) (sh _ δ b) ↔ Q a b)
      (h : ∀ p, Q (c p) (c (p + v))) (h' : ∀ p, Q (c' p) (c' (p + v))) : ∀ p, Q (d p) (d (p + v)) := by
    refine everywhere w0 (-n - min 0 (ht v)) (fun p => by rw [add_right_comm, e, e, i]) fun p k => ?_
    --> p : V3;  k : -n - min 0 (ht v) ≤ ht p ∧ ht p < -n - min 0 (ht v) + ht w
    have := map_add ht p v
    --> this : ht (p + v) = ht p + ht v
    by_cases 0 ≤ ht p + ht (p + v)
    --> h✝ : 0 ≤ ht p + ht (p + v)
    · rw [up p (by omega), up _ (by omega)]; /-> ⊢ Q (c p) (c (p + v)) -/ exact h p
    --> h✝ : ¬0 ≤ ht p + ht (p + v)
    · rw [dn p (by omega), dn _ (by omega)]; /-> ⊢ Q (c' p) (c' (p + v)) -/ exact h' p
  have i := act_inj (isAct (A := Fin 7)) δ
  --> i : Function.Injective (sh (Fin 7) δ)
  have per {v} (hv : ht v = 0) : Has c v → Has c' v → Has d v := fun ⟨g, h⟩ ⟨g', h'⟩ => by
    --> h'✝ : c' ∈ Col (a, b, v✝);  hv : ht v = 0;  x✝¹ : Has c v;  x✝ : Has c' v;  g : ZMod 7
    --> h : Sh (sh (Fin 7)) c v g;  g' : ZMod 7;  h' : Sh (sh (Fin 7)) c' v g'  ⊢ Has d v
    obtain rfl : g = g' := sh_free (a := c 0) (by rw [← h, h0 0 ht.map_zero, ← h', zero_add, h0 _ hv])
    exact ⟨g, key v (by omega) (fun a b => b = sh _ g a) (fun _ _ => by rw [sh_comm, i.eq_iff]) h h'⟩
  exact ⟨d, ⟨fun v k => key v (hs v k) Ne (fun _ _ => i.ne_iff) (h.1 v k) (h'.1 v k), per ha h.2.1 h'.2.1, per hb h.2.2.1 h'.2.2.1, _, e⟩, up, dn⟩

def mirror (ht : V3 →+ ℤ) (m p : V3) : V3 := p - ht p • m

abbrev Mirror (ht : V3 →+ ℤ) (m : V3) : Prop := (ht m = 2 ∧ ∃ e ∈ steps, ht e = 1) ∧ ∀ e ∈ steps, (ht e).natAbs ≤ 1 ∧ mirror ht m e ∈ steps

local notation "R" => mirror ht m

lemma mirror_add : R (u + v) = R u + R v := by simp only [mirror, map_add, add_smul, add_sub_add_comm]

lemma mirror_fix (h : ht u = 0) : R u = u := by rw [mirror, h, zero_smul, sub_zero]

namespace Mirror

variable (M : Mirror ht m)
include M

lemma neg (p) : ht (R p) = -ht p := by rw [mirror, map_sub, map_zsmul, M.1.1, smul_eq_mul]; /-> ⊢ ht p - ht p * 2 = -ht p -/ omega

lemma inv : Function.Involutive R := fun p => by rw [mirror, M.neg, neg_smul, sub_neg_eq_add, mirror, sub_add_cancel]

lemma comp (h : c ∈ Col (a, b, v)) : c ∘ R ∈ Col (R a, R b, R v) :=
  have k {v} (h : Has c v) : Has (c ∘ R) (R v) := h.imp fun _ h p => by simp only [Function.comp, mirror_add, M.inv v, h _]
  ⟨fun e k p => by simpa only [Function.comp, mirror_add] using h.1 _ (M.2 e k).2 _, h.2.imp k (And.imp k k)⟩

lemma flip : cnt (a, b, v) ≤ cnt (R a, R b, R v) :=
  Set.encard_le_encard_of_injOn (fun _ => M.comp) M.inv.surjective.injective_comp_right.injOn

theorem drop (hn : 0 < n) (ha : ht a = 0) (hb : ht b = 0) (hv : ht v = 2 * n) : cnt (a, b, v) ≤ cnt (a, b, n • m) := by
  let up (c : V3 → Fin 7) (p : {p // 0 ≤ ht p ∧ ht p ≤ n}) := c p
  let cut (c) := (up c, up (c ∘ R))
  have key {v c c'} (hv : ht v = 2 * n) (h : c ∈ Col (a, b, v)) (h' : c' ∈ Col (a, b, v)) (e : up (c ∘ R) = up (c' ∘ R)) :
      (up c, up c') ∈ cut '' Col (a, b, n • m) ∧ (up c = up c' → c = c') := by
    replace e (p) (h : -n ≤ ht p ∧ ht p ≤ 0) : c p = c' p := M.inv p ▸ congrFun e ⟨R p, by rw [M.neg]; /-> p : V3;  h : -n ≤ ht p ∧ ht p ≤ 0  ⊢ 0 ≤ -ht p ∧ -ht p ≤ n -/ omega⟩
    have ⟨g, (s : Sh _ _ v _)⟩ := h.2.2.2
    --> g : ZMod 7;  s : Sh (sh (Fin 7)) c v g
    have ⟨g', (s' : Sh _ _ v _)⟩ := h'.2.2.2
    --> g' : ZMod 7;  s' : Sh (sh (Fin 7)) c' v g'
    have top (p) (k : ht p = n) : c p = sh _ (g - g') (c' p) := by
      rw [← sub_add_cancel p v, s, s', ← isAct.add, sub_add_cancel, e _ (by rw [map_sub]; /-> ⊢ -n ≤ ht p - ht v ∧ ht p - ht v ≤ 0 -/ omega)]
    --> top : ∀ (p : V3), ht p = n → c p = sh (Fin 7) (g - g') (c' p)
    refine ⟨?_, fun E => funext (everywhere (ht := ht) (w := v) (by omega) (-n) (fun p => ?_) fun p k => ?_)⟩
    --> ⊢ (up c, up c') ∈ cut '' Col (a, b, n • m)
    · have h' := M.comp h'
      --> h' : c' ∘ R ∈ Col (R a, R b, R v)
      rw [mirror_fix ha, mirror_fix hb] at h'
      --> h' : c' ∘ R ∈ Col (a, b, R v)
      have ⟨d, k, u, l⟩ := glue (w := n • m) hn (by rw [map_zsmul, M.1.1]; exact mul_comm ..) ha hb (M.2 · · |>.1) h h'
        (fun p k => by rw [Function.comp, mirror_fix k, e p (by omega)])
        fun p k => by simpa only [Function.comp, mirror, k, neg_smul, sub_neg_eq_add] using top (R p) (by rw [M.neg, k, neg_neg])
      --> d : V3 → Fin 7;  k : d ∈ Col (a, b, n • m);  u : ∀ (p : V3), 0 ≤ ht p ∧ ht p ≤ n → d p = c p
      --> l : ∀ (p : V3), -n ≤ ht p ∧ ht p ≤ 0 → d p = (c' ∘ R) p
      exact ⟨d, k, Prod.ext (funext fun p => u _ p.2) (funext fun p => (l _ (by rw [M.neg]; omega)).trans (congrArg c' (M.inv p)))⟩
    --> E : up c = up c';  p : V3  ⊢ c (p + v) = c' (p + v) ↔ c p = c' p
    · suffices g - g' = 0 by rw [s, s', sub_eq_zero.1 this, (act_inj isAct _).eq_iff]
      have ⟨u, _, hu⟩ := M.1.2
      --> u : V3;  left✝ : u ∈ steps;  hu : ht u = 1
      have k : ht (n • u) = n := by rw [map_zsmul, hu]; /-> ⊢ n • 1 = n -/ exact mul_one n
      exact sh_free ((top _ k).symm.trans ((congrFun E ⟨n • u, by omega⟩).trans (sh_zero _).symm))
    --> E : up c = up c';  p : V3;  k : -n ≤ ht p ∧ ht p < -n + ht v  ⊢ c p = c' p
    · exact (le_total (ht p) 0).elim (e p ⟨k.1, ·⟩) fun h => congrFun E ⟨p, by omega⟩
  have r {c} (h : c ∈ Col (a, b, v)) : c ∘ R ∈ Col (a, b, (-1 : ℤ) • R v) := by
    have h := M.comp h
    --> h : c ∘ R ∈ Col (R a, R b, R v)
    rw [mirror_fix ha, mirror_fix hb] at h
    --> h : c ∘ R ∈ Col (a, b, R v)
    exact ⟨h.1, h.2.1, h.2.2.1, h.2.2.2.smul _⟩
  grw [cnt, ← Set.InjOn.encard_image (f := cut) fun _ h _ h' e => (key hv h h' (congrArg (·.2) e)).2 (congrArg (·.1) e),
    cnt, ← Set.encard_image_le cut (Col _)]
  --> ⊢ (cut '' Col (a, b, v)).encard ≤ (cut '' Col (a, b, n • m)).encard
  apply pairs <;> rintro _ ⟨c, h, rfl⟩ _ ⟨c', h', rfl⟩ e
  --> c : V3 → Fin 7;  h : c ∈ Col (a, b, v);  c' : V3 → Fin 7;  h' : c' ∈ Col (a, b, v)
  --> e : (cut c).2 = (cut c').2  ⊢ ((cut c).1, (cut c').1) ∈ cut '' Col (a, b, n • m)
  exacts [(key hv h h' e).1, (key (by rw [neg_one_smul, map_neg, M.neg, neg_neg, hv]) (r h) (r h')
    (by rwa [Function.comp_assoc, Function.comp_assoc, M.inv.comp_self])).1]

end Mirror

end Torus
end

section -- Model.Grid
/-! The mean over twists of a sheared torus is `cnt / 343`.  Eighteen such tori are bounded by rectangular ones. -/

namespace Torus

open Model Gap Finset Slab

set_option maxHeartbeats 200000

section

variable {G A : Type} [AddCommGroup G] {s : G → A → A} {C : V3 → A} {x g g' : G} {e v : V3} {n : ℕ} {k k' : ℤ}

def along (n : ℕ) (e : V3) (C : V3 → A) (p : V3) (i : Fin n) : A := C (p + (i : ℤ) • e)

variable (h : IsAct s)
include h

lemma along_sh (hn : 0 < n) (H : k = 0 ∨ Sh s C ((n : ℤ) • e) x) : Sh (mv s n x) (along n e C) v (k, g) ↔ Sh s C (v - k • e) g := by
  have E (p) : mv s n x (k, g) (along n e C p) = up (s g) (along n e C (p + k • e)) := by
    obtain rfl | H := H
    --> ⊢ mv s n x (0, g) (along n e C p) = up (s g) (along n e C (p + 0 • e))
    · rw [mv_zero, zero_smul, add_zero]
    --> H : Sh s C (↑n • e) x
    refine (mv_res (c := fun i => C (p + i • e)) h fun t i => .trans (congrArg C ?_) (H.smul h t _)).trans
      (funext fun i => congrArg (s g) (congrArg C ?_)) <;> module
  refine ⟨fun H p => ?_, fun H p => .trans (funext fun i => .trans (congrArg C (by abel)) (H _)) (E p).symm⟩
  --> H : Sh (mv s n x) (along n e C) v (k, g);  p : V3  ⊢ C (p + (v - k • e)) = s g (C p)
  simpa only [along, up, add_comm_sub, Nat.cast_zero, zero_smul, add_zero, sub_self] using congrFun ((H (p - k • e)).trans (E _)) ⟨0, hn⟩

lemma exists_along (hn : 0 < n) {D} (H : Sh (mv s n x) D e (1, 0)) : ∃ C, Sh s C ((n : ℤ) • e) x ∧ along n e C = D := by
  replace H := H.smul (act_mv h n x)
  --> H : ∀ (k : ℤ), Sh (mv s n x) D (k • e) (k • (1, 0))
  refine ⟨(D · ⟨0, hn⟩), fun p => ?_, funext₂ fun p i => ?_⟩ <;> dsimp only [along]
  --> p : V3  ⊢ D (p + ↑n • e) ⟨0, hn⟩ = s x (D p ⟨0, hn⟩)
  · rw [H, mv_eq ⟨0, hn⟩ 1] <;> simp
  --> p : V3;  i : Fin n  ⊢ D (p + ↑↑i • e) ⟨0, hn⟩ = D p i
  · rw [H, mv_eq i 0] <;> simp [h.zero]

lemma mv_congr (hx : (7 : ℤ) • x = 0) (h1 : (n * 7 : ℤ) ∣ k - k') (h2 : s g = s g') : mv s n x (k, g) = mv s n x (k', g') := by
  obtain ⟨t, e⟩ := h1
  --> t : ℤ;  e : k - k' = ↑n * 7 * t
  rw [mv_full (q := (k', g)) (t * 7) (by linear_combination e) (by rw [mul_smul, hx, smul_zero, add_zero])]
  --> ⊢ mv s n x (k', g) = mv s n x (k', g')
  ext
  --> x✝¹ : Fin n → A;  x✝ : Fin n  ⊢ mv s n x (k', g) x✝¹ x✝ = mv s n x (k', g') x✝¹ x✝
  simp only [mv, h.add, h2]

end

variable {c q l : ℕ} {k k' : ℤ} {C : V3 → Fin 7} {x : Z7 × Z7 × Z7}

def lat (c q l : ℕ) (k k' : ℤ) : Lat := ((c : ℤ) • (0, 0, 1), (q : ℤ) • (1, -1, 0), (l : ℤ) • (1, 1, 0) - k • (1, -1, 0) - k' • (0, 0, 1))

def box (c q l : ℕ) (C : V3 → Fin 7) := along l (1, 1, 0) (along q (1, -1, 0) (along c (0, 0, 1) C))

def Twist (C : V3 → Fin 7) (L : Lat) (x : Z7 × Z7 × Z7) : Prop := Sh (sh _) C L.1 x.1 ∧ Sh (sh _) C L.2.1 x.2.1 ∧ Sh (sh _) C L.2.2 x.2.2

def base (p : V3) : V3 := ((p.1 + p.2.1) % 2, 0, 0)

def idx (p : V3) : ℤ × ℤ × ℤ × Z7 := ((p.1 + p.2.1) / 2, (p.1 - p.2.1) / 2, p.2.2, 0)

lemma base_mem (p) : base p ∈ [0, (1, 0, 0)] := by simp [base]; /-> ⊢ 2 ∣ p.1 + p.2.1 ∨ (p.1 + p.2.1) % 2 = 1 -/ omega

def bonds : List (V3 × V3) := (0, 0, 0, 1) :: [(1, 0, 1), 0, (1, -1, 0), (1, 1, 0), (2, 0, 0)].map ((1, 0, 0), ·)

local notation "mv3" x:max => mv (mv2 (Fin 7) c (Prod.fst x) q (0, Prod.fst (Prod.snd x))) l (k, k', Prod.snd (Prod.snd x))

noncomputable def W3 (k k' : ℤ) (x : Z7 × Z7 × Z7) (o e : Fin l → Fin q → Fin c → Fin 7) : ℝ := WR (all (cyc differ (sh _ x.1)))
  (all (cyc differ (sh _ x.1))) (lad (par differ) (mv (sh _) c x.1 (0, x.2.1))) (mv2 _ c x.1 q (0, x.2.1) (k, k', x.2.2)) o e

section

variable (hc : 0 < c) (hq : 0 < q) (hl : 0 < l)
include hc hq hl

lemma Twist.cov (h : Twist C (lat c q l k k') x) (p) : Sh (mv3 x) (box c q l C) (p - base p) (idx p) := by
  have e1 {v k g} := along_sh (v := v) (k := k) (g := g) isAct hc (.inr h.1)
  --> e1 : ∀ {v : V3} {k : ℤ} {g : ZMod 7}, Sh (mv (sh (Fin 7)) c x.1) (along c (0, 0, 1) C) v (k, g) ↔ Sh (sh (Fin 7)) C (v - k • (0, 0, 1)) g
  have e2 {v k g} := along_sh (v := v) (k := k) (g := g) (act_mv isAct ..) hq (.inr ((@e1 _ 0 _).2 (by rw [zero_smul, sub_zero]; /-> h : Twist C (lat c q l k✝ k') x;  v : V3;  g : ℤ × ZMod 7  ⊢ Sh (sh (Fin 7)) C (↑q • ?m.100) ?m.99 -/ exact h.2.1)))
  --> e2 : ∀ {v : V3} {k : ℤ} {g : ℤ × ZMod 7}, Sh (mv (mv (sh (Fin 7)) c x.1) q (0, x.2.1)) (along q (1, -1, 0) (along c (0, 0, 1) C)) v (k, g) ↔ Sh (mv (sh (Fin 7)) c x.1) (along c (0, 0, 1) C) (v - k • (1, -1, 0)) g
  refine (along_sh (act_mv (act_mv isAct ..) ..) hl (.inr (e2.2 (e1.2 h.2.2)))).2 (e2.2 (e1.2 fun _ => .trans (congrArg C ?_) (sh_zero _).symm))
  --> ⊢ x✝ + (p - base p - ((p.1 + p.2.1) / 2) • (1, 1, 0) - ((p.1 - p.2.1) / 2) • (1, -1, 0) - p.2.2 • (0, 0, 1)) = x✝
  simp [base, Prod.ext_iff]
  --> ⊢ p.1 - (p.1 + p.2.1) % 2 - (p.1 + p.2.1) / 2 - (p.1 - p.2.1) / 2 = 0 ∧ p.2.1 - (p.1 + p.2.1) / 2 + (p.1 - p.2.1) / 2 = 0
  omega

lemma exists_twist (x o e) : ∃ C, Twist C (lat c q l k k') x ∧ box c q l C (1, 0, 0) = o ∧ box c q l C 0 = e := by
  have a1 := act_mv kD.a c x.1
  --> a1 : IsAct (mv (sh (Fin 7)) c x.1)
  have a2 := act_mv a1 q (0, x.2.1)
  --> a2 : IsAct (mv (mv (sh (Fin 7)) c x.1) q (0, x.2.1))
  have a3 := act_mv a2 l (k, k', x.2.2)
  --> a3 : IsAct (mv (mv (mv (sh (Fin 7)) c x.1) q (0, x.2.1)) l (k, k', x.2.2))
  obtain ⟨D, H, E⟩ : ∃ D, (∀ v : V3, (v.1 + v.2.1) % 2 = 0 → Sh (mv3 x) D v (idx v)) ∧ D (1, 0, 0) = o ∧ D 0 = e := by
    refine ⟨fun p => (mv3 x) (idx p) (if base p = 0 then e else o), fun v h p => ?_, a3.zero _, a3.zero _⟩
    --> v : V3;  h : (v.1 + v.2.1) % 2 = 0;  p : V3
    --> ⊢ (fun p => mv (mv2 (Fin 7) c x.1 q (0, x.2.1)) l (k, k', x.2.2) (idx p) (if base p = 0 then e else o)) (p + v) = mv (mv2 (Fin 7) c x.1 q (0, x.2.1)) l (k, k', x.2.2) (idx v) ((fun p => mv (mv2 (Fin 7) c x.1 q (0, x.2.1)) l (k, k', x.2.2) (idx p) (if base p = 0 then e else o)) p)
    simp only [a3.add, show idx (p + v) = idx v + idx p ∧ base (p + v) = base p by simp [idx, base]; /-> ⊢ ((p.1 + v.1 + (p.2.1 + v.2.1)) / 2 = (v.1 + v.2.1) / 2 + (p.1 + p.2.1) / 2 ∧ (p.1 + v.1 - (p.2.1 + v.2.1)) / 2 = (v.1 - v.2.1) / 2 + (p.1 - p.2.1) / 2 ∧ p.2.2 + v.2.2 = v.2.2 + p.2.2) ∧ (p.1 + v.1 + (p.2.1 + v.2.1)) % 2 = (p.1 + p.2.1) % 2 -/ omega]
  have hu := H (1, -1, 0) rfl
  --> hu : Sh (mv (mv2 (Fin 7) c x.1 q (0, x.2.1)) l (k, k', x.2.2)) D (1, -1, 0) (idx (1, -1, 0))
  have hz := H (0, 0, 1) rfl
  --> hz : Sh (mv (mv2 (Fin 7) c x.1 q (0, x.2.1)) l (k, k', x.2.2)) D (0, 0, 1) (idx (0, 0, 1))
  obtain ⟨D, h3, rfl⟩ := exists_along a2 hl (H (1, 1, 0) rfl)
  --> D : V3 → Fin q → Fin c → Fin 7
  --> h3 : Sh (mv (mv (sh (Fin 7)) c x.1) q (0, x.2.1)) D (↑l • (1, 1, 0)) (k, k', x.2.2)
  --> H : ∀ (v : V3), (v.1 + v.2.1) % 2 = 0 → Sh … (along l (1, 1, 0) D) v (idx v)
  --> E : along l (1, 1, 0) D (1, 0, 0) = o ∧ along l (1, 1, 0) D 0 = e
  --> hu : Sh (mv (mv2 (Fin 7) c x.1 q (0, x.2.1)) l (k, k', x.2.2)) (along l (1, 1, 0) D) (1, -1, 0) (idx (1, -1, 0))
  --> hz : Sh (mv (mv2 (Fin 7) c x.1 q (0, x.2.1)) l (k, k', x.2.2)) (along l (1, 1, 0) D) (0, 0, 1) (idx (0, 0, 1))
  replace hu := (along_sh a2 hl (.inl rfl)).1 hu
  --> hu : Sh (mv (mv (sh (Fin 7)) c x.1) q (0, x.2.1)) D ((1, -1, 0) - 0 • (1, 1, 0)) (((1, -1, 0).1 - (1, -1, 0).2.1) / 2, (1, -1, 0).2.2, 0)
  replace hz := (along_sh a2 hl (.inl rfl)).1 hz
  --> hz : Sh (mv (mv (sh (Fin 7)) c x.1) q (0, x.2.1)) D ((0, 0, 1) - 0 • (1, 1, 0)) (((0, 0, 1).1 - (0, 0, 1).2.1) / 2, (0, 0, 1).2.2, 0)
  obtain ⟨D, h2, rfl⟩ := exists_along (e := (1, -1, 0)) a1 hq hu
  --> D : V3 → Fin c → Fin 7;  h2 : Sh (mv (sh (Fin 7)) c x.1) D (↑q • (1, -1, 0)) (0, x.2.1)
  --> h3 : Sh (mv (mv (sh (Fin 7)) c x.1) q (0, x.2.1)) (along q (1, -1, 0) D) (↑l • (1, 1, 0)) (k, k', x.2.2)
  --> H : ∀ (v : V3), (v.1 + v.2.1) % 2 = 0 → Sh … (along l (1, 1, 0) (along q (1, -1, 0) D)) v (idx v)
  --> E : along l (1, 1, 0) (along q (1, -1, 0) D) (1, 0, 0) = o ∧ along l (1, 1, 0) (along q (1, -1, 0) D) 0 = e
  --> hu : Sh … (along q (1, -1, 0) D) ((1, -1, 0) - 0 • (1, 1, 0)) …
  --> hz : Sh … (along q (1, -1, 0) D) ((0, 0, 1) - 0 • (1, 1, 0)) …
  replace hz := (along_sh a1 hq (.inl rfl)).1 hz
  --> hz : Sh (mv (sh (Fin 7)) c x.1) D ((0, 0, 1) - 0 • (1, 1, 0) - 0 • (1, -1, 0)) ((0, 0, 1).2.2, 0)
  obtain ⟨C, h1, rfl⟩ := exists_along (e := (0, 0, 1)) isAct hc hz
  --> C : V3 → Fin 7;  h1 : Sh (sh (Fin 7)) C (↑c • (0, 0, 1)) x.1
  --> h2 : Sh (mv (sh (Fin 7)) c x.1) (along c (0, 0, 1) C) (↑q • (1, -1, 0)) (0, x.2.1)
  --> h3 : Sh … (along q (1, -1, 0) (along c (0, 0, 1) C)) (↑l • (1, 1, 0)) (k, k', x.2.2)
  --> H : ∀ (v : V3), (v.1 + v.2.1) % 2 = 0 → Sh … (along l (1, 1, 0) (along q (1, -1, 0) (along c (0, 0, 1) C))) v (idx v)
  --> E : along l (1, 1, 0) (along q (1, -1, 0) (along c (0, 0, 1) C)) (1, 0, 0) = o ∧ along l (1, 1, 0) (along q (1, -1, 0) (along c (0, 0, 1) C)) 0 = e
  --> hu : Sh … (along q (1, -1, 0) (along c (0, 0, 1) C)) ((1, -1, 0) - 0 • (1, 1, 0)) …
  --> hz : Sh (mv (sh (Fin 7)) c x.1) (along c (0, 0, 1) C) … ((0, 0, 1).2.2, 0)
  refine ⟨C, ⟨h1, ?_, (along_sh isAct hc (.inr h1)).1 ((along_sh a1 hq (.inr h2)).1 h3)⟩, E⟩
  --> ⊢ Sh (sh (Fin 7)) C (lat c q l k k').2.1 x.2.1
  rwa [along_sh isAct hc (.inl rfl), zero_smul, sub_zero] at h2

open Classical in
lemma Twist.weight (h : Twist C (lat c q l k k') x) : W3 k k' x (box c q l C (1, 0, 0)) (box c q l C 0) = if Proper C then 1 else 0 := by
  replace h (v γ) (e : base v = 0 ∧ idx v = γ) : Sh (mv3 x) (box c q l C) v γ := by simpa only [e, sub_zero] using h.cov hc hq hl v
  have K := (kD.par c x.1).par q (0, x.2.1)
  --> K : Ker (mv (mv (sh (Fin 7)) c x.1) q (0, x.2.1)) (mv (mv (sh (Fin 7)) c x.1) q (0, x.2.1)) (par (par differ))
  let B (b : V3 × V3) : ℝ := par (par (par differ)) (box c q l C b.1) (box c q l C b.2)
  trans (bonds.map B).prod
  --> ⊢ W3 k k' x (box c q l C (1, 0, 0)) (box c q l C 0) = (List.map B bonds).prod
  · have ez (p k j) : rot (sh _ x.1) (box c q l C p k j) = box c q l C (p + (0, 0, 1)) k j := by
      rw [h _ (0, 0, 1, 0) (by decide), mv_zero, mv2, mv_zero, rot_eq isAct]; /-> ⊢ mv (sh (Fin 7)) c x.1 (1, 0) (box c q l C p k j) = up (up (mv (sh (Fin 7)) c x.1 (1, 0))) (box c q l C p) k j -/ rfl
    --> ez : ∀ (p : V3) (k : Fin l) (j : Fin q), rot (sh (Fin 7) x.1) (box c q l C p k j) = box c q l C (p + (0, 0, 1)) k j
    have eu (p k) : rot (mv (sh _) c x.1 (0, x.2.1)) (box c q l C p k) = box c q l C (p + (1, -1, 0)) k := by
      rw [h _ (0, 1, 0) (by decide), rot_eq (act_mv isAct ..), mv_zero]; /-> ⊢ mv (mv (sh (Fin 7)) c x.1) q (0, x.2.1) (1, 0) (box c q l C p k) = up (mv2 (Fin 7) c x.1 q (0, x.2.1) (1, 0)) (box c q l C p) k -/ rfl
    --> eu : ∀ (p : V3) (k : Fin l), rot (mv (sh (Fin 7)) c x.1 (0, x.2.1)) (box c q l C p k) = box c q l C (p + (1, -1, 0)) k
    have ew : rot (mv2 _ c x.1 q (0, x.2.1) (k, k', x.2.2)) (box c q l C 0) = box c q l C (1, 1, 0) := by
      rw [rot_eq K.a, ← h (1, 1, 0) (1, 0) (by decide), zero_add]
    --> ew : rot (mv2 (Fin 7) c x.1 q (0, x.2.1) (k, k', x.2.2)) (box c q l C 0) = box c q l C (1, 1, 0)
    simp only [W3, WR, all, cyc, lad, par, ew, eu, ez, prod_mul_distrib, bonds, List.map, List.prod_cons, List.prod_nil, B,
      Prod.mk_add_mk, zero_add, Int.reduceAdd]
    ring
  --> ⊢ (List.map B bonds).prod = if Proper C then 1 else 0
  split_ifs with H
  --> H : Proper C  ⊢ (List.map B bonds).prod = 1
  · refine List.prod_eq_one (List.forall_mem_map.2 fun b k => prod_eq_one fun _ _ => prod_eq_one fun _ _ => prod_eq_one fun _ _ => if_neg ?_)
    --> h : ∀ (v : V3) (γ : ℤ × ℤ × ℤ × Z7), base v = 0 ∧ idx v = γ → Sh (mv (mv2 (Fin 7) c x.1 q (0, x.2.1)) l (k✝, k', x.2.2)) (box c q l C) v γ
    --> b : V3 × V3;  k : b ∈ bonds;  x✝⁵ : Fin l;  x✝⁴ : x✝⁵ ∈ univ;  x✝³ : Fin q;  x✝² : x✝³ ∈ univ
    --> x✝¹ : Fin c;  x✝ : x✝¹ ∈ univ  ⊢ ¬box c q l C b.1 x✝⁵ x✝³ x✝¹ = box c q l C b.2 x✝⁵ x✝³ x✝¹
    exact (H _ ((by decide : ∀ b ∈ bonds, b.2 - b.1 ∈ steps) b k) _).trans_eq (congrArg C (by abel))
  --> H : ¬Proper C  ⊢ (List.map B bonds).prod = 0
  simp only [Proper, not_forall, not_not] at H
  --> H : ∃ x, ∃ (_ : x ∈ steps), ∃ x_1, C x_1 = C (x_1 + x)
  obtain ⟨e, k, p, H⟩ := H
  --> h : ∀ (v : V3) (γ : ℤ × ℤ × ℤ × Z7), base v = 0 ∧ idx v = γ → Sh (mv (mv2 (Fin 7) c x.1 q (0, x.2.1)) l (k✝, k', x.2.2)) (box c q l C) v γ
  --> e : V3;  k : e ∈ steps;  p : V3;  H : C p = C (p + e)
  obtain ⟨b, k, a, -, i, E⟩ := (by decide : ∀ p ∈ [(0 : V3), (1, 0, 0)], ∀ e ∈ steps, ∃ b ∈ bonds, ∃ a ∈ [b.1, b.2],
    base a = p ∧ (b = (a, a + e) ∨ b = (a + e, a))) _ (base_mem p) e k
  --> h : ∀ (v : V3) (γ : ℤ × ℤ × ℤ × Z7), base v = 0 ∧ idx v = γ → Sh (mv (mv2 (Fin 7) c x.1 q (0, x.2.1)) l (k✝¹, k', x.2.2)) (box c q l C) v γ
  --> b : V3 × V3;  k : b ∈ bonds;  a : V3;  i : base a = base p;  E : b = (a, a + e) ∨ b = (a + e, a)
  replace h := h (p - a) _ ⟨by simp [base] at i ⊢; omega, rfl⟩
  --> h : Sh (mv (mv2 (Fin 7) c x.1 q (0, x.2.1)) l (k✝¹, k', x.2.2)) (box c q l C) (p - a) (idx (p - a))
  refine List.prod_eq_zero (List.mem_map.2 ⟨b, k, ((K.par ..).inv (idx (p - a)) ..).symm.trans ((congrArg₂ _ (h _) (h _)).symm.trans ?_)⟩)
  --> ⊢ par (par (par differ)) (box c q l C (b.1 + (p - a))) (box c q l C (b.2 + (p - a))) = 0
  refine prod_eq_zero (mem_univ ⟨0, hl⟩) (prod_eq_zero (mem_univ ⟨0, hq⟩) (prod_eq_zero (mem_univ ⟨0, hc⟩) (if_pos ?_)))
  --> ⊢ box c q l C (b.1 + (p - a)) ⟨0, hl⟩ ⟨0, hq⟩ ⟨0, hc⟩ = box c q l C (b.2 + (p - a)) ⟨0, hl⟩ ⟨0, hq⟩ ⟨0, hc⟩
  obtain rfl | rfl := E <;> simp only [box, along, Nat.cast_zero, zero_smul, add_zero, add_right_comm _ e, add_sub_cancel, H]

theorem cnt_eq (k k') : ∃ n : ℕ, cnt (lat c q l k k') = n ∧ (mean fun x => mean fun y => mean fun g => ZW c x q (0, y) l (k, k', g)) = n / 343 := by
  classical
  choose Φ T E using fun t : _ × _ × _ => exists_twist (k := k) (k' := k') hc hq hl t.1 t.2.1 t.2.2
  --> Φ : (Z7 × Z7 × Z7) × (Fin l → Fin q → Fin c → Fin 7) × (Fin l → Fin q → Fin c → Fin 7) → V3 → Fin 7
  --> T : ∀ (t : (Z7 × Z7 × Z7) × (Fin l → Fin q → Fin c → Fin 7) × (Fin l → Fin q → Fin c → Fin 7)), Twist (Φ t) (lat c q l k k') t.1
  --> E : ∀ (t : (Z7 × Z7 × Z7) × (Fin l → Fin q → Fin c → Fin 7) × (Fin l → Fin q → Fin c → Fin 7)), box c q l (Φ t) (1, 0, 0) = t.2.1 ∧ box c q l (Φ t) 0 = t.2.2
  refine ⟨#{t | Proper (Φ t)}, ?_, ?_⟩
  --> ⊢ cnt (lat c q l k k') = ↑(#{t | Proper (Φ t)})
  · rw [← Set.encard_coe_eq_coe_finsetCard, ← Function.Injective.encard_image (f := Φ) fun t u e => ?_]
    --> ⊢ cnt (lat c q l k k') = (Φ '' ↑{t | Proper (Φ t)}).encard
    · refine congrArg Set.encard (Set.ext fun C => ⟨fun ⟨p, ⟨x, a⟩, ⟨y, b⟩, g, d⟩ => ?_, ?_⟩)
      --> C : V3 → Fin 7;  x✝ : C ∈ Col (lat c q l k k');  p : Proper C;  x : ZMod 7
      --> a : Sh (sh (Fin 7)) C (lat c q l k k').1 x;  y : ZMod 7;  b : Sh (sh (Fin 7)) C (lat c q l k k').2.1 y
      --> g : ZMod 7;  d : Sh (sh (Fin 7)) C (lat c q l k k').2.2 g  ⊢ C ∈ Φ '' ↑{t | Proper (Φ t)}
      · let t := ((x, y, g), box c q l C (1, 0, 0), box c q l C 0)
        suffices e : Φ t = C from ⟨t, by simpa [e], e⟩
        ext1 p
        --> p : V3  ⊢ Φ t p = C p
        have e : ∀ b ∈ [0, (1, 0, 0)], box c q l (Φ t) b = box c q l C b := by simp [E, t]
        have := (T t).cov hc hq hl p (base p)
        --> this : box c q l (Φ t) (base p + (p - base p)) = mv (mv2 (Fin 7) c t.1.1 q (0, t.1.2.1)) l (k, k', t.1.2.2) (idx p) (box c q l (Φ t) (base p))
        rw [e _ (base_mem p), ← Twist.cov (x := t.1) hc hq hl ⟨a, b, d⟩] at this
        --> this : box c q l (Φ t) (base p + (p - base p)) = box c q l C (base p + (p - base p))
        simpa only [box, along, Nat.cast_zero, zero_smul, add_zero, add_sub_cancel] using congrFun₃ this ⟨0, hl⟩ ⟨0, hq⟩ ⟨0, hc⟩
      --> C : V3 → Fin 7  ⊢ C ∈ Φ '' ↑{t | Proper (Φ t)} → C ∈ Col (lat c q l k k')
      rintro ⟨t, p, rfl⟩
      --> t : (Z7 × Z7 × Z7) × (Fin l → Fin q → Fin c → Fin 7) × (Fin l → Fin q → Fin c → Fin 7)
      --> p : t ∈ ↑{t | Proper (Φ t)}  ⊢ Φ t ∈ Col (lat c q l k k')
      exact ⟨by simpa using p, ⟨_, (T t).1⟩, ⟨_, (T t).2.1⟩, _, (T t).2.2⟩
    --> t u : (Z7 × Z7 × Z7) × (Fin l → Fin q → Fin c → Fin 7) × (Fin l → Fin q → Fin c → Fin 7)
    --> e : Φ t = Φ u  ⊢ t = u
    have f {v g g'} (a : Sh (sh _) (Φ t) v g) (b : Sh (sh _) (Φ u) v g') : g = g' := sh_free ((a 0).symm.trans (e ▸ b 0))
    exact Prod.ext (Prod.ext (f (T t).1 (T u).1) (Prod.ext (f (T t).2.1 (T u).2.1) (f (T t).2.2 (T u).2.2)))
      (Prod.ext ((E t).1.symm.trans (e ▸ (E u).1)) ((E t).2.symm.trans (e ▸ (E u).2)))
  --> ⊢ (mean fun x => mean fun y => mean fun g => ZW c x q (0, y) l (k, k', g)) = ↑(#{t | Proper (Φ t)}) / 343
  rw [← sum_boole, ← sum_congr rfl fun t _ => (T t).weight hc hq hl]
  --> ⊢ … = (∑ t, W3 k k' t.1 (box c q l (Φ t) (1, 0, 0)) (box c q l (Φ t) 0)) / 343
  simp only [E, Fintype.sum_prod_type, mean, ← sum_div, div_div]
  --> ⊢ (∑ i, ∑ i_1, ∑ x, ZW c i q (0, i_1) l (k, k', x)) / (7 * 7 * 7) = (∑ x, ∑ x_1, ∑ y, ∑ x_2, ∑ x_3, W3 k k' (x, x_1, y) x_2 x_3) / 343
  exact congrArg₂ _ rfl (by norm_num)

theorem le_bar {t : ℕ × ℕ × ℕ} (p : 0 < 2 * t.1 ∧ 0 < t.2.1 ∧ 0 < t.2.2) (h : cnt (lat c q l k k') ≤ cnt (lat (2 * t.1) t.2.1 t.2.2 0 0)) :
    (mean fun x => mean fun y => mean fun g => ZW c x q (0, y) l (k, k', g)) ≤ bar phys t.1 t.2.1 t.2.2 := by
  have ⟨n, a, b⟩ := cnt_eq hc hq hl k k'
  --> n : ℕ;  a : cnt (lat c q l k k') = ↑n
  --> b : (mean fun x => mean fun y => mean fun g => ZW c x q (0, y) l (k, k', g)) = ↑n / 343
  have ⟨m, d, e⟩ := cnt_eq p.1 p.2.1 p.2.2 0 0
  --> m : ℕ;  d : cnt (lat (2 * t.1) t.2.1 t.2.2 0 0) = ↑m
  --> e : (mean fun x => mean fun y => mean fun g => ZW (2 * t.1) x t.2.1 (0, y) t.2.2 (0, 0, g)) = ↑m / 343
  rw [a, d, Nat.cast_le] at h
  --> h : n ≤ m
  grw [b, h, ← e]
  --> ⊢ (mean fun x => mean fun y => mean fun g => ZW (2 * t.1) x t.2.1 (0, y) t.2.2 (0, 0, g)) ≤ bar phys t.1 t.2.1 t.2.2
  simp only [ZW_eq]
  --> ⊢ (mean fun x => mean fun y => mean fun g => Z3 (2 * t.1) t.2.1 t.2.2 x y g) ≤ bar phys t.1 t.2.1 t.2.2
  rfl

end

def dot (f : V3) : V3 →+ ℤ := .mk' (fun p => f.1 * p.1 + f.2.1 * p.2.1 + f.2.2 * p.2.2) fun _ _ => by simp only [Prod.fst_add, Prod.snd_add]; /-> ⊢ f.1 * (x✝¹.1 + x✝.1) + f.2.1 * (x✝¹.2.1 + x✝.2.1) + f.2.2 * (x✝¹.2.2 + x✝.2.2) = f.1 * x✝¹.1 + f.2.1 * x✝¹.2.1 + f.2.2 * x✝¹.2.2 + (f.1 * x✝.1 + f.2.1 * x✝.2.1 + f.2.2 * x✝.2.2) -/ ring

def comb (L : Lat) (k : V3) : V3 := k.1 • L.1 + k.2.1 • L.2.1 + k.2.2 • L.2.2

/-- Drops the shear if that is possible, and reflects otherwise. -/
def turn (ht : V3 →+ ℤ) (m a b v : V3) : Lat := if Mirror ht m then
  if 0 < ht v / 2 ∧ ht a = 0 ∧ ht b = 0 ∧ ht v = 2 * (ht v / 2) then (a, b, (ht v / 2) • m) else (mirror ht m a, mirror ht m b, mirror ht m v) else (a, b, v)

def move (L : Lat) (x : V3 × Lat) : Lat := turn (dot x.1) ((2 / dot x.1 x.1) • x.1) (comb L x.2.1) (comb L x.2.2.1) (comb L x.2.2.2)

lemma le_moves (xs : List (V3 × Lat)) (L) : cnt L ≤ cnt (xs.foldl move L) := by
  refine xs.foldlRecOn (motive := (cnt L ≤ cnt ·)) _ le_rfl fun L h x _ => h.trans ?_
  --> h : cnt L✝ ≤ cnt L;  x : V3 × Lat;  x✝ : x ∈ xs  ⊢ cnt L ≤ cnt (move L x)
  trans cnt (comb L x.2.1, comb L x.2.2.1, comb L x.2.2.2)
  --> ⊢ cnt L ≤ cnt (comb L x.2.1, comb L x.2.2.1, comb L x.2.2.2)
  · refine Set.encard_le_encard fun C ⟨p, a, b, v⟩ => ⟨p, ?_, ?_, ?_⟩ <;> exact ((a.smul _).add (b.smul _)).add (v.smul _)
  --> ⊢ cnt (comb L x.2.1, comb L x.2.2.1, comb L x.2.2.2) ≤ cnt (move L x)
  rw [move, turn]
  split_ifs with M h
  --> M : Mirror (dot x.1) ((2 / (dot x.1) x.1) • x.1)
  --> h : 0 < (dot x.1) (comb L x.2.2.2) / 2 ∧ (dot x.1) (comb L x.2.1) = 0 ∧ (dot x.1) (comb L x.2.2.1) = 0 ∧ (dot x.1) (comb L x.2.2.2) = 2 * ((dot x.1) (comb L x.2.2.2) / 2)
  --> ⊢ … ≤ cnt (comb L x.2.1, comb L x.2.2.1, ((dot x.1) (comb L x.2.2.2) / 2) • (2 / (dot x.1) x.1) • x.1)
  exacts [Mirror.drop M h.1 h.2.1 h.2.2.1 h.2.2.2, Mirror.flip M, le_rfl]

/-- Made by gap/routes.py. -/
def route : Fin 6 × Fin 3 → (ℕ × ℕ × ℕ) × List (V3 × Lat) := Function.uncurry
  ![![((18, 36, 6), []),
    ((3… (a table of numbers)

def slide (p : Fin 6 × Fin 3) (g : Z7) : ℤ × ℤ × Z7 := (42 * p.1, 42 * p.1 + 84 * p.2, g)

lemma route_ok : (∀ p, letI t := (route p).1; (0 < 2 * t.1 ∧ 0 < t.2.1 ∧ 0 < t.2.2) ∧
    (route p).2.foldl move (lat (2 * 18) 36 6 (42 * p.1) (42 * p.1 + 84 * p.2)) = lat (2 * t.1) t.2.1 t.2.2 0 0) ∧
    univ.1.map (route · |>.1) = {(18, 36, 6)} + 2 • {(36, 9, 12)} + 4 • {(18, 9, 24)} + 2 • {(12, 9, 36)} + 9 • {(18, 12, 18)} := by
  decide +kernel

lemma cubic_ok : ∀ a < 20, [((1, 0, 1), (-1, 0, 1), (1, -1, 0), (0, 1, 0)), ((1, 0, -1), (0, 0, 1), (1, 1, 0), (0, -1, 0)),
    ((0, 1, -1), (0, 1, 0), (0, 0, 1), (1, 0, 0))].foldl move (lat (2 * a) (2 * a) (2 * a) 0 0) = lat (2 * (2 * a)) (2 * a) a 0 0 := by
  decide +kernel

theorem grid {W : ℕ → ℕ → Z7 → Fam} (e : W 0 = phys) (H : ∀ a x b y, Moms (mv2 (Fin 7) (2 * a) x b (0, y)) (mv2 (Fin 7) (2 * a) x b (0, y))
    (ZW (2 * a) x b (0, y)) (W 1 a x 1 0 b y) (W 1 a x 1 0 b y) (W 2 a x 1 0 b y) (W 3 a x 1 0 b y) (W 3 a x 1 0 b y)) : Grid W := by
  refine ⟨fun a h ha => ?_, fun {a b} ha hb => ?_⟩
  --> a : ℕ;  h : a < 20;  ha : 0 < a  ⊢ bar (W 0) a (2 * a) (2 * a) ≤ bar (W 0) (2 * a) (2 * a) a
  · have p := Nat.mul_pos two_pos ha
    --> p : 0 < 2 * a
    refine e ▸ le_of_eq_of_le ?_ (le_bar (t := (2 * a, 2 * a, a)) p p p ⟨Nat.mul_pos two_pos p, p, ha⟩ ((le_moves _ _).trans_eq (congrArg _ (cubic_ok a h))))
    --> ⊢ bar phys a (2 * a) (2 * a) = mean fun x => mean fun y => mean fun g => ZW (2 * a) x (2 * a) (0, y) (2 * a) (0, 0, g)
    simp only [ZW_eq]
    --> ⊢ bar phys a (2 * a) (2 * a) = mean fun x => mean fun y => mean fun g => Z3 (2 * a) (2 * a) (2 * a) x y g
    rfl
  --> a b : ℕ;  ha : a = 18;  hb : b = 36
  --> ⊢ ∃ t, (∀ (x y : Z7), Mom3 W (t x y) a x b y ∧ ∀ (l : ℕ), avg (W 0 a x b y) l ≤ 18 * t x y l) ∧ (18 * mean fun x => mean fun x_1 => t x x_1 6) ≤ bar (W 0) 18 36 6 + 2 * bar (W 0) 36 9 12 + 4 * bar (W 0) 18 9 24 + 2 * bar (W 0) 12 9 36 + 9 * bar (W 0) 18 12 18
  refine ⟨fun x y l => (∑ p, mean fun g => ZW (2 * a) x b (0, y) l (slide p g)) / 18, fun x y => ⟨?_, fun l => ?_⟩, ?_⟩
  --> x y : Z7
  --> ⊢ Mom3 W ((fun x y l => (∑ p, mean fun g => ZW (2 * a) x b (0, y) l (slide p g)) / 18) x y) a x b y
  · have A := act_mv (act_mv kD.a (2 * a) x) b (0, y)
    --> A : IsAct (mv (mv (sh (Fin 7)) (2 * a) x) b (0, y))
    have s : ∀ x : Z7, (7 : ℤ) • x = 0 := by decide
    have i : IsAct fun p : _ × _ => mv2 (Fin 7) (2 * a) x b (0, y) (slide p.1 p.2) := by
      refine ⟨(show 0 = slide (Prod.fst (0 : _ × Z7)) 0 from rfl) ▸ A.zero, fun ⟨⟨i, j⟩, _⟩ ⟨⟨i', j'⟩, _⟩ f => .trans (congrFun ?_ f) (A.add ..)⟩
      --> x✝¹ x✝ : (Fin 6 × Fin 3) × Z7;  f : Fin b → Fin (2 * a) → Fin 7;  i : Fin 6;  j : Fin 3;  i' : Fin 6
      --> j' : Fin 3
      --> ⊢ mv2 (Fin 7) (2 * a) x b (0, y) (slide (((i, j), snd✝¹) + ((i', j'), snd✝)).1 (((i, j), snd✝¹) + ((i', j'), snd✝)).2) = mv (mv (sh (Fin 7)) (2 * a) x) b (0, y) (slide ((i, j), snd✝¹).1 ((i, j), snd✝¹).2 + slide ((i', j'), snd✝).1 ((i', j'), snd✝).2)
      simp only [slide, Prod.mk_add_mk]
      --> ⊢ mv2 (Fin 7) (2 * a) x b (0, y) (42 * ↑↑(i + i'), 42 * ↑↑(i + i') + 84 * ↑↑(j + j'), snd✝¹ + snd✝) = mv (mv (sh (Fin 7)) (2 * a) x) b (0, y) (42 * ↑↑i + 42 * ↑↑i', 42 * ↑↑i + 84 * ↑↑j + (42 * ↑↑i' + 84 * ↑↑j'), snd✝¹ + snd✝)
      refine mv_congr (act_mv isAct ..) (Prod.ext rfl (s y)) ?_ (mv_congr isAct (s x) ?_ rfl) <;> push_cast [ha, hb] <;> omega
    --> i : IsAct fun p => mv2 (Fin 7) (2 * a) x b (0, y) (slide p.1 p.2)
    refine H a x b y i i fun _ => ?_
    --> ⊢ … x y x✝ = (∑ g, ZW (2 * a) x b (0, y) x✝ (slide g.1 g.2)) / ↑(Fintype.card ((Fin 6 × Fin 3) × Z7))
    simp only [mean, Fintype.sum_prod_type, ← sum_div, div_div]
    --> ⊢ (∑ x_1, ∑ y_1, ∑ x_2, ZW (2 * a) x b (0, y) x✝ (slide (x_1, y_1) x_2)) / (7 * 18) = (∑ x_1, ∑ y_1, ∑ x_2, ZW (2 * a) x b (0, y) x✝ (slide (x_1, y_1) x_2)) / …
    exact congrArg₂ _ rfl (by norm_num)
  --> x y : Z7;  l : ℕ
  --> ⊢ avg (W 0 a x b y) l ≤ 18 * (fun x y l => (∑ p, mean fun g => ZW (2 * a) x b (0, y) l (slide p g)) / 18) x y l
  · rw [mul_div_cancel₀ _ (by norm_num), e]
    --> ⊢ avg (phys a x b y) l ≤ ∑ p, mean fun g => ZW (2 * a) x b (0, y) l (slide p g)
    grw [← single_le_sum (fun p _ => (mean_const 0).ge.trans (mean_le fun g => (ring3 (2 * a) x b (0, y)).pos l (slide p g))) (mem_univ 0)
      (f := fun p => mean fun g => ZW (2 * a) x b (0, y) l (slide p g))]
    --> ⊢ avg (phys a x b y) l ≤ mean fun g => ZW (2 * a) x b (0, y) l (slide 0 g)
    exact mean_le fun g => by rw [show slide 0 g = (0, 0, g) from rfl, ZW_eq, phys]
  --> ⊢ (18 * mean fun x => mean fun x_1 => (fun x y l => (∑ p, mean fun g => ZW (2 * a) x b (0, y) l (slide p g)) / 18) x x_1 6) ≤ …
  have E (B : ℕ → ℕ → ℕ → ℝ) : ∑ p, B (route p).1.1 (route p).1.2.1 (route p).1.2.2 =
      B 18 36 6 + 2 * B 36 9 12 + 4 * B 18 9 24 + 2 * B 12 9 36 + 9 * B 18 12 18 := by
    simpa [Multiset.map_nsmul, Multiset.sum_nsmul, add_assoc] using congrArg (·.map (fun t => B t.1 t.2.1 t.2.2) |>.sum) route_ok.2
  have S (F : Z7 → Fin 6 × Fin 3 → ℝ) : (mean fun x => ∑ p, F x p) = ∑ p, mean (F · p) := by simp only [mean, ← sum_div]; /-> ⊢ (∑ x, ∑ p, F x p) / 7 = (∑ i, ∑ x, F x i) / 7 -/ rw [sum_comm]
  rw [← E, e]
  --> ⊢ … ≤ ∑ p, bar phys (route p).1.1 (route p).1.2.1 (route p).1.2.2
  simp only [← mean_mul, mul_div_cancel₀ _ (by simp : (18 : ℝ) ≠ 0), S, slide]
  --> ⊢ (∑ p, mean fun x => mean fun x_1 => mean fun g => ZW (2 * a) x b (0, x_1) 6 (42 * ↑↑p.1, 42 * ↑↑p.1 + 84 * ↑↑p.2, g)) ≤ …
  refine sum_le_sum fun p _ => le_bar (by omega) (by omega) (by omega) (route_ok.1 p).1 ?_
  --> p : Fin 6 × Fin 3;  x✝ : p ∈ univ
  --> ⊢ cnt (lat (2 * a) b 6 (42 * ↑↑p.1) (42 * ↑↑p.1 + 84 * ↑↑p.2)) ≤ cnt (lat (2 * (route p).1.1) (route p).1.2.1 (route p).1.2.2 0 0)
  rw [← (route_ok.1 p).2, ha, hb]
  --> ⊢ cnt (lat (2 * 18) 36 6 (42 * ↑↑p.1) (42 * ↑↑p.1 + 84 * ↑↑p.2)) ≤ cnt (List.foldl move (lat (2 * 18) 36 6 (42 * ↑↑p.1) (42 * ↑↑p.1 + 84 * ↑↑p.2)) (route p).2)
  apply le_moves

end Torus
end

section -- Model.Limit
/-! The tori have the entropy of the cubes: pack cubes into a torus, with gaps, and colour the gaps greedily. -/

namespace Model

open Filter

variable {V W : Type} [Fintype V] [Fintype W] {R : V → V → Prop}

noncomputable def ncol (R : V → V → Prop) : ℕ := Nat.card {c : V → Fin 7 // ∀ x y, R x y → c x ≠ c y}

structure Six (R : V → V → Prop) : Prop where
  symm : ∀ x y, R x y → R y x
  irr : ∀ x, ¬R x x
  deg : ∀ x, ∃ l : List V, l.length = 6 ∧ ∀ y, R x y → y ∈ l

omit [Fintype V] in
theorem Six.extend (h : Six R) (T : Finset V) (c : V → Fin 7) (hc : ∀ x ∉ T, ∀ y ∉ T, R x y → c x ≠ c y) :
    ∃ d : V → Fin 7, (∀ x y, R x y → d x ≠ d y) ∧ ∀ x ∉ T, d x = c x := by
  classical
  induction T using Finset.induction generalizing c with
  --> hc : ∀ x ∉ ∅, ∀ y ∉ ∅, R x y → c x ≠ c y
  --> ⊢ ∃ d, (∀ (x y : V), R x y → d x ≠ d y) ∧ ∀ x ∉ ∅, d x = c x
  | empty => exact ⟨c, by simpa using hc⟩
  | insert v T _ ih =>
    --> v : V;  a✝ : v ∉ T
    --> ih : ∀ (c : V → Fin 7), (∀ x ∉ T, ∀ y ∉ T, R x y → c x ≠ c y) → ∃ d, (∀ (x y : V), R x y → d x ≠ d y) ∧ ∀ x ∉ T, d x = c x
    --> hc : ∀ x ∉ insert v T, ∀ y ∉ insert v T, R x y → c x ≠ c y
    --> ⊢ ∃ d, (∀ (x y : V), R x y → d x ≠ d y) ∧ ∀ x ∉ insert v T, d x = c x
    obtain ⟨l, h1, h2⟩ := h.deg v
    --> l : List V;  h1 : l.length = 6;  h2 : ∀ (y : V), R v y → y ∈ l
    obtain ⟨a, -, ha⟩ := Finset.exists_mem_notMem_of_card_lt_card (s := (l.map c).toFinset) (t := .univ)
      ((List.toFinset_card_le _).trans_lt (by simp [h1]))
    --> a : Fin 7;  ha : a ∉ (List.map c l).toFinset
    have h3 (y) (hy : R v y) : c y ≠ a := fun e => ha (by simpa using ⟨y, h2 y hy, e⟩)
    obtain ⟨d, d1, d2⟩ := ih (fun x => if x = v then a else c x) fun x hx y hy r => by
      --> x : V;  hx : x ∉ T;  y : V;  hy : y ∉ T;  r : R x y
      --> ⊢ (if x = v then a else c x) ≠ if y = v then a else c y
      split_ifs with e f f
      --> e : x = v;  f : y = v  ⊢ a ≠ a
      · subst e f; /-> hx : y ∉ T;  r : R y y;  hc : ∀ x ∉ insert y T, ∀ y_1 ∉ insert y T, R x y_1 → c x ≠ c y_1;  h2 : ∀ (y_1 : V), R y y_1 → y_1 ∈ l;  h3 : ∀ (y_1 : V), R y y_1 → c y_1 ≠ a -/ exact (h.irr _ r).elim
      --> e : x = v;  f : ¬y = v  ⊢ a ≠ c y
      · subst e; /-> hc : ∀ x_1 ∉ insert x T, ∀ y ∉ insert x T, R x_1 y → c x_1 ≠ c y;  h2 : ∀ (y : V), R x y → y ∈ l;  h3 : ∀ (y : V), R x y → c y ≠ a;  f : ¬y = x -/ exact (h3 _ r).symm
      --> e : ¬x = v;  f : y = v  ⊢ c x ≠ a
      · subst f; /-> hc : ∀ x ∉ insert y T, ∀ y_1 ∉ insert y T, R x y_1 → c x ≠ c y_1;  h2 : ∀ (y_1 : V), R y y_1 → y_1 ∈ l;  h3 : ∀ (y_1 : V), R y y_1 → c y_1 ≠ a;  e : ¬x = y -/ exact h3 _ (h.symm _ _ r)
      --> e : ¬x = v;  f : ¬y = v  ⊢ c x ≠ c y
      · exact hc x (by simp [e, hx]) y (by simp [f, hy]) r
    --> d : V → Fin 7;  d1 : ∀ (x y : V), R x y → d x ≠ d y;  d2 : ∀ x ∉ T, d x = if x = v then a else c x
    refine ⟨d, d1, fun x hx => ?_⟩
    --> x : V;  hx : x ∉ insert v T
    rw [Finset.mem_insert, not_or] at hx
    --> hx : ¬x = v ∧ x ∉ T
    rw [d2 x hx.2, if_neg hx.1]

theorem Six.sub (h : Six R) {f : W → V} (hf : f.Injective) :
    Real.log (ncol fun a b => R (f a) (f b)) ≤ Real.log (ncol R) ∧ Real.log (ncol R) ≤
      Real.log (ncol fun a b => R (f a) (f b)) + (Fintype.card V - Fintype.card W) * Real.log 7 := by
  classical
  have h0 : 0 < ncol R := by
    obtain ⟨d, hd, -⟩ := h.extend .univ 0 (by simp)
    --> d : V → Fin 7;  hd : ∀ (x y : V), R x y → d x ≠ d y
    exact Nat.card_pos_iff.2 ⟨⟨d, hd⟩, inferInstance⟩
  have h1 : (ncol fun a b => R (f a) (f b)) ≤ ncol R := by
    refine Nat.card_le_card_of_surjective (fun c => ⟨c.1 ∘ f, fun _ _ => c.2 _ _⟩) fun c => ?_
    --> c : { c // ∀ (x y : W), (fun a b => R (f a) (f b)) x y → c x ≠ c y }
    --> ⊢ ∃ a, (fun c => ⟨↑c ∘ f, ⋯⟩) a = c
    obtain ⟨d, d1, d2⟩ := h.extend (Finset.univ.image f)ᶜ (f.extend c.1 0)
      (by simpa [hf.extend_apply] using c.2)
    --> d : V → Fin 7;  d1 : ∀ (x y : V), R x y → d x ≠ d y
    --> d2 : ∀ x ∉ (Finset.image f Finset.univ)ᶜ, d x = Function.extend f (↑c) 0 x
    exact ⟨⟨d, d1⟩, Subtype.ext (funext (by simpa [hf.extend_apply] using d2))⟩
  have h2 : ncol R ≤ (ncol fun a b => R (f a) (f b)) * 7 ^ (Fintype.card V - Fintype.card W) := by
    have : 7 ^ (Fintype.card V - Fintype.card W) = Nat.card (↥(Finset.univ.image f)ᶜ → Fin 7) := by
      rw [Nat.card_fun, Nat.card_fin, Nat.card_eq_finsetCard, Finset.card_compl,
        Finset.card_image_of_injective _ hf, Finset.card_univ]
    rw [this, ncol, ncol, ← Nat.card_prod]
    --> ⊢ Nat.card { c // ∀ (x y : V), R x y → c x ≠ c y } ≤ Nat.card ({ c // ∀ (x y : W), R (f x) (f y) → c x ≠ c y } × (↥(Finset.image f Finset.univ)ᶜ → Fin 7))
    refine Nat.card_le_card_of_injective (fun c => (⟨c.1 ∘ f, fun _ _ => c.2 _ _⟩, fun x => c.1 x))
      fun c d e => Subtype.ext (funext fun x => ?_)
    --> c d : { c // ∀ (x y : V), R x y → c x ≠ c y }
    --> e : (fun c => (⟨↑c ∘ f, ⋯⟩, fun x => ↑c ↑x)) c = (fun c => (⟨↑c ∘ f, ⋯⟩, fun x => ↑c ↑x)) d;  x : V
    --> ⊢ ↑c x = ↑d x
    by_cases hx : ∃ a, f a = x
    --> hx : ∃ a, f a = x
    · obtain ⟨a, rfl⟩ := hx
      --> a : W  ⊢ ↑c (f a) = ↑d (f a)
      exact congrArg (·.1.1 a) e
    --> hx : ¬∃ a, f a = x
    · exact congrArg (·.2 ⟨x, by simpa using hx⟩) e
  have h3 := Nat.pos_of_mul_pos_right (h0.trans_le h2)
  --> h3 : 0 < ncol fun a b => R (f a) (f b)
  refine ⟨Real.log_le_log (mod_cast h3) (mod_cast h1), ?_⟩
  --> ⊢ Real.log ↑(ncol R) ≤ Real.log ↑(ncol fun a b => R (f a) (f b)) + (↑(Fintype.card V) - ↑(Fintype.card W)) * Real.log 7
  rw [← Nat.cast_sub (Fintype.card_le_of_injective _ hf), ← Real.log_pow,
    ← Real.log_mul (mod_cast h3.ne') (by positivity)]
  --> ⊢ Real.log ↑(ncol R) ≤ Real.log (↑(ncol fun a b => R (f a) (f b)) * 7 ^ (Fintype.card V - Fintype.card W))
  exact Real.log_le_log (mod_cast h0) (mod_cast h2)

theorem log_ncol : Real.log (ncol R) ≤ Fintype.card V * Real.log 7 := by
  rcases (ncol R).eq_zero_or_pos with h | h
  --> h : ncol R = 0
  · rw [h, Nat.cast_zero, Real.log_zero]; /-> ⊢ 0 ≤ ↑(Fintype.card V) * Real.log 7 -/ positivity
  --> h : ncol R > 0
  have : ncol R ≤ 7 ^ Fintype.card V := (Finite.card_subtype_le _).trans (by simp [Nat.card_fun])
  rw [← Real.log_pow]
  --> ⊢ Real.log ↑(ncol R) ≤ Real.log (7 ^ Fintype.card V)
  exact Real.log_le_log (mod_cast h) (mod_cast this)

omit [Fintype V] in
theorem ncol_prod : (ncol fun a b : W × V => b.1 = a.1 ∧ R a.2 b.2) = ncol R ^ Fintype.card W := by
  rw [ncol, ncol, ← Nat.card_eq_fintype_card, ← Nat.card_fun]
  --> ⊢ Nat.card { c // ∀ (x y : W × V), y.1 = x.1 ∧ R x.2 y.2 → c x ≠ c y } = Nat.card (W → { c // ∀ (x y : V), R x y → c x ≠ c y })
  exact Nat.card_congr ⟨fun c w => ⟨fun v => c.1 (w, v), fun _ _ h => c.2 _ _ ⟨rfl, h⟩⟩,
    fun c => ⟨fun a => (c a.1).1 a.2, fun a b h => by simpa only [h.1] using (c a.1).2 _ _ h.2⟩,
    fun _ => rfl, fun _ => rfl⟩

variable {n : ℕ}

abbrev Tor (n : ℕ) := Fin 2 × Fin n × Fin n × Fin (2 * n)

def Dir : Tor n → Tor n → Prop
  | (s, k, j, i), (s', k', j', i') => s' = s ∧ k' = k ∧ j' = j ∧ i' = nx i ∨
    s = 1 ∧ s' = 0 ∧ i' = i ∧ (k' = k ∨ k' = nx k) ∧ (j' = j ∨ j' = nx j)

def Adj (x y : Tor n) : Prop := Dir x y ∨ Dir y x

theorem six : Six (Adj (n := n)) := by
  refine ⟨fun _ _ => Or.symm, fun (s, k, j, i) => ?_, fun (s, k, j, i) => ?_⟩
  --> x✝ : Tor n;  s : Fin 2;  k j : Fin n;  i : Fin (2 * n)  ⊢ ¬Adj (s, k, j, i) (s, k, j, i)
  · simp only [Adj, Dir, or_self, eq_nx i i, true_and, true_or, and_true]
    --> ⊢ ¬((↑i = ↑i + 1 ∨ ↑i + 2 * n = ↑i + 1) ∨ s = 1 ∧ s = 0)
    omega
  --> x✝ : Tor n;  s : Fin 2;  k j : Fin n;  i : Fin (2 * n)
  --> ⊢ ∃ l, l.length = 6 ∧ ∀ (y : Tor n), Adj (s, k, j, i) y → y ∈ l
  obtain ⟨k, rfl⟩ := nx_bij.2 k
  --> ⊢ ∃ l, l.length = 6 ∧ ∀ (y : Tor n), Adj (s, nx k, j, i) y → y ∈ l
  obtain ⟨j, rfl⟩ := nx_bij.2 j
  --> ⊢ ∃ l, l.length = 6 ∧ ∀ (y : Tor n), Adj (s, nx k, nx j, i) y → y ∈ l
  obtain ⟨i, rfl⟩ := nx_bij.2 i
  --> ⊢ ∃ l, l.length = 6 ∧ ∀ (y : Tor n), Adj (s, nx k, nx j, nx i) y → y ∈ l
  obtain rfl | rfl : s = 0 ∨ s = 1 := by omega
  --> ⊢ ∃ l, l.length = 6 ∧ ∀ (y : Tor n), Adj (0, nx k, nx j, nx i) y → y ∈ l
  on_goal 1 => refine ⟨[(0, nx k, nx j, i), (0, nx k, nx j, nx (nx i)), (1, nx k, nx j, nx i),
    (1, k, nx j, nx i), (1, nx k, j, nx i), (1, k, j, nx i)], rfl, fun (s', k', j', i') => ?_⟩
  on_goal 2 => refine ⟨[(1, nx k, nx j, i), (1, nx k, nx j, nx (nx i)), (0, nx k, nx j, nx i),
    (0, nx (nx k), nx j, nx i), (0, nx k, nx (nx j), nx i), (0, nx (nx k), nx (nx j), nx i)], rfl,
    fun (s', k', j', i') => ?_⟩
  --> s' : Fin 2;  k' j' : Fin n;  i' : Fin (2 * n)
  --> ⊢ Adj (0, nx k, nx j, nx i) (s', k', j', i') → (s', k', j', i') ∈ [(0, nx k, nx j, i), (0, nx k, nx j, nx (nx i)), (1, nx k, nx j, nx i), (1, k, nx j, nx i), (1, nx k, j, nx i), (1, k, j, nx i)]
  all_goals
    simp only [Adj, Dir, nx_bij.1.eq_iff, zero_ne_one, one_ne_zero, false_and, and_false, or_false, true_and]
  --> ⊢ s' = 0 ∧ k' = nx k ∧ j' = nx j ∧ i' = nx (nx i) ∨ 0 = s' ∧ nx k = k' ∧ nx j = j' ∧ i = i' ∨ s' = 1 ∧ nx i = i' ∧ (nx k = k' ∨ k = k') ∧ (nx j = j' ∨ j = j') → …
  · rintro (⟨rfl, rfl, rfl, rfl⟩ | ⟨rfl, rfl, rfl, rfl⟩ | ⟨rfl, rfl, rfl | rfl, rfl | rfl⟩) <;> simp
  --> ⊢ (s' = 1 ∧ k' = nx k ∧ j' = nx j ∧ i' = nx (nx i) ∨ s' = 0 ∧ i' = nx i ∧ (k' = nx k ∨ k' = nx (nx k)) ∧ (j' = nx j ∨ j' = nx (nx j))) ∨ 1 = s' ∧ nx k = k' ∧ nx j = j' ∧ i = i' → (s', k', j', i') ∈ [(1, nx k, nx j, i), (1, nx k, nx j, nx (nx i)), (0, nx k, nx j, nx i), (0, nx (nx k), nx j, nx i), (0, nx k, nx (nx j), nx i), (0, nx (nx k), nx (nx j), nx i)]
  · rintro ((⟨rfl, rfl, rfl, rfl⟩ | ⟨rfl, rfl, rfl | rfl, rfl | rfl⟩) | ⟨rfl, rfl, rfl, rfl⟩) <;> simp

theorem Z3_ncol : Z3 (2 * n) n n 0 0 0 = ncol (Adj (n := n)) := by
  classical
  obtain ⟨I, hI⟩ : ∃ I : Prop → ℝ, ∀ p [Decidable p], (if p then 1 else 0) = I p :=
    ⟨fun p => if p then 1 else 0, fun p _ => by congr⟩
  have hd (a b) : (Slab.differ a b : ℝ) = I (a ≠ b) := by simp [Slab.differ, ← hI]
  have hm (p q) : I p * I q = I (p ∧ q) := by rw [← hI, ← hI, ite_zero_mul_ite_zero, mul_one, hI]
  have hp (m) (p : Fin m → Prop) : ∏ i, I (p i) = I (∀ i, p i) := by
    conv_lhs => simp only [← hI]
    --> ⊢ (∏ x, if p x then 1 else 0) = I (∀ (i : Fin m), p i)
    rw [Fintype.prod_boole, @hI _ (_)]
  rw [ncol, Nat.card_eq_fintype_card, Fintype.card_subtype, Finset.natCast_card_filter, Z3,
    ← Fintype.sum_prod_type']
  refine (Fintype.sum_bijective (fun c => (fun k j i => c (1, k, j, i), fun k j i => c (0, k, j, i)))
    (Function.bijective_iff_has_inverse.2 ⟨fun x v => ![x.2, x.1] v.1 v.2.1 v.2.2.1 v.2.2.2,
      fun c => funext fun (s, v) => by fin_cases s <;> rfl, fun _ => rfl⟩) _ _ fun c => ?_).symm
  --> c : Tor n → Fin 7  ⊢ (long)
  simp only [tw_zero, shift_zero, Equiv.Perm.one_apply, hd, hm, hp, hI]
  --> ⊢ I (∀ (x y : Tor n), Adj x y → c x ≠ c y) = I (∀ (i i_1 : Fin n) (i_2 : Fin (2 * n)), (c (1, i, i_1, i_2) ≠ c (1, i, i_1, nx i_2) ∧ c (0, i, i_1, i_2) ≠ c (0, i, i_1, nx i_2)) ∧ (c (1, i, i_1, i_2) ≠ c (0, i, i_1, i_2) ∧ c (1, i, i_1, i_2) ≠ c (0, i, nx i_1, i_2)) ∧ c (1, i, i_1, i_2) ≠ c (0, nx i, i_1, i_2) ∧ c (1, i, i_1, i_2) ≠ c (0, nx i, nx i_1, i_2))
  refine congrArg I (propext ⟨fun h k j i => ?_, fun h => ?_⟩)
  --> h : ∀ (x y : Tor n), Adj x y → c x ≠ c y;  k j : Fin n;  i : Fin (2 * n)
  --> ⊢ (c (1, k, j, i) ≠ c (1, k, j, nx i) ∧ c (0, k, j, i) ≠ c (0, k, j, nx i)) ∧ (c (1, k, j, i) ≠ c (0, k, j, i) ∧ c (1, k, j, i) ≠ c (0, k, nx j, i)) ∧ c (1, k, j, i) ≠ c (0, nx k, j, i) ∧ c (1, k, j, i) ≠ c (0, nx k, nx j, i)
  · and_intros <;> exact h _ _ (.inl (by simp [Dir]))
  --> h : ∀ (i i_1 : Fin n) (i_2 : Fin (2 * n)), (c (1, i, i_1, i_2) ≠ c (1, i, i_1, nx i_2) ∧ c (0, i, i_1, i_2) ≠ c (0, i, i_1, nx i_2)) ∧ (c (1, i, i_1, i_2) ≠ c (0, i, i_1, i_2) ∧ c (1, i, i_1, i_2) ≠ c (0, i, nx i_1, i_2)) ∧ c (1, i, i_1, i_2) ≠ c (0, nx i, i_1, i_2) ∧ c (1, i, i_1, i_2) ≠ c (0, nx i, nx i_1, i_2)
  --> ⊢ ∀ (x y : Tor n), Adj x y → c x ≠ c y
  have : ∀ x y, Dir x y → c x ≠ c y := by
    rintro ⟨s, k, j, i⟩ ⟨s', k', j', i'⟩
    --> s : Fin 2;  k j : Fin n;  i : Fin (2 * n);  s' : Fin 2;  k' j' : Fin n;  i' : Fin (2 * n)
    --> ⊢ Dir (s, k, j, i) (s', k', j', i') → c (s, k, j, i) ≠ c (s', k', j', i')
    obtain ⟨⟨_, _⟩, ⟨_, _⟩, _, _⟩ := h k j i
    --> left✝² : c (1, k, j, i) ≠ c (1, k, j, nx i);  right✝² : c (0, k, j, i) ≠ c (0, k, j, nx i)
    --> left✝¹ : c (1, k, j, i) ≠ c (0, k, j, i);  right✝¹ : c (1, k, j, i) ≠ c (0, k, nx j, i)
    --> left✝ : c (1, k, j, i) ≠ c (0, nx k, j, i);  right✝ : c (1, k, j, i) ≠ c (0, nx k, nx j, i)
    rintro (⟨rfl, rfl, rfl, rfl⟩ | ⟨rfl, rfl, rfl, rfl | rfl, rfl | rfl⟩)
    --> left✝² : c (1, k', j', i) ≠ c (1, k', j', nx i);  right✝² : c (0, k', j', i) ≠ c (0, k', j', nx i)
    --> left✝¹ : c (1, k', j', i) ≠ c (0, k', j', i);  right✝¹ : c (1, k', j', i) ≠ c (0, k', nx j', i)
    --> left✝ : c (1, k', j', i) ≠ c (0, nx k', j', i);  right✝ : c (1, k', j', i) ≠ c (0, nx k', nx j', i)
    --> ⊢ c (s', k', j', i) ≠ c (s', k', j', nx i)
    on_goal 1 => fin_cases s'
    --> ⊢ c ((fun i => i) ⟨0, ⋯⟩, k', j', i) ≠ c ((fun i => i) ⟨0, ⋯⟩, k', j', nx i)
    all_goals assumption
  exact fun x y r => r.elim (this _ _) fun r => (this _ _ r).symm

/-- `v` is the image of the lattice point `x`. -/
def Over (v : Tor n) (x : Problem.Site) : Prop :=
  ∃ a b : ℤ, (a = 0 ∨ a = n) ∧ (b = 0 ∨ b = n) ∧ x 0 = v.2.1.val + a + (v.2.2.1.val - b) + v.1.val ∧
    x 1 = v.2.1.val + a - (v.2.2.1.val - b) ∧ x 2 = v.2.2.2.val

def wid : Fin 3 → ℕ | 0 => 2 | 1 => 1 | 2 => 2

def Box (n : ℕ) (x : Problem.Site) : Prop := ∀ d, 0 ≤ x d ∧ x d + 1 < wid d * n

theorem all3 {p : Fin 3 → Prop} : (∀ d, p d) ↔ p 0 ∧ p 1 ∧ p 2 := by simp [Fin.forall_fin_succ]

theorem ex3 {p : Fin 3 → Prop} : (∃ d, p d) ↔ p 0 ∨ p 1 ∨ p 2 := by simp [Fin.exists_fin_succ]

variable {x y : Problem.Site} {v w : Tor n}

theorem Box.over (h : Box n x) : ∃ v : Tor n, Over v x := by
  simp only [Box, all3, wid] at h
  --> h : (0 ≤ x 0 ∧ x 0 + 1 < ↑2 * ↑n) ∧ (0 ≤ x 1 ∧ x 1 + 1 < ↑1 * ↑n) ∧ 0 ≤ x 2 ∧ x 2 + 1 < ↑2 * ↑n
  obtain ⟨s, hs⟩ : ∃ s : Fin 2, (x 0 + x 1) % 2 = s.val := ⟨⟨((x 0 + x 1) % 2).toNat, by omega⟩, by simp only; /-> ⊢ (x 0 + x 1) % 2 = ↑((x 0 + x 1) % 2).toNat -/ omega⟩
  have e (t : ℤ) (h1 : 0 ≤ t) (h2 : t < 2 * n) : ∃ k : Fin n, k.val = t ∨ k.val + n = t := by
    by_cases h : t < n
    --> h : t < ↑n
    · exact ⟨⟨t.toNat, by omega⟩, by simp only; /-> ⊢ ↑t.toNat = t ∨ ↑t.toNat + ↑n = t -/ omega⟩
    --> h : ¬t < ↑n
    · exact ⟨⟨(t - n).toNat, by omega⟩, by simp only; /-> ⊢ ↑(t - ↑n).toNat = t ∨ ↑(t - ↑n).toNat + ↑n = t -/ omega⟩
  obtain ⟨k, hk⟩ := e ((x 0 + x 1) / 2) (by omega) (by omega)
  --> k : Fin n;  hk : ↑↑k = (x 0 + x 1) / 2 ∨ ↑↑k + ↑n = (x 0 + x 1) / 2
  obtain ⟨j, hj⟩ := e ((x 0 + x 1) / 2 - x 1 + n) (by omega) (by omega)
  --> j : Fin n;  hj : ↑↑j = (x 0 + x 1) / 2 - x 1 + ↑n ∨ ↑↑j + ↑n = (x 0 + x 1) / 2 - x 1 + ↑n
  refine ⟨(s, k, j, ⟨(x 2).toNat, by omega⟩), (x 0 + x 1) / 2 - k.val, j.val + x 1 - (x 0 + x 1) / 2,
    by omega, by omega, ?_, ?_, ?_⟩ <;> simp only <;> omega

theorem Over.inj (hx : Box n x) (hy : Box n y) (hv : Over v x) (hw : Over v y) : y = x := by
  obtain ⟨a, b, ha, hb, hv⟩ := hv
  --> a b : ℤ;  ha : a = 0 ∨ a = ↑n;  hb : b = 0 ∨ b = ↑n
  --> hv : x 0 = ↑↑v.2.1 + a + (↑↑v.2.2.1 - b) + ↑↑v.1 ∧ x 1 = ↑↑v.2.1 + a - (↑↑v.2.2.1 - b) ∧ x 2 = ↑↑v.2.2.2
  obtain ⟨a', b', ha', hb', hw⟩ := hw
  --> a' b' : ℤ;  ha' : a' = 0 ∨ a' = ↑n;  hb' : b' = 0 ∨ b' = ↑n
  --> hw : y 0 = ↑↑v.2.1 + a' + (↑↑v.2.2.1 - b') + ↑↑v.1 ∧ y 1 = ↑↑v.2.1 + a' - (↑↑v.2.2.1 - b') ∧ y 2 = ↑↑v.2.2.2
  simp only [Box, funext_iff, all3, wid] at hx hy ⊢
  --> hx : (0 ≤ x 0 ∧ x 0 + 1 < ↑2 * ↑n) ∧ (0 ≤ x 1 ∧ x 1 + 1 < ↑1 * ↑n) ∧ 0 ≤ x 2 ∧ x 2 + 1 < ↑2 * ↑n
  --> hy : (0 ≤ y 0 ∧ y 0 + 1 < ↑2 * ↑n) ∧ (0 ≤ y 1 ∧ y 1 + 1 < ↑1 * ↑n) ∧ 0 ≤ y 2 ∧ y 2 + 1 < ↑2 * ↑n
  --> ⊢ y 0 = x 0 ∧ y 1 = x 1 ∧ y 2 = x 2
  have : a = a' := by omega
  have : b = b' := by clear ha ha'; omega
  exact ⟨by omega, by omega, by omega⟩

theorem Over.adj (hx : Box n x) (hy : Box n y) (hv : Over v x) (hw : Over w y) :
    (Dir v w → (∃ d, y = x + Pi.single d 1) ∨ ∃ d, x = y + Pi.single d 1) ∧
    ((∃ d, y = x + Pi.single d 1) → Adj v w) := by
  obtain ⟨s, k, j, i⟩ := v
  --> s : Fin 2;  k j : Fin n;  i : Fin (2 * n);  hv : Over (s, k, j, i) x
  --> ⊢ (Dir (s, k, j, i) w → …) ∧ ((∃ d, y = x + Pi.single d 1) → Adj (s, k, j, i) w)
  obtain ⟨s', k', j', i'⟩ := w
  --> s' : Fin 2;  k' j' : Fin n;  i' : Fin (2 * n);  hw : Over (s', k', j', i') y
  --> ⊢ (Dir (s, k, j, i) (s', k', j', i') → …) ∧ ((∃ d, y = x + Pi.single d 1) → Adj (s, k, j, i) (s', k', j', i'))
  have e (x y : Problem.Site) : (∃ d, y = x + Pi.single d 1) ↔ y 0 = x 0 + 1 ∧ y 1 = x 1 ∧ y 2 = x 2 ∨
      y 0 = x 0 ∧ y 1 = x 1 + 1 ∧ y 2 = x 2 ∨ y 0 = x 0 ∧ y 1 = x 1 ∧ y 2 = x 2 + 1 := by
    simp [funext_iff, all3, ex3]
  obtain ⟨a, b, ha, hb, hv⟩ := hv
  --> a b : ℤ;  ha : a = 0 ∨ a = ↑n;  hb : b = 0 ∨ b = ↑n
  --> hv : x 0 = ↑↑(s, k, j, i).2.1 + a + (↑↑(s, k, j, i).2.2.1 - b) + ↑↑(s, k, j, i).1 ∧ x 1 = ↑↑(s, k, j, i).2.1 + a - (↑↑(s, k, j, i).2.2.1 - b) ∧ x 2 = ↑↑(s, k, j, i).2.2.2
  obtain ⟨a', b', ha', hb', hw⟩ := hw
  --> a' b' : ℤ;  ha' : a' = 0 ∨ a' = ↑n;  hb' : b' = 0 ∨ b' = ↑n
  --> hw : y 0 = ↑↑(s', k', j', i').2.1 + a' + (↑↑(s', k', j', i').2.2.1 - b') + ↑↑(s', k', j', i').1 ∧ y 1 = ↑↑(s', k', j', i').2.1 + a' - (↑↑(s', k', j', i').2.2.1 - b') ∧ y 2 = ↑↑(s', k', j', i').2.2.2
  simp only [Box, all3, wid] at hx hy hv hw
  --> hv : x 0 = ↑↑k + a + (↑↑j - b) + ↑↑s ∧ x 1 = ↑↑k + a - (↑↑j - b) ∧ x 2 = ↑↑i
  --> hw : y 0 = ↑↑k' + a' + (↑↑j' - b') + ↑↑s' ∧ y 1 = ↑↑k' + a' - (↑↑j' - b') ∧ y 2 = ↑↑i'
  --> hx : (0 ≤ x 0 ∧ x 0 + 1 < ↑2 * ↑n) ∧ (0 ≤ x 1 ∧ x 1 + 1 < ↑1 * ↑n) ∧ 0 ≤ x 2 ∧ x 2 + 1 < ↑2 * ↑n
  --> hy : (0 ≤ y 0 ∧ y 0 + 1 < ↑2 * ↑n) ∧ (0 ≤ y 1 ∧ y 1 + 1 < ↑1 * ↑n) ∧ 0 ≤ y 2 ∧ y 2 + 1 < ↑2 * ↑n
  simp only [e, Adj, Dir, eq_nx]
  have z {t : ℤ} (h : (n : ℤ) ∣ t) (h1 : -n < t) (h2 : t < n) : t = 0 :=
    Int.eq_zero_of_abs_lt_dvd h (abs_lt.2 ⟨h1, h2⟩)
  have d {t : ℤ} : t = 0 ∨ t = n → (n : ℤ) ∣ t := by rintro (rfl | rfl) <;> simp
  constructor
  · have key (p q : ℤ) (hp : 0 ≤ p ∧ p ≤ 1 ∧ 0 ≤ q ∧ q ≤ 1 ∧ p + q + s'.val ≤ 1 + s.val)
        (h1 : k.val + p - k'.val = 0 ∨ k.val + p - k'.val = n)
        (h2 : j.val + q - j'.val = 0 ∨ j.val + q - j'.val = n) :
        k.val + p - k'.val + (a - a') = 0 ∧ k.val + p - k'.val + (a - a') - (j.val + q - j'.val - (b - b')) = 0 := by
      have d1 := (d h1).add ((d ha).sub (d ha'))
      --> d1 : ↑n ∣ ↑↑k + p - ↑↑k' + (a - a')
      have d2 := (d h2).sub ((d hb).sub (d hb'))
      --> d2 : ↑n ∣ ↑↑j + q - ↑↑j' - (b - b')
      have := z (d1.sub d2) (by omega) (by omega)
      --> this : ↑↑k + p - ↑↑k' + (a - a') - (↑↑j + q - ↑↑j' - (b - b')) = 0
      exact ⟨z d1 (by omega) (by omega), this⟩
    clear ha hb ha' hb'
    rintro (⟨rfl, rfl, rfl, h⟩ | ⟨rfl, rfl, rfl, rfl | h, rfl | h'⟩)
    --> h : ↑i' = ↑i + 1 ∨ ↑i' + 2 * n = ↑i + 1
    --> hv : x 0 = ↑↑k' + a + (↑↑j' - b) + ↑↑s' ∧ x 1 = ↑↑k' + a - (↑↑j' - b) ∧ x 2 = ↑↑i
    --> key : ∀ (p q : ℤ), 0 ≤ p ∧ p ≤ 1 ∧ 0 ≤ q ∧ q ≤ 1 ∧ p + q + ↑↑s' ≤ 1 + ↑↑s' → ↑↑k' + p - ↑↑k' = 0 ∨ ↑↑k' + p - ↑↑k' = ↑n → ↑↑j' + q - ↑↑j' = 0 ∨ ↑↑j' + q - ↑↑j' = ↑n → ↑↑k' + p - ↑↑k' + (a - a') = 0 ∧ ↑↑k' + p - ↑↑k' + (a - a') - (↑↑j' + q - ↑↑j' - (b - b')) = 0
    --> ⊢ (y 0 = x 0 + 1 ∧ y 1 = x 1 ∧ y 2 = x 2 ∨ y 0 = x 0 ∧ y 1 = x 1 + 1 ∧ y 2 = x 2 ∨ y 0 = x 0 ∧ y 1 = x 1 ∧ y 2 = x 2 + 1) ∨ x 0 = y 0 + 1 ∧ x 1 = y 1 ∧ x 2 = y 2 ∨ x 0 = y 0 ∧ x 1 = y 1 + 1 ∧ x 2 = y 2 ∨ x 0 = y 0 ∧ x 1 = y 1 ∧ x 2 = y 2 + 1
    on_goal 1 => left; right; right; have := key 0 0 (by simp) (by simp) (by simp)
    on_goal 2 => right; left; have := key 0 0 (by simp) (by simp) (by simp)
    on_goal 3 => right; right; left; have := key 0 1 (by simp) (by simp) (by omega)
    on_goal 4 => left; right; left; have := key 1 0 (by simp) (by omega) (by simp)
    on_goal 5 => left; left; have := key 1 1 (by simp) (by omega) (by omega)
    --> this : ↑↑k' + 0 - ↑↑k' + (a - a') = 0 ∧ ↑↑k' + 0 - ↑↑k' + (a - a') - (↑↑j' + 0 - ↑↑j' - (b - b')) = 0
    --> ⊢ y 0 = x 0 ∧ y 1 = x 1 ∧ y 2 = x 2 + 1
    all_goals omega
  · rintro (h | h | h)
    --> h : y 0 = x 0 + 1 ∧ y 1 = x 1 ∧ y 2 = x 2
    --> ⊢ (s' = s ∧ k' = k ∧ j' = j ∧ (↑i' = ↑i + 1 ∨ ↑i' + 2 * n = ↑i + 1) ∨ s = 1 ∧ s' = 0 ∧ i' = i ∧ (k' = k ∨ ↑k' = ↑k + 1 ∨ ↑k' + n = ↑k + 1) ∧ (j' = j ∨ ↑j' = ↑j + 1 ∨ ↑j' + n = ↑j + 1)) ∨ s = s' ∧ k = k' ∧ j = j' ∧ (↑i = ↑i' + 1 ∨ ↑i + 2 * n = ↑i' + 1) ∨ s' = 1 ∧ s = 0 ∧ i = i' ∧ (k = k' ∨ ↑k = ↑k' + 1 ∨ ↑k + n = ↑k' + 1) ∧ (j = j' ∨ ↑j = ↑j' + 1 ∨ ↑j + n = ↑j' + 1)
    iterate 2
      obtain rfl | rfl := (by decide : ∀ s : Fin 2, s = 1 ∨ s = 0) s
      on_goal 1 => left
      on_goal 2 => right
      iterate 2 exact .inr ⟨by omega, by omega, by omega, by clear hb hb'; omega, by clear ha ha'; omega⟩
    --> h : y 0 = x 0 ∧ y 1 = x 1 ∧ y 2 = x 2 + 1
    --> ⊢ (s' = s ∧ k' = k ∧ j' = j ∧ (↑i' = ↑i + 1 ∨ ↑i' + 2 * n = ↑i + 1) ∨ s = 1 ∧ s' = 0 ∧ i' = i ∧ (k' = k ∨ ↑k' = ↑k + 1 ∨ ↑k' + n = ↑k + 1) ∧ (j' = j ∨ ↑j' = ↑j + 1 ∨ ↑j' + n = ↑j + 1)) ∨ s = s' ∧ k = k' ∧ j = j' ∧ (↑i = ↑i' + 1 ∨ ↑i + 2 * n = ↑i' + 1) ∨ s' = 1 ∧ s = 0 ∧ i = i' ∧ (k = k' ∨ ↑k = ↑k' + 1 ∨ ↑k + n = ↑k' + 1) ∧ (j = j' ∨ ↑j = ↑j' + 1 ∨ ↑j + n = ↑j' + 1)
    obtain rfl : s' = s := by clear ha hb ha' hb'; omega
    --> ⊢ (s' = s' ∧ … ∨ s' = 1 ∧ …) ∨ s' = s' ∧ … ∨ s' = 1 ∧ s' = 0 ∧ …
    exact .inl (.inl ⟨rfl, by clear hb hb'; omega, by clear ha ha'; omega, .inl (by omega)⟩)

theorem pack {k L : ℕ} (h : k * (L + 1) ≤ n) :
    4 * k ^ 3 * Real.log (Problem.count L) ≤ Real.log (Z3 (2 * n) n n 0 0 0) ∧
    Real.log (Z3 (2 * n) n n 0 0 0) ≤
      4 * k ^ 3 * Real.log (Problem.count L) + (4 * n ^ 3 - 4 * k ^ 3 * L ^ 3) * Real.log 7 := by
  let pos (a : (∀ d, Fin (wid d * k)) × Problem.cube L) : Problem.Site :=
    fun d => (a.1 d).val * (L + 1) + a.2.1 d
  have hc (x : Problem.cube L) (d) := Finset.mem_Ico.1 (Fintype.mem_piFinset.1 x.2 d)
  --> hc : ∀ (x : ↥(Problem.cube L)) (d : Fin 3), 0 ≤ ↑x d ∧ ↑x d < ↑L
  have h1 (a) : Box n (pos a) := fun d => by
    --> a : ((d : Fin 3) → Fin (wid d * k)) × ↥(Problem.cube L);  d : Fin 3
    --> ⊢ 0 ≤ pos a d ∧ pos a d + 1 < ↑(wid d) * ↑n
    have h1 := Nat.mul_le_mul_right (L + 1) (Nat.add_one_le_of_lt (a.1 d).2)
    --> h1 : (↑(a.1 d) + 1) * (L + 1) ≤ wid d * k * (L + 1)
    have h2 := Nat.mul_le_mul_left (wid d) h
    --> h2 : wid d * (k * (L + 1)) ≤ wid d * n
    obtain ⟨h3, h4⟩ := hc a.2 d
    --> h3 : 0 ≤ ↑a.2 d;  h4 : ↑a.2 d < ↑L
    zify at h1 h2
    --> h1 : (↑↑(a.1 d) + 1) * (↑L + 1) ≤ ↑(wid d) * ↑k * (↑L + 1)
    --> h2 : ↑(wid d) * (↑k * (↑L + 1)) ≤ ↑(wid d) * ↑n
    exact ⟨by positivity, by simp only [pos]; /-> ⊢ ↑↑(a.1 d) * (↑L + 1) + ↑a.2 d + 1 < ↑(wid d) * ↑n -/ linarith⟩
  have h2 (a b) (e : Problem.Site) (he : ∀ d, 0 ≤ e d ∧ e d ≤ 1) :
      pos b = pos a + e ↔ b.1 = a.1 ∧ b.2.1 = a.2.1 + e := by
    simp only [funext_iff, ← forall_and, Pi.add_apply, pos]
    --> ⊢ (∀ (x : Fin 3), ↑↑(b.1 x) * (↑L + 1) + ↑b.2 x = ↑↑(a.1 x) * (↑L + 1) + ↑a.2 x + e x) ↔ ∀ (x : Fin 3), b.1 x = a.1 x ∧ ↑b.2 x = ↑a.2 x + e x
    refine forall_congr' fun d => ⟨fun h => ?_, fun h => by rw [h.1, h.2, add_assoc]⟩
    --> d : Fin 3;  h : ↑↑(b.1 d) * (↑L + 1) + ↑b.2 d = ↑↑(a.1 d) * (↑L + 1) + ↑a.2 d + e d
    --> ⊢ b.1 d = a.1 d ∧ ↑b.2 d = ↑a.2 d + e d
    obtain ⟨⟨_, _⟩, ⟨_, _⟩, _, _⟩ := And.intro (hc a.2 d) (And.intro (hc b.2 d) (he d))
    --> left✝² : 0 ≤ ↑a.2 d;  right✝² : ↑a.2 d < ↑L;  left✝¹ : 0 ≤ ↑b.2 d;  right✝¹ : ↑b.2 d < ↑L
    --> left✝ : 0 ≤ e d;  right✝ : e d ≤ 1
    have h1 : ((a.1 d).val : ℤ) < (b.1 d).val + 1 :=
      lt_of_mul_lt_mul_right (a := (L : ℤ) + 1) (by linarith) (by omega)
    have h2 : ((b.1 d).val : ℤ) < (a.1 d).val + 1 :=
      lt_of_mul_lt_mul_right (a := (L : ℤ) + 1) (by linarith) (by omega)
    have : b.1 d = a.1 d := by omega
    rw [this] at h
    --> h : ↑↑(a.1 d) * (↑L + 1) + ↑b.2 d = ↑↑(a.1 d) * (↑L + 1) + ↑a.2 d + e d
    exact ⟨this, by linarith⟩
  choose f hf using fun a => (h1 a).over
  --> f : ((d : Fin 3) → Fin (wid d * k)) × ↥(Problem.cube L) → Tor n
  --> hf : ∀ (a : ((d : Fin 3) → Fin (wid d * k)) × ↥(Problem.cube L)), Over (f a) (pos a)
  have h3 : f.Injective := fun a b e => by
    --> a b : ((d : Fin 3) → Fin (wid d * k)) × ↥(Problem.cube L);  e : f a = f b  ⊢ a = b
    have := (h2 b a 0 (by simp)).1 (((hf b).inj (h1 _) (h1 _) (e ▸ hf a)).trans (add_zero _).symm)
    --> this : a.1 = b.1 ∧ ↑a.2 = ↑b.2 + 0
    exact Prod.ext this.1 (Subtype.ext (this.2.trans (add_zero _)))
  have h4 (a b) : Adj (f a) (f b) ↔ b.1 = a.1 ∧ (Problem.grid L).Adj a.2 b.2 := by
    have t (a b) := (hf a).adj (h1 _) (h1 _) (hf b)
    --> t : ∀ (a b : ((d : Fin 3) → Fin (wid d * k)) × ↥(Problem.cube L)), (Dir (f a) (f b) → (∃ d, pos b = pos a + Pi.single d 1) ∨ ∃ d, pos a = pos b + Pi.single d 1) ∧ ((∃ d, pos b = pos a + Pi.single d 1) → Adj (f a) (f b))
    have s (a b d) := h2 a b (Pi.single d 1) (by revert d; /-> ⊢ ∀ (d d_1 : Fin 3), 0 ≤ Pi.single d 1 d_1 ∧ Pi.single d 1 d_1 ≤ 1 -/ decide)
    --> s : ∀ (a b : ((d : Fin 3) → Fin (wid d * k)) × ↥(Problem.cube L)) (d : Fin 3), pos b = pos a + Pi.single d 1 ↔ b.1 = a.1 ∧ ↑b.2 = ↑a.2 + Pi.single d 1
    trans (∃ d, pos b = pos a + Pi.single d 1) ∨ ∃ d, pos a = pos b + Pi.single d 1
    --> ⊢ Adj (f a) (f b) ↔ (∃ d, pos b = pos a + Pi.single d 1) ∨ ∃ d, pos a = pos b + Pi.single d 1
    · exact ⟨(·.elim (t _ _).1 fun h => ((t _ _).1 h).symm), (·.elim (t _ _).2 fun h => ((t _ _).2 h).symm)⟩
    --> ⊢ ((∃ d, pos b = pos a + Pi.single d 1) ∨ ∃ d, pos a = pos b + Pi.single d 1) ↔ …
    simp only [s, eq_comm (a := a.1), exists_and_left, ← and_or_left, Problem.grid, SimpleGraph.fromRel_adj]
    --> ⊢ b.1 = a.1 ∧ ((∃ x, ↑b.2 = ↑a.2 + Pi.single x 1) ∨ ∃ x, ↑a.2 = ↑b.2 + Pi.single x 1) ↔ b.1 = a.1 ∧ a.2 ≠ b.2 ∧ ((∃ i, ↑b.2 = ↑a.2 + Pi.single i 1) ∨ ∃ i, ↑a.2 = ↑b.2 + Pi.single i 1)
    exact and_congr_right' (and_iff_right_of_imp fun h e => by simp [e] at h).symm
  have h5 := six.sub h3
  --> h5 : Real.log ↑(ncol fun a b => Adj (f a) (f b)) ≤ Real.log ↑(ncol Adj) ∧ Real.log ↑(ncol Adj) ≤ Real.log ↑(ncol fun a b => Adj (f a) (f b)) + (↑(Fintype.card (Tor n)) - ↑(Fintype.card (((d : Fin 3) → Fin (wid d * k)) × ↥(Problem.cube L)))) * Real.log 7
  simp only [h4, ncol_prod (R := (Problem.grid L).Adj), show ncol (Problem.grid L).Adj = Problem.count L from rfl,
    Fintype.card_prod, Fintype.card_pi, Fintype.card_fin, Fin.prod_univ_three,
    show Fintype.card (Problem.cube L) = L ^ 3 by rw [Fintype.card_coe]; /-> ⊢ (Problem.cube L).card = L ^ 3 -/ simp [Problem.cube],
    Nat.cast_pow, Real.log_pow, ← Z3_ncol] at h5
  --> h5 : ↑(wid 0 * k * (wid 1 * k) * (wid 2 * k)) * Real.log ↑(Problem.count L) ≤ Real.log (Z3 (2 * n) n n 0 0 0) ∧ Real.log (Z3 (2 * n) n n 0 0 0) ≤ ↑(wid 0 * k * (wid 1 * k) * (wid 2 * k)) * Real.log ↑(Problem.count L) + (↑(2 * (n * (n * (2 * n)))) - ↑(wid 0 * k * (wid 1 * k) * (wid 2 * k) * L ^ 3)) * Real.log 7
  push_cast [wid] at h5
  --> h5 : 2 * ↑k * (1 * ↑k) * (2 * ↑k) * Real.log ↑(Problem.count L) ≤ Real.log (Z3 (2 * n) n n 0 0 0) ∧ Real.log (Z3 (2 * n) n n 0 0 0) ≤ 2 * ↑k * (1 * ↑k) * (2 * ↑k) * Real.log ↑(Problem.count L) + (2 * (↑n * (↑n * (2 * ↑n))) - 2 * ↑k * (1 * ↑k) * (2 * ↑k) * ↑L ^ 3) * Real.log 7
  constructor <;> linarith [h5.1, h5.2]

theorem close {L : ℕ} (hn : 0 < n) (hL : 0 < L) :
    dist (Real.log (Z3 (2 * n) n n 0 0 0) / (4 * (n : ℝ) ^ 3)) (Real.log (Problem.count L) / (L : ℝ) ^ 3) ≤
      3 * Real.log 7 * (L / n + 1 / L) := by
  obtain ⟨k, k1, k2⟩ : ∃ k, k * (L + 1) ≤ n ∧ n + 1 ≤ k * (L + 1) + (L + 1) :=
    ⟨_, Nat.div_mul_le_self _ _, Nat.lt_div_mul_add L.succ_pos⟩
  obtain ⟨h1, h2⟩ := pack k1
  --> h1 : 4 * ↑k ^ 3 * Real.log ↑(Problem.count L) ≤ Real.log (Z3 (2 * n) n n 0 0 0)
  --> h2 : Real.log (Z3 (2 * n) n n 0 0 0) ≤ 4 * ↑k ^ 3 * Real.log ↑(Problem.count L) + (4 * ↑n ^ 3 - 4 * ↑k ^ 3 * ↑L ^ 3) * Real.log 7
  have h3 : Real.log (Problem.count L) / (L : ℝ) ^ 3 ≤ Real.log 7 := by
    rw [div_le_iff₀' (by positivity)]
    --> ⊢ Real.log ↑(Problem.count L) ≤ ↑L ^ 3 * Real.log 7
    exact log_ncol.trans (by rw [Fintype.card_coe]; /-> ⊢ ↑(Problem.cube L).card * Real.log 7 ≤ ↑L ^ 3 * Real.log 7 -/ simp [Problem.cube])
  have h4 : 0 ≤ Real.log (Problem.count L) / (L : ℝ) ^ 3 := by positivity
  generalize Real.log (Problem.count L) = b, Real.log (Z3 (2 * n) n n 0 0 0) = a, Real.log 7 = c at *
  --> b a c : ℝ;  h1 : 4 * ↑k ^ 3 * b ≤ a;  h2 : a ≤ 4 * ↑k ^ 3 * b + (4 * ↑n ^ 3 - 4 * ↑k ^ 3 * ↑L ^ 3) * c
  --> h3 : b / ↑L ^ 3 ≤ c;  h4 : 0 ≤ b / ↑L ^ 3
  --> ⊢ dist (a / (4 * ↑n ^ 3)) (b / ↑L ^ 3) ≤ 3 * c * (↑L / ↑n + 1 / ↑L)
  rify at k1 k2 hn hL
  --> k1 : ↑k * (↑L + 1) ≤ ↑n;  k2 : ↑n + 1 ≤ ↑k * (↑L + 1) + (↑L + 1);  hn : 0 < ↑n;  hL : 0 < ↑L
  obtain ⟨r, r0, hr⟩ : ∃ r : ℝ, 0 ≤ r ∧ r = k * L / n := ⟨_, by positivity, rfl⟩
  have r1 : r ≤ 1 := by rw [hr, div_le_one hn]; /-> ⊢ ↑k * ↑L ≤ ↑n -/ linarith [k.cast_nonneg (α := ℝ)]
  have r2 : 1 - r ≤ L / n + 1 / L := calc
    _ ≤ L / n + r / L := by rw [hr]; field_simp; /-> ⊢ ↑n - ↑k * ↑L ≤ ↑L + ↑k -/ linarith
    _ ≤ _ := by gcongr
  have h5 : r ^ 3 * (b / L ^ 3) ≤ a / (4 * n ^ 3) := by rw [hr]; field_simp; /-> ⊢ ↑k ^ 3 * b * 4 ≤ a -/ linarith
  have h6 : a / (4 * n ^ 3) ≤ r ^ 3 * (b / L ^ 3) + (1 - r ^ 3) * c := by rw [hr]; field_simp; /-> ⊢ a ≤ 4 * (↑k ^ 3 * b + (↑n ^ 3 - ↑k ^ 3 * ↑L ^ 3) * c) -/ linarith
  have r3 : 0 ≤ 1 - r ^ 3 := sub_nonneg.2 (pow_le_one₀ r0 r1)
  have r4 : 1 - r ^ 3 ≤ 3 * (L / n + 1 / L) := by linarith [show 0 ≤ (1 - r) ^ 2 * (2 + r) by positivity]
  have := mul_le_mul_of_nonneg_left r4 (h4.trans h3)
  --> this : c * (1 - r ^ 3) ≤ c * (3 * (↑L / ↑n + 1 / ↑L))
  have := mul_le_mul_of_nonneg_left h3 r3
  --> this : (1 - r ^ 3) * (b / ↑L ^ 3) ≤ (1 - r ^ 3) * c
  have := mul_nonneg h4 r3
  --> this : 0 ≤ b / ↑L ^ 3 * (1 - r ^ 3)
  exact abs_le.2 ⟨by linarith, by linarith⟩

theorem tendsto_value :
    Tendsto (fun n : ℕ => Real.log (Z3 (2 * n) n n 0 0 0) / (4 * (n : ℝ) ^ 3)) atTop (nhds value) := by
  set a := fun n : ℕ => Real.log (Z3 (2 * n) n n 0 0 0) / (4 * (n : ℝ) ^ 3)
  --> ⊢ Tendsto a atTop (nhds value)
  let b := fun L : ℕ => Real.log (Problem.count L) / (L : ℝ) ^ 3
  have t := tendsto_const_div_atTop_nhds_zero_nat (𝕜 := ℝ)
  --> t : ∀ (C : ℝ), Tendsto (fun n => C / ↑n) atTop (nhds 0)
  have key (e : ℝ) (he : 0 < e) : ∀ᶠ L in atTop, ∀ᶠ n in atTop, dist (a n) (b L) < e / 2 := by
    filter_upwards [eventually_gt_atTop 0,
      ((t 1).const_mul (3 * Real.log 7)).eventually_lt_const (u := e / 2) (by linarith)] with L hL h1
    --> L : ℕ;  hL : 0 < L;  h1 : 3 * Real.log 7 * (1 / ↑L) < e / 2
    --> ⊢ ∀ᶠ (n : ℕ) in atTop, dist (a n) (b L) < e / 2
    filter_upwards [eventually_gt_atTop 0, (((t L).add_const (1 / L : ℝ)).const_mul
      (3 * Real.log 7)).eventually_lt_const (u := e / 2) (by linarith)] with n hn h2
    --> n : ℕ;  hn : 0 < n;  h2 : 3 * Real.log 7 * (↑L / ↑n + 1 / ↑L) < e / 2
    exact (close hn hL).trans_lt h2
  obtain ⟨l, hl⟩ := cauchySeq_tendsto_of_complete (u := b) <| Metric.cauchySeq_iff'.2 fun e he => by
    --> e : ℝ;  he : e > 0  ⊢ ∃ N, ∀ n ≥ N, dist (b n) (b N) < e
    obtain ⟨N, h⟩ := eventually_atTop.1 (key e he)
    --> N : ℕ;  h : ∀ (b_1 : ℕ), N ≤ b_1 → ∀ᶠ (n : ℕ) in atTop, dist (a n) (b b_1) < e / 2
    refine ⟨N, fun L hL => ?_⟩
    --> L : ℕ;  hL : L ≥ N  ⊢ dist (b L) (b N) < e
    obtain ⟨n, h1, h2⟩ := ((h L hL).and (h N le_rfl)).exists
    --> n : ℕ;  h1 : dist (a n) (b L) < e / 2;  h2 : dist (a n) (b N) < e / 2
    linarith [dist_triangle_left (b L) (b N) (a n)]
  --> l : ℝ;  hl : Tendsto b atTop (nhds l)
  rw [show value = l from hl.limsup_eq]
  --> ⊢ Tendsto a atTop (nhds l)
  rw [Metric.tendsto_nhds] at hl ⊢
  --> hl : ∀ ε > 0, ∀ᶠ (x : ℕ) in atTop, dist (b x) l < ε  ⊢ ∀ ε > 0, ∀ᶠ (x : ℕ) in atTop, dist (a x) l < ε
  intro e he
  --> e : ℝ;  he : e > 0  ⊢ ∀ᶠ (x : ℕ) in atTop, dist (a x) l < e
  obtain ⟨L, h1, h2⟩ := ((key e he).and (hl _ (half_pos he))).exists
  --> L : ℕ;  h1 : ∀ᶠ (n : ℕ) in atTop, dist (a n) (b L) < e / 2;  h2 : dist (b L) l < e / 2
  exact h1.mono fun n h => by linarith [dist_triangle (a n) (b L) l]

end Model
end

section -- Model.Main
/-! The concrete tower. -/

namespace Torus

open Model Gap Finset Matrix Slab

noncomputable section

set_option maxHeartbeats 100000

variable {A B : Type} [Fintype A] [Fintype B] {P : Peps ℝ A B}

def tower [MulAction S7 A] [Hid B] (P : Peps ℝ A B) : ℕ → ℕ → Z7 → Fam
  | 0 => phys
  | 1 => fun a x _ _ => fam P.slab0 a x
  | 2 => fun a x _ _ => fam P.slab1 a x
  | _ => fun a x _ _ => fam P.slab2 a x

lemma sys_phys : Sys phys := by
  have e (a x b y) : Line (phys a x b y) := phys_eq .. ▸ (fair_periodic ..).last ..
  refine ⟨e, fun _ _ => ?_, fun _ _ _ _ _ _ h => (Z3_swap ..).trans_le (((e ..).le_zero h _).trans_eq (Z3_swap ..)),
    fun h _ _ _ _ _ _ => conj3 h ..⟩
  --> x✝¹ : ℕ;  x✝ : Z7  ⊢ ∀ (l : ℕ) (z : Z7), Line fun x1 x2 => phys x1 x2 x✝¹ x✝ l z
  simpa only [phys_eq] using (fair_periodic ..).first

theorem exists_tower {n p t N} (hP : P.Good) {Y : Symm P} (H : Planes Y n p t N) : ∃ W, Tower W n p t N ∧ W 0 = phys ∧ Grid W ∧
    ∀ a x b y l z, W 1 a x b y l z = Z2 P.slab0 (sh0a Y) (sh0b Y) (2 * a) l x z := by
  let _ := MulAction.compHom A Y.actA
  have e (g) (b : Fin 7 × B) : (g b.1, (Y.actB g b).2) = Y.actB g b := by rw [← Y.spin]
  let _ : Hid B := ⟨fun g c b => (Y.actB g (c, b)).2, by simp, fun g h c b => by simp [e h (c, b)]⟩
  have eB (g : S7) (b : Fin 7 × B) : g • b = Y.actB g b := e g b
  have eA (g : S7) (a : A) : g • a = Y.actA g a := rfl
  have hN : Nice P := by
    refine ⟨hP, ?_, ?_, ?_⟩ <;> simp only [eA, eB, Y.K, Y.Va, Y.Vb, implies_true]
  have sB (g b) : shB Y g b = sh _ g b := (eB _ _).symm
  --> sB : ∀ (g : ZMod 7) (b : Fin 7 × B), shB Y g b = sh (Fin 7 × B) g b
  have ⟨n0, n1, n2⟩ := hN.slabs
  --> n0 : Nice (slab0 P);  n1 : Nice (slab1 P);  n2 : Nice (slab2 P)
  refine ⟨tower P, ⟨fun | 0 => sys_phys | 1 => n0.sys | 2 => n1.sys | _ + 3 => n2.sys, fun _ _ _ _ _ _ => Z3_swap ..,
    fun a x b y => ?_, fun {a b} ha hb => ?_, fun k b y => ?_, fun k hk _ _ => ?_, fun k h1 h2 => ?_, tendsto_value⟩, rfl,
    grid rfl fun a => hN.moms (2 * a), fun _ _ _ _ _ _ => rfl⟩
  --> a : ℕ;  x : Z7;  b : ℕ;  y : Z7  ⊢ Mom3 (tower P) (avg (tower P 0 a x b y)) a x b y
  · have i := act_comp (act_mv (act_mv kD.a (2 * a) x) b (0, y)) ((AddMonoidHom.inr ..).comp (.inr ..))
    --> i : IsAct (mv (mv (sh (Fin 7)) (2 * a) x) b (0, y) ∘ ⇑((AddMonoidHom.inr ℤ (ℤ × ZMod 7)).comp (AddMonoidHom.inr ℤ (ZMod 7))))
    exact hN.moms _ _ _ _ i i fun _ => by simp [ZW_eq]; /-> ⊢ avg (tower P 0 a x b y) x✝ = (∑ g, Z3 (2 * a) b x✝ x y g) / 7 -/ rfl
  --> a b : ℕ;  ha : 0 < a;  hb : 0 < b
  --> ⊢ ∃ t, (∀ (x y : Z7), Mom3 (tower P) (t x y) (3 * a) x (3 * b) y) ∧ ∀ (l : ℕ), 0 < l → (∀ (x y : Z7), avg (tower P 0 (3 * a) x (3 * b) y) l ≤ 9 * t x y l) ∧ (9 * mean fun x => mean fun x_1 => t x x_1 l) ≤ bar (tower P 0) (3 * a) (3 * b) l + 2 * bar (tower P 0) a (3 * b) (3 * l) + 6 * bar (tower P 0) (3 * a) (3 * l) b
  · refine ⟨fun x y l => (∑ k : Fin 3, ∑ k' : Fin 3, mean (ZS a b l k k' x y)) / 9, fun x y => ?_, fun l hl => ?_⟩
    --> x y : Z7
    --> ⊢ Mom3 (tower P) ((fun x y l => (∑ k, ∑ k', mean (ZS a b l (↑k) (↑k') x y)) / 9) x y) (3 * a) x (3 * b) y
    · have i := act_third (a := b) (x := (0, y)) (δ := (0, 5 * y)) (act_mv kD.a _ x)
        (act_third (ι := id) kD.a kD.a (mul_left_comm 2 3 a) (fifteen x)) rfl (Prod.ext rfl (fifteen y))
      --> i : IsAct fun p => mv (mv (sh (Fin 7)) (2 * (3 * a)) x) (3 * b) (0, y) (third b (0, 5 * y) (↑p.1) (third (2 * a) (5 * x) (↑p.2.1) (id p.2.2)))
      refine hN.moms _ _ _ _ i i fun _ => ?_
      --> ⊢ … x y x✝ = (∑ g, ZW (2 * (3 * a)) x (3 * b) (0, y) x✝ (third b (0, 5 * y) (↑g.1) (third (2 * a) (5 * x) (↑g.2.1) (id g.2.2)))) / ↑(Fintype.card (Fin 3 × Fin 3 × ZMod 7))
      simp only [mean, Fintype.sum_prod_type, ← sum_div, div_div]
      --> ⊢ (∑ i, ∑ i_1, ∑ g, ZS a b x✝ (↑i) (↑i_1) x y g) / (7 * 9) = (∑ x_1, ∑ x_2, ∑ x_3, ZW (2 * (3 * a)) x (3 * b) (0, y) x✝ (third b (0, 5 * y) (↑x_1) (third (2 * a) (5 * x) (↑x_2) (id x_3)))) / …
      exact congrArg₂ _ rfl (by norm_num)
    --> l : ℕ;  hl : 0 < l
    --> ⊢ (∀ (x y : Z7), … ≤ 9 * (fun x y l => (∑ k, ∑ k', mean (ZS a b l (↑k) (↑k') x y)) / 9) x y l) ∧ (9 * mean fun x => mean fun x_1 => (fun x y l => (∑ k, ∑ k', mean (ZS a b l (↑k) (↑k') x y)) / 9) x x_1 l) ≤ …
    have e (x y) : ZS a b l 0 0 x y = phys (3 * a) x (3 * b) y l := funext fun _ => by rw [ZS, third_zero, third_zero, ZW_eq, phys]
    simp only [← mean_mul, mul_div_cancel₀ _ (by simp : (9 : ℝ) ≠ 0), Fin.sum_univ_three, mean_add, tower, Fin.val_zero, Fin.val_one,
      Fin.val_two, e]
    refine ⟨fun x y => ?_, ?_⟩
    --> x y : Z7
    --> ⊢ avg (phys (3 * a) x (3 * b) y) l ≤ mean (phys (3 * a) x (3 * b) y l) + mean (ZS a b l 0 1 x y) + mean (ZS a b l 0 2 x y) + (mean (ZS a b l 1 0 x y) + mean (ZS a b l 1 1 x y) + mean (ZS a b l 1 2 x y)) + (mean (ZS a b l 2 0 x y) + mean (ZS a b l 2 1 x y) + mean (ZS a b l 2 2 x y))
    · have p (k k') : 0 ≤ mean (ZS a b l k k' x y) := (mean_const 0).ge.trans (mean_le fun _ => (ring3 ..).pos ..)
      linarith [p 0 1, p 0 2, p 1 0, p 1 1, p 1 2, p 2 0, p 2 1, p 2 2]
    have z {k} := shear_z (b := b) (k := k) ha hl
    --> z : ∀ {k : ℕ}, k = 1 ∨ k = 2 → (mean fun x => mean fun y => mean (ZS a b l 0 k x y)) ≤ bar phys a (3 * b) (3 * l)
    --> ⊢ (long)
    have u1 := shear_u (a := a) hb hl (.inl rfl)
    --> u1 : ∀ (k' : ℕ), (mean fun x => mean fun y => mean (ZS a b l 1 k' x y)) ≤ bar phys (3 * a) (3 * l) b
    --> ⊢ (long)
    have u2 := shear_u (a := a) hb hl (.inr rfl)
    --> u2 : ∀ (k' : ℕ), (mean fun x => mean fun y => mean (ZS a b l 2 k' x y)) ≤ bar phys (3 * a) (3 * l) b
    --> ⊢ (long)
    linarith [bar.eq_1 phys (3 * a) (3 * b) l, z (.inl rfl), z (.inr rfl), u1 0, u1 1, u1 2, u2 0, u2 1, u2 2]
  --> k b : ℕ;  y : Z7  ⊢ ∃ S, Sheared Split (fun x1 x2 => tower P k x1 x2 b y) S (k ≠ 0)
  · obtain _ | _ | _ | k := k
    --> ⊢ ∃ S, Sheared Split (fun x1 x2 => tower P 0 x1 x2 b y) S (0 ≠ 0)
    · simpa only [tower, phys_eq] using (fair_periodic ..).sheared nofun
    --> ⊢ ∃ S, Sheared Split (fun x1 x2 => tower P (0 + 1) x1 x2 b y) S (0 + 1 ≠ 0)
    exacts [n0.sheared, n1.sheared, n2.sheared]
  --> k : ℕ;  hk : k < 3;  x✝ : Z7  ⊢ Known (fun x1 x2 => tower P (k + 1) x1 x2 x✝¹ x✝) (N k)
  · interval_cases k
    --> hk : 0 < 3  ⊢ Known (fun x1 x2 => tower P (0 + 1) x1 x2 x✝¹ x✝) (N 0)
    exacts [n0.fair.ready H.slab0 rfl rfl, n1.fair.ready H.slab1 (funext fun _ => Prod.ext rfl (sB ..)) (funext fun _ => Prod.ext (sB ..) rfl),
      n2.fair.ready H.slab2 rfl (funext fun _ => Prod.ext (sB ..) (sB ..))]
  --> k : ℕ;  h1 : k < n;  h2 : 2 < k  ⊢ Known (fun x1 x2 => tower P 0 x1 x2 (p k) ↑(t k)) (N k)
  · simpa only [tower, phys_eq] using (fair_periodic ..).ready (H.rest k h1 h2) rfl rfl

end

end Torus
end

section -- Gap.Main
namespace Gap

open Model Numerics

theorem main {A B : Type} [Fintype A] [Fintype B] {P : Peps ℝ A B} (F : Facts_gap) (G : Facts_refine) (hP : P.Good) (Y : P.Symm)
    (H : Planes Y c_planes c_p c_tw numbers) {U} (L : Levels U) (s2 : ∀ m, 0 < m → m < 3 → Seed2 U m (Z2 P.slab0 (sh0a Y) (sh0b Y) (2 * g_size m 0) (g_size m 1)))
    (s3 : ∀ m < 4, m % 3 = 0 → Seed3 U m (Z3 (2 * g_size m 0) (g_size m 1) (g_size m 2))) :
    (g_upper = 0 → g_best ≤ value) ∧ (g_upper ≠ 0 → value ≤ g_best) := by
  have ⟨W, T, e0, g, e1⟩ := Torus.exists_tower hP H
  --> W : ℕ → ℕ → Z7 → Fam;  T : Tower W c_planes c_p c_tw numbers;  e0 : W 0 = Torus.phys;  g : Grid W
  --> e1 : ∀ (a : ℕ) (x : Z7) (b : ℕ) (y : Z7) (l : ℕ) (z : Z7), W 1 a x b y l z = Z2 (Slab.slab0 P) (sh0a Y) (sh0b Y) (2 * a) l x z
  refine @best ⟨W, T, g, F, U, L, by simpa only [e1], fun m a b => ?_⟩ G
  --> m : ℕ;  a : m < 4;  b : m % 3 = 0
  --> ⊢ Seed3 U m fun a b c => W 0 (g_size m 0) a (g_size m 2) c (g_size m 1) b
  convert s3 m a b
  --> x✝² x✝¹ x✝ : ZMod 7
  --> ⊢ W 0 (g_size m 0) x✝² (g_size m 2) x✝ (g_size m 1) x✝¹ = Z3 (2 * g_size m 0) (g_size m 1) (g_size m 2) x✝² x✝¹ x✝
  exact e0 ▸ Torus.Z3_swap ..

end Gap
end

section -- Mc.Defs
/-! What the tables of a certificate mean. -/

noncomputable section

namespace Mc

open Numerics Finset

@[simp] theorem fast_eq : m_fast = Real.exp := funext fun _ => by simp [m_fast]

abbrev Conf := ℕ → ZMod 7

def ext {n : ℕ} (x : Fin n → ZMod 7) : Conf := fun v => if h : v < n then x ⟨v, h⟩ else 0

/-- The value of the point `P = variable + 256 * winding` under the twist `g`. -/
def pv (g : ℕ) (x : Conf) (P : ℕ) : ZMod 7 := x (P % 256) + m_dot g P

def word (n : ℕ) (f : Conf) : ℕ := ∑ p ∈ range 10, (if p < n then m_one (f p).val else 0) * 3 ^ p

def key (i : ℕ) (f : Conf) : ℕ :=
  m_key (m_td i) (word (m_nc i) f) (∑ p ∈ range (m_nn i), min (f (10 + p)).val (m_cap i p) * m_mult i p)

def ix (k c : ℕ) : ℕ := k / 268435456 + k / 16 ^ c % 16

/-- Table `i`, whose arguments sit in the positions `0..15` of `f`. -/
def Tab (i : ℕ) (f : Conf) : ℕ := m_row (ix (key i f) (f 15).val)

/-- The table of incidence `e`, on the values `f` of a frame. -/
def ev (e : ℕ) (f : Conf) : ℕ := Tab (m_tb e) fun p => f (m_pos e p)

def sgn (e : ℕ) : ℝ := if m_sign e = 0 then 1 else -1

def cost (c : ℕ) (f : Conf) : ℝ := ∑ j ∈ range (m_ninc c), sgn (m_inc c + j) * ev (m_inc c + j) f

def fcost (g : ℕ) (x : Conf) (r : ℕ) : ℝ := cost (m_cls r) fun p => pv g x (m_fp r p)

/-- The partition function of the rounded bond tables. -/
def Z (m g : ℕ) : ℝ := ∑ x : Fin (m_n m) → ZMod 7, ∏ b ∈ range (m_nbond m),
  Real.exp (m_scale (m_cls (m_bond m + b)) - fcost g (ext x) (m_bond m + b) / 4503599627370496)

end Mc

end
end

section -- Mc.Key
/-! Tables are invariant under permutations of the colours.  Fixed-point `exp` and `log`. -/

namespace Mc

open Numerics Finset Real

theorem holds {P : Prop} [Decidable P] (h : (if P then 0 else 1) = 0) : P := by simpa using h

theorem sum_val {M : Type} [AddCommMonoid M] (F : ℕ → M) : ∑ c : ZMod 7, F c.val = ∑ c ∈ range 7, F c :=
  (sum_range F).symm

theorem digits {b : ℕ} {f : ℕ → ℕ} (h : ∀ p, f p < b) (n : ℕ) :
    ∑ p ∈ range n, f p * b ^ p < b ^ n ∧ ∀ q < n, (∑ p ∈ range n, f p * b ^ p) / b ^ q % b = f q := by
  induction n generalizing f with
  --> ⊢ ∑ p ∈ range 0, f p * b ^ p < b ^ 0 ∧ ∀ q < 0, (∑ p ∈ range 0, f p * b ^ p) / b ^ q % b = f q
  | zero => simp
  | succ n ih =>
    --> ih : ∀ {f : ℕ → ℕ}, (∀ (p : ℕ), f p < b) → ∑ p ∈ range n, f p * b ^ p < b ^ n ∧ ∀ q < n, (∑ p ∈ range n, f p * b ^ p) / b ^ q % b = f q
    --> ⊢ ∑ p ∈ range (n + 1), f p * b ^ p < b ^ (n + 1) ∧ ∀ q < n + 1, (∑ p ∈ range (n + 1), f p * b ^ p) / b ^ q % b = f q
    obtain ⟨h1, h2⟩ := ih fun p => h (p + 1)
    --> h1 : ∑ p ∈ range n, f (p + 1) * b ^ p < b ^ n
    --> h2 : ∀ q < n, (∑ p ∈ range n, f (p + 1) * b ^ p) / b ^ q % b = f (q + 1)
    simp only [sum_range_succ', pow_succ', mul_left_comm _ b, ← mul_sum, pow_zero, mul_one]
    --> ⊢ b * ∑ i ∈ range n, f (i + 1) * b ^ i + f 0 < b * b ^ n ∧ ∀ q < n + 1, (b * ∑ i ∈ range n, f (i + 1) * b ^ i + f 0) / b ^ q % b = f q
    refine ⟨by linarith [h 0, Nat.mul_le_mul_left b (Nat.add_one_le_of_lt h1)], ?_⟩
    --> ⊢ ∀ q < n + 1, (b * ∑ i ∈ range n, f (i + 1) * b ^ i + f 0) / b ^ q % b = f q
    rintro (_ | q) hq
    --> hq : 0 < n + 1  ⊢ (b * ∑ i ∈ range n, f (i + 1) * b ^ i + f 0) / b ^ 0 % b = f 0
    · simp [Nat.mod_eq_of_lt (h 0)]
    --> q : ℕ;  hq : q + 1 < n + 1
    --> ⊢ (b * ∑ i ∈ range n, f (i + 1) * b ^ i + f 0) / b ^ (q + 1) % b = f (q + 1)
    · rw [pow_succ', ← Nat.div_div_eq_div_mul, Nat.mul_add_div (h 0).pos, Nat.div_eq_of_lt (h 0)]
      --> ⊢ (∑ i ∈ range n, f (i + 1) * b ^ i + 0) / b ^ q % b = f (q + 1)
      exact h2 q (by omega)

def mask (n : ℕ) (f : Conf) (c : ℕ) : ℕ := ∑ p ∈ range 10, if p < n ∧ (f p).val = c then 2 ^ p else 0

theorem pair_word (n : ℕ) (f : Conf) (q : ℕ) (hq : q < 4) : m_pair (word n f / 65536 ^ q % 65536) =
    (m_code (mask n f (2 * q)) + m_code (mask n f (2 * q + 1))) * 256 +
      m_first (mask n f (2 * q + 1)) % 16 * 16 + m_first (mask n f (2 * q)) % 16 := by
  let D (q p : ℕ) := if p < n ∧ (f p).val / 2 = q then 1 + (f p).val % 2 else 0
  have h3 (q : ℕ) := digits (b := 3) (f := D q) (fun p => by simp only [D]; split <;> omega) 10
  --> h3 : ∀ (q : ℕ), ∑ p ∈ range 10, D q p * 3 ^ p < 3 ^ 10 ∧ ∀ q_1 < 10, (∑ p ∈ range 10, D q p * 3 ^ p) / 3 ^ q_1 % 3 = D q q_1
  have e : word n f = ∑ q ∈ range 4, (∑ p ∈ range 10, D q p * 3 ^ p) * 65536 ^ q := by
    simp only [sum_mul]
    --> ⊢ word n f = ∑ x ∈ range 4, ∑ i ∈ range 10, D x i * 3 ^ i * 65536 ^ x
    rw [sum_comm]
    --> ⊢ word n f = ∑ y ∈ range 10, ∑ x ∈ range 4, D x y * 3 ^ y * 65536 ^ x
    refine sum_congr rfl fun p _ => ?_
    --> p : ℕ;  x✝ : p ∈ range 10
    --> ⊢ (if p < n then m_one (f p).val else 0) * 3 ^ p = ∑ x ∈ range 4, D x p * 3 ^ p * 65536 ^ x
    have : (f p).val / 2 < 4 := by have := (f p).val_lt; /-> this : (f p).val < 7 -/ omega
    simp [D, ite_and, this, m_one, mul_right_comm]
  have k (d : ℕ) (hd : d < 2) : m_mask (∑ p ∈ range 10, D q p * 3 ^ p) (d + 1) = mask n f (2 * q + d) :=
    sum_congr rfl fun p hp => if_congr (by rw [(h3 q).2 p (mem_range.1 hp)]; grind) rfl rfl
  rw [e, (digits (fun q => (h3 q).1.trans (by decide)) 4).2 q hq, m_pair, k 0 (by decide), k 1 (by decide)]
  --> ⊢ (m_code (mask n f (2 * q + 0)) + m_code (mask n f (2 * q + 1))) * 256 + … + m_first (mask n f (2 * q + 0)) % 16 = (m_code (mask n f (2 * q)) + m_code (mask n f (2 * q + 1))) * 256 + m_first (mask n f (2 * q + 1)) % 16 * 16 + m_first (mask n f (2 * q)) % 16
  rfl

theorem ix_add (u : ℕ) {l c : ℕ} (hl : l < 268435456) (hc : c < 7) : ix (u * 268435456 + l) c = u + l / 16 ^ c % 16 := by
  have h : 16 ^ c * 16 ∣ 268435456 := pow_dvd_pow 16 hc
  rw [ix, mul_comm, Nat.mul_add_div (by decide), Nat.div_eq_of_lt hl, ← Nat.mod_mul_right_div_self,
    ← Nat.mod_mod_of_dvd _ h, Nat.mul_add_mod, Nat.mod_eq_of_lt hl, Nat.mod_mul_right_div_self, add_zero]

theorem ix_key (t n z : ℕ) (f : Conf) {c : ℕ} (hc : c < 7) : ix (m_key t (word n f) z) c =
    t / 8589934592 + z + m_rank (∑ c : ZMod 7, m_code (mask n f c.val) + m_code 0) % 268435456 * (t / 268435456 % 16) +
      if t % 268435456 = 0 then m_first (mask n f c) % 16 else t % 268435456 / 16 ^ c % 16 := by
  have l (b : ℕ) : b % 16 < 16 := b.mod_lt (by decide)
  have h7 : mask n f 7 = 0 := by simp [mask, (ZMod.val_lt _).ne]
  have h := pair_word n f
  --> h : ∀ q < 4, m_pair (word n f / 65536 ^ q % 65536) = (m_code (mask n f (2 * q)) + m_code (mask n f (2 * q + 1))) * 256 + m_first (mask n f (2 * q + 1)) % 16 * 16 + m_first (mask n f (2 * q)) % 16
  simp only [Nat.forall_lt_succ_right, Nat.reducePow, Nat.reduceMul, Nat.reduceAdd] at h
  have e (a b c : ℕ) : (a * 256 + b % 16 * 16 + c % 16) / 256 = a ∧
      (a * 256 + b % 16 * 16 + c % 16) % 256 = b % 16 * 16 + c % 16 := by
    rw [Nat.div_mod_unique (by decide)]
    --> ⊢ b % 16 * 16 + c % 16 + 256 * a = a * 256 + b % 16 * 16 + c % 16 ∧ b % 16 * 16 + c % 16 < 256
    exact ⟨by ring, (by decide : ∀ b < 16, ∀ c < 16, b * 16 + c < 256) _ (l b) _ (l c)⟩
  have e' (a b c : ℕ) : (a * 256 + b % 16 * 16 + c % 16) % 16 = c % 16 := by
    rw [← Nat.mod_mod_of_dvd _ (show 16 ∣ 256 by decide), (e _ _ _).2, Nat.mul_add_mod_of_lt (l c)]
  simp only [m_key, h, e, e']
  simp only [sum_val fun c => m_code (mask n f c), sum_range_succ, sum_range_zero, zero_add, h7, ← add_assoc]
  generalize t / 8589934592 + z + _ = u
  --> u : ℕ
  --> ⊢ ix (u * 268435456 + if t % 268435456 = 0 then m_first (mask n f 1) % 16 * 16 + m_first (mask n f 0) % 16 + (m_first (mask n f 3) % 16 * 16 + m_first (mask n f 2) % 16) * 256 + (m_first (mask n f 5) % 16 * 16 + m_first (mask n f 4) % 16) * 65536 + m_first (mask n f 6) % 16 * 16777216 else t % 268435456) c = u + …
  split
  --> h✝ : t % 268435456 = 0  ⊢ ix (u * 268435456 + (… + …)) c = u + m_first (mask n f c) % 16
  · obtain ⟨h1, h2⟩ := digits (fun c => l (m_first (mask n f c))) 7
    --> h1 : ∑ p ∈ range 7, m_first (mask n f p) % 16 * 16 ^ p < 16 ^ 7
    --> h2 : ∀ q < 7, (∑ p ∈ range 7, m_first (mask n f p) % 16 * 16 ^ p) / 16 ^ q % 16 = m_first (mask n f q) % 16
    rw [← h2 c hc, ← ix_add u h1 hc]
    --> ⊢ … = ix (u * 268435456 + ∑ p ∈ range 7, m_first (mask n f p) % 16 * 16 ^ p) c
    refine congrArg (ix · c) ?_
    --> ⊢ u * 268435456 + … = u * 268435456 + …
    simp only [sum_range_succ, sum_range_zero]
    --> ⊢ … = u * 268435456 + (0 + m_first (mask n f 0) % 16 * 16 ^ 0 + m_first (mask n f 1) % 16 * 16 ^ 1 + m_first (mask n f 2) % 16 * 16 ^ 2 + m_first (mask n f 3) % 16 * 16 ^ 3 + m_first (mask n f 4) % 16 * 16 ^ 4 + m_first (mask n f 5) % 16 * 16 ^ 5 + m_first (mask n f 6) % 16 * 16 ^ 6)
    ring
  --> h✝ : ¬t % 268435456 = 0  ⊢ ix (u * 268435456 + t % 268435456) c = u + t % 268435456 / 16 ^ c % 16
  · exact ix_add u (t.mod_lt (by decide)) hc

def Rel (σ : Equiv.Perm (ZMod 7)) (k : ℕ) (a b : ZMod 7) : Prop := if k = 7 then b = σ a else min b.val k = min a.val k

theorem min_cap {σ : Equiv.Perm (ZMod 7)} {k : ℕ} {a b : ZMod 7} (h : Rel σ (min k 6) a b) : min a.val k = min b.val k := by
  have := a.val_lt
  --> this : a.val < 7
  have := b.val_lt
  --> this : b.val < 7
  rw [Rel, if_neg (by omega)] at h
  --> h : min b.val (min k 6) = min a.val (min k 6)
  omega

theorem Tab_congr {i : ℕ} (hw : m_wrong i = 0) (σ : Equiv.Perm (ZMod 7)) {f g : Conf}
    (h : ∀ p < 16, Rel σ (m_need i p) (f p) (g p)) : Tab i f = Tab i g := by
  obtain ⟨h1, h2, h3⟩ := holds hw
  --> h1 : m_nc i ≤ 10;  h2 : m_nn i ≤ 5
  --> h3 : ∀ c < 7, m_td i % 268435456 / 16 ^ c % 16 = min c (m_cap i 5)
  have e (c : ZMod 7) : mask (m_nc i) f c.val = mask (m_nc i) g (σ c).val :=
    sum_congr rfl fun p hp => if_congr (and_congr_right fun l => by
      --> c : ZMod 7;  p : ℕ;  hp : p ∈ range 10;  l : p < m_nc i  ⊢ (f p).val = c.val ↔ (g p).val = (σ c).val
      have := h p (by omega)
      --> this : Rel σ (m_need i p) (f p) (g p)
      simp only [m_need, mem_range.1 hp, l, Rel, if_true] at this
      --> this : g p = σ (f p)
      simp [(ZMod.val_injective 7).eq_iff, this]) rfl rfl
  simp only [Tab, key, ix_key, ZMod.val_lt, e, h3]
  rw [Equiv.sum_comp σ fun c => m_code (mask (m_nc i) g c.val)]
  congr 2
  --> ⊢ m_td i / 8589934592 + ∑ p ∈ range (m_nn i), min (f (10 + p)).val (m_cap i p) * m_mult i p + m_rank (∑ i_1, m_code (mask (m_nc i) g i_1.val) + m_code 0) % 268435456 * (m_td i / 268435456 % 16) = m_td i / 8589934592 + ∑ p ∈ range (m_nn i), min (g (10 + p)).val (m_cap i p) * m_mult i p + m_rank (∑ c, m_code (mask (m_nc i) g c.val) + m_code 0) % 268435456 * (m_td i / 268435456 % 16)
  · congr! 4 with p hp
    --> p : ℕ;  hp : p ∈ range (m_nn i)
    --> ⊢ min (f (10 + p)).val (m_cap i p) = min (g (10 + p)).val (m_cap i p)
    rw [mem_range] at hp
    --> hp : p < m_nn i
    exact min_cap (by simpa [m_need, hp, show 10 + p < 15 by omega] using h (10 + p) (by omega))
  --> ⊢ (if m_td i % 268435456 = 0 then m_first (mask (m_nc i) g (σ (f 15)).val) % 16 else min (f 15).val (m_cap i 5)) = if m_td i % 268435456 = 0 then m_first (mask (m_nc i) g (g 15).val) % 16 else min (g 15).val (m_cap i 5)
  · have := h 15 (by decide)
    --> this : Rel σ (m_need i 15) (f 15) (g 15)
    split_ifs with l <;> simp only [m_need, l, Nat.reduceLT, if_false, if_true] at this
    --> l : m_td i % 268435456 = 0;  this : Rel σ 7 (f 15) (g 15)
    --> ⊢ m_first (mask (m_nc i) g (σ (f 15)).val) % 16 = m_first (mask (m_nc i) g (g 15).val) % 16
    · rw [show g 15 = _ from this]
    --> l : ¬m_td i % 268435456 = 0;  this : Rel σ (min (m_cap i 5) 6) (f 15) (g 15)
    --> ⊢ min (f 15).val (m_cap i 5) = min (g 15).val (m_cap i 5)
    · exact min_cap this

theorem div_eq (e : ℕ) {p : ℕ} (h : p < 16) : m_div (e * 16 + p) = 8 ^ m_pos e p := by
  rw [m_div]; /-> ⊢ 8 ^ m_pos ((e * 16 + p) / 16) ((e * 16 + p) % 16) = 8 ^ m_pos e p -/ congr 2 <;> omega

theorem word_eq (e n y : ℕ) :
    m_word e n y = ∑ p ∈ range 10, (if p < n then m_one (y / m_div (e + p) % 8) else 0) * 3 ^ p := by
  have : (if 5 < n then m_word1 e n y else 0) = m_word1 e n y := ite_eq_left_iff.2 fun h => by
    --> h : ¬5 < n  ⊢ 0 = m_word1 e n y
    simp (disch := omega) only [m_word1, if_neg]
  simp only [m_word, this]
  --> ⊢ (((((if 0 < n then m_one (y / m_div (e + 0) % 8) * 1 else 0) + if 1 < n then m_one (y / m_div (e + 1) % 8) * 3 else 0) + if 2 < n then m_one (y / m_div (e + 2) % 8) * 9 else 0) + if 3 < n then m_one (y / m_div (e + 3) % 8) * 27 else 0) + if 4 < n then m_one (y / m_div (e + 4) % 8) * 81 else 0) + m_word1 e n y = …
  simp only [m_word1, sum_range_succ, sum_range_zero, zero_add, ite_mul, zero_mul, add_assoc, Nat.reducePow]

theorem up_eq (k : ℕ) {c : ℕ} (h : c < 7) : k % 268435456 * m_up c / 16777216 % 16 = k / 16 ^ c % 16 ∧
    k % 4294967296 * (m_up c % 4294967296) / 16777216 % 16 = k / 16 ^ c % 16 := by
  interval_cases c <;> simp only [m_up, Nat.reduceSub, Nat.reducePow, Nat.reduceMod] <;> omega

theorem ekey_eq {e y : ℕ} (f : Conf) (hw : m_wrong (m_tb e) = 0) (h0 : ∀ p < 15, m_need (m_tb e) p = 0 ∨ 0 < m_pos e p)
    (h : ∀ p < 16, 0 < m_pos e p → y / 8 ^ m_pos e p % 8 = (f (m_pos e p)).val) :
    m_row (ix (m_ekey e y) (f 0).val) = ev e f := by
  obtain ⟨h1, h2, -⟩ := holds hw
  --> h1 : m_nc (m_tb e) ≤ 10;  h2 : m_nn (m_tb e) ≤ 5
  have k : m_key (m_td (m_tb e)) (m_word (e * 16) (m_nc (m_tb e)) y) (if m_nn (m_tb e) = 0 then 0 else m_neutral e (m_tb e) y) =
      key (m_tb e) fun p => f (m_pos e p) := by
    rw [key, word_eq, word, ite_eq_right_iff.2 fun h => by simp [m_neutral, h], m_neutral]
    --> ⊢ m_key (m_td (m_tb e)) (∑ p ∈ range 10, (if p < m_nc (m_tb e) then m_one (y / m_div (e * 16 + p) % 8) else 0) * 3 ^ p) (∑ p ∈ range (m_nn (m_tb e)), m_label1 e (m_tb e) y p) = m_key (m_td (m_tb e)) (∑ p ∈ range 10, (if p < m_nc (m_tb e) then m_one (f (m_pos e p)).val else 0) * 3 ^ p) (∑ p ∈ range (m_nn (m_tb e)), min (f (m_pos e (10 + p))).val (m_cap (m_tb e) p) * m_mult (m_tb e) p)
    simp only [m_label1]
    --> ⊢ m_key (m_td (m_tb e)) … (∑ p ∈ range (m_nn (m_tb e)), min (y / m_div (e * 16 + (10 + p)) % 8) (m_cap (m_tb e) p) * m_mult (m_tb e) p) = …
    congr! 3 with p hp p hp <;> rw [mem_range] at hp <;> rw [div_eq e (by omega)]
    --> p : ℕ;  hp : p < 10
    --> ⊢ (if p < m_nc (m_tb e) then m_one (y / 8 ^ m_pos e p % 8) else 0) = if p < m_nc (m_tb e) then m_one (f (m_pos e p)).val else 0
    · congr! 2 with l
      --> l : p < m_nc (m_tb e)  ⊢ y / 8 ^ m_pos e p % 8 = (f (m_pos e p)).val
      exact h p (by omega) (by simpa [m_need, hp, l] using h0 p (by omega))
    --> p : ℕ;  hp : p < m_nn (m_tb e)
    --> ⊢ min (y / 8 ^ m_pos e (10 + p) % 8) (m_cap (m_tb e) p) = min (f (m_pos e (10 + p))).val (m_cap (m_tb e) p)
    · rcases h0 (10 + p) (by omega) with l | l
      --> l : m_need (m_tb e) (10 + p) = 0
      · simp [m_need, hp, show 10 + p < 15 by omega] at l
        --> l : m_cap (m_tb e) p = 0
        simp [l]
      --> l : 0 < m_pos e (10 + p)
      · rw [h _ (by omega) l]
  simp only [m_ekey, k, ev, Tab, div_eq e (show 15 < 16 by decide)]
  --> ⊢ m_row (ix (if 8 ^ m_pos e 15 = 1 then key (m_tb e) fun p => f (m_pos e p) else (key (m_tb e) fun p => f (m_pos e p)) / 268435456 * 268435456 + (key (m_tb e) fun p => f (m_pos e p)) % 268435456 * m_up (y / 8 ^ m_pos e 15 % 8) / 16777216 % 16 * 17895697) (f 0).val) = m_row (ix (key (m_tb e) fun p => f (m_pos e p)) (f (m_pos e 15)).val)
  rcases (m_pos e 15).eq_zero_or_pos with l | l
  --> l : m_pos e 15 = 0
  · simp [l]
  --> l : m_pos e 15 > 0
  · rw [if_neg (by simp [l.ne']), h 15 (by decide) l, (up_eq _ (ZMod.val_lt _)).1, ix_add _ (by omega) (ZMod.val_lt _), ix,
      (by decide : ∀ u < 16, ∀ c < 7, u * 17895697 / 16 ^ c % 16 = u) _ (by omega) _ (ZMod.val_lt _)]

theorem entry_eq {e y : ℕ} {f : Conf} (hw : m_wrong (m_tb e) = 0) (h : ∀ p < 16, 0 < m_pos e p ∧
      y / 8 ^ m_pos e p % 8 < 7 ∧
      min (y / 8 ^ m_pos e p % 8) (m_need (m_tb e) p) = min (f (m_pos e p)).val (m_need (m_tb e) p)) :
    m_row (ix (m_ekey e y) 0) = ev e f := by
  let g : Conf := fun q => if 0 < q then (y / 8 ^ q % 8 : ℕ) else 0
  have k (p : ℕ) (hp : p < 16) : y / 8 ^ m_pos e p % 8 = (g (m_pos e p)).val := by
    simp only [g, (h p hp).1, if_true, ZMod.val_cast_of_lt (h p hp).2.1]
  refine (ekey_eq g hw (fun p hp => .inr (h p (by omega)).1) fun p hp _ => k p hp).trans (Tab_congr hw 1 fun p hp => ?_)
  --> p : ℕ;  hp : p < 16  ⊢ Rel 1 (m_need (m_tb e) p) (g (m_pos e p)) (f (m_pos e p))
  have := (k p hp ▸ (h p hp).2.2).symm
  --> this : min (f (m_pos e p)).val (m_need (m_tb e) p) = min (g (m_pos e p)).val (m_need (m_tb e) p)
  unfold Rel
  --> ⊢ if m_need (m_tb e) p = 7 then f (m_pos e p) = 1 (g (m_pos e p)) else min (f (m_pos e p)).val (m_need (m_tb e) p) = min (g (m_pos e p)).val (m_need (m_tb e) p)
  split_ifs with l
  --> l : m_need (m_tb e) p = 7  ⊢ f (m_pos e p) = 1 (g (m_pos e p))
  · exact ZMod.val_injective 7 (by simpa [l, ZMod.val_le] using this)
  --> l : ¬m_need (m_tb e) p = 7
  --> ⊢ min (f (m_pos e p)).val (m_need (m_tb e) p) = min (g (m_pos e p)).val (m_need (m_tb e) p)
  · exact this

variable (K : Facts_mckey)
include K

theorem ex_bounds (a : ℕ) : 268435456 * exp (-(a / 2048)) ≤ m_ex (min a 40000) ∧
    m_ex (min a 40000) ≤ 268435456 * exp (-(a / 2048)) + 1 ∧ m_ex (min a 40000) ≤ 268435457 := by
  obtain ⟨h1, h2, h3⟩ := fast_eq ▸ K.1.2 (min a 40000) (by omega)
  --> h1 : 268435456 * rexp (-(↑(min a 40000) / 2048)) ≤ ↑(m_ex (min a 40000))
  --> h2 : ↑(m_ex (min a 40000)) ≤ 268435456 * rexp (-(↑(min a 40000) / 2048)) + 1
  --> h3 : m_ex (min a 40000) ≤ 268435457
  refine ⟨le_trans (by gcongr; omega) h1, ?_, h3⟩
  --> ⊢ ↑(m_ex (min a 40000)) ≤ 268435456 * rexp (-(↑a / 2048)) + 1
  rcases le_total a 40000 with h | h
  --> h : a ≤ 40000
  · rwa [min_eq_left h] at h2 ⊢
  --> h : 40000 ≤ a
  · simp [h, K.1.1, exp_nonneg]

theorem exp_le {z : ℕ} {x : ℝ} (h : x ≤ -(z / 268435456)) : 72057594037927936 * exp x ≤ m_exp z := by
  rw [← Nat.div_add_mod z 131072] at h
  --> h : x ≤ -(↑(131072 * (z / 131072) + z % 131072) / 268435456)
  change _ ≤ ((m_ex _ * m_lin (z % 131072) : ℕ) : ℝ)
  --> ⊢ 72057594037927936 * rexp x ≤ ↑(m_ex (min (z / 131072) 40000) * m_lin (z % 131072))
  push_cast at h ⊢
  --> h : x ≤ -((131072 * ↑(z / 131072) + ↑(z % 131072)) / 268435456)
  --> ⊢ 72057594037927936 * rexp x ≤ ↑(m_ex (min (z / 131072) 40000)) * ↑(m_lin (z % 131072))
  have k := fast_eq ▸ K.2
  --> k : (∀ r < 131072, 268435456 * rexp (-(↑r / 268435456)) ≤ ↑(m_lin r)) ∧ (∀ s < 7200, ↑s ≤ 1024 * rexp (↑(m_lg s) / 268435456)) ∧ True
  grw [← (ex_bounds K _).1, ← k.1 _ (Nat.mod_lt _ (by decide)), mul_mul_mul_comm, ← exp_add]
  --> ⊢ 72057594037927936 * rexp x ≤ 268435456 * 268435456 * rexp (-(↑(z / 131072) / 2048) + -(↑(z % 131072) / 268435456))
  gcongr <;> linarith

theorem le_log {s : ℕ} (h1 : 262144 ≤ s) (h2 : s ≤ 7 * 268435457) : s ≤ 268435456 * exp (m_log s / 268435456) := by
  have h0 : 0 < s / 262144 := by omega
  have h := Nat.lt_mul_div_succ (s % 262144 * 1024) h0
  --> h : s % 262144 * 1024 < s / 262144 * (s % 262144 * 1024 / (s / 262144) + 1)
  have e := Nat.div_add_mod s 262144
  --> e : 262144 * (s / 262144) + s % 262144 = s
  simp only [m_log]
  --> ⊢ ↑s ≤ 268435456 * rexp (↑(m_lg (s / 262144) + (s % 262144 * 1024 / (s / 262144) + 1)) / 268435456)
  generalize s % 262144 * 1024 / (s / 262144) + 1 = u at h
  --> u : ℕ;  h : s % 262144 * 1024 < s / 262144 * u
  --> ⊢ ↑s ≤ 268435456 * rexp (↑(m_lg (s / 262144) + u) / 268435456)
  rw [← Nat.cast_lt (α := ℝ)] at h
  --> h : ↑(s % 262144 * 1024) < ↑(s / 262144 * u)
  rw [← Nat.cast_inj (R := ℝ)] at e
  --> e : ↑(262144 * (s / 262144) + s % 262144) = ↑s
  push_cast at h e
  --> h : ↑(s % 262144) * 1024 < ↑(s / 262144) * ↑u;  e : 262144 * ↑(s / 262144) + ↑(s % 262144) = ↑s
  have k := fast_eq ▸ K.2
  --> k : (∀ r < 131072, 268435456 * rexp (-(↑r / 268435456)) ≤ ↑(m_lin r)) ∧ (∀ s < 7200, ↑s ≤ 1024 * rexp (↑(m_lg s) / 268435456)) ∧ True
  grw [Nat.cast_add, add_div, exp_add, ← (div_le_iff₀' (by norm_num)).2 (k.2.1 (s / 262144) (by omega)), ← add_one_le_exp]
  --> ⊢ ↑s ≤ 268435456 * (↑(s / 262144) / 1024 * (↑u / 268435456 + 1))
  linarith

end Mc
end

section -- Mc.Bet
/-! Upper confidence bounds by betting. -/

namespace Mc

open MeasureTheory ProbabilityTheory Chance Finset Real

/-- `T` is a mean of `N` samples that is unlikely to fall far below `z`. -/
def Estimates (T : Draw → ℝ) (N : ℕ) (z lam var : ℝ) : Prop :=
  ∀ θ, 0 ≤ θ → θ ≤ lam → ∃ F : Draw → ENNReal, Measurable F ∧ ∫⁻ d, F d ∂law ≤ 1 ∧
    ∀ d, ENNReal.ofReal (exp (N * (θ * (z - T d) - θ ^ 2 * var))) ≤ F d

end Mc
end

section -- Mc.Path
/-! Sequential sampling, and the bet on one batch of samples. -/

namespace Mc

open MeasureTheory ProbabilityTheory Chance Finset Real Function

def Dep {α : Type} (n : ℕ) (F : Conf → α) : Prop := ∀ x y : Conf, (∀ v < n, x v = y v) → F x = F y

theorem Dep.update {α : Type} {n v : ℕ} {F : Conf → α} (h : Dep n F) (hv : n ≤ v) (x : Conf) (c : ZMod 7) :
    F (update x v c) = F x := h _ _ fun _ hu => update_of_ne (by omega) _ _

theorem sum_ext_succ (n : ℕ) (F : Conf → ℝ) :
    ∑ x : Fin (n + 1) → ZMod 7, F (ext x) = ∑ x : Fin n → ZMod 7, ∑ c, F (update (ext x) n c) := by
  rw [← (Fin.snocEquiv fun _ => ZMod 7).sum_comp, Fintype.sum_prod_type_right]
  --> ⊢ ∑ y, ∑ x, F (ext ((Fin.snocEquiv fun x => ZMod 7) (x, y))) = ∑ x, ∑ c, F (update (ext x) n c)
  congr! 3 with x _ c
  --> x : Fin n → ZMod 7;  a✝¹ : x ∈ univ;  c : ZMod 7;  a✝ : c ∈ univ
  --> ⊢ ext ((Fin.snocEquiv fun x => ZMod 7) (c, x)) = update (ext x) n c
  funext v
  --> v : ℕ  ⊢ ext ((Fin.snocEquiv fun x => ZMod 7) (c, x)) v = update (ext x) n c v
  rcases lt_trichotomy v n with h | rfl | h
  --> h : v < n
  · simp [Mc.ext, h, h.ne, h.le, Fin.snoc]
  --> x : Fin v → ZMod 7  ⊢ ext ((Fin.snocEquiv fun x => ZMod 7) (c, x)) v = update (ext x) v c v
  · simp [Mc.ext, Fin.snoc]
  --> h : n < v
  · simp [Mc.ext, h.ne', h.not_ge, h.not_gt]

variable {n : ℕ} {p : ℕ → Conf → ℝ}

theorem sum_step (hp : ∀ v < n, Dep (v + 1) (p v)) (G : Conf → ℝ) :
    ∑ x : Fin (n + 1) → ZMod 7, (∏ v ∈ range (n + 1), p v (ext x)) * G (ext x) = ∑ x : Fin n → ZMod 7,
      (∏ v ∈ range n, p v (ext x)) * ∑ c, p n (update (ext x) n c) * G (update (ext x) n c) := by
  rw [sum_ext_succ n fun x => (∏ v ∈ range (n + 1), p v x) * G x]
  --> ⊢ ∑ x, ∑ c, (∏ v ∈ range (n + 1), p v (update (ext x) n c)) * G (update (ext x) n c) = …
  simp only [prod_range_succ, mul_sum, mul_assoc]
  --> ⊢ ∑ x, ∑ x_1, (∏ v ∈ range n, p v (update (ext x) n x_1)) * (p n (update (ext x) n x_1) * G (update (ext x) n x_1)) = ∑ x, ∑ i, (∏ v ∈ range n, p v (ext x)) * (p n (update (ext x) n i) * G (update (ext x) n i))
  congr! 4 with x _ c _ v hv
  --> x : Fin n → ZMod 7;  a✝¹ : x ∈ univ;  c : ZMod 7;  a✝ : c ∈ univ;  v : ℕ;  hv : v ∈ range n
  --> ⊢ p v (update (ext x) n c) = p v (ext x)
  exact (hp v (mem_range.1 hv)).update (mem_range.1 hv) _ _

theorem sum_drop {k : ℕ} (h : k ≤ n) (h0 : ∀ v x, 0 ≤ p v x) (hp : ∀ v < n, Dep (v + 1) (p v))
    (h1 : ∀ v < n, ∀ x, ∑ c, p v (update x v c) ≤ 1) :
    ∑ x : Fin n → ZMod 7, ∏ v ∈ range n, p v (ext x) ≤ ∑ x : Fin k → ZMod 7, ∏ v ∈ range k, p v (ext x) := by
  induction n, h using Nat.le_induction with
  --> hp : ∀ v < k, Dep (v + 1) (p v);  h1 : ∀ v < k, ∀ (x : ℕ → ZMod 7), ∑ c, p v (update x v c) ≤ 1
  --> ⊢ ∑ x, ∏ v ∈ range k, p v (ext x) ≤ ∑ x, ∏ v ∈ range k, p v (ext x)
  | base => rfl
  | succ n _ ih =>
    --> ih : (∀ v < n, Dep (v + 1) (p v)) → (∀ v < n, ∀ (x : ℕ → ZMod 7), ∑ c, p v (update x v c) ≤ 1) → ∑ x, ∏ v ∈ range n, p v (ext x) ≤ ∑ x, ∏ v ∈ range k, p v (ext x)
    --> hp : ∀ v < n + 1, Dep (v + 1) (p v)
    --> h1 : ∀ v < n + 1, ∀ (x : ℕ → ZMod 7), ∑ c, p v (update x v c) ≤ 1
    --> ⊢ ∑ x, ∏ v ∈ range (n + 1), p v (ext x) ≤ ∑ x, ∏ v ∈ range k, p v (ext x)
    rw [Nat.forall_lt_succ_right] at hp h1
    --> hp : (∀ m < n, Dep (m + 1) (p m)) ∧ Dep (n + 1) (p n)
    --> h1 : (∀ m < n, ∀ (x : ℕ → ZMod 7), ∑ c, p m (update x m c) ≤ 1) ∧ ∀ (x : ℕ → ZMod 7), ∑ c, p n (update x n c) ≤ 1
    have := sum_step hp.1 fun _ => 1
    --> this : ∑ x, (∏ v ∈ range (n + 1), p v (ext x)) * 1 = ∑ x, (∏ v ∈ range n, p v (ext x)) * ∑ c, p n (update (ext x) n c) * 1
    simp only [mul_one] at this
    --> this : ∑ x, ∏ v ∈ range (n + 1), p v (ext x) = ∑ x, (∏ v ∈ range n, p v (ext x)) * ∑ x_1, p n (update (ext x) n x_1)
    exact this.trans_le ((sum_le_sum fun x _ =>
      mul_le_of_le_one_right (prod_nonneg fun _ _ => h0 _ _) (h1.2 _)).trans (ih hp.1 h1.1))

theorem sum_one (hp : ∀ v < n, Dep (v + 1) (p v)) (h1 : ∀ v x, ∑ c, p v (update x v c) = 1) :
    ∑ x : Fin n → ZMod 7, ∏ v ∈ range n, p v (ext x) = 1 := by
  induction n with
  --> hp : ∀ v < 0, Dep (v + 1) (p v)  ⊢ ∑ x, ∏ v ∈ range 0, p v (ext x) = 1
  | zero => simp
  | succ n ih =>
    --> ih : (∀ v < n, Dep (v + 1) (p v)) → ∑ x, ∏ v ∈ range n, p v (ext x) = 1
    --> hp : ∀ v < n + 1, Dep (v + 1) (p v)  ⊢ ∑ x, ∏ v ∈ range (n + 1), p v (ext x) = 1
    rw [Nat.forall_lt_succ_right] at hp
    --> hp : (∀ m < n, Dep (m + 1) (p m)) ∧ Dep (n + 1) (p n)
    simpa only [mul_one, h1, ih hp.1] using sum_step hp.1 fun _ => 1

theorem exp_le_one_sub {t k : ℝ} (h : t ≤ k) (h0 : 0 ≤ k) (h1 : k < 1) : exp (-t - t ^ 2 / (1 - k) / 2) ≤ 1 - t := by
  have ht : 0 < 1 - t := by linarith
  have hk : 0 < 1 - k := by linarith
  rw [← le_log_iff_exp_le ht]
  --> ⊢ -t - t ^ 2 / (1 - k) / 2 ≤ log (1 - t)
  rcases le_total t 0 with s | s
  --> s : t ≤ 0
  · refine le_trans ?_ (le_log_one_add_of_nonneg (neg_nonneg.2 s))
    --> ⊢ -t - t ^ 2 / (1 - k) / 2 ≤ 2 * -t / (-t + 2)
    grw [← le_div_self (sq_nonneg t) hk (by linarith), le_div_iff₀ (by linarith)]
    --> ⊢ (-t - t ^ 2 / 2) * (-t + 2) ≤ 2 * -t
    linarith [mul_nonpos_of_nonneg_of_nonpos (sq_nonneg t) s]
  --> s : 0 ≤ t
  · refine le_trans ?_ (sinh_le_self (log_nonpos ht.le (by linarith)))
    --> ⊢ -t - t ^ 2 / (1 - k) / 2 ≤ sinh (log (1 - t))
    rw [sinh_log ht]
    --> ⊢ -t - t ^ 2 / (1 - k) / 2 ≤ (1 - t - (1 - t)⁻¹) / 2
    calc _ ≤ -t - t ^ 2 / (1 - t) / 2 := by gcongr
      _ = _ := by field_simp; /-> ⊢ t * (-((1 - t) * 2) - t) = (1 - t) ^ 2 - 1 -/ ring

theorem law_box {ι : Type} [Fintype ι] {j : ι → ℕ} (hj : Injective j) (S a e : ι → ℕ) (hS : ∀ i, 0 < S i) :
    law.real {d | ∀ i, randint d (j i) (S i) ∈ Ico (a i) (a i + e i)} ≤ ∏ i, (e i : ℝ) / S i := by
  rw [Set.ofPred_forall, Measure.real, (indep_uniform.precomp hj).meas_iInter, ENNReal.toReal_prod]
  --> ⊢ ∏ i, (law {x | randint x (j i) (S i) ∈ Ico (a i) (a i + e i)}).toReal ≤ ∏ i, ↑(e i) / ↑(S i)
  · gcongr with i
    --> i : ι;  a✝ : i ∈ univ
    --> ⊢ (law {x | randint x (j i) (S i) ∈ Ico (a i) (a i + e i)}).toReal ≤ ↑(e i) / ↑(S i)
    have this (k : ℕ) : law.real {d | randint d (j i) (S i) = k} ≤ 1 / S i := by
      rcases lt_or_ge k (S i) with h | h
      --> h : k < S i
      · rw [law_randint _ h]
      --> h : S i ≤ k
      · simp [fun d => ((randint_lt d (j i) (hS i)).trans_le h).ne]
    refine le_trans (le_of_eq ?_) ((measureReal_biUnion_finset_le (Ico (a i) (a i + e i)) _).trans
      ((sum_le_sum fun k _ => this k).trans (by simp [div_eq_mul_inv])))
    --> ⊢ … = law.real (⋃ b ∈ Ico (a i) (a i + e i), {d | randint d (j i) (S i) = b})
    exact congrArg law.real (by ext; /-> x✝ : Draw  ⊢ x✝ ∈ … ↔ x✝ ∈ ⋃ b ∈ Ico (a i) (a i + e i), {d | randint d (j i) (S i) = b} -/ simp)
  --> ⊢ ∀ (i : ι), MeasurableSet {x | randint x (j i) (S i) ∈ Ico (a i) (a i + e i)}
  · exact fun i => ⟨_, (measurable_const_mul (S i : ℝ)).nat_floor
      (MeasurableSet.of_discrete (s := {k | k % S i ∈ Ico (a i) (a i + e i)})), rfl⟩

theorem batch {X : Type} [Fintype X] {N : ℕ} (hN : 0 < N) {j : Fin N × Fin n → ℕ} (hj : Injective j)
    (S a e : X → Fin n → ℕ) (hS : ∀ x v, 0 < S x v) (Y : X → ℝ) {z lam : ℝ} (var : ℝ)
    (h1 : ∑ x, ∏ v, (e x v : ℝ) / S x v = 1) (hz : z ≤ ∑ x, (∏ v, (e x v : ℝ) / S x v) * Y x)
    (hl : 0 ≤ lam → ∀ x, lam * (Y x - 1) < 1) {y : Draw → ℕ → ℝ}
    (hy : ∀ d (i : Fin N), ∃ x, y d i = Y x ∧ ∀ v, randint d (j (i, v)) (S x v) ∈ Ico (a x v) (a x v + e x v)) :
    Estimates (fun d => (∑ i ∈ range N, y d i + lam * max
      ((∑ i ∈ range N, (y d i - 1) ^ 2 / (1 - lam * max (y d i - 1) 0)) / 2 - N * var) 0) / N) N z lam var := by
  intro θ h0 hθ
  --> θ : ℝ;  h0 : 0 ≤ θ;  hθ : θ ≤ lam
  --> ⊢ ∃ F, Measurable F ∧ ∫⁻ (d : Draw), F d ∂law ≤ 1 ∧ ∀ (d : Draw), ENNReal.ofReal (rexp (↑N * (θ * (z - … d) - θ ^ 2 * var))) ≤ F d
  have l0 := h0.trans hθ
  --> l0 : 0 ≤ lam
  let f x := exp (θ * (z - Y x) - θ ^ 2 * ((Y x - 1) ^ 2 / (1 - lam * max (Y x - 1) 0) / 2))
  have hf (x) : f x ≤ (1 - θ * (Y x - 1)) * exp (θ * (z - 1)) := by
    grw [← exp_le_one_sub (k := lam * max (Y x - 1) 0), ← exp_add]
    --> ⊢ f x ≤ rexp (-(θ * (Y x - 1)) - (θ * (Y x - 1)) ^ 2 / (1 - lam * max (Y x - 1) 0) / 2 + θ * (z - 1))
    · exact exp_le_exp.2 (le_of_eq (by ring))
    --> ⊢ θ * (Y x - 1) ≤ lam * max (Y x - 1) 0
    · grw [← hθ, ← le_max_left]
    --> ⊢ 0 ≤ lam * max (Y x - 1) 0
    · positivity
    --> ⊢ lam * max (Y x - 1) 0 < 1
    · simp [mul_max_of_nonneg, l0, hl]
  have mean : ∑ x, (∏ v, (e x v : ℝ) / S x v) * f x ≤ 1 := by
    grw [hf]
    --> ⊢ ∑ x, (∏ v, ↑(e x v) / ↑(S x v)) * ((1 - θ * (Y x - 1)) * rexp (θ * (z - 1))) ≤ 1
    simp only [← mul_assoc, ← sum_mul]
    --> ⊢ (∑ i, (∏ v, ↑(e i v) / ↑(S i v)) * (1 - θ * (Y i - 1))) * rexp (θ * (z - 1)) ≤ 1
    rw [← le_div_iff₀ (exp_pos _), one_div, ← exp_neg]
    --> ⊢ ∑ i, (∏ v, ↑(e i v) / ↑(S i v)) * (1 - θ * (Y i - 1)) ≤ rexp (-(θ * (z - 1)))
    grw [← add_one_le_exp, hz]
    --> ⊢ ∑ i, (∏ v, ↑(e i v) / ↑(S i v)) * (1 - θ * (Y i - 1)) ≤ -(θ * (∑ x, (∏ v, ↑(e x v) / ↑(S x v)) * Y x - 1)) + 1
    simp only [mul_sub, mul_one, sum_sub_distrib, mul_left_comm _ θ, ← mul_sum, ← sum_mul, h1]
    --> ⊢ 1 - (θ * ∑ i, (∏ v, ↑(e i v) / ↑(S i v)) * Y i - 1 * θ) ≤ -(θ * ∑ x, (∏ v, ↑(e x v) / ↑(S x v)) * Y x - θ) + 1
    linarith
  let B (x : Fin N → X) := {d | ∀ i, randint d (j i) (S (x i.1) i.2) ∈ Ico (a (x i.1) i.2) (a (x i.1) i.2 + e (x i.1) i.2)}
  have hB (x) : MeasurableSet (B x) := measurableSet_setOfPred.2 <| .forall fun i =>
    (measurable_from_nat (f := (· ∈ Ico _ _))).comp (measurable_randint _ _)
  refine ⟨fun d => ∑ x, (B x).indicator (fun _ => .ofReal (∏ i, f (x i))) d,
    Finset.measurable_sum _ fun x _ => measurable_const.indicator (hB x), ?_, fun d => ?_⟩
  --> ⊢ ∫⁻ (d : Draw), (fun d => ∑ x, (B x).indicator (fun x_1 => ENNReal.ofReal (∏ i, f (x i))) d) d ∂law ≤ 1
  · rw [lintegral_finsetSum _ fun x _ => measurable_const.indicator (hB x)]
    --> ⊢ ∑ b, ∫⁻ (a : Draw), (B b).indicator (fun x => ENNReal.ofReal (∏ i, f (b i))) a ∂law ≤ 1
    simp only [lintegral_indicator_const (hB _), fun x => (ofReal_measureReal (μ := law) (s := B x)).symm,
      ← ENNReal.ofReal_mul' measureReal_nonneg]
    --> ⊢ ∑ x, ENNReal.ofReal ((∏ i, f (x i)) * law.real (B x)) ≤ 1
    rw [← ENNReal.ofReal_sum_of_nonneg fun _ _ => by positivity, ENNReal.ofReal_le_one]
    --> ⊢ ∑ i, (∏ i_1, f (i i_1)) * law.real (B i) ≤ 1
    refine le_trans ?_ (pow_le_one₀ (n := N) (by positivity) mean)
    --> ⊢ ∑ i, (∏ i_1, f (i i_1)) * law.real (B i) ≤ (∑ x, (∏ v, ↑(e x v) / ↑(S x v)) * f x) ^ N
    rw [Fintype.sum_pow]
    --> ⊢ ∑ i, (∏ i_1, f (i i_1)) * law.real (B i) ≤ ∑ p, ∏ i, (∏ v, ↑(e (p i) v) / ↑(S (p i) v)) * f (p i)
    refine sum_le_sum fun x _ => ?_
    --> x : Fin N → X;  x✝ : x ∈ univ
    --> ⊢ (∏ i, f (x i)) * law.real (B x) ≤ ∏ i, (∏ v, ↑(e (x i) v) / ↑(S (x i) v)) * f (x i)
    grw [law_box hj _ _ _ fun _ => hS _ _, Fintype.prod_prod_type, prod_mul_distrib, mul_comm]
  --> d : Draw  ⊢ … ≤ (fun d => ∑ x, (B x).indicator (fun x_1 => ENNReal.ofReal (∏ i, f (x i))) d) d
  · choose x hx hb using hy d
    --> x : Fin N → X;  hx : ∀ (i : Fin N), y d ↑i = Y (x i)
    --> hb : ∀ (i : Fin N) (v : Fin n), randint d (j (i, v)) (S (x i) v) ∈ Ico (a (x i) v) (a (x i) v + e (x i) v)
    refine le_trans ?_ (single_le_sum (fun _ _ => zero_le) (mem_univ x))
    --> ⊢ ENNReal.ofReal (rexp (↑N * (θ * (z - (fun d => (∑ i ∈ range N, y d i + lam * max ((∑ i ∈ range N, (y d i - 1) ^ 2 / (1 - lam * max (y d i - 1) 0)) / 2 - ↑N * var) 0) / ↑N) d) - θ ^ 2 * var))) ≤ (B x).indicator (fun x_1 => ENNReal.ofReal (∏ i, f (x i))) d
    rw [Set.indicator_of_mem (s := B x) fun i => hb i.1 i.2]
    --> ⊢ … ≤ ENNReal.ofReal (∏ i, f (x i))
    simp only [f, ← exp_sum, sum_range, hx, sum_sub_distrib, ← mul_sum, ← sum_div, sum_const, card_fin, nsmul_eq_mul]
    --> ⊢ ENNReal.ofReal (rexp (↑N * (θ * (z - (∑ x_1, Y (x x_1) + lam * max ((∑ x_1, (Y (x x_1) - 1) ^ 2 / (1 - lam * max (Y (x x_1) - 1) 0)) / 2 - ↑N * var) 0) / ↑N) - θ ^ 2 * var))) ≤ ENNReal.ofReal (rexp (θ * (↑N * z - ∑ x_1, Y (x x_1)) - θ ^ 2 * ((∑ x_1, (Y (x x_1) - 1) ^ 2 / (1 - lam * max (Y (x x_1) - 1) 0)) / 2)))
    gcongr 2
    --> ⊢ ↑N * … ≤ θ * (↑N * z - ∑ x_1, Y (x x_1)) - …
    generalize (∑ i, (Y (x i) - 1) ^ 2 / (1 - lam * max (Y (x i) - 1) 0)) / 2 = s
    --> s : ℝ
    --> ⊢ ↑N * (θ * (z - (∑ x_1, Y (x x_1) + lam * max (s - ↑N * var) 0) / ↑N) - θ ^ 2 * var) ≤ θ * (↑N * z - ∑ x_1, Y (x x_1)) - θ ^ 2 * s
    have : θ * θ * (s - N * var) ≤ θ * lam * max (s - N * var) 0 := by grw [← hθ, ← le_max_left]
    field_simp
    --> ⊢ θ * (↑N * z - … - ↑N * θ * var) ≤ θ * (↑N * z - ∑ x_1, Y (x x_1) - θ * s)
    linarith

end Mc
end

section -- Mc.Cert
/-! The regions of each site define a sub-probability kernel, and the kernels multiply to the bond weights. -/

namespace Mc

open Numerics Finset Real Function

attribute [-instance] Module.Flat.isTorsionFree  -- It would bring étale algebras into the replay.

theorem signs_eq (e : ℕ) : m_signs e = ∑ i ∈ range e, m_sign i := by
  induction e <;> rw [m_signs] <;> simp [sum_range_succ, *]

theorem check_le (K : Facts_mckey) {n e w y : ℕ} (hw : 0 < w) {a : ℕ → ℕ} (b : ℕ → ℝ) (hb : ∀ c, b c ≤ a c - 9223372036854775808)
    (h : m_check n e w y (a 0) (a 1) (a 2) (a 3) (a 4) (a 5) (a 6) = 0) :
    ∑ c ∈ range 7, exp ((b c - ∑ j ∈ range n, sgn (e + j) * m_row (ix (m_ekey (e + j) y) c)) / w / 268435456) ≤ 1 := by
  induction n generalizing a b with (rw [m_check] at h; simp only [↓reduceIte, Nat.add_one_ne_zero] at h)
  | zero =>
    --> h : (if max (max (max (a 0) (a 1)) (max (a 2) (a 3))) (max (max (a 4) (a 5)) (a 6)) ≤ 9223372036854775808 ∧ m_mass w 9223372036854775808 (a 0) (a 1) (a 2) (a 3) (a 4) (a 5) (a 6) ≤ 72057594037927936 then 0 else 1) = 0
    --> ⊢ ∑ c ∈ range 7, rexp ((b c - ∑ j ∈ range 0, …) / ↑w / 268435456) ≤ 1
    obtain ⟨h1, h2⟩ := holds h
    --> h1 : max (max (max (a 0) (a 1)) (max (a 2) (a 3))) (max (max (a 4) (a 5)) (a 6)) ≤ 9223372036854775808
    --> h2 : m_mass w 9223372036854775808 (a 0) (a 1) (a 2) (a 3) (a 4) (a 5) (a 6) ≤ 72057594037927936
    have k : ∑ c ∈ range 7, m_exp ((9223372036854775808 - a c) / w) ≤ 72057594037927936 := by
      simpa only [sum_range_succ, sum_range_zero, zero_add, m_mass, m_exp] using h2
    rify at k
    --> k : ∑ x ∈ range 7, ↑(m_exp ((9223372036854775808 - a x) / w)) ≤ 72057594037927936
    rw [← mul_le_iff_le_one_right (a := 72057594037927936) (by norm_num), mul_sum]
    --> ⊢ ∑ i ∈ range 7, 72057594037927936 * rexp ((b i - ∑ j ∈ range 0, sgn (e + j) * ↑(m_row (ix (m_ekey (e + j) y) i))) / ↑w / 268435456) ≤ 72057594037927936
    refine (sum_le_sum fun c hc => exp_le K ?_).trans k
    --> c : ℕ;  hc : c ∈ range 7
    --> ⊢ (b c - ∑ j ∈ range 0, sgn (e + j) * ↑(m_row (ix (m_ekey (e + j) y) c))) / ↑w / 268435456 ≤ -(↑((9223372036854775808 - a c) / w) / 268435456)
    have : a c ≤ 9223372036854775808 := by
      simp only [max_le_iff, mem_range] at h1 hc
      --> h1 : ((a 0 ≤ 9223372036854775808 ∧ a 1 ≤ 9223372036854775808) ∧ a 2 ≤ 9223372036854775808 ∧ a 3 ≤ 9223372036854775808) ∧ (a 4 ≤ 9223372036854775808 ∧ a 5 ≤ 9223372036854775808) ∧ a 6 ≤ 9223372036854775808
      --> hc : c < 7
      interval_cases c <;> simp only [h1]
    grw [Nat.cast_div_le, Nat.cast_sub this, hb]
    --> ⊢ (↑(a c) - 9223372036854775808 - …) / ↑w / 268435456 ≤ -((↑9223372036854775808 - ↑(a c)) / ↑w / 268435456)
    simp [← neg_div]
  | succ n ih =>
    --> ih : ∀ {a : ℕ → ℕ} (b : ℕ → ℝ), (∀ (c : ℕ), b c ≤ ↑(a c) - 9223372036854775808) → m_check n e w y (a 0) (a 1) (a 2) (a 3) (a 4) (a 5) (a 6) = 0 → ∑ c ∈ range 7, rexp ((b c - ∑ j ∈ range n, sgn (e + j) * ↑(m_row (ix (m_ekey (e + j) y) c))) / ↑w / 268435456) ≤ 1
    --> ⊢ ∑ c ∈ range 7, rexp ((b c - ∑ j ∈ range (n + 1), …) / ↑w / 268435456) ≤ 1
    generalize hl : @ite ℕ (_ ∧ _) (_) 0 (n + 1) = l at h
    --> l : ℕ
    --> hl : (if max (max (max (a 0) (a 1)) (max (a 2) (a 3))) (max (max (a 4) (a 5)) (a 6)) + 536870912 * w ≤ 9223372036854775808 ∧ m_signs (e + (n + 1)) = m_signs e then 0 else n + 1) = l
    split_ifs at hl with k
    --> k : max (max (max (a 0) (a 1)) (max (a 2) (a 3))) (max (max (a 4) (a 5)) (a 6)) + 536870912 * w ≤ 9223372036854775808 ∧ m_signs (e + (n + 1)) = m_signs e
    --> hl : 0 = l
    · simp only [signs_eq, sum_range_add _ e, Nat.add_eq_left, sum_eq_zero_iff, ← max_add_add_right, max_le_iff] at k
      --> k : (((a 0 + 536870912 * w ≤ 9223372036854775808 ∧ a 1 + 536870912 * w ≤ 9223372036854775808) ∧ a 2 + 536870912 * w ≤ 9223372036854775808 ∧ a 3 + 536870912 * w ≤ 9223372036854775808) ∧ (a 4 + 536870912 * w ≤ 9223372036854775808 ∧ a 5 + 536870912 * w ≤ 9223372036854775808) ∧ a 6 + 536870912 * w ≤ 9223372036854775808) ∧ ∀ i ∈ range (n + 1), m_sign (e + i) = 0
      have e7 : (7 : ℝ) ≤ exp 2 := le_trans (by norm_num [sum_range_succ, Nat.factorial]) (sum_le_exp_of_nonneg zero_le_two 5)
      refine (sum_le_card_nsmul _ _ (exp (-2)) fun c hc => exp_le_exp.2 ?_).trans (by grw [exp_neg, ← e7]; /-> ⊢ #(range 7) • 7⁻¹ ≤ 1 -/ simp)
      --> c : ℕ;  hc : c ∈ range 7
      --> ⊢ (b c - ∑ j ∈ range (n + 1), sgn (e + j) * ↑(m_row (ix (m_ekey (e + j) y) c))) / ↑w / 268435456 ≤ -2
      have : a c + 536870912 * w ≤ 9223372036854775808 := by rw [mem_range] at hc; /-> hc : c < 7 -/ interval_cases c <;> simp only [k.1]
      rify at this
      --> this : ↑(a c) + 536870912 * ↑w ≤ 9223372036854775808
      rw [div_div, div_le_iff₀ (by positivity)]
      --> ⊢ b c - ∑ j ∈ range (n + 1), sgn (e + j) * ↑(m_row (ix (m_ekey (e + j) y) c)) ≤ -2 * (↑w * 268435456)
      exact (sub_le_self _ (sum_nonneg fun j hj => by simp [sgn, k.2 j hj])).trans (by linarith only [this, hb c])
    --> k : ¬(max (max (max (a 0) (a 1)) (max (a 2) (a 3))) (max (max (a 4) (a 5)) (a 6)) + 536870912 * w ≤ 9223372036854775808 ∧ m_signs (e + (n + 1)) = m_signs e)
    --> hl : n + 1 = l
    simp only [← hl, ↓reduceIte, Nat.add_one_ne_zero] at h
    simp only [sum_range_succ_comm _ n, ← sub_sub]
    --> ⊢ ∑ x ∈ range 7, rexp ((b x - sgn (e + n) * ↑(m_row (ix (m_ekey (e + n) y) x)) - ∑ j ∈ range n, sgn (e + j) * ↑(m_row (ix (m_ekey (e + j) y) x))) / ↑w / 268435456) ≤ 1
    refine ih (a := fun c => m_pm (m_sign (e + n)) (a c) (m_row (ix (m_ekey (e + n) y) c))) _ (fun c => ?_) h
    --> c : ℕ
    --> ⊢ b c - sgn (e + n) * ↑(m_row (ix (m_ekey (e + n) y) c)) ≤ ↑(m_pm (m_sign (e + n)) (a c) (m_row (ix (m_ekey (e + n) y) c))) - 9223372036854775808
    grw [hb, sub_right_comm, sub_le_sub_iff_right]
    --> ⊢ ↑(a c) - sgn (e + n) * ↑(m_row (ix (m_ekey (e + n) y) c)) ≤ ↑(m_pm (m_sign (e + n)) (a c) (m_row (ix (m_ekey (e + n) y) c)))
    simp only [m_pm, sgn]
    --> ⊢ ↑(a c) - (if m_sign (e + n) = 0 then 1 else -1) * ↑(m_row (ix (m_ekey (e + n) y) c)) ≤ ↑(if m_sign (e + n) = 0 then a c - m_row (ix (m_ekey (e + n) y) c) else a c + m_row (ix (m_ekey (e + n) y) c))
    split <;> simp
    --> h✝ : m_sign (e + n) = 0
    --> ⊢ ↑(a c) ≤ ↑(a c - m_row (ix (m_ekey (e + n) y) c)) + ↑(m_row (ix (m_ekey (e + n) y) c))
    exact_mod_cast le_tsub_add

theorem all_spec {n c b y : ℕ} (h : m_all n c b y = 0) (f : Conf) (σ : Equiv.Perm (ZMod 7)) :
    ∃ (τ : Equiv.Perm (ZMod 7)) (z : ℕ), m_leaf c (z * 8) (m_const c) = 0 ∧ z / 8 ^ n = y ∧ (∀ a, (σ a).val < b → τ a = σ a) ∧
      ∀ p < n, ∃ d : ZMod 7, z / 8 ^ p % 8 = d.val ∧ Rel τ (m_kind c (p + 1)) (f (p + 1)) d := by
  induction n generalizing b y σ with rw [m_all] at h
  --> h : (if 0 = 0 then m_leaf c (y * 8) (m_const c) else if m_kind c 0 = 7 then ∑ d ∈ range (min b 6 + 1), m_all (0 - 1) c (max b (d + 1)) (y * 8 + d) else ∑ d ∈ range (m_kind c 0 + 1), m_all (0 - 1) c b (y * 8 + d)) = 0
  --> ⊢ ∃ τ z, m_leaf c (z * 8) (m_const c) = 0 ∧ z / 8 ^ 0 = y ∧ … ∧ ∀ p < 0, …
  | zero => exact ⟨σ, y, h, by simp⟩
  | succ n ih =>
    --> ih : ∀ {b y : ℕ}, m_all n c b y = 0 → ∀ (σ : Equiv.Perm (ZMod 7)), ∃ τ z, m_leaf c (z * 8) (m_const c) = 0 ∧ z / 8 ^ n = y ∧ (∀ (a : ZMod 7), (σ a).val < b → τ a = σ a) ∧ ∀ p < n, ∃ d, z / 8 ^ p % 8 = d.val ∧ Rel τ (m_kind c (p + 1)) (f (p + 1)) d
    --> h : (if n + 1 = 0 then m_leaf c (y * 8) (m_const c) else if m_kind c (n + 1) = 7 then ∑ d ∈ range (min b 6 + 1), m_all (n + 1 - 1) c (max b (d + 1)) (y * 8 + d) else ∑ d ∈ range (m_kind c (n + 1) + 1), m_all (n + 1 - 1) c b (y * 8 + d)) = 0
    --> ⊢ ∃ τ z, m_leaf c (z * 8) (m_const c) = 0 ∧ z / 8 ^ (n + 1) = y ∧ … ∧ ∀ p < n + 1, …
    obtain ⟨ρ, d, b', h1, h2, h3⟩ : ∃ (ρ : Equiv.Perm (ZMod 7)) (d : ZMod 7) (b' : ℕ), m_all n c b' (y * 8 + d.val) = 0 ∧
        (∀ a, (σ a).val < b → ρ a = σ a ∧ (σ a).val < b') ∧
        ∀ τ : Equiv.Perm (ZMod 7), (∀ a, (ρ a).val < b' → τ a = ρ a) → Rel τ (m_kind c (n + 1)) (f (n + 1)) d := by
      rw [if_neg n.succ_ne_zero] at h
      --> h : (if m_kind c (n + 1) = 7 then … else …) = 0
      generalize f (n + 1) = u
      --> u : ZMod 7
      --> ⊢ ∃ ρ d b', m_all n c b' (y * 8 + d.val) = 0 ∧ … ∧ ∀ (τ : Equiv.Perm (ZMod 7)), … → Rel τ (m_kind c (n + 1)) u d
      have := (σ u).val_lt
      --> this : (σ u).val < 7
      have := u.val_lt
      --> this : u.val < 7
      unfold Rel
      --> ⊢ ∃ ρ d b', m_all n c b' (y * 8 + d.val) = 0 ∧ … ∧ ∀ (τ : Equiv.Perm (ZMod 7)), … → if m_kind c (n + 1) = 7 then d = τ u else min d.val (m_kind c (n + 1)) = min u.val (m_kind c (n + 1))
      split_ifs at h ⊢ <;> simp only [sum_eq_zero_iff, mem_range] at h
      --> h✝ : m_kind c (n + 1) = 7;  h : ∀ i < min b 6 + 1, m_all (n + 1 - 1) c (max b (i + 1)) (y * 8 + i) = 0
      --> ⊢ ∃ ρ d b', m_all n c b' (y * 8 + d.val) = 0 ∧ … ∧ ∀ (τ : Equiv.Perm (ZMod 7)), … → d = τ u
      · have e := ZMod.val_cast_of_lt (n := 7) (a := min (σ u).val b) (by omega)
        --> e : (↑(min (σ u).val b)).val = min (σ u).val b
        generalize ((min (σ u).val b : ℕ) : ZMod 7) = d at e
        --> d : ZMod 7;  e : d.val = min (σ u).val b
        refine ⟨.swap (σ u) d * σ, d, _, h _ (by omega), fun a ha => ⟨?_, by omega⟩, fun τ h => ?_⟩
        --> a : ZMod 7;  ha : (σ a).val < b  ⊢ (Equiv.swap (σ u) d * σ) a = σ a
        · apply ZMod.val_injective
          --> ⊢ ((Equiv.swap (σ u) d * σ) a).val = (σ a).val
          rw [Equiv.Perm.mul_apply, Equiv.swap_apply_def]
          --> ⊢ (if σ a = σ u then d else if σ a = d then σ u else σ a).val = (σ a).val
          grind
        --> τ : Equiv.Perm (ZMod 7)
        --> h : ∀ (a : ZMod 7), ((Equiv.swap (σ u) d * σ) a).val < max b (d.val + 1) → τ a = (Equiv.swap (σ u) d * σ) a
        · simpa [eq_comm] using h u
      --> h✝ : ¬m_kind c (n + 1) = 7;  h : ∀ i < m_kind c (n + 1) + 1, m_all (n + 1 - 1) c b (y * 8 + i) = 0
      --> ⊢ ∃ ρ d b', m_all n c b' (y * 8 + d.val) = 0 ∧ … ∧ ∀ (τ : Equiv.Perm (ZMod 7)), … → …
      · have e := ZMod.val_cast_of_lt (n := 7) (a := min u.val (m_kind c (n + 1))) (by omega)
        --> e : (↑(min u.val (m_kind c (n + 1)))).val = min u.val (m_kind c (n + 1))
        exact ⟨σ, (min u.val (m_kind c (n + 1)) : ℕ), _, h _ (by omega), by simp, fun _ _ => by omega⟩
    obtain ⟨τ, z, k1, k2, k3, k4⟩ := ih h1 ρ
    --> τ : Equiv.Perm (ZMod 7);  z : ℕ;  k1 : m_leaf c (z * 8) (m_const c) = 0
    --> k2 : z / 8 ^ n = y * 8 + d.val;  k3 : ∀ (a : ZMod 7), (ρ a).val < b' → τ a = ρ a
    --> k4 : ∀ p < n, ∃ d, z / 8 ^ p % 8 = d.val ∧ Rel τ (m_kind c (p + 1)) (f (p + 1)) d
    have := d.val_lt
    --> this : d.val < 7
    refine ⟨τ, z, k1, by rw [pow_succ, ← Nat.div_div_eq_div_mul]; omega, fun a ha => ?_,
      Nat.forall_lt_succ_right.2 ⟨k4, d, by omega, h3 τ k3⟩⟩
    --> a : ZMod 7;  ha : (σ a).val < b  ⊢ τ a = σ a
    obtain ⟨e, l⟩ := h2 a ha
    --> e : ρ a = σ a;  l : (σ a).val < b'
    exact e ▸ k3 a (e ▸ l)

noncomputable def term (g : ℕ) (x : Conf) (t : ℕ) : ℕ := Tab (m_tab t) fun p => pv g x (m_pt t p)

noncomputable def kernel (m g v : ℕ) (x : Conf) : ℝ := exp (∑ i ∈ range (m_nreg m v),
  (m_const (m_cls (m_reg m v + i)) - 9223372036854775808 - fcost g x (m_reg m v + i)) / 4503599627370496)

theorem pv_lt {v : ℕ} (h : v < 256) (g : ℕ) (x : Conf) : pv g x v = x v := by
  simp (disch := omega) [pv, m_dot, Nat.div_eq_of_lt, Nat.mod_eq_of_lt]

theorem sum_in {a n : ℕ} (h : ∀ i < n, a + i < m_nterm) (F : ℕ → ℝ) :
    ∑ i ∈ range n, F (a + i) = ∑ t ∈ range m_nterm, m_in t a n * F t := by
  simp only [m_in, Nat.cast_sum, sum_mul]
  --> ⊢ ∑ i ∈ range n, F (a + i) = ∑ x ∈ range m_nterm, ∑ i ∈ range n, ↑(if a + i = x then 1 else 0) * F x
  rw [sum_comm]
  --> ⊢ ∑ i ∈ range n, F (a + i) = ∑ y ∈ range n, ∑ x ∈ range m_nterm, ↑(if a + y = x then 1 else 0) * F x
  exact sum_congr rfl fun i hi => by simp [h i (mem_range.1 hi)]

variable (K : Facts_mckey) (C : Facts_mc) {c m v t : ℕ} (g : ℕ)
include C

theorem ev_congr {j : ℕ} (hc : c < m_ncls) (hj : j ∈ range (m_ninc c)) (σ : Equiv.Perm (ZMod 7)) {f g : Conf}
    (h : ∀ p ≤ m_len c, Rel σ (m_kind c p) (f p) (g p)) : ev (m_inc c + j) f = ev (m_inc c + j) g := by
  obtain ⟨hw, k⟩ := C.2.1 c hc j (mem_range.1 hj)
  --> hw : m_wrong (m_tb (m_inc c + j)) = 0
  --> k : ∀ p < 16, m_pos (m_inc c + j) p ≤ m_len c ∧ (m_need (m_tb (m_inc c + j)) p = 0 ∨ m_need (m_tb (m_inc c + j)) p = m_kind c (m_pos (m_inc c + j) p) ∧ (p = 15 ∨ 0 < m_pos (m_inc c + j) p))
  refine Tab_congr hw σ fun p hp => ?_
  --> p : ℕ;  hp : p < 16
  --> ⊢ Rel σ (m_need (m_tb (m_inc c + j)) p) (f (m_pos (m_inc c + j) p)) (g (m_pos (m_inc c + j) p))
  obtain ⟨l, e | ⟨e, -⟩⟩ := k p hp
  --> l : m_pos (m_inc c + j) p ≤ m_len c;  e : m_need (m_tb (m_inc c + j)) p = 0
  · simp [e, Rel]
  --> l : m_pos (m_inc c + j) p ≤ m_len c
  --> e : m_need (m_tb (m_inc c + j)) p = m_kind c (m_pos (m_inc c + j) p)
  · exact e ▸ h _ l

include K in
theorem class_le (hc : c < m_ncls) (f : Conf) :
    ∑ a, exp ((m_const c - 9223372036854775808 - cost c (update f 0 a)) / m_wt c / 268435456) ≤ 1 := by
  obtain ⟨τ, z, h, -, -, k⟩ := all_spec (C.1 c hc).2 f 1
  --> τ : Equiv.Perm (ZMod 7);  z : ℕ;  h : m_leaf c (z * 8) (m_const c) = 0
  --> k : ∀ p < m_len c, ∃ d, z / 8 ^ p % 8 = d.val ∧ Rel τ (m_kind c (p + 1)) (f (p + 1)) d
  choose! d k1 k2 using k
  --> d : ℕ → ZMod 7;  k1 : ∀ p < m_len c, z / 8 ^ p % 8 = (d p).val
  --> k2 : ∀ p < m_len c, Rel τ (m_kind c (p + 1)) (f (p + 1)) (d p)
  refine le_of_eq_of_le ?_ (check_le K (C.1 c hc).1 (a := fun _ => m_const c) _ (fun _ => le_rfl) h)
  --> ⊢ … = ∑ c_1 ∈ range 7, rexp ((↑(m_const c) - 9223372036854775808 - ∑ j ∈ range (m_ninc c), sgn (m_inc c + j) * ↑(m_row (ix (m_ekey (m_inc c + j) (z * 8)) c_1))) / ↑(m_wt c) / 268435456)
  rw [← sum_val]
  --> ⊢ … = ∑ c_1, rexp ((↑(m_const c) - 9223372036854775808 - ∑ j ∈ range (m_ninc c), sgn (m_inc c + j) * ↑(m_row (ix (m_ekey (m_inc c + j) (z * 8)) c_1.val))) / ↑(m_wt c) / 268435456)
  obtain ⟨ρ, k0⟩ : ∃ ρ : Equiv.Perm (ZMod 7), ∀ a, Rel τ (m_kind c 0) a (ρ a) := by
    unfold Rel; split_ifs; /-> h✝ : m_kind c 0 = 7  ⊢ ∃ ρ, ∀ (a : ZMod 7), ρ a = τ a -/ exacts [⟨τ, by simp⟩, ⟨1, by simp⟩]
  refine Fintype.sum_equiv ρ _ _ fun a => ?_
  --> a : ZMod 7
  --> ⊢ … = rexp ((↑(m_const c) - 9223372036854775808 - ∑ j ∈ range (m_ninc c), sgn (m_inc c + j) * ↑(m_row (ix (m_ekey (m_inc c + j) (z * 8)) (ρ a).val))) / ↑(m_wt c) / 268435456)
  rw [cost]
  --> ⊢ rexp ((↑(m_const c) - 9223372036854775808 - ∑ j ∈ range (m_ninc c), sgn (m_inc c + j) * ↑(ev (m_inc c + j) (update f 0 a))) / ↑(m_wt c) / 268435456) = …
  congr! 7 with j hj
  --> j : ℕ;  hj : j ∈ range (m_ninc c)
  --> ⊢ ev (m_inc c + j) (update f 0 a) = m_row (ix (m_ekey (m_inc c + j) (z * 8)) (ρ a).val)
  obtain ⟨hw, k⟩ := C.2.1 c hc j (mem_range.1 hj)
  --> hw : m_wrong (m_tb (m_inc c + j)) = 0
  --> k : ∀ p < 16, m_pos (m_inc c + j) p ≤ m_len c ∧ (m_need (m_tb (m_inc c + j)) p = 0 ∨ m_need (m_tb (m_inc c + j)) p = m_kind c (m_pos (m_inc c + j) p) ∧ (p = 15 ∨ 0 < m_pos (m_inc c + j) p))
  refine (ev_congr C hc hj τ ?_).trans (ekey_eq (fun p => p.casesOn (ρ a) d) hw (fun p hp => ?_) fun p hp => ?_).symm
  --> ⊢ ∀ p ≤ m_len c, Rel τ (m_kind c p) (update f 0 a p) (Nat.casesOn p (ρ a) d)
  · rintro (_ | p) hp
    --> hp : 0 ≤ m_len c  ⊢ Rel τ (m_kind c 0) (update f 0 a 0) (Nat.casesOn 0 (ρ a) d)
    exacts [k0 a, k2 p hp]
  --> p : ℕ;  hp : p < 15  ⊢ m_need (m_tb (m_inc c + j)) p = 0 ∨ 0 < m_pos (m_inc c + j) p
  · have := k p; /-> this : p < 16 → m_pos (m_inc c + j) p ≤ m_len c ∧ (m_need (m_tb (m_inc c + j)) p = 0 ∨ m_need (m_tb (m_inc c + j)) p = m_kind c (m_pos (m_inc c + j) p) ∧ (p = 15 ∨ 0 < m_pos (m_inc c + j) p)) -/ omega
  --> p : ℕ;  hp : p < 16
  --> ⊢ 0 < m_pos (m_inc c + j) p → z * 8 / 8 ^ m_pos (m_inc c + j) p % 8 = (Nat.casesOn (m_pos (m_inc c + j) p) (ρ a) d).val
  · have := (k p hp).1
    --> this : m_pos (m_inc c + j) p ≤ m_len c
    generalize m_pos _ p = q at this ⊢
    --> q : ℕ;  this : q ≤ m_len c  ⊢ 0 < q → z * 8 / 8 ^ q % 8 = (Nat.casesOn q (ρ a) d).val
    rcases q with _ | q
    --> this : 0 ≤ m_len c  ⊢ 0 < 0 → z * 8 / 8 ^ 0 % 8 = (Nat.casesOn 0 (ρ a) d).val
    · simp
    --> this : q + 1 ≤ m_len c  ⊢ 0 < q + 1 → z * 8 / 8 ^ (q + 1) % 8 = (Nat.casesOn (q + 1) (ρ a) d).val
    · simp [pow_succ, Nat.mul_div_mul_right, k1 q this]

theorem term_dep (ht : t < m_nterm) : Dep (m_pt t 15 + 1) (term g · t) := fun x y h =>
  Tab_congr (C.2.2.1 t ht).1 1 fun p hp => by simp [Rel, pv, h _ (Nat.lt_succ_of_le ((C.2.2.1 t ht).2 p hp))]

theorem sum_fcost {r n : ℕ} (h : ∀ i < n, r + i < m_nfr) (x : Conf) :
    ∑ i ∈ range n, fcost g x (r + i) = ∑ t ∈ range m_nterm, m_net t r n * term g x t := by
  simp only [m_net, m_uses, Nat.cast_sum, ← sum_sub_distrib, sum_mul]
  --> ⊢ ∑ i ∈ range n, fcost g x (r + i) = ∑ x_1 ∈ range m_nterm, ∑ x_2 ∈ range n, ∑ i ∈ range (m_ninc (m_cls (r + x_2))), (↑(if m_term (r + x_2) i = x_1 ∧ min (m_sign (m_inc (m_cls (r + x_2)) + i)) 1 = 0 then 1 else 0) - ↑(if m_term (r + x_2) i = x_1 ∧ min (m_sign (m_inc (m_cls (r + x_2)) + i)) 1 = 1 then 1 else 0)) * ↑(term g x x_1)
  simp only [sum_comm (s := range m_nterm), fcost, cost]
  refine sum_congr rfl fun i hi => sum_congr rfl fun j hj => ?_
  --> i : ℕ;  hi : i ∈ range n;  j : ℕ;  hj : j ∈ range (m_ninc (m_cls (r + i)))
  --> ⊢ sgn (m_inc (m_cls (r + i)) + j) * ↑(ev (m_inc (m_cls (r + i)) + j) fun p => pv g x (m_fp (r + i) p)) = ∑ x_1 ∈ range m_nterm, (↑(if m_term (r + i) j = x_1 ∧ min (m_sign (m_inc (m_cls (r + i)) + j)) 1 = 0 then 1 else 0) - ↑(if m_term (r + i) j = x_1 ∧ min (m_sign (m_inc (m_cls (r + i)) + j)) 1 = 1 then 1 else 0)) * ↑(term g x x_1)
  obtain ⟨h1, h2, h3⟩ := C.2.2.2.1 _ (h i (mem_range.1 hi)) j (mem_range.1 hj)
  --> h1 : m_term (r + i) j < m_nterm;  h2 : m_tab (m_term (r + i) j) = m_tb (m_inc (m_cls (r + i)) + j)
  --> h3 : ∀ p < 16, m_same (m_need (m_tab (m_term (r + i) j)) p) (m_fp (r + i) (m_pos (m_inc (m_cls (r + i)) + j) p)) (m_turn (r + i) j) (m_pt (m_term (r + i) j) p) = 0
  trans sgn (m_inc (m_cls (r + i)) + j) * term g x (m_term (r + i) j)
  --> ⊢ … = sgn (m_inc (m_cls (r + i)) + j) * ↑(term g x (m_term (r + i) j))
  · rw [ev, ← h2, term, Tab_congr (C.2.2.1 _ h1).1 (.addRight (m_dot g (m_turn (r + i) j))) fun p hp => ?_]
    --> p : ℕ;  hp : p < 16
    --> ⊢ Rel (Equiv.addRight ↑(m_dot g (m_turn (r + i) j))) (m_need (m_tab (m_term (r + i) j)) p) (pv g x (m_fp (r + i) (m_pos (m_inc (m_cls (r + i)) + j) p))) (pv g x (m_pt (m_term (r + i) j) p))
    have k := h3 p hp
    --> k : m_same (m_need (m_tab (m_term (r + i) j)) p) (m_fp (r + i) (m_pos (m_inc (m_cls (r + i)) + j) p)) (m_turn (r + i) j) (m_pt (m_term (r + i) j) p) = 0
    unfold Rel
    --> ⊢ if m_need (m_tab (m_term (r + i) j)) p = 7 then pv g x (m_pt (m_term (r + i) j) p) = … … else min ….val (m_need (m_tab (m_term (r + i) j)) p) = min (pv g x (m_fp (r + i) (m_pos (m_inc (m_cls (r + i)) + j) p))).val (m_need (m_tab (m_term (r + i) j)) p)
    split_ifs with l
    --> l : m_need (m_tab (m_term (r + i) j)) p = 7
    --> ⊢ pv g x (m_pt (m_term (r + i) j) p) = (Equiv.addRight ↑(m_dot g (m_turn (r + i) j))) (pv g x (m_fp (r + i) (m_pos (m_inc (m_cls (r + i)) + j) p)))
    · obtain ⟨e, k⟩ := holds ((if_pos l).symm.trans k)
      --> e : m_fp (r + i) (m_pos (m_inc (m_cls (r + i)) + j) p) % 256 = m_pt (m_term (r + i) j) p % 256
      --> k : (m_fp (r + i) … / 256 + m_turn (r + i) j / 256) % 7 = m_pt (m_term (r + i) j) p / 256 % 7 ∧ (m_fp (r + i) (m_pos (m_inc (m_cls (r + i)) + j) p) / 1792 + m_turn (r + i) j / 1792) % 7 = m_pt (m_term (r + i) j) p / 1792 % 7 ∧ (m_fp (r + i) (m_pos (m_inc (m_cls (r + i)) + j) p) / 12544 + m_turn (r + i) j / 12544) % 7 = m_pt (m_term (r + i) j) p / 12544 % 7
      simp only [← ZMod.natCast_eq_natCast_iff', Nat.cast_add] at k
      --> k : ↑(… / 256) + ↑(m_turn (r + i) j / 256) = ↑(m_pt (m_term (r + i) j) p / 256) ∧ ↑(… / 1792) + ↑(m_turn (r + i) j / 1792) = ↑(m_pt (m_term (r + i) j) p / 1792) ∧ ↑(… / 12544) + ↑(m_turn (r + i) j / 12544) = ↑(m_pt (m_term (r + i) j) p / 12544)
      simp only [pv, e, m_dot, Nat.cast_add, Nat.cast_mul, ← k.1, ← k.2.1, ← k.2.2, Equiv.coe_addRight]
      ring
    --> l : ¬m_need (m_tab (m_term (r + i) j)) p = 7
    --> ⊢ min (pv g x (m_pt (m_term (r + i) j) p)).val (m_need (m_tab (m_term (r + i) j)) p) = min (pv g x (m_fp (r + i) (m_pos (m_inc (m_cls (r + i)) + j) p))).val (m_need (m_tab (m_term (r + i) j)) p)
    · rcases holds ((if_neg l).symm.trans k) with e | e <;> simp [e]
  --> ⊢ sgn (m_inc (m_cls (r + i)) + j) * ↑(term g x (m_term (r + i) j)) = …
  · rw [sum_eq_single_of_mem _ (mem_range.2 h1) fun _ _ e => by simp [e.symm], sgn]
    --> ⊢ (if m_sign (m_inc (m_cls (r + i)) + j) = 0 then 1 else -1) * ↑(term g x (m_term (r + i) j)) = (↑(if m_term (r + i) j = m_term (r + i) j ∧ … then 1 else 0) - ↑(if m_term (r + i) j = m_term (r + i) j ∧ … then 1 else 0)) * ↑(term g x (m_term (r + i) j))
    cases m_sign (m_inc (m_cls (r + i)) + j) <;> simp

variable (hm : m < 4)
include hm

theorem region_ok (hv : v < m_n m) {i : ℕ} (hi : i ∈ range (m_nreg m v)) : m_reg m v + i < m_nfr ∧ m_cls (m_reg m v + i) < m_ncls ∧
    m_fp (m_reg m v + i) 0 = v ∧ ∀ p < m_len (m_cls (m_reg m v + i)), m_fp (m_reg m v + i) (p + 1) % 256 < v :=
  holds (((C.2.2.2.2.1 m hm).2.2 v hv).2 i (mem_range.1 hi))

theorem head_le : m_head m ≤ m_n m := (C.2.2.2.2.1 m hm).1

theorem site_lt (hv : v < m_n m) : v < 256 := hv.trans_le (C.2.2.2.2.1 m hm).2.1

theorem fcost_eq (hv : v < m_n m) {i : ℕ} (hi : i ∈ range (m_nreg m v)) {x y : Conf} (h : ∀ u < v, x u = y u) :
    fcost g x (m_reg m v + i) = cost (m_cls (m_reg m v + i)) (update (fun p => pv g y (m_fp (m_reg m v + i) p)) 0 (x v)) := by
  obtain ⟨-, hc, h0, h1⟩ := region_ok C hm hv hi
  --> hc : m_cls (m_reg m v + i) < m_ncls;  h0 : m_fp (m_reg m v + i) 0 = v
  --> h1 : ∀ p < m_len (m_cls (m_reg m v + i)), m_fp (m_reg m v + i) (p + 1) % 256 < v
  rw [fcost, cost, cost]
  --> ⊢ ∑ j ∈ range (m_ninc (m_cls (m_reg m v + i))), sgn (m_inc (m_cls (m_reg m v + i)) + j) * ↑(ev (m_inc (m_cls (m_reg m v + i)) + j) fun p => pv g x (m_fp (m_reg m v + i) p)) = ∑ j ∈ range (m_ninc (m_cls (m_reg m v + i))), sgn (m_inc (m_cls (m_reg m v + i)) + j) * ↑(ev (m_inc (m_cls (m_reg m v + i)) + j) …)
  refine sum_congr rfl fun j hj => ?_
  --> j : ℕ;  hj : j ∈ range (m_ninc (m_cls (m_reg m v + i)))
  --> ⊢ sgn (m_inc (m_cls (m_reg m v + i)) + j) * ↑(ev (m_inc (m_cls (m_reg m v + i)) + j) fun p => pv g x (m_fp (m_reg m v + i) p)) = sgn (m_inc (m_cls (m_reg m v + i)) + j) * ↑(ev (m_inc (m_cls (m_reg m v + i)) + j) (update (fun p => pv g y (m_fp (m_reg m v + i) p)) 0 (x v)))
  rw [ev_congr C hc hj 1]
  --> ⊢ ∀ p ≤ m_len (m_cls (m_reg m v + i)), Rel 1 (m_kind (m_cls (m_reg m v + i)) p) (pv g x (m_fp (m_reg m v + i) p)) (update … 0 (x v) p)
  rintro (_ | p) hp
  --> hp : 0 ≤ m_len (m_cls (m_reg m v + i))
  --> ⊢ Rel 1 (m_kind (m_cls (m_reg m v + i)) 0) (pv g x (m_fp (m_reg m v + i) 0)) (update … 0 (x v) 0)
  · simp [Rel, h0, pv_lt (site_lt C hm hv)]
  --> p : ℕ;  hp : p + 1 ≤ m_len (m_cls (m_reg m v + i))
  --> ⊢ Rel 1 (m_kind (m_cls (m_reg m v + i)) (p + 1)) (pv g x (m_fp (m_reg m v + i) (p + 1))) (update … 0 (x v) (p + 1))
  · simp [Rel, pv, h _ (h1 p hp)]

theorem kernel_dep (v : ℕ) (hv : v < m_n m) : Dep (v + 1) (kernel m g v) := fun x y h => by
  --> ⊢ kernel m g v x = kernel m g v y
  rw [Nat.forall_lt_succ_right] at h
  --> h : (∀ m < v, x m = y m) ∧ x v = y v
  refine congrArg exp (sum_congr rfl fun i hi => ?_)
  --> i : ℕ;  hi : i ∈ range (m_nreg m v)
  --> ⊢ (↑(m_const (m_cls (m_reg m v + i))) - 9223372036854775808 - fcost g x (m_reg m v + i)) / 4503599627370496 = (↑(m_const (m_cls (m_reg m v + i))) - 9223372036854775808 - fcost g y (m_reg m v + i)) / 4503599627370496
  rw [fcost_eq C g hm hv hi h.1, fcost_eq C g hm hv hi fun _ _ => rfl, h.2]

include K in
theorem kernel_le (v : ℕ) (hv : v < m_n m) (x : Conf) : ∑ c, kernel m g v (update x v c) ≤ 1 := by
  have hw : ∑ i ∈ range (m_nreg m v), (m_wt (m_cls (m_reg m v + i)) : ℝ) / 16777216 = 1 := by
    rw [← sum_div, ← Nat.cast_sum, ((C.2.2.2.2.1 m hm).2.2 v hv).1]; /-> ⊢ ↑16777216 / 16777216 = 1 -/ norm_num
  refine le_trans ?_ ((sum_le_sum fun i hi => mul_le_of_le_one_right (by positivity)
    (class_le K C (region_ok C hm hv hi).2.1 fun p => pv g x (m_fp (m_reg m v + i) p))).trans hw.le)
  --> ⊢ ∑ c, kernel m g v (update x v c) ≤ ∑ i ∈ range (m_nreg m v), ↑(m_wt (m_cls (m_reg m v + i))) / 16777216 * ∑ a, rexp ((↑(m_const (m_cls (m_reg m v + i))) - 9223372036854775808 - cost (m_cls (m_reg m v + i)) (update (fun p => pv g x (m_fp (m_reg m v + i) p)) 0 a)) / ↑(m_wt (m_cls (m_reg m v + i))) / 268435456)
  simp only [mul_sum]
  --> ⊢ ∑ c, kernel m g v (update x v c) ≤ ∑ x_1 ∈ range (m_nreg m v), ∑ i, ↑(m_wt (m_cls (m_reg m v + x_1))) / 16777216 * rexp ((↑(m_const (m_cls (m_reg m v + x_1))) - 9223372036854775808 - cost (m_cls (m_reg m v + x_1)) (update (fun p => pv g x (m_fp (m_reg m v + x_1) p)) 0 i)) / ↑(m_wt (m_cls (m_reg m v + x_1))) / 268435456)
  rw [sum_comm]
  --> ⊢ ∑ c, kernel m g v (update x v c) ≤ ∑ y, ∑ x_1 ∈ range (m_nreg m v), … * rexp ((… - cost (m_cls (m_reg m v + x_1)) (update … 0 y)) / ↑(m_wt (m_cls (m_reg m v + x_1))) / 268435456)
  refine sum_le_sum fun c _ => le_of_eq_of_le (congrArg exp (sum_congr rfl fun i hi => ?_))
    (convexOn_exp.map_sum_le (fun _ _ => by positivity) hw fun _ _ => trivial)
  --> c : ZMod 7;  x✝ : c ∈ univ;  i : ℕ;  hi : i ∈ range (m_nreg m v)
  --> ⊢ (↑(m_const (m_cls (m_reg m v + i))) - 9223372036854775808 - fcost g (update x v c) (m_reg m v + i)) / 4503599627370496 = (↑(m_wt (m_cls (m_reg m v + i))) / 16777216) • ((↑(m_const (m_cls (m_reg m v + i))) - 9223372036854775808 - cost (m_cls (m_reg m v + i)) (update (fun p => pv g x (m_fp (m_reg m v + i) p)) 0 c)) / ↑(m_wt (m_cls (m_reg m v + i))) / 268435456)
  have := (C.1 _ (region_ok C hm hv hi).2.1).1
  --> this : 0 < m_wt (m_cls (m_reg m v + i))
  rw [fcost_eq C g hm hv hi (y := x) fun u hu => update_of_ne hu.ne _ _, update_self, smul_eq_mul]
  --> ⊢ … / 4503599627370496 = ↑(m_wt (m_cls (m_reg m v + i))) / 16777216 * ((↑(m_const (m_cls (m_reg m v + i))) - 9223372036854775808 - cost (m_cls (m_reg m v + i)) (update (fun p => pv g x (m_fp (m_reg m v + i) p)) 0 c)) / ↑(m_wt (m_cls (m_reg m v + i))) / 268435456)
  field_simp
  --> ⊢ … * 16777216 * 268435456 = … * 4503599627370496
  ring

theorem kernel_eq (hv : v < m_n m) (x : Conf) : kernel m g v x =
    exp (∑ i ∈ range (m_nreg m v), ((m_const (m_cls (m_reg m v + i)) : ℝ) - 9223372036854775808) / 4503599627370496 -
      (∑ t ∈ range m_nterm, m_net t (m_reg m v) (m_nreg m v) * term g x t) / 4503599627370496) := by
  simp only [← sum_fcost C g fun i hi => (region_ok C hm hv (mem_range.2 hi)).1, kernel, sum_div, ← sum_sub_distrib, sub_div]

theorem prod_kernel {n : ℕ} (hn : n ≤ m_n m) (x : Conf) {w : ℕ → ℝ}
    (h : ∀ t < m_nterm, ∑ v ∈ range n, m_net t (m_reg m v) (m_nreg m v) = w t) : ∏ v ∈ range n, kernel m g v x =
      exp (m_total m n - (∑ t ∈ range m_nterm, w t * term g x t) / 4503599627370496) := by
  rw [prod_congr rfl fun v hv => kernel_eq C g hm ((mem_range.1 hv).trans_le hn) x, ← exp_sum, sum_sub_distrib, ← sum_div, m_total,
    sum_comm (t := range m_nterm)]
  --> ⊢ rexp (∑ x ∈ range n, ∑ i ∈ range (m_nreg m x), (↑(m_const (m_cls (m_reg m x + i))) - 9223372036854775808) / 4503599627370496 - (∑ y ∈ range m_nterm, ∑ x_1 ∈ range n, m_net y (m_reg m x_1) (m_nreg m x_1) * ↑(term g x y)) / 4503599627370496) = rexp (∑ v ∈ range n, ∑ i ∈ range (m_nreg m v), (↑(m_const (m_cls (m_reg m v + i))) - 9223372036854775808) / 4503599627370496 - …)
  congr! 4 with t ht
  --> t : ℕ;  ht : t ∈ range m_nterm
  --> ⊢ ∑ x_1 ∈ range n, m_net t (m_reg m x_1) (m_nreg m x_1) * ↑(term g x t) = w t * ↑(term g x t)
  rw [← sum_mul, h t (mem_range.1 ht)]

include K in
theorem Z_le : Z m g ≤ exp (m_bound m) * ∑ x : Fin (m_head m) → ZMod 7, ∏ v ∈ range (m_head m), kernel m g v (ext x) := by
  grw [← sum_drop (p := kernel m g) (head_le C hm) (fun _ _ => exp_nonneg _) (kernel_dep C g hm) (kernel_le K C g hm), mul_sum]
  --> ⊢ Z m g ≤ ∑ i, rexp (m_bound m) * ∏ v ∈ range (m_n m), kernel m g v (ext i)
  obtain ⟨h1, h2⟩ := C.2.2.2.2.2.1 m hm
  --> h1 : m_bond m + m_nbond m ≤ m_nfr;  h2 : ∀ t < m_nterm, m_balanced m t = 0
  refine sum_le_sum fun x _ => ?_
  --> x : Fin (m_n m) → ZMod 7;  x✝ : x ∈ univ
  --> ⊢ ∏ b ∈ range (m_nbond m), rexp (m_scale (m_cls (m_bond m + b)) - fcost g (ext x) (m_bond m + b) / 4503599627370496) ≤ rexp (m_bound m) * ∏ v ∈ range (m_n m), kernel m g v (ext x)
  rw [prod_kernel C g hm le_rfl _ fun t ht => (holds (h2 t ht)).1, ← sum_fcost C g (by omega), ← exp_sum, ← exp_add,
    sum_sub_distrib, sum_div, m_bound, fuzz_eq, mul_one, sub_add_sub_cancel]

end Mc
end

section -- Mc.Pick
/-! Choosing a colour with costs `a`. -/

noncomputable section

namespace Mc.Pick

open Numerics Finset Real Chance

variable (a : ℕ → ℕ) (c : ℕ)

def least : ℕ := min (min (min (a 0) (a 1)) (min (a 2) (a 3))) (min (min (a 4) (a 5)) (a 6))
def level : ℕ := min ((a c - least a) / 2199023255552) 40000
def odds : ℕ := m_ex (level a c)
def cum : ℕ := ∑ b ∈ range c, odds a b
def prob : ℝ := odds a c / cum a 7
def better : ℕ := a c / 2199023255552 + a c % 67108864
def control : ℕ := m_ex (min (better a c - least (better a)) 40000)
def rest : ℕ := cum a 7 * 268435456 / ∑ c ∈ range 7, control a c
def result : ℕ := m_result (m_log (cum a 7)) (rest a) c (level a c) (control a c)
def pay (r t : ℕ) : ℕ := (r / 134217728 - t / 16777216) * 134217728 + r % 134217728

theorem odds_pos : 0 < odds a c := Nat.succ_pos _

theorem cum_pos : 0 < cum a 7 := sum_pos (fun c _ => odds_pos a c) (by simp)

theorem prob_nonneg : 0 ≤ prob a c := by unfold prob; /-> ⊢ 0 ≤ ↑(odds a c) / ↑(cum a 7) -/ positivity

theorem sum_prob : ∑ c ∈ range 7, prob a c = 1 := by
  simp only [prob, ← sum_div, ← Nat.cast_sum]
  --> ⊢ ↑(∑ x ∈ range 7, odds a x) / ↑(cum a 7) = 1
  exact div_self (Nat.cast_ne_zero.2 (cum_pos a).ne')

theorem spec (d : Draw) (j : ℕ) : ∃ c < 7, m_pick d j (a 0) (a 1) (a 2) (a 3) (a 4) (a 5) (a 6) = result a c ∧
    randint d j (cum a 7) ∈ Ico (cum a c) (cum a c + odds a c) := by
  have h := randint_lt d j (cum_pos a)
  --> h : randint d j (cum a 7) < cum a 7
  have e : m_pick d j (a 0) (a 1) (a 2) (a 3) (a 4) (a 5) (a 6) =
      [0, 1, 2, 3, 4, 5].foldr (fun c r => if randint d j (cum a 7) < cum a (c + 1) then result a c else r) (result a 6) := by
    simp only [List.foldr, result, rest, cum, sum_range_succ, sum_range_zero, zero_add]
    simp only [m_pick, odds, level, control, better, least]
    rfl
  have s (c : ℕ) : cum a c + odds a c = cum a (c + 1) := (sum_range_succ _ _).symm
  have z : cum a 0 = 0 := rfl
  simp only [e, List.foldr, mem_Ico, s, Nat.reduceAdd]
  clear e s
  generalize result a = r, cum a = s at *
  --> r s : ℕ → ℕ;  h : randint d j (s 7) < s 7;  z : s 0 = 0
  --> ⊢ ∃ c < 7, (if randint d j (s 7) < s 1 then r 0 else if randint d j (s 7) < s 2 then r 1 else if randint d j (s 7) < s 3 then r 2 else if randint d j (s 7) < s 4 then r 3 else if randint d j (s 7) < s 5 then r 4 else if randint d j (s 7) < s 6 then r 5 else r 6) = r c ∧ s c ≤ randint d j (s 7) ∧ randint d j (s 7) < s (c + 1)
  split_ifs <;> exact ⟨_, by decide, rfl, by omega, ‹_›⟩

theorem fields {c : ℕ} (hc : c < 7) (t : ℕ) : result a c % 8 = c ∧ pay (result a c) t % 8 = c ∧
    pay (result a c) t / 8 % 16777216 ≤ control a c * rest a / odds a c / 256 ∧
    m_log (cum a 7) + 131072 * level a c + 68719476736 ≤ pay (result a c) t / 134217728 + t / 16777216 := by
  have : result a c = 134217728 * (m_log (cum a 7) + 131072 * level a c + 68719476736) +
      8 * min (control a c * rest a / odds a c / 256) 16777215 + c := by rw [odds, result, m_result]; /-> ⊢ (m_log (cum a 7) + level a c * 131072 + 68719476736) * 134217728 + min (control a c * rest a / m_ex (level a c) / 256) 16777215 * 8 + c = … + 8 * min (control a c * rest a / m_ex (level a c) / 256) 16777215 + c -/ ring
  rw [pay, mul_comm]
  --> ⊢ result a c % 8 = c ∧ (134217728 * (result a c / 134217728 - t / 16777216) + result a c % 134217728) % 8 = c ∧ (134217728 * (result a c / 134217728 - t / 16777216) + result a c % 134217728) / 8 % 16777216 ≤ … ∧ … ≤ (134217728 * (result a c / 134217728 - t / 16777216) + result a c % 134217728) / 134217728 + t / 16777216
  omega

theorem mean_le : ∑ c ∈ range 7, prob a c * ((control a c * rest a / odds a c / 256 : ℕ) / 1048576) ≤ 1 := by
  have h := (Nat.cast_le (α := ℝ)).2 (Nat.mul_div_le (cum a 7 * 268435456) (∑ c ∈ range 7, control a c))
  --> h : ↑((∑ c ∈ range 7, control a c) * (cum a 7 * 268435456 / ∑ c ∈ range 7, control a c)) ≤ ↑(cum a 7 * 268435456)
  have := cum_pos a
  --> this : 0 < cum a 7
  rw [← rest, sum_mul, Nat.cast_sum, ← div_le_one (by positivity), sum_div] at h
  --> h : ∑ i ∈ range 7, ↑(control a i * rest a) / ↑(cum a 7 * 268435456) ≤ 1
  refine le_trans (sum_le_sum fun c _ => ?_) h
  --> c : ℕ;  x✝ : c ∈ range 7  ⊢ … ≤ ↑(control a c * rest a) / ↑(cum a 7 * 268435456)
  have := odds_pos a c
  --> this : 0 < odds a c
  grw [prob, Nat.cast_div_le, Nat.cast_div_le]
  --> ⊢ ↑(odds a c) / ↑(cum a 7) * (↑(control a c * rest a) / ↑(odds a c) / ↑256 / 1048576) ≤ …
  exact le_of_eq (by push_cast; field_simp; /-> ⊢ ↑(control a c) * ↑(rest a) * 268435456 = ↑(control a c) * ↑(rest a) * 256 * 1048576 -/ ring)

theorem least_le {c : ℕ} (hc : c < 7) : least a ≤ a c := by
  interval_cases c <;> simp only [least, min_le_iff, le_refl, true_or, or_true]

theorem exists_least : ∃ c ∈ range 7, a c = least a := by
  unfold least
  --> ⊢ ∃ c ∈ range 7, a c = min (min (min (a 0) (a 1)) (min (a 2) (a 3))) (min (min (a 4) (a 5)) (a 6))
  repeat' apply min_rec' fun x => ∃ c ∈ range 7, a c = x
  --> ⊢ ∃ c ∈ range 7, a c = a 0
  all_goals exact ⟨_, by decide, rfl⟩

variable (K : Facts_mckey)
include K

theorem le_prob {c : ℕ} (hc : c < 7) {k : ℝ} (h : ∑ c ∈ range 7, exp (k - a c / 4503599627370496) ≤ 1) :
    exp (k - a c / 4503599627370496) ≤ prob a c * 1.0005 := by
  obtain ⟨e, he⟩ : ∃ e : ℕ → ℝ, ∀ c, e c = exp (-((a c - least a : ℕ) / 2199023255552 / 2048)) := ⟨_, fun _ => rfl⟩
  have h0 (c : ℕ) (hc : c ∈ range 7) : exp (k - a c / 4503599627370496) = exp (k - least a / 4503599627370496) * e c := by
    rw [he, ← exp_add, Nat.cast_sub (least_le a (mem_range.1 hc))]; congr 1; /-> ⊢ k - ↑(a c) / 4503599627370496 = k - ↑(least a) / 4503599627370496 + -((↑(a c) - ↑(least a)) / 2199023255552 / 2048) -/ ring
  have e0 (c : ℕ) : 0 ≤ e c := he c ▸ exp_nonneg _
  have h1 : 268435456 * e c ≤ odds a c := by
    grw [he, odds, level, ← (ex_bounds K _).1, Nat.cast_div_le, Nat.cast_ofNat]
  have h2 (c : ℕ) : odds a c ≤ 268435456 * (1 / (1 - 1 / 2048) * e c) + 1 := by
    grw [he, odds, level, (ex_bounds K _).2.1, ← exp_bound_div_one_sub_of_interval (by norm_num) (by norm_num), ← exp_add]
    --> ⊢ 268435456 * rexp (-(↑((a c - least a) / 2199023255552) / 2048)) + 1 ≤ 268435456 * rexp (1 / 2048 + -(↑(a c - least a) / 2199023255552 / 2048)) + 1
    gcongr 3
    --> ⊢ -(↑((a c - least a) / 2199023255552) / 2048) ≤ 1 / 2048 + -(↑(a c - least a) / 2199023255552 / 2048)
    have := (Nat.cast_lt (α := ℝ)).2 (Nat.lt_mul_div_succ (a c - least a) (b := 2199023255552) (by decide))
    --> this : ↑(a c - least a) < ↑(2199023255552 * ((a c - least a) / 2199023255552 + 1))
    push_cast at this
    --> this : ↑(a c - least a) < 2199023255552 * (↑((a c - least a) / 2199023255552) + 1)
    linarith
  obtain ⟨b, hb, l⟩ := exists_least a
  --> b : ℕ;  hb : b ∈ range 7;  l : a b = least a
  have h3 : 1 ≤ ∑ c ∈ range 7, e c := le_trans (by simp [he, l]) (single_le_sum (fun c _ => e0 c) hb)
  have h4 : cum a 7 ≤ 268435456 * 1.0005 * ∑ c ∈ range 7, e c := by
    grw [cum, Nat.cast_sum, h2]
    --> ⊢ ∑ x ∈ range 7, (268435456 * (1 / (1 - 1 / 2048) * e x) + 1) ≤ 268435456 * 1.0005 * ∑ c ∈ range 7, e c
    simp only [sum_add_distrib, ← mul_sum, sum_const, card_range, nsmul_eq_mul]
    --> ⊢ 268435456 * (1 / (1 - 1 / 2048) * ∑ i ∈ range 7, e i) + ↑7 * 1 ≤ 268435456 * 1.0005 * ∑ i ∈ range 7, e i
    linarith
  rw [sum_congr rfl h0, ← mul_sum] at h
  --> h : rexp (k - ↑(least a) / 4503599627370496) * ∑ i ∈ range 7, e i ≤ 1
  have := e0 c
  --> this : 0 ≤ e c
  grw [h0 c (mem_range.2 hc), prob, div_mul_eq_mul_div, le_div_iff₀ (Nat.cast_pos.2 (cum_pos a)), h4]
  --> ⊢ rexp (k - ↑(least a) / 4503599627370496) * e c * (268435456 * 1.0005 * ∑ c ∈ range 7, e c) ≤ ↑(odds a c) * 1.0005
  linarith [mul_le_of_le_one_right this h]

theorem le_pay {c : ℕ} (hc : c < 7) (t : ℕ) :
    exp (-(t / 4503599627370496)) ≤ prob a c * exp ((pay (result a c) t / 134217728 : ℕ) / 268435456 - 256) := by
  obtain ⟨b, hb, l⟩ := exists_least a
  --> b : ℕ;  hb : b ∈ range 7;  l : a b = least a
  have h0 : 268435456 ≤ odds a b := by simpa [odds, level, l] using (ex_bounds K 0).1
  have h1 := le_log K (s := cum a 7) (le_trans (by omega) (single_le_sum (by simp) hb))
    (sum_le_card_nsmul (range 7) _ 268435457 fun c _ => (ex_bounds K _).2.2)
  --> h1 : ↑(cum a 7) ≤ 268435456 * rexp (↑(m_log (cum a 7)) / 268435456)
  have h2 := (Nat.cast_le (α := ℝ)).2 (fields a hc t).2.2.2
  --> h2 : ↑(m_log (cum a 7) + 131072 * level a c + 68719476736) ≤ ↑(pay (result a c) t / 134217728 + t / 16777216)
  have h3 := Nat.cast_div_le (α := ℝ) (m := t) (n := 16777216)
  --> h3 : ↑(t / 16777216) ≤ ↑t / ↑16777216
  push_cast at h2 h3
  --> h3 : ↑(t / 16777216) ≤ ↑t / 16777216
  --> h2 : ↑(m_log (cum a 7)) + 131072 * ↑(level a c) + 68719476736 ≤ ↑(pay (result a c) t / 134217728) + ↑(t / 16777216)
  grw [prob, div_mul_eq_mul_div, le_div_iff₀' (Nat.cast_pos.2 (cum_pos a)), h1, odds,
    ← (K.1.2 (level a c) (by simp [level])).1, fast_eq, mul_assoc, mul_assoc, ← exp_add, ← exp_add]
  --> ⊢ 268435456 * rexp (↑(m_log (cum a 7)) / 268435456 + -(↑t / 4503599627370496)) ≤ 268435456 * rexp (-(↑(level a c) / 2048) + …)
  gcongr 2
  --> ⊢ ↑(m_log (cum a 7)) / 268435456 + -(↑t / 4503599627370496) ≤ -(↑(level a c) / 2048) + …
  linarith

end Mc.Pick

end
end

section -- Mc.Stage
/-! The recursion of the sampler's table, without the inlining hints. -/

noncomputable section

namespace Mc

open Numerics Finset Chance Pick

def readKey (X : ℕ → ℕ) (t : ℕ) : ℕ := m_key (m_td (m_tab t))
  (∑ p ∈ range 5, X (m_gid t p) % 562949953421312 * 3 ^ p +
    if m_d1 t = 1152921504606846975 then 0 else ∑ p ∈ range 5, X (m_gid t (5 + p)) % 562949953421312 * 3 ^ (5 + p))
  (if m_td (m_tab t) / 4294967296 % 2 = 1 then ∑ p ∈ range (m_nn (m_tab t)), X (m_dn t p) * m_mult (m_tab t) p else 0)

def acc (k : ℕ → ℕ) (h l a : ℕ) : ℕ :=
  m_acc h (l - a) (k a) (k (a + 1)) (k (a + 2)) (k (a + 3)) (k (a + 4)) (k (a + 5)) (k (a + 6)) (k (a + 7))

def accs (k : ℕ → ℕ) (h l : ℕ) : ℕ := acc k h l 0 + if 8 < l then acc k h l 8 + if 16 < l then acc k h l 16 else 0 else 0

theorem accs_eq (k : ℕ → ℕ) {c l : ℕ} (hc : c < 7) (hl : l ≤ 24) : accs k (m_up c) l = ∑ i ∈ range l, m_row (ix (k i) c) := by
  generalize e : (fun i => m_row (ix (k i) c)) = F
  --> F : ℕ → ℕ;  e : (fun i => m_row (ix (k i) c)) = F  ⊢ accs k (m_up c) l = (range l).sum F
  simp only [funext_iff, ix] at e
  --> e : ∀ (x : ℕ), m_row (k x / 268435456 + k x / 16 ^ c % 16) = F x
  simp only [accs, acc, m_acc, (up_eq _ hc).2, e]
  clear e
  interval_cases l <;>
    simp only [Nat.reduceSub, Nat.reduceLT, ↓reduceIte, sum_range_succ, sum_range_zero, zero_add, add_zero, add_assoc, Nat.reduceAdd]

def stages (d : Draw) (m g N : ℕ) : ℕ → ℕ :=
  m_run.x d m N (fun s => m_show (m_sk m (s / 8)) ((s % 8 + m_dot g (m_sp m (s / 8))) % 7))
    fun s => if m_sk m s = 8 then 4096 + m_sp m s else m_stage m (m_sp m s % 256)

theorem stage_eq (d : Draw) (m g s : ℕ) {N i j : ℕ} (hi : i < N) (hN : N < 268435456) (hj : s * N + i = j) :
    ∃ key, key = readKey (fun u => if u < s then stages d m g N (u * N + i) else 0) ∧
    ∃ u, u = (if m_sk m s = 8 then 4096 + m_sp m s else m_stage m (m_sp m s % 256)) ∧ stages d m g N j =
      if u < 4096 then m_show (m_sk m s) (((if u < s then stages d m g N (u * N + i) else 0) % 8 + m_dot g (m_sp m s)) % 7) else
      let v := u - 4096
      let k i := if i < m_many m v then key (m_from m v + i) else 0
      let a c := accs k (m_up c) (m_many m v)
      let r := m_pick d j (a 0) (a 1) (a 2) (a 3) (a 4) (a 5) (a 6)
      pay r (accs k (m_up (r % 8)) (m_ntrue m v)) := by
  have h : stages d m g N j = _ := m_run.x.eq_def ..
  rw [← stages.eq_1] at h
  extract_lets -underBinder s0 i0 one word0 word1 neutral key site s1 at h
  --> s0 i0 : ℕ;  one : ℕ → ℕ;  word0 word1 : ℕ → ℕ → ℕ;  neutral key site : ℕ → ℕ;  s1 : ℕ
  --> h : stages d m g N j = if s1 < 4096 then m_show (m_sk m ((s0 * 8 + one (s1 * N + i0) % 8) / 8)) (((s0 * 8 + one (s1 * N + i0) % 8) % 8 + m_dot g (m_sp m ((s0 * 8 + one (s1 * N + i0) % 8) / 8))) % 7) else site (s1 - 4096)
  have e0 : s0 = s := Nat.div_eq_of_lt_le (by omega) (by linarith)
  have e1 : i0 = i := by simp only [i0, e0]; /-> ⊢ j - s * N = i -/ omega
  have e2 (u : ℕ) : u * N + i < j ↔ u < s := by simp [← hj, hi.pos]
  refine ⟨key, funext fun t => ?_, s1, by simp only [s1, e0], h.trans (if_congr .rfl ?_ ?_)⟩
  --> t : ℕ  ⊢ key t = readKey (fun u => if u < s then stages d m g N (u * N + i) else 0) t
  · simp only [key, word0, word1, neutral, one, e1, Nat.mod_eq_of_lt hN, Nat.mod_eq_of_lt (hi.trans hN), e2, Nat.zero_sub,
      Nat.sub_zero, readKey, sum_range_succ, sum_range_zero, zero_add, m_gid, m_desc, Nat.reduceAdd, Nat.reduceMod, Nat.reducePow,
      Nat.reduceLT, ↓reduceIte, Nat.div_one]
  --> ⊢ m_show (m_sk m ((s0 * 8 + one (s1 * N + i0) % 8) / 8)) (((s0 * 8 + one (s1 * N + i0) % 8) % 8 + m_dot g (m_sp m ((s0 * 8 + one (s1 * N + i0) % 8) / 8))) % 7) = m_show (m_sk m s) (((if s1 < s then stages d m g N (s1 * N + i) else 0) % 8 + m_dot g (m_sp m s)) % 7)
  · simp only [one, e0, e1, e2, mul_comm s 8, Nat.mul_add_mod, Nat.mul_add_div (show 0 < 8 by decide), Nat.mod_div_self,
      Nat.mod_mod, add_zero]
  --> ⊢ site (s1 - 4096) = let v := s1 - 4096; …
  · simp only [site, pay, accs, acc, m_up, Nat.reduceAdd, Nat.reduceSub, Nat.reducePow]

end Mc

end
end

section -- Mc.Run
/-! The sampler's output has mean at least `Z`. -/

noncomputable section

namespace Mc

open Numerics Finset Real Chance Pick Function

section
variable (m g v : ℕ) (x : Conf)

def feed (l : ℕ) : ℕ := ∑ i ∈ range l, term g x (m_from m v + i)
def costs (c : ℕ) : ℕ := feed m g v (update x v c) (m_many m v)
def out : ℕ := pay (result (costs m g v x) (x v).val) (feed m g v x (m_ntrue m v))
def chance : ℝ := prob (costs m g v x) (x v).val
def ratio (f : ℕ → ℕ) : ℕ → ℕ
  | 0 => 67108864
  | n + 1 => f n / 8 % 16777216 * min (ratio f n) 1099511627776 / 1048576
def score : ℝ := min (exp (m_bound m - g_logz m g + m_total m (m_head m) - 256 * m_head m +
    (∑ v ∈ range (m_head m), out m g v x / 134217728 : ℕ) / 268435456)) (m_most m g) + 1 - min (ratio (out m g · x) (m_head m) / 67108864 : ℝ) (m_most m g)
def path (d : Draw) (N i : ℕ) : Conf := fun v => (stages d m g N (m_stage m v * N + i) % 8 : ℕ)

theorem costs_update (c : ZMod 7) : costs m g v (update x v c) = costs m g v x := by
  unfold costs; /-> ⊢ (fun c_1 => feed m g v (update (update x v c) v ↑c_1) (m_many m v)) = fun c => feed m g v (update x v ↑c) (m_many m v) -/ simp

theorem ratio_le (f n) : (ratio f n : ℝ) / 67108864 ≤ ∏ v ∈ range n, (f v / 8 % 16777216 : ℕ) / (1048576 : ℝ) := by
  induction n with
  --> ⊢ ↑(ratio f 0) / 67108864 ≤ ∏ v ∈ range 0, ↑(f v / 8 % 16777216) / 1048576
  | zero => simp [ratio]
  | succ n ih =>
    --> ih : ↑(ratio f n) / 67108864 ≤ ∏ v ∈ range n, ↑(f v / 8 % 16777216) / 1048576
    --> ⊢ ↑(ratio f (n + 1)) / 67108864 ≤ ∏ v ∈ range (n + 1), ↑(f v / 8 % 16777216) / 1048576
    grw [prod_range_succ, ← ih, ratio, Nat.cast_div_le, min_le_left]
    --> ⊢ ↑(f n / 8 % 16777216 * ratio f n) / ↑1048576 / 67108864 ≤ ↑(ratio f n) / 67108864 * (↑(f n / 8 % 16777216) / 1048576)
    exact le_of_eq (by push_cast; /-> ⊢ ↑(f n / 8 % 16777216) * ↑(ratio f n) / 1048576 / 67108864 = … -/ ring)

theorem ratio_eq {d m N a b i n} {f : ℕ → ℕ} (h : ∀ v < n, m_run.x d m N a b (m_stage m v * N + i) = f v) : m_run.ratio d m N a b i n = ratio f n := by
  induction n with
  --> h : ∀ v < 0, m_run.x d m N a b (m_stage m v * N + i) = f v  ⊢ m_run.ratio d m N a b i 0 = ratio f 0
  | zero => rw [m_run.ratio]; /-> ⊢ (if 0 = 0 then 67108864 else m_run.x d m N a b (m_stage m (0 - 1) * N + i) / 8 % 16777216 * min (m_run.ratio d m N a b i (0 - 1)) 1099511627776 / 1048576) = ratio f 0 -/ rfl
  | succ n ih =>
    --> ih : (∀ v < n, m_run.x d m N a b (m_stage m v * N + i) = f v) → m_run.ratio d m N a b i n = ratio f n
    --> h : ∀ v < n + 1, m_run.x d m N a b (m_stage m v * N + i) = f v
    --> ⊢ m_run.ratio d m N a b i (n + 1) = ratio f (n + 1)
    rw [Nat.forall_lt_succ_right] at h
    --> h : (∀ m_1 < n, m_run.x d m N a b (m_stage m m_1 * N + i) = f m_1) ∧ m_run.x d m N a b (m_stage m n * N + i) = f n
    rw [m_run.ratio, ratio]; /-> ⊢ (if n + 1 = 0 then 67108864 else m_run.x d m N a b (m_stage m (n + 1 - 1) * N + i) / 8 % 16777216 * min (m_run.ratio d m N a b i (n + 1 - 1)) 1099511627776 / 1048576) = f n / 8 % 16777216 * min (ratio f n) 1099511627776 / 1048576 -/ simp [ih h.1, h.2]

end

variable (K : Facts_mckey) (C : Facts_mc) (R : Facts_mcrun) {m v N : ℕ} (g : ℕ) (hm : m < 4)
include R hm

theorem key_eq (hv : v < m_head m) {t i : ℕ} (ht : m_wired m v t (m_tab t) = 0) (d : Draw) (hi : i < N)
    (hN : N < 268435456) {x : Conf} (hx : ∀ u < v, x u = path m g d N i u) :
    readKey (fun u => if u < m_stage m v then stages d m g N (u * N + i) else 0) t = key (m_tab t) fun p => pv g x (m_pt t p) := by
  obtain ⟨-, -, h1, h2, h3, h4⟩ := holds ht
  --> h1 : m_nn (m_tab t) = 0 ∨ m_td (m_tab t) / 4294967296 % 2 = 1
  --> h2 : ∀ p < m_nc (m_tab t), m_ghost m v (m_gid t p) 7 (m_pt t p) = 0
  --> h3 : ∀ p < 10, p < m_nc (m_tab t) ∨ m_stage m v ≤ m_gid t p
  --> h4 : ∀ p < m_nn (m_tab t), m_cap (m_tab t) p < 7 ∧ m_ghost m v (m_dn t p) (m_cap (m_tab t) p) (m_pt t (10 + p)) = 0
  have h0 := (R.1 m hm v hv).2.2.1
  --> h0 : m_stage m v < 4096
  generalize e : (fun u => if u < m_stage m v then _ else 0) = X
  --> X : ℕ → ℕ;  e : (fun u => if u < m_stage m v then stages d m g N (u * N + i) else 0) = X
  --> ⊢ readKey X t = key (m_tab t) fun p => pv g x (m_pt t p)
  have k {s k P : ℕ} (h : m_ghost m v s k P = 0) (hk : k ≤ 7) : X s = m_show k (pv g x P).val := by
    obtain ⟨a, rfl, rfl, b, c⟩ := holds h
    --> a : s < m_stage m v;  hk : m_sk m s ≤ 7;  h : m_ghost m v s (m_sk m s) (m_sp m s) = 0
    --> b : m_sp m s % 256 < v;  c : m_stage m (m_sp m s % 256) < s
    --> ⊢ X s = m_show (m_sk m s) (pv g x (m_sp m s)).val
    obtain ⟨_, -, u, hu, h⟩ := stage_eq d m g s hi hN rfl
    --> u : ℕ;  hu : u = if m_sk m s = 8 then 4096 + m_sp m s else m_stage m (m_sp m s % 256)
    --> h : stages d m g N (s * N + i) = if u < 4096 then m_show (m_sk m s) (((if u < s then stages d m g N (u * N + i) else 0) % 8 + m_dot g (m_sp m s)) % 7) else have v := u - 4096; have k := fun i => if i < m_many m v then w✝ (m_from m v + i) else 0; have a := fun c => accs k (m_up c) (m_many m v); have r := m_pick d (s * N + i) (a 0) (a 1) (a 2) (a 3) (a 4) (a 5) (a 6); pay r (accs k (m_up (r % 8)) (m_ntrue m v))
    rw [if_neg (by omega)] at hu
    --> hu : u = m_stage m (m_sp m s % 256)
    rw [if_pos (by omega), hu, if_pos c] at h
    --> h : stages d m g N (s * N + i) = m_show (m_sk m s) ((stages d m g N (m_stage m (m_sp m s % 256) * N + i) % 8 + m_dot g (m_sp m s)) % 7)
    simp only [← e, if_pos a, h, pv, hx _ b, path, ← Nat.cast_add, ZMod.val_natCast]
  have k2 (p : ℕ) (hp : p < 10) : X (m_gid t p) % 562949953421312 = if p < m_nc (m_tab t) then m_one (pv g x (m_pt t p)).val else 0 := by
    split_ifs with l
    --> l : p < m_nc (m_tab t)  ⊢ X (m_gid t p) % 562949953421312 = m_one (pv g x (m_pt t p)).val
    · rw [k (h2 p l) le_rfl]
      --> ⊢ m_show 7 (pv g x (m_pt t p)).val % 562949953421312 = m_one (pv g x (m_pt t p)).val
      exact (by decide : ∀ c < 7, m_show 7 c % 562949953421312 = m_one c) _ (ZMod.val_lt _)
    --> l : ¬p < m_nc (m_tab t)  ⊢ X (m_gid t p) % 562949953421312 = 0
    · simp [← e, ((h3 p hp).resolve_left l).not_gt]
  rw [readKey, key, ite_eq_right_iff.2 fun l => ?_, ite_eq_left_iff.2 fun l => by simp [h1.resolve_right l],
    ← sum_range_add fun p => X (m_gid t p) % 562949953421312 * 3 ^ p, word]
  --> ⊢ m_key (m_td (m_tab t)) (∑ x ∈ range (5 + 5), X (m_gid t x) % 562949953421312 * 3 ^ x) (∑ p ∈ range (m_nn (m_tab t)), X (m_dn t p) * m_mult (m_tab t) p) = m_key (m_td (m_tab t)) (∑ p ∈ range 10, (if p < m_nc (m_tab t) then m_one (pv g x (m_pt t p)).val else 0) * 3 ^ p) (∑ p ∈ range (m_nn (m_tab t)), min (pv g x (m_pt t (10 + p))).val (m_cap (m_tab t) p) * m_mult (m_tab t) p)
  · congr! 3 with p hp p hp <;> rw [mem_range] at hp
    --> p : ℕ;  hp : p < 10
    --> ⊢ X (m_gid t p) % 562949953421312 = if p < m_nc (m_tab t) then m_one (pv g x (m_pt t p)).val else 0
    · exact k2 p hp
    --> p : ℕ;  hp : p < m_nn (m_tab t)
    --> ⊢ X (m_dn t p) = min (pv g x (m_pt t (10 + p))).val (m_cap (m_tab t) p)
    · rw [k (h4 p hp).2 (h4 p hp).1.le, m_show, if_neg (h4 p hp).1.ne]
  --> l : m_d1 t = 1152921504606846975
  --> ⊢ 0 = ∑ p ∈ range 5, X (m_gid t (5 + p)) % 562949953421312 * 3 ^ (5 + p)
  · simp [sum_range_succ, m_gid, l, ← e, show ¬4095 < m_stage m v by omega]

include C

theorem site_spec (hv : v < m_head m) {i : ℕ} (d : Draw) (hi : i < N) (hN : N < 268435456) {x : Conf}
    (hx : ∀ u ≤ v, x u = path m g d N i u) : stages d m g N (m_stage m v * N + i) = out m g v x ∧
    randint d (m_stage m v * N + i) (cum (costs m g v x) 7) ∈
      Ico (cum (costs m g v x) (x v).val) (cum (costs m g v x) (x v).val + odds (costs m g v x) (x v).val) := by
  obtain ⟨h1, h2, -, h3, h4, h5⟩ := R.1 m hm v hv
  --> h1 : m_sk m (m_stage m v) = 8;  h2 : m_sp m (m_stage m v) = v;  h3 : m_ntrue m v ≤ m_many m v
  --> h4 : m_many m v ≤ 24
  --> h5 : ∀ i < m_many m v, m_wired m v (m_from m v + i) (m_tab (m_from m v + i)) = 0
  obtain ⟨key, hk, u, rfl, h⟩ := stage_eq d m g (m_stage m v) hi hN rfl
  --> key : ℕ → ℕ;  hk : key = readKey fun u => if u < m_stage m v then stages d m g N (u * N + i) else 0
  have e {c l : ℕ} (hl : l ≤ m_many m v) (hc : c < 7) :
      accs (fun i => if i < m_many m v then key (m_from m v + i) else 0) (m_up c) l = feed m g v (update x v c) l := by
    refine (accs_eq _ hc (by omega)).trans (sum_congr rfl fun j hj => ?_)
    --> j : ℕ;  hj : j ∈ range l
    --> ⊢ m_row (ix (if j < m_many m v then key (m_from m v + j) else 0) c) = term g (update x v ↑c) (m_from m v + j)
    have hj := (mem_range.1 hj).trans_le hl
    --> hj : j < m_many m v
    obtain ⟨ht, e, -⟩ := holds (h5 j hj)
    --> ht : m_from m v + j < m_nterm;  e : m_pt (m_from m v + j) 15 = v
    rw [if_pos hj, term, Tab, ← key_eq R g hm hv (h5 j hj) d hi hN fun u hu => by simp [hu.ne, hx u hu.le], hk, e,
      pv_lt (site_lt C hm (hv.trans_le (head_le C hm))), update_self, ZMod.val_cast_of_lt hc]
  simp only [h1, h2, ↓reduceIte, Nat.add_sub_cancel_left, (Nat.le_add_right 4096 v).not_gt, e le_rfl, Nat.reduceLT, ← costs.eq_1] at h
  obtain ⟨c, hc, p, q⟩ := spec (costs m g v x) d (m_stage m v * N + i)
  --> c : ℕ;  hc : c < 7
  --> p : m_pick d (m_stage m v * N + i) (costs m g v x 0) (costs m g v x 1) (costs m g v x 2) (costs m g v x 3) (costs m g v x 4) (costs m g v x 5) (costs m g v x 6) = result (costs m g v x) c
  --> q : randint d (m_stage m v * N + i) (cum (costs m g v x) 7) ∈ Ico (cum (costs m g v x) c) (cum (costs m g v x) c + odds (costs m g v x) c)
  have f := fields (costs m g v x) hc
  --> f : ∀ (t : ℕ), result (costs m g v x) c % 8 = c ∧ pay (result (costs m g v x) c) t % 8 = c ∧ pay (result (costs m g v x) c) t / 8 % 16777216 ≤ Pick.control (costs m g v x) c * rest (costs m g v x) / odds (costs m g v x) c / 256 ∧ m_log (cum (costs m g v x) 7) + 131072 * level (costs m g v x) c + 68719476736 ≤ pay (result (costs m g v x) c) t / 134217728 + t / 16777216
  rw [p, (f 0).1, e h3 hc] at h
  --> h : stages d m g N (m_stage m v * N + i) = pay (result (costs m g v x) c) (feed m g v (update x v ↑c) (m_ntrue m v))
  have : x v = c := by rw [hx v le_rfl, path, h, (f _).2.1]
  rw [← this, update_eq_self] at h
  --> h : stages d m g N (m_stage m v * N + i) = pay (result (costs m g v x) c) (feed m g v x (m_ntrue m v))
  rw [out, this, ZMod.val_cast_of_lt hc]
  --> ⊢ … = pay (result (costs m g v x) c) (feed m g v x (m_ntrue m v)) ∧ … ∈ Ico (cum (costs m g v x) c) (cum (costs m g v x) c + odds (costs m g v x) c)
  exact ⟨h, q⟩

theorem feed_dep (hv : v < m_head m) {l : ℕ} (hl : l ≤ m_many m v) (x y : Conf) (h : ∀ u < v + 1, x u = y u) :
    feed m g v x l = feed m g v y l := sum_congr rfl fun j hj => by
  --> ⊢ term g x (m_from m v + j) = term g y (m_from m v + j)
  obtain ⟨ht, e, -⟩ := holds ((R.1 m hm v hv).2.2.2.2.2 j ((mem_range.1 hj).trans_le hl))
  --> ht : m_from m v + j < m_nterm;  e : m_pt (m_from m v + j) 15 = v
  exact term_dep C g ht x y (by rwa [e])

theorem site_dep (hv : v < m_head m) {x y : Conf} (h : ∀ u < v + 1, x u = y u) :
    chance m g v x = chance m g v y ∧ out m g v x = out m g v y := by
  have : costs m g v x = costs m g v y := funext fun c => feed_dep C R g hm hv le_rfl _ _ fun u hu => by
    --> c u : ℕ;  hu : u < v + 1  ⊢ update x v (↑c) u = update y v (↑c) u
    simp [update_apply, h u hu]
  simp only [chance, out, this, h v v.lt_succ_self, feed_dep C R g hm hv (R.1 m hm v hv).2.2.2.1 x y h, and_self]

omit C in
theorem feed_eq (hv : v < m_head m) {l : ℕ} (hl : l ≤ m_many m v) (x : Conf) :
    feed m g v x l = ∑ t ∈ range m_nterm, (m_in t (m_from m v) l : ℝ) * term g x t := by
  rw [← sum_in fun j hj => (holds ((R.1 m hm v hv).2.2.2.2.2 j (hj.trans_le hl))).1, feed, Nat.cast_sum]

include K

theorem le_chance (hv : v < m_head m) (x : Conf) : kernel m g v x ≤ chance m g v x * 1.0005 := by
  have hn := hv.trans_le (head_le C hm)
  --> hn : v < m_n m
  have e (c : ZMod 7) : kernel m g v (update x v c) =
      exp (log (kernel m g v x) + feed m g v x (m_many m v) / 4503599627370496 - costs m g v x c.val / 4503599627370496) := by
    have : ∑ t ∈ range m_nterm, (m_net t (m_reg m v) (m_nreg m v) - m_in t (m_from m v) (m_many m v)) *
        (term g (update x v c) t - term g x t) = 0 := sum_eq_zero fun t ht => by
      --> t : ℕ;  ht : t ∈ range m_nterm
      --> ⊢ (m_net t (m_reg m v) (m_nreg m v) - ↑(m_in t (m_from m v) (m_many m v))) * (↑(term g (update x v c) t) - ↑(term g x t)) = 0
      rw [mem_range] at ht
      --> ht : t < m_nterm
      rw [mul_eq_zero, sub_eq_zero, sub_eq_zero, Nat.cast_inj]
      --> ⊢ m_net t (m_reg m v) (m_nreg m v) = ↑(m_in t (m_from m v) (m_many m v)) ∨ term g (update x v c) t = term g x t
      exact ((holds ((C.2.2.2.2.2.1 m hm).2 t ht)).2.2 v hv).symm.imp_right fun h => (term_dep C g ht).update h x c
    simp only [mul_sub, sub_mul, sum_sub_distrib] at this
    --> this : ∑ x_1 ∈ range m_nterm, m_net x_1 (m_reg m v) (m_nreg m v) * ↑(term g (update x v c) x_1) - ∑ x_1 ∈ range m_nterm, ↑(m_in x_1 (m_from m v) (m_many m v)) * ↑(term g (update x v c) x_1) - (∑ x_1 ∈ range m_nterm, m_net x_1 (m_reg m v) (m_nreg m v) * ↑(term g x x_1) - ∑ x_1 ∈ range m_nterm, ↑(m_in x_1 (m_from m v) (m_many m v)) * ↑(term g x x_1)) = 0
    simp only [kernel_eq C g hm hn, log_exp, costs, feed_eq R g hm hv le_rfl, ZMod.natCast_zmod_val, exp_eq_exp]
    linarith
  have h := kernel_le K C g hm v hn x
  --> h : ∑ c, kernel m g v (update x v c) ≤ 1
  rw [← update_eq_self v x, e, update_eq_self]
  --> ⊢ rexp (log (kernel m g v x) + ↑(feed m g v x (m_many m v)) / 4503599627370496 - ↑(costs m g v x (x v).val) / 4503599627370496) ≤ chance m g v x * 1.0005
  exact le_prob _ K (ZMod.val_lt _) (by simpa only [← sum_val, e] using h)

theorem le_score (x : Conf) : exp (m_bound m - g_logz m g) * ∏ v ∈ range (m_head m), kernel m g v x ≤
    (∏ v ∈ range (m_head m), chance m g v x) * (score m g x + min (ratio (out m g · x) (m_head m) / 67108864 : ℝ) (m_most m g) - 1) := by
  rw [score, sub_add_cancel, add_sub_cancel_right, mul_min_of_nonneg _ _ (prod_nonneg fun _ _ => by exact prob_nonneg _ _)]
  --> ⊢ … ≤ min (… * rexp (m_bound m - g_logz m g + m_total m (m_head m) - 256 * ↑(m_head m) + ↑(∑ v ∈ range (m_head m), out m g v x / 134217728) / 268435456)) ((∏ v ∈ range (m_head m), chance m g v x) * m_most m g)
  apply le_min
  --> ⊢ rexp (m_bound m - g_logz m g) * ∏ v ∈ range (m_head m), kernel m g v x ≤ (∏ v ∈ range (m_head m), chance m g v x) * rexp (m_bound m - g_logz m g + m_total m (m_head m) - 256 * ↑(m_head m) + ↑(∑ v ∈ range (m_head m), out m g v x / 134217728) / 268435456)
  · have := prod_le_prod (s := range (m_head m)) (fun _ _ => exp_nonneg _) fun v _ =>
      le_pay (costs m g v x) K (x v).val_lt (feed m g v x (m_ntrue m v))
    --> this : ∏ i ∈ range (m_head m), rexp (-(↑(feed m g i x (m_ntrue m i)) / 4503599627370496)) ≤ ∏ i ∈ range (m_head m), prob (costs m g i x) (x i).val * rexp (↑(pay (result (costs m g i x) (x i).val) (feed m g i x (m_ntrue m i)) / 134217728) / 268435456 - 256)
    simp only [← chance.eq_1, ← out.eq_1, prod_mul_distrib, ← exp_sum, sum_sub_distrib, sum_neg_distrib, ← sum_div, sum_const,
      card_range, nsmul_eq_mul] at this
    --> this : rexp (-((∑ i ∈ range (m_head m), ↑(feed m g i x (m_ntrue m i))) / 4503599627370496)) ≤ (∏ x_1 ∈ range (m_head m), chance m g x_1 x) * rexp ((∑ i ∈ range (m_head m), ↑(out m g i x / 134217728)) / 268435456 - ↑(m_head m) * 256)
    rw [sum_congr rfl fun v hv => feed_eq R g hm (mem_range.1 hv) (R.1 m hm v (mem_range.1 hv)).2.2.2.1 x, sum_comm,
      ← div_le_iff₀ (exp_pos _)] at this
    --> this : rexp (-((∑ y ∈ range m_nterm, ∑ x_1 ∈ range (m_head m), ↑(m_in y (m_from m x_1) (m_ntrue m x_1)) * ↑(term g x y)) / 4503599627370496)) / … ≤ ∏ x_1 ∈ range (m_head m), chance m g x_1 x
    grw [prod_kernel C g hm (head_le C hm) x fun t ht => (holds ((C.2.2.2.2.2.1 m hm).2 t ht)).2.1, ← this]
    --> ⊢ rexp (m_bound m - g_logz m g) * rexp (m_total m (m_head m) - (∑ t ∈ range m_nterm, ↑(∑ v ∈ range (m_head m), m_in t (m_from m v) (m_ntrue m v)) * ↑(term g x t)) / 4503599627370496) ≤ rexp (-((∑ y ∈ range m_nterm, ∑ x_1 ∈ range (m_head m), ↑(m_in y (m_from m x_1) (m_ntrue m x_1)) * ↑(term g x y)) / 4503599627370496)) / rexp ((∑ i ∈ range (m_head m), ↑(out m g i x / 134217728)) / 268435456 - ↑(m_head m) * 256) * …
    simp only [← exp_sub, ← exp_add, exp_le_exp, Nat.cast_sum, sum_mul]
    --> ⊢ m_bound m - g_logz m g + (m_total m (m_head m) - (∑ x_1 ∈ range m_nterm, ∑ i ∈ range (m_head m), ↑(m_in x_1 (m_from m i) (m_ntrue m i)) * ↑(term g x x_1)) / 4503599627370496) ≤ -… - … + (… + (∑ x_1 ∈ range (m_head m), ↑(out m g x_1 x / 134217728)) / 268435456)
    linarith
  --> ⊢ … ≤ … * m_most m g
  · grw [prod_le_prod (f := (kernel m g · x)) (fun _ _ => exp_nonneg _) fun v hv => le_chance K C R g hm (mem_range.1 hv) x,
      prod_mul_distrib, prod_const, card_range, m_most, mul_left_comm, exp_add, exp_nat_mul]
    --> ⊢ (∏ x_1 ∈ range (m_head m), chance m g x_1 x) * (rexp (m_bound m - g_logz m g) * 1.0005 ^ m_head m) ≤ … * (rexp (m_bound m - g_logz m g) * rexp 5e-4 ^ m_head m)
    gcongr
    --> ⊢ 0 ≤ ∏ x_1 ∈ range (m_head m), chance m g x_1 x
    exacts [prod_nonneg fun _ _ => prob_nonneg _ _, le_trans (by norm_num) (add_one_le_exp _)]

variable {g} in
theorem run_estimates (hN : 0 < N) (hN' : N < 268435456) (hl : m_lam m * m_most m g < 1)
    {z : ℝ} (hz : z * exp (g_logz m g) ≤ Z m g) : Estimates (m_run · m g N) N z (m_lam m) (m_var m) := by
  have h1 := sum_one (n := m_head m) (p := chance m g) (fun v hv _ _ h => (site_dep C R g hm hv h).1)
    fun v x => by simp only [chance, costs_update, update_self, sum_val (prob _), sum_prob]
  --> h1 : ∑ x, ∏ v ∈ range (m_head m), chance m g v (ext x) = 1
  have h2 := sum_drop (p := fun v x => chance m g v x * ((out m g v x / 8 % 16777216 : ℕ) / 1048576)) (m_head m).zero_le
    (fun _ _ => mul_nonneg (prob_nonneg _ _) (by positivity)) (fun v hv _ _ h => by simp only [site_dep C R g hm hv h]) fun v _ x => by
      --> v : ℕ;  x✝ : v < m_head m;  x : ℕ → ZMod 7
      --> ⊢ ∑ c, chance m g v (update x v c) * (↑(out m g v (update x v c) / 8 % 16777216) / 1048576) ≤ 1
      grw [← mean_le (costs m g v x), ← sum_val]
      --> ⊢ … ≤ ∑ c, prob (costs m g v x) c.val * (↑(Pick.control (costs m g v x) c.val * rest (costs m g v x) / odds (costs m g v x) c.val / 256) / 1048576)
      simp only [chance, out, costs_update, update_self]
      --> ⊢ ∑ x_1, prob (costs m g v x) x_1.val * (↑(pay (result (costs m g v x) x_1.val) (feed m g v (update x v x_1) (m_ntrue m v)) / 8 % 16777216) / 1048576) ≤ …
      gcongr 4 with c
      --> c : ZMod 7;  a✝ : c ∈ univ  ⊢ 0 ≤ prob (costs m g v x) c.val
      exacts [prob_nonneg _ _, (fields _ c.val_lt _).2.2.1]
  --> h2 : ∑ x, ∏ v ∈ range (m_head m), chance m g v (ext x) * (↑(out m g v (ext x) / 8 % 16777216) / 1048576) ≤ ∑ x, ∏ v ∈ range 0, chance m g v (ext x) * (↑(out m g v (ext x) / 8 % 16777216) / 1048576)
  simp only [prod_mul_distrib, prod_range_zero, Fintype.sum_unique] at h2
  --> h2 : ∑ x, (∏ x_1 ∈ range (m_head m), chance m g x_1 (ext x)) * ∏ x_1 ∈ range (m_head m), ↑(out m g x_1 (ext x) / 8 % 16777216) / 1048576 ≤ 1 * 1
  replace h2 := le_trans (sum_le_sum fun _ _ => mul_le_mul_of_nonneg_left ((min_le_left _ (m_most m g)).trans (ratio_le _ _)) (prod_nonneg fun _ _ => by exact prob_nonneg _ _)) h2
  --> h2 : ∑ i, (∏ i_1 ∈ range (m_head m), chance m g i_1 (ext i)) * min (↑(ratio (fun v => out m g v (ext i)) (m_head m)) / 67108864) (m_most m g) ≤ 1 * 1
  simp only [m_run, fuzz_eq, ← stages.eq_1]
  refine batch (X := Fin (m_head m) → ZMod 7) hN (j := fun i => m_stage m i.2 * N + i.1) ?_
    (fun x v => cum (costs m g v (ext x)) 7) (fun x v => cum (costs m g v (ext x)) (ext x v).val)
    (fun x (v : Fin (m_head m)) => odds (costs m g v (ext x)) (ext x v).val) (fun _ _ => cum_pos _) (fun x => score m g (ext x)) _
    (by simpa only [prod_range, chance, prob] using h1) ?_ (fun h x => lt_of_le_of_lt ?_ hl) fun d i => ?_
  --> ⊢ Injective fun i => m_stage m ↑i.2 * N + ↑i.1
  · rintro ⟨i, v⟩ ⟨j, u⟩ h
    --> i : Fin N;  v : Fin (m_head m);  j : Fin N;  u : Fin (m_head m)
    --> h : (fun i => m_stage m ↑i.2 * N + ↑i.1) (i, v) = (fun i => m_stage m ↑i.2 * N + ↑i.1) (j, u)
    --> ⊢ (i, v) = (j, u)
    obtain rfl : i = j := Fin.ext (by simpa [Nat.mod_eq_of_lt] using congr($h % N))
    --> ⊢ (i, v) = (i, u)
    have : m_stage m v = m_stage m u := by simpa [hN.ne'] using h
    rw [Prod.mk_right_inj, Fin.ext_iff, ← (R.1 m hm v v.2).2.1, this, (R.1 m hm u u.2).2.1]
  --> ⊢ z ≤ ∑ x, (∏ v, ↑(odds (costs m g (↑v) (ext x)) (ext x ↑v).val) / ↑(cum (costs m g (↑v) (ext x)) 7)) * score m g (ext x)
  · have h := sum_le_sum (s := univ) fun (x : Fin (m_head m) → ZMod 7) _ => le_score K C R g hm (ext x)
    --> h : ∑ i, rexp (m_bound m - g_logz m g) * ∏ v ∈ range (m_head m), kernel m g v (ext i) ≤ ∑ i, (∏ v ∈ range (m_head m), chance m g v (ext i)) * (score m g (ext i) + min (↑(ratio (fun x => out m g x (ext i)) (m_head m)) / 67108864) (m_most m g) - 1)
    simp only [mul_sub, mul_add, sum_sub_distrib, sum_add_distrib, ← sum_mul, h1] at h
    --> h : … ≤ ∑ x, (∏ v ∈ range (m_head m), chance m g v (ext x)) * score m g (ext x) + ∑ x, (∏ v ∈ range (m_head m), chance m g v (ext x)) * min (↑(ratio (fun x_1 => out m g x_1 (ext x)) (m_head m)) / 67108864) (m_most m g) - 1 * 1
    grw [h2, ← mul_sum, exp_sub, div_mul_eq_mul_div, ← Z_le K C g hm, ← hz] at h
    --> h : z * rexp (g_logz m g) / rexp (g_logz m g) ≤ … + 1 * 1 - 1 * 1
    simpa only [prod_range, chance, prob, one_mul, add_sub_cancel_right, mul_div_cancel_right₀ _ (exp_ne_zero _)] using h
  --> h : 0 ≤ m_lam m;  x : Fin (m_head m) → ZMod 7
  --> ⊢ m_lam m * (score m g (ext x) - 1) ≤ m_lam m * m_most m g
  · gcongr
    --> ⊢ score m g (ext x) - 1 ≤ m_most m g
    grw [score, min_le_right]
    --> ⊢ m_most m g + 1 - min (↑(ratio (fun x_1 => out m g x_1 (ext x)) (m_head m)) / 67108864) (m_most m g) - 1 ≤ m_most m g
    exact sub_le_iff_le_add.2 (sub_le_self _ (by unfold m_most; /-> ⊢ 0 ≤ min … (rexp (m_bound m - g_logz m g + ↑(m_head m) * 5e-4)) -/ positivity))
  --> d : Draw;  i : Fin N  ⊢ (long)
  · have h (v : Fin (m_head m)) := site_spec C R g hm v.2 d i.2 hN' (x := ext fun v : Fin (m_head m) => path m g d N i v)
      fun u hu => dif_pos (hu.trans_lt v.2)
    have r := ratio_eq (f := (out m g · (ext fun v : Fin (m_head m) => path m g d N i v))) fun v hv => (h ⟨v, hv⟩).1
    --> r : m_run.ratio d m N (fun s => m_show (m_sk m (s / 8)) ((s % 8 + m_dot g (m_sp m (s / 8))) % 7)) (fun s => if m_sk m s = 8 then 4096 + m_sp m s else m_stage m (m_sp m s % 256)) (↑i) (m_head m) = ratio (fun x => out m g x (ext fun v => path m g d N ↑i ↑v)) (m_head m)
    --> ⊢ (long)
    exact ⟨_, by simp only [score, sum_range, (h _).1, r], fun v => (h v).2⟩

end Mc

end
end

section -- Mc.Bond
/-! A rounded bond table dominates the true bond.  Owner: helper2. -/

noncomputable section

namespace Mc.Link

open Numerics Finset Gm Model

class Ok : Prop extends PepsOk where link : Facts_mclink

abbrev Rest := ZMod 7 × ZMod 7 × ZMod 7
abbrev Half := ZMod 7 × Rest

def four (f : Conf) : Half := (f 0, f 1, f 2, f 3)
def dec (s : ℕ) (h : Half) := m_dec s h.1.val h.2.1.val h.2.2.1.val h.2.2.2.val
def rho (s : ℕ) (h : Half) := m_rho s h.1.val h.2.1.val h.2.2.1.val h.2.2.2.val
def mv (s : ℕ) (γ : ZMod 7) (h : Half) : Half := h + four fun p => γ * m_eps s p
def half (m t : ℕ) (x : Conf) (u s : ℕ) : Half := four fun p => x (m_site m t u s p)
def wt (g : ℕ) (x : Conf) (b : ℕ) : ℝ := Real.exp (m_scale (m_cls b) - fcost g x b / 4503599627370496)
def turn (g w : ℕ) : ZMod 7 := (g * w + g / 7 * (w / 7) + g / 49 * (w / 49) : ℕ)

theorem mv_map {α} {s : ℕ} (f : Half → α) (a : Equiv.Perm (Fin 7) →* Equiv.Perm α)
    (e : ∀ h, f (mv s 1 h) = a (finRotate 7) (f h)) (γ h) : f (mv s γ h) = a (shift γ) (f h) := by
  obtain ⟨n, rfl⟩ := ZMod.natCast_zmod_surjective γ
  --> n : ℕ  ⊢ f (mv s (↑n) h) = (a (shift ↑n)) (f h)
  induction n with
  --> ⊢ f (mv s (↑0) h) = (a (shift ↑0)) (f h)
  | zero => simp [mv, four, shift_zero, Prod.mk_zero_zero]
  | succ n ih =>
    --> ih : f (mv s (↑n) h) = (a (shift ↑n)) (f h)  ⊢ f (mv s (↑(n + 1)) h) = (a (shift ↑(n + 1))) (f h)
    rw [Nat.cast_succ, add_comm, shift_add, map_mul, Equiv.Perm.mul_apply, ← ih, shift_one, ← e, add_comm]
    --> ⊢ f (mv s (↑n + 1) h) = f (mv s 1 (mv s (↑n) h))
    simp only [mv, four, add_assoc, add_mul, Prod.mk_add_mk]

theorem val_step (a : ZMod 7) (n : ℕ) : (a.val + n) % 7 = (a + 1 * n).val := by simp [ZMod.val_add]

theorem pv_eq (g x) {v : ℕ} (h : v < 256) (w : ℕ) : pv g x (v + 256 * w) = x v + turn g w := by
  rw [pv, m_dot, turn, show (v + 256 * w) % 256 = v by omega, show (v + 256 * w) / 256 = w by omega,
    show (v + 256 * w) / 1792 = w / 7 by omega, show (v + 256 * w) / 12544 = w / 49 by omega]

theorem turn_zero (g) : turn g 0 = 0 := by simp [turn]

theorem digit {n i : ℕ} {y : ℕ → ℕ} (h : ∀ i, y i < 8) (hi : i < n) : (∑ j ∈ range n, y j * 8 ^ (j + 1)) / 8 ^ (i + 1) % 8 = y i := by
  have := congrArg (fun f => (f ⟨i, hi⟩).val) (finFunctionFinEquiv.symm_apply_apply fun j : Fin n => ⟨y j, h j⟩)
  --> this : ↑(finFunctionFinEquiv.symm (finFunctionFinEquiv fun j => ⟨y ↑j, ⋯⟩) ⟨i, hi⟩) = ↑((fun j => ⟨y ↑j, ⋯⟩) ⟨i, hi⟩)
  simp only [pow_succ, ← mul_assoc, ← sum_mul]
  --> ⊢ (∑ i ∈ range n, y i * 8 ^ i) * 8 / (8 ^ i * 8) % 8 = y i
  rwa [Nat.mul_div_mul_right _ _ (by decide), sum_range]

variable [H : Ok]

theorem rho_spec {s : ℕ} (hs : s < 3) (h : Half) : 0 ≤ rho s h ∧ rho s (mv s 1 h) = rho s h := by
  have := H.link.2.1 s hs _ h.1.val_lt _ h.2.1.val_lt _ h.2.2.1.val_lt _ h.2.2.2.val_lt
  --> this : 0 ≤ m_rho s h.1.val h.2.1.val h.2.2.1.val h.2.2.2.val ∧ m_rho s ((h.1.val + m_eps s 0) % 7) ((h.2.1.val + m_eps s 1) % 7) ((h.2.2.1.val + m_eps s 2) % 7) ((h.2.2.2.val + m_eps s 3) % 7) = m_rho s h.1.val h.2.1.val h.2.2.1.val h.2.2.2.val
  simp only [val_step] at this; /-> this : … ∧ m_rho s (h.1 + 1 * ↑(m_eps s 0)).val (h.2.1 + 1 * ↑(m_eps s 1)).val (h.2.2.1 + 1 * ↑(m_eps s 2)).val (h.2.2.2 + 1 * ↑(m_eps s 3)).val = … -/ exact this

theorem dec_spec (h : Half) : dec 0 h < p_nA ∧ dec 0 (mv 0 1 h) = p_actA (s_gam 1) (dec 0 h) ∧ dec 1 h / p_nB = h.1.val ∧
    dec 1 (mv 1 1 h) = p_actB (s_gam 1) (dec 1 h) ∧ dec 2 h = h.1.val ∧ rho 2 h = 1 ∧ m_eps 2 0 = 1 := by
  have := H.link.2.2.1 _ h.1.val_lt _ h.2.1.val_lt _ h.2.2.1.val_lt _ h.2.2.2.val_lt
  simp only [val_step] at this; exact this

theorem table {c t : ℕ} (hc : c < m_nall) (e : m_type c = t) (ht : t ≤ 4) (f : Conf) {a b}
    (ha : a = four fun p => f (p + 1)) (hb : b = four fun p => f (p + 5)) :
    m_true t (dec (t / 2) a) (dec ((t + 1) / 2) b) * (rho (t / 2) a * rho ((t + 1) / 2) b) ≤
      Real.exp (m_scale c - cost c f / 4503599627370496) := by
  obtain ⟨n, h⟩ := (e ▸ H.link.2.2.2.2.2.1 c hc).resolve_left ht.not_gt
  --> n : m_ninc c = 1;  h : m_table t (m_inc c) (m_scale c) = 0
  obtain ⟨h1, h⟩ := of_ite h
  --> h1 : m_compat t (m_inc c) = 0
  --> h : ∀ y0 < min (m_kslot t 0) 6 + 1, ∀ y1 < min (m_kslot t 1) 6 + 1, ∀ y2 < min (m_kslot t 2) 6 + 1, ∀ y3 < min (m_kslot t 3) 6 + 1, m_pairs t (m_inc c) (m_scale c) y0 y1 y2 y3 = 0
  obtain ⟨s, w, pos⟩ := of_ite h1
  --> s : m_sign (m_inc c) = 0;  w : m_wrong (m_tb (m_inc c)) = 0
  --> pos : ∀ p < 16, 0 < m_pos (m_inc c) p ∧ m_pos (m_inc c) p < 9 ∧ m_need (m_tb (m_inc c)) p ≤ m_kslot t (m_pos (m_inc c) p - 1)
  obtain ⟨y, hy⟩ : ∃ y : ℕ → ℕ, ∀ p, y p = min (f (p + 1)).val (m_kslot t p) := ⟨_, fun _ => rfl⟩
  have l (p) : y p < min (m_kslot t p) 6 + 1 := by have := (f (p + 1)).val_lt; rw [hy]; /-> this : (f (p + 1)).val < 7  ⊢ min (f (p + 1)).val (m_kslot t p) < min (m_kslot t p) 6 + 1 -/ omega
  have l7 (p) : y p < 7 := (l p).trans_le (by simp)
  have := of_ite (h _ (l 0) _ (l 1) _ (l 2) _ (l 3)) _ (l 4) _ (l 5) _ (l 6) _ (l 7)
  --> this : ↑(m_true t (m_label (t / 2) (y 0) (y 1) (y 2) (y 3)) (m_label ((t + 1) / 2) (y 4) (y 5) (y 6) (y 7))) * (m_root (t / 2) (y 0) (y 1) (y 2) (y 3) * m_root ((t + 1) / 2) (y 4) (y 5) (y 6) (y 7)) ≤ m_fast (m_scale c - ↑(m_entry (m_ekey (m_inc c) (y 0 * 8 + y 1 * 64 + y 2 * 512 + y 3 * 4096 + y 4 * 32768 + y 5 * 262144 + y 6 * 2097152 + y 7 * 16777216))) / 4503599627370496)
  have k : m_entry (m_ekey (m_inc c) (∑ j ∈ range 8, y j * 8 ^ (j + 1))) = ev (m_inc c) f := entry_eq w fun p hp => by
    --> p : ℕ;  hp : p < 16
    --> ⊢ 0 < m_pos (m_inc c) p ∧ (∑ j ∈ range 8, y j * 8 ^ (j + 1)) / 8 ^ m_pos (m_inc c) p % 8 < 7 ∧ min ((∑ j ∈ range 8, y j * 8 ^ (j + 1)) / 8 ^ m_pos (m_inc c) p % 8) (m_need (m_tb (m_inc c)) p) = min (f (m_pos (m_inc c) p)).val (m_need (m_tb (m_inc c)) p)
    obtain ⟨a, b, d⟩ := pos p hp
    --> ha : a✝ = four fun p => f (p + 1);  hb : b✝ = four fun p => f (p + 5);  a : 0 < m_pos (m_inc c) p
    --> b : m_pos (m_inc c) p < 9;  d : m_need (m_tb (m_inc c)) p ≤ m_kslot t (m_pos (m_inc c) p - 1)
    obtain ⟨i, e⟩ := Nat.exists_eq_add_one.2 a
    --> i : ℕ;  e : m_pos (m_inc c) p = i + 1
    rw [e] at a b d ⊢
    --> d : m_need (m_tb (m_inc c)) p ≤ m_kslot t (i + 1 - 1);  b : i + 1 < 9;  a : 0 < i + 1
    --> ⊢ 0 < i + 1 ∧ (∑ j ∈ range 8, y j * 8 ^ (j + 1)) / 8 ^ (i + 1) % 8 < 7 ∧ min ((∑ j ∈ range 8, y j * 8 ^ (j + 1)) / 8 ^ (i + 1) % 8) (m_need (m_tb (m_inc c)) p) = min (f (i + 1)).val (m_need (m_tb (m_inc c)) p)
    rw [digit (fun p => (l7 p).trans (by decide)) (Nat.lt_of_succ_lt_succ b)]
    --> ⊢ 0 < i + 1 ∧ y i < 7 ∧ min (y i) (m_need (m_tb (m_inc c)) p) = min (f (i + 1)).val (m_need (m_tb (m_inc c)) p)
    exact ⟨a, l7 i, by rw [hy, min_assoc, min_eq_right (a := m_kslot t i) d]⟩
  simp only [sum_range_succ, sum_range_zero, Nat.reduceAdd, Nat.reducePow, zero_add] at k
  --> k : m_entry (m_ekey (m_inc c) (y 0 * 8 + y 1 * 64 + y 2 * 512 + y 3 * 4096 + y 4 * 32768 + y 5 * 262144 + y 6 * 2097152 + y 7 * 16777216)) = ev (m_inc c) f
  rw [k] at this
  --> this : … ≤ m_fast (m_scale c - ↑(ev (m_inc c) f) / 4503599627370496)
  rw [cost, n, sum_range_one, add_zero, sgn, if_pos s, one_mul, ha, hb]
  --> ⊢ ↑(m_true t (dec (t / 2) (four fun p => f (p + 1))) (dec ((t + 1) / 2) (four fun p => f (p + 5)))) * (rho (t / 2) (four fun p => f (p + 1)) * rho ((t + 1) / 2) (four fun p => f (p + 5))) ≤ Real.exp (m_scale c - ↑(ev (m_inc c) f) / 4503599627370496)
  simpa only [fast_eq, hy, dec, rho, m_dec, m_rho, four, m_kslot, Nat.reduceLT, Nat.reduceSub, Nat.reduceAdd, ↓reduceIte] using this

def Le (a b : ℝ) : Prop := 0 ≤ a ∧ a ≤ b

variable {m b t u s v r w g : ℕ} {γ : ZMod 7} (x : Conf)

theorem bond (h : m_link m b t u s v r w = 0) (e : turn g w = γ) (i j : ℕ) (ht : t ≤ 4 ∧ i = t / 2 ∧ j = (t + 1) / 2 := by decide) :
    Le (m_true t (dec i (half m t x u s)) (dec j (mv j γ (half m t x v r))) * (rho i (half m t x u s) * rho j (half m t x v r)))
      (wt g x (m_bond m + b)) := by
  obtain ⟨hc, ty, h⟩ := of_ite (show m_frame m (m_bond m + b) t u s v r w = 0 from h)
  --> hc : m_cls (m_bond m + b) < m_nall;  ty : m_type (m_cls (m_bond m + b)) = t
  --> h : ∀ p < 4, m_site m t u s p < 256 ∧ m_fp (m_bond m + b) (p + 1) = m_site m t u s p ∧ m_site m t v r p < 256 ∧ m_fp (m_bond m + b) (p + 5) = m_site m t v r p + 256 * if m_slot ((t + 1) / 2) p = 7 then w else 0
  have hj : j < 3 := by omega
  refine ⟨mul_nonneg (Nat.cast_nonneg _) (mul_nonneg (rho_spec (by omega) _).1 (rho_spec hj _).1), ?_⟩
  --> ⊢ … * … ≤ wt g x (m_bond m + b)
  rw [← show _ = rho j _ from mv_map (rho j) 1 (fun h => (rho_spec hj h).2) γ _]
  --> ⊢ … * (rho i (half m t x u s) * rho j (mv j γ (half m t x v r))) ≤ wt g x (m_bond m + b)
  obtain ⟨ht, rfl, rfl⟩ := ht
  --> ht : t ≤ 4;  hj : (t + 1) / 2 < 3
  --> ⊢ ↑(m_true t (dec (t / 2) (half m t x u s)) (dec ((t + 1) / 2) (mv ((t + 1) / 2) γ (half m t x v r)))) * (rho (t / 2) (half m t x u s) * rho ((t + 1) / 2) (mv ((t + 1) / 2) γ (half m t x v r))) ≤ wt g x (m_bond m + b)
  have ex {f f' : Conf} (h : ∀ p < 4, f p = f' p) : four f = four f' := by simp [four, h]
  refine table hc ty ht _ (ex fun p hp => ?_) (ex (f := fun p => x (m_site m t v r p) + γ * m_eps _ p) fun p hp => ?_) <;>
    obtain ⟨h1, h2, h3, h4⟩ := h p hp
  --> p : ℕ;  hp : p < 4;  h1 : m_site m t u s p < 256;  h2 : m_fp (m_bond m + b) (p + 1) = m_site m t u s p
  --> h3 : m_site m t v r p < 256
  --> h4 : m_fp (m_bond m + b) (p + 5) = m_site m t v r p + 256 * if m_slot ((t + 1) / 2) p = 7 then w else 0
  --> ⊢ x (m_site m t u s p) = pv g x (m_fp (m_bond m + b) (p + 1))
  · simpa [turn_zero, h2] using (pv_eq g x h1 0).symm
  --> p : ℕ;  hp : p < 4;  h1 : m_site m t u s p < 256;  h2 : m_fp (m_bond m + b) (p + 1) = m_site m t u s p
  --> h3 : m_site m t v r p < 256
  --> h4 : m_fp (m_bond m + b) (p + 5) = m_site m t v r p + 256 * if m_slot ((t + 1) / 2) p = 7 then w else 0
  --> ⊢ x (m_site m t v r p) + γ * ↑(m_eps ((t + 1) / 2) p) = pv g x (m_fp (m_bond m + b) (p + 5))
  · rw [h4, pv_eq g x h3, m_eps]; /-> ⊢ x (m_site m t v r p) + γ * ↑(if m_slot ((t + 1) / 2) p = 7 then 1 else 0) = x (m_site m t v r p) + turn g (if m_slot ((t + 1) / 2) p = 7 then w else 0) -/ split <;> simp [turn_zero, e]

def spin (a : ZMod 7) : Fin 7 := ⟨a.val, a.val_lt⟩
def dA (h : Half) : HA := ⟨dec 0 h, (dec_spec h).1⟩
def dB (h : Half) : Fin 7 × HB := (spin h.1, ⟨dec 1 h % p_nB, Nat.mod_lt _ H.peps.1.2.1⟩)

theorem dB_val (h) : dec 1 h = bnum (dB h) := by
  simp only [bnum, dB, spin, ← (dec_spec h).2.2.1, Nat.div_add_mod']

theorem dA_mv (γ h) : dA (mv 0 γ h) = shA (pepsSymm ℝ) γ (dA h) :=
  mv_map dA _ (fun h => Fin.ext (by rw [shiftA_val]; exact (dec_spec h).2.1)) γ h

theorem dB_mv (γ h) : dB (mv 1 γ h) = shB (pepsSymm ℝ) γ (dB h) :=
  mv_map dB _ (fun h => bnum_inj (by rw [shiftB_val, ← dB_val, ← dB_val, (dec_spec h).2.2.2.1])) γ h

theorem bondA (h : m_link m b 0 u s v r w = 0) (e : turn g w = γ) :
    Le ((peps ℝ).Va (dA (half m 0 x u s)) (shA (pepsSymm ℝ) γ (dA (half m 0 x v r))) * (rho 0 (half m 0 x u s) * rho 0 (half m 0 x v r)))
      (wt g x (m_bond m + b)) := by
  rw [← dA_mv]; /-> ⊢ Le ((peps ℝ).Va (dA (half m 0 x u s)) (dA (mv 0 γ (half m 0 x v r))) * …) (wt g x (m_bond m + b)) -/ exact bond x h e 0 0

theorem bondK (h : m_link m b 1 u s v r w = 0) (e : turn g w = γ) :
    Le ((peps ℝ).K (dA (half m 0 x u s)) (shB (pepsSymm ℝ) γ (dB (half m 0 x v r))) * (rho 0 (half m 0 x u s) * rho 1 (half m 0 x v r)))
      (wt g x (m_bond m + b)) := by
  have := bond x h e 0 1
  --> this : Le (↑(m_true 1 (dec 0 (half m 1 x u s)) (dec 1 (mv 1 γ (half m 1 x v r)))) * (rho 0 (half m 1 x u s) * rho 1 (half m 1 x v r))) (wt g x (m_bond m + b))
  rwa [dB_val, dB_mv] at this

theorem bondB (h : m_link m b 2 u s v r w = 0) (e : turn g w = γ) :
    Le (Slab.differ (dB (half m 0 x u s)).1 (shB (pepsSymm ℝ) γ (dB (half m 0 x v r))).1 *
      (peps ℝ).Vb (dB (half m 0 x u s)) (shB (pepsSymm ℝ) γ (dB (half m 0 x v r))) * (rho 1 (half m 0 x u s) * rho 1 (half m 0 x v r)))
      (wt g x (m_bond m + b)) := by
  have := bond x h e 1 1
  --> this : Le (↑(m_true 2 (dec 1 (half m 2 x u s)) (dec 1 (mv 1 γ (half m 2 x v r)))) * (rho 1 (half m 2 x u s) * rho 1 (half m 2 x v r))) (wt g x (m_bond m + b))
  have k (a b) : m_true 2 (bnum a) (bnum b) = Slab.differ a.1 b.1 * (peps ℝ).Vb a b := by
    simp [m_true, bnum_div, Slab.differ, peps, Fin.val_inj]
  rwa [dB_val, dB_val, dB_mv, k] at this

theorem bondP (h : m_link m b 4 u s v r w = 0) (e : turn g w = γ) :
    Le (Slab.differ (spin (x (m_site m 4 u s 0))) (shift γ (spin (x (m_site m 4 v r 0))))) (wt g x (m_bond m + b)) := by
  have k (h) := (dec_spec h).2.2.2.2
  --> k : ∀ (h : Half), dec 2 h = h.1.val ∧ rho 2 h = 1 ∧ m_eps 2 0 = 1
  simpa [fun h => (k h).1, fun h => (k h).2.1, (k 0).2.2, m_true, Slab.differ, Fin.ext_iff, shift_val, spin, mv, half, four,
    ZMod.val_add] using bond x h e 2 2

end Mc.Link
end
end

section -- Mc.Link
/-! The sampled partition functions dominate those of the models.  Owner: helper2. -/

noncomputable section

namespace Mc.Link

open Numerics Finset Gm Model Function
set_option synthInstance.maxSize 1000

variable {ι X A : Type} [Fintype ι] [DecidableEq ι] [Fintype X] [Fintype A] {a a' b b' : ℝ} {n c q p m : ℕ}

theorem Le.mul (h : Le a b) (h' : Le a' b') : Le (a * a') (b * b') :=
  ⟨mul_nonneg h.1 h'.1, mul_le_mul h.2 h'.2 h'.1 (h.1.trans h.2)⟩

theorem Le.eq (h : Le a b) (e : a' = a) (e' : b' = b) : Le a' b' := e ▸ e' ▸ h

theorem Le.prod {f : Fin n → ℝ} {w : ℕ → ℝ} (h : ∀ i, Le (f i) (w i)) : Le (∏ i, f i) (∏ i ∈ range n, w i) :=
  ⟨prod_nonneg fun i _ => (h i).1, (prod_le_prod (fun i _ => (h i).1) fun i _ => (h i).2).trans_eq (prod_range w).symm⟩

theorem prod_mul (n c : ℕ) (f : ℕ → ℝ) : ∏ b ∈ range (n * c), f b = ∏ u ∈ range n, ∏ i ∈ range c, f (u * c + i) := by
  induction n with
  --> ⊢ ∏ b ∈ range (0 * c), f b = ∏ u ∈ range 0, ∏ i ∈ range c, f (u * c + i)
  | zero => simp
  --> ih : ∏ b ∈ range (n * c), f b = ∏ u ∈ range n, ∏ i ∈ range c, f (u * c + i)
  --> ⊢ ∏ b ∈ range ((n + 1) * c), f b = ∏ u ∈ range (n + 1), ∏ i ∈ range c, f (u * c + i)
  | succ n ih => rw [Nat.succ_mul, prod_range_add, ih, prod_range_succ]

def Num (k : ι → ℕ) (n : ℕ) : Prop := ∃ e : ι ≃ Fin n, ∀ i, k i = e i

theorem Num.fin : Num (Fin.val (n := n)) n := ⟨1, fun _ => rfl⟩

theorem Num.mul {k : ι → ℕ} (h : Num k n) : Num (fun p : ι × Fin c => k p.1 * c + p.2) (n * c) :=
  h.elim fun e h => ⟨(e.prodCongr 1).trans finProdFinEquiv, fun i => by simp [h, add_comm, mul_comm]⟩

open Classical in
def Covers (π : X → A) (ρ : X → ℝ) : Prop := ∀ a, 1 ≤ ∑ x, if π x = a then ρ x else 0

theorem Covers.pi {π : X → A} {ρ} (h : Covers π ρ) : Covers (fun (x : ι → X) i => π (x i)) fun x => ∏ i, ρ (x i) := fun a => by
  --> ⊢ 1 ≤ ∑ x, if (fun x i => π (x i)) x = a then (fun x => ∏ i, ρ (x i)) x else 0
  refine (one_le_prod (s := univ) fun i _ => h (a i)).trans_eq ?_
  --> ⊢ (∏ i, ∑ x, if π x = a i then ρ x else 0) = …
  rw [Fintype.prod_sum]
  --> ⊢ (∑ x, ∏ i, if π (x i) = a i then ρ (x i) else 0) = …
  exact sum_congr rfl fun x _ => by classical simp only [Fintype.prod_ite_zero, funext_iff]

theorem Covers.le {π : X → A} {ρ} (h : Covers π ρ) {F : A → ℝ} (pos : ∀ a, 0 ≤ F a) (le : ∑ x, F (π x) * ρ x ≤ b) : Le (∑ a, F a) b := by
  refine ⟨sum_nonneg fun a _ => pos a, (sum_le_sum fun a _ => le_mul_of_one_le_right (pos a) (h a)).trans ?_⟩
  --> ⊢ (∑ i, F i * ∑ x, if π x = i then ρ x else 0) ≤ b
  simp only [mul_sum]
  --> ⊢ (∑ x, ∑ i, F x * if π i = x then ρ i else 0) ≤ b
  rw [sum_comm]
  --> ⊢ (∑ y, ∑ x, F x * if π y = x then ρ y else 0) ≤ b
  classical simpa using le

theorem Covers.onto {π : X → A} (h : Surjective π) : Covers π 1 := fun a =>
  (h a).elim fun x e => le_trans (by simp [e]) (single_le_sum (fun _ _ => by split <;> simp) (mem_univ x))

theorem differ_sq (a b) : Slab.differ a b ^ 2 = (Slab.differ a b : ℝ) := by simp [Slab.differ]

theorem turn_tw (g) (i : Fin n) : turn g (m_tw n 1 i) = tw g i ∧ turn g (m_tw n 7 i) = tw (g / 7 : ℕ) i ∧
    turn g (m_tw n 49 i) = tw (g / 49 : ℕ) i ∧ ∀ {q} (j : Fin q), turn g (m_tw q 7 j + m_tw n 49 i) = tw (g / 7 : ℕ) j + tw (g / 49 : ℕ) i := by
  have : (7 : ZMod 7) = 0 ∧ (49 : ZMod 7) = 0 ∧ (56 : ZMod 7) = 0 ∧ (8 : ZMod 7) = 1 := by decide
  unfold turn m_tw tw
  refine ⟨?_, ?_, ?_, fun j => ?_⟩ <;> split_ifs <;> simp [this.1, this.2.1, this.2.2.1, this.2.2.2]

variable [H : Ok]

theorem le_Z {k : ι → ℕ} (hk : Num k n) (e : m_n m = n) (hm : m < 4) {π : (ι → ZMod 7) → A} (hπ : Surjective π) {F : A → ℝ} {g}
    (h : ∀ x : Conf, Le (F (π fun i => x (m_ord m (k i)))) (∏ b ∈ range (m_nbond m), wt g x (m_bond m + b))) : Le (∑ a, F a) (Z m g) := by
  obtain ⟨e, hk⟩ := e ▸ hk
  --> e : ι ≃ Fin (m_n m);  hk : ∀ (i : ι), k i = ↑(e i)
  have o (i) := H.link.1 m hm (k i) (hk i ▸ (e i).2)
  --> o : ∀ (i : ι), m_ord m (k i) < m_n m ∧ m_co m (m_ord m (k i)) = k i
  have : Injective fun i => (⟨_, (o i).1⟩ : Fin (m_n m)) := fun i j h =>
    e.injective (Fin.ext (by rw [← hk, ← hk, ← (o i).2, Fin.mk.inj h, (o j).2]))
  --> this : Injective fun i => ⟨m_ord m (k i), ⋯⟩
  have s : Surjective fun x : Fin (m_n m) → ZMod 7 => π fun i => ext x (m_ord m (k i)) := by
    simp only [ext, fun i => (o i).1, ↓reduceDIte]
    --> ⊢ Surjective fun x => π fun i => x ⟨m_ord m (k i), ⋯⟩
    exact hπ.comp this.surjective_comp_right
  exact (Covers.onto s).le (s.forall.2 fun x => (h _).1) (sum_le_sum fun x _ => (mul_one _).trans_le (h _).2)

theorem Z3_le (hm : m < 4) (h : m_torus m c q p = 0) (g : ℕ) : Le (Z3 c q p g (g / 7 : ℕ) (g / 49 : ℕ)) (Z m g) := by
  obtain ⟨hn, hb, h⟩ := of_ite h
  --> hn : m_n m = p * q * c * 2;  hb : m_nbond m = p * q * c * 6
  --> h : ∀ k < p, ∀ j < q, ∀ i < c, m_cell3 m ((fun k j i => (k * q + j) * c + i) k j i) ((fun k j i => (k * q + j) * c + i) k j ((i + 1) % c)) ((fun k j i => (k * q + j) * c + i) k ((j + 1) % q) i) ((fun k j i => (k * q + j) * c + i) ((k + 1) % p) j i) ((fun k j i => (k * q + j) * c + i) ((k + 1) % p) ((j + 1) % q) i) (m_tw c 1 i) (m_tw q 7 j) (m_tw p 49 k) = 0
  rw [Z3, ← Fintype.sum_prod_type']
  refine le_Z Num.fin.mul.mul.mul hn hm (π := fun y => (fun k j i => y (((k, j), i), 1), fun k j i => y (((k, j), i), 0)))
    (fun a => ⟨fun (((k, j), i), s) => ![a.2, a.1] s k j i, rfl⟩) fun x => ?_
  --> x : Conf  ⊢ (long)
  rw [hb, prod_mul, prod_mul, prod_mul]
  refine .prod fun k => .prod fun j => .prod fun i => ?_
  --> k : Fin p;  j : Fin q;  i : Fin c  ⊢ (long)
  obtain ⟨h0, h1, h2, h3, h4, h5⟩ := of_ite (h k k.2 j j.2 i i.2)
  --> h0 : m_link m ((fun k j i => (k * q + j) * c + i) ↑k ↑j ↑i * 6 + 0) 4 ((fun k j i => (k * q + j) * c + i) ↑k ↑j ↑i) 1 ((fun k j i => (k * q + j) * c + i) (↑k) (↑j) ((↑i + 1) % c)) 1 (m_tw c 1 ↑i) = 0
  --> h1 : m_link m ((fun k j i => (k * q + j) * c + i) ↑k ↑j ↑i * 6 + 1) 4 ((fun k j i => (k * q + j) * c + i) ↑k ↑j ↑i) 0 ((fun k j i => (k * q + j) * c + i) (↑k) (↑j) ((↑i + 1) % c)) 0 (m_tw c 1 ↑i) = 0
  --> h2 : m_link m ((fun k j i => (k * q + j) * c + i) ↑k ↑j ↑i * 6 + 2) 4 ((fun k j i => (k * q + j) * c + i) ↑k ↑j ↑i) 1 ((fun k j i => (k * q + j) * c + i) ↑k ↑j ↑i) 0 0 = 0
  --> h3 : m_link m ((fun k j i => (k * q + j) * c + i) ↑k ↑j ↑i * 6 + 3) 4 ((fun k j i => (k * q + j) * c + i) ↑k ↑j ↑i) 1 ((fun k j i => (k * q + j) * c + i) (↑k) ((↑j + 1) % q) ↑i) 0 (m_tw q 7 ↑j) = 0
  --> h4 : m_link m ((fun k j i => (k * q + j) * c + i) ↑k ↑j ↑i * 6 + 4) 4 ((fun k j i => (k * q + j) * c + i) ↑k ↑j ↑i) 1 ((fun k j i => (k * q + j) * c + i) ((↑k + 1) % p) ↑j ↑i) 0 (m_tw p 49 ↑k) = 0
  --> h5 : m_link m ((fun k j i => (k * q + j) * c + i) ↑k ↑j ↑i * 6 + 5) 4 ((fun k j i => (k * q + j) * c + i) ↑k ↑j ↑i) 1 ((fun k j i => (k * q + j) * c + i) ((↑k + 1) % p) ((↑j + 1) % q) ↑i) 0 (m_tw q 7 ↑j + m_tw p 49 ↑k) = 0
  --> ⊢ (long)
  refine (((bondP x h0 (turn_tw g i).1).mul (bondP x h1 (turn_tw g i).1)).mul (((bondP x h2 (turn_zero g)).mul
    (bondP x h3 (turn_tw g j).2.1)).mul ((bondP x h4 (turn_tw g k).2.2.1).mul (bondP x h5 ((turn_tw g k).2.2.2 j))))).eq ?_ ?_
  · rw [shift_add, shift_zero]; rfl
  · simp only [prod_range_succ, prod_range_zero, one_mul, mul_assoc]

abbrev Cell := ZMod 7 × Rest × Rest × Rest × Rest

def ca (y : Cell) : HA × HA := (dA (y.1, y.2.1), dA (y.1, y.2.2.1))
def cb (y : Cell) : Fin 7 × HB × HB := (spin y.1, (dB (y.1, y.2.2.2.1)).2, (dB (y.1, y.2.2.2.2)).2)
def ra (y : Cell) : ℝ := rho 0 (y.1, y.2.1) * rho 0 (y.1, y.2.2.1)
def rb (y : Cell) : ℝ := rho 1 (y.1, y.2.2.2.1) * rho 1 (y.1, y.2.2.2.2)
def cell (y : Fin 13 → ZMod 7) : Cell := (y 0, (y 1, y 2, y 3), (y 4, y 5, y 6), (y 7, y 8, y 9), y 10, y 11, y 12)
def cellAt (m : ℕ) (x : Conf) (u : ℕ) : Cell := cell fun r => x (m_ord m (u * 13 + r))

omit H in
theorem sum_seven (f : ℕ → ℝ) : ∑ i ∈ range 7, f i = ∑ a : ZMod 7, f a.val := sum_range f

theorem covers : Covers (fun y => (ca y, cb y)) fun y => (ra y * rb y) ^ 4 := fun ⟨⟨a, a'⟩, c, b, b'⟩ => by
  --> ⊢ 1 ≤ ∑ x, if (fun y => (ca y, cb y)) x = ((a, a'), c, b, b') then (fun y => (ra y * rb y) ^ 4) x else 0
  have k (s c a) : m_cover s (ZMod.val c) a = ∑ t, if dec s (c, t) = a then rho s (c, t) ^ 4 else 0 := by
    simp only [m_cover, sum_seven, Fintype.sum_prod_type]; /-> ⊢ (∑ a_1, ∑ a_2, ∑ a_3, if m_dec s c.val a_1.val a_2.val a_3.val = a then m_rho s c.val a_1.val a_2.val a_3.val ^ 4 else 0) = ∑ x, ∑ x_1, ∑ y, if dec s (c, x, x_1, y) = a then rho s (c, x, x_1, y) ^ 4 else 0 -/ rfl
  obtain ⟨c, rfl⟩ : ∃ d, spin d = c := ⟨c, rfl⟩
  --> ⊢ 1 ≤ ∑ x, if (fun y => (ca y, cb y)) x = ((a, a'), spin c, b, b') then (fun y => (ra y * rb y) ^ 4) x else 0
  have A (a : HA) := (H.link.2.2.2.1 a a.2 _ c.val_lt).trans_eq (k ..)
  --> A : ∀ (a : HA), 1 ≤ ∑ t, if dec 0 (c, t) = ↑a then rho 0 (c, t) ^ 4 else 0
  have B (b : HB) := (bnum_div _ ▸ H.link.2.2.2.2.1 _ (bnum_lt (spin c, b))).trans_eq (k 1 c _)
  --> B : ∀ (b : HB), 1 ≤ ∑ t, if dec 1 (c, t) = bnum (spin c, b) then rho 1 (c, t) ^ 4 else 0
  have mul {X : Type} [Fintype X] {f : Rest → ℝ} {w : X → ℝ} (h : 1 ≤ ∑ t, f t) (h' : 1 ≤ ∑ t, w t) : 1 ≤ ∑ t : Rest × X, f t.1 * w t.2 :=
    (one_le_mul_of_one_le_of_one_le h h').trans_eq (by rw [sum_mul_sum, ← Fintype.sum_prod_type'])
  rw [Fintype.sum_prod_type]
  --> ⊢ 1 ≤ ∑ x, ∑ y, if (fun y => (ca y, cb y)) (x, y) = ((a, a'), spin c, b, b') then (fun y => (ra y * rb y) ^ 4) (x, y) else 0
  refine (mul (A a) (mul (A a') (mul (B b) (B b')))).trans (le_trans ?_ (single_le_sum (fun _ _ => by positivity) (mem_univ c)))
  --> ⊢ ∑ t, (if dec 0 (c, t.1) = ↑a then rho 0 (c, t.1) ^ 4 else 0) * ((if dec 0 (c, t.2.1) = ↑a' then rho 0 (c, t.2.1) ^ 4 else 0) * ((if dec 1 (c, t.2.2.1) = bnum (spin c, b) then rho 1 (c, t.2.2.1) ^ 4 else 0) * if dec 1 (c, t.2.2.2) = bnum (spin c, b') then rho 1 (c, t.2.2.2) ^ 4 else 0)) ≤ ∑ y, if (fun y => (ca y, cb y)) (c, y) = ((a, a'), spin c, b, b') then (fun y => (ra y * rb y) ^ 4) (c, y) else 0
  refine sum_le_sum fun t _ => le_of_eq ?_
  --> t : Rest × Rest × Rest × Rest;  x✝ : t ∈ univ
  --> ⊢ … = if (fun y => (ca y, cb y)) (c, t) = ((a, a'), spin c, b, b') then (fun y => (ra y * rb y) ^ 4) (c, t) else 0
  simp only [ite_zero_mul_ite_zero, dB_val, bnum_inj.eq_iff, ra, rb, mul_pow, mul_assoc]
  --> ⊢ (if dec 0 (c, t.1) = ↑a ∧ dec 0 (c, t.2.1) = ↑a' ∧ dB (c, t.2.2.1) = (spin c, b) ∧ dB (c, t.2.2.2) = (spin c, b') then rho 0 (c, t.1) ^ 4 * (rho 0 (c, t.2.1) ^ 4 * (rho 1 (c, t.2.2.1) ^ 4 * rho 1 (c, t.2.2.2) ^ 4)) else 0) = if (ca (c, t), cb (c, t)) = ((a, a'), spin c, b, b') then rho 0 (c, t.1) ^ 4 * (rho 0 (c, t.2.1) ^ 4 * (rho 1 (c, t.2.2.1) ^ 4 * rho 1 (c, t.2.2.2) ^ 4)) else 0
  simp only [ca, cb, dA, dB, Prod.mk.injEq, true_and, and_assoc, Fin.ext_iff]

def term (a az : HA × HA) (b bz bu : Fin 7 × HB × HB) (gz gu : ZMod 7) : ℝ :=
  let M := (peps ℝ).slab0
  M.Va a (sh0a (pepsSymm ℝ) gz az) * M.Vb b (sh0b (pepsSymm ℝ) gz bz) * (M.K a b * M.K a (sh0b (pepsSymm ℝ) gu bu))

def rterm (y z u : Cell) (gz gu : ZMod 7) : ℝ :=
  term (ca y) (ca z) (cb y) (cb z) (cb u) gz gu * (ra y ^ 3 * rb y ^ 2 * ra z * rb z * rb u)

theorem rterm_le {u uz uu wz wu g gz gu} (x) (h : ∀ s < 2, m_cell2 m s u uz uu wz wu = 0) (ez : turn g wz = gz) (eu : turn g wu = gu) :
    Le (rterm (cellAt m x u) (cellAt m x uz) (cellAt m x uu) gz gu) (∏ s ∈ range 2, ∏ i ∈ range 4, wt g x (m_bond m + ((u * 2 + s) * 4 + i))) := by
  have k (s hs) := have h := of_ite (h s hs)
    (((bondA x h.1 ez).mul (bondB x h.2.1 ez)).mul (bondK x h.2.2.1 (turn_zero g))).mul (bondK x h.2.2.2 eu)
  refine ((k 0 (by decide)).mul (k 1 (by decide))).eq ?_ (by simp only [prod_range_succ, prod_range_zero, one_mul])
  have e (u) : let y := cellAt m x u; half m 0 x u 0 = (y.1, y.2.1) ∧ half m 0 x u 1 = (y.1, y.2.2.1) ∧
    half m 0 x u 2 = (y.1, y.2.2.2.1) ∧ half m 0 x u 3 = (y.1, y.2.2.2.2) := ⟨rfl, rfl, rfl, rfl⟩
  have z (b) : shB (pepsSymm ℝ) 0 b = b := by simp [shB, shift_zero]
  obtain ⟨f, hf⟩ : ∃ f : ZMod 7 → _ → HB, ∀ γ b, shB (pepsSymm ℝ) γ b = (shift γ b.1, f γ b) :=
    ⟨fun γ b => (shB (pepsSymm ℝ) γ b).2, fun γ b => Prod.ext ((pepsSymm ℝ).spin _ b) rfl⟩
  --> f : ZMod 7 → Fin 7 × HB → HB
  --> hf : ∀ (γ : ZMod 7) (b : Fin 7 × HB), shB (pepsSymm ℝ) γ b = ((shift γ) b.1, f γ b)  ⊢ (long)
  simp only [Nat.reduceAdd, e, z]
  simp only [rterm, term, Slab.slab0, Matrix.of_apply, sh0a, sh0b, ca, cb, ra, rb, hf, dB]
  nth_rw 1 [← differ_sq]
  ring

theorem Z2_le (hm : m < 4) (h : m_slab m c q = 0) (g : ℕ) : Le (Z2 (peps ℝ).slab0 (sh0a (pepsSymm ℝ)) (sh0b (pepsSymm ℝ)) c q g (g / 7 : ℕ)) (Z m g) := by
  obtain ⟨hn, hb, h⟩ := of_ite h
  --> hn : m_n m = q * c * 13;  hb : m_nbond m = q * c * 2 * 4
  --> h : ∀ j < q, ∀ i < c, ∀ s < 2, m_cell2 m s (j * c + i) (j * c + (i + 1) % c) ((j + 1) % q * c + i) (m_tw c 1 i) (m_tw q 7 j) = 0
  have : Le (∑ y : Fin q → Fin c → Cell, ∏ j, ∏ i, rterm (y j i) (y j (nx i)) (y (nx j) i) (tw g i) (tw (g / 7 : ℕ) j)) (Z m g) := by
    obtain ⟨s, hs⟩ : HasRightInverse cell := ⟨fun (a, (b, c, d), (e, f, g), (h, i, j), k, l, m) => ![a, b, c, d, e, f, g, h, i, j, k, l, m], fun _ => rfl⟩
    refine le_Z Num.fin.mul.mul hn hm (π := fun y j i => cell fun r => y ((j, i), r))
      (fun a => ⟨fun ((j, i), r) => s (a j i) r, funext₂ fun _ _ => hs _⟩) fun x => ?_
    --> x : Conf  ⊢ (long)
    rw [hb, prod_mul, prod_mul, prod_mul]
    refine .prod fun j => .prod fun i => ?_
    --> j : Fin q;  i : Fin c  ⊢ (long)
    simpa only [cellAt, nx] using rterm_le x (h j j.2 i i.2) (turn_tw g i).1 (turn_tw g j).2.1
  rw [Z2, ← Fintype.sum_prod_type', ← ((Equiv.piCongrRight fun _ => Equiv.arrowProdEquivProdArrow ..).trans (Equiv.arrowProdEquivProdArrow ..)).sum_comp]
  refine covers.pi.pi.le (F := fun y => ∏ j, ∏ i, term (y j i).1 (y j (nx i)).1 (y j i).2 (y j (nx i)).2 (y (nx j) i).2 (tw g i) (tw (g / 7 : ℕ) j))
    (fun y => ?_) (le_of_eq_of_le (sum_congr rfl fun y _ => ?_) this.2)
  --> y : Fin q → Fin c → (HA × HA) × Fin 7 × HB × HB
  --> ⊢ 0 ≤ ∏ j, ∏ i, term (y j i).1 (y j (nx i)).1 (y j i).2 (y j (nx i)).2 (y (nx j) i).2 (tw (↑g) i) (tw (↑(g / 7)) j)
  · simp only [term, Slab.slab0, peps, Matrix.of_apply, Slab.differ]; positivity
  --> y : Fin q → Fin c → Cell;  x✝ : y ∈ univ  ⊢ (long)
  · simp only [rterm, prod_mul_distrib, prod_pow, fun j => nx_bij.prod_comp fun i => ra (y j i), fun j => nx_bij.prod_comp fun i => rb (y j i),
      nx_bij.prod_comp fun j => ∏ i, rb (y j i)]
    ring

end Mc.Link
end
end

section -- Mc.Test
/-! From independent estimates to a bound on a weighted sum of powers.  Owner: helper2. -/

namespace Mc.Test

open MeasureTheory ProbabilityTheory Chance Finset Real

variable {P : Draw → Prop} {n : ℕ}

def Fair (f : Draw → ℝ) : Prop := ∃ F : Draw → ENNReal, Measurable F ∧ ∫⁻ d, F d ∂law ≤ 1 ∧ ∀ d, .ofReal (exp (f d)) ≤ F d

theorem Fair.sum {f : ℕ → Draw → ℝ} (h : ∀ g < n, Fair (f g)) : Fair fun d => ∑ g ∈ range n, f g (part d g) := by
  choose F m i l using fun g : Fin n => h g g.2
  --> F : Fin n → Draw → ENNReal;  m : ∀ (g : Fin n), Measurable (F g)
  --> i : ∀ (g : Fin n), ∫⁻ (d : Draw), F g d ∂law ≤ 1
  --> l : ∀ (g : Fin n) (d : Draw), ENNReal.ofReal (rexp (f (↑g) d)) ≤ F g d
  have mp (g : Fin n) : Measurable fun d => F g (part d g) := (m g).comp (measurable_part g)
  have int : ∫⁻ d, ∏ g, F g (part d g) ∂law ≤ 1 :=
    (lintegral_prod_eq_prod_lintegral_of_indepFun _ _ ((indep_part.precomp Fin.val_injective).comp F m) mp).trans_le
      (prod_le_one' fun g _ => ((law_part g).lintegral_comp (m g)).trans_le (i g))
  refine ⟨_, univ.measurable_prod fun g _ => mp g, int, fun d => le_trans ?_ (prod_le_prod' fun g _ => l g _)⟩
  --> d : Draw
  --> ⊢ ENNReal.ofReal (rexp ((fun d => ∑ g ∈ range n, f g (part d g)) d)) ≤ ∏ i, ENNReal.ofReal (rexp (f (↑i) (part d ↑i)))
  rw [← ENNReal.ofReal_prod_of_nonneg fun _ _ => exp_nonneg _, ← exp_sum, ← sum_range fun g => f g (part d g)]

theorem pool {T N z lam var} (hn : 0 < n) (h : Estimates T N z lam var) :
    Estimates (fun d => (∑ i ∈ range n, T (part d i)) / n) (n * N) z lam var := fun θ h0 h1 => by
  --> ⊢ ∃ F, Measurable F ∧ ∫⁻ (d : Draw), F d ∂law ≤ 1 ∧ ∀ (d : Draw), ENNReal.ofReal (rexp (↑(n * N) * (θ * (z - (fun d => (∑ i ∈ range n, T (part d i)) / ↑n) d) - θ ^ 2 * var))) ≤ F d
  refine Eq.subst (motive := Fair) (funext fun d => ?_) (Fair.sum (n := n) fun _ _ => h θ h0 h1)
  --> d : Draw  ⊢ ∑ g ∈ range n, ↑N * (θ * (z - T (part d g)) - θ ^ 2 * var) = ↑(n * N) * …
  simp only [← mul_sum, sum_sub_distrib]
  --> ⊢ ↑N * (θ * (∑ x ∈ range n, z - ∑ x ∈ range n, T (part d x)) - θ ^ 2 * ∑ i ∈ range n, var) = ↑(n * N) * (θ * (z - (∑ x ∈ range n, T (part d x)) / ↑n) - θ ^ 2 * var)
  simp only [sum_const, card_range, nsmul_eq_mul, Nat.cast_mul]
  --> ⊢ ↑N * (θ * (↑n * z - ∑ x ∈ range n, T (part d x)) - θ ^ 2 * (↑n * var)) = ↑n * ↑N * …
  field_simp

theorem markov (hP : Likely P) {F : Draw → ENNReal} (m : Measurable F) (int : ∫⁻ d, F d ∂law ≤ 1) : ∃ d, P d ∧ F d < .ofReal (exp 20.8) := by
  by_contra! c
  --> c : ∀ (d : Draw), P d → ENNReal.ofReal (rexp 20.8) ≤ F d  ⊢ False
  have big : (10 : ℝ) ^ 9 ≤ exp 20.8 :=
    le_trans (by norm_num [sum_range_succ, Nat.factorial]) (sum_le_exp_of_nonneg (by norm_num) 30)
  have sub : {d | P d} ⊆ {d | .ofReal (10 ^ 9) ≤ F d} := fun d hd =>
    (ENNReal.ofReal_le_ofReal big).trans (c d hd)
  have := ENNReal.toReal_mono ENNReal.one_ne_top <| (mul_le_mul' le_rfl (measure_mono sub)).trans <|
    (mul_meas_ge_le_lintegral m (.ofReal (10 ^ 9))).trans int
  --> this : (ENNReal.ofReal (10 ^ 9) * law {d | P d}).toReal ≤ ENNReal.toReal 1
  rw [ENNReal.toReal_ofReal_mul _ _ (by norm_num), ← le_div_iff₀' (by norm_num)] at this
  --> this : (law {d | P d}).toReal ≤ ENNReal.toReal 1 / 10 ^ 9
  exact this.not_gt hP

abbrev past (s : Set ℕ) : MeasurableSpace Draw := ⨆ i ∈ s, .comap (part · i) inferInstance

theorem past_le (s) : past s ≤ MeasurableSpace.pi := iSup₂_le fun i _ => (measurable_part i).comap_le

theorem stopped {f : ℕ → Draw → ℝ} (h : ∀ i < n, Fair (f i)) (c) : ∃ M : Draw → ENNReal, Measurable[past (.Iio n)] M ∧ ∫⁻ d, M d ∂law ≤ 1 ∧
    ∀ d, M d < c → .ofReal (exp (∑ i ∈ range n, f i (part d i))) ≤ M d ∧ ∀ k < n, .ofReal (exp (∑ i ∈ range (k + 1), f i (part d i))) < c := by
  induction n with
  --> h : ∀ i < 0, Fair (f i)
  --> ⊢ ∃ M, Measurable M ∧ ∫⁻ (d : Draw), M d ∂law ≤ 1 ∧ ∀ (d : Draw), M d < c → ENNReal.ofReal (rexp (∑ i ∈ range 0, f i (part d i))) ≤ M d ∧ ∀ k < 0, …
  | zero => exact ⟨fun _ => 1, measurable_const, by simp⟩
  | succ n ih =>
  --> ih : (∀ i < n, Fair (f i)) → ∃ M, Measurable M ∧ ∫⁻ (d : Draw), M d ∂law ≤ 1 ∧ ∀ (d : Draw), M d < c → ENNReal.ofReal (rexp (∑ i ∈ range n, f i (part d i))) ≤ M d ∧ ∀ k < n, ENNReal.ofReal (rexp (∑ i ∈ range (k + 1), f i (part d i))) < c
  --> h : ∀ i < n + 1, Fair (f i)
  --> ⊢ ∃ M, Measurable M ∧ ∫⁻ (d : Draw), M d ∂law ≤ 1 ∧ ∀ (d : Draw), M d < c → ENNReal.ofReal (rexp (∑ i ∈ range (n + 1), f i (part d i))) ≤ M d ∧ ∀ k < n + 1, …
  simp only [Nat.forall_lt_succ_right] at h ⊢
  --> h : (∀ m < n, Fair (f m)) ∧ Fair (f n)
  --> ⊢ ∃ M, Measurable M ∧ ∫⁻ (d : Draw), M d ∂law ≤ 1 ∧ ∀ (d : Draw), M d < c → … ∧ (∀ m < n, ENNReal.ofReal (rexp (∑ i ∈ range (m + 1), f i (part d i))) < c) ∧ ENNReal.ofReal (rexp (∑ i ∈ range (n + 1), f i (part d i))) < c
  obtain ⟨M, m, int, l⟩ := ih h.1
  --> M : Draw → ENNReal;  m : Measurable M;  int : ∫⁻ (d : Draw), M d ∂law ≤ 1
  --> l : ∀ (d : Draw), M d < c → ENNReal.ofReal (rexp (∑ i ∈ range n, f i (part d i))) ≤ M d ∧ ∀ k < n, ENNReal.ofReal (rexp (∑ i ∈ range (k + 1), f i (part d i))) < c
  obtain ⟨F, m', int', l'⟩ := h.2
  --> F : Draw → ENNReal;  m' : Measurable F;  int' : ∫⁻ (d : Draw), F d ∂law ≤ 1
  --> l' : ∀ (d : Draw), ENNReal.ofReal (rexp (f n d)) ≤ F d
  have a : Measurable[past (.Iio n)] fun d => if M d < c then M d else 0 := .ite (m measurableSet_Iio) m measurable_const
  have b : Measurable[past (.Iio n)] fun d => if M d < c then 0 else M d := .ite (m measurableSet_Iio) measurable_const m
  have p {s} (h : n ∈ s) : Measurable[past s] fun d => F (part d n) := m'.comp (.of_comap_le (le_iSup₂_of_le n h le_rfl))
  have le : past (.Iio n) ≤ past (.Iio (n + 1)) := biSup_mono fun _ => Nat.lt_succ_of_lt
  refine ⟨fun d => (if M d < c then 0 else M d) + (if M d < c then M d else 0) * F (part d n),
    (b.mono le le_rfl).add ((a.mono le le_rfl).mul (p n.lt_succ_self)), ?_, fun d => ?_⟩
  --> ⊢ ∫⁻ (d : Draw), (fun d => (if M d < c then 0 else M d) + (if M d < c then M d else 0) * F (part d n)) d ∂law ≤ 1
  · replace b := b.mono (past_le _) le_rfl
    grw [lintegral_add_left b, lintegral_mul_eq_lintegral_mul_lintegral_of_independent_measurableSpace (past_le _) (past_le {n})
      (indep_iSup_of_disjoint (fun i => (measurable_part i).comap_le) indep_part.iIndep (by simp)) a (p rfl), (law_part n).lintegral_comp m', int', mul_one, ← lintegral_add_left b, ← int]
    --> ⊢ ∫⁻ (a : Draw), (if M a < c then 0 else M a) + if M a < c then M a else 0 ∂law ≤ ∫⁻ (d : Draw), M d ∂law
    exact lintegral_mono fun d => by split_ifs <;> simp
  --> d : Draw
  --> ⊢ (fun d => (if M d < c then 0 else M d) + (if M d < c then M d else 0) * F (part d n)) d < c → … ≤ (fun d => (if M d < c then 0 else M d) + (if M d < c then M d else 0) * F (part d n)) d ∧ …
  by_cases e : M d < c <;> simp only [e, ↓reduceIte, zero_mul, add_zero, zero_add, false_implies]
  --> e : M d < c  ⊢ M d * F (part d n) < c → … ≤ M d * F (part d n) ∧ …
  have := mul_le_mul' (l d e).1 (l' (part d n))
  --> this : ENNReal.ofReal (rexp (∑ i ∈ range n, f i (part d i))) * ENNReal.ofReal (rexp (f n (part d n))) ≤ M d * F (part d n)
  rw [← ENNReal.ofReal_mul (exp_nonneg _), ← exp_add, ← sum_range_succ fun i => f i (part d i)] at this
  --> this : ENNReal.ofReal (rexp (∑ x ∈ range (n + 1), f x (part d x))) ≤ M d * F (part d n)
  exact fun h => ⟨this, (l d e).2, this.trans_lt h⟩

theorem ville (hP : Likely P) {f : ℕ → Draw → ℝ} (h : ∀ i < n, Fair (f i)) : ∃ d, P d ∧ ∀ k < n, ∑ i ∈ range (k + 1), f i (part d i) ≤ 20.8 :=
  have ⟨_, m, int, l⟩ := stopped h (.ofReal (exp 20.8))
  have ⟨d, p, c⟩ := markov hP (m.mono (past_le _) le_rfl) int
  ⟨d, p, fun k hk => exp_le_exp.1 ((ENNReal.ofReal_le_ofReal_iff (exp_nonneg _)).1 ((l d c).2 k hk).le)⟩

theorem tangent {x y : ℝ} (hx : 0 ≤ x) (hy : 0 ≤ y) (e : ℕ) : x ^ (e + 1) ≤ y ^ (e + 1) + (e + 1) * x ^ e * (x - y) := by
  induction e with
  --> ⊢ x ^ (0 + 1) ≤ y ^ (0 + 1) + (↑0 + 1) * x ^ 0 * (x - y)
  | zero => simp
  | succ e ih =>
    --> ih : x ^ (e + 1) ≤ y ^ (e + 1) + (↑e + 1) * x ^ e * (x - y)
    --> ⊢ x ^ (e + 1 + 1) ≤ y ^ (e + 1 + 1) + (↑(e + 1) + 1) * x ^ (e + 1) * (x - y)
    have : 0 ≤ (e + 1) * x ^ e * (x - y) ^ 2 := by positivity
    push_cast; /-> ⊢ x ^ (e + 1 + 1) ≤ y ^ (e + 1 + 1) + (↑e + 1 + 1) * x ^ (e + 1) * (x - y) -/ linear_combination y * ih + this

/-- `ψ` is the derivative of the convex increasing function `φ`. -/
def Slope (φ ψ : ℝ → ℝ) : Prop := ∀ {x y}, 0 ≤ x → 0 ≤ y → φ x ≤ φ y + ψ x * (x - y) ∧ 0 ≤ ψ x ∧ (x ≤ y → ψ x ≤ ψ y)

theorem Slope.pow {w : ℝ} (hw : 0 ≤ w) : ∀ e : ℕ, Slope (w * · ^ e) fun x => w * (e * x ^ (e - 1))
  | 0, _, _, _, _ => by simp
  | e + 1, x, y, hx, hy => ⟨by push_cast; linear_combination w * tangent hx hy e, by positivity, fun _ => by dsimp only; /-> ⊢ w * (↑(e + 1) * x ^ (e + 1 - 1)) ≤ w * (↑(e + 1) * y ^ (e + 1 - 1)) -/ gcongr⟩

theorem Slope.add {φ ψ φ' ψ'} (a : Slope φ ψ) (b : Slope φ' ψ') : Slope (fun x => φ x + φ' x) fun x => ψ x + ψ' x := fun hx hy =>
  have a := a hx hy
  have b := b hx hy
  ⟨by linear_combination a.1 + b.1, add_nonneg a.2.1 b.2.1, fun h => add_le_add (a.2.2 h) (b.2.2 h)⟩

theorem Slope.stake {φ ψ} (H : Slope φ ψ) {N z t x lam var : ℝ} (hN : 0 < N) (hz : 0 ≤ z) (ht : 0 ≤ t) (hx : 0 ≤ x)
    (hv : 0 ≤ var) (h : z ≤ t + x) (hl : ψ (t + x) ≤ lam * N) :
    ∃ θ, (0 ≤ θ ∧ θ ≤ lam) ∧ ∀ T, 0 ≤ T → T + 2 * lam * var ≤ t → φ z ≤ φ T + ψ t ^ 2 * var / N + N * (θ * (z - T) - θ ^ 2 * var) := by
  have lz := ((H hz (hz.trans h)).2.2 h).trans hl
  --> lz : ψ z ≤ lam * N
  have lt := ((H ht (hz.trans h)).2.2 (le_add_of_nonneg_right hx)).trans hl
  --> lt : ψ t ≤ lam * N
  obtain ⟨a, p, m⟩ := H hz ht
  --> a : φ z ≤ φ t + ψ z * (z - t);  p : 0 ≤ ψ z;  m : z ≤ t → ψ z ≤ ψ t
  rcases le_total z t with c | c
  --> c : z ≤ t
  · refine ⟨ψ z / N, ⟨by positivity, (div_le_iff₀ hN).2 lz⟩, fun T h0 _ => ?_⟩
    --> T : ℝ;  h0 : 0 ≤ T;  x✝ : T + 2 * lam * var ≤ t
    --> ⊢ φ z ≤ φ T + ψ t ^ 2 * var / N + N * (ψ z / N * (z - T) - (ψ z / N) ^ 2 * var)
    grw [(H hz h0).1, ← m c]
    --> ⊢ φ T + ψ z * (z - T) ≤ φ T + ψ z ^ 2 * var / N + N * (ψ z / N * (z - T) - (ψ z / N) ^ 2 * var)
    exact le_of_eq (by field)
  --> c : t ≤ z
  refine ⟨lam, ⟨nonneg_of_mul_nonneg_left (p.trans lz) hN, le_rfl⟩, fun T h0 h1 => ?_⟩
  --> T : ℝ;  h0 : 0 ≤ T;  h1 : T + 2 * lam * var ≤ t
  --> ⊢ φ z ≤ φ T + ψ t ^ 2 * var / N + N * (lam * (z - T) - lam ^ 2 * var)
  have b := (H ht h0).1
  --> b : φ t ≤ φ T + ψ t * (t - T)
  obtain ⟨u, e⟩ : ∃ u, ψ t = u * N := ⟨_, (div_mul_cancel₀ _ hN.ne').symm⟩
  rw [e] at lt b ⊢
  --> b : φ t ≤ φ T + u * N * (t - T);  lt : u * N ≤ lam * N
  --> ⊢ φ z ≤ φ T + (u * N) ^ 2 * var / N + N * (lam * (z - T) - lam ^ 2 * var)
  have : 0 ≤ t - T - (lam + u) * var := by linear_combination h1 + var * le_of_mul_le_mul_right lt hN
  rw [show (u * N) ^ 2 * var / N = u ^ 2 * N * var by field]
  --> ⊢ φ z ≤ φ T + u ^ 2 * N * var + N * (lam * (z - T) - lam ^ 2 * var)
  linear_combination a + b + mul_le_mul_of_nonneg_right lz (sub_nonneg.2 c) + mul_le_mul_of_nonneg_right lt this

theorem joint {c : ℕ → ℕ} {Ok : (ℕ → ℕ → ℝ) → ℝ → Prop} {N z t : ℕ → ℕ → ℝ} {lam var : ℕ → ℝ} {φ ψ : ℕ → ℕ → ℝ → ℝ} {Y : ℝ} (hY : 0 ≤ Y)
    (draw : ∀ θ : ℕ → ℕ → ℝ, (∀ m < n, ∀ r < c m, 0 ≤ θ m r ∧ θ m r ≤ lam m) → ∃ T y, Ok T y ∧ y ≤ Y ∧ (∀ m < n, ∀ r < c m, 0 ≤ T m r ∧ T m r ≤ t m r) ∧
      ∑ m ∈ range n, ∑ r ∈ range (c m), N m r * (θ m r * (z m r - T m r) - θ m r ^ 2 * var m) ≤ y)
    (H : ∀ m < n, ∀ r < c m, Slope (φ m r) (ψ m r) ∧ 0 < N m r ∧ 0 < lam m ∧ 0 ≤ var m ∧ 0 ≤ z m r ∧
      ψ m r (t m r + 2 * lam m * var m + Y / (lam m * N m r)) ≤ lam m * N m r) :
    ∃ T y, Ok T y ∧ ∑ m ∈ range n, ∑ r ∈ range (c m), φ m r (z m r) ≤
      ∑ m ∈ range n, ∑ r ∈ range (c m), (φ m r (T m r) + ψ m r (t m r + 2 * lam m * var m) ^ 2 * var m / N m r) + y := by
  choose S hN hl hv hz hs using H
  --> S : ∀ m < n, ∀ r < c m, Slope (φ m r) (ψ m r);  hN : ∀ m < n, ∀ r < c m, 0 < N m r
  --> hl : ∀ m < n, ∀ r < c m, 0 < lam m;  hv : ∀ m < n, ∀ r < c m, 0 ≤ var m
  --> hz : ∀ m < n, ∀ r < c m, 0 ≤ z m r
  --> hs : ∀ m < n, ∀ r < c m, ψ m r (t m r + 2 * lam m * var m + Y / (lam m * N m r)) ≤ lam m * N m r
  have one (m) (hm : m < n) (r) (hr : r < c m) : 0 ≤ t m r + 2 * lam m * var m ∧ z m r ≤ t m r + 2 * lam m * var m + Y / (lam m * N m r) := by
    obtain ⟨T, y, -, hy, h, b⟩ := draw (fun i k => if i = m ∧ k = r then lam i else 0) fun m hm r hr => by split <;> simp [(hl m hm r hr).le]
    --> T : ℕ → ℕ → ℝ;  y : ℝ;  hy : y ≤ Y;  h : ∀ m < n, ∀ r < c m, 0 ≤ T m r ∧ T m r ≤ t m r
    --> b : ∑ m_1 ∈ range n, ∑ r_1 ∈ range (c m_1), N m_1 r_1 * ((if m_1 = m ∧ r_1 = r then lam m_1 else 0) * (z m_1 r_1 - T m_1 r_1) - (if m_1 = m ∧ r_1 = r then lam m_1 else 0) ^ 2 * var m_1) ≤ y
    rw [sum_eq_single_of_mem m (mem_range.2 hm) fun _ _ h => by simp [h],
      sum_eq_single_of_mem r (mem_range.2 hr) fun _ _ h => by simp [h], if_pos ⟨rfl, rfl⟩] at b
    --> b : N m r * (lam m * (z m r - T m r) - lam m ^ 2 * var m) ≤ y
    obtain ⟨h0, h1⟩ := h m hm r hr
    --> h0 : 0 ≤ T m r;  h1 : T m r ≤ t m r
    have : z m r - T m r - lam m * var m ≤ Y / _ := (le_div_iff₀ (mul_pos (hl m hm r hr) (hN m hm r hr))).2 (by linear_combination b + hy)
    --> this : z m r - T m r - lam m * var m ≤ Y / (lam m * N m r)
    constructor <;> linarith only [this, h0, h1, mul_nonneg (hl m hm r hr).le (hv m hm r hr)]
  choose! θ b le using fun m hm r hr => Slope.stake (S m hm r hr) (hN m hm r hr) (hz m hm r hr) (one m hm r hr).1
    (div_nonneg hY (mul_pos (hl m hm r hr) (hN m hm r hr)).le) (hv m hm r hr) (one m hm r hr).2 (hs m hm r hr)
  --> θ : ℕ → ℕ → ℝ;  b : ∀ m < n, ∀ r < c m, 0 ≤ θ m r ∧ θ m r ≤ lam m
  --> le : ∀ m < n, ∀ r < c m, ∀ (T : ℝ), 0 ≤ T → T + 2 * lam m * var m ≤ t m r + 2 * lam m * var m → φ m r (z m r) ≤ φ m r T + ψ m r (t m r + 2 * lam m * var m) ^ 2 * var m / N m r + N m r * (θ m r * (z m r - T) - θ m r ^ 2 * var m)
  obtain ⟨T, y, ok, -, h, b⟩ := draw θ b
  --> T : ℕ → ℕ → ℝ;  y : ℝ;  ok : Ok T y;  h : ∀ m < n, ∀ r < c m, 0 ≤ T m r ∧ T m r ≤ t m r
  --> b : ∑ m ∈ range n, ∑ r ∈ range (c m), N m r * (θ m r * (z m r - T m r) - θ m r ^ 2 * var m) ≤ y
  refine ⟨T, y, ok, le_trans ?_ (add_le_add le_rfl b)⟩
  --> ⊢ … ≤ … + ∑ m ∈ range n, ∑ r ∈ range (c m), N m r * (θ m r * (z m r - T m r) - θ m r ^ 2 * var m)
  simp only [← sum_add_distrib]
  --> ⊢ … ≤ ∑ x ∈ range n, ∑ x_1 ∈ range (c x), (φ x x_1 (T x x_1) + ψ x x_1 (t x x_1 + 2 * lam x * var x) ^ 2 * var x / N x x_1 + N x x_1 * (θ x x_1 * (z x x_1 - T x x_1) - θ x x_1 ^ 2 * var x))
  refine sum_le_sum fun m hm => sum_le_sum fun r hr => ?_
  --> m : ℕ;  hm : m ∈ range n;  r : ℕ;  hr : r ∈ range (c m)
  --> ⊢ φ m r (z m r) ≤ φ m r (T m r) + ψ m r (t m r + 2 * lam m * var m) ^ 2 * var m / N m r + N m r * (θ m r * (z m r - T m r) - θ m r ^ 2 * var m)
  rw [mem_range] at hm hr
  --> hm : m < n;  hr : r < c m
  exact le m hm r hr _ (h m hm r hr).1 (add_le_add (h m hm r hr).2 le_rfl)

end Mc.Test
end

section -- Mc.Seed
/-! The two seeds.  Only one twist of each symmetry class is sampled. -/

namespace Mc.Link

open Numerics Finset Gm Model Real
open scoped Gap
set_option maxHeartbeats 50000

theorem even {z : Gap.Seq} (h : Gap.Line z) {c} (hc : 0 < c) {x y} (e : x ^ 2 = y ^ 2) : z c x = z c y := by
  obtain rfl | rfl := sq_eq_sq_iff_eq_or_eq_neg.1 e <;> simp only [h.eq hc, neg_div, Gap.co_neg]

theorem like {W} (S : Gap.Sys W) {n p q k a b c g} (hn : 0 < n) (hq : 0 < q) (h : m_like k a b c g = 0) :
    W n a p c q b = W n g p (g / 49 : ℕ) q (g / 7 : ℕ) := by
  obtain ⟨hk, h⟩ := of_ite h
  --> hk : k % 7 ≠ 0
  --> h : g ^ 2 % 7 = (k * a) ^ 2 % 7 ∧ (g / 7) ^ 2 % 7 = (k * b) ^ 2 % 7 ∧ (g / 49) ^ 2 % 7 = (k * c) ^ 2 % 7
  simp only [← ZMod.natCast_eq_natCast_iff', Nat.cast_pow, Nat.cast_mul] at h
  --> h : ↑g ^ 2 = (↑k * ↑a) ^ 2 ∧ ↑(g / 7) ^ 2 = (↑k * ↑b) ^ 2 ∧ ↑(g / 49) ^ 2 = (↑k * ↑c) ^ 2
  rw [← ZMod.val_natCast, ZMod.val_ne_zero] at hk
  --> hk : ↑k ≠ 0
  obtain e | e := sq_eq_sq_iff_eq_or_eq_neg.1 h.2.2
  --> e : ↑(g / 49) = ↑k * ↑c
  · rw [← S.conj hk, e, even (S.last ..) hq h.2.1, even (S.first ..) hn h.1]
  --> e : ↑(g / 49) = -(↑k * ↑c)
  · rw [← neg_sq (_ * _), ← neg_sq (_ * _), ← neg_mul, ← neg_mul] at h
    --> h : ↑g ^ 2 = (-↑k * ↑a) ^ 2 ∧ ↑(g / 7) ^ 2 = (-↑k * ↑b) ^ 2 ∧ ↑(g / 49) ^ 2 = (↑k * ↑c) ^ 2
    rw [← S.conj (neg_ne_zero.2 hk), e, ← neg_mul, even (S.last ..) hq h.2.1, even (S.first ..) hn h.1]

noncomputable def truth (m r : ℕ) : ℝ := Z m (m_twist m r) / exp (g_logz m (m_twist m r))
noncomputable def excess (T : ℕ → ℕ → ℝ) (m j : ℕ) : ℝ := ∑ r ∈ range (m_classes m), m_w m j r * T m r ^ g_pow j - g_base m j

def Verdict (T : ℕ → ℕ → ℝ) (y : ℝ) : Prop := ∀ w < g_ways, ∑ m ∈ range 4, log (∑ j ∈ range 192, ∑ k ∈ range 192,
  if m_duo m j k = 0 then exp (160 * fuzz * m_score w m j k (excess T m j) (excess T m k)) else 0) / 160 + y ≤ g_far w

theorem passed {d} (h : m_test d < 1) : ∃ n < m_looks + 1, ∃ T : ℕ → ℕ → ℝ,
    ((∀ m < 4, ∀ r < m_classes m, 0 ≤ T m r ∧ T m r ≤ m_tmax m r) ∧ Verdict T (20.8 / (∑ i ∈ range (n + 1), m_look i : ℕ))) ∧ ∀ m < 4, ∀ r < 22,
    T m r = (∑ i ∈ range (n + 1), m_look i * m_mean (Chance.part (Chance.part (Chance.part d i) m) r) i m r) / ((∑ i ∈ range (n + 1), m_look i : ℕ) * fuzz) := by
  obtain ⟨n, H, least⟩ := Nat.findX (p := fun n => m_test.S d (89 * n + 88) < 1) ⟨m_looks, h⟩
  --> n : ℕ;  H : m_test.S d (89 * n + 88) < 1;  least : ∀ m < n, ¬m_test.S d (89 * m + 88) < 1
  have alive {q} (hq : q / 89 ≤ n) : ¬(0 < q / 89 ∧ (if 89 * (q / 89 - 1) + 88 < q then m_test.S d (89 * (q / 89 - 1) + 88) else 0) < 1) :=
    fun ⟨a, b⟩ => least (q / 89 - 1) (by omega) (by rwa [if_pos (by omega)] at b)
  rw [m_test.S] at H
  dsimp only at H
  rw [if_neg (alive (by omega)), if_pos (by omega), show (89 * n + 88) / 89 = n by omega] at H
  have yes {p} {_ : Decidable p} : (if p then 0 else 1 : ℕ) = 0 ↔ p := by simp
  simp only [Nat.cast_lt_one, Nat.add_eq_zero_iff, sum_eq_zero_iff, mem_range, yes] at H
  refine ⟨n, Nat.lt_succ_of_le (not_lt.1 (least _ · h)), _, H, fun m hm r hr => congrArg (· / _) (sum_congr rfl fun i hi => congrArg _ ?_)⟩
  --> m : ℕ;  hm : m < 4;  r : ℕ;  hr : r < 22;  i : ℕ;  hi : i ∈ range (n + 1)
  --> ⊢ (if 89 * i + (22 * m + r) < 89 * n + 88 then m_test.S d (89 * i + (22 * m + r)) else 0) = …
  clear H
  rw [mem_range] at hi
  --> hi : i < n + 1
  have k {a b c} (h : c < a) : (a * b + c) / a = b ∧ (a * b + c) % a = c := (Nat.div_mod_unique (by omega)).2 ⟨add_comm .., h⟩
  have l : 22 * m + r < 88 := by omega
  rw [if_pos (by omega), m_test.S]
  refine (if_neg (alive (by omega))).trans ?_
  simp only [k (Nat.lt_succ_of_lt l), if_neg l.ne, k hr]

theorem kap_nonneg (m j a b c) : 0 ≤ g_kap m j a b c := by simp only [g_kap, g_wts, g_wt, fuzz_eq]; /-> ⊢ 0 ≤ if j = 5 then 1 / 49 / rexp (g_logz m 0 * 1) else (((if j % 4 < 2 then ↑(if a = j % 4 * g_tw j 0 % 7 then 1 else 0) else 1 / 7) * if j / 4 % 4 < 2 then ↑(if b = j / 4 % 4 * g_tw j 1 % 7 then 1 else 0) else 1 / 7) * if j / 16 % 4 < 2 then ↑(if c = j / 16 % 4 * g_tw j 2 % 7 then 1 else 0) else 1 / 7) / rexp (g_y m j (g_mask (j % 4) a) (g_mask (j / 4 % 4) b) (g_mask (j / 16 % 4) c)) -/ positivity

variable (K : Facts_mckey) (C : Facts_mc) (R : Facts_mcrun) (P : Likely Passes_seed) (F : Facts_seed)
include F

theorem fair {m r} (hm : m < 4) (hr : r < m_classes m) : m_fair m (m_classes m) = 0 :=
  ((F.1 m hm).resolve_left fun h => by simp [m_classes, h] at hr).2

include K C R P

theorem draw (θ : ℕ → ℕ → ℝ) (b : ∀ m < 4, ∀ r < m_classes m, 0 ≤ θ m r ∧ θ m r ≤ m_lam m) :
    ∃ T y, Verdict T y ∧ y ≤ m_nats ∧ (∀ m < 4, ∀ r < m_classes m, 0 ≤ T m r ∧ T m r ≤ m_tmax m r) ∧
    ∑ m ∈ range 4, ∑ r ∈ range (m_classes m), (m_batches m * m_count m r : ℕ) * (θ m r * (truth m r - T m r) - θ m r ^ 2 * m_var m) ≤ y := by
  have E (i) (hi : i < m_looks + 1) (m) (hm : m < 4) (r) (hr : r < m_classes m) :
      Estimates (m_mean · i m r) (m_batches m * (m_look i * m_count m r)) (truth m r) (m_lam m) (m_var m) := by
    obtain ⟨-, -, hB, -, -, h⟩ := of_ite (fair F hm hr)
    --> hB : 0 < m_batches m
    --> h : ∀ r < m_classes m, 0 < m_count m r ∧ m_count m r < 16384 ∧ m_lam m * m_most m (m_twist m r) < 1 ∧ m_safe m r = 0
    obtain ⟨⟨h0, h1, h, -⟩, l0, l1⟩ := And.intro (h r hr) (F.2.1 i hi)
    --> h0 : 0 < m_count m r;  h1 : m_count m r < 16384;  h : m_lam m * m_most m (m_twist m r) < 1
    --> l0 : 0 < m_look i;  l1 : m_look i < 16384
    simp only [m_mean, if_pos hr]
    --> ⊢ Estimates (fun x => (∑ i_1 ∈ range (m_batches m), m_run (Chance.part x i_1) m (m_twist m r) (m_look i * m_count m r)) / ↑(m_batches m)) … (truth m r) (m_lam m) (m_var m)
    exact (Test.pool hB (run_estimates K C R (z := truth m r) hm (mul_pos l0 h0) ((Nat.mul_lt_mul'' l1 h1).trans_le (by decide)) h (div_mul_cancel₀ _ (exp_ne_zero _)).le) :)
  obtain ⟨d, p, H⟩ := Test.ville P fun i hi => .sum fun m hm => .sum fun r hr => E i hi m hm r hr (θ m r) (b m hm r hr).1 (b m hm r hr).2
  --> d : Chance.Draw;  p : Passes_seed d
  --> H : ∀ k < m_looks + 1, ∑ i ∈ range (k + 1), ∑ g ∈ range 4, ∑ g_1 ∈ range (m_classes g), ↑(m_batches g * (m_look i * m_count g g_1)) * (θ g g_1 * (truth g g_1 - (fun x => m_mean x i g g_1) (Chance.part (Chance.part (Chance.part d i) g) g_1)) - θ g g_1 ^ 2 * m_var g) ≤ 20.8
  obtain ⟨n, hn, T, ⟨t, v⟩, e⟩ := passed p.1
  --> n : ℕ;  hn : n < m_looks + 1;  T : ℕ → ℕ → ℝ
  --> e : ∀ m < 4, ∀ r < 22, T m r = (∑ i ∈ range (n + 1), ↑(m_look i) * m_mean (Chance.part (Chance.part (Chance.part d i) m) r) i m r) / (↑(∑ i ∈ range (n + 1), m_look i) * fuzz)
  --> t : ∀ m < 4, ∀ r < m_classes m, 0 ≤ T m r ∧ T m r ≤ m_tmax m r
  --> v : Verdict T (20.8 / ↑(∑ i ∈ range (n + 1), m_look i))
  have l0 := (F.2.1 0 (by omega)).1
  --> l0 : 0 < m_look 0
  have l1 : m_look 0 ≤ ∑ i ∈ range (n + 1), m_look i := single_le_sum (by simp) (by simp)
  have X0 := (Nat.cast_pos (α := ℝ)).2 (l0.trans_le l1)
  --> X0 : 0 < ↑(∑ i ∈ range (n + 1), m_look i)
  refine ⟨T, _, v, by grw [m_nats, fuzz_eq, mul_one, ← l1], t, (le_div_iff₀ X0).2 (le_of_eq_of_le ?_ (H n hn))⟩
  --> ⊢ (∑ m ∈ range 4, …) * ↑(∑ i ∈ range (n + 1), m_look i) = ∑ i ∈ range (n + 1), ∑ g ∈ range 4, ∑ g_1 ∈ range (m_classes g), ↑(m_batches g * (m_look i * m_count g g_1)) * (θ g g_1 * (truth g g_1 - (fun x => m_mean x i g g_1) (Chance.part (Chance.part (Chance.part d i) g) g_1)) - θ g g_1 ^ 2 * m_var g)
  simp only [sum_mul, sum_comm (s := range (n + 1))]
  --> ⊢ ∑ x ∈ range 4, ∑ i ∈ range (m_classes x), ↑(m_batches x * m_count x i) * (θ x i * (truth x i - T x i) - θ x i ^ 2 * m_var x) * ↑(∑ i ∈ range (n + 1), m_look i) = ∑ x ∈ range 4, ∑ y ∈ range (m_classes x), ∑ x_1 ∈ range (n + 1), ↑(m_batches x * (m_look x_1 * m_count x y)) * (θ x y * (truth x y - m_mean (Chance.part (Chance.part (Chance.part d x_1) x) y) x_1 x y) - θ x y ^ 2 * m_var x)
  refine sum_congr rfl fun m hm => sum_congr rfl fun r hr => ?_
  --> m : ℕ;  hm : m ∈ range 4;  r : ℕ;  hr : r ∈ range (m_classes m)
  --> ⊢ ↑(m_batches m * m_count m r) * (θ m r * (truth m r - T m r) - θ m r ^ 2 * m_var m) * ↑(∑ i ∈ range (n + 1), m_look i) = ∑ x ∈ range (n + 1), ↑(m_batches m * (m_look x * m_count m r)) * (θ m r * (truth m r - m_mean (Chance.part (Chance.part (Chance.part d x) m) r) x m r) - θ m r ^ 2 * m_var m)
  rw [e m (mem_range.1 hm) r ((mem_range.1 hr).trans_le (by grind only [m_classes])), fuzz_eq, mul_one]
  --> ⊢ ↑(m_batches m * m_count m r) * (θ m r * (truth m r - (∑ i ∈ range (n + 1), ↑(m_look i) * m_mean (Chance.part (Chance.part (Chance.part d i) m) r) i m r) / ↑(∑ i ∈ range (n + 1), m_look i)) - θ m r ^ 2 * m_var m) * ↑(∑ i ∈ range (n + 1), m_look i) = …
  have k {N θ z S V X : ℝ} (h : 0 < X) : N * (θ * (z - S / X) - V) * X = N * (θ * z - V) * X - N * θ * S := by field
  rw [k X0, Nat.cast_sum, mul_sum, mul_sum, ← sum_sub_distrib]
  --> ⊢ ∑ x ∈ range (n + 1), (↑(m_batches m * m_count m r) * (θ m r * truth m r - θ m r ^ 2 * m_var m) * ↑(m_look x) - ↑(m_batches m * m_count m r) * θ m r * (↑(m_look x) * …)) = ∑ x ∈ range (n + 1), ↑(m_batches m * (m_look x * m_count m r)) * (θ m r * (truth m r - m_mean (Chance.part (Chance.part (Chance.part d x) m) r) x m r) - θ m r ^ 2 * m_var m)
  exact sum_congr rfl fun _ _ => by push_cast; /-> x✝ : x✝¹ ∈ range (n + 1)  ⊢ ↑(m_batches m) * ↑(m_count m r) * … * ↑(m_look x✝¹) - ↑(m_batches m) * ↑(m_count m r) * θ m r * (↑(m_look x✝¹) * m_mean (Chance.part (Chance.part (Chance.part d x✝¹) m) r) x✝¹ m r) = ↑(m_batches m) * (↑(m_look x✝¹) * ↑(m_count m r)) * (θ m r * (truth m r - m_mean (Chance.part (Chance.part (Chance.part d x✝¹) m) r) x✝¹ m r) - θ m r ^ 2 * m_var m) -/ ring

theorem way {w} (hw : w < g_ways) (J L : ℕ → ℕ) (h : ∀ m < 4, J m < 192 ∧ L m < 192 ∧ m_duo m (J m) (L m) = 0) :
    ∑ m ∈ range 4, (m_bet w m (J m) * excess truth m (J m) + m_bet w m (L m) * excess truth m (L m)) ≤ g_far w := by
  obtain ⟨T, y, v, H⟩ := Test.joint (by rw [m_nats, fuzz_eq]; positivity) (draw K C R P F)
    (φ := fun m r x => m_bet w m (J m) * m_w m (J m) r * x ^ g_pow (J m) + m_bet w m (L m) * m_w m (L m) r * x ^ g_pow (L m))
    (ψ := fun m r x => letI f j := m_bet w m j * m_w m j r * (g_pow j * x ^ (g_pow j - 1)); f (J m) + f (L m)) fun m hm r hr => by
      --> m : ℕ;  hm : m < 4;  r : ℕ;  hr : r < m_classes m  ⊢ (long)
      obtain ⟨hl, hv, hB, -, -, H⟩ := of_ite (fair F hm hr)
      --> hl : 0 < m_lam m;  hv : 0 ≤ m_var m;  hB : 0 < m_batches m
      --> H : ∀ r < m_classes m, 0 < m_count m r ∧ m_count m r < 16384 ∧ m_lam m * m_most m (m_twist m r) < 1 ∧ m_safe m r = 0
      --> ⊢ (long)
      obtain ⟨⟨h0, -, -, H⟩, hj, hk, p⟩ := And.intro (H r hr) (h m hm)
      --> h0 : 0 < m_count m r;  H : m_safe m r = 0;  hj : J m < 192;  hk : L m < 192
      --> p : m_duo m (J m) (L m) = 0  ⊢ (long)
      have k {j} (hj : j < 192) : 0 ≤ m_bet w m j * m_w m j r := mul_nonneg (((F.2.2.1 m hm).2 j hj).2 w hw) <| ite_nonneg (sum_nonneg fun _ _ =>
        sum_nonneg fun _ _ => sum_nonneg fun _ _ => ite_nonneg (mul_nonneg (kap_nonneg ..) (by rw [fast_eq]; positivity)) le_rfl) le_rfl
      refine ⟨Test.Slope.add (Test.Slope.pow (k hj) _) (Test.Slope.pow (k hk) _), by positivity, hl, hv, by unfold truth Z; positivity, ?_⟩
      --> ⊢ (fun j => m_bet w m j * m_w m j r * (↑(g_pow j) * (m_tmax m r + 2 * m_lam m * m_var m + m_nats / (m_lam m * ↑(m_batches m * m_count m r))) ^ (g_pow j - 1))) (J m) + (fun j => m_bet w m j * m_w m j r * (↑(g_pow j) * (m_tmax m r + 2 * m_lam m * m_var m + m_nats / (m_lam m * ↑(m_batches m * m_count m r))) ^ (g_pow j - 1))) (L m) ≤ m_lam m * ↑(m_batches m * m_count m r)
      simpa only [m_stakes, m_stake, m_limit, fuzz_eq, mul_one] using (of_ite H _ hj _ hk).neg_resolve_left p w hw
  --> T : ℕ → ℕ → ℝ;  y : ℝ;  v : Verdict T y
  have soft (m) (hm : m < 4) (f : ℕ → ℕ → ℝ) :
      f (J m) (L m) ≤ log (∑ j ∈ range 192, ∑ k ∈ range 192, if m_duo m j k = 0 then exp (160 * fuzz * f j k) else 0) / 160 := by
    rw [le_div_iff₀' (by norm_num), ← log_exp (_ * _), ← sum_product']
    --> ⊢ log (rexp (160 * f (J m) (L m))) ≤ log (∑ x ∈ range 192 ×ˢ range 192, if m_duo m x.1 x.2 = 0 then rexp (160 * fuzz * f x.1 x.2) else 0)
    refine log_le_log (exp_pos _) (le_of_eq_of_le ?_ (single_le_sum (fun _ _ => by positivity) (a := (J m, L m)) (by simp [h m hm])))
    --> ⊢ rexp (160 * f (J m) (L m)) = if m_duo m (J m, L m).1 (J m, L m).2 = 0 then rexp (160 * fuzz * f (J m, L m).1 (J m, L m).2) else 0
    simp [h m hm]
  refine le_trans ?_ ((add_le_add (sum_le_sum fun m hm => soft m (mem_range.1 hm) _) le_rfl).trans (v w hw))
  --> ⊢ … ≤ ∑ i ∈ range 4, m_score w i (J i) (L i) (excess T i (J i)) (excess T i (L i)) + y
  simp only [m_score, m_stakes, m_stake, excess, fuzz_eq, mul_one, add_zero, mul_sub, mul_sum, sum_add_distrib, sum_sub_distrib, mul_assoc] at H ⊢
  linear_combination H

theorem levels : ∃ U, Gap.Levels U ∧ ∀ m < 4, ∀ j < 192, g_group m j / 2 = m → excess truth m j / g_rise m j ≤ U (g_group m j) := by
  let u (m j) := if g_group m j / 2 = m then excess truth m j / g_rise m j else 0
  choose J mem max using fun g => exists_max_image {j ∈ range 192 | j = 0 ∨ g_group (g / 2) j = g} (u (g / 2)) ⟨0, by simp⟩
  --> J : ℕ → ℕ;  mem : ∀ (g : ℕ), J g ∈ {j ∈ range 192 | j = 0 ∨ g_group (g / 2) j = g}
  --> max : ∀ (g x' : ℕ), x' ∈ {j ∈ range 192 | j = 0 ∨ g_group (g / 2) j = g} → u (g / 2) x' ≤ u (g / 2) (J g)
  simp only [mem_filter, mem_range] at mem max
  --> mem : ∀ (g : ℕ), J g < 192 ∧ (J g = 0 ∨ g_group (g / 2) (J g) = g)
  --> max : ∀ (g x' : ℕ), x' < 192 ∧ (x' = 0 ∨ g_group (g / 2) x' = g) → u (g / 2) x' ≤ u (g / 2) (J g)
  have no {g} (hg : g < 8) := (F.2.2.1 (g / 2) (by omega)).1
  --> no : ∀ {g : ℕ}, g < 8 → g_group (g / 2) 0 / 2 ≠ g / 2
  refine ⟨fun g => u (g / 2) (J g), ⟨fun g hg => (if_neg (no hg)).ge.trans (max g 0 (by simp)), fun w hw => ?_⟩, fun m hm j hj e => ?_⟩
  --> w : ℕ;  hw : w < g_ways  ⊢ ∑ g ∈ range 8, g_way w g * (fun g => u (g / 2) (J g)) g ≤ g_far w
  · refine le_of_eq_of_le ((sum_congr rfl (g := fun g => m_bet w (g / 2) (J g) * excess truth (g / 2) (J g)) fun g hg => ?_).trans ?_)
      (way K C R P F hw (fun m => J (2 * m)) (fun m => J (2 * m + 1)) fun m _ => ⟨(mem _).1, (mem _).1, if_pos ?_⟩)
    --> g : ℕ;  hg : g ∈ range 8
    --> ⊢ g_way w g * (fun g => u (g / 2) (J g)) g = m_bet w (g / 2) (J g) * excess truth (g / 2) (J g)
    · obtain e | e := (mem g).2
      --> e : J g = 0
      · simp only [u, m_bet, e, if_neg (no (mem_range.1 hg)), mul_zero, zero_mul]
      --> e : g_group (g / 2) (J g) = g
      simp only [u, m_bet, e, if_true, fuzz_eq]
      --> ⊢ g_way w g * (excess truth (g / 2) (J g) / g_rise (g / 2) (J g)) = g_way w g / (g_rise (g / 2) (J g) * 1) * excess truth (g / 2) (J g)
      ring
    --> ⊢ ∑ g ∈ range 8, m_bet w (g / 2) (J g) * excess truth (g / 2) (J g) = ∑ m ∈ range 4, (m_bet w m (J (2 * m)) * excess truth m (J (2 * m)) + m_bet w m (J (2 * m + 1)) * excess truth m (J (2 * m + 1)))
    · simp [sum_range_succ, add_assoc]
    --> m : ℕ;  x✝ : m < 4
    --> ⊢ (J (2 * m) = 0 ∨ g_group m (J (2 * m)) = 2 * m) ∧ (J (2 * m + 1) = 0 ∨ g_group m (J (2 * m + 1)) = 2 * m + 1)
    simpa only [show 2 * m / 2 = m by omega, show (2 * m + 1) / 2 = m by omega] using And.intro (mem (2 * m)).2 (mem (2 * m + 1)).2
  --> m : ℕ;  hm : m < 4;  j : ℕ;  hj : j < 192;  e : g_group m j / 2 = m
  --> ⊢ excess truth m j / g_rise m j ≤ (fun g => u (g / 2) (J g)) (g_group m j)
  exact le_of_eq_of_le (by simp only [u, e, if_true]) (max _ j ⟨hj, .inr (by rw [e])⟩)

omit K C R P in
theorem test {m j e : ℕ} {u} (hm : m < 4) (fair : m_fair m (m_classes m) = 0) (W : ℕ → ℕ → ℕ → ℝ)
    (hW : ∀ k a b c g, m_like k a b c g = 0 → Le (W a b c) (Z m g)) (hj : j < 192) (top : 0 < g_top m j e)
    (H : g_group m j / 2 = m → excess truth m j / g_rise m j ≤ u) (he : u ≤ e) :
    ∑ a ∈ range 7, ∑ b ∈ range 7, ∑ c ∈ range (1 + 6 * (1 - m % 3)), g_kap m j a b c * W a b c ^ g_pow j ≤ g_top m j e := by
  obtain ⟨-, -, -, -, hO, -⟩ := of_ite fair
  --> hO : ∀ a < 7, ∀ b < 7, ∀ c < 1 + 6 * (1 - m % 3), m_orbit m (m_classes m) a b c = 0
  have on : g_group m j / 2 = m := by_contra fun h => top.ne' (if_neg h)
  rw [g_top, if_pos on, fuzz_eq, mul_one]
  --> ⊢ … ≤ g_base m j + ↑e * g_rise m j
  refine le_trans ?_ (sub_le_iff_le_add'.1 ((div_le_iff₀ ((F.2.2.1 m hm).2 j hj).1).1 ((H on).trans he)))
  --> ⊢ … ≤ ∑ r ∈ range (m_classes m), m_w m j r * truth m r ^ g_pow j
  simp only [m_w, fast_eq, if_pos on, sum_mul, sum_comm (s := range (m_classes m)), ite_mul, zero_mul, sum_ite_eq]
  --> ⊢ … ≤ ∑ x ∈ range 7, ∑ x_1 ∈ range 7, ∑ x_2 ∈ range (1 + 6 * (1 - m % 3)), if m_orb m x x_1 x_2 ∈ range (m_classes m) then g_kap m j x x_1 x_2 * rexp (g_logz m (m_twist m (m_orb m x x_1 x_2))) ^ g_pow j * truth m (m_orb m x x_1 x_2) ^ g_pow j else 0
  refine sum_le_sum fun a ha => sum_le_sum fun b hb => sum_le_sum fun c hc => ?_
  --> a : ℕ;  ha : a ∈ range 7;  b : ℕ;  hb : b ∈ range 7;  c : ℕ;  hc : c ∈ range (1 + 6 * (1 - m % 3))
  --> ⊢ g_kap m j a b c * W a b c ^ g_pow j ≤ if m_orb m a b c ∈ range (m_classes m) then g_kap m j a b c * rexp (g_logz m (m_twist m (m_orb m a b c))) ^ g_pow j * truth m (m_orb m a b c) ^ g_pow j else 0
  obtain ⟨h1, h2⟩ := of_ite (hO a (mem_range.1 ha) b (mem_range.1 hb) c (mem_range.1 hc))
  --> h1 : m_orb m a b c < m_classes m;  h2 : m_like (m_mul m a b c) a b c (m_twist m (m_orb m a b c)) = 0
  rw [if_pos (mem_range.2 h1), truth, mul_assoc, ← mul_pow, mul_div_cancel₀ _ (exp_ne_zero _)]
  --> ⊢ g_kap m j a b c * W a b c ^ g_pow j ≤ g_kap m j a b c * Z m (m_twist m (m_orb m a b c)) ^ g_pow j
  exact mul_le_mul_of_nonneg_left (pow_le_pow_left₀ (hW _ _ _ _ _ h2).1 (hW _ _ _ _ _ h2).2 _) (kap_nonneg ..)

theorem seeds [Ok] {n p t N} (H : Planes (pepsSymm ℝ) n p t N) : ∃ U, Gap.Levels U ∧
    (∀ m < 4, m % 3 = 0 → Gap.Seed3 U m (Z3 (2 * g_size m 0) (g_size m 1) (g_size m 2))) ∧
    ∀ m, 0 < m → m < 3 → Gap.Seed2 U m (Z2 (peps ℝ).slab0 (sh0a (pepsSymm ℝ)) (sh0b (pepsSymm ℝ)) (2 * g_size m 0) (g_size m 1)) := by
  obtain ⟨U, L, hU⟩ := levels K C R P F
  --> U : ℕ → ℝ;  L : Gap.Levels U
  --> hU : ∀ m < 4, ∀ j < 192, g_group m j / 2 = m → excess truth m j / g_rise m j ≤ U (g_group m j)
  refine ⟨U, L, fun m hm e h j hj _ he top => ?_, fun m _ _ h j hj _ he top => ?_⟩
  --> m : ℕ;  hm : m < 4;  e : m % 3 = 0;  h : 0 < g_size m 0;  j : ℕ;  hj : j < 192
  --> he : U (g_group m j) ≤ ↑x✝;  top : 0 < g_top m j x✝
  --> ⊢ ∑ a, ∑ b, ∑ c, g_kap m j a.val b.val c.val * Z3 (2 * g_size m 0) (g_size m 1) (g_size m 2) a b c ^ g_pow j ≤ g_top m j x✝
  · obtain ⟨l, f⟩ := (F.1 m hm).resolve_left h.ne'
    --> l : (if m % 3 = 0 then m_torus m (2 * g_size m 0) (g_size m 1) (g_size m 2) else m_slab m (2 * g_size m 0) (g_size m 1)) = 0
    --> f : m_fair m (m_classes m) = 0
    obtain ⟨-, -, -, q, -⟩ := of_ite f
    --> q : 0 < g_size m 1
    have := test F hm f (Z3 (2 * g_size m 0) (g_size m 1) (g_size m 2) · · ·)
      (fun k a b c g o => (Z3_le hm ((if_pos e).symm.trans l) g).eq ?_ rfl) hj top (hU _ hm j hj) he
    --> this : ∑ a ∈ range 7, ∑ b ∈ range 7, ∑ c ∈ range (1 + 6 * (1 - m % 3)), g_kap m j a b c * Z3 (2 * g_size m 0) (g_size m 1) (g_size m 2) ↑a ↑b ↑c ^ g_pow j ≤ g_top m j x✝
    · simpa only [e, Nat.sub_zero, Nat.reduceMul, Nat.reduceAdd, sum_seven, ZMod.natCast_zmod_val] using this
    --> k a b c g : ℕ;  o : m_like k a b c g = 0
    --> ⊢ Z3 (2 * g_size m 0) (g_size m 1) (g_size m 2) ↑a ↑b ↑c = Z3 (2 * g_size m 0) (g_size m 1) (g_size m 2) ↑g ↑(g / 7) ↑(g / 49)
    exact (Torus.Z3_swap ..).trans ((like (p := g_size m 2) Torus.sys_phys h q o).trans (Torus.Z3_swap ..))
  --> m : ℕ;  x✝² : 0 < m;  x✝¹ : m < 3;  h : 0 < g_size m 0;  j : ℕ;  hj : j < 16
  --> he : U (g_group m j) ≤ ↑x✝;  top : 0 < g_top m j x✝
  --> ⊢ ∑ a, ∑ b, g_kap m j a.val b.val 0 * Z2 (Slab.slab0 (peps ℝ)) (sh0a (pepsSymm ℝ)) (sh0b (pepsSymm ℝ)) (2 * g_size m 0) (g_size m 1) a b ^ g_pow j ≤ g_top m j x✝
  · have ⟨hm, e⟩ : m < 4 ∧ m % 3 ≠ 0 := by omega
    obtain ⟨l, f⟩ := (F.1 _ hm).resolve_left h.ne'
    --> l : (if m % 3 = 0 then m_torus m (2 * g_size m 0) (g_size m 1) (g_size m 2) else m_slab m (2 * g_size m 0) (g_size m 1)) = 0
    --> f : m_fair m (m_classes m) = 0
    have := test F hm f (fun x z _ => Z2 (peps ℝ).slab0 (sh0a (pepsSymm ℝ)) (sh0b (pepsSymm ℝ)) (2 * g_size m 0) (g_size m 1) x z)
      (fun k a b c g o => (Z2_le hm ((if_neg e).symm.trans l) g).eq ?_ rfl) (hj.trans (by decide)) top (hU _ hm j (by omega)) he
    --> this : ∑ a ∈ range 7, ∑ b ∈ range 7, ∑ c ∈ range (1 + 6 * (1 - m % 3)), g_kap m j a b c * Z2 (Slab.slab0 (peps ℝ)) (sh0a (pepsSymm ℝ)) (sh0b (pepsSymm ℝ)) (2 * g_size m 0) (g_size m 1) ↑a ↑b ^ g_pow j ≤ g_top m j x✝
    · simpa only [show 1 + 6 * (1 - m % 3) = 1 by omega, sum_range_one, sum_seven, ZMod.natCast_zmod_val] using this
    --> k a b c g : ℕ;  o : m_like k a b c g = 0
    --> ⊢ Z2 (Slab.slab0 (peps ℝ)) (sh0a (pepsSymm ℝ)) (sh0b (pepsSymm ℝ)) (2 * g_size m 0) (g_size m 1) ↑a ↑b = Z2 (Slab.slab0 (peps ℝ)) (sh0a (pepsSymm ℝ)) (sh0b (pepsSymm ℝ)) (2 * g_size m 0) (g_size m 1) ↑g ↑(g / 7)
    obtain ⟨W, T, -, -, h1⟩ := Torus.exists_tower peps_good H
    --> W : ℕ → ℕ → Gap.Z7 → Gap.Fam;  T : Gap.Tower W n p t N
    --> h1 : ∀ (a : ℕ) (x : Gap.Z7) (b : ℕ) (y : Gap.Z7) (l : ℕ) (z : Gap.Z7), W 1 a x b y l z = Z2 (Slab.slab0 (peps ℝ)) (sh0a (pepsSymm ℝ)) (sh0b (pepsSymm ℝ)) (2 * a) l x z
    simpa only [h1] using like (p := 0) (T.sys 1) h (of_ite f).2.2.2.1 o

end Mc.Link
end

section -- Final.Main
open Numerics

/-- tools/assemble.py reads the list of parts from the names of the arguments. -/
theorem Final.main (F_group : Facts_group) (F_prelude : Facts_prelude) (F_link : Facts_link) (F_ma : Facts_ma)
    (F_blk : Facts_blk) (P_blk : Likely Passes_blk) (F_eng : Facts_eng) (P_eng : Likely Passes_eng)
    (F_values : Facts_values) (F_crude : Facts_crude) (F_planes : Facts_planes) (F_gap : Facts_gap) (F_refine : Facts_refine)
    (F_mckey : Facts_mckey) (F_mc : Facts_mc) (F_mcrun : Facts_mcrun) (F_mclink : Facts_mclink) (F_seed : Facts_seed) (P_seed : Likely Passes_seed) :
    (g_upper = 0 → g_best ≤ value) ∧ (g_upper ≠ 0 → value ≤ g_best) :=
  have := Blk.ok F_blk P_blk F_ma F_link
  have : Mc.Link.Ok := {group := F_group, peps := F_prelude, link := F_mclink}
  have E := Eng.checked F_ma F_eng P_eng
  have P := Blk.planes F_values F_link E (E0.crude F_crude E) F_planes
  have ⟨_, L, S⟩ := Mc.Link.seeds F_mckey F_mc F_mcrun P_seed F_seed P
  Gap.main F_gap F_refine Gm.peps_good _ P L S.2 S.1
end

section -- Final.Fold
/- tools/hot/fold.py merges all plain assertions into `Facts_fold`.  This recovers them, and declares `Fold.main`: `Final.main` with that one for all the Facts. -/
namespace Fold
open Lean Meta

theorem yes (p : Prop) (d : Decidable p) (a b : ℕ) (c : Nat.beq b a = false) (h : ite p a b = a) : p :=
  by_contra fun n => Nat.ne_of_beq_eq_false c (by rwa [if_neg n] at h)
theorem left (k K m a b : ℕ) (e : k = K) (h : (if k < m then a else b) = 0) (c : Nat.blt K m = true) : a = 0 := by
  rwa [if_pos (e ▸ Nat.le_of_ble_eq_true c)] at h
theorem right (k K m a b : ℕ) (e : k = K) (h : (if k < m then a else b) = 0) (c : Nat.ble m K = true) : b = 0 := by
  rwa [if_neg (e ▸ (Nat.le_of_ble_eq_true c).not_gt)] at h

partial def zeta : Expr → Expr
  | .letE _ _ v b _ => zeta (b.instantiate1 v)
  | e => e
def body (e : Expr) : MetaM Expr := do
  zeta <$> Core.transform ((← getConstInfo e.getAppFn.constName!).value!.beta e.getAppArgs) (post := fun x => pure (.done x.consumeMData))
def test (t h : Expr) := (t.getArg! 1, mkAppN (mkConst ``yes) (t.getAppArgs.drop 1 ++ #[reflBoolFalse, h]))
def declare (name : Name) (xs : Array Expr) (p : Expr × Expr) : MetaM Unit := do
  addDecl (.thmDecl {name, levelParams := [], type := ← mkForallFVars xs p.1, value := ← mkLambdaFVars xs p.2})

partial def leaf (k K e t h : Expr) : MetaM (Expr × Expr) := do
  let_expr ite _ p _ a b := t | leaf k K e (← body t) h
  if !k.occurs p then return test t h
  let (lem, t) := if K.nat?.get! < p.appArg!.nat?.get! then (``Fold.left, a) else (``Fold.right, b)
  leaf k K e t (mkAppN (mkConst lem) #[k, K, p.appArg!, a, b, e, h, reflBoolTrue])

def site (f K : Expr) : MetaM Expr := do
  let name := .str `Fold s!"{f.constName!.getString!}{K.nat?.get!}"
  unless (← getEnv).contains name do
    forallTelescope (← inferType f) fun xs _ => withLocalDeclD `h (mkNatEq (mkAppN f xs) (mkNatLit 0)) fun h => withLocalDeclD `e (mkNatEq xs[0]! K) fun e => do
      let (p, hp) := test (← body (mkAppN f xs)) h
      forallTelescope p fun ys q => do declare name (xs ++ #[h, e] ++ ys) (← leaf xs[0]! K e (q.getArg! 1) (mkAppN hp ys))
  return mkConst name

/-- Proves `Q` from `h`, a proof of its folded form `P`. -/
partial def imp (Q P h : Expr) : MetaM Expr := do
  if Q.isTrue then return mkConst ``True.intro
  if !P.getUsedConstants.any (·.toString.endsWith "__") && ``True ∉ Q.getUsedConstants then return h
  if P.isForall then return ← forallBoundedTelescope Q (some 2) fun ys q => do mkLambdaFVars ys (← imp q (← instantiateForall P ys) (mkAppN h ys))
  let (p, q) := (P.getAppArgs, Q.getAppArgs)
  if P.isAppOf ``And then return mkAppN (mkConst ``And.intro) (q ++ (← #[0, 1].mapM fun i => imp q[i]! p[i]! (.proj ``And i h)))
  if P.isAppOf ``Or then
    let f (i : ℕ) := withLocalDeclD `h p[i]! fun h => do mkLambdaFVars #[h] (← imp q[i]! p[i]! h)
    return mkAppN (mkConst ``Or.imp) #[p[0]!, q[0]!, p[1]!, q[1]!, ← f 0, ← f 1, h]
  let t := p[1]!
  if Q.isForall then
    let h := mkAppN (← site t.getAppFn (t.getArg! 0)) (t.getAppArgs ++ #[h, ← mkEqRefl (t.getArg! 0)])
    return ← imp Q (← inferType h) h
  let (P, h) := test (← body t) h
  let #[α, Q, d, a, b] := (← body q[1]!).getAppArgs | throwError "not a predicate: {Q}"
  return mkAppN (.const ``if_pos [1]) #[Q, d, ← imp Q P h, α, a, b]

run_meta withLocalDeclD `F (mkConst ``Facts_fold) fun F => do
  forallTelescope (← getConstInfo ``Final.main).type fun xs goal => do
    let mut (P, h, proof, rest) := ((← body (mkConst ``Facts_fold)).getArg! 0, F, mkConst ``Final.main, #[F])
    h := mkAppN (mkConst ``And.left) #[P, mkConst ``True, F]
    for x in xs do
      let Q ← inferType x
      if Q.isConst then (P, h, proof) := (P.appArg!, .proj ``And 1 h, .app proof (← imp (← body Q) (P.getArg! 0) (.proj ``And 0 h)))
      else (proof, rest) := (.app proof x, rest.push x)
    declare `Fold.main rest (goal, proof)

end Fold
end

section -- Sym.Peel
namespace Peel
open Lean Meta Elab Tactic

/-- The names that hot.py adds end with an underscore. -/
def added : Name → Bool
  | .str _ s => s.endsWith "_"
  | _ => false

/-- Undoes hot.py, up to definitional equality. -/
partial def strip (e : Expr) : Expr :=
  e.replace fun
    | .letE n _ v b _ => if added n then some (strip (b.instantiate1 (strip v).eta)) else none
    | _ => none

/-- Opens a chain of lets as variables with equations. -/
partial def opened {α} (clean : Bool) (e : Expr) (k : Array Expr → Expr → MetaM α)
    (xs all : Array Expr := #[]) : MetaM α :=
  match e with
  | .mdata _ e => opened clean e k xs all
  | .letE n t v b _ => withLocalDeclD n t fun x => do
    let v := v.instantiateRev xs
    withLocalDeclD (n.appendBefore "h") (mkApp3 (.const ``Eq [1]) t x (if clean then strip v else v))
      fun h => opened clean b k (xs.push x) ((all.push x).push h)
  | _ => k all (e.instantiateRev xs)

/-- Turns a goal `P (f a ...)`, where `f` unfolds to `let x := v; ...; r`, into `P r` with `hx : x = v` and so on. -/
elab "peel_lets" : tactic => withMainContext do
  let g ← getMainGoal
  let .app P e := (← instantiateMVars (← g.getType)).consumeMData | throwError "not an application"
  let some e ← delta? e | throwError "can't unfold"
  let (n, t) ← opened true e fun all r => return (all.size, ← mkForallFVars all (.app P r))
  let new ← mkFreshExprSyntheticOpaqueMVar t
  let proof ← withLocalDeclD `H t fun H => do
    let bridge ← opened false e fun all _ => mkLambdaFVars all (mkAppN H all)
    let rec close (e : Expr) (ts : Array Expr) : Expr :=
      match e with
      | .mdata _ e => close e ts
      | .letE n t v b _ => .letE n t v (close b (ts.push t)) false
      | _ => ts.zipIdx.foldl (init := bridge) fun f (t, i) =>
        mkApp2 f (.bvar (ts.size - 1 - i)) (mkApp2 (.const ``Eq.refl [1]) t (.bvar (ts.size - 1 - i)))
    mkLambdaFVars #[H] (close e #[])
  g.assign (.app proof new)
  replaceMainGoal [(← new.mvarId!.introNP n).2]

end Peel
end
```
